# Current of an exclusion process through a slow bond: bounds proved in Lean

## Problem

In the totally asymmetric exclusion process on sites 1 to 2L, each particle hops one site to the right at rate 1 if that site is empty, except that the hop from L to L+1 has rate 1/3. Particles enter at site 1, if it is empty, and leave from site 2L, both at rate 1. The number is the limit of the stationary current as L goes to infinity.

## Result

The exact value is between 0.2028491846696136056463410637790838729640 and 0.2028491846696136056463410977843334055342. The gap is 1.7e-25 of its size. This result is probabilistic: some of the numerical facts use random numbers, and the proof shows that the chance of a false bound passing is at most 10⁻⁹.

## The claim in Lean 4

```lean
import Mathlib

namespace Problem

noncomputable section

def states (L : ℕ) : Finset (Finset ℕ) := (Finset.Icc 1 (2 * L)).powerset

/-- The occupied sites after a hop from `b` to `b + 1` is tried. Bond 0 is the entrance, and bond
`2 * L` the exit. -/
def hop (L b : ℕ) (S : Finset ℕ) : Finset ℕ :=
  if (b = 0 ∨ b ∈ S) ∧ b + 1 ∉ S then (insert (b + 1) (S.erase b)).erase (2 * L + 1) else S

def rate (L b : ℕ) : ℝ := if b = L then 1 / 3 else 1

def Stationary (L : ℕ) (p : Finset ℕ → ℝ) : Prop :=
  (∀ S, 0 ≤ p S) ∧ ∑ S ∈ states L, p S = 1 ∧ ∀ f : Finset ℕ → ℝ,
    ∑ S ∈ states L, ∑ b ∈ Finset.range (2 * L + 1), p S * rate L b * (f (hop L b S) - f S) = 0

/-- The rate at which particles enter. The stationary law is unique, so this set has one element. -/
def current (L : ℕ) : ℝ :=
  sSup {j : ℝ | ∃ p, Stationary L p ∧ j = ∑ S ∈ states L, if 1 ∈ S then 0 else p S}

end

end Problem

noncomputable def value : ℝ :=
  Filter.limsup Problem.current Filter.atTop

def Lower (b : ℝ) : Prop := b ≤ value

def Upper (b : ℝ) : Prop := value ≤ b
```

## Numerical facts for the lower bound

The proof assumes some finite numerical facts, as the proposition `Facts`, with their definitions in the namespace `Numerics`. They were checked in ball arithmetic by a generated program, which isn't shown.

Some assertions are random. `Passes d` says that those hold for a draw `d` of independent uniform numbers, whose law is `Chance.law`. Of them, `Facts` says only that they hold with probability above 10⁻⁹.

## Proof for the lower bound

Comments that start with `-->` or `/->` are Lean's own output: what is new in the first goal and its hypotheses before the next tactic, apart from very long entries. In them, … is a subterm that hasn't changed since that goal or hypothesis was last shown.

```lean
-- For speed only: shortcuts to instances that the library already has.
run_elab id <| open Lean Meta Elab in show TermElabM Unit from do
  for T in [``Nat, ``Real] do for c in "Semigroup AddSemigroup CommMagma AddCommMagma CommSemigroup AddCommSemigroup MulOne AddZero MulOneClass AddZeroClass \
      MulZeroClass SemigroupWithZero MulZeroOneClass MonoidWithZero CommMonoidWithZero Distrib AddMonoidWithOne AddCommMonoidWithOne \
      NonUnitalNonAssocSemiring NonUnitalSemiring NonAssocSemiring NonUnitalNonAssocCommSemiring NonUnitalCommSemiring InvolutiveNeg NegZeroClass \
      SubNegMonoid SubNegZeroMonoid SubtractionMonoid SubtractionCommMonoid AddGroupWithOne NonUnitalNonAssocRing NonUnitalRing NonAssocRing \
      HasDistribNeg InvolutiveInv InvOneClass DivInvOneMonoid DivisionMonoid DivisionCommMonoid GroupWithZero CommGroupWithZero DivisionSemiring Semifield \
      LeftDistribClass RightDistribClass CharZero NoZeroDivisors IsCancelMulZero IsLeftCancelMulZero IsRightCancelMulZero IsLeftCancelAdd IsRightCancelAdd \
      IsAddTorsionFree IsReduced AddLeftMono AddRightMono AddLeftStrictMono AddRightStrictMono AddLeftReflectLE AddRightReflectLE AddLeftReflectLT \
      AddRightReflectLT PosMulMono MulPosMono PosMulStrictMono MulPosStrictMono PosMulReflectLT MulPosReflectLT PosMulReflectLE MulPosReflectLE \
      ExistsAddOfLE IsOrderedRing IsOrderedCancelAddMonoid OrderedSub".splitOn " " do
    let some e ← observing? do synthInstance (← Term.withoutErrToSorry <| Term.elabTermAndSynthesize (Syntax.mkApp (mkIdent c.toName) #[mkIdent T]) none) | continue
    if e.isConst then continue
    let type ← Term.elabTermAndSynthesize (Syntax.mkApp (mkIdent c.toName) #[mkIdent T]) none
    let name := `SB.Short ++ T ++ c.toName
    if ← isProp type then addDecl (.thmDecl { name, levelParams := [], type, value := e }) else
      let value ← (← whnfD e).withApp <| Array.foldlM fun f x => do
        let t ← inferType f
        return f.app (← if t.bindingInfo!.isInstImplicit then synthInstance t.bindingDomain! else pure x)
      addDecl (.defnDecl (← mkDefinitionValInferringUnsafe name [] type value .abbrev))
      setReducibilityStatus name .instanceReducible
      modifyEnv (addNoncomputable · name)
    addInstance name .global 2000

-- For speed only: `simp` and instance search skip the library lemmas and the inheritance rules that no proof below uses.
run_meta id <| open Lean Meta in do
  let used := Std.HashSet.ofList <| ("… (33696 characters of data)".splitOn " ").map String.toName
  let env ← getEnv
  let last := (env.getModuleIdx? `Mathlib).get!.toNat
  let live (n : Name) := used.contains n || (env.getModuleIdxFor? n).all (·.toNat > last)
  let coerces (c : Name) := ["Coe", "Can", "Lean", "Std", "Trans", "Decidable"].any (c.getRoot.toString.startsWith ·)
  let areas := Std.HashSet.ofList [`CategoryTheory, `Category, `Homology, `AlgebraicGeometry, `AlgebraicTopology, `Geometry, `RingTheory, `FieldTheory,
    `RepresentationTheory, `ModelTheory, `Combinatorics, `Computability, `Condensed, `SetTheory, `NumberTheory, `RootSystem, `Lie, `Time, `CStarAlgebra]
  let remote := env.header.moduleNames.map (·.components.any areas.contains)
  let near (n : Name) := (env.getModuleIdxFor? n).all (!remote[·.toNat]!) || used.contains n
  let detour (i : InstanceEntry) := let n := i.val.constName; let r := n.getRoot.toString
    ["RKHS", "coePNatNat"].contains r || [``Nat.Primes.coeNat, ``RCLike.algebraMapCoe, ``NormedField.toField, ``NormedRing.toRing, ``SeminormedRing.toRing,
      ``NormedCommRing.toCommRing, ``SeminormedCommRing.toCommRing].contains n ||
    !live n && (r.endsWith "Class" || i.keys[0]! matches .const ``CovariantClass _ | .const ``ContravariantClass _)
  let keep (i : InstanceEntry) := near i.val.constName && !detour i &&
    (i.keys.any (· != .star) 1 || live i.val.constName || if let .const c _ := i.keys[0]! then coerces c else true)
  modifyEnv (congrExtension.modifyState · fun s => ⟨s.lemmas.insert ``DFunLike.coe ((s.get ``DFunLike.coe).filter (near ·.theoremName))⟩)
  modifyEnv (simpExtension.modifyState · fun s => { s with post := s.post.mapArrays (·.filter fun t => if t.rfl then near t.origin.key else live t.origin.key) })
  modifyEnv (instanceExtension.modifyState · fun s => { s with discrTree := s.discrTree.mapArrays (·.filter keep) })
  modifyEnv (["SB", "Numerics", "Chance", "Num", "main"].foldl LibrarySuggestions.nameDenyListExt.addEntry)
  Elab.Command.lintersRef.set #[]
attribute [instance 2000] SemilinearMapClass.distribMulActionSemiHomClass
noncomputable section

namespace SB
end SB
namespace SB.Ci
end SB.Ci
namespace SB.Ex
end SB.Ex
namespace SB.Gen
end SB.Gen
namespace SB.Lg
end SB.Lg
namespace SB.Link
end SB.Link
namespace SB.SD
end SB.SD
namespace SB.St
end SB.St
namespace SB.St.Pf
end SB.St.Pf
namespace SB.Stab
end SB.Stab
namespace SB.Wn
end SB.Wn
section -- SB.Basic


/-! The generator, existence of a stationary law, self-duality, and the passage from a pointwise
Poisson inequality to a bound on `current L` and on `value`. -/

namespace SB
open Problem Finset

/-- The generator of the process. -/
noncomputable def gen (L : ℕ) (f : Finset ℕ → ℝ) (S : Finset ℕ) : ℝ :=
  ∑ b ∈ range (2 * L + 1), rate L b * (f (hop L b S) - f S)

end SB

end

section -- SB.Chain


/-! The process as a pair of half lines read outwards from the slow bond (on the left a hole counts
as a particle), its Green functionals from the step initial condition, resolved by the number of
crossings of the slow bond, and their comparison with `current L`. -/

namespace SB.Link
open Problem Finset

/-- A hop from `b` to `b + 1` on the sites `0..K-1`. -/
def hop1 (K b : ℕ) (w : Finset ℕ) : Finset ℕ :=
  if b ∈ w ∧ b + 1 ∉ w then (insert (b + 1) (w.erase b)).erase K else w

/-- The generator of one half line, without injection. -/
def gen1 {E : Type*} [AddCommGroup E] (K : ℕ) (f : Finset ℕ → E) (w : Finset ℕ) : E :=
  ∑ b ∈ range K, (f (hop1 K b w) - f w)

abbrev St := Finset ℕ × Finset ℕ

/-- The rate of the slow bond. -/
noncomputable def act (s : St) : ℝ := if 0 ∉ s.1 ∧ 0 ∉ s.2 then 1 / 3 else 0

/-- The generator of the process killed at the next crossing. -/
noncomputable def kill (K : ℕ) (f : St → ℝ) (s : St) : ℝ :=
  gen1 K (fun a => f (a, s.2)) s.1 + gen1 K (fun a => f (s.1, a)) s.2 - act s * f s

noncomputable def cross (f : St → ℝ) (s : St) : ℝ := act s * f (insert 0 s.1, insert 0 s.2)

/-- What is known about a half line after `n` crossings. -/
def Ok (K n : ℕ) (w : Finset ℕ) : Prop := (∀ i ∈ w, i < K) ∧ #w ≤ n

/-- A positive functional that only sees the states possible after `n` crossings. -/
def Pos (K n : ℕ) (l : (St → ℝ) →ₗ[ℝ] ℝ) : Prop :=
  ∀ f : St → ℝ, (∀ s : St, Ok K n s.1 → Ok K n s.2 → 0 ≤ f s) → 0 ≤ l f

structure Green (K : ℕ) (l : ℕ → (St → ℝ) →ₗ[ℝ] ℝ) : Prop where
  pos : ∀ n, Pos K n (l n)
  zero : ∀ f, l 0 f = f (∅, ∅)
  step : ∀ n f, l (n + 1) (kill K f) + l n (cross f) = 0

end SB.Link

end

section -- SB.Fock


/-! One leg of the Fock space, the calculus of block matrices on it, and the Fock model. -/

namespace SB
open Matrix Kronecker

noncomputable section

-- Otherwise a product of matrices whose sizes aren't known yet is read as one of `CStarMatrix`.
attribute [default_instance 101] Matrix.instHMulOfFintypeOfMulOfAddCommMonoid

/-- The occupation patterns of `n` modes, read from the bond: `o` is empty and `i` is occupied. -/
inductive Fk : ℕ → Type
  | nil : Fk 0
  | o {n : ℕ} (p : Fk n) : Fk (n + 1)
  | i {n : ℕ} (p : Fk n) : Fk (n + 1)
  deriving DecidableEq

namespace Fk
variable {n : ℕ}

def split (n : ℕ) : Fk n ⊕ Fk n ≃ Fk (n + 1) where
  toFun := Sum.elim o i
  invFun | o p => .inl p | i p => .inr p
  left_inv p := by cases p <;> rfl
  right_inv p := by cases p <;> rfl

instance subsingleton : Subsingleton (Fk 0) := ⟨fun | nil, nil => rfl⟩

instance finite : ∀ n, Finite (Fk n)
  | 0 => inferInstance
  | n + 1 => have := finite n; .of_equiv _ (split n)

@[irreducible] instance fintype (n : ℕ) : Fintype (Fk n) := .ofFinite _

def vac : ∀ n, Fk n
  | 0 => nil
  | n + 1 => o (vac n)

/-- `0` is the vacuum. -/
instance zero (n : ℕ) : Zero (Fk n) := ⟨vac n⟩

theorem zero_succ (n : ℕ) : (0 : Fk (n + 1)) = o 0 := rfl

@[simp] theorem nil_eq : nil = 0 := rfl
@[simp] theorem o_eq_zero (p : Fk n) : o p = 0 ↔ p = 0 := by simp [zero_succ]
@[simp] theorem zero_eq_o (p : Fk n) : 0 = o p ↔ 0 = p := by simp [zero_succ]
@[simp] theorem i_ne_zero (p : Fk n) : i p ≠ 0 := by simp [zero_succ]
@[simp] theorem zero_ne_i (p : Fk n) : 0 ≠ i p := by simp [zero_succ]

@[simp] theorem sum_zero {E : Type*} [AddCommMonoid E] (f : Fk 0 → E) : ∑ p, f p = f 0 :=
  Fintype.sum_subsingleton f 0

theorem sum_succ {E : Type*} [AddCommMonoid E] (f : Fk (n + 1) → E) :
    ∑ p, f p = ∑ p, f (o p) + ∑ p, f (i p) := by
  rw [← (split n).sum_comp, Fintype.sum_sum_type]; /-> ⊢ ∑ a₁, f ((split n) (Sum.inl a₁)) + ∑ a₂, f ((split n) (Sum.inr a₂)) = ∑ p, f p.o + ∑ p, f p.i -/ rfl

/-- The bitmask. -/
@[simp] def val : ∀ {n}, Fk n → ℕ
  | _, nil => 0
  | _, o p => 2 * p.val
  | _, i p => 2 * p.val + 1

/-- The number of occupied modes. -/
@[simp] def pop : ∀ {n}, Fk n → ℕ
  | _, nil => 0
  | _, o p => p.pop
  | _, i p => p.pop + 1

@[simp] theorem val_zero : (0 : Fk n).val = 0 := by
  induction n with | zero => rfl | succ n ih => simp [zero_succ, ih]

@[simp] theorem pop_zero : (0 : Fk n).pop = 0 := by
  induction n with | zero => rfl | succ n ih => exact ih

@[simp] theorem pop_eq_zero {p : Fk n} : p.pop = 0 ↔ p = 0 := by induction p <;> simp [*]

@[simp] theorem val_inj {p q : Fk n} : p.val = q.val ↔ p = q := by
  induction p <;> cases q <;> simp [*] <;> omega

@[simp] theorem val_eq_zero {p : Fk n} : p.val = 0 ↔ p = 0 := by rw [← val_inj, val_zero]

end Fk

abbrev Mat (m n : ℕ) := Matrix (Fk m) (Fk n) ℝ

/-! ### Block matrices. `simp` normalises them to `rows (cols _ _) (cols _ _)`. -/

section Blocks
variable {m n : ℕ} {ι κ : Type*}

/-- `A` gives the rows whose first mode is empty, and `B` those where it is occupied. -/
def rows (A B : Matrix (Fk n) κ ℝ) : Matrix (Fk (n + 1)) κ ℝ := of fun | .o p => A p | .i p => B p

def cols (A B : Matrix κ (Fk n) ℝ) : Matrix κ (Fk (n + 1)) ℝ := (rows Aᵀ Bᵀ)ᵀ

@[simp] abbrev blk (A B C D : Mat m n) : Mat (m + 1) (n + 1) := rows (cols A B) (cols C D)

section Rows
variable (A B C D : Matrix (Fk n) κ ℝ)

@[simp] theorem rows_o (p k) : rows A B (.o p) k = A p k := rfl
@[simp] theorem rows_i (p k) : rows A B (.i p) k = B p k := rfl
@[simp] theorem rows_vac (k) : rows A B 0 k = A 0 k := rfl
@[simp] theorem rows_zero : rows (0 : Matrix (Fk n) κ ℝ) 0 = 0 := by ext (_|_) <;> rfl
@[simp] theorem rows_add : rows A B + rows C D = rows (A + C) (B + D) := by ext (_|_) <;> rfl
@[simp] theorem rows_sub : rows A B - rows C D = rows (A - C) (B - D) := by ext (_|_) <;> rfl
@[simp] theorem rows_neg : -rows A B = rows (-A) (-B) := by ext (_|_) <;> rfl
@[simp] theorem rows_smul (r : ℝ) : r • rows A B = rows (r • A) (r • B) := by ext (_|_) <;> rfl
@[simp] theorem rows_transpose : (rows A B)ᵀ = cols Aᵀ Bᵀ := rfl

@[simp high] theorem rows_mul [Fintype κ] (M : Matrix κ ι ℝ) :
    rows A B * M = rows (A * M) (B * M) := by ext (_|_) <;> rfl

@[simp] theorem rows_inj : rows A B = rows C D ↔ A = C ∧ B = D :=
  ⟨fun h => ⟨ext fun p => congrFun₂ h (.o p), ext fun p => congrFun₂ h (.i p)⟩, by simp +contextual⟩

@[simp] theorem rows_eq_zero : rows A B = 0 ↔ A = 0 ∧ B = 0 := by rw [← rows_inj, rows_zero]
@[simp] theorem zero_eq_rows : 0 = rows A B ↔ 0 = A ∧ 0 = B := by rw [← rows_inj, rows_zero]

theorem exists_rows (M : Matrix (Fk (n + 1)) κ ℝ) : ∃ A B, M = rows A B :=
  ⟨M.submatrix .o id, M.submatrix .i id, by ext (_|_) <;> rfl⟩

end Rows

section Cols
variable (A B C D : Matrix κ (Fk n) ℝ)

@[simp] theorem cols_o (k p) : cols A B k (.o p) = A k p := rfl
@[simp] theorem cols_i (k p) : cols A B k (.i p) = B k p := rfl
@[simp] theorem cols_vac (k) : cols A B k 0 = A k 0 := rfl
@[simp] theorem cols_zero : cols (0 : Matrix κ (Fk n) ℝ) 0 = 0 := by ext _ (_|_) <;> rfl
@[simp] theorem cols_add : cols A B + cols C D = cols (A + C) (B + D) := by ext _ (_|_) <;> rfl
@[simp] theorem cols_sub : cols A B - cols C D = cols (A - C) (B - D) := by ext _ (_|_) <;> rfl
@[simp] theorem cols_neg : -cols A B = cols (-A) (-B) := by ext _ (_|_) <;> rfl
@[simp] theorem cols_smul (r : ℝ) : r • cols A B = cols (r • A) (r • B) := by ext _ (_|_) <;> rfl
@[simp] theorem cols_transpose : (cols A B)ᵀ = rows Aᵀ Bᵀ := rfl

@[simp] theorem mul_cols [Fintype κ] (M : Matrix ι κ ℝ) :
    M * cols A B = cols (M * A) (M * B) := by ext _ (_|_) <;> rfl

@[simp] theorem cols_mul_rows (M N : Matrix (Fk n) ι ℝ) : cols A B * rows M N = A * M + B * N := by
  ext; /-> i✝ : κ;  j✝ : ι  ⊢ (cols A B * rows M N) i✝ j✝ = (A * M + B * N) i✝ j✝ -/ simp [mul_apply, Fk.sum_succ]

@[simp] theorem cols_inj : cols A B = cols C D ↔ A = C ∧ B = D := by
  simp only [cols, transpose_inj, rows_inj]

@[simp] theorem cols_eq_zero : cols A B = 0 ↔ A = 0 ∧ B = 0 := by rw [← cols_inj, cols_zero]
@[simp] theorem zero_eq_cols : 0 = cols A B ↔ 0 = A ∧ 0 = B := by rw [← cols_inj, cols_zero]

theorem exists_cols (M : Matrix κ (Fk (n + 1)) ℝ) : ∃ A B, M = cols A B :=
  ⟨M.submatrix id .o, M.submatrix id .i, by ext _ (_|_) <;> rfl⟩

end Cols

@[simp] theorem cols_rows (A B C D : Mat m n) : cols (rows A C) (rows B D) = blk A B C D := by
  ext (_|_) (_|_) <;> rfl

@[simp] theorem cols_rows_zero (A C : Mat m n) : cols (rows A C) 0 = blk A 0 C 0 := by
  rw [← cols_rows, rows_zero]

@[simp] theorem cols_zero_rows (B D : Mat m n) : cols 0 (rows B D) = blk 0 B 0 D := by
  rw [← cols_rows, rows_zero]

theorem one_blk (n : ℕ) : (1 : Mat (n + 1) (n + 1)) = blk 1 0 0 1 := by
  ext (_|_) (_|_) <;> simp [one_apply]

/-- Makes a rule for a product usable inside right-associated products. -/
theorem mul_assoc_of {α β : Type*} [Fintype ι] [Fintype κ] {A : Matrix α ι ℝ} {B : Matrix ι κ ℝ}
    {C : Matrix α κ ℝ} (h : A * B = C) (M : Matrix κ β ℝ) : A * (B * M) = C * M := by
  rw [← h, Matrix.mul_assoc]

end Blocks

section
open Lean.Parser.Tactic

/-- `simp`, also expanding products of matrices and associating them to the right. -/
syntax "mat_simp" "[" (simpStar <|> simpErase <|> simpLemma),* "]" (location)? : tactic

/-- Proves an identity between block matrices from the given rewriting rules. -/
syntax "mat_eq" "[" (simpStar <|> simpErase <|> simpLemma),* "]" : tactic

macro_rules
  | `(tactic| mat_simp [$l,*] $(loc)?) => `(tactic|
    simp [Matrix.mul_add, Matrix.add_mul, Matrix.mul_sub, Matrix.sub_mul, Matrix.mul_assoc, $l,*] $(loc)?)
  | `(tactic| mat_eq [$l,*]) => `(tactic| mat_simp [$l,*] <;> and_intros <;> module)

end

/-! ### Operators on one leg -/

/-- `c₀†`, which fills the first mode. -/
def cre0 : ∀ n, Mat n n
  | 0 => 0
  | _ + 1 => blk 0 0 1 0

/-- `ψ† = ∑ cᵢ†`. -/
def psi : ∀ n, Mat n n
  | 0 => 0
  | n + 1 => blk (psi n) 0 1 (-psi n)

/-- The cascade `-∑_{j<i} cᵢ† cⱼ - N/2`. -/
def cas : ∀ n, Mat n n
  | 0 => 0
  | n + 1 => blk (cas n) (-psi n) 0 (cas n - (2⁻¹ : ℝ) • 1)

/-- `|vac⟩⟨vac|`. -/
def vacOp (m n : ℕ) : Mat m n := single 0 0 1

/-- Keeps the part whose first mode is empty, and drops that mode. -/
def take0 (n : ℕ) : Mat n (n + 1) := cols 1 0

/-- Keeps the part whose first mode is occupied, and drops that mode. -/
def take1 (n : ℕ) : Mat n (n + 1) := cols 0 1

variable (m n : ℕ)

@[simp] theorem vacOp_zero : vacOp 0 0 = 1 := by ext ⟨⟩ ⟨⟩; /-> ⊢ vacOp 0 0 Fk.nil Fk.nil = 1 Fk.nil Fk.nil -/ simp [vacOp]

@[simp] theorem vacOp_transpose : (vacOp m n)ᵀ = vacOp n m := by simp [vacOp]

@[simp] theorem vacOp_mul (k : ℕ) : vacOp m n * vacOp n k = vacOp m k := by simp [vacOp]

theorem vacOp_rows : vacOp (m + 1) n = rows (vacOp m n) 0 := by
  ext (_|_) <;> simp [vacOp, single_apply]

theorem vacOp_cols : vacOp m (n + 1) = cols (vacOp m n) 0 := by
  ext _ (_|_) <;> simp [vacOp, single_apply]

@[simp] theorem cre0_sq : cre0 n * cre0 n = 0 := by cases n <;> simp [cre0]

@[simp] theorem psi_sq : psi n * psi n = 0 := by induction n <;> simp [psi, *]

@[simp] theorem vacOp_cre0 : vacOp m n * cre0 n = 0 := by cases n <;> simp [cre0, vacOp_cols]

@[simp] theorem vacOp_psi : vacOp m n * psi n = 0 := by induction n <;> simp [psi, vacOp_cols, *]

@[simp] theorem vacOp_cas : vacOp m n * cas n = 0 := by induction n <;> simp [cas, vacOp_cols, *]

@[simp] theorem cas_vacOp : cas m * vacOp m n = 0 := by induction m <;> simp [cas, vacOp_rows, *]

/-! ### The model -/

/-- One side: `(P, H)`. The first `P` mode is `d`, the site next to the slow bond. -/
abbrev Side := Fk m × Fk n

/-- The part with `d = 0`. The projection `V` is `sideOutᵀ * sideOut`. -/
def sideOut : Matrix (Side m n) (Side (m + 1) n) ℝ := take0 m ⊗ₖ 1

/-- The total mass. -/
def sideMass : Side (m + 1) (n + 1) → ℝ := Pi.single 0 1 + Pi.single (Fk.i 0, Fk.i 0) 1

end

end SB

end

section -- SB.Ansatz


/-! A matrix product ansatz `Phi` that intertwines the exclusion process on a half line with the
Fock model. A word `w : ℕ → Bool` is read from the slow bond. -/

namespace SB
open Matrix Kronecker

noncomputable section

/-- A matrix as a vector on pairs. -/
def flat {ι κ : Type*} : Matrix ι κ ℝ →ₗ[ℝ] ι × κ → ℝ where
  toFun M x := M x.1 x.2
  map_add' _ _ := rfl
  map_smul' _ _ := rfl

@[simp] theorem flat_apply {ι κ : Type*} (M : Matrix ι κ ℝ) (x) : flat M x = M x.1 x.2 := rfl

theorem kronecker_flat {α β ι κ : Type*} [Fintype ι] [Fintype κ] (A : Matrix α ι ℝ)
    (B : Matrix β κ ℝ) (M : Matrix ι κ ℝ) : (A ⊗ₖ B) *ᵥ flat M = flat (A * M * Bᵀ) := by
  ext x
  --> x : α × β  ⊢ (kroneckerMap (fun x1 x2 => x1 * x2) A B *ᵥ flat M) x = flat (A * M * Bᵀ) x
  simp only [mulVec, dotProduct, Fintype.sum_prod_type_right, flat_apply, mul_apply, Finset.sum_mul]
  --> ⊢ ∑ x_1, ∑ x_2, kroneckerMap (fun x1 x2 => x1 * x2) A B x (x_2, x_1) * M x_2 x_1 = ∑ x_1, ∑ i, A x.1 i * M i x_1 * Bᵀ x_1 x.2
  simp [mul_right_comm]

namespace Ansatz
variable {m n : ℕ} {w v : ℕ → Bool}

/-- `Γ(-1 / (1 - shift))`. -/
def S : ∀ n, Mat n n
  | 0 => 1
  | n + 1 => blk (S n) (S n * cre0 n) 0 (-S n)

/-- `Γ(1 - shift)`. -/
def D : ∀ n, Mat n n
  | 0 => 1
  | n + 1 => blk (D n) (-cre0 n * D n) 0 (D n)

def R (M : Mat m n) : Mat m n := S m * M * D n

/-- Puts a hole in front of a word. -/
def D0 : Mat m n →+ Mat (m + 1) n := .mk' (fun M => rows (R M) 0) (by mat_simp [R])

/-- Puts a particle in front of a word. -/
def D1 : Mat m n →+ Mat m (n + 1) := .mk' (fun M => cols (R M) (cre0 m * R M)) (by mat_simp [R])

def F : ∀ m n, (ℕ → Bool) → Mat m n
  | m + 1, n + 1, w =>
    if w 0 then D1 (F (m + 1) n fun j => w (j + 1)) else D0 (F m (n + 1) fun j => w (j + 1))
  | m, n, _ => vacOp m n

end Ansatz

end

end SB

end

section -- SB.Link



/-! The link from the Fock model to `value`. Only `value_of_potential` is used later. -/

namespace SB
open Matrix

noncomputable section

/-- The moments of both sides. -/
abbrev Two (m n : ℕ) := Matrix (Side m n) (Side m n) ℝ

variable {m n : ℕ}

/-- The part with `d = d' = 0`. -/
def twoOut (M : Two (m + 1) n) : Two m n := sideOut m n * M * (sideOut m n)ᵀ

/-- What is known about every level. -/
structure IsLevel (M : Two m n) : Prop where
  vac : M 0 0 = 1
  neutral : ∀ x y, x.1.pop ≠ x.2.pop → M x y = 0 ∧ M y x = 0

end

end SB

end

section -- SB.Norm


/-! The weighted norm, and what it means for the Fock model to be stable in it. -/

namespace SB
open Matrix

noncomputable section
variable {m n : ℕ} {θ : ℝ}

/-- What is known about the difference of two levels. -/
structure IsDiff (M : Two m n) : Prop where
  vac : M 0 0 = 0
  neutral : ∀ x y, x.1.pop ≠ x.2.pop → M x y = 0 ∧ M y x = 0

end

end SB

end

section -- SB.Model


/-! The Fock model with general sites.

A leg is a sequence `σ : ℕ → Site`, read from the bond. `gPsi σ i n`, `gCas σ i n`, … act on the `n`
sites `σ i, …, σ (i + n - 1)`. In `Side (m + 1) n`, the first factor is `d` followed by the sites
`σP 0, …, σP (m - 1)`, and the second is `σH 0, …, σH (n - 1)`. -/

namespace SB
open Matrix Kronecker

noncomputable section

/-- The basis `f = f₀ / (w + ν) + (w - a) / (w + ν) * f'`. -/
@[ext] structure Site where
  a : ℝ
  ν : ℝ

namespace Site
variable (s : Site) {m n : ℕ}

@[simps] def lag : Site := ⟨2⁻¹, 2⁻¹⟩

/-! The gate that moves a Laguerre mode `t` from behind the site's mode `f` to in front of it.
The first letter is the output. -/

def tf : ℝ := 1 / (s.ν + 2⁻¹)
def tt : ℝ := (2⁻¹ - s.a) / (s.ν + 2⁻¹)
def ff : ℝ := (s.ν - 2⁻¹) / (s.ν + 2⁻¹)
def ft : ℝ := (s.ν + s.a) / (s.ν + 2⁻¹)
def det : ℝ := (s.a + 2⁻¹) / (s.ν + 2⁻¹)

/-! The input of the gate whose output is `t = 1`, `f = 0`. -/

def mf : ℝ := (s.a + s.ν) / (s.a + 2⁻¹)
def mt : ℝ := (2⁻¹ - s.ν) / (s.a + 2⁻¹)

@[simp] theorem lag_gate : lag.tf = 1 ∧ lag.tt = 0 ∧ lag.ff = 0 ∧ lag.ft = 1 ∧ lag.det = 1 ∧
    lag.mf = 1 ∧ lag.mt = 0 := by norm_num [tf, tt, ff, ft, det, mf, mt]

@[simp] def gate (T : Bool → Mat m n) : Bool → Mat (m + 1) (n + 1)
  | false => blk (T false) 0 (s.ft • T true) (s.ff • T false)
  | true => blk (s.tt • T true) (s.tf • T false) 0 (s.det • T true)

end Site

/-- The sites are Laguerre from `N` on. -/
structure IsLeg (σ : ℕ → Site) (N : ℕ) : Prop where
  pos (j) : 0 < (σ j).a ∧ 0 < (σ j).ν + 2⁻¹
  lag (j) : N ≤ j → σ j = .lag

/-! ### One leg -/

section Leg
variable (σ : ℕ → Site)

def gPsi (i : ℕ) : ∀ n, Mat n n
  | 0 => 0
  | n + 1 => blk (gPsi (i + 1) n) 0 (((σ i).a + (σ i).ν) • 1) (-gPsi (i + 1) n)

def gCas (i : ℕ) : ∀ n, Mat n n
  | 0 => 0
  | n + 1 => blk (gCas (i + 1) n) (-gPsi σ (i + 1) n) 0 (gCas (i + 1) n - (σ i).a • 1)

/-- Moves the last mode, which is Laguerre, to the front, and keeps the part where it is `t`. -/
def gTake (i : ℕ) : ∀ n, Bool → Mat n (n + 1)
  | 0, t => bif t then take1 0 else take0 0
  | n + 1, t => (σ i).gate (gTake (i + 1) n) t

/-- `gTake` after appending an empty mode. -/
def gShift (i : ℕ) : ∀ n, Bool → Mat n n
  | 0, t => bif t then 0 else 1
  | n + 1, t => (σ i).gate (gShift (i + 1) n) t

/-- One fermion in the first Laguerre mode. -/
def gFirst (i : ℕ) : ∀ n, Mat n 0
  | 0 => 0
  | n + 1 => rows ((σ i).mt • gFirst (i + 1) n) ((σ i).mf • vacOp n 0)

end Leg

/-! ### The model -/

variable (σP σH : ℕ → Site)

def gHop (m n : ℕ) : Two (m + 1) n :=
  blk (gCas σP 0 m) (-gPsi σP 0 m) 0 (gCas σP 0 m - (2⁻¹ : ℝ) • 1) ⊗ₖ 1 + 1 ⊗ₖ (gCas σH 0 n)ᵀ +
    (cre0 (m + 1))ᵀ ⊗ₖ (gPsi σH 0 n)ᵀ

/-- Takes a mode from `P` by `T`, gives its complement to `H` by `Uᵀ`, and puts `d = 1`. -/
def injOf {m m' n n' : ℕ} (T : Bool → Mat m m') (U : Bool → Mat n' n) :
    Matrix (Side (m + 1) n) (Side m' n') ℝ :=
  rows 0 (T true) ⊗ₖ (U false)ᵀ + rows 0 (T false) ⊗ₖ (U true)ᵀ

/-- The exact injection, from one box to the next. -/
def gInj (m n : ℕ) : Matrix (Side (m + 1) (n + 1)) (Side (m + 1) n) ℝ :=
  injOf (gTake σP 0 m) (gTake σH 0 n)

/-- The injection in a fixed box. -/
def gKick (m n : ℕ) : Matrix (Side (m + 1) n) (Side m n) ℝ := injOf (gShift σP 0 m) (gShift σH 0 n)

/-- The total mass. -/
def gMass (m n : ℕ) (x : Side (m + 1) n) : ℝ := rows (vacOp m n) (vacOp m 0 * (gFirst σH 0 n)ᵀ) x.1 x.2

variable {m n : ℕ}

/-- Everything but the injection: `𝒜 M`. -/
def gFlow (M : Two (m + 1) n) : Two (m + 1) n :=
  gHop σP σH m n * M + M * (gHop σP σH m n)ᵀ - (3⁻¹ : ℝ) • ((sideOut m n)ᵀ * twoOut M * sideOut m n)

/-- The analogue of `twoStep`. -/
def gStep (Y : Two (m + 1) n) (M : Two (m + 1) (n + 1)) : Two (m + 1) (n + 1) :=
  gFlow σP σH M + (3⁻¹ : ℝ) • (gInj σP σH m n * Y * (gInj σP σH m n)ᵀ)

/-- The same in a fixed box. -/
def boxStep (Y : Two m n) (M : Two (m + 1) n) : Two (m + 1) n :=
  gFlow σP σH M + (3⁻¹ : ℝ) • (gKick σP σH m n * Y * (gKick σP σH m n)ᵀ)

/-! ### What a certificate is -/

def gDot (F M : Two m n) : ℝ := ∑ x, ∑ y, F x y * M x y

/-! ### Diagonal norms -/

@[simp] def Fk.tail : Fk (n + 1) → Fk n
  | o p | i p => p

/-! ### The relations on one leg -/

variable {σ : ℕ → Site} {N i : ℕ}

@[simp] theorem gPsi_sq : gPsi σ i n * gPsi σ i n = 0 := by
  induction n generalizing i <;> simp [gPsi, *]

@[simp] theorem vacOp_gPsi : vacOp m n * gPsi σ i n = 0 := by
  induction n generalizing i <;> simp [gPsi, vacOp_cols, *]

@[simp] theorem vacOp_gCas : vacOp m n * gCas σ i n = 0 := by
  induction n generalizing i <;> simp [gCas, vacOp_cols, *]

@[simp] theorem gCas_vacOp : gCas σ i n * vacOp n m = 0 := by
  induction n generalizing i <;> simp [gCas, vacOp_rows, *]

end

end SB

end

section -- SB.GenFlow


/-! The flow between two injections is triangular, hence invertible, and conserves the charges. -/

namespace SB.Gen
open Matrix Kronecker

noncomputable section
variable {σ σP σH : ℕ → Site} {N K i m n : ℕ}

section
variable {α β ι κ : Type*} [Fintype ι] [Fintype κ]

/-- `A` on one side and `B` on the other. -/
def both (A B : Matrix α ι ℝ) : Matrix ι ι ℝ →ₗ[ℝ] Matrix α α ℝ where
  toFun M := A * M * Bᵀ
  map_add' _ _ := by mat_simp []
  map_smul' _ _ := by simp

theorem both_def (A B : Matrix α ι ℝ) (M) : both A B M = A * M * Bᵀ := rfl

@[simp] theorem both_both (A B : Matrix α ι ℝ) (C D : Matrix ι κ ℝ) (M) :
    both A B (both C D M) = both (A * C) (B * D) M := by mat_simp [both_def]

@[simp] theorem kron_mul {γ δ : Type*} (A : Matrix α ι ℝ) (B : Matrix β κ ℝ) (C : Matrix ι γ ℝ)
    (D : Matrix κ δ ℝ) : A ⊗ₖ B * C ⊗ₖ D = (A * C) ⊗ₖ (B * D) := (mul_kronecker_mul ..).symm

end

def vacant (m n : ℕ) : Two (m + 1) n := blk 1 0 0 0 ⊗ₖ 1

def charge (x : Side m n) : ℤ := x.1.pop - x.2.pop

end

end SB.Gen

end

section -- SB.AutNorm


/-! The norms that the verifier can compute, and what it proves. -/

namespace SB
open Matrix

noncomputable section
variable {m n : ℕ}

/-- `w j k l z y` is the factor of mode `j`, if the two sides have `k` fermions at or beyond it and `l`
beyond it, and an automaton is in the state `z` on its near side and `y` on its far side. -/
abbrev LegW := ℕ → ℕ → ℕ → ℕ → ℕ → ℝ

/-- The sum over the runs from the state `z` to the state `0` at the far end. -/
def legAut (Z : ℕ) (w : LegW) (i : ℕ) : ∀ {n}, Fk n → Fk n → ℕ → ℝ
  | 0, _, _, z => if z = 0 then 1 else 0
  | _ + 1, p, q, z =>
    ∑ y ∈ .range Z, w i (p.pop + q.pop) (p.tail.pop + q.tail.pop) z y * legAut Z w (i + 1) p.tail q.tail y

end

end SB

end

section -- SB.StabSlice


/-! Splitting the modes into a window next to the bond and the far modes. Stability follows from one
inequality `Local` about the window. -/

namespace SB.Stab
open Matrix Kronecker

noncomputable section
variable {a b a' b' c d k l m n m' n' : ℕ} {θ C : ℝ}

/-! ### One leg -/

def bits : ∀ n, ℕ → Fk n
  | 0, _ => 0
  | n + 1, v => if v % 2 = 0 then .o (bits n (v / 2)) else .i (bits n (v / 2))

@[simp] theorem bits_val (p : Fk n) : bits n p.val = p := by
  induction p <;> simp [-Fk.nil_eq, bits, Nat.mul_add_div, *]; /-> ⊢ 0 = Fk.nil -/ rfl

/-- The pattern `s` followed by `p`. The length of the result is left free, to avoid casts. -/
def cat (p : Fk k) (s : Fk a) : Fk m := bits m (s.val + 2 ^ a * p.val)

@[simp] theorem cat_zero : (cat (0 : Fk k) (0 : Fk a) : Fk m) = 0 := by simpa [cat] using bits_val 0

@[simp] theorem cat_nil (p : Fk k) (s : Fk 0) : cat p s = p := by cases s; /-> ⊢ cat p Fk.nil = p -/ simp [cat]

@[simp] theorem cat_o (p : Fk k) (s : Fk a) : (cat p s.o : Fk (k + (a + 1))) = .o (cat p s) := by
  simp [cat, bits, pow_succ', mul_assoc, ← mul_add]

@[simp] theorem cat_i (p : Fk k) (s : Fk a) : (cat p s.i : Fk (k + (a + 1))) = .i (cat p s) := by
  simp [cat, bits, pow_succ', mul_assoc, Nat.add_mul_div_left, Nat.mul_add_div]

/-- The parity. -/
def par : ∀ n, Mat n n
  | 0 => 1
  | n + 1 => blk (par n) 0 0 (-par n)

/-- What `cas` does to the window when it moves a particle out of it. -/
def port : ∀ n, Mat n n
  | 0 => 0
  | n + 1 => blk (port n) (-par n) 0 (port n)

section
variable (e : m = k + a) (p q : Fk k) (s t : Fk a)
include e

theorem cat_inj : (cat p s : Fk m) = cat q t ↔ p = q ∧ s = t := by
  subst e; induction s <;> cases t <;> simp [*]

theorem one_cat : (1 : Mat m m) (cat p s) (cat q t) = (1 : Mat k k) p q * (1 : Mat a a) s t := by
  simp only [one_apply, cat_inj e]; /-> ⊢ (if p = q ∧ s = t then 1 else 0) = (if p = q then 1 else 0) * if s = t then 1 else 0 -/ grind

end

/-! ### Slices -/

def join (f : Side k l) (s : Side a b) : Side m n := (cat f.1 s.1, cat f.2 s.2)

/-- The block of `M` with the far patterns `f` and `g`. -/
def slice (f g : Side k l) :
    Matrix (Side m n) (Side m' n') ℝ →ₗ[ℝ] Matrix (Side a b) (Side a' b') ℝ where
  toFun M := M.submatrix (join f) (join g)
  map_add' _ _ := rfl
  map_smul' _ _ := rfl

theorem slice_apply (f g : Side k l) (M : Matrix (Side m n) (Side m' n') ℝ) (s : Side a b)
    (t : Side a' b') : slice f g M s t = M (join f s) (join g t) := rfl

end

end SB.Stab

end

section -- SD.Model




/-! The self-dual model (notes/sd.md). Both legs have the sites `σ 0, σ 1, …`, and `σ 0` is Laguerre. One flavour is a
matrix `y[P, H]`, on which `A ⊗ₖ Bᵀ` acts as `A * y * B`. `P` is the rough leg. -/

namespace SB
open Matrix Kronecker

noncomputable section
variable {a b m n : ℕ}

namespace Site
variable (s : Site)

/-! The input of the gate whose output is `t = 0`, `f = 1`, and the inverse of `det`. -/

def nf : ℝ := (s.a - 2⁻¹) / (s.a + 2⁻¹)
def nt : ℝ := 1 / (s.a + 2⁻¹)
def ted : ℝ := (s.ν + 2⁻¹) / (s.a + 2⁻¹)

/-- The inverse of `gate`. -/
@[simp] def ungate (U : Bool → Mat m n) : Bool → Mat (m + 1) (n + 1)
  | false => blk (U false) (s.nt • U true) 0 (s.nf • U false)
  | true => blk (s.mt • U true) 0 (s.mf • U false) (s.ted • U true)

end Site

variable (σ : ℕ → Site)

/-- The inverse of `gShift`: moves a Laguerre mode `t` from the front to the back, where it must arrive empty. -/
def gBack (i : ℕ) : ∀ n, Bool → Mat n n
  | 0, t => bif t then 0 else 1
  | n + 1, t => (σ i).ungate (gBack (i + 1) n) t

namespace SD
open Gen (both)

section
variable (m n : ℕ)

/-- `-e`. -/
def hop : Two m n := gCas σ 0 m ⊗ₖ 1 + 1 ⊗ₖ (gCas σ 0 n)ᵀ

/-- `u`. -/
def fill : Two m n := 1 ⊗ₖ (gShift σ 0 n false)ᵀ + cre0 m ⊗ₖ (gShift σ 0 n true)ᵀ

/-- `c`. -/
def drop : Two m n := gShift σ 0 m false ⊗ₖ 1 - gShift σ 0 m true ⊗ₖ (cre0 n)ᵀ

/-- `u c`. -/
def kick : Two m n := fill σ m n * drop σ m n

/-- `u v`, which acts on the two sites `0` alone. -/
def redo : Two m n := 1 ⊗ₖ ((cre0 n)ᵀ * cre0 n) + cre0 m ⊗ₖ cre0 n

/-- Puts an empty Laguerre mode in front of a leg. It is `gBack σ 0 (n + 1) false`. -/
def hole : Mat (n + 1) (n + 1) := blk (gBack σ 1 n false) (gBack σ 1 n true) 0 0

/-- `t`. -/
def slide : Two (m + 1) (n + 1) := hole σ m ⊗ₖ (hole σ n)ᵀ

end

/-- The same on both flavours. -/
abbrev sq (A : Matrix (Side a b) (Side m n) ℝ) := both A A

/-- `-E`. -/
def flow : Two m n →ₗ[ℝ] Two m n := both (hop σ m n) 1 + both 1 (hop σ m n)

/-- Exchanges the legs. -/
def mirror (y : Two m n) : Two n m := of fun s t => (-1) ^ (s.2.pop + t.2.pop) * y s.swap t.swap

/-- A norm with a dense window of `a` sites of `P` and `b` of `H`. `far 0` is for `P`, and `far 1` for `H`.
`mid z z' k l s t s' t'` is the matrix in the window, if the far legs have the flags `z`, `z'` and `k`, `l` fermions. -/
structure Weights (a b : ℕ) where
  Z : ℕ
  far : ℕ → LegW
  mid : ℕ → ℕ → ℕ → ℕ → Side a b → Side a b → Side a b → Side a b → ℝ

/-- For `m = k + a` and `n = l + b`. -/
def Weights.norm (W : Weights a b) (k l : ℕ) (R : Two m n) : ℝ :=
  ∑ f : Side k l, ∑ g : Side k l, ∑ z ∈ .range W.Z, ∑ z' ∈ .range W.Z,
    legAut W.Z (W.far 0) a f.1 g.1 z * legAut W.Z (W.far 1) b f.2 g.2 z' * ∑ s, ∑ t, ∑ s', ∑ t',
      W.mid z z' (f.1.pop + g.1.pop) (f.2.pop + g.2.pop) s t s' t' * (Stab.slice f g R s t * Stab.slice f g R s' t')

end SD

end

end SB

end

section -- SB.GenLink


/-! The link from the model with general sites, in one large box, to `value`. -/

namespace SB.Gen
open Matrix Kronecker

noncomputable section
variable {σ σP σH ρP ρH : ℕ → Site} {N K i j k l m n m' n' : ℕ}

/-! ### Changing the size of the box -/

/-- Appends empty modes, or keeps the part whose last modes are empty. -/
def cut : ∀ m n, Mat m n
  | m + 1, n + 1 => blk (cut m n) 0 0 (cut m n)
  | m, n => vacOp m n

@[simp] theorem cut_transpose : (cut m n)ᵀ = cut n m := by
  induction m generalizing n <;> cases n <;> simp [cut, *]

@[simp] theorem cut_self : cut n n = 1 := by induction n <;> simp [cut, one_blk, *]

@[simp] theorem vacOp_cut : vacOp k m * cut m n = vacOp k n := by
  fun_induction cut m n <;> simp [vacOp_cols, *]

@[simp] theorem cut_vacOp : cut m n * vacOp n k = vacOp m k := by rw [← transpose_inj]; /-> ⊢ (cut m n * vacOp n k)ᵀ = (vacOp m k)ᵀ -/ simp

/-! ### The change to the Laguerre basis -/

def lags (_ : ℕ) : Site := .lag

theorem gMass_lags : gMass lags m (n + 1) = sideMass m n := by
  ext ⟨_ | _, _ | _⟩ <;> simp [gMass, gFirst, lags, sideMass] <;>
    simp [vacOp, single_apply, Pi.single_apply, Prod.ext_iff, eq_comm]

/-- A map of legs. -/
structure IsHom (ρ σ : ℕ → Site) (R : Mat k m) : Prop where
  psi : R * gPsi σ 0 m = gPsi ρ 0 k * R
  cas : R * gCas σ 0 m = gCas ρ 0 k * R
  vac : R * vacOp m 0 = vacOp k 0
  cav : vacOp 0 k * R = vacOp 0 m

/-! ### Maps of sides -/

def sideMap (P : Mat m m') (H : Mat n' n) : Matrix (Side (m + 1) n) (Side (m' + 1) n') ℝ :=
  blk P 0 0 P ⊗ₖ Hᵀ

abbrev twoMap (P : Mat m m') (H : Mat n' n) := both (sideMap P H) (sideMap P H)

section
variable {P : Mat m m'} {H : Mat n' n}

theorem gMass_eq : gMass σ m n = flat (rows (vacOp m n) (vacOp m 0 * (gFirst σ 0 n)ᵀ)) := rfl

theorem single_eq : (Pi.single 0 1 : Side (m + 1) n → ℝ) = flat (rows (vacOp m n) 0) := by
  ext; simp [← vacOp_rows]; /-> x✝ : Side (m + 1) n  ⊢ Pi.single 0 1 x✝ = vacOp (m + 1) n x✝.1 x✝.2 -/ simp [vacOp, single_apply, Pi.single_apply, Prod.ext_iff, eq_comm]

end

/-! ### Runs -/

/-- `X k` is the expected time spent in each state with `k` injections so far, over 3. -/
structure IsRun (σP σH : ℕ → Site) (X : ℕ → Two (m + 1) n) : Prop where
  zero : X 0 = single 0 0 1
  step (k : ℕ) : boxStep σP σH (twoOut (X k)) (X (k + 1)) = 0

end

end SB.Gen

end

section -- SB.GenTail


/-! The residuals of a certificate in any larger box, in terms of those in its own box. -/

namespace SB.Gen
open Matrix Kronecker

noncomputable section
variable {σ σP σH : ℕ → Site} {N i a b m n : ℕ}

/-! ### One leg -/

/-- Replaces the last mode by the sum of it and all the new ones. -/
def spread : ∀ a m, Mat a (m + 1)
  | a, 0 => cols (vacOp a 0) (psi a * vacOp a 0)
  | a + 1, m + 1 => blk (spread a m) 0 0 (spread a m)
  | 0, _ + 1 => vacOp _ _

@[simp] theorem spread_cut : spread a m * cut (m + 1) m = cut a m := by
  fun_induction spread a m <;> first | exact vacOp_cut | simp [cut, vacOp_rows, *]

@[simp] theorem spread_vacOp : spread a m * vacOp (m + 1) n = vacOp a n := by
  rw [← @cut_vacOp _ _ m, mul_assoc_of spread_cut, cut_vacOp]

@[simp] theorem vacOp_spread : vacOp n a * spread a m = vacOp n (m + 1) := by
  fun_induction spread a m <;> simp [vacOp_cols, ← Matrix.mul_assoc, *]

/-! ### Both sides -/

abbrev pad (a b : ℕ) := twoMap (cut a m) (cut n b)

end

end SB.Gen

end

section -- SD.Response



/-! What the link needs from a proof of stability, and how a storage function gives it. -/

namespace SB.SD
open Matrix Kronecker Gen Finset

noncomputable section
variable {σ σP σH : ℕ → Site} {N a b m n : ℕ}

/-- The change to the frame of `gStep`. -/
def gauge (m n : ℕ) : Two m n := 1 - (cre0 m)ᵀ ⊗ₖ (cre0 n)ᵀ

abbrev Boxes := ∀ a b, Two (a + 1) (b + 1)

/-- `z a b` is the error at level `b - N`, cut off after `a` sites of `P`. -/
structure Run (σP σH : ℕ → Site) (N : ℕ) (u z : Boxes) : Prop where
  cut (a a' b : ℕ) : N ≤ a → a ≤ a' → N ≤ b → z a b = pad a _ (z a' b)
  diff (a b : ℕ) : N ≤ a → N ≤ b → IsDiff (z a b)
  step (a b : ℕ) : N ≤ a → N ≤ b → gStep σP σH (twoOut (z (a + 1) b)) (z a (b + 1)) = u a (b + 1)

end

end SB.SD

end

section -- SD.Dual


/-! One self-dual state gives both a primal and a dual certificate. -/

namespace SB.SD
open Matrix Kronecker Gen
open Stab (par)

noncomputable section
variable {σ : ℕ → Site} {N i a b m n : ℕ}

theorem par_eq : par n = diagonal fun p => (-1) ^ p.pop := by
  induction n <;> ext ⟨⟩ ⟨⟩ <;> simp [par, diagonal_apply, pow_succ, neg_ite, *]

theorem par_symm : (par n)ᵀ = par n := by simp [par_eq]

/-! ### One flavour -/

def turn (m n : ℕ) : Matrix (Side n m) (Side m n) ℝ := (par m ⊗ₖ (1 : Mat n n)).submatrix Prod.swap id

def dual (m n : ℕ) := turn (m + 1) (n + 1) * (gauge (m + 1) (n + 1))ᵀ

abbrev vac (m n : ℕ) : Side (m + 1) (n + 1) → ℝ := Pi.single 0 1

abbrev grow (a b m n : ℕ) := sideMap (cut a m) (cut (n + 1) (b + 1))

theorem turn_flat (M : Mat m n) : turn m n *ᵥ flat M = flat (Mᵀ * par m) := by
  ext s
  --> s : Side n m  ⊢ (turn m n *ᵥ flat M) s = flat (Mᵀ * par m) s
  rw [← par_symm, ← transpose_mul, ← Matrix.mul_one (_ * M), ← transpose_one]
  --> ⊢ (turn m n *ᵥ flat M) s = flat (par m * M * 1ᵀ)ᵀ s
  exact congrFun (kronecker_flat ..) s.swap

theorem flat_inj {A B : Mat m n} : flat A = flat B ↔ A = B := by simp [funext_iff, ← ext_iff]

theorem forall_blk {P : Mat (m + 1) (n + 1) → Prop} : (∀ M, P M) ↔ ∀ A B C D, P (blk A B C D) := by
  refine ⟨by simp +contextual, fun h M => ?_⟩
  --> h : ∀ (A B C D : Mat m n), P (blk A B C D);  M : Mat (m + 1) (n + 1)  ⊢ P M
  obtain ⟨A, C, rfl⟩ := exists_rows M
  --> A C : Matrix (Fk m) (Fk (n + 1)) ℝ  ⊢ P (rows A C)
  obtain ⟨A, B, rfl⟩ := exists_cols A
  --> A B : Matrix (Fk m) (Fk n) ℝ  ⊢ P (rows (cols A B) C)
  obtain ⟨C, D, rfl⟩ := exists_cols C
  --> C D : Matrix (Fk m) (Fk n) ℝ  ⊢ P (rows (cols A B) (cols C D))
  apply h

theorem vac_eq : vac m n = flat (blk (vacOp m n) 0 0 0) := by
  simp [single_eq, vacOp_cols]

theorem mass_eq : sideMass m n = flat (blk (vacOp m n) 0 0 (vacOp m n)) := by
  simp [← gMass_lags, gMass_eq, gFirst, lags, vacOp_cols]

/-- Turns identities between operators on one flavour into identities between block matrices. -/
macro "sd_side" : tactic => `(tactic|
  simp only [hop, kick, fill, drop, redo, slide, gauge, dual, grow, gHop, vacant, gKick, injOf, sideOut, sideMap, vac_eq, mass_eq,
    transpose_add, transpose_sub, transpose_mul, transpose_one, ← kroneckerMap_transpose, ← mulVec_mulVec, add_mulVec,
    sub_mulVec, one_mulVec, kronecker_flat, turn_flat, ← map_add flat, ← map_sub flat, flat_inj, forall_blk])

end

end SB.SD

end

section -- SD.Side


def SD.Side.Facts : Prop :=
  (((0 : ℝ) < (Numerics.«fnSide» * Numerics.«nmS»)) ∧ (((0 : ℝ) ≤ Numerics.«fnBound») ∧ ((Numerics.«fnSide» * ((((3 : ℝ) * Numerics.«fnBound») * Numerics.«nmTau») - (1 : ℝ))) ≤ (0 : ℝ)))) ∧
  True

end

section -- Ci.Num


def Ci.Num.Facts : Prop :=
  ((Numerics.«nmZ» = (1 : ℕ)) ∧ (((Numerics.«nmWin» (0 : ℕ)) ≤ (2 : ℕ)) ∧ (((Numerics.«nmWin» (1 : ℕ)) ≤ (2 : ℕ)) ∧ (((Numerics.«nmWin» (0 : ℕ)) ≤ Numerics.«ciN») ∧ (((Numerics.«nmWin» (1 : ℕ)) ≤ Numerics.«ciN») ∧ (∀ «c» : ℕ, «c» < (144 : ℕ) → ((Numerics.«cuNorm» (0 : ℕ) … (the rest restates the numerics in Lean)

end

section -- Ci.Word


/-! Both flavours of a leg as one number in base 4. A letter is `2 * up + down`, and the lowest is the nearest. -/

namespace SB.Ci
open Finset

variable {α β : Type} {m n k : ℕ}

theorem pull {s : Finset α} {t : Finset β} {f : α → ℝ} {g : α → β → ℝ} (h : ∀ x, f x = ∑ y ∈ t, g x y) :
    ∑ x ∈ s, f x = ∑ y ∈ t, ∑ x ∈ s, g x y := by rw [sum_comm, funext h]

/-- `sums a b c = c a` enters the two outer sums on the right, and the third and first on the left. -/
scoped macro "sums" l:(colGt ident)* "=" r:(colGt ident)* : tactic => do
  let mut l := l.toList.map (·.getId)
  let mut steps := #[]
  for x in r do
    let t ← (l.idxOf x.getId).repeat (fun t => do `(pull fun _ => $(← t))) `(rfl)
    l := l.erase x.getId
    steps := steps.push (← `(tactic| with_reducible
      refine Eq.trans $t (sum_congr rfl fun $x $(Lean.mkIdent (x.getId.appendBefore "h")) => ?_)))
  `(tactic| ($[$steps];*))

/-- `simp` takes exponential time on nested sums, because of `sum_congr`. -/
def adds (s : Finset α) (f : α → ℝ) : ℝ := s.sum f

theorem to_adds (s : Finset α) (f) : s.sum f = adds s f := (rfl)

theorem mul_adds (s : Finset α) (f a) : a * adds s f = adds s (a * f ·) ∧ adds s f * a = adds s (f · * a) :=
  ⟨mul_sum .., sum_mul ..⟩

/-- Brings all sums to the front, those of the last factor first. -/
scoped macro "expand" "[" l:Lean.Parser.Tactic.simpLemma,* "]" : tactic =>
  `(tactic| (simp only [↓to_adds, mul_adds, $[$l:simpLemma],*]; delta adds))

def low (n u : ℕ) [NeZero n] : Fin n := .ofNat n u

abbrev L := Fin 4

@[simp] def count : ℕ → ℕ → ℕ × ℕ
  | 0, _ => 0
  | n + 1, u => count n (u / 4) + ((low 4 u).1 / 2, (low 4 u).1 % 2)

end SB.Ci

end

section -- Ci.Tables



/-! The tables of Ci/Num.py with typed arguments, and what is asserted about them. -/

namespace SB.Ci
open Finset Numerics

noncomputable section
seal cuCG cuNorm cuInv cuLen cuChannel cuCharge cuF cuC cuD cuScale

/-- Sectors and charges. -/
abbrev Q := Fin 144

/-- A vector and one of its legs. -/
abbrev K := Fin 20

def cd (t : L) : Q := ⟨ciCode t, Nat.mod_lt _ (by decide)⟩

def chg (n u : ℕ) : Q := ⟨ciCodes n u, by unfold ciCodes ciAdd; /-> ⊢ (if n = 0 then 0 else (ciCode (u % 4) + ciCodes (n - 1) (u / 4)) % 144) < 144 -/ split <;> omega⟩

def ch (x : K) (a : L) : Q := ⟨ciOff x a, Nat.mod_lt _ (by decide)⟩

variable (x : K) (n : ℕ) (q c : Q) (s a o t b O T : L)

def dim := ciSize x n q
def gate := ciGate (ciCol x) n a o t b
def redGate := ciInt (ciF (ciCol x) n q a o t b)
def redCore := ciInt (ciC x q a o t b O T)
def block := ciBlock x n q t
def centre := ciCentre x q t T
variable {x n q c s a o t b O T} {m u U p : ℕ}

def tall (b : ℕ) := inDim (inFar b)

/-! ### The assertions -/

variable [H : Fact Ci.Num.Facts]

def Fits (n p : ℕ) : Prop := count n p = ((chg n p).1 / 12, (chg n p).1 % 12)

end

end SB.Ci

end

section -- Ci.Paths


/-! The vectors in the basis of paths of sectors, and the products of blocks along a path. -/

namespace SB.Ci
open Finset Numerics

noncomputable section
seal cd ch chg dim redGate redCore block centre tall ciWt

variable (M : ℕ → ℕ → ℕ → ℝ)

def times (f : ℕ → ℝ) (b c : ℕ) : ℝ := ∑ k ∈ range (tall b), f k * M b k c

/-- The amplitude of the path `π`, after the channel `a` has acted on the vector `c` of the sector `q`. -/
def vec (x : K) : ℕ → ℕ → Q → L → ℕ → ℝ
  | 0, _, q, a, _ => if q = 0 ∧ a = 0 then 1 else 0
  | n + 1, π, q, a, c => ∑ t, ∑ b, redGate x n q a (low 4 π) t b * times M (vec x n (π / 4) (q - cd t) b) (block x n q t) c

end

end SB.Ci

end

section -- Ex.Circuit


/-! The interface between the model and the exact verifier (notes/exact.md). -/

namespace SB
open Finset

/-- A label `p` names a matrix, made from the matrices `src p t` for `t < terms p`. -/
structure Circuit where
  (dim far kind terms meets : ℕ → ℕ)
  (src block : ℕ → ℕ → ℕ)
  (factor meet : ℕ → ℕ → ℕ → ℕ)
  jobs : ℕ
  weight : ℕ → ℝ

namespace Circuit
variable (C : Circuit)

def tall (b : ℕ) : ℕ := C.dim (C.far b)

def coef (p t : ℕ) : ℤ := ∏ i ∈ range 3, ((C.factor p t i : ℤ) - 2 ^ 62)

def Holds (T X : ℕ → ℕ → ℕ → ℝ) (p : ℕ) : Prop := ∀ r c,
  (C.kind p = 0 → X p r c = ∑ t ∈ range (C.terms p), ∑ k ∈ range (C.tall (C.block p t)), X (C.src p t) r k * T (C.block p t) k c) ∧
  (C.kind p = 1 → X p r c = ∑ t ∈ range (C.terms p), C.coef p t * X (C.src p t) r c) ∧
  (C.kind p = 2 → X p r c = ∑ t ∈ range (C.terms p), C.coef p t * X (C.src p t) c r) ∧
  (C.kind p = 3 → X p r c = 1)

end Circuit
end SB

end

section -- Ex.Tensor


/-! The blocks. -/

namespace SB.Ex
open Numerics Finset
noncomputable section

def digit (z k : ℕ) : ℤ := if exFirst z ≤ k / 28 ∧ k / 28 < exFirst z + exLength z then
  exRaw (exAddress z + (k / 28 - exFirst z)) (k % 28) - 8192 else 0

def entry (y k : ℕ) : ℤ := ∑ m ∈ range (exPieces y), digit (exPart y m) k * exScale (exShift (exPart y m))

def block (b k c : ℕ) : ℤ :=
  if k < exTall b ∧ c < exWide b then if b % 2 = 0 then entry (exColumn0 b + c) k else entry (exColumn0 (b - 1) + k) c else 0

end
end SB.Ex

end

section -- Ex.Cell



/-! What each kind of node computes. -/

namespace SB.Ex
open Numerics Finset
noncomputable section
variable (q x j : ℕ)

structure In (n r c : ℕ) : Prop where
  node : n < exNodes
  job : exJob n = j
  row : r < exRows n
  col : c < exCols n

end
end SB.Ex

end

section -- Ex.Graph



/-! The matrices that have nodes are bounded integers, and the nodes leave out only zero terms. -/

namespace SB.Ex
open Numerics Finset
noncomputable section

def circuit : Circuit := ⟨inDim, inFar, inKind, inTerms, inMeets, inFrom, inBlock, inFactor, inMeet, inJobs, inWeight⟩

structure Solution where
  X : ℕ → ℕ → ℕ → ℝ
  holds : ∀ p, circuit.Holds (fun b k c => block b k c) X p

namespace Solution
variable (S : Solution) {n p t d g mode kind : ℕ}

def N (p r c : ℕ) : ℤ := ⌊S.X p r c⌋

end Solution
end
end SB.Ex

end

section -- St.Spec


/-! What stability needs (notes/norm.md): a `Leg` and a `Window` with the same `Tables`.

The window has the sites `0, …, w` of both legs. It is in the SELF-DUAL frame, where the error obeys
`flow x + (Kick x_old - Lose x) / 3 = (R - T R) / 3` and is read by `gDot (mirror R) x`. So `gauge` never appears. -/

namespace SB.St
open Matrix Kronecker Finset Gen SD MatrixOrder

noncomputable section
variable {a b k m n w : ℕ} (σ : ℕ → Site)

abbrev Pat (k : ℕ) := Fk k × Fk k
abbrev Bits := Bool × Bool
abbrev Win (w : ℕ) := Two (w + 1) (w + 1)
abbrev Form (w : ℕ) := LinearMap.BilinForm ℝ (Two w w)

def size (t : Bits) : ℕ := t.1.toNat + t.2.toNat

/-! ### Tables -/

/-- Kind, then vertex. The kinds are `b, δ, κ` for a flow, `c, η⁰, η¹, η²` for a push, `n, n', -, n''` for the norm,
and `ñ⁰, ñ¹, ñ²` for the top. -/
abbrev Tab := ℕ → ℕ → ℝ

structure Tables where
  (Ω flows pushes : ℕ)
  (flow push : ℕ → Tab)
  (norm top : Tab)

def mix (n : ℕ) (a : ℕ → ℝ) (T : ℕ → Tab) : Tab := fun j ω => ∑ g ∈ range n, a g * T g j ω

def Tables.IsFlow (T : Tables) (u : Tab) : Prop := ∃ a ≥ 0, ∀ ω < T.Ω, let s := mix T.flows a T.flow
  0 < u 0 ω ∧ u 0 ω = s 0 ω ∧ u 1 ω ≤ s 1 ω ∧ 0 < u 2 ω ∧ u 2 ω ≤ s 2 ω

def Tables.IsPush (T : Tables) (c : Tab) : Prop := ∃ a ≥ 0, ∀ ω < T.Ω, let s := mix T.pushes a T.push
  0 < c 0 ω ∧ c 0 ω ≤ s 0 ω ∧ ∀ t < 3, s (t + 1) ω ≤ c (t + 1) ω

/-! ### The leg -/

def slot (k : ℕ) (t : Bool) : Mat k (k + 1) := bif t then take1 k else take0 k

/-- `⊕ V |t|`, where `t` is the first mode. -/
def stack (V : ℕ → Two k k) : Two (k + 1) (k + 1) :=
  ∑ t : Bits, (slot k t.1 ⊗ₖ slot k t.2)ᵀ * V (size t) * (slot k t.1 ⊗ₖ slot k t.2)

def shove (i k : ℕ) : Mat (k + 1) (k + 1) := rows (gTake σ i k false) (gTake σ i k true)

/-- The `k` sites from `i` on. The residual has `N + 1` far sites, with the weights `WP` and `WH`. -/
structure LegAt (i N : ℕ) (T : Tables) (WP WH : Pat (N + 1) → ℝ) (E : ∀ k, ℕ → Two k k) (V : ∀ k, (ℕ → ℝ) → Two k k)
    (ZP ZH : ∀ k, Pat k → ℝ) (k : ℕ) : Prop where
  psd : ∀ ω < T.Ω, 0 ≤ E k ω
  vac : ∀ ω < T.Ω, ∀ p, E k ω p p ≠ 0 → (p = 0 ↔ ω = 0)
  pos (p) : 0 < ZP k p
  flow : ∀ g < T.flows, let C := gCas σ i k ⊗ₖ 1 + 1 ⊗ₖ gCas σ i k; let U j := V k (T.flow g j)
    C * U 0 + U 0 * Cᵀ + U 1 + SD.sq (gPsi σ i k ⊗ₖ 1) (U 2) + SD.sq (1 ⊗ₖ gPsi σ i k) (U 2) ≤ 0
  push : ∀ g < T.pushes, SD.sq (shove σ i k ⊗ₖ shove σ i k) (V _ (T.push g 0)) ≤ stack fun t => V k (T.push g (t + 1))
  high : V k (T.norm 0) ≤ diagonal (ZH k)
  low : diagonal (ZP k) ≤ V k (T.norm 1)
  high' : stack (fun t => V k (T.top t)) ≤ SD.sq (shove σ i k ⊗ₖ shove σ i k) (diagonal (ZH _))
  low' : stack (fun _ => diagonal (ZP k)) ≤ SD.sq (shove σ i k ⊗ₖ shove σ i k) (V _ (T.norm 3))
  boxH (p) : ∑ u, (cut k (N + 1) ⊗ₖ cut k (N + 1)) u p ^ 2 * ZH k u ≤ WH p
  boxP (p) : ∑ u, (spread k N ⊗ₖ spread k N) u p ^ 2 / ZP k u ≤ WP p

/-! ### The window's operators, on one flavour `x[P, H]` with the blocks `x_{P0 H0}` -/

/-- The gates of `n` sites, which `e` enters at the back and `t` leaves at the front. -/
def gates (e : Bool) (i : ℕ) : ∀ n, Bool → Mat n n
  | 0, t => if t = e then 1 else 0
  | n + 1, t => (σ i).gate (gates e (i + 1) n) t

/-- Their inverses, which `t` enters at the front and `e` leaves at the back. -/
def ungates (e : Bool) (i : ℕ) : ∀ n, Bool → Mat n n
  | 0, t => if t = e then 1 else 0
  | n + 1, t => (σ i).ungate (ungates e (i + 1) n) t

/-- To the middle space, which lacks the two sites `0`. -/
abbrev Mid (w : ℕ) := Bool → Matrix (Side w w) (Side (w + 1) (w + 1)) ℝ

/-- `(x₀₀ - x₁₁) G₀ + x₀₁ G₁`. -/
def pushH (w : ℕ) : Mid w := fun t =>
  take0 w ⊗ₖ cols (gates σ t 1 w false)ᵀ (gates σ t 1 w true)ᵀ - take1 w ⊗ₖ cols 0 (gates σ t 1 w false)ᵀ

/-- `G₀ᵀ (y₀₀ + y₁₁) + G₁ᵀ y₁₀`. -/
def pushP (w : ℕ) : Mid w := fun s =>
  cols (gates σ s 1 w false)ᵀ (gates σ s 1 w true)ᵀ ⊗ₖ take0 w + cols 0 (gates σ s 1 w false)ᵀ ⊗ₖ take1 w

/-- `τ y = y₀₀ U₀ᵀ + y₀₁ U₁ᵀ`. -/
def backH (w : ℕ) : Mid w := fun t => take0 w ⊗ₖ cols (ungates σ t 1 w false) (ungates σ t 1 w true)

/-- `τ' R = U₀ R₀₀ + U₁ R₁₀`. -/
def backP (w : ℕ) : Mid w := fun s => cols (ungates σ s 1 w false) (ungates σ s 1 w true) ⊗ₖ take0 w

/-- `[[x₀₀ - x₁₁, x₀₁], [0, 0]]`. -/
def lose (m n : ℕ) : Two (m + 1) n := vacant m n - (cre0 (m + 1))ᵀ ⊗ₖ (cre0 n)ᵀ

def gen : Two (m + 1) n →ₗ[ℝ] Two (m + 1) n := flow σ - (3⁻¹ : ℝ) • SD.sq (lose m n)

def twice (M : Mid w) (t : Bits) : Win w →ₗ[ℝ] Two w w := both (M t.1) (M t.2)

/-! ### The window's inequalities -/

/-- A direction of the middle space for the kick, `(a, b)`, and one for `T`, `(ρ, α)`. They share their far weights, `c` on `H` and `c'`
on `P`. As `T` undoes the kick's push, `a α` and `b ρ` are local, and we bound `b (a + 3 θ α) / 3 + α (ρ - θ b)`. -/
structure Pair (w : ℕ) where
  (a b α ρ : Two w w →ₗ[ℝ] ℝ)
  (c c' : Tab)
  θ : ℝ

namespace Pair
variable (Q : Pair w) (ω γ : ℕ) (x y R : Win w)

def Fits (T : Tables) : Prop := T.IsPush Q.c ∧ T.IsPush Q.c' ∧
  ∀ ω < T.Ω, T.norm 3 ω ≤ Q.c' 0 ω ∧ ∀ t < 3, 0 < Q.c (t + 1) ω ∧ Q.c (t + 1) ω ≤ T.top t ω

def kept : ℝ := ∑ t, let g := Q.c (size t + 1) ω / Q.c' 0 γ; let a := Q.a (twice (pushH σ w) t x); let α := Q.α (twice (backH σ w) t y)
  g / 3 * a ^ 2 + (1 + 3 * Q.θ ^ 2) / g * α ^ 2 + 2 * Q.θ * (α * a)

def taken : ℝ := ∑ t, (1 + 3 * Q.θ ^ 2) * Q.c' (size t + 1) γ / Q.c 0 ω / 3 * Q.b (twice (pushP σ w) t y) ^ 2

def early : ℝ := ∑ t, Q.θ * (Q.ρ (twice (backP σ w) t R) * Q.b (twice (pushP σ w) t y))

def paid : ℝ := ∑ t, Q.ρ (twice (backP σ w) t R) ^ 2

end Pair

/-- For `H`: `vec` and `(u, δ, κ)`. For `P`: `co` and `(v, δ', κ')`. -/
structure Half (w : ℕ) (ι : Type) where
  vec : ι → Win w
  u : ι → Tab

variable {ι κ : Type} [Fintype ι] [Fintype κ]

def state (H P : Half w ι) (γ : ℕ) (ξ : ι → ℝ) : Win w := ∑ i, (P.u i 0 γ * ξ i) • H.vec i

/-- The damping and the port of one leg. -/
def half (H P : Half w ι) (A : Win w) (ω γ : ℕ) (ξ : ι → ℝ) : ℝ := let y := state P H ω ξ
  ∑ i, P.u i 0 γ * ((gDot (H.vec i) (both A 1 y) ^ 2 + gDot (H.vec i) (both 1 A y) ^ 2) / H.u i 2 ω - H.u i 1 ω * ξ i ^ 2)

/-- `q` is `#H - #P` in the window. -/
def Occurs (ω γ : ℕ) (q : ℤ) : Prop := if ω = 0 then if γ = 0 then q = 0 else 0 < q else γ = 0 → q < 0

structure Norms (w : ℕ) where
  (N₁ N₂ G₁₁ G₁₂ G₂₂ : Form (w + 1))

structure WindowOf (T : Tables) (s : ℝ) (N : Win w → ℝ) (Ξ : Form (w + 1)) (H P : Half w ι) (Q : κ → Pair w) (q : ι → ℤ)
    (F : Norms w) : Prop where
  pos : ∀ ω < T.Ω, 0 < T.norm 1 ω ∧ T.norm 1 ω ≤ T.norm 0 ω
  flow (i) : T.IsFlow (H.u i) ∧ T.IsFlow (P.u i)
  push (j) : (Q j).Fits T
  dual (i) (ξ : ι → ℝ) : gDot (P.vec i) (∑ j, ξ j • H.vec j) = ξ i
  span (x) : ∑ i, gDot (P.vec i) x • H.vec i = x
  /-- These frames may be overcomplete. -/
  mid (x y) : ∑ j, (Q j).b y * (Q j).a x = gDot y x ∧ ∑ j, (Q j).α y * (Q j).ρ x = gDot y x
  charge (i s t) : P.vec i s t ≠ 0 → q i + s.1.pop + t.1.pop = s.2.pop + t.2.pop
  norm (R) : |s| / 6 * (F.N₁ R R + F.N₂ (mirror R) (mirror R) + ∑ j, (Q j).paid σ R) ≤ N R
  inv (x y ρ ρ') : 2 * (gDot ρ' x - gDot y ρ - ∑ j, (Q j).early σ y ρ) ≤
    F.N₁ ρ ρ + F.N₂ ρ' ρ' + 2 * Ξ ρ' ρ + F.G₁₁ y y + F.G₂₂ x x + 2 * F.G₁₂ y x
  main : ∀ ω < T.Ω, ∀ γ < T.Ω, ∀ ξ, let x := state H P γ ξ; let y := state P H ω ξ; let n := T.norm
    (∀ i, ξ i ≠ 0 → Occurs ω γ (q i)) → (ω = 0 → γ = 0 → gen σ x 0 0 = 0) →
    2 * gDot y (gen σ x) + half H P (1 ⊗ₖ Stab.port _) ω γ ξ + half P H (Stab.port _ ⊗ₖ 1) γ ω ξ +
      n 1 γ / n 0 ω * F.G₁₁ y y + n 1 ω / n 0 γ * F.G₂₂ x x + 2 * (n 1 γ / n 0 ω * (n 1 ω / n 0 γ)) * F.G₁₂ y x +
      ∑ j, ((Q j).kept σ ω γ x y + (Q j).taken σ ω γ y) ≤ 0

end

end SB.St

end

section -- St.Slice


/-! The equation of one level, as that of a window coupled to two far legs. -/

namespace SB.St.Pf
open Matrix Kronecker Finset Gen SD
open Stab (cat join par port one_cat slice_apply)

noncomputable section
variable {σ : ℕ → Site} {N i a k l k' l' m n m' n' w : ℕ} {E E' α β γ δ ι κ : Type} [AddCommGroup E] [Module ℝ E]
  [AddCommGroup E'] [Module ℝ E'] [Fintype α] [Fintype β] [Fintype ι] [Fintype κ]

/-- A `Leg`, with square roots `e` of its forms. -/
structure Arm (σ : ℕ → Site) (i N : ℕ) (T : Tables) (WP WH : Pat (N + 1) → ℝ) where
  K : ℕ
  E : ∀ k, ℕ → Two k k
  (ZP ZH : ∀ k, Pat k → ℝ)
  e : ∀ k, Matrix (Pat k) (Fin T.Ω × Pat k) ℝ
  big : ∀ k ≥ K, N < k ∧ IsLeg σ (i + k)
  pos (ω : Fin T.Ω) : 0 < T.norm 1 ω
  le (ω : Fin T.Ω) : T.norm 1 ω ≤ T.norm 0 ω
  leg : ∀ k ≥ K, LegAt σ i N T WP WH E (fun k b => ∑ ω ∈ range T.Ω, b ω • E k ω) ZP ZH k
  gram : ∀ k ≥ K, ∀ b : ℕ → ℝ, ∑ ω ∈ range T.Ω, b ω • E k ω = e k * diagonal (fun j : Fin _ × _ => b j.1) * (e k)ᵀ
  vac : ∀ k ≥ K, ∀ p j, e k p j ≠ 0 → (p = 0 ↔ j.1.1 = 0)

end

end SB.St.Pf

end

section -- SB.Basic


/-! The generator, existence of a stationary law, self-duality, and the passage from a pointwise
Poisson inequality to a bound on `current L` and on `value`. -/

namespace SB
open Problem Finset

/-- A hop across bond `b` is possible. -/
abbrev CanHop (b : ℕ) (S : Finset ℕ) : Prop := (b = 0 ∨ b ∈ S) ∧ b + 1 ∉ S

/-- The instantaneous current through bond `b`. -/
noncomputable def flux (L b : ℕ) (S : Finset ℕ) : ℝ := if CanHop b S then rate L b else 0

variable {L b : ℕ} {S T : Finset ℕ} {p q : Finset ℕ → ℝ}

theorem rate_pos (L b : ℕ) : 0 < rate L b := by unfold rate; /-> ⊢ 0 < if b = L then 1 / 3 else 1 -/ split_ifs <;> norm_num

theorem rate_le_one (L b : ℕ) : rate L b ≤ 1 := by unfold rate; /-> ⊢ (if b = L then 1 / 3 else 1) ≤ 1 -/ split_ifs <;> norm_num

theorem rate_zero (hL : 0 < L) : rate L 0 = 1 := if_neg hL.ne

theorem mem_states : S ∈ states L ↔ ∀ i ∈ S, 1 ≤ i ∧ i ≤ 2 * L := by
  simp [states, subset_iff]

theorem mem_hop {i : ℕ} : i ∈ hop L b S ↔
    if CanHop b S then i ≠ 2 * L + 1 ∧ (i = b + 1 ∨ i ≠ b ∧ i ∈ S) else i ∈ S := by
  unfold hop; /-> ⊢ (i ∈ if (b = 0 ∨ b ∈ S) ∧ b + 1 ∉ S then (insert (b + 1) (S.erase b)).erase (2 * L + 1) else S) ↔ … -/ split_ifs <;> simp

theorem hop_mem_states (hS : S ∈ states L) : hop L b S ∈ states L := by
  rw [mem_states] at *
  --> hS : ∀ i ∈ S, 1 ≤ i ∧ i ≤ 2 * L  ⊢ ∀ i ∈ hop L b S, 1 ≤ i ∧ i ≤ 2 * L
  intro i
  --> i : ℕ  ⊢ i ∈ hop L b S → 1 ≤ i ∧ i ≤ 2 * L
  rw [mem_hop]
  --> ⊢ (if CanHop b S then i ≠ 2 * L + 1 ∧ (i = b + 1 ∨ i ≠ b ∧ i ∈ S) else i ∈ S) → 1 ≤ i ∧ i ≤ 2 * L
  grind

theorem stationary_iff : Stationary L p ↔
    (∀ S, 0 ≤ p S) ∧ ∑ S ∈ states L, p S = 1 ∧ ∀ f, ∑ S ∈ states L, p S * gen L f S = 0 := by
  simp only [Stationary, gen, mul_sum, mul_assoc]

theorem mean_gen (hp : Stationary L p) (f : Finset ℕ → ℝ) : ∑ S ∈ states L, p S * gen L f S = 0 :=
  (stationary_iff.1 hp).2.2 f

theorem exists_signed_stationary (L : ℕ) : ∃ v : Finset ℕ → ℝ, (∃ S ∈ states L, v S ≠ 0) ∧
    ∀ f, ∑ S ∈ states L, v S * gen L f S = 0 := by
  let G : (states L → ℝ) →ₗ[ℝ] states L → ℝ := ∑ b ∈ range (2 * L + 1),
    rate L b • (LinearMap.funLeft ℝ ℝ (fun S => ⟨hop L b S.1, hop_mem_states S.2⟩) - 1)
  obtain ⟨v, h0, hv⟩ := Matrix.exists_vecMul_eq_zero_iff.2 <|
    (Matrix.exists_mulVec_eq_zero_iff (M := LinearMap.toMatrix' G)).1
    ⟨1, fun h => by simpa using congrFun h ⟨∅, by simp [states]⟩, by
      --> ⊢ (LinearMap.toMatrix' G).mulVec 1 = 0
      rw [LinearMap.toMatrix'_mulVec]; ext; /-> x✝ : ↥(states L)  ⊢ G 1 x✝ = 0 x✝ -/ simp [G]⟩
  --> v : ↥(states L) → ℝ;  h0 : v ≠ 0;  hv : Matrix.vecMul v (LinearMap.toMatrix' G) = 0
  obtain ⟨S, hS⟩ := Function.ne_iff.1 h0
  --> S : ↥(states L);  hS : v S ≠ 0 S
  refine ⟨fun S => if h : S ∈ states L then v ⟨S, h⟩ else 0, ⟨S, S.2, by simpa using hS⟩, fun f => ?_⟩
  --> f : Finset ℕ → ℝ
  --> ⊢ ∑ S ∈ states L, (fun S => if h : S ∈ states L then v ⟨S, h⟩ else 0) S * gen L f S = 0
  have h := Matrix.dotProduct_mulVec v (LinearMap.toMatrix' G) fun S => f S
  --> h : (v ⬝ᵥ (LinearMap.toMatrix' G).mulVec fun S => f ↑S) = Matrix.vecMul v (LinearMap.toMatrix' G) ⬝ᵥ fun S => f ↑S
  rw [hv, LinearMap.toMatrix'_mulVec] at h
  --> h : (v ⬝ᵥ G fun S => f ↑S) = 0 ⬝ᵥ fun S => f ↑S
  rw [← sum_coe_sort]
  --> ⊢ ∑ i, (fun S => if h : S ∈ states L then v ⟨S, h⟩ else 0) ↑i * gen L f ↑i = 0
  simpa [dotProduct, G, gen] using h

theorem exists_stationary (L : ℕ) : ∃ p, Stationary L p := by
  obtain ⟨v, ⟨S, hS, h0⟩, hv⟩ := exists_signed_stationary L
  --> v : Finset ℕ → ℝ;  hv : ∀ (f : Finset ℕ → ℝ), ∑ S ∈ states L, v S * gen L f S = 0;  S : Finset ℕ
  --> hS : S ∈ states L;  h0 : v S ≠ 0
  have key (f : Finset ℕ → ℝ) : 0 ≤ ∑ S ∈ states L, |v S| * gen L f S := by
    obtain ⟨T, -, hT⟩ := exists_min_image (states L) f ⟨S, hS⟩
    --> T : Finset ℕ;  hT : ∀ x' ∈ states L, f T ≤ f x'
    refine (hv fun S => (if 0 ≤ v S then 1 else -1) * (f S - f T)).ge.trans (sum_le_sum fun S hS => ?_)
    --> hS✝ : S✝ ∈ states L;  h0 : v S✝ ≠ 0
    --> ⊢ v S * gen L (fun S => (if 0 ≤ v S then 1 else -1) * (f S - f T)) S ≤ |v S| * gen L f S
    simp only [gen, mul_sum, mul_left_comm _ (rate L _)]
    --> ⊢ ∑ x ∈ range (2 * L + 1), rate L x * (v S * ((if 0 ≤ v (hop L x S) then 1 else -1) * (f (hop L x S) - f T) - …)) ≤ ∑ x ∈ range (2 * L + 1), rate L x * (|v S| * (f (hop L x S) - f S))
    refine sum_le_sum fun b _ => mul_le_mul_of_nonneg_left ?_ (rate_pos L b).le
    --> b : ℕ;  x✝ : b ∈ range (2 * L + 1)
    --> ⊢ v S * ((if 0 ≤ v (hop L b S) then 1 else -1) * (f (hop L b S) - f T) - …) ≤ |v S| * (f (hop L b S) - f S)
    have := hT _ (hop_mem_states (b := b) hS)
    --> this : f T ≤ f (hop L b S)
    rcases abs_cases (v S) with h | h <;> rw [h.1] <;> split_ifs <;> nlinarith [h.2]
  have hZ : 0 < ∑ S ∈ states L, |v S| := sum_pos' (fun _ _ => abs_nonneg _) ⟨S, hS, abs_pos.2 h0⟩
  refine ⟨fun S => (∑ S ∈ states L, |v S|)⁻¹ * |v S|, stationary_iff.2 ⟨fun _ => by positivity, ?_, fun f => ?_⟩⟩
  --> ⊢ ∑ S ∈ states L, (∑ S ∈ states L, |v S|)⁻¹ * |v S| = 1
  · rw [← mul_sum, inv_mul_cancel₀ hZ.ne']
  --> f : Finset ℕ → ℝ  ⊢ ∑ S ∈ states L, (∑ S ∈ states L, |v S|)⁻¹ * |v S| * gen L f S = 0
  · have h (S) : gen L (-f) S = -gen L f S := by
      simp only [gen, ← sum_neg_distrib]; /-> ⊢ ∑ b ∈ range (2 * L + 1), rate L b * ((-f) (hop L b S) - (-f) S) = ∑ x ∈ range (2 * L + 1), -(rate L x * (f (hop L x S) - f S)) -/ exact sum_congr rfl fun _ _ => by simp; /-> x✝ : x✝¹ ∈ range (2 * L + 1)  ⊢ rate L x✝¹ * (-f (hop L x✝¹ S) + f S) = -(rate L x✝¹ * (f (hop L x✝¹ S) - f S)) -/ ring
    have h := le_antisymm (by simpa [h] using key (-f)) (key f)
    --> h : ∑ S ∈ states L, |v S| * gen L f S = 0
    simp only [mul_assoc, ← mul_sum, h, mul_zero]

/-! ### Conservation of particles -/

/-- The number of particles on sites `1..k`. -/
noncomputable def countTo (k : ℕ) (S : Finset ℕ) : ℝ := ∑ i ∈ range k, if i + 1 ∈ S then 1 else 0

theorem countTo_succ (k : ℕ) (S : Finset ℕ) :
    countTo (k + 1) S = countTo k S + if k + 1 ∈ S then 1 else 0 := sum_range_succ _ _

theorem countTo_hop {k : ℕ} (hk : k ≤ 2 * L) (h : CanHop b S) :
    countTo k (hop L b S) = countTo k S + (if b = 0 then 1 else 0) - if k = b then 1 else 0 := by
  induction k with
  --> hk : 0 ≤ 2 * L
  --> ⊢ countTo 0 (hop L b S) = (countTo 0 S + if b = 0 then 1 else 0) - if 0 = b then 1 else 0
  | zero => simp [countTo, eq_comm]
  | succ k ih =>
    --> ih : k ≤ 2 * L → countTo k (hop L b S) = (countTo k S + if b = 0 then 1 else 0) - if k = b then 1 else 0
    --> hk : k + 1 ≤ 2 * L
    --> ⊢ countTo (k + 1) (hop L b S) = (countTo (k + 1) S + if b = 0 then 1 else 0) - if k + 1 = b then 1 else 0
    simp only [countTo_succ, ih (by omega), mem_hop, if_pos h]
    --> ⊢ (((countTo k S + if b = 0 then 1 else 0) - if k = b then 1 else 0) + if k + 1 ≠ 2 * L + 1 ∧ (k + 1 = b + 1 ∨ k + 1 ≠ b ∧ k + 1 ∈ S) then 1 else 0) = ((countTo k S + if k + 1 ∈ S then 1 else 0) + if b = 0 then 1 else 0) - if k + 1 = b then 1 else 0
    grind

theorem gen_countTo {k : ℕ} (hk : k ≤ 2 * L) (S : Finset ℕ) :
    gen L (countTo k) S = flux L 0 S - flux L k S := by
  have (b : ℕ) : rate L b * (countTo k (hop L b S) - countTo k S) =
      (if b = 0 then flux L b S else 0) - if k = b then flux L b S else 0 := by
    by_cases h : CanHop b S
    --> h : CanHop b S
    · rw [countTo_hop hk h, flux, if_pos h]; /-> ⊢ rate L b * (((countTo k S + if b = 0 then 1 else 0) - if k = b then 1 else 0) - countTo k S) = (if b = 0 then rate L b else 0) - if k = b then rate L b else 0 -/ split_ifs <;> ring
    --> h : ¬CanHop b S
    · simp only [hop, flux, if_neg h]; /-> ⊢ rate L b * (countTo k S - countTo k S) = (if b = 0 then 0 else 0) - if k = b then 0 else 0 -/ simp
  simp [gen, this, hk]

theorem flux_zero (hL : 0 < L) (S : Finset ℕ) : flux L 0 S = if 1 ∈ S then 0 else 1 := by
  simp [flux, CanHop, rate_zero hL]

theorem mean_flux (hp : Stationary L p) (hb : b ≤ 2 * L) :
    ∑ S ∈ states L, p S * flux L b S = ∑ S ∈ states L, p S * flux L 0 S := by
  have := mean_gen hp (countTo b)
  --> this : ∑ S ∈ states L, p S * gen L (countTo b) S = 0
  simp only [gen_countTo hb, mul_sub, sum_sub_distrib] at this
  --> this : ∑ x ∈ states L, p x * flux L 0 x - ∑ x ∈ states L, p x * flux L b x = 0
  linarith

/-! ### Self-duality -/

/-- The partial sums of `η + ξ - 1`. -/
noncomputable def dualSum (S T : Finset ℕ) (k : ℕ) : ℝ := countTo k S + countTo k T - k

/-- The duality function. -/
noncomputable def dualMax (L : ℕ) (S T : Finset ℕ) : ℝ :=
  (range (2 * L + 1)).sup' nonempty_range_add_one (dualSum S T)

theorem dualSum_comm (S T : Finset ℕ) : dualSum S T = dualSum T S := by
  ext; /-> x✝ : ℕ  ⊢ dualSum S T x✝ = dualSum T S x✝ -/ simp [dualSum, add_comm]

theorem dualMax_comm (L : ℕ) (S T : Finset ℕ) : dualMax L S T = dualMax L T S := by
  simp only [dualMax, dualSum_comm S]

theorem dualMax_hop (hT : T ∈ states L) (S : Finset ℕ) (b : ℕ) : dualMax L S (hop L b T) =
    (range (2 * L + 1)).sup' nonempty_range_add_one (fun k => dualSum S T k - if k = b then 1 else 0)
      + if CanHop b T then if b = 0 then 1 else 0 else 0 := by
  by_cases h : CanHop b T
  --> h : CanHop b T
  · rw [if_pos h, sup'_add]
    --> ⊢ dualMax L S (hop L b T) = (range (2 * L + 1)).sup' ⋯ fun i => (dualSum S T i - if i = b then 1 else 0) + if b = 0 then 1 else 0
    refine sup'_congr _ rfl fun k hk => ?_
    --> k : ℕ;  hk : k ∈ range (2 * L + 1)
    --> ⊢ dualSum S (hop L b T) k = (dualSum S T k - if k = b then 1 else 0) + if b = 0 then 1 else 0
    simp only [dualSum, countTo_hop (mem_range_succ_iff.1 hk) h]
    --> ⊢ countTo k S + ((countTo k T + if b = 0 then 1 else 0) - if k = b then 1 else 0) - ↑k = (countTo k S + countTo k T - ↑k - if k = b then 1 else 0) + if b = 0 then 1 else 0
    ring
  --> h : ¬CanHop b T
  · simp only [hop, if_neg h, add_zero]
    --> ⊢ dualMax L S T = (range (2 * L + 1)).sup' ⋯ fun k => dualSum S T k - if k = b then 1 else 0
    refine le_antisymm (sup'_le _ _ fun k hk => ?_) (sup'_mono_fun fun k _ => by split_ifs <;> simp)
    --> k : ℕ;  hk : k ∈ range (2 * L + 1)
    --> ⊢ dualSum S T k ≤ (range (2 * L + 1)).sup' ⋯ fun k => dualSum S T k - if k = b then 1 else 0
    rcases ne_or_eq k b with e | rfl
    --> e : k ≠ b
    · exact le_sup'_of_le _ hk (by simp [e])
    --> h : ¬CanHop k T
    --> ⊢ dualSum S T k ≤ (range (2 * L + 1)).sup' ⋯ fun k_1 => dualSum S T k_1 - if k_1 = k then 1 else 0
    by_cases h1 : k + 1 ∈ T
    --> h1 : k + 1 ∈ T
    · refine le_sup'_of_le _ (mem_range_succ_iff.2 (mem_states.1 hT _ h1).2) ?_
      --> ⊢ dualSum S T k ≤ dualSum S T (k + 1) - if k + 1 = k then 1 else 0
      simp only [dualSum, countTo_succ]; push_cast; /-> ⊢ countTo k S + countTo k T - ↑k ≤ (countTo k S + if k + 1 ∈ S then 1 else 0) + (countTo k T + if k + 1 ∈ T then 1 else 0) - (↑k + 1) - if k + 1 = k then 1 else 0 -/ grind
    --> h1 : k + 1 ∉ T
    · obtain _ | k := k
      --> hk : 0 ∈ range (2 * L + 1);  h : ¬CanHop 0 T;  h1 : 0 + 1 ∉ T
      --> ⊢ dualSum S T 0 ≤ (range (2 * L + 1)).sup' ⋯ fun k => dualSum S T k - if k = 0 then 1 else 0
      · exact (h ⟨.inl rfl, h1⟩).elim
      --> hk : k + 1 ∈ range (2 * L + 1);  h : ¬CanHop (k + 1) T;  h1 : k + 1 + 1 ∉ T
      --> ⊢ dualSum S T (k + 1) ≤ (range (2 * L + 1)).sup' ⋯ fun k_1 => dualSum S T k_1 - if k_1 = k + 1 then 1 else 0
      refine le_sup'_of_le _ (b := k) (by grind) ?_
      --> ⊢ dualSum S T (k + 1) ≤ dualSum S T k - if k = k + 1 then 1 else 0
      simp only [dualSum, countTo_succ]; push_cast; /-> ⊢ (countTo k S + if k + 1 ∈ S then 1 else 0) + (countTo k T + if k + 1 ∈ T then 1 else 0) - (↑k + 1) ≤ countTo k S + countTo k T - ↑k - if k = k + 1 then 1 else 0 -/ grind

theorem self_duality (hS : S ∈ states L) (hT : T ∈ states L) :
    flux L 0 T - gen L (dualMax L S) T = flux L 0 S - gen L (dualMax L T) S := by
  have (b : ℕ) (S) : rate L b * (if CanHop b S then if b = 0 then 1 else 0 else 0) =
      if b = 0 then flux L b S else 0 := by unfold flux; /-> ⊢ … = if b = 0 then if CanHop b S then rate L b else 0 else 0 -/ split_ifs <;> simp
  simp only [gen, dualMax_hop hS, dualMax_hop hT, dualMax_comm L S T, dualSum_comm S T, mul_sub, mul_add,
    sum_sub_distrib, sum_add_distrib, this, sum_ite_eq', mem_range, Nat.succ_pos, if_true]
  --> ⊢ flux L 0 T - ((∑ x ∈ range (2 * L + 1), rate L x * (range (2 * L + 1)).sup' ⋯ fun x_1 => dualSum T S x_1 - if x_1 = x then 1 else 0) + flux L 0 T - ∑ x ∈ range (2 * L + 1), rate L x * dualMax L T S) = flux L 0 S - ((∑ x ∈ range (2 * L + 1), rate L x * (range (2 * L + 1)).sup' ⋯ fun k => dualSum T S k - if k = x then 1 else 0) + flux L 0 S - ∑ x ∈ range (2 * L + 1), rate L x * dualMax L T S)
  ring

/-- The solution of the Poisson equation. -/
noncomputable def poissonSol (L : ℕ) (p : Finset ℕ → ℝ) (T : Finset ℕ) : ℝ :=
  -∑ S ∈ states L, p S * dualMax L S T

theorem gen_sum {ι : Type*} (s : Finset ι) (c : ι → ℝ) (f : ι → Finset ℕ → ℝ) (S : Finset ℕ) :
    gen L (fun T => ∑ i ∈ s, c i * f i T) S = ∑ i ∈ s, c i * gen L (f i) S := by
  simp only [gen, ← sum_sub_distrib, mul_sum]
  --> ⊢ ∑ x ∈ range (2 * L + 1), ∑ i ∈ s, rate L x * (c i * f i (hop L x S) - c i * f i S) = ∑ i ∈ s, ∑ i_1 ∈ range (2 * L + 1), c i * (rate L i_1 * (f i (hop L i_1 S) - f i S))
  rw [sum_comm]
  --> ⊢ ∑ y ∈ s, ∑ x ∈ range (2 * L + 1), rate L x * (c y * f y (hop L x S) - c y * f y S) = …
  exact sum_congr rfl fun _ _ => sum_congr rfl fun _ _ => by ring

theorem gen_poissonSol (hp : Stationary L p) (hT : T ∈ states L) :
    flux L 0 T + gen L (poissonSol L p) T = ∑ S ∈ states L, p S * flux L 0 S := by
  have h := sum_congr rfl fun S hS => congrArg (p S * ·) (self_duality hS hT)
  --> h : ∑ S ∈ states L, p S * (flux L 0 T - gen L (dualMax L S) T) = ∑ S ∈ states L, p S * (flux L 0 S - gen L (dualMax L T) S)
  simp only [mul_sub, sum_sub_distrib, mean_gen hp, ← sum_mul, hp.2.1] at h
  --> h : 1 * flux L 0 T - ∑ x ∈ states L, p x * gen L (dualMax L x) T = ∑ x ∈ states L, p x * flux L 0 x - 0
  have e := gen_sum (L := L) (states L) (-p) (dualMax L) T
  --> e : gen L (fun T => ∑ i ∈ states L, (-p) i * dualMax L i T) T = ∑ i ∈ states L, (-p) i * gen L (dualMax L i) T
  simp only [Pi.neg_apply, neg_mul, sum_neg_distrib] at e
  --> e : gen L (fun T => -∑ x ∈ states L, p x * dualMax L x T) T = -∑ x ∈ states L, p x * gen L (dualMax L x) T
  unfold poissonSol
  --> ⊢ flux L 0 T + gen L (fun T => -∑ S ∈ states L, p S * dualMax L S T) T = ∑ S ∈ states L, p S * flux L 0 S
  linarith

/-- Every stationary law gives the current, at every bond. -/
theorem current_eq (hL : 0 < L) (hp : Stationary L p) (hb : b ≤ 2 * L) :
    current L = ∑ S ∈ states L, p S * flux L b S := by
  have key {q} (hq : Stationary L q) :
      (∑ S ∈ states L, if 1 ∈ S then 0 else q S) = ∑ S ∈ states L, p S * flux L 0 S := by
    have h := sum_congr rfl fun T hT => congrArg (q T * ·) (gen_poissonSol hp hT)
    --> h : ∑ T ∈ states L, q T * (flux L 0 T + gen L (poissonSol L p) T) = ∑ T ∈ states L, q T * ∑ S ∈ states L, p S * flux L 0 S
    simp only [mul_add, sum_add_distrib, mean_gen hq, ← sum_mul, hq.2.1, one_mul] at h
    --> h : ∑ x ∈ states L, q x * flux L 0 x + 0 = ∑ S ∈ states L, p S * flux L 0 S
    rw [← h]
    --> ⊢ (∑ S ∈ states L, if 1 ∈ S then 0 else q S) = ∑ x ∈ states L, q x * flux L 0 x + 0
    simp [flux_zero hL]
  rw [mean_flux hp hb]
  --> ⊢ current L = ∑ S ∈ states L, p S * flux L 0 S
  exact IsGreatest.csSup_eq ⟨⟨p, hp, (key hp).symm⟩, fun _ ⟨q, hq, e⟩ => (e.trans (key hq)).le⟩

/-- The Poisson solution is monotone in the height function. -/
theorem poissonSol_le (hp : Stationary L p) {c : ℝ} (h : ∀ k ≤ 2 * L, countTo k S ≤ countTo k T + c) :
    poissonSol L p T ≤ poissonSol L p S + c := by
  have h1 (R) : dualMax L R S ≤ dualMax L R T + c := by
    simp only [dualMax, sup'_add]
    --> ⊢ (range (2 * L + 1)).sup' ⋯ (dualSum R S) ≤ (range (2 * L + 1)).sup' ⋯ fun i => dualSum R T i + c
    exact sup'_mono_fun fun k hk => by unfold dualSum; /-> k : ℕ;  hk : k ∈ range (2 * L + 1)  ⊢ countTo k R + countTo k S - ↑k ≤ countTo k R + countTo k T - ↑k + c -/ linarith [h k (mem_range_succ_iff.1 hk)]
  have h2 := sum_le_sum (s := states L) fun R _ => mul_le_mul_of_nonneg_left (h1 R) (hp.1 R)
  --> h2 : ∑ i ∈ states L, p i * dualMax L i S ≤ ∑ i ∈ states L, p i * (dualMax L i T + c)
  simp only [mul_add, sum_add_distrib, ← sum_mul, hp.2.1] at h2
  --> h2 : ∑ i ∈ states L, p i * dualMax L i S ≤ ∑ x ∈ states L, p x * dualMax L x T + 1 * c
  unfold poissonSol
  --> ⊢ -∑ S ∈ states L, p S * dualMax L S T ≤ -∑ S_1 ∈ states L, p S_1 * dualMax L S_1 S + c
  linarith

theorem exists_poisson (hL : 0 < L) : ∃ f : Finset ℕ → ℝ,
    (∀ S ∈ states L, flux L 0 S + gen L f S = current L) ∧
    ∀ S T c, (∀ k ≤ 2 * L, countTo k S ≤ countTo k T + c) → f T ≤ f S + c := by
  obtain ⟨p, hp⟩ := exists_stationary L
  --> p : Finset ℕ → ℝ;  hp : Stationary L p
  exact ⟨poissonSol L p, fun S hS => by rw [gen_poissonSol hp hS, current_eq hL hp (Nat.zero_le _)],
    fun S T c => poissonSol_le hp⟩

/-! ### From certificates to bounds -/

/-- A pointwise Poisson inequality. Take `s = 1` for an upper and `s = -1` for a lower bound. -/
theorem mul_current_le (hL : 0 < L) (hb : b ≤ 2 * L) (f : Finset ℕ → ℝ) {s c : ℝ}
    (h : ∀ S ∈ states L, s * flux L b S + gen L f S ≤ c) : s * current L ≤ c := by
  obtain ⟨p, hp⟩ := exists_stationary L
  --> p : Finset ℕ → ℝ;  hp : Stationary L p
  have := sum_le_sum fun S hS => mul_le_mul_of_nonneg_left (h S hS) (hp.1 S)
  --> this : ∑ i ∈ states L, p i * (s * flux L b i + gen L f i) ≤ ∑ i ∈ states L, p i * c
  simpa only [mul_add, sum_add_distrib, mean_gen hp, ← sum_mul, hp.2.1, mul_left_comm _ s, ← mul_sum,
    ← current_eq hL hp hb, add_zero, one_mul] using this

theorem current_mem (L : ℕ) : current L ∈ Set.Icc 0 1 := by
  refine ⟨Real.sSup_nonneg ?_, Real.sSup_le ?_ zero_le_one⟩ <;> rintro _ ⟨p, hp, rfl⟩
  --> p : Finset ℕ → ℝ;  hp : Stationary L p  ⊢ 0 ≤ ∑ S ∈ states L, if 1 ∈ S then 0 else p S
  · exact sum_nonneg fun S _ => by split_ifs <;> simp [hp.1 S]
  --> p : Finset ℕ → ℝ;  hp : Stationary L p  ⊢ (∑ S ∈ states L, if 1 ∈ S then 0 else p S) ≤ 1
  · exact (sum_le_sum fun S _ => by split_ifs <;> simp [hp.1 S]).trans hp.2.1.le

open Filter in
theorem upper_of_eventually {c : ℝ} (h : ∀ ε > 0, ∀ᶠ L in atTop, current L ≤ c + ε) : Upper c :=
  le_of_forall_pos_le_add fun ε hε =>
    limsup_le_of_le (isCoboundedUnder_le_of_le _ fun L => (current_mem L).1) (h ε hε)

open Filter in
theorem lower_of_frequently {c : ℝ} (h : ∀ ε > 0, ∃ᶠ L in atTop, c - ε ≤ current L) : Lower c :=
  le_of_forall_sub_le fun ε hε =>
    le_limsup_of_frequently_le (h ε hε) (isBoundedUnder_of ⟨1, fun L => (current_mem L).2⟩)

end SB

end

section -- SB.Chain


/-! The process as a pair of half lines read outwards from the slow bond (on the left a hole counts
as a particle), its Green functionals from the step initial condition, resolved by the number of
crossings of the slow bond, and their comparison with `current L`. -/

namespace SB.Link
open Problem Finset

variable {K L n b : ℕ} {w : Finset ℕ}

theorem act_nonneg (s : St) : 0 ≤ act s := by unfold act; /-> ⊢ 0 ≤ if 0 ∉ s.1 ∧ 0 ∉ s.2 then 1 / 3 else 0 -/ split_ifs <;> norm_num

theorem mem_hop1 {i : ℕ} : i ∈ hop1 K b w ↔
    if b ∈ w ∧ b + 1 ∉ w then i ≠ K ∧ (i = b + 1 ∨ i ≠ b ∧ i ∈ w) else i ∈ w := by
  unfold hop1; /-> ⊢ (i ∈ if b ∈ w ∧ b + 1 ∉ w then (insert (b + 1) (w.erase b)).erase K else w) ↔ … -/ split_ifs <;> simp

theorem Pos.le {l} (h : Pos K n l) {f g : St → ℝ}
    (e : ∀ s : St, Ok K n s.1 → Ok K n s.2 → f s ≤ g s) : l f ≤ l g := by
  simpa using h (g - f) (by simpa using e)

theorem Pos.congr {l} (h : Pos K n l) {f g : St → ℝ}
    (e : ∀ s : St, Ok K n s.1 → Ok K n s.2 → f s = g s) : l f = l g :=
  le_antisymm (h.le fun s a b => (e s a b).le) (h.le fun s a b => (e s a b).ge)

theorem Ok.hop (h : Ok K n w) (b : ℕ) : Ok K n (hop1 K b w) := by
  refine ⟨fun i => by have := h.1; rw [mem_hop1]; grind, le_trans ?_ h.2⟩
  --> ⊢ #(hop1 K b w) ≤ #w
  unfold hop1
  --> ⊢ #(if b ∈ w ∧ b + 1 ∉ w then (insert (b + 1) (w.erase b)).erase K else w) ≤ #w
  split_ifs with c
  --> c : b ∈ w ∧ b + 1 ∉ w  ⊢ #((insert (b + 1) (w.erase b)).erase K) ≤ #w
  · exact card_erase_le.trans ((card_insert_le _ _).trans (card_erase_add_one c.1).le)
  --> c : ¬(b ∈ w ∧ b + 1 ∉ w)  ⊢ #w ≤ #w
  · rfl

theorem Ok.insert (h : Ok K n w) (hK : 0 < K) : Ok K (n + 1) (insert 0 w) :=
  ⟨by simpa [hK] using h.1, (card_insert_le _ _).trans (Nat.succ_le_succ h.2)⟩

theorem rank_hop1 (hb : b < K) (c : b ∈ w ∧ b + 1 ∉ w) :
    ∑ i ∈ hop1 K b w, (K - i) < ∑ i ∈ w, (K - i) := by
  rw [hop1, if_pos c, sum_erase _ (by simp), sum_insert (by simp [c.2]), ← add_sum_erase _ _ c.1]
  --> ⊢ K - (b + 1) + ∑ x ∈ w.erase b, (K - x) < K - b + ∑ x ∈ w.erase b, (K - x)
  omega

/-- The bonds at which a hop is possible. -/
def free (K : ℕ) (w : Finset ℕ) : Finset ℕ := {b ∈ range K | b ∈ w ∧ b + 1 ∉ w}

theorem gen1_eq_free (f : Finset ℕ → ℝ) :
    gen1 K f w = ∑ b ∈ free K w, f (hop1 K b w) - #(free K w) * f w := by
  rw [← nsmul_eq_mul, ← sum_const, ← sum_sub_distrib, free, sum_filter]
  --> ⊢ gen1 K f w = ∑ a ∈ range K, if a ∈ w ∧ a + 1 ∉ w then f (hop1 K a w) - f w else 0
  refine sum_congr rfl fun b _ => ?_
  --> b : ℕ;  x✝ : b ∈ range K
  --> ⊢ f (hop1 K b w) - f w = if b ∈ w ∧ b + 1 ∉ w then f (hop1 K b w) - f w else 0
  split_ifs with c
  --> c : b ∈ w ∧ b + 1 ∉ w  ⊢ f (hop1 K b w) - f w = f (hop1 K b w) - f w
  · rfl
  --> c : ¬(b ∈ w ∧ b + 1 ∉ w)  ⊢ f (hop1 K b w) - f w = 0
  · rw [hop1, if_neg c, sub_self]

theorem free_pos (h : Ok K n w) (h0 : 0 ∈ w) : (0 : ℝ) < #(free K w) := by
  obtain ⟨b, hb, hm⟩ := exists_max_image w id ⟨0, h0⟩
  --> b : ℕ;  hb : b ∈ w;  hm : ∀ x' ∈ w, id x' ≤ id b
  exact Nat.cast_pos.2 (card_pos.2
    ⟨b, mem_filter.2 ⟨mem_range.2 (h.1 b hb), hb, fun c => by simpa using hm _ c⟩⟩)

theorem exists_resolvent (s : St) (h1 : Ok K n s.1) (h2 : Ok K n s.2) :
    ∃ g, Pos K n g ∧ ∀ f, g (kill K f) = -f s := by
  induction s using (measure fun s : St => ∑ i ∈ s.1, (K - i) + ∑ i ∈ s.2, (K - i)).wf.induction with
  | _ s ih =>
  --> ih : ∀ (y : St), WellFoundedRelation.rel y s → Ok K n y.1 → Ok K n y.2 → ∃ g, Pos K n g ∧ ∀ (f : St → ℝ), g (kill K f) = -f y
  have i1 (b) (hb : b ∈ free K s.1) := ih (hop1 K b s.1, s.2) (Nat.add_lt_add_right
    (rank_hop1 (mem_range.1 (mem_filter.1 hb).1) (mem_filter.1 hb).2) _) (h1.hop b) h2
  --> i1 : ∀ b ∈ free K s.1, ∃ g, Pos K n g ∧ ∀ (f : St → ℝ), g (kill K f) = -f (hop1 K b s.1, s.2)
  have i2 (b) (hb : b ∈ free K s.2) := ih (s.1, hop1 K b s.2) (Nat.add_lt_add_left
    (rank_hop1 (mem_range.1 (mem_filter.1 hb).1) (mem_filter.1 hb).2) _) h1 (h2.hop b)
  --> i2 : ∀ b ∈ free K s.2, ∃ g, Pos K n g ∧ ∀ (f : St → ℝ), g (kill K f) = -f (s.1, hop1 K b s.2)
  choose! g1 p1 e1 using i1
  --> g1 : ℕ → (St → ℝ) →ₗ[ℝ] ℝ;  p1 : ∀ b ∈ free K s.1, Pos K n (g1 b)
  --> e1 : ∀ b ∈ free K s.1, ∀ (f : St → ℝ), (g1 b) (kill K f) = -f (hop1 K b s.1, s.2)
  choose! g2 p2 e2 using i2
  --> g2 : ℕ → (St → ℝ) →ₗ[ℝ] ℝ;  p2 : ∀ b ∈ free K s.2, Pos K n (g2 b)
  --> e2 : ∀ b ∈ free K s.2, ∀ (f : St → ℝ), (g2 b) (kill K f) = -f (s.1, hop1 K b s.2)
  have a0 := act_nonneg s
  --> a0 : 0 ≤ act s
  have hc : 0 < #(free K s.1) + #(free K s.2) + act s := by
    by_cases c1 : 0 ∈ s.1
    --> c1 : 0 ∈ s.1
    · have := free_pos h1 c1; /-> this : 0 < ↑(#(free K s.1)) -/ positivity
    --> c1 : 0 ∉ s.1
    by_cases c2 : 0 ∈ s.2
    --> c2 : 0 ∈ s.2
    · have := free_pos h2 c2; /-> this : 0 < ↑(#(free K s.2)) -/ positivity
    --> c2 : 0 ∉ s.2
    rw [act, if_pos ⟨c1, c2⟩]; /-> ⊢ 0 < ↑(#(free K s.1)) + ↑(#(free K s.2)) + 1 / 3 -/ positivity
  refine ⟨(#(free K s.1) + #(free K s.2) + act s)⁻¹ •
    (LinearMap.proj s + ∑ b ∈ free K s.1, g1 b + ∑ b ∈ free K s.2, g2 b), fun f hf => ?_, fun f => ?_⟩ <;>
    simp only [LinearMap.smul_apply, LinearMap.add_apply, LinearMap.sum_apply, LinearMap.proj_apply,
      smul_eq_mul]
  --> f : St → ℝ;  hf : ∀ (s : St), Ok K n s.1 → Ok K n s.2 → 0 ≤ f s
  --> ⊢ 0 ≤ (↑(#(free K s.1)) + ↑(#(free K s.2)) + act s)⁻¹ * (f s + ∑ d ∈ free K s.1, (g1 d) f + ∑ d ∈ free K s.2, (g2 d) f)
  · exact mul_nonneg (by positivity) (add_nonneg (add_nonneg (hf s h1 h2)
      (sum_nonneg fun b hb => p1 b hb f hf)) (sum_nonneg fun b hb => p2 b hb f hf))
  --> f : St → ℝ
  --> ⊢ (↑(#(free K s.1)) + ↑(#(free K s.2)) + act s)⁻¹ * (kill K f s + ∑ d ∈ free K s.1, (g1 d) (kill K f) + ∑ d ∈ free K s.2, (g2 d) (kill K f)) = -f s
  · rw [sum_congr rfl fun b hb => e1 b hb f, sum_congr rfl fun b hb => e2 b hb f,
      inv_mul_eq_iff_eq_mul₀ hc.ne', kill, gen1_eq_free, gen1_eq_free, sum_neg_distrib, sum_neg_distrib]
    --> ⊢ ∑ b ∈ free K s.1, f (hop1 K b s.1, s.2) - ↑(#(free K s.1)) * f (s.1, s.2) + (∑ b ∈ free K s.2, f (s.1, hop1 K b s.2) - ↑(#(free K s.2)) * f (s.1, s.2)) - act s * f s + -∑ x ∈ free K s.1, f (hop1 K x s.1, s.2) + -∑ x ∈ free K s.2, f (s.1, hop1 K x s.2) = … * -f s
    ring

theorem exists_green (hK : 0 < K) : ∃ l, Green K l := by
  have (n l) (h : Pos K n l) : ∃ l', Pos K (n + 1) l' ∧ ∀ f, l' (kill K f) + l (cross f) = 0 := by
    choose! g p e using @exists_resolvent K (n + 1)
    --> g : St → (St → ℝ) →ₗ[ℝ] ℝ;  p : ∀ (s : St), Ok K (n + 1) s.1 → Ok K (n + 1) s.2 → Pos K (n + 1) (g s)
    --> e : ∀ (s : St), Ok K (n + 1) s.1 → Ok K (n + 1) s.2 → ∀ (f : St → ℝ), (g s) (kill K f) = -f s
    refine ⟨l ∘ₗ LinearMap.pi fun s => act s • g (insert 0 s.1, insert 0 s.2),
      fun f hf => h _ fun s a b => mul_nonneg (act_nonneg s) (p _ (a.insert hK) (b.insert hK) f hf),
      fun f => ?_⟩
    --> f : St → ℝ
    --> ⊢ (l ∘ₗ LinearMap.pi fun s => act s • g (insert 0 s.1, insert 0 s.2)) (kill K f) + l (cross f) = 0
    rw [LinearMap.comp_apply, ← map_add, ← l.map_zero]
    --> ⊢ l ((LinearMap.pi fun s => act s • g (insert 0 s.1, insert 0 s.2)) (kill K f) + cross f) = l 0
    exact h.congr fun s a b => by simp [e (_, _) (a.insert hK) (b.insert hK), cross]
  choose! F p e using this
  --> F : ℕ → ((St → ℝ) →ₗ[ℝ] ℝ) → (St → ℝ) →ₗ[ℝ] ℝ
  --> p : ∀ (n : ℕ) (l : (St → ℝ) →ₗ[ℝ] ℝ), Pos K n l → Pos K (n + 1) (F n l)
  --> e : ∀ (n : ℕ) (l : (St → ℝ) →ₗ[ℝ] ℝ), Pos K n l → ∀ (f : St → ℝ), (F n l) (kill K f) + l (cross f) = 0
  let l (n : ℕ) : (St → ℝ) →ₗ[ℝ] ℝ := n.rec (LinearMap.proj (∅, ∅)) F
  have q (n) : Pos K n (l n) := by
    induction n with
    --> ⊢ Pos K 0 (l 0)
    | zero => exact fun f hf => hf _ (by simp [Ok]) (by simp [Ok])
    --> ih : Pos K n (l n)  ⊢ Pos K (n + 1) (l (n + 1))
    | succ n ih => exact p _ _ ih
  exact ⟨l, q, fun _ => rfl, fun n => e n _ (q n)⟩

/-! ### The Poisson solution on pairs -/

/-- The configuration of `Problem` with the given half lines. -/
def join (L : ℕ) (s : St) : Finset ℕ :=
  {i ∈ Icc 1 (2 * L) | if i ≤ L then L - i ∉ s.1 else i - (L + 1) ∈ s.2}

theorem mem_join {s : St} {i : ℕ} : i ∈ join L s ↔
    (1 ≤ i ∧ i ≤ 2 * L) ∧ if i ≤ L then L - i ∉ s.1 else i - (L + 1) ∈ s.2 := by
  simp only [join, mem_filter, mem_Icc]

theorem join_hop_left (hb : b < L) (s : St) :
    hop L (L - 1 - b) (join L s) = join L (hop1 L b s.1, s.2) ∨ L ∈ s.1 := by
  refine or_iff_not_imp_right.2 fun h => ?_
  --> h : L ∉ s.1  ⊢ hop L (L - 1 - b) (join L s) = join L (hop1 L b s.1, s.2)
  have c : CanHop (L - 1 - b) (join L s) ↔ b ∈ s.1 ∧ b + 1 ∉ s.1 := by
    simp only [CanHop, mem_join, show L - (L - 1 - b) = b + 1 by omega,
      show L - (L - 1 - b + 1) = b by omega]
    --> ⊢ (L - 1 - b = 0 ∨ (1 ≤ L - 1 - b ∧ L - 1 - b ≤ 2 * L) ∧ if L - 1 - b ≤ L then b + 1 ∉ s.1 else L - 1 - b - (L + 1) ∈ s.2) ∧ ¬((1 ≤ L - 1 - b + 1 ∧ L - 1 - b + 1 ≤ 2 * L) ∧ if L - 1 - b + 1 ≤ L then b ∉ s.1 else L - 1 - b + 1 - (L + 1) ∈ s.2) ↔ b ∈ s.1 ∧ b + 1 ∉ s.1
    grind
  ext i
  --> i : ℕ  ⊢ i ∈ hop L (L - 1 - b) (join L s) ↔ i ∈ join L (hop1 L b s.1, s.2)
  simp only [mem_hop, c]
  --> ⊢ (if b ∈ s.1 ∧ b + 1 ∉ s.1 then i ≠ 2 * L + 1 ∧ (i = L - 1 - b + 1 ∨ i ≠ L - 1 - b ∧ i ∈ join L s) else i ∈ join L s) ↔ i ∈ join L (hop1 L b s.1, s.2)
  simp only [mem_join, mem_hop1]
  --> ⊢ (if b ∈ s.1 ∧ b + 1 ∉ s.1 then i ≠ 2 * L + 1 ∧ (i = L - 1 - b + 1 ∨ i ≠ L - 1 - b ∧ (1 ≤ i ∧ i ≤ 2 * L) ∧ if i ≤ L then L - i ∉ s.1 else i - (L + 1) ∈ s.2) else (1 ≤ i ∧ i ≤ 2 * L) ∧ if i ≤ L then L - i ∉ s.1 else i - (L + 1) ∈ s.2) ↔ (1 ≤ i ∧ i ≤ 2 * L) ∧ if i ≤ L then ¬if b ∈ s.1 ∧ b + 1 ∉ s.1 then L - i ≠ L ∧ (L - i = b + 1 ∨ L - i ≠ b ∧ L - i ∈ s.1) else L - i ∈ s.1 else i - (L + 1) ∈ s.2
  clear c
  grind

theorem join_hop_right (hb : b < L) (s : St) :
    hop L (L + 1 + b) (join L s) = join L (s.1, hop1 L b s.2) ∨ L ∈ s.2 := by
  refine or_iff_not_imp_right.2 fun h => ?_
  --> h : L ∉ s.2  ⊢ hop L (L + 1 + b) (join L s) = join L (s.1, hop1 L b s.2)
  have c : CanHop (L + 1 + b) (join L s) ↔ b ∈ s.2 ∧ b + 1 ∉ s.2 := by
    simp only [CanHop, mem_join, show L + 1 + b - (L + 1) = b by omega,
      show L + 1 + b + 1 - (L + 1) = b + 1 by omega]
    --> ⊢ (L + 1 + b = 0 ∨ (1 ≤ L + 1 + b ∧ L + 1 + b ≤ 2 * L) ∧ if L + 1 + b ≤ L then L - (L + 1 + b) ∉ s.1 else b ∈ s.2) ∧ ¬((1 ≤ L + 1 + b + 1 ∧ L + 1 + b + 1 ≤ 2 * L) ∧ if L + 1 + b + 1 ≤ L then L - (L + 1 + b + 1) ∉ s.1 else b + 1 ∈ s.2) ↔ b ∈ s.2 ∧ b + 1 ∉ s.2
    grind
  ext i
  --> i : ℕ  ⊢ i ∈ hop L (L + 1 + b) (join L s) ↔ i ∈ join L (s.1, hop1 L b s.2)
  simp only [mem_hop, c]
  --> ⊢ (if b ∈ s.2 ∧ b + 1 ∉ s.2 then i ≠ 2 * L + 1 ∧ (i = L + 1 + b + 1 ∨ i ≠ L + 1 + b ∧ i ∈ join L s) else i ∈ join L s) ↔ i ∈ join L (s.1, hop1 L b s.2)
  simp only [mem_join, mem_hop1]
  --> ⊢ (if b ∈ s.2 ∧ b + 1 ∉ s.2 then i ≠ 2 * L + 1 ∧ (i = L + 1 + b + 1 ∨ i ≠ L + 1 + b ∧ (1 ≤ i ∧ i ≤ 2 * L) ∧ if i ≤ L then L - i ∉ s.1 else i - (L + 1) ∈ s.2) else (1 ≤ i ∧ i ≤ 2 * L) ∧ if i ≤ L then L - i ∉ s.1 else i - (L + 1) ∈ s.2) ↔ (1 ≤ i ∧ i ≤ 2 * L) ∧ if i ≤ L then L - i ∉ s.1 else if b ∈ s.2 ∧ b + 1 ∉ s.2 then i - (L + 1) ≠ L ∧ (i - (L + 1) = b + 1 ∨ i - (L + 1) ≠ b ∧ i - (L + 1) ∈ s.2) else i - (L + 1) ∈ s.2
  clear c
  grind

theorem canHop_join (hL : 0 < L) (s : St) : CanHop L (join L s) ↔ 0 ∉ s.1 ∧ 0 ∉ s.2 := by
  simp only [CanHop, mem_join, Nat.sub_self]
  --> ⊢ (L = 0 ∨ (1 ≤ L ∧ L ≤ 2 * L) ∧ if L ≤ L then 0 ∉ s.1 else L - (L + 1) ∈ s.2) ∧ ¬((1 ≤ L + 1 ∧ L + 1 ≤ 2 * L) ∧ if L + 1 ≤ L then L - (L + 1) ∉ s.1 else 0 ∈ s.2) ↔ 0 ∉ s.1 ∧ 0 ∉ s.2
  grind

theorem gen_join (hL : 0 < L) (f : Finset ℕ → ℝ) {s : St} (h1 : L ∉ s.1) (h2 : L ∉ s.2) :
    gen L f (join L s) = kill L (f ∘ join L) s + cross (f ∘ join L) s := by
  have e : rate L L * (f (hop L L (join L s)) - f (join L s)) =
      cross (f ∘ join L) s - act s * f (join L s) := by
    rw [cross, act, ← mul_sub]
    --> ⊢ … = (if 0 ∉ s.1 ∧ 0 ∉ s.2 then 1 / 3 else 0) * ((f ∘ join L) (insert 0 s.1, insert 0 s.2) - f (join L s))
    split_ifs with c
    --> c : 0 ∉ s.1 ∧ 0 ∉ s.2
    --> ⊢ rate L L * (f (hop L L (join L s)) - f (join L s)) = 1 / 3 * ((f ∘ join L) (insert 0 s.1, insert 0 s.2) - f (join L s))
    · congr
      --> ⊢ rate L L = 1 / 3
      · simp [rate]
      --> ⊢ hop L L (join L s) = join L (insert 0 s.1, insert 0 s.2)
      ext i
      --> i : ℕ  ⊢ i ∈ hop L L (join L s) ↔ i ∈ join L (insert 0 s.1, insert 0 s.2)
      simp only [mem_hop, if_pos ((canHop_join hL s).2 c)]
      --> ⊢ i ≠ 2 * L + 1 ∧ (i = L + 1 ∨ i ≠ L ∧ i ∈ join L s) ↔ i ∈ join L (insert 0 s.1, insert 0 s.2)
      simp only [mem_join, mem_insert]
      --> ⊢ i ≠ 2 * L + 1 ∧ (i = L + 1 ∨ i ≠ L ∧ (1 ≤ i ∧ i ≤ 2 * L) ∧ if i ≤ L then L - i ∉ s.1 else i - (L + 1) ∈ s.2) ↔ (1 ≤ i ∧ i ≤ 2 * L) ∧ if i ≤ L then ¬(L - i = 0 ∨ L - i ∈ s.1) else i - (L + 1) = 0 ∨ i - (L + 1) ∈ s.2
      grind
    --> c : ¬(0 ∉ s.1 ∧ 0 ∉ s.2)
    --> ⊢ rate L L * (f (hop L L (join L s)) - f (join L s)) = 0 * ((f ∘ join L) (insert 0 s.1, insert 0 s.2) - f (join L s))
    · rw [hop, if_neg (mt (canHop_join hL s).1 c)]; /-> ⊢ rate L L * (f (join L s) - f (join L s)) = 0 * ((f ∘ join L) (insert 0 s.1, insert 0 s.2) - f (join L s)) -/ simp
  rw [gen, show 2 * L + 1 = L + 1 + L by ring, sum_range_add, sum_range_succ, ← sum_range_reflect, e,
    add_right_comm, kill, sub_add_eq_add_sub, add_sub_assoc]
  --> ⊢ ∑ j ∈ range L, rate L (L - 1 - j) * (f (hop L (L - 1 - j) (join L s)) - f (join L s)) + ∑ x ∈ range L, rate L (L + 1 + x) * (f (hop L (L + 1 + x) (join L s)) - f (join L s)) + (cross (f ∘ join L) s - act s * f (join L s)) = gen1 L (fun a => (f ∘ join L) (a, s.2)) s.1 + gen1 L (fun a => (f ∘ join L) (s.1, a)) s.2 + (cross (f ∘ join L) s - act s * (f ∘ join L) s)
  congr 2 <;> refine sum_congr rfl fun b hb => ?_ <;> rw [mem_range] at hb
  --> b : ℕ;  hb : b < L
  --> ⊢ rate L (L - 1 - b) * (f (hop L (L - 1 - b) (join L s)) - f (join L s)) = (fun a => (f ∘ join L) (a, s.2)) (hop1 L b s.1) - (fun a => (f ∘ join L) (a, s.2)) s.1
  · rw [(join_hop_left hb s).resolve_right h1, rate, if_neg (by omega), one_mul]; /-> ⊢ f (join L (hop1 L b s.1, s.2)) - f (join L s) = … -/ rfl
  --> b : ℕ;  hb : b < L
  --> ⊢ rate L (L + 1 + b) * (f (hop L (L + 1 + b) (join L s)) - f (join L s)) = (fun a => (f ∘ join L) (s.1, a)) (hop1 L b s.2) - (fun a => (f ∘ join L) (s.1, a)) s.2
  · rw [(join_hop_right hb s).resolve_right h2, rate, if_neg (by omega), one_mul]; /-> ⊢ f (join L (s.1, hop1 L b s.2)) - f (join L s) = … -/ rfl

theorem exists_poisson_pair (hL : 0 < L) : ∃ h : St → ℝ, Antitone h ∧
    ∀ s : St, L ∉ s.1 → L ∉ s.2 → act s + kill L h s + cross h s = current L := by
  obtain ⟨f, e, m⟩ := exists_poisson hL
  --> f : Finset ℕ → ℝ;  e : ∀ S ∈ states L, flux L 0 S + gen L f S = current L
  --> m : ∀ (S T : Finset ℕ) (c : ℝ), (∀ k ≤ 2 * L, countTo k S ≤ countTo k T + c) → f T ≤ f S + c
  refine ⟨(f + countTo L) ∘ join L, fun s t h => ?_, fun s h1 h2 => ?_⟩
  --> s t : St;  h : s ≤ t  ⊢ ((f + countTo L) ∘ join L) t ≤ ((f + countTo L) ∘ join L) s
  · have h1 : ∀ i ∈ s.1, i ∈ t.1 := h.1
    have h2 : ∀ i ∈ s.2, i ∈ t.2 := h.2
    let d (k : ℕ) := countTo k (join L s) - countTo k (join L t)
    suffices ∀ k, d k ≤ d L by
      --> this : ∀ (k : ℕ), d k ≤ d L
      simp only [Function.comp, Pi.add_apply]
      --> ⊢ f (join L t) + countTo L (join L t) ≤ f (join L s) + countTo L (join L s)
      linarith [m (join L s) (join L t) (d L) fun k _ => sub_le_iff_le_add'.1 (this k)]
    clear m e
    intro k
    --> k : ℕ
    rcases le_total k L with c | c
    --> c : k ≤ L
    · refine Nat.decreasingInduction (fun k hk ih => le_trans ?_ ih) le_rfl c
      --> c : k✝ ≤ L;  hk : k < L;  ih : d (k + 1) ≤ d L  ⊢ d k ≤ d (k + 1)
      simp only [d, countTo_succ, mem_join]; /-> ⊢ countTo k (join L s) - countTo k (join L t) ≤ (countTo k (join L s) + if (1 ≤ k + 1 ∧ k + 1 ≤ 2 * L) ∧ if k + 1 ≤ L then L - (k + 1) ∉ s.1 else k + 1 - (L + 1) ∈ s.2 then 1 else 0) - (countTo k (join L t) + if (1 ≤ k + 1 ∧ k + 1 ≤ 2 * L) ∧ if k + 1 ≤ L then L - (k + 1) ∉ t.1 else k + 1 - (L + 1) ∈ t.2 then 1 else 0) -/ grind
    --> c : L ≤ k
    · refine Nat.le_induction le_rfl (fun k hk ih => le_trans ?_ ih) k c
      --> c : L ≤ k✝;  hk : L ≤ k;  ih : d k ≤ d L  ⊢ d (k + 1) ≤ d k
      simp only [d, countTo_succ, mem_join]; /-> ⊢ (countTo k (join L s) + if (1 ≤ k + 1 ∧ k + 1 ≤ 2 * L) ∧ if k + 1 ≤ L then L - (k + 1) ∉ s.1 else k + 1 - (L + 1) ∈ s.2 then 1 else 0) - (countTo k (join L t) + if (1 ≤ k + 1 ∧ k + 1 ≤ 2 * L) ∧ if k + 1 ≤ L then L - (k + 1) ∉ t.1 else k + 1 - (L + 1) ∈ t.2 then 1 else 0) ≤ countTo k (join L s) - countTo k (join L t) -/ grind
  --> s : St;  h1 : L ∉ s.1;  h2 : L ∉ s.2
  --> ⊢ act s + kill L ((f + countTo L) ∘ join L) s + cross ((f + countTo L) ∘ join L) s = current L
  · have (S : Finset ℕ) : gen L (f + countTo L) S = gen L f S + gen L (countTo L) S := by
      simp only [gen, ← sum_add_distrib, Pi.add_apply]
      --> ⊢ ∑ x ∈ range (2 * L + 1), rate L x * (f (hop L x S) + countTo L (hop L x S) - (f S + countTo L S)) = ∑ x ∈ range (2 * L + 1), (rate L x * (f (hop L x S) - f S) + rate L x * (countTo L (hop L x S) - countTo L S))
      exact sum_congr rfl fun _ _ => by ring
    rw [add_assoc, ← gen_join hL _ h1 h2, this, gen_countTo (by omega),
      ← e (join L s) (mem_powerset.2 (filter_subset _ _)),
      show flux L L (join L s) = act s from if_congr (canHop_join hL s) (if_pos rfl) rfl]
    --> ⊢ act s + (gen L f (join L s) + (flux L 0 (join L s) - act s)) = flux L 0 (join L s) + gen L f (join L s)
    ring

/-- A half line is slower than its restriction to `L` sites. -/
theorem gen1_restrict (hL : L ≤ K) {f : Finset ℕ → ℝ} (hf : Antitone f) (w : Finset ℕ) :
    gen1 K (fun w => f {i ∈ w | i < L}) w ≤ gen1 L f {i ∈ w | i < L} := by
  rw [gen1, ← sum_subset (range_mono hL)]
  --> ⊢ ∑ x ∈ range L, (f ({i ∈ hop1 K x w | i < L}) - f ({i ∈ w | i < L})) ≤ gen1 L f ({i ∈ w | i < L})
  · refine sum_le_sum fun b hb => sub_le_sub_right (hf fun i => ?_) _
    --> b : ℕ;  hb : b ∈ range L;  i : ℕ  ⊢ i ∈ hop1 L b ({i ∈ w | i < L}) → i ∈ {i ∈ hop1 K b w | i < L}
    simp only [mem_hop1, mem_filter]
    --> ⊢ (if (b ∈ w ∧ b < L) ∧ ¬(b + 1 ∈ w ∧ b + 1 < L) then i ≠ L ∧ (i = b + 1 ∨ i ≠ b ∧ i ∈ w ∧ i < L) else i ∈ w ∧ i < L) → (if b ∈ w ∧ b + 1 ∉ w then i ≠ K ∧ (i = b + 1 ∨ i ≠ b ∧ i ∈ w) else i ∈ w) ∧ i < L
    grind
  --> ⊢ ∀ x ∈ range K, x ∉ range L → f ({i ∈ hop1 K x w | i < L}) - f ({i ∈ w | i < L}) = 0
  · refine fun b _ hb => sub_eq_zero.2 (congrArg f ?_)
    --> b : ℕ;  x✝ : b ∈ range K;  hb : b ∉ range L  ⊢ {i ∈ hop1 K b w | i < L} = {i ∈ w | i < L}
    ext i
    --> i : ℕ  ⊢ i ∈ {i ∈ hop1 K b w | i < L} ↔ i ∈ {i ∈ w | i < L}
    simp only [mem_hop1, mem_filter]
    --> ⊢ (if b ∈ w ∧ b + 1 ∉ w then i ≠ K ∧ (i = b + 1 ∨ i ≠ b ∧ i ∈ w) else i ∈ w) ∧ i < L ↔ i ∈ w ∧ i < L
    grind

/-! ### Comparison -/

variable {l : ℕ → (St → ℝ) →ₗ[ℝ] ℝ}

theorem Green.act (h : Green K l) (n : ℕ) : l n act = 1 / 3 := by
  induction n with
  --> ⊢ (l 0) Link.act = 1 / 3
  | zero => simp [h.zero, Link.act]
  | succ n ih =>
    --> ih : (l n) Link.act = 1 / 3  ⊢ (l (n + 1)) Link.act = 1 / 3
    have := h.step n 1
    --> this : (l (n + 1)) (kill K 1) + (l n) (cross 1) = 0
    rw [show kill K 1 = -Link.act by ext; /-> x✝ : St  ⊢ kill K 1 x✝ = (-Link.act) x✝ -/ simp [kill, gen1],
      show cross 1 = Link.act by ext; simp [cross], map_neg] at this
    --> this : -(l (n + 1)) Link.act + (l n) Link.act = 0
    linarith

theorem Green.telescope (h : Green K l) (f : St → ℝ) (N : ℕ) :
    ∑ n ∈ range (N + 1), l n (Link.act + kill K f + cross f) =
      (N + 1) / 3 - f (∅, ∅) / 3 + l N (cross f) := by
  simp only [map_add, h.act]
  --> ⊢ ∑ x ∈ range (N + 1), (1 / 3 + (l x) (kill K f) + (l x) (cross f)) = …
  induction N with
  --> ⊢ ∑ x ∈ range (0 + 1), … = (↑0 + 1) / 3 - f (∅, ∅) / 3 + (l 0) (cross f)
  | zero => simp [h.zero, kill, gen1, hop1, Link.act]; /-> ⊢ 3⁻¹ + -(3⁻¹ * f (∅, ∅)) = 3⁻¹ - f (∅, ∅) / 3 -/ ring
  --> ih : ∑ x ∈ range (N + 1), (1 / 3 + (l x) (kill K f) + (l x) (cross f)) = (↑N + 1) / 3 - f (∅, ∅) / 3 + (l N) (cross f)
  --> ⊢ ∑ x ∈ range (N + 1 + 1), … = (↑(N + 1) + 1) / 3 - f (∅, ∅) / 3 + (l (N + 1)) (cross f)
  | succ N ih => rw [sum_range_succ, ih]; push_cast; /-> ⊢ (↑N + 1) / 3 - f (∅, ∅) / 3 + (l N) (cross f) + (1 / 3 + (l (N + 1)) (kill K f) + (l (N + 1)) (cross f)) = (↑N + 1 + 1) / 3 - f (∅, ∅) / 3 + (l (N + 1)) (cross f) -/ linarith [h.step N f]

theorem Green.le_mass (h : Green K l) (N : ℕ) : N + 1 ≤ ∑ n ∈ range (N + 1), l n 1 := by
  have (n : ℕ) : l n ((3 : ℝ) • Link.act) ≤ l n 1 := (h.pos n).le fun s _ _ => by
    --> n : ℕ;  s : St;  x✝¹ : Ok K n s.1;  x✝ : Ok K n s.2  ⊢ (3 • Link.act) s ≤ 1 s
    simp only [Pi.smul_apply, Link.act]; /-> ⊢ (3 • if 0 ∉ s.1 ∧ 0 ∉ s.2 then 1 / 3 else 0) ≤ 1 s -/ split_ifs <;> norm_num
  simpa [h.act] using sum_le_sum (s := range (N + 1)) fun n _ => this n

theorem Green.current_le (h : Green K l) (hK : 0 < K) (N : ℕ) :
    current K * ∑ n ∈ range (N + 1), l n 1 ≤ (N + 1) / 3 := by
  obtain ⟨f, m, e⟩ := exists_poisson_pair hK
  --> f : St → ℝ;  m : Antitone f
  --> e : ∀ (s : St), K ∉ s.1 → K ∉ s.2 → Link.act s + kill K f s + cross f s = current K
  have a (n) : l n (Link.act + kill K f + cross f) = l n (current K • 1) :=
    (h.pos n).congr fun s a b => by
      --> n : ℕ;  s : St;  a : Ok K n s.1;  b : Ok K n s.2
      --> ⊢ (Link.act + kill K f + cross f) s = (current K • 1) s
      simpa using e s (fun c => (a.1 _ c).false) fun c => (b.1 _ c).false
  have b : l N (cross f) ≤ l N (f (∅, ∅) • Link.act) := (h.pos N).le fun s _ _ =>
    (mul_comm _ _).trans_le (mul_le_mul_of_nonneg_right (m bot_le) (act_nonneg s))
  have t := h.telescope f N
  --> t : ∑ n ∈ range (N + 1), (l n) (Link.act + kill K f + cross f) = (↑N + 1) / 3 - f (∅, ∅) / 3 + (l N) (cross f)
  simp only [a, map_smul, smul_eq_mul, ← mul_sum, h.act] at t b
  --> t : current K * ∑ i ∈ range (N + 1), (l i) 1 = (↑N + 1) / 3 - f (∅, ∅) / 3 + (l N) (cross f)
  --> b : (l N) (cross f) ≤ f (∅, ∅) * (1 / 3)
  linarith

theorem green_le_current (hL : 0 < L) : ∃ C : ℝ, ∀ K l (N : ℕ), L ≤ K → Green K l →
    (N + 1) / 3 - C ≤ current L * ∑ n ∈ range (N + 1), l n 1 := by
  obtain ⟨f, m, e⟩ := exists_poisson_pair hL
  --> f : St → ℝ;  m : Antitone f
  --> e : ∀ (s : St), L ∉ s.1 → L ∉ s.2 → act s + kill L f s + cross f s = current L
  refine ⟨(f (∅, ∅) - f (range L, range L)) / 3, fun K l N hK h => ?_⟩
  --> K : ℕ;  l : ℕ → (St → ℝ) →ₗ[ℝ] ℝ;  N : ℕ;  hK : L ≤ K;  h : Green K l
  --> ⊢ (↑N + 1) / 3 - (f (∅, ∅) - f (range L, range L)) / 3 ≤ current L * ∑ n ∈ range (N + 1), (l n) 1
  let r (s : St) : St := ({i ∈ s.1 | i < L}, {i ∈ s.2 | i < L})
  have a (n) : l n (Link.act + kill K (f ∘ r) + cross (f ∘ r)) ≤ l n (current L • 1) :=
    (h.pos n).le fun s _ _ => by
      --> n : ℕ;  s : St;  x✝¹ : Ok K n s.1;  x✝ : Ok K n s.2
      --> ⊢ (act + kill K (f ∘ r) + cross (f ∘ r)) s ≤ (current L • 1) s
      have e := e (r s) (by simp [r]) (by simp [r])
      --> e : act (r s) + kill L f (r s) + cross f (r s) = current L
      have g1 := gen1_restrict hK ((antitone_prod_iff.1 m).2 (r s).2) s.1
      --> g1 : gen1 K (fun w => f ({i ∈ w | i < L}, (r s).2)) s.1 ≤ gen1 L (fun a => f (a, (r s).2)) ({i ∈ s.1 | i < L})
      have g2 := gen1_restrict hK ((antitone_prod_iff.1 m).1 (r s).1) s.2
      --> g2 : gen1 K (fun w => f ((r s).1, {i ∈ w | i < L})) s.2 ≤ gen1 L (fun b => f ((r s).1, b)) ({i ∈ s.2 | i < L})
      have : act (r s) = act s := by simp [act, r, hL]
      simp only [kill, cross, this] at e
      --> e : act s + (gen1 L (fun a => f (a, (r s).2)) (r s).1 + gen1 L (fun a => f ((r s).1, a)) (r s).2 - act s * f (r s)) + act s * f (insert 0 (r s).1, insert 0 (r s).2) = current L
      simp only [Pi.add_apply, Pi.smul_apply, Pi.one_apply, smul_eq_mul, kill, cross, Function.comp,
        r, filter_insert, if_pos hL] at e g1 g2 ⊢
      --> g1 : gen1 K (fun w => f ({i ∈ w | i < L}, {i ∈ s.2 | i < L})) s.1 ≤ gen1 L (fun a => f (a, {i ∈ s.2 | i < L})) ({i ∈ s.1 | i < L})
      --> g2 : gen1 K (fun w => f ({i ∈ s.1 | i < L}, {i ∈ w | i < L})) s.2 ≤ gen1 L (fun b => f ({i ∈ s.1 | i < L}, b)) ({i ∈ s.2 | i < L})
      --> e : act s + (gen1 L (fun a => f (a, {i ∈ s.2 | i < L})) ({i ∈ s.1 | i < L}) + gen1 L (fun a => f ({i ∈ s.1 | i < L}, a)) ({i ∈ s.2 | i < L}) - act s * f ({i ∈ s.1 | i < L}, {i ∈ s.2 | i < L})) + act s * f (insert 0 ({i ∈ s.1 | i < L}), insert 0 ({i ∈ s.2 | i < L})) = current L
      --> ⊢ act s + (gen1 K (fun a => f ({i ∈ a | i < L}, {i ∈ s.2 | i < L})) s.1 + gen1 K (fun a => f ({i ∈ s.1 | i < L}, {i ∈ a | i < L})) s.2 - act s * f ({i ∈ s.1 | i < L}, {i ∈ s.2 | i < L})) + act s * f (insert 0 ({i ∈ s.1 | i < L}), insert 0 ({i ∈ s.2 | i < L})) ≤ current L * 1
      linarith
  have b : l N (f (range L, range L) • act) ≤ l N (cross (f ∘ r)) := (h.pos N).le fun s _ _ =>
    (mul_comm _ _).trans_le (mul_le_mul_of_nonneg_left (m ⟨fun i hi => mem_range.2 (mem_filter.1 hi).2,
      fun i hi => mem_range.2 (mem_filter.1 hi).2⟩) (act_nonneg s))
  have t := (h.telescope (f ∘ r) N).ge.trans (sum_le_sum fun n _ => a n)
  --> t : (↑N + 1) / 3 - (f ∘ r) (∅, ∅) / 3 + (l N) (cross (f ∘ r)) ≤ ∑ i ∈ range (N + 1), (l i) (current L • 1)
  simp only [map_smul, smul_eq_mul, ← mul_sum, h.act, show (f ∘ r) (∅, ∅) = f (∅, ∅) from rfl] at t b
  --> t : (↑N + 1) / 3 - f (∅, ∅) / 3 + (l N) (cross (f ∘ r)) ≤ current L * ∑ i ∈ range (N + 1), (l i) 1
  --> b : f (range L, range L) * (1 / 3) ≤ (l N) (cross (f ∘ r))
  linarith

theorem nonpos_of_bounded {x C : ℝ} (h : ∀ N : ℕ, ∃ T : ℝ, N + 1 ≤ T ∧ x * T ≤ C) : x ≤ 0 := by
  by_contra! c
  --> c : 0 < x  ⊢ False
  obtain ⟨N, hN⟩ := exists_nat_gt (C / x)
  --> N : ℕ;  hN : C / x < ↑N
  obtain ⟨T, a, b⟩ := h N
  --> T : ℝ;  a : ↑N + 1 ≤ T;  b : x * T ≤ C
  rw [div_lt_iff₀ c] at hN
  --> hN : C < ↑N * x
  nlinarith

theorem current_anti (hL : 0 < L) (hK : L ≤ K) : current K ≤ current L := by
  obtain ⟨C, hC⟩ := green_le_current hL
  --> C : ℝ
  --> hC : ∀ (K : ℕ) (l : ℕ → (St → ℝ) →ₗ[ℝ] ℝ) (N : ℕ), L ≤ K → Green K l → (↑N + 1) / 3 - C ≤ current L * ∑ n ∈ range (N + 1), (l n) 1
  obtain ⟨l, g⟩ := exists_green (hL.trans_le hK)
  --> l : ℕ → (St → ℝ) →ₗ[ℝ] ℝ;  g : Green K l
  exact sub_nonpos.1 <| nonpos_of_bounded (C := C) fun N =>
    ⟨_, g.le_mass N, by linarith [hC K l N hK g, g.current_le (hL.trans_le hK) N]⟩

theorem value_le_current (hL : 0 < L) : value ≤ current L :=
  upper_of_eventually fun _ h => (Filter.eventually_ge_atTop L).mono fun _ hK =>
    (current_anti hL hK).trans (le_add_of_nonneg_right h.le)

theorem le_value {c : ℝ} (h : ∀ L, 0 < L → c ≤ current L) : c ≤ value :=
  lower_of_frequently fun _ e => ((Filter.eventually_gt_atTop 0).mono fun L hL =>
    (sub_le_self _ e.le).trans (h L hL)).frequently

/-- If `N + 1` crossings take at least the time `3 * (N * τ - C)`, then `value ≤ 1 / (3 * τ)`. -/
theorem value_le_of_green {τ C : ℝ}
    (h : ∀ N : ℕ, ∃ K, 0 < K ∧ ∀ l, Green K l → N * τ - C ≤ ∑ n ∈ range (N + 1), l n 1) :
    3 * τ * value ≤ 1 := by
  have v : 0 ≤ value := le_value fun L _ => (current_mem L).1
  refine sub_nonpos.1 <| nonpos_of_bounded (C := 3 * value * (C + τ)) fun N => ⟨_, le_rfl, ?_⟩
  --> N : ℕ  ⊢ (3 * τ * value - 1) * (↑N + 1) ≤ 3 * value * (C + τ)
  obtain ⟨K, hK, h⟩ := h N
  --> K : ℕ;  hK : 0 < K
  --> h : ∀ (l : ℕ → (St → ℝ) →ₗ[ℝ] ℝ), Green K l → ↑N * τ - C ≤ ∑ n ∈ range (N + 1), (l n) 1
  obtain ⟨l, g⟩ := exists_green hK
  --> l : ℕ → (St → ℝ) →ₗ[ℝ] ℝ;  g : Green K l
  linarith [g.current_le hK N, mul_le_mul_of_nonneg_left (h l g) v,
    mul_le_mul_of_nonneg_right (value_le_current hK) (N.cast_add_one_pos.le.trans (g.le_mass N))]

theorem le_value_of_green {τ C : ℝ}
    (h : ∀ N L : ℕ, ∃ K, L ≤ K ∧ ∀ l, Green K l → ∑ n ∈ range (N + 1), l n 1 ≤ N * τ + C) :
    1 ≤ 3 * τ * value := by
  have k (L : ℕ) (hL : 0 < L) : 1 ≤ 3 * τ * current L := by
    obtain ⟨D, hD⟩ := green_le_current hL
    --> D : ℝ
    --> hD : ∀ (K : ℕ) (l : ℕ → (St → ℝ) →ₗ[ℝ] ℝ) (N : ℕ), L ≤ K → Green K l → (↑N + 1) / 3 - D ≤ current L * ∑ n ∈ range (N + 1), (l n) 1
    refine sub_nonpos.1 <| nonpos_of_bounded (C := 3 * (D + current L * (C - τ))) fun N => ⟨_, le_rfl, ?_⟩
    --> N : ℕ  ⊢ (1 - 3 * τ * current L) * (↑N + 1) ≤ 3 * (D + current L * (C - τ))
    obtain ⟨K, hK, h⟩ := h N L
    --> K : ℕ;  hK : L ≤ K
    --> h : ∀ (l : ℕ → (St → ℝ) →ₗ[ℝ] ℝ), Green K l → ∑ n ∈ range (N + 1), (l n) 1 ≤ ↑N * τ + C
    obtain ⟨l, g⟩ := exists_green (hL.trans_le hK)
    --> l : ℕ → (St → ℝ) →ₗ[ℝ] ℝ;  g : Green K l
    linarith [hD K l N hK g, mul_le_mul_of_nonneg_left (h l g) (current_mem L).1]
  have p : 0 < 3 * τ := pos_of_mul_pos_left (one_pos.trans_le (k 1 one_pos)) (current_mem 1).1
  exact (div_le_iff₀' p).1 (le_value fun L hL => (div_le_iff₀' p).2 (k L hL))

end SB.Link

end

section -- SB.Moments


/-! The equation for the moments of the Green functionals in any linear representation of a half
line, and the passage from a potential to a bound on `value`. -/

namespace SB.Link
open Finset Matrix

section
variable {ι κ ι' κ' : Type*} {K n : ℕ} {g : (St → ℝ) →ₗ[ℝ] ℝ}

/-- The matrix of joint moments of the two half lines. -/
def mom (g : (St → ℝ) →ₗ[ℝ] ℝ) (Φ : Finset ℕ → ι → ℝ) (Ψ : Finset ℕ → κ → ℝ) : Matrix ι κ ℝ :=
  of fun x y => g fun s => Φ s.1 x * Ψ s.2 y

theorem Pos.mom_eq_zero (h : Pos K n g) {Φ : Finset ℕ → ι → ℝ} {x : ι}
    (e : ∀ w, Ok K n w → Φ w x = 0) (y : ι) : mom g Φ Φ x y = 0 ∧ mom g Φ Φ y x = 0 :=
  ⟨(h.congr fun s a _ => by simp [e _ a]).trans g.map_zero,
    (h.congr fun s _ a => by simp [e _ a]).trans g.map_zero⟩

variable [Fintype ι] [Fintype κ]

theorem dot_mom (Φ : Finset ℕ → ι → ℝ) (Ψ : Finset ℕ → κ → ℝ) (u : ι → ℝ) (v : κ → ℝ) :
    u ⬝ᵥ mom g Φ Ψ *ᵥ v = g fun s => (u ⬝ᵥ Φ s.1) * (v ⬝ᵥ Ψ s.2) := by
  have : (fun s : St => (u ⬝ᵥ Φ s.1) * (v ⬝ᵥ Ψ s.2)) =
      ∑ x, u x • ∑ y, v y • fun s : St => Φ s.1 x * Ψ s.2 y := by
    ext s
    --> s : St  ⊢ u ⬝ᵥ Φ s.1 * v ⬝ᵥ Ψ s.2 = (∑ x, u x • ∑ y, v y • fun s => Φ s.1 x * Ψ s.2 y) s
    rw [dotProduct, dotProduct, sum_mul_sum]
    --> ⊢ ∑ i, ∑ j, u i * Φ s.1 i * (v j * Ψ s.2 j) = (∑ x, u x • ∑ y, v y • fun s => Φ s.1 x * Ψ s.2 y) s
    simp only [Finset.sum_apply, Pi.smul_apply, smul_eq_mul, Finset.mul_sum]
    --> ⊢ ∑ i, ∑ j, u i * Φ s.1 i * (v j * Ψ s.2 j) = ∑ x, ∑ i, u x * (v i * (Φ s.1 x * Ψ s.2 i))
    exact sum_congr rfl fun _ _ => sum_congr rfl fun _ _ => by ring
  rw [this]
  --> ⊢ u ⬝ᵥ mom g Φ Ψ *ᵥ v = g (∑ x, u x • ∑ y, v y • fun s => Φ s.1 x * Ψ s.2 y)
  simp only [map_sum, map_smul, smul_eq_mul, mul_comm (v _)]
  --> ⊢ u ⬝ᵥ mom g Φ Ψ *ᵥ v = ∑ x, u x * ∑ x_1, (g fun s => Φ s.1 x * Ψ s.2 x_1) * v x_1
  rfl

theorem Pos.mul_mom (h : Pos K n g) {Φ : Finset ℕ → ι → ℝ} {Ψ : Finset ℕ → κ → ℝ}
    {Φ' : Finset ℕ → ι' → ℝ} {Ψ' : Finset ℕ → κ' → ℝ} {A : Matrix ι' ι ℝ} {B : Matrix κ' κ ℝ}
    (hA : ∀ w, Ok K n w → A *ᵥ Φ w = Φ' w) (hB : ∀ w, Ok K n w → B *ᵥ Ψ w = Ψ' w) :
    A * mom g Φ Ψ * Bᵀ = mom g Φ' Ψ' := by
  rw [Matrix.mul_assoc]
  --> ⊢ A * (mom g Φ Ψ * Bᵀ) = mom g Φ' Ψ'
  ext x y
  --> x : ι';  y : κ'  ⊢ (A * (mom g Φ Ψ * Bᵀ)) x y = mom g Φ' Ψ' x y
  exact (dot_mom Φ Ψ (A x) (B y)).trans (h.congr fun s a b => by rw [← hA _ a, ← hB _ b]; /-> s : St;  a : Ok K n s.1;  b : Ok K n s.2  ⊢ A x ⬝ᵥ Φ s.1 * B y ⬝ᵥ Ψ s.2 = (A *ᵥ Φ s.1) x * (B *ᵥ Ψ s.2) y -/ rfl)

theorem Green.mom_step {l} (h : Green K l) {Φ : Finset ℕ → ι → ℝ} {Ψ : Finset ℕ → κ → ℝ}
    {A V : Matrix ι ι ℝ} {B : Matrix ι κ ℝ}
    (hA : ∀ w, Ok K (n + 1) w → A *ᵥ Φ w = gen1 K Φ w)
    (hV : ∀ w, Ok K (n + 1) w → V *ᵥ Φ w = if 0 ∈ w then 0 else Φ w)
    (hB : ∀ w, Ok K n w → B *ᵥ Ψ w = if 0 ∈ w then 0 else Φ (insert 0 w)) :
    A * mom (l (n + 1)) Φ Φ + mom (l (n + 1)) Φ Φ * Aᵀ +
      (1 / 3 : ℝ) • (B * mom (l n) Ψ Ψ * Bᵀ - V * mom (l (n + 1)) Φ Φ * Vᵀ) = 0 := by
  classical
  have h1 := (h.pos _).mul_mom hA fun w _ => one_mulVec (Φ w)
  --> h1 : A * mom (l (n + 1)) Φ Φ * 1ᵀ = mom (l (n + 1)) (gen1 K Φ) Φ
  have h2 := (h.pos _).mul_mom (fun w _ => one_mulVec (Φ w)) hA
  --> h2 : 1 * mom (l (n + 1)) Φ Φ * Aᵀ = mom (l (n + 1)) Φ (gen1 K Φ)
  simp only [transpose_one, mul_one, one_mul] at h1 h2
  --> h1 : A * mom (l (n + 1)) Φ Φ = mom (l (n + 1)) (gen1 K Φ) Φ
  --> h2 : mom (l (n + 1)) Φ Φ * Aᵀ = mom (l (n + 1)) Φ (gen1 K Φ)
  rw [h1, h2, (h.pos _).mul_mom hB hB, (h.pos _).mul_mom hV hV]
  --> ⊢ mom (l (n + 1)) (gen1 K Φ) Φ + mom (l (n + 1)) Φ (gen1 K Φ) + (1 / 3) • ((mom (l n) (fun w => if 0 ∈ w then 0 else Φ (insert 0 w)) fun w => if 0 ∈ w then 0 else Φ (insert 0 w)) - mom (l (n + 1)) (fun w => if 0 ∈ w then 0 else Φ w) fun w => if 0 ∈ w then 0 else Φ w) = 0
  ext x y
  --> x y : ι  ⊢ (… + …) x y = 0 x y
  refine Eq.trans ?_ (h.step n fun s => Φ s.1 x * Φ s.2 y)
  --> ⊢ … = (l (n + 1)) (kill K fun s => Φ s.1 x * Φ s.2 y) + (l n) (cross fun s => Φ s.1 x * Φ s.2 y)
  rw [smul_sub, ← add_sub_assoc, add_sub_right_comm]
  --> ⊢ ((… - (1 / 3) • …) + (1 / 3) • mom (l n) (fun w => if 0 ∈ w then 0 else Φ (insert 0 w)) fun w => if 0 ∈ w then 0 else Φ (insert 0 w)) x y = …
  simp only [Matrix.add_apply, Matrix.sub_apply, Matrix.smul_apply, mom, of_apply, ← map_smul,
    ← map_add, ← map_sub]
  --> ⊢ (l (n + 1)) (((fun s => gen1 K Φ s.1 x * Φ s.2 y) + fun s => Φ s.1 x * gen1 K Φ s.2 y) - (1 / 3) • fun s => (if 0 ∈ s.1 then 0 else Φ s.1) x * (if 0 ∈ s.2 then 0 else Φ s.2) y) + (l n) ((1 / 3) • fun s => (if 0 ∈ s.1 then 0 else Φ (insert 0 s.1)) x * (if 0 ∈ s.2 then 0 else Φ (insert 0 s.2)) y) = …
  congr 2 <;> ext s <;> by_cases a : 0 ∈ s.1 <;> by_cases b : 0 ∈ s.2 <;>
    simp [kill, cross, Link.act, gen1, a, b, -sum_sub_distrib, Finset.mul_sum, Finset.sum_mul, mul_sub, sub_mul]

end

/-- Level `n` of the system with `m + n + e` sites has the potential `P m n`. -/
theorem value_of_green {σ τ C : ℝ} (e : ℕ) (P : ℕ → ℕ → ((St → ℝ) →ₗ[ℝ] ℝ) → ℝ)
    (h0 : ∀ m, P m 0 (LinearMap.proj (∅, ∅)) ≤ C)
    (h1 : ∀ m n l, Green (m + n + e) l → -C ≤ P m n (l n))
    (h : ∀ m n l, Green (m + (n + 1) + e) l →
      P m (n + 1) (l (n + 1)) + σ * (l (n + 1) 1 - τ) ≤ P (m + 1) n (l n)) :
    σ * (1 - 3 * τ * value) ≤ 0 := by
  have k (n : ℕ) : ∀ m l, Green (m + n + e) l →
      P m n (l n) + σ * (∑ k ∈ range (n + 1), l k 1 - 1 - n * τ) ≤ C := by
    induction n with
    | zero =>
      --> ⊢ ∀ (m : ℕ) (l : ℕ → (St → ℝ) →ₗ[ℝ] ℝ), Green (m + 0 + e) l → P m 0 (l 0) + σ * (∑ k ∈ range (0 + 1), (l k) 1 - 1 - ↑0 * τ) ≤ C
      intro m l g
      --> m : ℕ;  l : ℕ → (St → ℝ) →ₗ[ℝ] ℝ;  g : Green (m + 0 + e) l
      simpa [show l 0 = LinearMap.proj (∅, ∅) from LinearMap.ext g.zero] using h0 m
    | succ n ih =>
      --> ih : ∀ (m : ℕ) (l : ℕ → (St → ℝ) →ₗ[ℝ] ℝ), Green (m + n + e) l → P m n (l n) + σ * (∑ k ∈ range (n + 1), (l k) 1 - 1 - ↑n * τ) ≤ C
      --> ⊢ ∀ (m : ℕ) (l : ℕ → (St → ℝ) →ₗ[ℝ] ℝ), Green (m + (n + 1) + e) l → P m (n + 1) (l (n + 1)) + σ * (∑ k ∈ range (n + 1 + 1), (l k) 1 - 1 - ↑(n + 1) * τ) ≤ C
      intro m l g
      --> m : ℕ;  l : ℕ → (St → ℝ) →ₗ[ℝ] ℝ;  g : Green (m + (n + 1) + e) l
      rw [sum_range_succ]
      --> ⊢ P m (n + 1) (l (n + 1)) + σ * (∑ x ∈ range (n + 1), (l x) 1 + (l (n + 1)) 1 - 1 - ↑(n + 1) * τ) ≤ C
      push_cast
      --> ⊢ P m (n + 1) (l (n + 1)) + σ * (∑ x ∈ range (n + 1), (l x) 1 + (l (n + 1)) 1 - 1 - (↑n + 1) * τ) ≤ C
      linarith [h m n l g, ih (m + 1) l (by rwa [add_right_comm m])]
  rcases lt_trichotomy σ 0 with c | rfl | c
  --> c : σ < 0
  · refine mul_nonpos_of_nonpos_of_nonneg c.le <| sub_nonneg.2 <|
      value_le_of_green (C := -(2 * C / σ)) fun n => ⟨1 + n + e, by omega, fun l g => ?_⟩
    --> n : ℕ;  l : ℕ → (St → ℝ) →ₗ[ℝ] ℝ;  g : Green (1 + n + e) l
    --> ⊢ ↑n * τ - -(2 * C / σ) ≤ ∑ n ∈ range (n + 1), (l n) 1
    rw [← mul_le_mul_left_of_neg c]
    --> ⊢ σ * ∑ n ∈ range (n + 1), (l n) 1 ≤ σ * (↑n * τ - -(2 * C / σ))
    linarith [k n _ l g, h1 _ n l g, mul_div_cancel₀ (2 * C) c.ne]
  --> h : ∀ (m n : ℕ) (l : ℕ → (St → ℝ) →ₗ[ℝ] ℝ), Green (m + (n + 1) + e) l → P m (n + 1) (l (n + 1)) + 0 * ((l (n + 1)) 1 - τ) ≤ P (m + 1) n (l n)
  --> k : ∀ (n m : ℕ) (l : ℕ → (St → ℝ) →ₗ[ℝ] ℝ), Green (m + n + e) l → P m n (l n) + 0 * … ≤ C
  --> ⊢ 0 * (1 - 3 * τ * value) ≤ 0
  · simp
  --> c : 0 < σ
  · refine mul_nonpos_of_nonneg_of_nonpos c.le <| sub_nonpos.2 <|
      le_value_of_green (C := 1 + 2 * C / σ) fun n L => ⟨L + n + e, by omega, fun l g => ?_⟩
    --> n L : ℕ;  l : ℕ → (St → ℝ) →ₗ[ℝ] ℝ;  g : Green (L + n + e) l
    --> ⊢ ∑ n ∈ range (n + 1), (l n) 1 ≤ ↑n * τ + (1 + 2 * C / σ)
    refine le_of_mul_le_mul_left ?_ c
    --> ⊢ σ * ∑ n ∈ range (n + 1), (l n) 1 ≤ σ * (↑n * τ + (1 + 2 * C / σ))
    linarith [k n _ l g, h1 _ n l g, mul_div_cancel₀ (2 * C) c.ne']

end SB.Link

end

section -- SB.Fock


/-! One leg of the Fock space, the calculus of block matrices on it, and the Fock model. -/

namespace SB
open Matrix Kronecker

noncomputable section

namespace Fk
variable {n : ℕ}

theorem val_lt (p : Fk n) : p.val < 2 ^ n := by induction p <;> simp <;> omega

theorem sum_val {E : Type*} [AddCommMonoid E] (f : ℕ → E) :
    ∑ p : Fk n, f p.val = ∑ k ∈ .range (2 ^ n), f k := by
  induction n generalizing f with
  --> ⊢ ∑ p, f p.val = ∑ k ∈ Finset.range (2 ^ 0), f k
  | zero => simp
  | succ n ih =>
    --> ih : ∀ (f : ℕ → E), ∑ p, f p.val = ∑ k ∈ Finset.range (2 ^ n), f k
    --> ⊢ ∑ p, f p.val = ∑ k ∈ Finset.range (2 ^ (n + 1)), f k
    simp only [sum_succ, val, ih fun k => f (2 * k), ih fun k => f (2 * k + 1), pow_succ']
    --> ⊢ ∑ k ∈ Finset.range (2 ^ n), f (2 * k) + ∑ k ∈ Finset.range (2 ^ n), f (2 * k + 1) = ∑ x ∈ Finset.range (2 * 2 ^ n), f x
    induction 2 ^ n with
    --> ⊢ ∑ k ∈ Finset.range 0, f (2 * k) + ∑ k ∈ Finset.range 0, f (2 * k + 1) = ∑ x ∈ Finset.range (2 * 0), f x
    | zero => simp
    --> k : ℕ
    --> hk : ∑ k ∈ Finset.range k, f (2 * k) + ∑ k ∈ Finset.range k, f (2 * k + 1) = ∑ x ∈ Finset.range (2 * k), f x
    --> ⊢ ∑ k ∈ Finset.range (k + 1), f (2 * k) + ∑ k ∈ Finset.range (k + 1), f (2 * k + 1) = ∑ x ∈ Finset.range (2 * (k + 1)), f x
    | succ k hk => simp only [Nat.mul_succ, Finset.sum_range_succ, ← hk]; /-> ⊢ ∑ k ∈ Finset.range k, f (2 * k) + f (2 * k) + (∑ k ∈ Finset.range k, f (2 * k + 1) + f (2 * k + 1)) = ∑ k ∈ Finset.range k, f (2 * k) + ∑ k ∈ Finset.range k, f (2 * k + 1) + f (2 * k) + f (2 * k + 1) -/ abel

end Fk

/-- The number operator. -/
def numOp (n : ℕ) : Mat n n := diagonal fun p => p.pop

variable (m n : ℕ)

@[simp] theorem numOp_zero : numOp 0 = 0 := by ext ⟨⟩ ⟨⟩; /-> ⊢ numOp 0 Fk.nil Fk.nil = 0 Fk.nil Fk.nil -/ simp [numOp]

theorem numOp_succ : numOp (n + 1) = blk (numOp n) 0 0 (numOp n + 1) := by
  ext (_|_) (_|_) <;> simp [numOp, diagonal_apply, one_apply, ite_add_ite]

theorem cas_transpose : (cas n)ᵀ = -cas n - psi n * (psi n)ᵀ := by
  induction n with
  --> ⊢ (cas 0)ᵀ = -cas 0 - psi 0 * (psi 0)ᵀ
  | zero => simp [cas, psi]
  --> ih : (cas n)ᵀ = -cas n - psi n * (psi n)ᵀ
  --> ⊢ (cas (n + 1))ᵀ = -cas (n + 1) - psi (n + 1) * (psi (n + 1))ᵀ
  | succ n ih => mat_eq [cas, psi, ih]

theorem cas_cre0 : cas n * cre0 n = cre0 n * cas n - psi n + (2⁻¹ : ℝ) • cre0 n := by
  cases n <;> mat_eq [cas, psi, cre0]

theorem numOp_cre0 : numOp n * cre0 n = cre0 n * numOp n + cre0 n := by
  cases n <;> simp [numOp_succ, cre0]

/-- The generator `A` of the hops on one side. -/
def sideHop : Matrix (Side m n) (Side m n) ℝ :=
  cas m ⊗ₖ 1 + 1 ⊗ₖ (cas n)ᵀ + (cre0 m)ᵀ ⊗ₖ (psi n)ᵀ

/-- Turns the first `P` mode into the first `H` mode, and puts `d = 1` in its place. The injection
`B` is `sideInj * sideOut`. -/
def sideInj : Matrix (Side (m + 1) (n + 1)) (Side (m + 1) n) ℝ :=
  ((take1 m)ᵀ * take1 m) ⊗ₖ (take0 n)ᵀ + ((take1 m)ᵀ * take0 m) ⊗ₖ (take1 n)ᵀ

end

end SB

end

section -- SB.Ansatz


/-! A matrix product ansatz `Phi` that intertwines the exclusion process on a half line with the
Fock model. A word `w : ℕ → Bool` is read from the slow bond. -/

namespace SB
open Matrix Kronecker

noncomputable section

/-- The word after a hop from `b` to `b + 1` is tried. -/
def hopW (b : ℕ) (w : ℕ → Bool) (j : ℕ) : Bool :=
  if j = b then w b && w (b + 1) else if j = b + 1 then w b || w (b + 1) else w j

/-- The word with its first site filled. -/
def injW (w : ℕ → Bool) (j : ℕ) : Bool := j = 0 || w j

namespace Ansatz
variable {m n : ℕ} {w v : ℕ → Bool}

theorem psi_S : psi n * S n = -S n * cre0 n := by
  induction n with
  --> ⊢ psi 0 * S 0 = -S 0 * cre0 0
  | zero => simp [psi, cre0]
  --> ih : psi n * S n = -S n * cre0 n  ⊢ psi (n + 1) * S (n + 1) = -S (n + 1) * cre0 (n + 1)
  | succ n ih => mat_simp [psi, S, cre0.eq_2, ih, mul_assoc_of ih]

theorem D_psi : D n * psi n = cre0 n * D n := by
  induction n <;> mat_simp [psi, D, cre0.eq_1, cre0.eq_2, mul_assoc_of (cre0_sq _), *]

theorem cas_S : cas n * S n = S n * cas n := by
  induction n with
  --> ⊢ cas 0 * S 0 = S 0 * cas 0
  | zero => simp [cas]
  --> ih : cas n * S n = S n * cas n  ⊢ cas (n + 1) * S (n + 1) = S (n + 1) * cas (n + 1)
  | succ n ih => mat_eq [cas, S, psi_S, ih, mul_assoc_of ih, cas_cre0]

theorem D_cas : D n * cas n = cas n * D n := by
  induction n with
  --> ⊢ D 0 * cas 0 = cas 0 * D 0
  | zero => simp [cas]
  --> ih : D n * cas n = cas n * D n  ⊢ D (n + 1) * cas (n + 1) = cas (n + 1) * D (n + 1)
  | succ n ih => mat_eq [cas, D, D_psi, ih, mul_assoc_of (cas_cre0 n)]

theorem numOp_S : numOp n * S n = S n * numOp n := by
  induction n with
  --> ⊢ numOp 0 * S 0 = S 0 * numOp 0
  | zero => simp
  --> ih : numOp n * S n = S n * numOp n  ⊢ numOp (n + 1) * S (n + 1) = S (n + 1) * numOp (n + 1)
  | succ n ih => mat_eq [numOp_succ, S, ih, mul_assoc_of ih, numOp_cre0]

theorem D_numOp : D n * numOp n = numOp n * D n := by
  induction n with
  --> ⊢ D 0 * numOp 0 = numOp 0 * D 0
  | zero => simp
  --> ih : D n * numOp n = numOp n * D n  ⊢ D (n + 1) * numOp (n + 1) = numOp (n + 1) * D (n + 1)
  | succ n ih => mat_eq [numOp_succ, D, ih, mul_assoc_of (numOp_cre0 n)]

theorem S_vacOp : S m * vacOp m n = vacOp m n := by induction m <;> simp [S, vacOp_rows, *]

theorem D_vacOp : D m * vacOp m n = vacOp m n := by induction m <;> simp [D, vacOp_rows, *]

theorem vacOp_S : vacOp m n * S n = vacOp m n := by
  induction n <;> simp [S, vacOp_cols, ← Matrix.mul_assoc, *]

theorem vacOp_D : vacOp m n * D n = vacOp m n := by
  induction n <;> simp [D, vacOp_cols, ← Matrix.mul_assoc, *]

def L (M : Mat m n) : Mat m n := cas m * M + M * cas n

/-- The commutator of `L` and `D1`. -/
def Q (M : Mat m n) : Mat m (n + 1) := cols 0 (R (cre0 m * M - M * cre0 n))

theorem L_D0 (M : Mat m n) : L (D0 M) = D0 (L M) := by
  mat_eq [L, D0, R, cas, mul_assoc_of cas_S, D_cas]

theorem L_D1 (M : Mat m n) : L (D1 M) = D1 (L M) + Q M := by
  mat_eq [L, D1, Q, R, cas, mul_assoc_of cas_S, D_cas, D_psi, mul_assoc_of psi_S,
    mul_assoc_of (cas_cre0 m)]

theorem Q_D1 (M : Mat m n) : Q (D1 M) = 0 := by
  simp [Q, D1, R, cre0.eq_2, mul_assoc_of (cre0_sq m)]

theorem Q_D0 (M : Mat m n) : Q (D0 M) = D0 (D1 M) - D1 (D0 M) := by
  mat_eq [Q, D0, D1, R, S, D, cre0.eq_2]

theorem F_edge (h : m = 0 ∨ n = 0) : F m n w = vacOp m n := by rcases h with rfl | rfl <;> simp [F]

theorem F_false (h : w 0 = false) : F (m + 1) n w = D0 (F m n fun j => w (j + 1)) := by
  cases n <;> simp [F, h, D0, R, S_vacOp, vacOp_D, vacOp_rows]

theorem F_true (h : w 0 = true) : F m (n + 1) w = D1 (F m n fun j => w (j + 1)) := by
  cases m <;> simp [F, h, D1, R, S_vacOp, vacOp_D, vacOp_cols, cre0.eq_1]

theorem F_congr (h : ∀ j, j + 1 < m + n → w j = v j) : F m n w = F m n v := by
  fun_induction F m n w generalizing v with
  --> hw : w 0 = true
  --> ih : ∀ {v : ℕ → Bool}, (∀ (j : ℕ), j + 1 < m + 1 + n → (fun j => w (j + 1)) j = v j) → (F (m + 1) n fun j => w (j + 1)) = F (m + 1) n v
  --> h : ∀ (j : ℕ), j + 1 < m.succ + n.succ → w j = v j
  --> ⊢ D1 (F (m + 1) n fun j => w (j + 1)) = F m.succ n.succ v
  | case1 m n w hw ih => rw [F, ← h 0 (by omega), if_pos hw, ih fun j _ => h _ (by omega)]
  --> hw : ¬w 0 = true
  --> ih : ∀ {v : ℕ → Bool}, (∀ (j : ℕ), j + 1 < m + (n + 1) → (fun j => w (j + 1)) j = v j) → (F m (n + 1) fun j => w (j + 1)) = F m (n + 1) v
  --> h : ∀ (j : ℕ), j + 1 < m.succ + n.succ → w j = v j
  --> ⊢ D0 (F m (n + 1) fun j => w (j + 1)) = F m.succ n.succ v
  | case2 m n w hw ih => rw [F, ← h 0 (by omega), if_neg hw, ih fun j _ => h _ (by omega)]
  --> hw : ∀ (m_1 n_1 : ℕ), m = m_1.succ → n = n_1.succ → False  ⊢ vacOp m n = F m n v
  | case3 m n w hw => rw [F.eq_2 _ _ _ hw]

theorem F_vac : F m n w 0 0 = 1 := by
  have h {m n} (M : Mat m n) : R M 0 0 = M 0 0 := by
    have : vacOp 0 m * R M * vacOp n 0 = vacOp 0 m * M * vacOp n 0 := by
      mat_simp [R, D_vacOp, mul_assoc_of vacOp_S]
    simpa [vacOp] using congrFun₂ this 0 0
  fun_induction F m n w <;> simp [D0, D1, vacOp, *]

theorem F_empty (h : ∀ j, w j = false) : F m n w = vacOp m n := by
  fun_induction F m n w <;> simp_all [D0, R, S_vacOp, vacOp_D, vacOp_rows]

theorem numOp_F : numOp m * F m n w = F m n w * numOp n := by
  fun_induction F m n w with
  | case1 m n w _ ih =>
    --> h✝ : w 0 = true
    --> ih : (numOp (m + 1) * F (m + 1) n fun j => w (j + 1)) = (F (m + 1) n fun j => w (j + 1)) * numOp n
    --> ⊢ numOp m.succ * D1 (F (m + 1) n fun j => w (j + 1)) = D1 (F (m + 1) n fun j => w (j + 1)) * numOp n.succ
    mat_eq [D1, R, numOp_succ n, D_numOp, mul_assoc_of ih, mul_assoc_of numOp_S,
      mul_assoc_of (numOp_cre0 _)]
  --> h✝ : ¬w 0 = true
  --> ih : (numOp m * F m (n + 1) fun j => w (j + 1)) = (F m (n + 1) fun j => w (j + 1)) * numOp (n + 1)
  --> ⊢ numOp m.succ * D0 (F m (n + 1) fun j => w (j + 1)) = D0 (F m (n + 1) fun j => w (j + 1)) * numOp n.succ
  | case2 m n w _ ih => mat_eq [D0, R, numOp_succ m, D_numOp, mul_assoc_of ih, mul_assoc_of numOp_S]
  --> x✝ : ∀ (m_1 n_1 : ℕ), m = m_1.succ → n = n_1.succ → False
  --> ⊢ numOp m * vacOp m n = vacOp m n * numOp n
  | case3 m n w _ => ext; /-> i✝ : Fk m;  j✝ : Fk n  ⊢ (numOp m * vacOp m n) i✝ j✝ = (vacOp m n * numOp n) i✝ j✝ -/ simp +contextual [numOp, vacOp, single_apply, eq_comm (a := (0 : Fk _))]

theorem L_F {K : ℕ} (hK : m + n ≤ K) (hw : Nat.count (w ·) K ≤ n) :
    L (F m n w) = ∑ b ∈ .range K, (F m n (hopW b w) - F m n w) := by
  have ht (b : ℕ) (w) : (fun j => hopW (b + 1) w (j + 1)) = hopW b fun j => w (j + 1) := by
    ext; /-> ⊢ hopW (b + 1) w (x✝ + 1) = hopW b (fun j => w (j + 1)) x✝ -/ simp [hopW]
  have h0 (b : ℕ) (w) : hopW (b + 1) w 0 = w 0 := by simp [hopW]
  induction K generalizing m n w with
  --> hK : m + n ≤ 0;  hw : Nat.count (fun x => w x = true) 0 ≤ n
  --> ⊢ L (F m n w) = ∑ b ∈ Finset.range 0, (F m n (hopW b w) - F m n w)
  | zero => simp [F_edge (show m = 0 ∨ n = 0 by omega), L]
  | succ K ih =>
    --> ih : ∀ {m n : ℕ} {w : ℕ → Bool}, m + n ≤ K → Nat.count (fun x => w x = true) K ≤ n → L (F m n w) = ∑ b ∈ Finset.range K, (F m n (hopW b w) - F m n w)
    --> hK : m + n ≤ K + 1;  hw : Nat.count (fun x => w x = true) (K + 1) ≤ n
    --> ⊢ L (F m n w) = ∑ b ∈ Finset.range (K + 1), (F m n (hopW b w) - F m n w)
    obtain _ | m := m; /-> hK : 0 + n ≤ K + 1  ⊢ L (F 0 n w) = ∑ b ∈ Finset.range (K + 1), (F 0 n (hopW b w) - F 0 n w) -/ simp [F, L]
    --> hK : m + 1 + n ≤ K + 1
    --> ⊢ L (F (m + 1) n w) = ∑ b ∈ Finset.range (K + 1), (F (m + 1) n (hopW b w) - F (m + 1) n w)
    obtain _ | n := n; /-> hw : Nat.count (fun x => w x = true) (K + 1) ≤ 0;  hK : m + 1 + 0 ≤ K + 1  ⊢ L (F (m + 1) 0 w) = ∑ b ∈ Finset.range (K + 1), (F (m + 1) 0 (hopW b w) - F (m + 1) 0 w) -/ simp [F, L]
    --> hw : Nat.count (fun x => w x = true) (K + 1) ≤ n + 1;  hK : m + 1 + (n + 1) ≤ K + 1
    --> ⊢ L (F (m + 1) (n + 1) w) = ∑ b ∈ Finset.range (K + 1), (F (m + 1) (n + 1) (hopW b w) - F (m + 1) (n + 1) w)
    rw [Nat.count_succ'] at hw
    --> hw : (Nat.count (fun k => w (k + 1) = true) K + if w 0 = true then 1 else 0) ≤ n + 1
    rw [Finset.sum_range_succ']
    --> ⊢ L (F (m + 1) (n + 1) w) = ∑ k ∈ Finset.range K, (F (m + 1) (n + 1) (hopW (k + 1) w) - F (m + 1) (n + 1) w) + (F (m + 1) (n + 1) (hopW 0 w) - F (m + 1) (n + 1) w)
    cases h : w 0 <;> simp [h] at hw
    --> h : w 0 = false;  hw : Nat.count (fun k => w (k + 1) = true) K ≤ n + 1
    · have : hopW 0 w = w := by grind [hopW]
      simp [F_false, h, h0, ht, L_D0, this, @ih m _ _ (by omega) hw]
    --> h : w 0 = true;  hw : Nat.count (fun k => w (k + 1) = true) K ≤ n
    · simp [F_true, h, h0, ht, L_D1, @ih (m + 1) _ _ (by omega) hw]
      --> ⊢ Q (F (m + 1) n fun j => w (j + 1)) = F (m + 1) (n + 1) (hopW 0 w) - D1 (F (m + 1) n fun j => w (j + 1))
      cases h1 : w 1
      --> h1 : w 1 = false
      · simp [F_false, F_true, h1, h, Q_D0, hopW]
      --> h1 : w 1 = true
      · have : hopW 0 w = w := by grind [hopW]
        obtain _ | K := K; /-> ih : ∀ {m n : ℕ} {w : ℕ → Bool}, m + n ≤ 0 → Nat.count (fun x => w x = true) 0 ≤ n → L (F m n w) = ∑ b ∈ Finset.range 0, (F m n (hopW b w) - F m n w);  hK : m + 1 + (n + 1) ≤ 0 + 1;  hw : Nat.count (fun k => w (k + 1) = true) 0 ≤ n -/ omega
        --> ih : ∀ {m n : ℕ} {w : ℕ → Bool}, m + n ≤ K + 1 → Nat.count (fun x => w x = true) (K + 1) ≤ n → L (F m n w) = ∑ b ∈ Finset.range (K + 1), (F m n (hopW b w) - F m n w)
        --> hK : m + 1 + (n + 1) ≤ K + 1 + 1;  hw : Nat.count (fun k => w (k + 1) = true) (K + 1) ≤ n
        obtain _ | n := n; /-> hK : m + 1 + (0 + 1) ≤ K + 1 + 1;  hw : Nat.count (fun k => w (k + 1) = true) (K + 1) ≤ 0  ⊢ Q (F (m + 1) 0 fun j => w (j + 1)) = F (m + 1) (0 + 1) (hopW 0 w) - D1 (F (m + 1) 0 fun j => w (j + 1)) -/ simp [Nat.count_succ', h1] at hw
        --> hK : m + 1 + (n + 1 + 1) ≤ K + 1 + 1;  hw : Nat.count (fun k => w (k + 1) = true) (K + 1) ≤ n + 1
        --> ⊢ Q (F (m + 1) (n + 1) fun j => w (j + 1)) = F (m + 1) (n + 1 + 1) (hopW 0 w) - D1 (F (m + 1) (n + 1) fun j => w (j + 1))
        simp [F_true, h1, h, Q_D1, this]

/-- The change to the gauge in which `V` is an orthogonal projection. -/
def O : Mat m n →+ Mat m n := .mk' (fun M => M - (cre0 m)ᵀ * M * cre0 n) fun _ _ => by mat_eq []

theorem sideHop_O (M : Mat m n) : sideHop m n *ᵥ flat (O M) = flat (O (L M)) := by
  simp only [sideHop, add_mulVec, kronecker_flat, ← map_add]
  --> ⊢ flat (cas m * O M * 1ᵀ + 1 * O M * (cas n)ᵀᵀ + (cre0 m)ᵀ * O M * (psi n)ᵀᵀ) = flat (O (L M))
  congr 1
  --> ⊢ cas m * O M * 1ᵀ + 1 * O M * (cas n)ᵀᵀ + (cre0 m)ᵀ * O M * (psi n)ᵀᵀ = O (L M)
  obtain _ | m := m; /-> M : Mat 0 n  ⊢ cas 0 * O M * 1ᵀ + 1 * O M * (cas n)ᵀᵀ + (cre0 0)ᵀ * O M * (psi n)ᵀᵀ = O (L M) -/ simp [O, L, cre0.eq_1]
  --> M : Mat (m + 1) n
  --> ⊢ cas (m + 1) * O M * 1ᵀ + 1 * O M * (cas n)ᵀᵀ + (cre0 (m + 1))ᵀ * O M * (psi n)ᵀᵀ = O (L M)
  obtain ⟨A, B, rfl⟩ := exists_rows M
  --> A B : Matrix (Fk m) (Fk n) ℝ
  --> ⊢ cas (m + 1) * O (rows A B) * 1ᵀ + 1 * O (rows A B) * (cas n)ᵀᵀ + (cre0 (m + 1))ᵀ * O (rows A B) * (psi n)ᵀᵀ = O (L (rows A B))
  mat_eq [O, L, cre0.eq_2, cas, cas_cre0]

theorem O_D0 (M : Mat m n) : O (D0 M) = rows (R M) 0 := by simp [O, D0, cre0.eq_2]

theorem O_D1 (M : Mat (m + 1) n) : O (D1 M) = blk 0 0 (take1 m * R M) (take0 m * R M) := by
  obtain ⟨A, B, h⟩ := exists_rows (R M)
  --> A B : Matrix (Fk m) (Fk n) ℝ;  h : R M = rows A B
  simp [O, D1, cre0, take0, take1, h]

end Ansatz

open Ansatz

/-- The Fock vector of a word, on `m` `P` modes (including `d`) and `n` `H` modes. -/
def Phi (m n : ℕ) (w : ℕ → Bool) : Side m n → ℝ := flat (O (F m n w))

variable {m n : ℕ} {w v : ℕ → Bool}

theorem Phi_congr (h : ∀ j, j + 1 < m + n → w j = v j) : Phi m n w = Phi m n v := by
  rw [Phi, Phi, F_congr h]

theorem sideHop_Phi {K : ℕ} (hK : m + n ≤ K) (hw : Nat.count (w ·) K ≤ n) :
    sideHop m n *ᵥ Phi m n w = ∑ b ∈ .range K, (Phi m n (hopW b w) - Phi m n w) := by
  simp only [Phi, sideHop_O, L_F hK hw, map_sum, map_sub]

theorem sideOut_Phi (m n : ℕ) (w : ℕ → Bool) :
    (sideOut m (n + 1))ᵀ *ᵥ sideOut m (n + 1) *ᵥ Phi (m + 1) (n + 1) w =
      if w 0 then 0 else Phi (m + 1) (n + 1) w := by
  simp only [sideOut, Phi, ← kroneckerMap_transpose, kronecker_flat]
  --> ⊢ flat ((take0 m)ᵀ * (take0 m * O (F (m + 1) (n + 1) w) * 1ᵀ) * 1ᵀᵀ) = if w 0 = true then 0 else flat (O (F (m + 1) (n + 1) w))
  cases h : w 0 <;> simp [F_false, F_true, h, O_D0, O_D1, take0]

theorem sideInj_Phi (m n : ℕ) (w : ℕ → Bool) :
    sideInj m (n + 1) *ᵥ sideOut (m + 1) (n + 1) *ᵥ Phi (m + 2) (n + 1) w =
      if w 0 then 0 else Phi (m + 1) (n + 2) (injW w) := by
  simp only [sideOut, sideInj, Phi, add_mulVec, kronecker_flat, ← map_add]
  --> ⊢ flat ((take1 m)ᵀ * take1 m * (take0 (m + 1) * O (F (m + 2) (n + 1) w) * 1ᵀ) * (take0 (n + 1))ᵀᵀ + (take1 m)ᵀ * take0 m * (take0 (m + 1) * O (F (m + 2) (n + 1) w) * 1ᵀ) * (take1 (n + 1))ᵀᵀ) = if w 0 = true then 0 else flat (O (F (m + 1) (n + 2) (injW w)))
  obtain ⟨A, B, e⟩ := exists_rows (R (F (m + 1) (n + 1) fun j => w (j + 1)))
  --> A B : Matrix (Fk m) (Fk (n + 1)) ℝ;  e : R (F (m + 1) (n + 1) fun j => w (j + 1)) = rows A B
  cases h : w 0 <;> simp [F_false, F_true, h, e, O_D0, O_D1, take0, take1, injW]

theorem Phi_vac : Phi (m + 1) (n + 1) w 0 = if w 0 then 0 else 1 := by
  have := @F_vac (m + 1) (n + 1) w
  --> this : F (m + 1) (n + 1) w 0 0 = 1
  cases h : w 0 <;> simp_all [Phi, F_false, F_true, O_D0, O_D1]
  --> this : D0 (F m (n + 1) fun j => w (j + 1)) 0 0 = 1;  h : w 0 = false
  --> ⊢ R (F m (n + 1) fun j => w (j + 1)) 0 0 = 1
  exact this

theorem sideMass_Phi : sideMass m n ⬝ᵥ Phi (m + 1) (n + 1) w = 1 := by
  obtain ⟨A, B, h⟩ := exists_rows (F (m + 1) (n + 1) w)
  --> A B : Matrix (Fk m) (Fk (n + 1)) ℝ;  h : F (m + 1) (n + 1) w = rows A B
  obtain ⟨B, C, rfl⟩ := exists_cols B
  --> B C : Matrix (Fk m) (Fk n) ℝ;  h : F (m + 1) (n + 1) w = rows A (cols B C)
  simpa [sideMass, Phi, O, h, cre0] using @F_vac (m + 1) (n + 1) w

theorem Phi_empty (h : ∀ j, j + 1 < m + n → w j = false) : Phi m n w = Pi.single 0 1 := by
  ext
  --> x✝ : Side m n  ⊢ Phi m n w x✝ = Pi.single 0 1 x✝
  mat_simp [Phi, F_congr h, F_empty, O]
  --> ⊢ vacOp m n x✝.1 x✝.2 = Pi.single 0 1 x✝
  simp [vacOp, single_apply, Pi.single_apply, Prod.ext_iff, eq_comm]

theorem Phi_neutral {x : Side m n} (h : x.1.pop ≠ x.2.pop) : Phi m n w x = 0 := by
  have h1 : numOp m * (cre0 m)ᵀ = (cre0 m)ᵀ * numOp m - (cre0 m)ᵀ := by
    cases m <;> simp [numOp_succ, cre0]
  have h2 : numOp m * O (F m n w) = O (F m n w) * numOp n := by
    mat_eq [O, mul_assoc_of h1, numOp_F, mul_assoc_of numOp_F, numOp_cre0]
  simpa [numOp, mul_comm, h, Phi] using congrFun₂ h2 x.1 x.2

end

end SB

end

section -- SB.Link



/-! The link from the Fock model to `value`. Only `value_of_potential` is used later. -/

namespace SB
open Matrix

noncomputable section

variable {m n : ℕ}

/-- The rate of change of the level `M`, if `Y` is `twoOut` of the level before it. -/
def twoStep (Y : Two (m + 1) n) (M : Two (m + 1) (n + 1)) : Two (m + 1) (n + 1) :=
  sideHop (m + 1) (n + 1) * M + M * (sideHop (m + 1) (n + 1))ᵀ + (1 / 3 : ℝ) •
    (sideInj m n * Y * (sideInj m n)ᵀ - (sideOut m (n + 1))ᵀ * twoOut M * sideOut m (n + 1))

def twoMass (M : Two (m + 1) (n + 1)) : ℝ := sideMass m n ⬝ᵥ M *ᵥ sideMass m n

theorem twoOut_apply (M : Two (m + 1) n) (x y) : twoOut M x y = M (.o x.1, x.2) (.o y.1, y.2) := by
  simp [twoOut, sideOut, take0, mul_apply, Fintype.sum_prod_type, Fk.sum_succ, one_apply]

theorem IsLevel.out {M : Two (m + 1) n} (h : IsLevel M) : IsLevel (twoOut M) :=
  ⟨(twoOut_apply ..).trans h.vac, fun x y e => by
    --> ⊢ twoOut M x y = 0 ∧ twoOut M y x = 0
    simpa only [twoOut_apply] using h.neutral (.o x.1, x.2) _ e⟩

namespace Link
variable {K k : ℕ} {w : Finset ℕ}

def rep (m n : ℕ) (w : Finset ℕ) : Side m n → ℝ := Phi m n (· ∈ w)

theorem sideHop_rep (h : Ok K k w) (hK : m + n = K + 1) (hk : k ≤ n) :
    sideHop m n *ᵥ rep m n w = gen1 K (rep m n) w := by
  have h1 := h.1
  --> h1 : ∀ i ∈ w, i < K
  rw [rep, sideHop_Phi hK.le, Finset.sum_range_succ, sub_eq_zero.2 (Phi_congr (by grind [hopW])), add_zero]
  --> ⊢ ∑ x ∈ Finset.range K, (Phi m n (hopW x fun x => decide (x ∈ w)) - Phi m n fun x => decide (x ∈ w)) = gen1 K (rep m n) w
  · refine Finset.sum_congr rfl fun b hb => congrArg (· - _) (Phi_congr fun j hj => ?_)
    --> b : ℕ;  hb : b ∈ Finset.range K;  j : ℕ;  hj : j + 1 < m + n
    --> ⊢ hopW b (fun x => decide (x ∈ w)) j = decide (j ∈ hop1 K b w)
    simp only [hopW, mem_hop1]
    --> ⊢ (if j = b then decide (b ∈ w) && decide (b + 1 ∈ w) else if j = b + 1 then decide (b ∈ w) || decide (b + 1 ∈ w) else decide (j ∈ w)) = decide (if b ∈ w ∧ b + 1 ∉ w then j ≠ K ∧ (j = b + 1 ∨ j ≠ b ∧ j ∈ w) else j ∈ w)
    grind
  --> ⊢ Nat.count (fun x => decide (x ∈ w) = true) (K + 1) ≤ n
  · rw [Nat.count_eq_card_filter_range]
    --> ⊢ {x ∈ Finset.range (K + 1) | decide (x ∈ w) = true}.card ≤ n
    exact (Finset.card_le_card fun i => by simp).trans (h.2.trans hk)

theorem Green.isLevel {l} (g : Green K l) :
    IsLevel (mom (l k) (rep (m + 1) (n + 1)) (rep (m + 1) (n + 1))) where
  vac := by
    --> ⊢ mom (l k) (rep (m + 1) (n + 1)) (rep (m + 1) (n + 1)) 0 0 = 1
    refine ((g.pos k).congr (g := (3 : ℝ) • Link.act) fun s _ _ => ?_).trans (by simp [g.act])
    --> s : St;  x✝¹ : Ok K k s.1;  x✝ : Ok K k s.2
    --> ⊢ rep (m + 1) (n + 1) s.1 0 * rep (m + 1) (n + 1) s.2 0 = (3 • Link.act) s
    by_cases c : 0 ∈ s.1 <;> by_cases d : 0 ∈ s.2 <;> simp [Link.act, c, d, rep, Phi_vac]
  neutral _ y h := (g.pos k).mom_eq_zero (fun _ _ => Phi_neutral h) y

end Link

open Link in
/-- A potential that pays for `σ * (mass - τ)` in every step bounds `value`: by `1 / (3 * τ)` from
below if `σ = 1`, and from above if `σ = -1`. -/
theorem value_of_potential {σ τ C : ℝ} (N : ℕ) (P : ∀ m n, Two m n → ℝ)
    (h0 : ∀ m, N ≤ m → P m (N + 1) (single 0 0 1) ≤ C)
    (h1 : ∀ m n Y, N ≤ m → N < n → IsLevel Y → -C ≤ P m n Y)
    (h : ∀ m n Y M, N ≤ m → N < n → IsLevel Y → IsLevel M → twoStep Y M = 0 →
      P m (n + 1) (twoOut M) + σ * (twoMass M - τ) ≤ P (m + 1) n Y) :
    σ * (1 - 3 * τ * value) ≤ 0 := by
  refine value_of_green (C := C) (2 * N + 1) (fun m n g => P (N + m) (N + n + 1)
    (twoOut (mom g (rep _ _) (rep _ _)))) (fun m => ?_)
    (fun m n l g => h1 _ _ _ (by omega) (by omega) g.isLevel.out) fun m n l g => ?_
  --> m : ℕ
  --> ⊢ P (N + m) (N + 0 + 1) (twoOut (mom (LinearMap.proj (∅, ∅)) (rep (N + m + 1) (N + 0 + 1)) (rep (N + m + 1) (N + 0 + 1)))) ≤ C
  · refine (congrArg _ ?_).trans_le (h0 (N + m) (by omega))
    --> ⊢ twoOut … = single 0 0 1
    ext x y
    --> x y : Side (N + m) (N + 0 + 1)  ⊢ twoOut … x y = single 0 0 1 x y
    simp [twoOut_apply, mom, rep, Phi_empty, single_apply, Pi.single_apply, Prod.ext_iff]
    --> ⊢ (if y.1 = 0 ∧ y.2 = 0 then if x.1 = 0 ∧ x.2 = 0 then 1 else 0 else 0) = if (0 = x.1 ∧ 0 = x.2) ∧ 0 = y.1 ∧ 0 = y.2 then 1 else 0
    grind
  --> m n : ℕ;  l : ℕ → (St → ℝ) →ₗ[ℝ] ℝ;  g : Green (m + (n + 1) + (2 * N + 1)) l
  --> ⊢ P (N + m) (N + (n + 1) + 1) (twoOut (mom (l (n + 1)) (rep (N + m + 1) (N + (n + 1) + 1)) (rep (N + m + 1) (N + (n + 1) + 1)))) + σ * ((l (n + 1)) 1 - τ) ≤ P (N + (m + 1)) (N + n + 1) (twoOut (mom (l n) (rep (N + (m + 1) + 1) (N + n + 1)) (rep (N + (m + 1) + 1) (N + n + 1))))
  have e := g.mom_step (n := n) (Φ := rep (N + m + 1) (N + n + 2)) (Ψ := rep (N + m + 2) (N + n + 1))
    (V := (sideOut _ _)ᵀ * sideOut _ _) (B := sideInj _ _ * sideOut _ _)
    (fun w o => sideHop_rep o (by omega) (by omega))
    (fun w _ => by simp only [← mulVec_mulVec, rep, sideOut_Phi, decide_eq_true_eq])
    fun w _ => by
      --> w : Finset ℕ;  x✝ : Ok (m + (n + 1) + (2 * N + 1)) n w
      --> ⊢ (sideInj (N + m) (N + n + 1) * sideOut (N + m + 1) (N + n + 1)) *ᵥ rep (N + m + 2) (N + n + 1) w = if 0 ∈ w then 0 else rep (N + m + 1) (N + n + 2) (insert 0 w)
      simp only [← mulVec_mulVec, rep, sideInj_Phi, decide_eq_true_eq, Finset.mem_insert, Bool.decide_or]
      --> ⊢ (if 0 ∈ w then 0 else Phi (N + m + 1) (N + n + 2) (injW fun x => decide (x ∈ w))) = if 0 ∈ w then 0 else Phi (N + m + 1) (N + n + 2) fun x => decide (x = 0) || decide (x ∈ w)
      rfl
  have := h (N + m) (N + n + 1) _ _ (by omega) (by omega) (g.isLevel (k := n)).out
    (g.isLevel (k := n + 1)) (by simpa only [twoStep, twoOut, transpose_mul, transpose_transpose,
      Matrix.mul_assoc] using e)
  --> this : P (N + m) (N + n + 1 + 1) (twoOut (mom (l (n + 1)) (rep (N + m + 1) (N + n + 1 + 1)) (rep (N + m + 1) (N + n + 1 + 1)))) + σ * (twoMass (mom (l (n + 1)) (rep (N + m + 1) (N + n + 1 + 1)) (rep (N + m + 1) (N + n + 1 + 1))) - τ) ≤ P (N + m + 1) (N + n + 1) (twoOut (mom (l n) (rep (N + m + 1 + 1) (N + n + 1)) (rep (N + m + 1 + 1) (N + n + 1))))
  simp only [twoMass, dot_mom, rep.eq_1 _ _ (Prod.fst _), rep.eq_1 _ _ (Prod.snd _), sideMass_Phi, mul_one] at this
  --> this : … + σ * (((l (n + 1)) fun s => 1) - τ) ≤ …
  exact this

end

end SB

end

section -- SB.Norm


/-! The weighted norm, and what it means for the Fock model to be stable in it. -/

namespace SB
open Matrix

noncomputable section
variable {m n : ℕ} {θ : ℝ}

/-- The number of modes up to the last occupied one. -/
@[simp] def Fk.len : ∀ {n}, Fk n → ℕ
  | _, nil => 0
  | _, o p => if p = 0 then 0 else p.len + 1
  | _, i p => p.len + 1

@[simp] theorem Fk.len_zero : (0 : Fk n).len = 0 := by
  cases n; rfl; simp [Fk.zero_succ]

def sideWt (θ : ℝ) (x : Side m n) : ℝ := θ ^ x.2.len / θ ^ x.1.len

theorem sideWt_pos (h : 0 < θ) (x : Side m n) : 0 < sideWt θ x := by unfold sideWt; /-> ⊢ 0 < θ ^ x.2.len / θ ^ x.1.len -/ positivity

theorem sideWt_inv (x : Side m n) : sideWt θ⁻¹ x = (sideWt θ x)⁻¹ := by
  simp [sideWt, div_eq_inv_mul, mul_comm]

/-- The square of the primal norm. The dual norm is `twoNorm θ⁻¹`. -/
def twoNorm (θ : ℝ) (M : Two m n) : ℝ := ∑ x, ∑ y, (sideWt θ x * sideWt θ y * M x y) ^ 2

theorem twoNorm_nonneg (θ : ℝ) (M : Two m n) : 0 ≤ twoNorm θ M := by unfold twoNorm; /-> ⊢ 0 ≤ ∑ x, ∑ y, (sideWt θ x * sideWt θ y * M x y) ^ 2 -/ positivity

theorem IsLevel.sub {M N : Two m n} (h : IsLevel M) (k : IsLevel N) : IsDiff (M - N) :=
  ⟨by simp [h.vac, k.vac], fun x y e => by simp [h.neutral x y e, k.neutral x y e]⟩

/-- There is a Lyapunov function `Q` that shows that, on average over the levels, the error is at
most `C` times the residual. -/
def Stable (θ C : ℝ) : Prop :=
  ∃ (N : ℕ) (c : ℝ) (Q : ∀ m n, Two m n → ℝ), ∀ m n, N ≤ m → N ≤ n →
    (∀ Y, 0 ≤ Q m n Y ∧ Q m n Y ≤ c * twoNorm θ Y) ∧ ∀ Y M, IsDiff M →
      Q m (n + 1) (twoOut M) + twoNorm θ M / C ≤ Q (m + 1) n Y + C * twoNorm θ (twoStep Y M)

end

end SB

end

section -- SB.Model


/-! The Fock model with general sites.

A leg is a sequence `σ : ℕ → Site`, read from the bond. `gPsi σ i n`, `gCas σ i n`, … act on the `n`
sites `σ i, …, σ (i + n - 1)`. In `Side (m + 1) n`, the first factor is `d` followed by the sites
`σP 0, …, σP (m - 1)`, and the second is `σH 0, …, σH (n - 1)`. -/

namespace SB
open Matrix Kronecker

noncomputable section

theorem IsLeg.mono {σ N K} (h : IsLeg σ N) (e : N ≤ K) : IsLeg σ K :=
  ⟨h.pos, fun j k => h.lag j (e.trans k)⟩

/-! ### The model -/

variable (σP σH : ℕ → Site)

variable {m n : ℕ}

/-- `(𝒜 + ℬ) M`. -/
def primalRes (M : Two (m + 1) n) : Two (m + 1) n := boxStep σP σH (twoOut M) M

/-- `o ⊗ o + (𝒜 + ℬ)ᵀ F`, which should be a multiple of `single 0 0 1`. -/
def dualRes (F : Two (m + 1) n) : Two (m + 1) n :=
  vecMulVec (gMass σH m n) (gMass σH m n) + (gHop σP σH m n)ᵀ * F + F * gHop σP σH m n +
    (3⁻¹ : ℝ) • ((sideOut m n)ᵀ * ((gKick σP σH m n)ᵀ * F * gKick σP σH m n - twoOut F) * sideOut m n)

/-- The estimate of `1 / (3 * value)`, if `M 0 0 = 1`. It equals `gDot (dualRes F) M`. -/
def gCross (M F : Two (m + 1) n) : ℝ := gMass σH m n ⬝ᵥ M *ᵥ gMass σH m n + gDot F (primalRes σP σH M)

/-- Whether the last mode is occupied. -/
@[simp] def Fk.last : ∀ {n}, Fk n → Bool
  | _, nil => false
  | _, o p => p.last
  | n + 1, i p => n = 0 || p.last

/-- The last `P` site and the last `H` site are empty. -/
def Spare (M : Two m n) : Prop := ∀ x y, x.1.last ∨ x.2.last → M x y = 0 ∧ M y x = 0

/-- The product over the modes `j = i, i + 1, …` of `w j k`, where the two sides have `k` fermions
in all at or beyond `j`. -/
def legWt (w : ℕ → ℕ → ℝ) (i : ℕ) : ∀ {n}, Fk n → Fk n → ℝ
  | 0, _, _ => 1
  | _ + 1, p, q => w i (p.pop + q.pop) * legWt w (i + 1) p.tail q.tail

/-- The square of a norm, with squared weights. `wP 0` belongs to `d`, and `wP (j + 1)` to `σP j`. -/
def gNorm (wP wH : ℕ → ℕ → ℝ) (M : Two m n) : ℝ :=
  ∑ x, ∑ y, legWt wP 0 x.1 y.1 * legWt wH 0 x.2 y.2 * M x y ^ 2

/-! ### The relations on one leg -/

variable {σ : ℕ → Site} {N i : ℕ}

theorem gTake_rel (h : IsLeg σ N) (e : N ≤ i + n) :
    gTake σ i n false * gPsi σ i (n + 1) = gPsi σ i n * gTake σ i n false ∧
    gTake σ i n true * gPsi σ i (n + 1) = gTake σ i n false - gPsi σ i n * gTake σ i n true ∧
    gTake σ i n false * gCas σ i (n + 1) = gCas σ i n * gTake σ i n false - gPsi σ i n * gTake σ i n true ∧
    gTake σ i n true * gCas σ i (n + 1) = gCas σ i n * gTake σ i n true - (2⁻¹ : ℝ) • gTake σ i n true := by
  induction n generalizing i with
  --> e : N ≤ i + 0
  --> ⊢ gTake σ i 0 false * gPsi σ i (0 + 1) = gPsi σ i 0 * gTake σ i 0 false ∧ gTake σ i 0 true * gPsi σ i (0 + 1) = gTake σ i 0 false - gPsi σ i 0 * gTake σ i 0 true ∧ gTake σ i 0 false * gCas σ i (0 + 1) = gCas σ i 0 * gTake σ i 0 false - gPsi σ i 0 * gTake σ i 0 true ∧ gTake σ i 0 true * gCas σ i (0 + 1) = gCas σ i 0 * gTake σ i 0 true - 2⁻¹ • gTake σ i 0 true
  | zero => mat_eq [gTake, gPsi, gCas, h.lag i e, take0, take1]
  | succ n ih =>
    --> ih : ∀ {i : ℕ}, N ≤ i + n → gTake σ i n false * gPsi σ i (n + 1) = gPsi σ i n * gTake σ i n false ∧ gTake σ i n true * gPsi σ i (n + 1) = gTake σ i n false - gPsi σ i n * gTake σ i n true ∧ gTake σ i n false * gCas σ i (n + 1) = gCas σ i n * gTake σ i n false - gPsi σ i n * gTake σ i n true ∧ gTake σ i n true * gCas σ i (n + 1) = gCas σ i n * gTake σ i n true - 2⁻¹ • gTake σ i n true
    --> e : N ≤ i + (n + 1)  ⊢ (long)
    have := (h.pos i).2
    --> this : 0 < (σ i).ν + 2⁻¹  ⊢ (long)
    rw [gCas, gPsi]
    have ih := @ih (i + 1) (by omega)
    generalize gCas σ (i + 1) (n + 1) = A, gPsi σ (i + 1) (n + 1) = B at ih ⊢
    --> A B : Mat (n + 1) (n + 1)
    --> ih : gTake σ (i + 1) n false * B = gPsi σ (i + 1) n * gTake σ (i + 1) n false ∧ gTake σ (i + 1) n true * B = gTake σ (i + 1) n false - gPsi σ (i + 1) n * gTake σ (i + 1) n true ∧ gTake σ (i + 1) n false * A = gCas σ (i + 1) n * gTake σ (i + 1) n false - gPsi σ (i + 1) n * gTake σ (i + 1) n true ∧ gTake σ (i + 1) n true * A = gCas σ (i + 1) n * gTake σ (i + 1) n true - 2⁻¹ • gTake σ (i + 1) n true
    --> ⊢ (long)
    mat_simp [gTake, gPsi, gCas, ih, mul_assoc_of gPsi_sq]
    and_intros <;> match_scalars <;> clear * - this <;> grind only [Site.tf, Site.tt, Site.ff, Site.ft, Site.det]

end

end SB

end

section -- SB.GenFlow


/-! The flow between two injections is triangular, hence invertible, and conserves the charges. -/

namespace SB.Gen
open Matrix Kronecker

noncomputable section
variable {σ σP σH : ℕ → Site} {N K i m n : ℕ}

section
variable {α β ι κ : Type*} [Fintype ι] [Fintype κ]

theorem both_one [DecidableEq ι] (M : Matrix ι ι ℝ) : both 1 1 M = M := by simp [both_def]

theorem both_vec (A B : Matrix α ι ℝ) (u v) : both A B (vecMulVec u v) = vecMulVec (A *ᵥ u) (B *ᵥ v) := by
  simp [both_def, mul_vecMulVec, vecMulVec_mul, vecMul_transpose]

end

theorem out_out : (sideOut m n)ᵀ * sideOut m n = vacant m n := by
  simp [sideOut, vacant, ← kroneckerMap_transpose, take0]

theorem twoOut_eq (M : Two (m + 1) n) : twoOut M = both (sideOut m n) (sideOut m n) M := rfl

theorem gFlow_eq (M : Two (m + 1) n) : gFlow σP σH M =
    both (gHop σP σH m n) 1 M + both 1 (gHop σP σH m n) M - (3⁻¹ : ℝ) • both (vacant m n) (vacant m n) M := by
  mat_simp [gFlow, both_def, twoOut, ← out_out]

theorem boxStep_eq (Y : Two m n) (M) : boxStep σP σH Y M =
    gFlow σP σH M + (3⁻¹ : ℝ) • both (gKick σP σH m n) (gKick σP σH m n) Y := rfl

theorem gPsi_ne (σ i) (p q : Fk n) : gPsi σ i n p q ≠ 0 → q.val < p.val ∧ p.pop = q.pop + 1 := by
  induction p generalizing i <;> cases q <;> simp [gPsi, one_apply] <;> grind

theorem gCas_ne (σ i) (p q : Fk n) : gCas σ i n p q ≠ 0 → q.val ≤ p.val ∧ p.pop = q.pop := by
  induction p generalizing i with
  --> q : Fk 0  ⊢ gCas σ i 0 Fk.nil q ≠ 0 → q.val ≤ Fk.nil.val ∧ Fk.nil.pop = q.pop
  | nil => simp [gCas]
  | o p ih | i p ih =>
    have := gPsi_ne σ (i + 1) p
    cases q <;> simp [gCas, one_apply] <;> grind

theorem gShift_ne (σ i t) (p q : Fk n) : gShift σ i n t p q ≠ 0 → q.pop = p.pop + t.toNat := by
  induction p generalizing i t <;> cases q <;> cases t <;> simp [gShift] <;> grind

theorem gCas_diag (h : IsLeg σ N) (i) (p : Fk n) : gCas σ i n p p ≤ 0 ∧ (p ≠ 0 → gCas σ i n p p < 0) := by
  induction p generalizing i <;> simp [gCas] <;> grind [(h.pos i).1]

def depth (x : Side m n) : ℤ := x.1.val - 2 * x.2.val

theorem gHop_ne {x y : Side (m + 1) n} (e : y ≠ x) (h : gHop σP σH m n x y ≠ 0) :
    charge y = charge x ∧ depth y < depth x := by
  have := gPsi_ne σP 0 x.1.tail y.1.tail
  --> this : gPsi σP 0 m x.1.tail y.1.tail ≠ 0 → y.1.tail.val < x.1.tail.val ∧ x.1.tail.pop = y.1.tail.pop + 1
  have := gCas_ne σP 0 x.1.tail y.1.tail
  --> this : gCas σP 0 m x.1.tail y.1.tail ≠ 0 → y.1.tail.val ≤ x.1.tail.val ∧ x.1.tail.pop = y.1.tail.pop
  have := gPsi_ne σH 0 y.2 x.2
  --> this : gPsi σH 0 n y.2 x.2 ≠ 0 → x.2.val < y.2.val ∧ y.2.pop = x.2.pop + 1
  have := gCas_ne σH 0 y.2 x.2
  --> this : gCas σH 0 n y.2 x.2 ≠ 0 → x.2.val ≤ y.2.val ∧ y.2.pop = x.2.pop
  have := @Fk.val_inj _ x.1.tail y.1.tail
  --> this : x.1.tail.val = y.1.tail.val ↔ x.1.tail = y.1.tail
  have := @Fk.val_inj _ x.2 y.2
  --> this : x.2.val = y.2.val ↔ x.2 = y.2
  obtain ⟨_ | p | p, a⟩ := x <;> obtain ⟨_ | q | q, b⟩ := y <;>
    simp [gHop, charge, depth, cre0, one_apply] at e h ⊢ <;> dsimp at * <;> grind

theorem gKick_ne {x : Side (m + 1) n} {y} (h : gKick σP σH m n x y ≠ 0) : charge y = charge x := by
  obtain ⟨_ | p | p, a⟩ := x <;> simp [gKick, injOf, charge] at h ⊢
  --> a : Fk n;  p : Fk m
  --> h : ¬gShift σP 0 m true p y.1 * gShift σH 0 n false y.2 a + gShift σP 0 m false p y.1 * gShift σH 0 n true y.2 a = 0
  --> ⊢ ↑y.1.pop - ↑y.2.pop = ↑p.pop + 1 - ↑a.pop
  have := gShift_ne σP 0 true p y.1
  --> this : gShift σP 0 m true p y.1 ≠ 0 → y.1.pop = p.pop + true.toNat
  have := gShift_ne σP 0 false p y.1
  --> this : gShift σP 0 m false p y.1 ≠ 0 → y.1.pop = p.pop + false.toNat
  have := gShift_ne σH 0 true y.2 a
  --> this : gShift σH 0 n true y.2 a ≠ 0 → a.pop = y.2.pop + true.toNat
  have := gShift_ne σH 0 false y.2 a
  --> this : gShift σH 0 n false y.2 a ≠ 0 → a.pop = y.2.pop + false.toNat
  dsimp at *
  --> this✝² : ¬gShift σP 0 m true p y.1 = 0 → y.1.pop = p.pop + 1
  --> this✝¹ : ¬gShift σP 0 m false p y.1 = 0 → y.1.pop = p.pop
  --> this✝ : ¬gShift σH 0 n true y.2 a = 0 → a.pop = y.2.pop + 1
  --> this : ¬gShift σH 0 n false y.2 a = 0 → a.pop = y.2.pop
  grind

theorem vacant_eq : vacant m n = diagonal fun x => if x.1.val % 2 = 0 then 1 else 0 := by
  ext ⟨_ | _, _⟩ ⟨_ | _, _⟩ <;> simp [vacant, diagonal_apply, one_apply]; /-> snd✝¹ : Fk n;  p✝¹ : Fk m;  snd✝ : Fk n;  p✝ : Fk m  ⊢ (if snd✝¹ = snd✝ then if p✝¹ = p✝ then 1 else 0 else 0) = if p✝¹ = p✝ ∧ snd✝¹ = snd✝ then 1 else 0 -/ grind

theorem gFlow_sector (hP : IsLeg σP N) (hH : IsLeg σH K) {M : Two (m + 1) n} (S : ℤ → ℤ → Prop)
    (h : ∀ x y, S (charge x) (charge y) → gFlow σP σH M x y = 0) (x y) (e : S (charge x) (charge y)) :
    M x y = 0 := by
  by_contra c
  --> c : ¬M x y = 0  ⊢ False
  obtain ⟨⟨x, y⟩, ⟨e, c⟩, k⟩ := Set.exists_min_image {z : _ × _ | S (charge z.1) (charge z.2) ∧ M z.1 z.2 ≠ 0}
    (fun z => depth z.1 + depth z.2) (Set.toFinite _) ⟨(x, y), e, c⟩
  --> e✝ : S (charge x✝) (charge y✝);  c✝ : ¬M x✝ y✝ = 0
  --> k : ∀ b ∈ {z | S (charge z.1) (charge z.2) ∧ M z.1 z.2 ≠ 0}, depth (x, y).1 + depth (x, y).2 ≤ depth b.1 + depth b.2
  --> e : S (charge (x, y).1) (charge (x, y).2);  c : M (x, y).1 (x, y).2 ≠ 0
  have d (x) : gHop σP σH m n x x ≤ 0 ∧ (x.1.val % 2 ≠ 0 → gHop σP σH m n x x < 0) := by
    obtain ⟨_ | p | p, a⟩ := x <;> simp [gHop, cre0] <;> grind [gCas_diag hP 0 p, gCas_diag hH 0 a]
  have := h x y e
  --> this : gFlow σP σH M x y = 0
  simp only [gFlow_eq, both_def, vacant_eq, transpose_one, mul_one, one_mul, diagonal_transpose,
    Matrix.sub_apply, Matrix.add_apply, Matrix.smul_apply, mul_diagonal, diagonal_mul, smul_eq_mul] at this
  --> this : (gHop σP σH m n * M) x y + (M * (gHop σP σH m n)ᵀ) x y - 3⁻¹ * ((if x.1.val % 2 = 0 then 1 else 0) * M x y * if y.1.val % 2 = 0 then 1 else 0) = 0
  rw [mul_apply, mul_apply, Fintype.sum_eq_single x, Fintype.sum_eq_single y, transpose_apply] at this
  --> this : gHop σP σH m n x x * M x y + M x y * gHop σP σH m n y y - … = 0
  · have : gHop σP σH m n x x + gHop σP σH m n y y =
        3⁻¹ * (if x.1.val % 2 = 0 then 1 else 0) * if y.1.val % 2 = 0 then 1 else 0 :=
      mul_right_cancel₀ c (by linear_combination this)
    obtain ⟨⟨_, a⟩, _, b⟩ := And.intro (d x) (d y)
    --> left✝¹ : gHop σP σH m n x x ≤ 0;  a : x.1.val % 2 ≠ 0 → gHop σP σH m n x x < 0
    --> left✝ : gHop σP σH m n y y ≤ 0;  b : y.1.val % 2 ≠ 0 → gHop σP σH m n y y < 0
    split_ifs at this <;> first | linarith | linarith [a ‹_›] | linarith [b ‹_›]
  --> this : gHop σP σH m n x x * M x y + ∑ j, M x j * (gHop σP σH m n)ᵀ j y - … = 0
  --> ⊢ ∀ (x_1 : Side (m + 1) n), x_1 ≠ y → M x x_1 * (gHop σP σH m n)ᵀ x_1 y = 0
  · exact fun z hz => by have := k (x, z); have := @gHop_ne σP σH _ _ _ _ hz; simp at *; grind
  --> this : ∑ j, gHop σP σH m n x j * M j y + ∑ j, M x j * (gHop σP σH m n)ᵀ j y - … = 0
  --> ⊢ ∀ (x_1 : Side (m + 1) n), x_1 ≠ x → gHop σP σH m n x x_1 * M x_1 y = 0
  · exact fun z hz => by have := k (z, y); have := @gHop_ne σP σH _ _ _ _ hz; simp at *; grind

def flowMap (σP σH : ℕ → Site) (m n : ℕ) : Two (m + 1) n →ₗ[ℝ] Two (m + 1) n where
  toFun := gFlow σP σH
  map_add' _ _ := by mat_eq [gFlow_eq]
  map_smul' _ _ := by mat_eq [gFlow_eq]

theorem gFlow_bijective (hP : IsLeg σP N) (hH : IsLeg σH K) : Function.Bijective (@gFlow σP σH m n) := by
  have : Function.Injective (flowMap σP σH m n) := (injective_iff_map_eq_zero _).2 fun M h =>
    ext fun x y => gFlow_sector hP hH ⊤ (fun x y _ => congrFun₂ h x y) x y trivial
  exact ⟨this, LinearMap.injective_iff_surjective.1 this⟩

end

end SB.Gen

end

section -- SB.AutNorm


/-! The norms that the verifier can compute, and what it proves. -/

namespace SB
open Matrix

noncomputable section
variable {m n : ℕ}

/-- `w 0` is for `d` (mode 0) and `P`, and `w 1` for `H`. -/
def autWt (Z : ℕ) (w : ℕ → LegW) (x y : Side m n) : ℝ :=
  ∑ z ∈ .range Z, legAut Z (w 0) 0 x.1 y.1 z * legAut Z (w 1) 0 x.2 y.2 z

def autNorm (Z : ℕ) (w : ℕ → LegW) (M : Two m n) : ℝ := ∑ x, ∑ y, autWt Z w x y * M x y ^ 2

def Certified (σP σH : ℕ → Site) (m n Z : ℕ) (wp wd : ℕ → LegW) (κp κd s τ : ℝ) : Prop :=
  ∃ (M F : Two (m + 1) n) (τ₀ : ℝ), Spare M ∧ Spare F ∧ IsLevel M ∧
    s * (gCross σP σH M F - τ) + κp * autNorm Z wp (primalRes σP σH M) +
      κd * autNorm Z wd (dualRes σP σH F - single 0 0 τ₀) < 0

end

end SB

end

section -- SB.StabFar


/-! The dissipation that the far modes supply in the weighted norm: Hardy's inequality. -/

namespace SB.Stab
open Matrix Kronecker

noncomputable section
variable {k l n : ℕ} {θ : ℝ} {E ι κ : Type*} [AddCommGroup E] [Module ℝ E] [Fintype κ]

def any (p : Fk n) : Bool := p ≠ 0

abbrev Flag := Bool × Bool

def flag (f : Side k l) : Flag := (any f.1, any f.2)

def tilt (θ : ℝ) (e : Bool) : ℝ := if e then θ else 1

def damp (θ : ℝ) (e : Bool) : ℝ := if e then (θ - 1) / (θ + 1) else 0

theorem tilt_pos (h : 0 < θ) (e) : 0 < tilt θ e := by cases e <;> simp [tilt, h]

def act (A : Matrix ι κ ℝ) (x : κ → E) (i : ι) : E := ∑ j, A i j • x j

theorem cas_vac (p : Fk n) : cas n 0 p = 0 ∧ cas n p 0 = 0 ∧ psi n 0 p = 0 :=
  ⟨by simpa [vacOp] using congrFun₂ (vacOp_cas 0 n) 0 p,
    by simpa [vacOp] using congrFun₂ (cas_vacOp n 0) p 0,
    by simpa [vacOp] using congrFun₂ (vacOp_psi 0 n) 0 p⟩

section
variable {B : LinearMap.BilinForm ℝ E} (hθ : 1 ≤ θ) (hB : B.IsPosSemidef)
include hθ hB

theorem hardy (x : Fk n → E) :
    ∑ h : Fk n, (θ ^ h.len) ^ 2 * (2 * B (x h) (act (cas n)ᵀ x h) + damp θ (any h) * B (x h) (x h) +
      tilt θ (!any h) * B (act (psi n)ᵀ x h) (act (psi n)ᵀ x h)) ≤ 0 := by
  induction n with
  --> x : Fk 0 → E
  --> ⊢ ∑ h, (θ ^ h.len) ^ 2 * (2 * (B (x h)) (act (cas 0)ᵀ x h) + damp θ (any h) * (B (x h)) (x h) + (tilt θ !any h) * (B (act (psi 0)ᵀ x h)) (act (psi 0)ᵀ x h)) ≤ 0
  | zero => simp [act, cas, psi, damp, any]
  | succ n ih =>
    --> ih : ∀ (x : Fk n → E), ∑ h, (θ ^ h.len) ^ 2 * (2 * (B (x h)) (act (cas n)ᵀ x h) + damp θ (any h) * (B (x h)) (x h) + (tilt θ !any h) * (B (act (psi n)ᵀ x h)) (act (psi n)ᵀ x h)) ≤ 0
    --> x : Fk (n + 1) → E
    --> ⊢ ∑ h, (θ ^ h.len) ^ 2 * (2 * (B (x h)) (act (cas (n + 1))ᵀ x h) + damp θ (any h) * (B (x h)) (x h) + (tilt θ !any h) * (B (act (psi (n + 1))ᵀ x h)) (act (psi (n + 1))ᵀ x h)) ≤ 0
    refine le_trans ?_ (mul_nonpos_of_nonneg_of_nonpos (sq_nonneg θ)
      (add_nonpos (ih fun p => x p.o) (ih fun p => x p.i)))
    simp only [Fk.sum_succ, ← Finset.sum_add_distrib, Finset.mul_sum]
    refine Finset.sum_le_sum fun h _ => ?_
    --> h : Fk n;  x✝ : h ∈ Finset.univ  ⊢ (long)
    set u := act (psi n)ᵀ (fun p => x p.o) h with hu
    have e : act (cas _)ᵀ x h.o = act (cas n)ᵀ (fun p => x p.o) h ∧
        act (cas _)ᵀ x h.i = -u + (act (cas n)ᵀ (fun p => x p.i) h - (2⁻¹ : ℝ) • x h.i) ∧
        act (psi _)ᵀ x h.o = u + x h.i ∧ act (psi _)ᵀ x h.i = -act (psi n)ᵀ (fun p => x p.i) h := by
      simp [hu, act, Fk.sum_succ, cas, psi, one_apply, sub_smul]
    --> e : act (cas (n + 1))ᵀ x h.o = act (cas n)ᵀ (fun p => x p.o) h ∧ act (cas (n + 1))ᵀ x h.i = -u + (act (cas n)ᵀ (fun p => x p.i) h - 2⁻¹ • x h.i) ∧ act (psi (n + 1))ᵀ x h.o = u + x h.i ∧ act (psi (n + 1))ᵀ x h.i = -act (psi n)ᵀ (fun p => x p.i) h
    --> ⊢ (long)
    clear_value u
    have s := hB.eq u (x h.i)
    --> s : (B u) (x h.i) = (B (x h.i)) u  ⊢ (long)
    simp only [e]
    obtain rfl | h0 := eq_or_ne h 0
    --> x✝ : 0 ∈ Finset.univ;  hu : u = act (psi n)ᵀ (fun p => x p.o) 0
    --> e : act (cas (n + 1))ᵀ x (Fk.o 0) = act (cas n)ᵀ (fun p => x p.o) 0 ∧ act (cas (n + 1))ᵀ x (Fk.i 0) = -u + (act (cas n)ᵀ (fun p => x p.i) 0 - 2⁻¹ • x (Fk.i 0)) ∧ act (psi (n + 1))ᵀ x (Fk.o 0) = u + x (Fk.i 0) ∧ act (psi (n + 1))ᵀ x (Fk.i 0) = -act (psi n)ᵀ (fun p => x p.i) 0
    --> s : (B u) (x (Fk.i 0)) = (B (x (Fk.i 0))) u  ⊢ (long)
    · have h1 := hB.nonneg ((θ + 1) • u + x (.i 0))
      --> h1 : 0 ≤ (B ((θ + 1) • u + x (Fk.i 0))) ((θ + 1) • u + x (Fk.i 0))  ⊢ (long)
      have h2 := hB.nonneg (act (psi n)ᵀ (fun p => x p.i) 0)
      --> h2 : 0 ≤ (B (act (psi n)ᵀ (fun p => x p.i) 0)) (act (psi n)ᵀ (fun p => x p.i) 0)  ⊢ (long)
      refine sub_nonneg.1 ((add_nonneg (mul_nonneg (show 0 ≤ θ * ((θ - 1) / (θ + 1)) by bound) h1)
        (mul_nonneg (show 0 ≤ θ ^ 2 * (θ - 1) by bound) h2)).trans_eq ?_)
      simp [any, tilt, damp, s, show ∀ y : Fk n → E, act (cas n)ᵀ y 0 = 0 by simp [act, cas_vac]]
      field
    --> h0 : h ≠ 0  ⊢ (long)
    · apply le_of_eq
      simp [any, tilt, damp, s, h0]
      ring

theorem hardy_dual (x u : Fk n → E) :
    ∑ p : Fk n, (2 * B (x p) (act (cas n) x p + act (psi n) u p) + damp θ (any p) * B (x p) (x p) -
      B (u p) (u p) / tilt θ (!any p)) / (θ ^ p.len) ^ 2 ≤ 0 := by
  obtain ⟨y, rfl⟩ : ∃ y : Fk n → E, x = fun p => (θ ^ p.len) ^ 2 • y p :=
    ⟨fun p => ((θ ^ p.len) ^ 2)⁻¹ • x p, funext fun p => (smul_inv_smul₀ (by positivity) _).symm⟩
  --> ⊢ ∑ p, (2 * (B ((fun p => (θ ^ p.len) ^ 2 • y p) p)) (act (cas n) (fun p => (θ ^ p.len) ^ 2 • y p) p + act (psi n) u p) + damp θ (any p) * (B ((fun p => (θ ^ p.len) ^ 2 • y p) p)) ((fun p => (θ ^ p.len) ^ 2 • y p) p) - (B (u p)) (u p) / tilt θ !any p) / (θ ^ p.len) ^ 2 ≤ 0
  have e (A : Mat n n) (v : Fk n → E) : ∑ p, (B (y p) (act A v p) - B (v p) (act Aᵀ y p)) = 0 := by
    simpa [act, sub_eq_zero, hB.eq (v _)] using Finset.sum_comm
  have := add_nonpos (hardy hθ hB y) (mul_nonpos_of_nonneg_of_nonpos zero_le_two
    (add_nonpos (e (cas n) fun p => (θ ^ p.len) ^ 2 • y p).le (e (psi n) u).le))
  --> this : ∑ h, (θ ^ h.len) ^ 2 * (2 * (B (y h)) (act (cas n)ᵀ y h) + damp θ (any h) * (B (y h)) (y h) + (tilt θ !any h) * (B (act (psi n)ᵀ y h)) (act (psi n)ᵀ y h)) + 2 * (∑ p, ((B (y p)) (act (cas n) (fun p => (θ ^ p.len) ^ 2 • y p) p) - (B ((θ ^ p.len) ^ 2 • y p)) (act (cas n)ᵀ y p)) + ∑ p, ((B (y p)) (act (psi n) u p) - (B (u p)) (act (psi n)ᵀ y p))) ≤ 0
  simp only [← Finset.sum_add_distrib, Finset.mul_sum] at this
  --> this : ∑ x, ((θ ^ x.len) ^ 2 * (2 * (B (y x)) (act (cas n)ᵀ y x) + damp θ (any x) * (B (y x)) (y x) + (tilt θ !any x) * (B (act (psi n)ᵀ y x)) (act (psi n)ᵀ y x)) + 2 * ((B (y x)) (act (cas n) (fun p => (θ ^ p.len) ^ 2 • y p) x) - (B ((θ ^ x.len) ^ 2 • y x)) (act (cas n)ᵀ y x) + ((B (y x)) (act (psi n) u x) - (B (u x)) (act (psi n)ᵀ y x)))) ≤ 0
  refine le_trans (Finset.sum_le_sum fun p _ => ?_) this
  --> p : Fk n;  x✝ : p ∈ Finset.univ
  --> ⊢ … ≤ (θ ^ p.len) ^ 2 * (2 * (B (y p)) (act (cas n)ᵀ y p) + damp θ (any p) * (B (y p)) (y p) + (tilt θ !any p) * (B (act (psi n)ᵀ y p)) (act (psi n)ᵀ y p)) + 2 * ((B (y p)) (act (cas n) (fun p => (θ ^ p.len) ^ 2 • y p) p) - (B ((θ ^ p.len) ^ 2 • y p)) (act (cas n)ᵀ y p) + ((B (y p)) (act (psi n) u p) - (B (u p)) (act (psi n)ᵀ y p)))
  have := tilt_pos (θ := θ) (by linarith) (!any p)
  --> this : 0 < tilt θ !any p
  have := div_nonneg (hB.nonneg ((tilt θ (!any p) * (θ ^ p.len) ^ 2) • act (psi n)ᵀ y p - u p))
    (show 0 ≤ tilt θ (!any p) * (θ ^ p.len) ^ 2 by positivity)
  --> this : 0 ≤ (B (((tilt θ !any p) * (θ ^ p.len) ^ 2) • act (psi n)ᵀ y p - u p)) (((tilt θ !any p) * (θ ^ p.len) ^ 2) • act (psi n)ᵀ y p - u p) / ((tilt θ !any p) * (θ ^ p.len) ^ 2)
  refine sub_nonneg.1 (this.trans_eq ?_)
  simp [hB.eq (act _ _ _) (u p)]
  field

end

def farHop (k l : ℕ) : Two k l := cas k ⊗ₖ 1 + 1 ⊗ₖ (cas l)ᵀ
def farP (k l : ℕ) : Two k l := psi k ⊗ₖ 1
def farH (k l : ℕ) : Two k l := 1 ⊗ₖ (psi l)ᵀ

def farGain (θ : ℝ) (B : Flag → LinearMap.BilinForm ℝ E) (x u : Side k l → E) (f : Side k l) : ℝ :=
  2 * B (flag f) (x f) (act (farHop k l) x f + act (farP k l) u f) +
    (damp θ (any f.1) + damp θ (any f.2)) * B (flag f) (x f) (x f) +
    tilt θ (!any f.2) * B (any f.1, true) (act (farH k l) x f) (act (farH k l) x f) -
    B (true, any f.2) (u f) (u f) / tilt θ (!any f.1)

theorem sum_farGain (hθ : 1 ≤ θ) {B : Flag → LinearMap.BilinForm ℝ E} (hB : ∀ F, (B F).IsPosSemidef)
    (x u : Side k l → E) : ∑ f, sideWt θ f ^ 2 * farGain θ B x u f ≤ 0 := by
  have h1 := Fintype.sum_nonpos fun p : Fk k => div_nonpos_of_nonpos_of_nonneg
    (hardy hθ (hB (any p, true)) fun h => x (p, h)) (sq_nonneg (θ ^ p.len))
  --> h1 : ∑ i, (∑ h, (θ ^ h.len) ^ 2 * (2 * ((B (any i, true)) (x (i, h))) (act (cas l)ᵀ (fun h => x (i, h)) h) + damp θ (any h) * ((B (any i, true)) (x (i, h))) (x (i, h)) + (tilt θ !any h) * ((B (any i, true)) (act (psi l)ᵀ (fun h => x (i, h)) h)) (act (psi l)ᵀ (fun h => x (i, h)) h))) / (θ ^ i.len) ^ 2 ≤ 0
  have h2 := Fintype.sum_nonpos fun h : Fk l => mul_nonpos_of_nonneg_of_nonpos (sq_nonneg (θ ^ h.len))
    (hardy_dual hθ (hB (true, any h)) (fun p => x (p, h)) fun p => u (p, h))
  --> h2 : ∑ i, (θ ^ i.len) ^ 2 * ∑ p, (2 * ((B (true, any i)) (x (p, i))) (act (cas k) (fun p => x (p, i)) p + act (psi k) (fun p => u (p, i)) p) + damp θ (any p) * ((B (true, any i)) (x (p, i))) (x (p, i)) - ((B (true, any i)) (u (p, i))) (u (p, i)) / tilt θ !any p) / (θ ^ p.len) ^ 2 ≤ 0
  simp only [Finset.mul_sum, Finset.sum_div] at h1 h2
  --> h1 : ∑ x_1, ∑ i, (θ ^ i.len) ^ 2 * (2 * ((B (any x_1, true)) (x (x_1, i))) (act (cas l)ᵀ (fun h => x (x_1, h)) i) + damp θ (any i) * ((B (any x_1, true)) (x (x_1, i))) (x (x_1, i)) + (tilt θ !any i) * ((B (any x_1, true)) (act (psi l)ᵀ (fun h => x (x_1, h)) i)) (act (psi l)ᵀ (fun h => x (x_1, h)) i)) / (θ ^ x_1.len) ^ 2 ≤ 0
  --> h2 : ∑ x_1, ∑ i, (θ ^ x_1.len) ^ 2 * ((2 * ((B (true, any x_1)) (x (i, x_1))) (act (cas k) (fun p => x (p, x_1)) i + act (psi k) (fun p => u (p, x_1)) i) + damp θ (any i) * ((B (true, any x_1)) (x (i, x_1))) (x (i, x_1)) - ((B (true, any x_1)) (u (i, x_1))) (u (i, x_1)) / tilt θ !any i) / (θ ^ i.len) ^ 2) ≤ 0
  rw [Finset.sum_comm] at h2
  --> h2 : ∑ y, ∑ x_1, (θ ^ x_1.len) ^ 2 * ((2 * ((B (true, any x_1)) (x (y, x_1))) (act (cas k) (fun p => x (p, x_1)) y + act (psi k) (fun p => u (p, x_1)) y) + damp θ (any y) * ((B (true, any x_1)) (x (y, x_1))) (x (y, x_1)) - ((B (true, any x_1)) (u (y, x_1))) (u (y, x_1)) / tilt θ !any y) / (θ ^ y.len) ^ 2) ≤ 0
  refine Eq.trans_le ?_ (add_nonpos h1 h2)
  simp only [← Finset.sum_add_distrib, Fintype.sum_prod_type]
  congr! 2 with p _ h
  --> p : Fk k;  a✝¹ : p ∈ Finset.univ;  h : Fk l;  a✝ : h ∈ Finset.univ  ⊢ (long)
  have e : act (farHop k l) x (p, h) + act (farP k l) u (p, h) = act (cas l)ᵀ (fun h => x (p, h)) h +
      (act (cas k) (fun p => x (p, h)) p + act (psi k) (fun p => u (p, h)) p) ∧
      act (farH k l) x (p, h) = act (psi l)ᵀ (fun h => x (p, h)) h := by
    simp [act, farHop, farP, farH, Fintype.sum_prod_type, one_apply, add_smul, Finset.sum_add_distrib]
    --> ⊢ ∑ x_1, cas k p x_1 • x (x_1, h) + ∑ x_1, cas l x_1 h • x (p, x_1) + ∑ x, psi k p x • u (x, h) = ∑ j, cas l j h • x (p, j) + (∑ x_1, cas k p x_1 • x (x_1, h) + ∑ x, psi k p x • u (x, h))
    abel
  have e1 (v y) : B (any p, any h) v (act (cas l)ᵀ y h) = B (any p, true) v (act (cas l)ᵀ y h) := by
    by_cases c : h = 0 <;> simp [c, any, act, cas_vac]
  have e2 (v y z) : B (any p, any h) v (act (cas k) y p + act (psi k) z p) =
      B (true, any h) v (act (cas k) y p + act (psi k) z p) := by
    by_cases c : p = 0 <;> simp [c, any, act, cas_vac]
  simp only [farGain, e, sideWt, flag]
  rw [map_add, e1, e2]
  cases any p <;> cases any h <;> simp only [damp, Bool.false_eq_true, ↓reduceIte] <;> ring

end

end SB.Stab

end

section -- SB.StabSlice


/-! Splitting the modes into a window next to the bond and the far modes. Stability follows from one
inequality `Local` about the window. -/

namespace SB.Stab
open Matrix Kronecker

noncomputable section
variable {a b a' b' c d k l m n m' n' : ℕ} {θ C : ℝ}

section
variable (e : m = k + a) (p q : Fk k) (s t : Fk a)
include e

theorem cat_eq_zero : (cat p s : Fk m) = 0 ↔ p = 0 ∧ s = 0 := by rw [← cat_inj e, cat_zero]

theorem val_cat : (cat p s : Fk m).val = s.val + 2 ^ a * p.val := by
  subst e; induction s <;> simp [*] <;> ring

theorem pop_cat : (cat p s : Fk m).pop = s.pop + p.pop := by
  subst e; induction s <;> simp [*]; /-> p✝ : Fk n✝;  p_ih✝ : (cat p p✝).pop = p✝.pop + p.pop  ⊢ p✝.pop + p.pop + 1 = p✝.pop + 1 + p.pop -/ ring

theorem len_cat : (cat p s : Fk m).len = if p = 0 then s.len else p.len + a := by
  subst e; induction s <;> simp [cat_eq_zero, *] <;> grind [Fk.len_zero]

theorem psi_cat :
    psi m (cat p s) (cat q t) = (1 : Mat k k) p q * psi a s t + psi k p q * par a s t := by
  subst e; induction s <;> cases t <;> simp [psi, par, one_cat, *]; /-> p✝¹ : Fk n✝;  p_ih✝ : ∀ (t : Fk n✝), psi (k + n✝) (cat p p✝¹) (cat q t) = 1 p q * psi n✝ p✝¹ t + psi k p q * par n✝ p✝¹ t;  p✝ : Fk n✝  ⊢ -(psi k p q * par n✝ p✝¹ p✝) + -(1 p q * psi n✝ p✝¹ p✝) = -(1 p q * psi n✝ p✝¹ p✝) + -(psi k p q * par n✝ p✝¹ p✝) -/ ring

theorem cas_cat : cas m (cat p s) (cat q t) =
    (1 : Mat k k) p q * cas a s t + cas k p q * (1 : Mat a a) s t + psi k p q * port a s t := by
  subst e; /-> ⊢ cas (k + a) (cat p s) (cat q t) = 1 p q * cas a s t + cas k p q * 1 s t + psi k p q * port a s t -/ induction s <;> cases t <;> simp [cas, port, psi_cat, one_cat, one_blk, *] <;> ring

theorem sum_cat (F : Fk m → ℝ) : ∑ x, F x = ∑ p : Fk k, ∑ s : Fk a, F (cat p s) := by
  subst e
  --> F : Fk (k + a) → ℝ
  induction a with
  --> F : Fk (k + 0) → ℝ
  | zero => simp [-Finset.sum_const]
  --> ih : ∀ (F : Fk (k + a) → ℝ), ∑ x, F x = ∑ p, ∑ s, F (cat p s);  F : Fk (k + (a + 1)) → ℝ
  | succ a ih => exact (Fk.sum_succ F).trans (by simp [Fk.sum_succ, ih, Finset.sum_add_distrib])

end

theorem sum_join (e : m = k + a) (e' : n = l + b) (F : Side m n → ℝ) :
    ∑ x, F x = ∑ f : Side k l, ∑ s : Side a b, F (join f s) := by
  simp only [Fintype.sum_prod_type, sum_cat e, sum_cat e']
  --> ⊢ ∑ p, ∑ s, ∑ p_1, ∑ s_1, F (cat p s, cat p_1 s_1) = ∑ x, ∑ y, ∑ x_1, ∑ y_1, F (join (x, y) (x_1, y_1))
  exact Finset.sum_congr rfl fun _ _ => Finset.sum_comm

theorem slice_transpose (f g : Side k l) (M : Matrix (Side m n) (Side m' n') ℝ) :
    slice f g Mᵀ = (slice g f M : Matrix (Side a b) (Side a' b') ℝ)ᵀ := rfl

theorem slice_mul (c d : ℕ) (f g : Side k l) (M : Matrix (Side m n) (Side (k + c) (l + d)) ℝ)
    (N : Matrix _ (Side m' n') ℝ) : (slice f g (M * N) : Matrix (Side a b) (Side a' b') ℝ) =
      ∑ h, slice f h M * (slice h g N : Matrix (Side c d) _ ℝ) := by
  ext; simp only [slice_apply, mul_apply, Matrix.sum_apply]; /-> i✝ : Side a b;  j✝ : Side a' b'  ⊢ ∑ j, M (join f i✝) j * N j (join g j✝) = ∑ c_1, ∑ j, M (join f i✝) (join c_1 j) * N (join c_1 j) (join g j✝) -/ exact sum_join rfl rfl _

theorem slice_conj {T : Matrix (Side m n) (Side (k + c) (l + d)) ℝ} {S : Matrix (Side a b) (Side c d) ℝ}
    (h : ∀ f g, slice f g T = (1 : Two k l) f g • S) (f g : Side k l) (M : Two _ _) :
    slice f g (T * M * Tᵀ) = S * slice f g M * Sᵀ := by
  simp only [slice_mul c d, slice_transpose, h, transpose_smul, Matrix.smul_mul, Matrix.mul_smul]
  --> ⊢ ∑ x, 1 g x • ((∑ x_1, 1 f x_1 • (S * (slice x_1 x) M)) * Sᵀ) = S * (slice f g) M * Sᵀ
  simp [one_apply]

/-- How the window feeds the far `P` modes. -/
def portP (a b : ℕ) : Two a b := port a ⊗ₖ 1

/-- How the far `H` modes feed the window. -/
def portH (a b : ℕ) : Two a b := 1 ⊗ₖ (port b)ᵀ + (cre0 a)ᵀ ⊗ₖ (par b)ᵀ

section
variable (f g : Side k l)

theorem slice_sideHop : slice f g (sideHop (k + a + 1) (l + b + 1)) =
    (1 : Two k l) f g • sideHop (a + 1) (b + 1) + farHop k l f g • 1 + farP k l f g • portP _ _ +
      farH k l f g • portH _ _ := by
  have h (p q : Fk k) (s t) : cre0 (k + a + 1) (cat p s) (cat q t) =
      (1 : Mat k k) p q * cre0 (a + 1) s t := by
    cases s <;> cases t <;> simp [cre0, one_cat]
  ext s t
  --> s t : Side (a + 1) (b + 1)  ⊢ (slice f g) (sideHop (k + a + 1) (l + b + 1)) s t = (… + …) s t
  simp only [slice_apply, sideHop, join, farHop, farP, farH, portP, portH, ← one_kronecker_one,
    Matrix.add_apply, Matrix.smul_apply, kroneckerMap_apply, transpose_apply, smul_eq_mul, h,
    cas_cat (add_assoc ..), psi_cat (add_assoc ..), one_cat (add_assoc ..), isSymm_one.apply f.1 g.1,
    isSymm_one.apply f.2 g.2, isSymm_one.apply s.2 t.2]
  ring

theorem slice_sideOut :
    slice f g (sideOut (k + a) (l + b + 1)) = (1 : Two k l) f g • sideOut a (b + 1) := by
  rw [← one_kronecker_one]
  --> ⊢ (slice f g) (sideOut (k + a) (l + b + 1)) = kroneckerMap (fun x1 x2 => x1 * x2) 1 1 f g • sideOut a (b + 1)
  ext s ⟨_ | _, t⟩ <;>
    simp [-kroneckerMap_one_one, slice_apply, sideOut, join, take0, one_cat, one_cat (add_assoc ..)]
  --> s : Side a (b + 1);  t : Fk (b + 1);  p✝ : Fk a
  --> ⊢ 1 f.1 g.1 * 1 s.1 p✝ * (1 f.2 g.2 * 1 s.2 t) = 1 f.1 g.1 * 1 f.2 g.2 * (1 s.1 p✝ * 1 s.2 (p✝.o, t).2)
  ring

theorem slice_sideInj : slice f g (sideInj (k + a) (l + b)) = (1 : Two k l) f g • sideInj a b := by
  rw [← one_kronecker_one]
  --> ⊢ (slice f g) (sideInj (k + a) (l + b)) = kroneckerMap (fun x1 x2 => x1 * x2) 1 1 f g • sideInj a b
  ext ⟨_ | _, _ | _⟩ ⟨_ | _, t⟩ <;>
    simp [-kroneckerMap_one_one, slice_apply, sideInj, join, take0, take1, one_cat] <;> ring

theorem slice_twoOut (M : Two (k + a + 1) (l + b + 1)) :
    slice f g (twoOut M) = (twoOut (slice f g M) : Two a (b + 1)) :=
  slice_conj slice_sideOut f g M

theorem slice_twoStep (Y : Two (k + a + 1) (l + b)) (M) :
    (slice f g (twoStep Y M) : Two (a + 1) (b + 1)) = twoStep (slice f g Y) (slice f g M) +
      portH _ _ * act (farH k l) (slice · g M) f + act (farH k l) (slice f · M) g * (portH _ _)ᵀ +
      (act (farHop k l) (slice · g M) f + act (farP k l) (portP _ _ * slice · g M) f) +
      (act (farHop k l) (slice f · M) g + act (farP k l) (slice f · M * (portP _ _)ᵀ) g) := by
  have h := slice_conj (c := a) (d := b + 1) (T := (sideOut (k + a) (l + b + 1))ᵀ) (S := (sideOut a _)ᵀ)
    (fun f g => by simp [slice_transpose, slice_sideOut, isSymm_one.apply f g]) f g (twoOut M)
  --> h : (slice f g) ((sideOut (k + a) (l + b + 1))ᵀ * twoOut M * (sideOut (k + a) (l + b + 1))ᵀᵀ) = (sideOut a (b + 1))ᵀ * (slice f g) (twoOut M) * (sideOut a (b + 1))ᵀᵀ
  simp only [transpose_transpose, slice_twoOut] at h
  --> h : (slice f g) (… * sideOut (k + a) (l + b + 1)) = (sideOut a (b + 1))ᵀ * twoOut ((slice f g) M) * sideOut a (b + 1)
  simp only [twoStep, map_add, map_smul, map_sub, h, slice_conj slice_sideInj]
  mat_simp [slice_mul (a + 1) (b + 1), slice_transpose, slice_sideHop, act, Finset.sum_add_distrib,
    Matrix.mul_sum, Matrix.sum_mul]
  mat_eq [one_apply]

end

/-! ### Summing a function of the window over the far patterns -/

/-- The weight of `s`, relative to that of a far pattern behind it that has the flag `F`. -/
def nearWt (θ : ℝ) (F : Flag) (s : Side a b) : ℝ :=
  θ ^ (if F.2 then b else s.2.len) / θ ^ (if F.1 then a else s.1.len)

def up (F : Flag) (s : Side a b) : Flag := (F.1 || any s.1, F.2 || any s.2)

def nearNorm (θ : ℝ) (F G : Flag) (x : Two a b) : ℝ :=
  ∑ s, ∑ t, (nearWt θ F s * nearWt θ G t * x s t) ^ 2

def lift (θ : ℝ) (k l : ℕ) (q : Flag → Flag → Two a b → ℝ) (F G : Flag) (M : Two m n) : ℝ :=
  ∑ f : Side k l, ∑ g, (nearWt θ F f * nearWt θ G g) ^ 2 * q (up F f) (up G g) (slice f g M)

theorem lift_bot (q : Flag → Flag → Two a b → ℝ) (M : Two m n) : lift θ k l q ⊥ ⊥ M =
    ∑ f : Side k l, ∑ g, (sideWt θ f * sideWt θ g) ^ 2 * q (flag f) (flag g) (slice f g M) := rfl

section
variable (e : m = k + a) (e' : n = l + b)
include e e'

theorem nearWt_join (F) (f : Side k l) (s : Side a b) :
    nearWt θ F (join f s : Side m n) = nearWt θ F f * nearWt θ (up F f) s := by
  simp only [nearWt, join, len_cat e, len_cat e', div_mul_div_comm, ← pow_add, up, any]
  --> ⊢ ((θ ^ if F.2 = true then n else if f.2 = 0 then s.2.len else f.2.len + b) / θ ^ if F.1 = true then m else if f.1 = 0 then s.1.len else f.1.len + a) = θ ^ ((if F.2 = true then l else f.2.len) + if (F.2 || decide (f.2 ≠ 0)) = true then b else s.2.len) / θ ^ ((if F.1 = true then k else f.1.len) + if (F.1 || decide (f.1 ≠ 0)) = true then a else s.1.len)
  congr 2 <;> grind [Fk.len_zero]

theorem sum_join₂ (F : Side m n → Side m n → ℝ) : ∑ x, ∑ y, F x y =
    ∑ f : Side k l, ∑ g : Side k l, ∑ s : Side a b, ∑ t : Side a b, F (join f s) (join g t) := by
  simp only [sum_join e e']
  --> ⊢ ∑ f, ∑ s, ∑ f_1, ∑ s_1, F (join f s) (join f_1 s_1) = ∑ f, ∑ g, ∑ s, ∑ t, F (join f s) (join g t)
  exact Finset.sum_congr rfl fun _ _ => Finset.sum_comm

theorem twoNorm_eq (M : Two m n) : twoNorm θ M = lift θ k l (@nearNorm a b θ) ⊥ ⊥ M := by
  change nearNorm θ ⊥ ⊥ M = _
  --> ⊢ nearNorm θ ⊥ ⊥ M = lift θ k l (nearNorm θ) ⊥ ⊥ M
  simp only [nearNorm, sum_join₂ e e', lift, nearWt_join e e', Finset.mul_sum, slice_apply]
  --> ⊢ ∑ x, ∑ x_1, ∑ x_2, ∑ x_3, (nearWt θ ⊥ x * nearWt θ (up ⊥ x) x_2 * (nearWt θ ⊥ x_1 * nearWt θ (up ⊥ x_1) x_3) * M (join x x_2) (join x_1 x_3)) ^ 2 = ∑ x, ∑ g, ∑ x_1, ∑ i, (nearWt θ ⊥ x * nearWt θ ⊥ g) ^ 2 * (nearWt θ (up ⊥ x) x_1 * nearWt θ (up ⊥ g) i * M (join x x_1) (join g i)) ^ 2
  congr! 4
  --> x✝³ : Side k l;  a✝³ : x✝³ ∈ Finset.univ;  x✝² : Side k l;  a✝² : x✝² ∈ Finset.univ;  x✝¹ : Side a b
  --> a✝¹ : x✝¹ ∈ Finset.univ;  x✝ : Side a b;  a✝ : x✝ ∈ Finset.univ
  --> ⊢ (nearWt θ ⊥ x✝³ * nearWt θ (up ⊥ x✝³) x✝¹ * (nearWt θ ⊥ x✝² * nearWt θ (up ⊥ x✝²) x✝) * M (join x✝³ x✝¹) (join x✝² x✝)) ^ 2 = (nearWt θ ⊥ x✝³ * nearWt θ ⊥ x✝²) ^ 2 * (nearWt θ (up ⊥ x✝³) x✝¹ * nearWt θ (up ⊥ x✝²) x✝ * M (join x✝³ x✝¹) (join x✝² x✝)) ^ 2
  ring

theorem lift_lift (ha : a' = a + c) (hb : b' = b + d) (q : Flag → Flag → Two c d → ℝ) (F G)
    (M : Two m' n') : lift θ m n q F G M = lift θ k l (@lift c d a' b' θ a b q) F G M := by
  have h (f : Side k l) (s : Side a b) (t : Side c d) :
      (join (join f s : Side m n) t : Side m' n') = join f (join s t : Side a' b') := by
    refine congrArg₂ Prod.mk (congrArg (bits _) ?_) (congrArg (bits _) ?_) <;> subst_vars <;>
      simp only [join, val_cat] <;> ring
  simp only [sum_join₂ e e', lift, nearWt_join e e', Finset.mul_sum, ← mul_assoc]
  --> ⊢ ∑ x, ∑ x_1, ∑ x_2, ∑ x_3, (nearWt θ F x * nearWt θ (up F x) x_2 * nearWt θ G x_1 * nearWt θ (up G x_1) x_3) ^ 2 * q (up F (join x x_2)) (up G (join x_1 x_3)) ((slice (join x x_2) (join x_1 x_3)) M) = ∑ x, ∑ g, ∑ x_1, ∑ x_2, (nearWt θ F x * nearWt θ G g) ^ 2 * (nearWt θ (up F x) x_1 * nearWt θ (up G g) x_2) ^ 2 * q (up (up F x) x_1) (up (up G g) x_2) ((slice x_1 x_2) ((slice x g) M))
  have u (F) (f : Side k l) (s : Side a b) : up F (join f s : Side m n) = up (up F f) s := by
    simp [up, any, join, cat_eq_zero e, cat_eq_zero e', Bool.or_assoc]
  simp only [u]
  --> ⊢ ∑ x, ∑ x_1, ∑ x_2, ∑ x_3, … * q (up (up F x) x_2) (up (up G x_1) x_3) … = …
  congr! 5
  --> x✝³ : Side k l;  a✝³ : x✝³ ∈ Finset.univ;  x✝² : Side k l;  a✝² : x✝² ∈ Finset.univ;  x✝¹ : Side a b
  --> a✝¹ : x✝¹ ∈ Finset.univ;  x✝ : Side a b;  a✝ : x✝ ∈ Finset.univ
  --> ⊢ (nearWt θ F x✝³ * nearWt θ (up F x✝³) x✝¹ * nearWt θ G x✝² * nearWt θ (up G x✝²) x✝) ^ 2 = (nearWt θ F x✝³ * nearWt θ G x✝²) ^ 2 * (nearWt θ (up F x✝³) x✝¹ * nearWt θ (up G x✝²) x✝) ^ 2
  · ring
  --> x✝³ : Side k l;  a✝³ : x✝³ ∈ Finset.univ;  x✝² : Side k l;  a✝² : x✝² ∈ Finset.univ;  x✝¹ : Side a b
  --> a✝¹ : x✝¹ ∈ Finset.univ;  x✝ : Side a b;  a✝ : x✝ ∈ Finset.univ
  --> ⊢ q (up (up F x✝³) x✝¹) (up (up G x✝²) x✝) ((slice (join x✝³ x✝¹) (join x✝² x✝)) M) = q (up (up F x✝³) x✝¹) (up (up G x✝²) x✝) ((slice x✝¹ x✝) ((slice x✝³ x✝²) M))
  congr 1; ext; /-> i✝ j✝ : Side c d  ⊢ (slice (join x✝³ x✝¹) (join x✝² x✝)) M i✝ j✝ = (slice x✝¹ x✝) ((slice x✝³ x✝²) M) i✝ j✝ -/ simp only [slice_apply, h]

end

theorem le_nearNorm (hθ : 0 < θ) (Z : LinearMap.BilinForm ℝ (Two a b)) (F G : Flag) :
    ∀ᶠ c in Filter.atTop, ∀ y, Z y y ≤ c * nearNorm θ F G y := by
  let w (i : Side a b × Side a b) := nearWt θ F i.1 * nearWt θ G i.2
  have hw (i) : 0 < w i := by simp only [w, nearWt]; /-> ⊢ 0 < ((θ ^ if F.2 = true then b else i.1.2.len) / θ ^ if F.1 = true then a else i.1.1.len) * ((θ ^ if G.2 = true then b else i.2.2.len) / θ ^ if G.1 = true then a else i.2.1.len) -/ positivity
  let z (i j) := Z (single j.1 j.2 1) (single i.1 i.2 1) / w i / w j
  filter_upwards [Filter.eventually_ge_atTop (∑ i, ∑ j, |z i j|)] with c hc y
  --> c : ℝ;  hc : ∑ i, ∑ j, |z i j| ≤ c;  y : Two a b
  have h (i) : (w i * y i.1 i.2) ^ 2 ≤ nearNorm θ F G y := by
    rw [nearNorm, ← Fintype.sum_prod_type']
    --> ⊢ (w i * y i.1 i.2) ^ 2 ≤ ∑ x, (nearWt θ F x.1 * nearWt θ G x.2 * y x.1 x.2) ^ 2
    exact Finset.single_le_sum (fun i _ => sq_nonneg (w i * y i.1 i.2)) (Finset.mem_univ i)
  have e : y = ∑ i : _ × _, y i.1 i.2 • single i.1 i.2 1 := by
    rw [Fintype.sum_prod_type]; /-> ⊢ y = ∑ x, ∑ y_1, y (x, y_1).1 (x, y_1).2 • single (x, y_1).1 (x, y_1).2 1 -/ simpa using matrix_eq_sum_single y
  --> e : y = ∑ i, y i.1 i.2 • single i.1 i.2 1
  refine le_trans ?_ (mul_le_mul_of_nonneg_right hc ((sq_nonneg _).trans (h 0)))
  --> ⊢ (Z y) y ≤ (∑ i, ∑ j, |z i j|) * nearNorm θ F G y
  conv_lhs => rw [e]
  --> ⊢ (Z (∑ i, y i.1 i.2 • single i.1 i.2 1)) (∑ i, y i.1 i.2 • single i.1 i.2 1) ≤ …
  simp only [map_sum, map_smul, LinearMap.sum_apply, LinearMap.smul_apply, Finset.sum_mul, Finset.smul_sum]
  --> ⊢ ∑ x, ∑ x_1, y x.1 x.2 • y x_1.1 x_1.2 • (Z (single x_1.1 x_1.2 1)) (single x.1 x.2 1) ≤ ∑ x, ∑ i, |z x i| * nearNorm θ F G y
  gcongr ∑ i, ∑ j, ?_ with i _ j
  --> i : Side a b × Side a b;  a✝¹ : i ∈ Finset.univ;  j : Side a b × Side a b;  a✝ : j ∈ Finset.univ
  --> ⊢ y i.1 i.2 • y j.1 j.2 • (Z (single j.1 j.2 1)) (single i.1 i.2 1) ≤ |z i j| * nearNorm θ F G y
  calc _ = z i j * (w i * y i.1 i.2 * (w j * y j.1 j.2)) := by
        simp [z]; /-> ⊢ y i.1 i.2 * (y j.1 j.2 * …) = (Z (single j.1 j.2 1)) (single i.1 i.2 1) / w i / w j * … -/ field_simp [(hw i).ne', (hw j).ne']
    _ ≤ _ := (le_abs_self _).trans <| by
      --> ⊢ |z i j * (w i * y i.1 i.2 * (w j * y j.1 j.2))| ≤ |z i j| * nearNorm θ F G y
      rw [abs_mul]; gcongr
      --> ⊢ |w i * y i.1 i.2 * (w j * y j.1 j.2)| ≤ nearNorm θ F G y
      have := two_mul_le_add_sq |w i * y i.1 i.2| |w j * y j.1 j.2|
      --> this : 2 * |w i * y i.1 i.2| * |w j * y j.1 j.2| ≤ |w i * y i.1 i.2| ^ 2 + |w j * y j.1 j.2| ^ 2
      rw [sq_abs, sq_abs, mul_assoc, ← abs_mul] at this
      --> this : 2 * |w i * y i.1 i.2 * (w j * y j.1 j.2)| ≤ (w i * y i.1 i.2) ^ 2 + (w j * y j.1 j.2) ^ 2
      linarith [h i, h j]

/-- The inequality about the window. `B` is the multiplier of the equation, `Z` the Lyapunov
function, `x` the state, `r` the residual, `ζ` the level before, and `ξ`, `ξ'` the input from far. -/
def Local (θ C : ℝ) (B : Flag → Flag → LinearMap.BilinForm ℝ (Two (a + 1) (b + 1)))
    (Z : Flag → Flag → Two a b → ℝ) (F G : Flag) (x : Two (a + 1) (b + 1)) : Prop :=
  ∀ ξ ξ' r ζ, 2 * B F G x (twoStep ζ x + portH _ _ * ξ + ξ' * (portH _ _)ᵀ - r) -
      (damp θ F.1 + damp θ F.2 + damp θ G.1 + damp θ G.2) * B F G x x +
      B (true, F.2) G (portP _ _ * x) (portP _ _ * x) / tilt θ (!F.1) +
      B F (true, G.2) (x * (portP _ _)ᵀ) (x * (portP _ _)ᵀ) / tilt θ (!G.1) +
      lift θ 0 1 Z F G (twoOut x) + nearNorm θ F G x / C ≤
    tilt θ (!F.2) * B (F.1, true) G ξ ξ + tilt θ (!G.2) * B F (G.1, true) ξ' ξ' +
      lift θ 1 0 Z F G ζ + C * nearNorm θ F G r

theorem stable_of_local (hθ : 1 ≤ θ) {B : Flag → Flag → LinearMap.BilinForm ℝ (Two (a + 1) (b + 1))}
    {Z : Flag → Flag → LinearMap.BilinForm ℝ (Two a b)} (hB : ∀ F G, (B F G).IsPosSemidef)
    (hZ : ∀ F G y, 0 ≤ Z F G y y)
    (h : ∀ {k l} (f g : Side k l) (x : Two _ _), (f = 0 → g = 0 → x 0 0 = 0) →
      (∀ s t, x s t ≠ 0 → s.1.pop + f.1.pop = s.2.pop + f.2.pop ∧ t.1.pop + g.1.pop = t.2.pop + g.2.pop) →
      Local θ C B (fun F G y => Z F G y y) (flag f) (flag g) x) : Stable θ C := by
  obtain ⟨c, hc⟩ := (Filter.eventually_all.2 fun F => Filter.eventually_all.2 fun G =>
    le_nearNorm (one_pos.trans_le hθ) (Z F G) F G).exists
  --> c : ℝ;  hc : ∀ (i i_1 : Flag) (y : Two a b), ((Z i i_1) y) y ≤ c * nearNorm θ i i_1 y
  refine ⟨a + b, c, fun m n => lift θ (m - a) (n - b) (fun F G y => Z F G y y) ⊥ ⊥, fun m n hm hn => ?_⟩
  --> m n : ℕ;  hm : a + b ≤ m;  hn : a + b ≤ n  ⊢ (long)
  obtain ⟨k, rfl⟩ := Nat.exists_eq_add_of_le' (show a ≤ m by omega)
  --> k : ℕ;  hm : a + b ≤ k + a  ⊢ (long)
  obtain ⟨l, rfl⟩ := Nat.exists_eq_add_of_le' (show b ≤ n by omega)
  --> l : ℕ;  hn : a + b ≤ l + b  ⊢ (long)
  simp only [Nat.add_sub_cancel]
  --> ⊢ (∀ (Y : Two (k + a) (l + b)), 0 ≤ lift θ k l (fun F G y => ((Z F G) y) y) ⊥ ⊥ Y ∧ lift θ k l (fun F G y => ((Z F G) y) y) ⊥ ⊥ Y ≤ c * twoNorm θ Y) ∧ ∀ (Y : Two (k + a + 1) (l + b)) (M : Two (k + a + 1) (l + b + 1)), IsDiff M → lift θ k (l + b + 1 - b) (fun F G y => ((Z F G) y) y) ⊥ ⊥ (twoOut M) + twoNorm θ M / C ≤ lift θ (k + a + 1 - a) l (fun F G y => ((Z F G) y) y) ⊥ ⊥ Y + C * twoNorm θ (twoStep Y M)
  refine ⟨fun Y => ⟨Fintype.sum_nonneg fun f => Fintype.sum_nonneg fun g =>
    mul_nonneg (sq_nonneg _) (hZ ..), ?_⟩, fun Y M hM => ?_⟩
  --> Y : Two (k + a) (l + b)  ⊢ lift θ k l (fun F G y => ((Z F G) y) y) ⊥ ⊥ Y ≤ c * twoNorm θ Y
  · simp only [twoNorm_eq rfl rfl, lift, Finset.mul_sum, mul_left_comm c]
    --> ⊢ ∑ x, ∑ x_1, (nearWt θ ⊥ x * nearWt θ ⊥ x_1) ^ 2 * ((Z (up ⊥ x) (up ⊥ x_1)) ((slice x x_1) Y)) ((slice x x_1) Y) ≤ ∑ x, ∑ x_1, (nearWt θ ⊥ x * nearWt θ ⊥ x_1) ^ 2 * (c * nearNorm θ (up ⊥ x) (up ⊥ x_1) ((slice x x_1) Y))
    gcongr
    --> x✝ : Side k l;  a✝¹ : x✝ ∈ Finset.univ;  x : Side k l;  a✝ : x ∈ Finset.univ
    --> ⊢ ((Z (up ⊥ x✝) (up ⊥ x)) ((slice x✝ x) Y)) ((slice x✝ x) Y) ≤ c * nearNorm θ (up ⊥ x✝) (up ⊥ x) ((slice x✝ x) Y)
    apply hc
  --> Y : Two (k + a + 1) (l + b);  M : Two (k + a + 1) (l + b + 1);  hM : IsDiff M
  rw [lift_lift (add_zero k).symm (show l + b + 1 - b = l + 1 by omega) (zero_add a).symm (add_comm b 1),
    lift_lift (show k + a + 1 - a = k + 1 by omega) (add_zero l).symm (add_comm a 1) (zero_add b).symm]
  --> ⊢ lift θ k l (lift θ 0 1 fun F G y => ((Z F G) y) y) ⊥ ⊥ (twoOut M) + twoNorm θ M / C ≤ lift θ k l (lift θ 1 0 fun F G y => ((Z F G) y) y) ⊥ ⊥ Y + C * twoNorm θ (twoStep Y M)
  let x (f g : Side k l) : Two (a + 1) (b + 1) := slice f g M
  have h1 := Fintype.sum_nonpos fun g : Side k l => mul_nonpos_of_nonneg_of_nonpos
    (sq_nonneg (sideWt θ g)) (sum_farGain hθ (hB · (flag g)) (x · g) (portP _ _ * x · g))
  --> h1 : ∑ i, sideWt θ i ^ 2 * ∑ f, sideWt θ f ^ 2 * farGain θ (fun x => B x (flag i)) (fun x_1 => x x_1 i) (fun x_1 => portP (a + 1) (b + 1) * x x_1 i) f ≤ 0
  have h2 := Fintype.sum_nonpos fun f : Side k l => mul_nonpos_of_nonneg_of_nonpos
    (sq_nonneg (sideWt θ f)) (sum_farGain hθ (hB (flag f)) (x f) (x f · * (portP _ _)ᵀ))
  --> h2 : ∑ i, sideWt θ i ^ 2 * ∑ f, sideWt θ f ^ 2 * farGain θ (B (flag i)) (x i) (fun x_1 => x i x_1 * (portP (a + 1) (b + 1))ᵀ) f ≤ 0
  simp only [Finset.mul_sum] at h1 h2
  --> h1 : ∑ x_1, ∑ i, sideWt θ x_1 ^ 2 * (sideWt θ i ^ 2 * farGain θ (fun x => B x (flag x_1)) (fun x_2 => x x_2 x_1) (fun x_2 => portP (a + 1) (b + 1) * x x_2 x_1) i) ≤ 0
  --> h2 : ∑ x_1, ∑ i, sideWt θ x_1 ^ 2 * (sideWt θ i ^ 2 * farGain θ (B (flag x_1)) (x x_1) (fun x_2 => x x_1 x_2 * (portP (a + 1) (b + 1))ᵀ) i) ≤ 0
  rw [Finset.sum_comm] at h1
  --> h1 : ∑ y, ∑ x_1, sideWt θ x_1 ^ 2 * (sideWt θ y ^ 2 * farGain θ (fun x => B x (flag x_1)) (fun x_2 => x x_2 x_1) … y) ≤ 0
  refine le_trans ?_ (add_le_of_nonpos_right (add_nonpos h1 h2))
  --> ⊢ … ≤ … + (∑ y, ∑ x_1, sideWt θ x_1 ^ 2 * (sideWt θ y ^ 2 * farGain θ (fun x => B x (flag x_1)) (fun x_2 => x x_2 x_1) (fun x_2 => portP (a + 1) (b + 1) * x x_2 x_1) y) + ∑ x_1, ∑ i, sideWt θ x_1 ^ 2 * (sideWt θ i ^ 2 * farGain θ (B (flag x_1)) (x x_1) (fun x_2 => x x_1 x_2 * (portP (a + 1) (b + 1))ᵀ) i))
  simp only [twoNorm_eq (add_assoc ..) (add_assoc ..), lift_bot, Finset.mul_sum, Finset.sum_div,
    ← Finset.sum_add_distrib]
  refine Finset.sum_le_sum fun f _ => Finset.sum_le_sum fun g _ => ?_
  --> f : Side k l;  x✝¹ : f ∈ Finset.univ;  g : Side k l;  x✝ : g ∈ Finset.univ  ⊢ (long)
  have := h f g (x f g) (by rintro rfl rfl; /-> x✝¹ x✝ : 0 ∈ Finset.univ  ⊢ x 0 0 0 0 = 0 -/ simpa [x, slice_apply, join, Prod.mk_zero_zero] using hM.vac)
    (fun s t e => by
      --> s t : Side (a + 1) (b + 1);  e : x f g s t ≠ 0
      --> ⊢ s.1.pop + f.1.pop = s.2.pop + f.2.pop ∧ t.1.pop + g.1.pop = t.2.pop + g.2.pop
      have := hM.neutral (join f s) (join g t)
      --> this : (join f s).1.pop ≠ (join f s).2.pop → M (join f s) (join g t) = 0 ∧ M (join g t) (join f s) = 0
      have := hM.neutral (join g t) (join f s)
      --> this : (join g t).1.pop ≠ (join g t).2.pop → M (join g t) (join f s) = 0 ∧ M (join f s) (join g t) = 0
      simp only [x, slice_apply, join, pop_cat (add_assoc ..)] at *
      --> e : M (cat f.1 s.1, cat f.2 s.2) (cat g.1 t.1, cat g.2 t.2) ≠ 0
      --> h1 : ∑ x, ∑ x_1, sideWt θ x_1 ^ 2 * (sideWt θ x ^ 2 * farGain θ (fun x => B x (flag x_1)) (fun x => (slice x x_1) M) (fun x => portP (a + 1) (b + 1) * (slice x x_1) M) x) ≤ 0
      --> h2 : ∑ x, ∑ x_1, sideWt θ x ^ 2 * (sideWt θ x_1 ^ 2 * farGain θ (B (flag x)) (fun g => (slice x g) M) (fun x_2 => (slice x x_2) M * (portP (a + 1) (b + 1))ᵀ) x_1) ≤ 0
      --> this✝ : s.1.pop + f.1.pop ≠ s.2.pop + f.2.pop → M (cat f.1 s.1, cat f.2 s.2) (cat g.1 t.1, cat g.2 t.2) = 0 ∧ M (cat g.1 t.1, cat g.2 t.2) (cat f.1 s.1, cat f.2 s.2) = 0
      --> this : t.1.pop + g.1.pop ≠ t.2.pop + g.2.pop → M (cat g.1 t.1, cat g.2 t.2) (cat f.1 s.1, cat f.2 s.2) = 0 ∧ M (cat f.1 s.1, cat f.2 s.2) (cat g.1 t.1, cat g.2 t.2) = 0
      tauto)
    (act (farH k l) (x · g) f) (act (farH k l) (x f) g) (slice f g (twoStep Y M)) (slice f g Y)
  have e := congrArg (B (flag f) (flag g) (x f g)) (slice_twoStep f g Y M)
  simp only [farGain, slice_twoOut, map_add, map_sub, flag, x] at this e ⊢
  linear_combination (sideWt θ f * sideWt θ g) ^ 2 * (this + 2 * e)

end

end SB.Stab

end

section -- SD.Model




/-! The self-dual model (notes/sd.md). Both legs have the sites `σ 0, σ 1, …`, and `σ 0` is Laguerre. One flavour is a
matrix `y[P, H]`, on which `A ⊗ₖ Bᵀ` acts as `A * y * B`. `P` is the rough leg. -/

namespace SB
open Matrix Kronecker

noncomputable section
variable {a b m n : ℕ}

variable (σ : ℕ → Site)

namespace SD
open Gen (both)

def pair (x : Two m n) (y : Two n m) : ℝ := gDot (mirror x) y

/-- `λ`, the scale of `y`. It is what makes `res σ y 0 0 = 0`. -/
def scale (y : Two (m + 1) (n + 1)) : ℝ :=
  y 0 0 + (y (.i 0, .i 0) (.i 0, .i 0) - y (.i 0, .i 0) 0 - y 0 (.i 0, .i 0)) / 3

/-- `R`. -/
def res (y : Two (m + 1) (n + 1)) : Two (m + 1) (n + 1) :=
  -flow σ y - (3⁻¹ : ℝ) • (sq (kick σ _ _) y - sq (redo _ _) y) -
    y 0 0 • vecMulVec (sideMass m n) (sideMass m n) + scale y • single 0 0 1

/-- The flow on `P` alone. -/
def casP : Two m n →ₗ[ℝ] Two m n := both (gCas σ 0 m ⊗ₖ 1) 1 + both 1 (gCas σ 0 m ⊗ₖ 1)

/-- `Φ`, the estimate of `λ² / (3 * value)`. -/
def est (y : Two (n + 1) (n + 1)) : ℝ := y 0 0 ^ 2 +
  (pair y ((2 : ℝ) • sq (redo _ _) y - (6 : ℝ) • casP σ y) - pair (sq (drop σ _ _) y) (sq (drop σ _ _) y) -
    pair (sq (1 ⊗ₖ (hole σ n)ᵀ) y) (sq (1 ⊗ₖ (hole σ n)ᵀ) (y - (6 : ℝ) • casP σ y))) / 9

def Neutral (y : Two m n) : Prop := ∀ s t, y s t ≠ 0 → s.1.pop = s.2.pop ∧ t.1.pop = t.2.pop

/-- What the verifier proves. It is used with `σ 0 = .lag` and `IsLeg σ (n + 1)`. -/
def Certified (N : Two (n + 2) (n + 2) → ℝ) (s τ : ℝ) : Prop :=
  ∃ y, Spare y ∧ Neutral y ∧ s * (est σ y - τ * scale y ^ 2) + N (res σ y) < 0

end SD

end

end SB

end

section -- SB.GenLink


/-! The link from the model with general sites, in one large box, to `value`. -/

namespace SB.Gen
open Matrix Kronecker

noncomputable section
variable {σ σP σH ρP ρH : ℕ → Site} {N K i j k l m n m' n' : ℕ}

theorem cut_cut (h : k ≤ m ∨ n ≤ m) : cut k m * cut m n = cut k n := by
  induction m generalizing k n <;> cases k <;> cases n <;> simp [cut.eq_2] at h ⊢
  --> a✝ : ∀ {k n : ℕ}, k ≤ n✝² ∨ n ≤ n✝² → cut k n✝² * cut n✝² n = cut k n;  h : n✝¹ ≤ n✝² ∨ n✝ ≤ n✝²
  --> ⊢ cut (n✝¹ + 1) (n✝² + 1) * cut (n✝² + 1) (n✝ + 1) = cut (n✝¹ + 1) (n✝ + 1)
  simp [cut, *]

theorem cut_rel (h : m ≤ n) : cut m n * gPsi σ i n = gPsi σ i m * cut m n ∧
    cut m n * gCas σ i n = gCas σ i m * cut m n := by
  induction m generalizing i n with
  --> h : 0 ≤ n
  --> ⊢ cut 0 n * gPsi σ i n = gPsi σ i 0 * cut 0 n ∧ cut 0 n * gCas σ i n = gCas σ i 0 * cut 0 n
  | zero => simp [cut, gPsi, gCas]
  | succ m ih =>
    --> ih : ∀ {i n : ℕ}, m ≤ n → cut m n * gPsi σ i n = gPsi σ i m * cut m n ∧ cut m n * gCas σ i n = gCas σ i m * cut m n
    --> h : m + 1 ≤ n
    --> ⊢ cut (m + 1) n * gPsi σ i n = gPsi σ i (m + 1) * cut (m + 1) n ∧ cut (m + 1) n * gCas σ i n = gCas σ i (m + 1) * cut (m + 1) n
    obtain _ | n := n; /-> h : m + 1 ≤ 0  ⊢ cut (m + 1) 0 * gPsi σ i 0 = gPsi σ i (m + 1) * cut (m + 1) 0 ∧ cut (m + 1) 0 * gCas σ i 0 = gCas σ i (m + 1) * cut (m + 1) 0 -/ omega
    --> h : m + 1 ≤ n + 1
    --> ⊢ cut (m + 1) (n + 1) * gPsi σ i (n + 1) = gPsi σ i (m + 1) * cut (m + 1) (n + 1) ∧ cut (m + 1) (n + 1) * gCas σ i (n + 1) = gCas σ i (m + 1) * cut (m + 1) (n + 1)
    mat_simp [cut, gPsi, gCas, ih (Nat.le_of_succ_le_succ h)]

theorem cut_gShift (h : IsLeg σ N) (e : N ≤ i + m) (l : m < n) (t) :
    cut m n * gShift σ i n t = gTake σ i m t * cut (m + 1) n := by
  have v {i n} (e : N ≤ i) : vacOp 0 n * gShift σ i n false = vacOp 0 n := by
    induction n generalizing i <;> simp [gShift, vacOp_cols]; /-> l : m < n;  a✝ : ∀ {i : ℕ}, N ≤ i → vacOp 0 n✝ * gShift σ i n✝ false = vacOp 0 n✝  ⊢ vacOp 0 n✝ * gShift σ (i + 1) n✝ false = vacOp 0 n✝ -/ grind
  induction m generalizing i n t with
  | zero =>
    --> e : N ≤ i + 0;  l : 0 < n  ⊢ cut 0 n * gShift σ i n t = gTake σ i 0 t * cut (0 + 1) n
    obtain _ | n := n; /-> l : 0 < 0  ⊢ cut 0 0 * gShift σ i 0 t = gTake σ i 0 t * cut (0 + 1) 0 -/ omega
    --> l : 0 < n + 1  ⊢ cut 0 (n + 1) * gShift σ i (n + 1) t = gTake σ i 0 t * cut (0 + 1) (n + 1)
    cases t <;> simp [cut, gShift, gTake, vacOp_cols, h.lag i e, @v (i + 1) n (by omega), take0, take1]
  | succ m ih =>
    --> ih : ∀ {i n : ℕ}, N ≤ i + m → m < n → ∀ (t : Bool), cut m n * gShift σ i n t = gTake σ i m t * cut (m + 1) n
    --> e : N ≤ i + (m + 1);  l : m + 1 < n
    --> ⊢ cut (m + 1) n * gShift σ i n t = gTake σ i (m + 1) t * cut (m + 1 + 1) n
    obtain _ | n := n; /-> l : m + 1 < 0  ⊢ cut (m + 1) 0 * gShift σ i 0 t = gTake σ i (m + 1) t * cut (m + 1 + 1) 0 -/ omega
    --> l : m + 1 < n + 1
    --> ⊢ cut (m + 1) (n + 1) * gShift σ i (n + 1) t = gTake σ i (m + 1) t * cut (m + 1 + 1) (n + 1)
    cases t <;> simp [cut, gShift, gTake, @ih (i + 1) n (by omega) (by omega)]

theorem isLeg_lags : IsLeg lags 0 := ⟨by simp [lags], fun _ _ => rfl⟩

theorem lags_eq : gPsi lags i n = psi n ∧ gCas lags i n = cas n ∧
    gTake lags i n false = take0 n ∧ gTake lags i n true = take1 n := by
  induction n generalizing i <;> simp [gPsi, gCas, gTake, psi, cas, lags, take0, take1, one_blk, *]
  --> a✝ : ∀ {i : ℕ}, gPsi lags i n✝ = psi n✝ ∧ gCas lags i n✝ = cas n✝ ∧ gTake lags i n✝ false = take0 n✝ ∧ gTake lags i n✝ true = take1 n✝
  --> ⊢ (2⁻¹ + 2⁻¹) • 1 = 1
  norm_num

theorem gHop_lags : gHop lags lags m n = sideHop (m + 1) n := by simp [gHop, sideHop, lags_eq, cas]

theorem gInj_lags : gInj lags lags m n = sideInj m n := by simp [gInj, injOf, sideInj, lags_eq, take1]

theorem gStep_lags (Y : Two (m + 1) n) (M) : gStep lags lags Y M = twoStep Y M := by
  mat_eq [gStep, gFlow, twoStep, gHop_lags, gInj_lags]

def takes (σ : ℕ → Site) (N : ℕ) : ∀ k, Mat k (N + k)
  | 0 => vacOp 0 N
  | k + 1 => rows (takes σ N k * gTake σ 0 _ false) (takes σ N k * gTake σ 0 _ true)

/-- The first `k` Laguerre modes. -/
def toLag (σ : ℕ → Site) (m : ℕ) : ∀ k, Mat k m
  | 0 => vacOp 0 m
  | k + 1 => rows (toLag σ m k * gShift σ 0 m false) (toLag σ m k * gShift σ 0 m true)

theorem isHom_cut (h : k ≤ m) : IsHom σ σ (cut k m) := by constructor <;> simp [cut_rel h]

theorem isHom_one : IsHom σ σ (1 : Mat m m) := by constructor <;> simp

theorem gShift_vacOp : gShift σ i n false * vacOp n k = vacOp n k ∧ gShift σ i n true * vacOp n k = 0 ∧
    vacOp k n * gShift σ i n false = vacOp k n := by
  induction n generalizing i with
  --> ⊢ gShift σ i 0 false * vacOp 0 k = vacOp 0 k ∧ gShift σ i 0 true * vacOp 0 k = 0 ∧ vacOp k 0 * gShift σ i 0 false = vacOp k 0
  | zero => simp [gShift]
  --> ih : ∀ {i : ℕ}, gShift σ i n false * vacOp n k = vacOp n k ∧ gShift σ i n true * vacOp n k = 0 ∧ vacOp k n * gShift σ i n false = vacOp k n
  --> ⊢ gShift σ i (n + 1) false * vacOp (n + 1) k = vacOp (n + 1) k ∧ gShift σ i (n + 1) true * vacOp (n + 1) k = 0 ∧ vacOp k (n + 1) * gShift σ i (n + 1) false = vacOp k (n + 1)
  | succ n ih => rw [vacOp_rows, vacOp_cols]; /-> ⊢ gShift σ i (n + 1) false * rows (vacOp n k) 0 = rows (vacOp n k) 0 ∧ gShift σ i (n + 1) true * rows (vacOp n k) 0 = 0 ∧ cols (vacOp k n) 0 * gShift σ i (n + 1) false = cols (vacOp k n) 0 -/ simp [gShift, ih]

theorem isHom_toLag (h : IsLeg σ N) (e : N + k ≤ m) : IsHom lags σ (toLag σ m k) := by
  have h1 : toLag σ m k = takes σ N k * cut _ m := by
    induction k with
    --> e : N + 0 ≤ m  ⊢ toLag σ m 0 = takes σ N 0 * cut (N + 0) m
    | zero => exact vacOp_cut.symm
    | succ k ih =>
      --> ih : N + k ≤ m → toLag σ m k = takes σ N k * cut (N + k) m;  e : N + (k + 1) ≤ m
      --> ⊢ toLag σ m (k + 1) = takes σ N (k + 1) * cut (N + (k + 1)) m
      simp only [toLag, takes, ih (by omega), Matrix.mul_assoc, rows_mul,
        @cut_gShift σ N 0 (N + k) m h (by omega) e]
      --> ⊢ rows (takes σ N k * (gTake σ 0 (N + k) false * cut (N + k + 1) m)) (takes σ N k * (gTake σ 0 (N + k) true * cut (N + k + 1) m)) = rows (takes σ N k * (gTake σ 0 (N + k) false * cut (N + (k + 1)) m)) (takes σ N k * (gTake σ 0 (N + k) true * cut (N + (k + 1)) m))
      rfl
  --> h1 : toLag σ m k = takes σ N k * cut (N + k) m
  have h2 (k) : takes σ N k * gPsi σ 0 _ = psi k * takes σ N k ∧
      takes σ N k * gCas σ 0 _ = cas k * takes σ N k := by
    induction k with
    --> e : N + k ≤ m;  h1 : toLag σ m k = takes σ N k * cut (N + k) m
    --> ⊢ takes σ N 0 * gPsi σ 0 (N + 0) = psi 0 * takes σ N 0 ∧ takes σ N 0 * gCas σ 0 (N + 0) = cas 0 * takes σ N 0
    | zero => simp [takes, psi, cas]
    | succ k ih =>
      --> ih : takes σ N k * gPsi σ 0 (N + k) = psi k * takes σ N k ∧ takes σ N k * gCas σ 0 (N + k) = cas k * takes σ N k
      --> ⊢ takes σ N (k + 1) * gPsi σ 0 (N + (k + 1)) = psi (k + 1) * takes σ N (k + 1) ∧ takes σ N (k + 1) * gCas σ 0 (N + (k + 1)) = cas (k + 1) * takes σ N (k + 1)
      change rows _ _ * gPsi σ 0 (N + k + 1) = _ * rows _ (_ : Mat _ (N + k + 1)) ∧
        rows _ _ * gCas σ 0 (N + k + 1) = _ * rows _ (_ : Mat _ (N + k + 1))
      --> ⊢ rows (takes σ N k * gTake σ 0 (N + k) false) (takes σ N k * gTake σ 0 (N + k) true) * gPsi σ 0 (N + k + 1) = psi (k + 1) * rows (takes σ N k * gTake σ 0 (N + k) false) (takes σ N k * gTake σ 0 (N + k) true) ∧ rows (takes σ N k * gTake σ 0 (N + k) false) (takes σ N k * gTake σ 0 (N + k) true) * gCas σ 0 (N + k + 1) = cas (k + 1) * rows (takes σ N k * gTake σ 0 (N + k) false) (takes σ N k * gTake σ 0 (N + k) true)
      mat_eq [psi, cas, @gTake_rel (N + k) σ N 0 h (by omega), mul_assoc_of ih.1, mul_assoc_of ih.2]
  --> h2 : ∀ (k : ℕ), takes σ N k * gPsi σ 0 (N + k) = psi k * takes σ N k ∧ takes σ N k * gCas σ 0 (N + k) = cas k * takes σ N k
  constructor
  --> ⊢ toLag σ m k * gPsi σ 0 m = gPsi lags 0 k * toLag σ m k
  · mat_simp [h1, cut_rel e, lags_eq, mul_assoc_of (h2 k).1]
  --> ⊢ toLag σ m k * gCas σ 0 m = gCas lags 0 k * toLag σ m k
  · mat_simp [h1, cut_rel e, lags_eq, mul_assoc_of (h2 k).2]
  --> ⊢ toLag σ m k * vacOp m 0 = vacOp k 0
  all_goals clear h1 h2 e
  · induction k <;> mat_simp [toLag, gShift_vacOp, vacOp_rows, *]
  --> ⊢ vacOp 0 k * toLag σ m k = vacOp 0 m
  · induction k <;> simp [toLag, gShift_vacOp, vacOp_cols, ← Matrix.mul_assoc, *]

theorem gShift_gFirst (h : IsLeg σ N) (e : N ≤ i + n) :
    gShift σ i (n + 1) false * gFirst σ i (n + 1) = 0 ∧
      gShift σ i (n + 1) true * gFirst σ i (n + 1) = vacOp _ 0 := by
  induction n generalizing i with
  --> e : N ≤ i + 0
  --> ⊢ gShift σ i (0 + 1) false * gFirst σ i (0 + 1) = 0 ∧ gShift σ i (0 + 1) true * gFirst σ i (0 + 1) = vacOp (0 + 1) 0
  | zero => simp [gShift, gFirst, h.lag i e, vacOp_rows]
  | succ n ih =>
    --> ih : ∀ {i : ℕ}, N ≤ i + n → gShift σ i (n + 1) false * gFirst σ i (n + 1) = 0 ∧ gShift σ i (n + 1) true * gFirst σ i (n + 1) = vacOp (n + 1) 0
    --> e : N ≤ i + (n + 1)
    --> ⊢ gShift σ i (n + 1 + 1) false * gFirst σ i (n + 1 + 1) = 0 ∧ gShift σ i (n + 1 + 1) true * gFirst σ i (n + 1 + 1) = vacOp (n + 1 + 1) 0
    rw [gShift, gShift, gFirst, vacOp_rows (n + 1)]
    --> ⊢ (σ i).gate (gShift σ (i + 1) (n + 1)) false * rows ((σ i).mt • gFirst σ (i + 1) (n + 1)) ((σ i).mf • vacOp (n + 1) 0) = 0 ∧ (σ i).gate (gShift σ (i + 1) (n + 1)) true * rows ((σ i).mt • gFirst σ (i + 1) (n + 1)) ((σ i).mf • vacOp (n + 1) 0) = rows (vacOp (n + 1) 0) 0
    mat_simp [@ih (i + 1) (by omega), gShift_vacOp]
    --> ⊢ (σ i).mt • (σ i).ft • vacOp (n + 1) 0 + (σ i).mf • (σ i).ff • vacOp (n + 1) 0 = 0 ∧ (σ i).mt • (σ i).tt • vacOp (n + 1) 0 + (σ i).mf • (σ i).tf • vacOp (n + 1) 0 = vacOp (n + 1) 0
    have := h.pos i
    --> this : 0 < (σ i).a ∧ 0 < (σ i).ν + 2⁻¹
    and_intros <;> match_scalars <;> grind [Site.tf, Site.tt, Site.ff, Site.ft, Site.mf, Site.mt]

theorem toLag_gFirst (h : IsLeg σ N) (e : N + k < n) :
    toLag σ n (k + 1) * gFirst σ 0 n = gFirst lags 0 (k + 1) := by
  obtain _ | n := n; /-> e : N + k < 0  ⊢ toLag σ 0 (k + 1) * gFirst σ 0 0 = gFirst lags 0 (k + 1) -/ omega
  --> e : N + k < n + 1  ⊢ toLag σ (n + 1) (k + 1) * gFirst σ 0 (n + 1) = gFirst lags 0 (k + 1)
  rw [gFirst.eq_2 lags]
  --> ⊢ … = rows ((lags 0).mt • gFirst lags (0 + 1) k) ((lags 0).mf • vacOp k 0)
  mat_simp [toLag, @gShift_gFirst σ N 0 n h (by omega), lags, (isHom_toLag h e.le).vac]

section
variable {P : Mat m m'} {H : Mat n' n}

theorem out_sideMap : sideOut m n * sideMap P H = P ⊗ₖ Hᵀ * sideOut m' n' := by
  simp [sideOut, sideMap, take0]

theorem vacant_sideMap : vacant m n * sideMap P H = sideMap P H * vacant m' n' := by
  simp [vacant, sideMap]

theorem twoOut_twoMap (M) : twoOut (twoMap P H M) = both (P ⊗ₖ Hᵀ) (P ⊗ₖ Hᵀ) (twoOut M) := by
  simp [twoOut_eq, out_sideMap]

theorem sideMap_injOf (T : Bool → Mat m' k) (U : Bool → Mat l n') :
    sideMap P H * injOf T U = injOf (P * T ·) (U · * H) := by mat_simp [injOf, sideMap]

theorem injOf_kron (T : Bool → Mat k m) (U : Bool → Mat n l) :
    injOf T U * P ⊗ₖ Hᵀ = injOf (T · * P) (H * U ·) := by mat_simp [injOf]

theorem dot_both {ι κ : Type*} [Fintype ι] [Fintype κ] (A : Matrix ι κ ℝ) (M u) :
    u ⬝ᵥ both A A M *ᵥ u = Aᵀ *ᵥ u ⬝ᵥ M *ᵥ Aᵀ *ᵥ u := by
  simp only [both_def, ← mulVec_mulVec, dotProduct_mulVec u, mulVec_transpose]

def mass (σ : ℕ → Site) (M : Two (m + 1) n) : ℝ := gMass σ m n ⬝ᵥ M *ᵥ gMass σ m n

theorem gFlow_twoMap (hP : IsHom σP ρP P) (hH : IsHom ρH σH H) (M) :
    gFlow σP σH (twoMap P H M) = twoMap P H (gFlow ρP ρH M) := by
  have : gHop σP σH m n * sideMap P H = sideMap P H * gHop ρP ρH m' n' := by
    mat_simp [gHop, sideMap, cre0, hP.psi, hP.cas, ← transpose_mul, hH.psi, hH.cas]
  simp [gFlow_eq, this, vacant_sideMap]

variable (hP : vacOp 0 m * P = vacOp 0 m') (hH : H * vacOp n 0 = vacOp n' 0)
include hP hH

theorem sideMap_flat (f : Mat n 0) : (sideMap P H)ᵀ *ᵥ flat (rows (vacOp m n) (vacOp m 0 * fᵀ)) =
    flat (rows (vacOp m' n') (vacOp m' 0 * (H * f)ᵀ)) := by
  have h1 := congrArg transpose hP
  --> h1 : (vacOp 0 m * P)ᵀ = (vacOp 0 m')ᵀ
  have h2 := congrArg transpose hH
  --> h2 : (H * vacOp n 0)ᵀ = (vacOp n' 0)ᵀ
  simp at h1 h2
  --> h1 : Pᵀ * vacOp m 0 = vacOp m' 0;  h2 : vacOp 0 n * Hᵀ = vacOp 0 n'
  rw [← vacOp_mul m 0 n, ← vacOp_mul m' 0 n']
  --> ⊢ (sideMap P H)ᵀ *ᵥ flat (rows (vacOp m 0 * vacOp 0 n) (vacOp m 0 * fᵀ)) = flat (rows (vacOp m' 0 * vacOp 0 n') (vacOp m' 0 * (H * f)ᵀ))
  mat_simp [-vacOp_mul, sideMap, ← kroneckerMap_transpose, kronecker_flat, mul_assoc_of h1, h2]

theorem twoMap_vac (M) : twoMap P H M 0 0 = M 0 0 := by
  have := sideMap_flat hP hH 0
  --> this : (sideMap P H)ᵀ *ᵥ flat (rows (vacOp m n) (vacOp m 0 * 0ᵀ)) = flat (rows (vacOp m' n') (vacOp m' 0 * (H * 0)ᵀ))
  simp only [Matrix.mul_zero, transpose_zero, ← single_eq] at this
  --> this : (sideMap P H)ᵀ *ᵥ Pi.single 0 1 = Pi.single 0 1
  have h := dot_both (sideMap P H) M (Pi.single 0 1)
  --> h : Pi.single 0 1 ⬝ᵥ (both (sideMap P H) (sideMap P H)) M *ᵥ Pi.single 0 1 = (sideMap P H)ᵀ *ᵥ Pi.single 0 1 ⬝ᵥ M *ᵥ (sideMap P H)ᵀ *ᵥ Pi.single 0 1
  rw [this] at h
  --> h : Pi.single 0 1 ⬝ᵥ (both (sideMap P H) (sideMap P H)) M *ᵥ Pi.single 0 1 = Pi.single 0 1 ⬝ᵥ M *ᵥ Pi.single 0 1
  simpa using h

theorem mass_twoMap (e : H * gFirst σH 0 n = gFirst ρH 0 n') (M) : mass σH (twoMap P H M) = mass ρH M := by
  simp only [mass, dot_both, gMass_eq, sideMap_flat hP hH, e]

end

theorem twoMap_single {P : Mat m m'} {H : Mat n' n} (hP : P * vacOp m' 0 = vacOp m 0)
    (hH : vacOp 0 n' * H = vacOp 0 n) : twoMap P H (single 0 0 1) = single 0 0 1 := by
  simp only [single_eq_single_vecMulVec_single, both_vec, single_eq]
  --> ⊢ vecMulVec (sideMap P H *ᵥ flat (rows (vacOp m' n') 0)) (sideMap P H *ᵥ flat (rows (vacOp m' n') 0)) = vecMulVec (flat (rows (vacOp m n) 0)) (flat (rows (vacOp m n) 0))
  rw [← vacOp_mul m 0 n, ← vacOp_mul m' 0 n']
  --> ⊢ vecMulVec (sideMap P H *ᵥ flat (rows (vacOp m' 0 * vacOp 0 n') 0)) (sideMap P H *ᵥ flat (rows (vacOp m' 0 * vacOp 0 n') 0)) = vecMulVec (flat (rows (vacOp m 0 * vacOp 0 n) 0)) (flat (rows (vacOp m 0 * vacOp 0 n) 0))
  mat_simp [-vacOp_mul, sideMap, kronecker_flat, mul_assoc_of hP, hH]

/-- A step in a fixed box matches a step in a moving box. -/
theorem step_hom (lP : IsLeg ρP N) (lH : IsLeg σH K) {P : Mat j m} {P'} {H : Mat k n} {H' Z'}
    {X X' : Two (m + 1) n} {Z : Two (j + 2) k} (hP : IsHom ρP σP P) (hH : IsHom ρH σH H')
    (eP : ∀ t, P * gShift σP 0 m t = gTake ρP 0 j t * P')
    (eH : ∀ t, H * gShift σH 0 n t = gTake ρH 0 k t * H') (e : twoMap P' 1 X = twoMap 1 H Z)
    (hX : boxStep σP σH (twoOut X) X' = 0) (hZ : gStep ρP ρH (twoOut Z) Z' = 0) :
    twoMap P 1 X' = twoMap 1 H' Z' := by
  let J := injOf (gTake ρP 0 j) (gShift σH 0 n)
  replace e := congrArg (fun M => both J J (twoOut M)) e
  --> e : (both J J) (twoOut ((twoMap P' 1) X)) = (both J J) (twoOut ((twoMap 1 H) Z))
  apply (gFlow_bijective lP lH).1
  --> ⊢ gFlow ρP σH ((twoMap P 1) X') = gFlow ρP σH ((twoMap 1 H') Z')
  rw [gFlow_twoMap hP isHom_one, gFlow_twoMap isHom_one hH, eq_neg_of_add_eq_zero_left hX,
    eq_neg_of_add_eq_zero_left hZ]
  --> ⊢ (twoMap P 1) (-(3⁻¹ • (gKick σP σH m n * twoOut X * (gKick σP σH m n)ᵀ))) = (twoMap 1 H') (-(3⁻¹ • (gInj ρP ρH j k * twoOut Z * (gInj ρP ρH j k)ᵀ)))
  simp only [twoOut_twoMap, ← both_def, map_neg, map_smul, both_both, sideMap_injOf, gInj, gKick, J,
    injOf_kron, Matrix.mul_one, Matrix.one_mul, eP, eH] at e ⊢
  --> e : (both (injOf (fun x => gTake ρP 0 j x * P') fun x => gShift σH 0 n x) (injOf (fun x => gTake ρP 0 j x * P') fun x => gShift σH 0 n x)) (twoOut X) = (both (injOf (fun x => gTake ρP 0 j x) fun x => gTake ρH 0 k x * H') (injOf (fun x => gTake ρP 0 j x) fun x => gTake ρH 0 k x * H')) (twoOut Z)
  --> ⊢ -(3⁻¹ • (both (injOf (fun x => gTake ρP 0 j x * P') fun x => gShift σH 0 n x) (injOf (fun x => gTake ρP 0 j x * P') fun x => gShift σH 0 n x)) (twoOut X)) = -(3⁻¹ • (both (injOf (fun x => gTake ρP 0 j x) fun x => gTake ρH 0 k x * H') (injOf (fun x => gTake ρP 0 j x) fun x => gTake ρH 0 k x * H')) (twoOut Z))
  rw [e]

open Link in
theorem green_step {l} (g : Green (m + (n + 1) + 1) l) :
    gStep lags lags (twoOut (mom (l n) (rep (m + 2) (n + 1)) (rep _ _)))
      (mom (l (n + 1)) (rep _ _) (rep _ _)) = 0 := by
  have e := g.mom_step (n := n) (Φ := rep (m + 1) (n + 2)) (Ψ := rep (m + 2) (n + 1))
    (V := (sideOut _ _)ᵀ * sideOut _ _) (B := sideInj _ _ * sideOut _ _)
    (fun w o => sideHop_rep o (by omega) (by omega))
    (fun w _ => by simp only [← mulVec_mulVec, rep, sideOut_Phi, decide_eq_true_eq])
    fun w _ => by
      --> w : Finset ℕ;  x✝ : Ok (m + (n + 1) + 1) n w
      --> ⊢ (sideInj m (n + 1) * sideOut (m + 1) (n + 1)) *ᵥ rep (m + 2) (n + 1) w = if 0 ∈ w then 0 else rep (m + 1) (n + 2) (insert 0 w)
      simp only [← mulVec_mulVec, rep, sideInj_Phi, decide_eq_true_eq, Finset.mem_insert, Bool.decide_or]
      --> ⊢ (if 0 ∈ w then 0 else Phi (m + 1) (n + 2) (injW fun x => decide (x ∈ w))) = if 0 ∈ w then 0 else Phi (m + 1) (n + 2) fun x => decide (x = 0) || decide (x ∈ w)
      rfl
  simpa only [gStep_lags, twoStep, twoOut, transpose_mul, transpose_transpose, Matrix.mul_assoc] using e

variable (hP : IsLeg σP N) (hH : IsLeg σH N) {X : ℕ → Two (m + 1) n}
include hP hH

theorem exists_run (m n : ℕ) : ∃ X : ℕ → Two (m + 1) n, IsRun σP σH X := by
  choose f hf using (@gFlow_bijective _ _ _ _ m n hP hH).2
  --> f : Two (m + 1) n → Two (m + 1) n;  hf : ∀ (b : Two (m + 1) n), gFlow σP σH (f b) = b
  exact ⟨fun k => k.rec (single 0 0 1) fun _ M => f (-boxStep σP σH (twoOut M) 0), rfl,
    fun k => by simp only [boxStep, hf]; /-> k : ℕ  ⊢ -(gFlow σP σH 0 + 3⁻¹ • (gKick σP σH m n * twoOut (Nat.rec (single 0 0 1) (fun x M => f (-(gFlow σP σH 0 + 3⁻¹ • (gKick σP σH m n * twoOut M * (gKick σP σH m n)ᵀ)))) k) * (gKick σP σH m n)ᵀ)) + 3⁻¹ • (gKick σP σH m n * twoOut (Nat.rec (single 0 0 1) (fun x M => f (-(gFlow σP σH 0 + 3⁻¹ • (gKick σP σH m n * twoOut M * (gKick σP σH m n)ᵀ)))) k) * (gKick σP σH m n)ᵀ) = 0 -/ simp [gFlow_eq]⟩

theorem IsRun.neutral (h : IsRun σP σH X) (k x y) (e : charge x ≠ 0 ∨ charge y ≠ 0) : X k x y = 0 := by
  induction k generalizing x y with
  --> ⊢ X 0 x y = 0
  | zero => simp [h.zero, single_apply]; rintro rfl rfl; /-> e : charge 0 ≠ 0 ∨ charge 0 ≠ 0  ⊢ False -/ simp [charge] at e
  | succ k ih =>
    --> ih : ∀ (x y : Side (m + 1) n), charge x ≠ 0 ∨ charge y ≠ 0 → X k x y = 0  ⊢ X (k + 1) x y = 0
    refine gFlow_sector hP hH (· ≠ 0 ∨ · ≠ 0) (fun x y e => ?_) x y e
    --> e✝ : charge x✝ ≠ 0 ∨ charge y✝ ≠ 0  ⊢ gFlow σP σH (X (k + 1)) x y = 0
    simp [eq_neg_of_add_eq_zero_left (h.step k), mul_apply, Finset.sum_mul, twoOut_apply]
    --> ⊢ ∑ j, ∑ i, gKick σP σH m n x i * X k (i.1.o, i.2) (j.1.o, j.2) * gKick σP σH m n y j = 0
    refine Finset.sum_eq_zero fun b _ => Finset.sum_eq_zero fun a _ => ?_
    --> e✝ : charge x✝² ≠ 0 ∨ charge y✝ ≠ 0;  b : Side m n;  x✝¹ : b ∈ Finset.univ;  a : Side m n
    --> x✝ : a ∈ Finset.univ  ⊢ gKick σP σH m n x a * X k (a.1.o, a.2) (b.1.o, b.2) * gKick σP σH m n y b = 0
    have : charge a ≠ 0 ∨ charge b ≠ 0 → _ := ih (.o a.1, a.2) (.o b.1, b.2)
    --> this : charge a ≠ 0 ∨ charge b ≠ 0 → X k (a.1.o, a.2) (b.1.o, b.2) = 0
    grind [gKick_ne]

open Link in
theorem IsRun.green (h : IsRun σP σH X) {l} (g : Green (j + k + 1) l) (hm : N + j + k ≤ m)
    (hn : N + k < n) : X k 0 0 = 1 ∧ mass σH (X k) = l k 1 := by
  suffices e : twoMap (toLag σP m j) 1 (X k) =
      twoMap 1 (toLag σH n (k + 1)) (mom (l k) (rep (j + 1) _) (rep _ _)) by
    --> e : (twoMap (toLag σP m j) 1) (X k) = (twoMap 1 (toLag σH n (k + 1))) (mom (l k) (rep (j + 1) (k + 1)) (rep (j + 1) (k + 1)))
    have p := (@isHom_toLag _ _ j m hP (by omega)).cav
    --> p : vacOp 0 j * toLag σP m j = vacOp 0 m
    have q := (@isHom_toLag _ _ (k + 1) n hH hn).vac
    --> q : toLag σH n (k + 1) * vacOp n 0 = vacOp (k + 1) 0
    rw [← twoMap_vac p (Matrix.one_mul _) (X k), ← mass_twoMap p (by simp) (Matrix.one_mul _), e,
      twoMap_vac (by simp) q, mass_twoMap (by simp) q (toLag_gFirst hH hn)]
    --> ⊢ mom (l k) (rep (j + 1) (k + 1)) (rep (j + 1) (k + 1)) 0 0 = 1 ∧ mass lags (mom (l k) (rep (j + 1) (k + 1)) (rep (j + 1) (k + 1))) = (l k) 1
    refine ⟨g.isLevel.vac, ?_⟩
    --> ⊢ mass lags (mom (l k) (rep (j + 1) (k + 1)) (rep (j + 1) (k + 1))) = (l k) 1
    simp only [mass, gMass_lags, dot_mom, rep, sideMass_Phi, mul_one]
    --> ⊢ ((l k) fun s => 1) = (l k) 1
    rfl
  --> ⊢ (twoMap (toLag σP m j) 1) (X k) = (twoMap 1 (toLag σH n (k + 1))) (mom (l k) (rep (j + 1) (k + 1)) (rep (j + 1) (k + 1)))
  induction k generalizing j with
  | zero =>
    --> g : Green (j + 0 + 1) l;  hm : N + j + 0 ≤ m;  hn : N + 0 < n
    --> ⊢ (twoMap (toLag σP m j) 1) (X 0) = (twoMap 1 (toLag σH n (0 + 1))) (mom (l 0) (rep (j + 1) (0 + 1)) (rep (j + 1) (0 + 1)))
    have : mom (l 0) (rep (j + 1) 1) (rep (j + 1) 1) = single 0 0 1 := by
      ext; simp [mom, g.zero, rep, Phi_empty, single_apply, Pi.single_apply]; /-> i✝ j✝ : Side (j + 1) 1  ⊢ (if j✝ = 0 then if i✝ = 0 then 1 else 0 else 0) = if 0 = i✝ ∧ 0 = j✝ then 1 else 0 -/ grind
    rw [h.zero, this, twoMap_single (isHom_toLag hP hm).vac (by simp),
      twoMap_single (by simp) (isHom_toLag hH hn).cav]
  | succ k ih =>
    --> ih : ∀ {j : ℕ}, Green (j + k + 1) l → N + j + k ≤ m → N + k < n → (twoMap (toLag σP m j) 1) (X k) = (twoMap 1 (toLag σH n (k + 1))) (mom (l k) (rep (j + 1) (k + 1)) (rep (j + 1) (k + 1)))
    --> g : Green (j + (k + 1) + 1) l;  hm : N + j + (k + 1) ≤ m;  hn : N + (k + 1) < n
    --> ⊢ (twoMap (toLag σP m j) 1) (X (k + 1)) = (twoMap 1 (toLag σH n (k + 1 + 1))) (mom (l (k + 1)) (rep (j + 1) (k + 1 + 1)) (rep (j + 1) (k + 1 + 1)))
    have e (σ m k t) : toLag σ m k * gShift σ 0 m t = gTake lags 0 k t * toLag σ m (k + 1) := by
      cases t <;> simp [lags_eq, toLag, take0, take1]
    exact step_hom isLeg_lags hH (isHom_toLag hP (by omega)) (isHom_toLag hH hn) (e _ _ _) (e _ _ _)
      (@ih (j + 1) (by rwa [add_right_comm j]) (by omega) (by omega)) (h.step k) (green_step g)

theorem IsRun.isLevel (h : IsRun σP σH X) (hm : N + k ≤ m) (hn : N + k < n) : IsLevel (X k) := by
  obtain ⟨l, g⟩ := Link.exists_green (Nat.succ_pos (0 + k))
  --> l : ℕ → (Link.St → ℝ) →ₗ[ℝ] ℝ;  g : Link.Green (0 + k).succ l
  refine ⟨(h.green hP hH g hm hn).1, fun x y e => ?_⟩
  --> x y : Side (m + 1) n;  e : x.1.pop ≠ x.2.pop  ⊢ X k x y = 0 ∧ X k y x = 0
  have : charge x ≠ 0 := by unfold charge; /-> ⊢ ↑x.1.pop - ↑x.2.pop ≠ 0 -/ omega
  simp [h.neutral hP hH, this]

/-- Bounds on the total time of `K` injections bound `value`: by `1 / (3 * τ)` from below if `s = 1`,
and from above if `s = -1`. -/
theorem value_of_run {s τ C : ℝ} (h : ∀ K, ∀ᶠ L in Filter.atTop, ∀ X : ℕ → Two (L + 1) L,
    IsRun σP σH X → s * (∑ k ∈ .range K, mass σH (X (k + 1)) - K * τ) ≤ C) :
    s * (1 - 3 * τ * value) ≤ 0 := by
  have k (K j l) (g : Link.Green (j + K + 1) l) : s * (∑ k ∈ .range (K + 1), l k 1 - 1 - K * τ) ≤ C := by
    obtain ⟨L, h, hL⟩ := ((h K).and (Filter.eventually_gt_atTop (N + j + K))).exists
    --> L : ℕ
    --> h : ∀ (X : ℕ → Two (L + 1) L), IsRun σP σH X → s * (∑ k ∈ Finset.range K, mass σH (X (k + 1)) - ↑K * τ) ≤ C
    --> hL : N + j + K < L
    obtain ⟨X, r⟩ := exists_run hP hH L L
    --> X : ℕ → Two (L + 1) L;  r : IsRun σP σH X
    convert h X r using 3
    --> ⊢ ∑ k ∈ Finset.range (K + 1), (l k) 1 - 1 = ∑ k ∈ Finset.range K, mass σH (X (k + 1))
    simp only [Finset.sum_range_succ', g.zero, Pi.one_apply, add_sub_cancel_right]
    --> ⊢ ∑ k ∈ Finset.range K, (l (k + 1)) 1 = ∑ k ∈ Finset.range K, mass σH (X (k + 1))
    refine Finset.sum_congr rfl fun k hk => ?_
    --> k : ℕ;  hk : k ∈ Finset.range K  ⊢ (l (k + 1)) 1 = mass σH (X (k + 1))
    rw [Finset.mem_range] at hk
    --> hk : k < K
    exact (r.green hP hH (j := j + K - (k + 1)) (by convert g using 2; omega) (by omega) (by omega)).2.symm
  rcases lt_trichotomy s 0 with c | rfl | c
  --> c : s < 0
  · refine mul_nonpos_of_nonpos_of_nonneg c.le <| sub_nonneg.2 <|
      Link.value_le_of_green (C := -(C / s)) fun n => ⟨0 + n + 1, by omega, fun l g => ?_⟩
    --> n : ℕ;  l : ℕ → (Link.St → ℝ) →ₗ[ℝ] ℝ;  g : Link.Green (0 + n + 1) l
    --> ⊢ ↑n * τ - -(C / s) ≤ ∑ n ∈ Finset.range (n + 1), (l n) 1
    rw [← mul_le_mul_left_of_neg c]
    --> ⊢ s * ∑ n ∈ Finset.range (n + 1), (l n) 1 ≤ s * (↑n * τ - -(C / s))
    linarith [k n _ l g, mul_div_cancel₀ C c.ne]
  --> h : ∀ (K : ℕ), ∀ᶠ (L : ℕ) in Filter.atTop, ∀ (X : ℕ → Two (L + 1) L), IsRun σP σH X → 0 * … ≤ C
  --> k : ∀ (K j : ℕ) (l : ℕ → (Link.St → ℝ) →ₗ[ℝ] ℝ), Link.Green (j + K + 1) l → 0 * … ≤ C
  --> ⊢ 0 * (1 - 3 * τ * value) ≤ 0
  · simp
  --> c : 0 < s
  · refine mul_nonpos_of_nonneg_of_nonpos c.le <| sub_nonpos.2 <|
      Link.le_value_of_green (C := 1 + C / s) fun n L => ⟨L + n + 1, by omega, fun l g => ?_⟩
    --> n L : ℕ;  l : ℕ → (Link.St → ℝ) →ₗ[ℝ] ℝ;  g : Link.Green (L + n + 1) l
    --> ⊢ ∑ n ∈ Finset.range (n + 1), (l n) 1 ≤ ↑n * τ + (1 + C / s)
    refine le_of_mul_le_mul_left ?_ c
    --> ⊢ s * ∑ n ∈ Finset.range (n + 1), (l n) 1 ≤ s * (↑n * τ + (1 + C / s))
    linarith [k n _ l g, mul_div_cancel₀ C c.ne']

end

end SB.Gen

end

section -- SB.GenTail


/-! The residuals of a certificate in any larger box, in terms of those in its own box. -/

namespace SB.Gen
open Matrix Kronecker

noncomputable section
variable {σ σP σH : ℕ → Site} {N i a b m n : ℕ}

theorem gPsi_lag (h : IsLeg σ N) (e : N ≤ i) : gPsi σ i n = psi n := by
  induction n generalizing i with
  --> ⊢ gPsi σ i 0 = psi 0
  | zero => rfl
  --> ih : ∀ {i : ℕ}, N ≤ i → gPsi σ i n = psi n  ⊢ gPsi σ i (n + 1) = psi (n + 1)
  | succ n ih => norm_num [gPsi, psi, h.lag i e, @ih (i + 1) (by omega)]

theorem cut_spread (l : b ≤ a) : cut b a * spread a m = spread b m := by
  fun_induction spread b m generalizing a with
  --> ⊢ cut b a * spread a 0 = cols (vacOp b 0) (psi b * vacOp b 0)
  | case1 b => simp [spread, ← gPsi_lag isLeg_lags le_rfl, mul_assoc_of (cut_rel l).1, Matrix.mul_assoc]
  | case2 b m ih =>
    --> ih : ∀ {a : ℕ}, b ≤ a → cut b a * spread a m = spread b m;  l : b.succ ≤ a
    --> ⊢ cut b.succ a * spread a m.succ = blk (spread b m) 0 0 (spread b m)
    obtain _ | a := a; /-> l : b.succ ≤ 0  ⊢ cut b.succ 0 * spread 0 m.succ = blk (spread b m) 0 0 (spread b m) -/ omega
    --> l : b.succ ≤ a + 1  ⊢ cut b.succ (a + 1) * spread (a + 1) m.succ = blk (spread b m) 0 0 (spread b m)
    simp [cut, spread, ih (Nat.le_of_succ_le_succ l)]
  --> l : 0 ≤ a  ⊢ cut 0 a * spread a n✝.succ = vacOp 0 (n✝ + 1 + 1)
  | case3 => simp [cut]

theorem gTake_cut (t) : gTake σ i a t * cut (a + 1) a = gShift σ i a t := by
  induction a generalizing i t <;> cases t <;> simp [cut, gShift, gTake, take0, take1, vacOp_rows, *]

theorem gShift_cut (l : m ≤ a) (t) : gShift σ i a t * cut a m = cut a m * gShift σ i m t := by
  induction m generalizing i a t with
  --> l : 0 ≤ a  ⊢ gShift σ i a t * cut a 0 = cut a 0 * gShift σ i 0 t
  | zero => cases t <;> simp [cut, gShift, gShift_vacOp]
  | succ m ih =>
    --> ih : ∀ {i a : ℕ}, m ≤ a → ∀ (t : Bool), gShift σ i a t * cut a m = cut a m * gShift σ i m t
    --> l : m + 1 ≤ a  ⊢ gShift σ i a t * cut a (m + 1) = cut a (m + 1) * gShift σ i (m + 1) t
    obtain _ | a := a; /-> l : m + 1 ≤ 0  ⊢ gShift σ i 0 t * cut 0 (m + 1) = cut 0 (m + 1) * gShift σ i (m + 1) t -/ omega
    --> l : m + 1 ≤ a + 1
    --> ⊢ gShift σ i (a + 1) t * cut (a + 1) (m + 1) = cut (a + 1) (m + 1) * gShift σ i (m + 1) t
    cases t <;> simp [cut, gShift, ih (Nat.le_of_succ_le_succ l)]

theorem outward (h : IsLeg σ N) (e : N ≤ i + m) (l : m < a) :
    (∀ t, spread a m * (gShift σ i (m + 1) t * cut (m + 1) m) = gShift σ i a t * cut a m) ∧
    spread a m * (gPsi σ i (m + 1) * cut (m + 1) m) = gPsi σ i a * cut a m ∧
    spread a m * (gCas σ i (m + 1) * cut (m + 1) m) = gCas σ i a * cut a m := by
  refine ⟨by simp [gShift_cut, l.le, ← Matrix.mul_assoc], ?_⟩
  --> ⊢ spread a m * (gPsi σ i (m + 1) * cut (m + 1) m) = gPsi σ i a * cut a m ∧ spread a m * (gCas σ i (m + 1) * cut (m + 1) m) = gCas σ i a * cut a m
  induction m generalizing i a with
  --> e : N ≤ i + 0;  l : 0 < a
  --> ⊢ spread a 0 * (gPsi σ i (0 + 1) * cut (0 + 1) 0) = gPsi σ i a * cut a 0 ∧ spread a 0 * (gCas σ i (0 + 1) * cut (0 + 1) 0) = gCas σ i a * cut a 0
  | zero => simp [gPsi_lag (i := i) h e, cut]; /-> ⊢ spread a 0 * (psi 1 * vacOp 1 0) = psi a * vacOp a 0 -/ simp [spread, psi, vacOp_rows 0]
  | succ m ih =>
    --> ih : ∀ {i a : ℕ}, N ≤ i + m → m < a → spread a m * (gPsi σ i (m + 1) * cut (m + 1) m) = gPsi σ i a * cut a m ∧ spread a m * (gCas σ i (m + 1) * cut (m + 1) m) = gCas σ i a * cut a m
    --> e : N ≤ i + (m + 1);  l : m + 1 < a
    --> ⊢ spread a (m + 1) * (gPsi σ i (m + 1 + 1) * cut (m + 1 + 1) (m + 1)) = gPsi σ i a * cut a (m + 1) ∧ spread a (m + 1) * (gCas σ i (m + 1 + 1) * cut (m + 1 + 1) (m + 1)) = gCas σ i a * cut a (m + 1)
    obtain _ | a := a; /-> l : m + 1 < 0  ⊢ spread 0 (m + 1) * … = gPsi σ i 0 * cut 0 (m + 1) ∧ spread 0 (m + 1) * … = gCas σ i 0 * cut 0 (m + 1) -/ omega
    --> l : m + 1 < a + 1
    --> ⊢ spread (a + 1) (m + 1) * … = gPsi σ i (a + 1) * cut (a + 1) (m + 1) ∧ spread (a + 1) (m + 1) * … = gCas σ i (a + 1) * cut (a + 1) (m + 1)
    rw [gCas, gPsi, gCas.eq_2 _ _ a, gPsi.eq_2 _ _ a]
    mat_simp [cut.eq_1, spread, @ih (i + 1) a (by omega) (by omega)]

theorem inward (h : IsLeg σ m) (l : m < a) :
    (∀ t, cut a (m + 1) * ((gShift σ 0 (m + 1) t)ᵀ * cut (m + 1) m) = (gShift σ 0 a t)ᵀ * cut a m) ∧
    cut a (m + 1) * ((gPsi σ 0 (m + 1))ᵀ * cut (m + 1) m) = (gPsi σ 0 a)ᵀ * cut a m ∧
    cut a (m + 1) * ((gCas σ 0 (m + 1))ᵀ * cut (m + 1) m) = (gCas σ 0 a)ᵀ * cut a m := by
  refine ⟨fun t => ?_, ?_, ?_⟩ <;> rw [← transpose_inj] <;>
    mat_simp [cut_gShift h, cut_rel, l, l.le, cut_cut]

theorem cut_gFirst (l : m ≤ a) : cut m a * gFirst σ i a = gFirst σ i m := by
  induction m generalizing i a with
  --> l : 0 ≤ a  ⊢ cut 0 a * gFirst σ i a = gFirst σ i 0
  | zero => induction a generalizing i <;> simp_all [cut, gFirst, vacOp_cols]
  | succ m ih =>
    --> ih : ∀ {i a : ℕ}, m ≤ a → cut m a * gFirst σ i a = gFirst σ i m;  l : m + 1 ≤ a
    --> ⊢ cut (m + 1) a * gFirst σ i a = gFirst σ i (m + 1)
    obtain _ | a := a; /-> l : m + 1 ≤ 0  ⊢ cut (m + 1) 0 * gFirst σ i 0 = gFirst σ i (m + 1) -/ omega
    --> l : m + 1 ≤ a + 1  ⊢ cut (m + 1) (a + 1) * gFirst σ i (a + 1) = gFirst σ i (m + 1)
    simp [cut, gFirst, ih (Nat.le_of_succ_le_succ l)]

theorem gFirst_cut (h : IsLeg σ N) (e : N ≤ i + m) (l : m < a) :
    cut a (m + 1) * gFirst σ i (m + 1) = gFirst σ i a := by
  induction a generalizing i m with
  --> l : m < 0  ⊢ cut 0 (m + 1) * gFirst σ i (m + 1) = gFirst σ i 0
  | zero => omega
  | succ a ih =>
    --> ih : ∀ {i m : ℕ}, N ≤ i + m → m < a → cut a (m + 1) * gFirst σ i (m + 1) = gFirst σ i a
    --> l : m < a + 1  ⊢ cut (a + 1) (m + 1) * gFirst σ i (m + 1) = gFirst σ i (a + 1)
    rw [gFirst, gFirst]
    --> ⊢ cut (a + 1) (m + 1) * rows ((σ i).mt • gFirst σ (i + 1) m) ((σ i).mf • vacOp m 0) = rows ((σ i).mt • gFirst σ (i + 1) a) ((σ i).mf • vacOp a 0)
    obtain _ | m := m
    --> e : N ≤ i + 0;  l : 0 < a + 1
    --> ⊢ cut (a + 1) (0 + 1) * rows ((σ i).mt • gFirst σ (i + 1) 0) ((σ i).mf • vacOp 0 0) = …
    · simp [cut, h.lag i e]
    --> e : N ≤ i + (m + 1);  l : m + 1 < a + 1
    --> ⊢ cut (a + 1) (m + 1 + 1) * rows ((σ i).mt • gFirst σ (i + 1) (m + 1)) ((σ i).mf • vacOp (m + 1) 0) = …
    · simp [cut.eq_1, @ih (i + 1) m (by omega) (by omega)]

theorem cut_ne (p : Fk a) (q : Fk m) : cut a m p q ≠ 0 → p.pop = q.pop := by
  fun_induction cut a m with
  --> ih : ∀ (p : Fk a) (q : Fk m), cut a m p q ≠ 0 → p.pop = q.pop;  p : Fk a.succ;  q : Fk m.succ
  --> ⊢ blk (cut a m) 0 0 (cut a m) p q ≠ 0 → p.pop = q.pop
  | case1 a m ih => cases p <;> cases q <;> simp <;> apply ih
  --> x✝ : ∀ (m n : ℕ), m✝ = m.succ → n✝ = n.succ → False;  p : Fk m✝;  q : Fk n✝
  --> ⊢ vacOp m✝ n✝ p q ≠ 0 → p.pop = q.pop
  | case2 => simp [vacOp, single_apply]; rintro rfl rfl; /-> ⊢ Fk.pop 0 = Fk.pop 0 -/ simp

theorem cut_last : cut (m + 1) m * cut m (m + 1) = diagonal fun p => if p.last then 0 else 1 := by
  induction m with
  --> ⊢ cut (0 + 1) 0 * cut 0 (0 + 1) = diagonal fun p => if p.last = true then 0 else 1
  | zero => ext (_ | ⟨⟨⟩⟩ | ⟨⟨⟩⟩) (_ | ⟨⟨⟩⟩ | ⟨⟨⟩⟩) <;> simp [cut, vacOp_rows, vacOp_cols, -Fk.nil_eq]
  --> ih : cut (m + 1) m * cut m (m + 1) = diagonal fun p => if p.last = true then 0 else 1
  --> ⊢ cut (m + 1 + 1) (m + 1) * cut (m + 1) (m + 1 + 1) = diagonal fun p => if p.last = true then 0 else 1
  | succ m ih => ext (_ | _) (_ | _) <;> simp [cut.eq_1, ih, diagonal_apply]; /-> p✝¹ p✝ : Fk (m + 1)  ⊢ (if p✝¹ = p✝ then if p✝¹.last = true then 0 else 1 else 0) = if p✝¹ = p✝ then if p✝¹.last = true then 0 else 1 else 0 -/ rfl

/-- How a primal residual continues. -/
abbrev padP (a b : ℕ) := twoMap (spread a m) (cut n b)

/-- How a dual residual continues. -/
abbrev padD (a b : ℕ) := twoMap (cut a m) (spread b n)ᵀ

theorem sideMap_mul {k l} (P : Mat a m) (H : Mat n b) (P' : Mat m k) (H' : Mat l n) :
    sideMap P H * sideMap P' H' = sideMap (P * P') (H' * H) := by simp [sideMap]

theorem sideMap_transpose (P : Mat a m) (H : Mat n b) : (sideMap P H)ᵀ = sideMap Pᵀ Hᵀ := by
  simp [sideMap, ← kroneckerMap_transpose]

theorem exists_pad {M : Two (m + 2) (n + 1)} (h : Spare M) : pad _ _ (pad m n M) = M := by
  ext x y
  --> x y : Side (m + 1 + 1) (n + 1)  ⊢ (pad (m + 1) (n + 1)) ((pad m n) M) x y = M x y
  rw [both_both, sideMap, sideMap, ← cut.eq_1, ← cut.eq_1]
  --> ⊢ (both (kroneckerMap (fun x1 x2 => x1 * x2) (cut (m + 1).succ m.succ) (cut n (n + 1))ᵀ * kroneckerMap (fun x1 x2 => x1 * x2) (cut m.succ (m + 1).succ) (cut (n + 1) n)ᵀ) (kroneckerMap (fun x1 x2 => x1 * x2) (cut (m + 1).succ m.succ) (cut n (n + 1))ᵀ * kroneckerMap (fun x1 x2 => x1 * x2) (cut m.succ (m + 1).succ) (cut (n + 1) n)ᵀ)) M x y = M x y
  have := h x y
  --> this : x.1.last = true ∨ x.2.last = true → M x y = 0 ∧ M y x = 0
  have := h y x
  --> this : y.1.last = true ∨ y.2.last = true → M y x = 0 ∧ M x y = 0
  simp [cut_last, diagonal_kronecker_diagonal, both_def]
  --> ⊢ (if y.2.last = true then 0 else if y.1.last = true then 0 else if x.2.last = true then 0 else if x.1.last = true then 0 else M x y) = M x y
  grind

theorem isLevel_pad {M : Two (m + 1) n} (h : IsLevel M) : IsLevel (pad a b M) := by
  have k (x : Side (a + 1) b) (y : Side (m + 1) n) (e : sideMap (cut a m) (cut n b) x y ≠ 0) :
      x.1.pop = y.1.pop ∧ y.2.pop = x.2.pop := (mul_ne_zero_iff.1 e).imp (cut_ne x.1 y.1) (cut_ne _ _)
  refine ⟨(twoMap_vac (by simp) (by simp) M).trans h.vac, fun x y e => ?_⟩
  --> x y : Side (a + 1) b;  e : x.1.pop ≠ x.2.pop  ⊢ (pad a b) M x y = 0 ∧ (pad a b) M y x = 0
  simp only [both_def, mul_apply, Finset.sum_mul, transpose_apply]
  --> ⊢ ∑ j, ∑ i, sideMap (cut a m) (cut n b) x i * M i j * sideMap (cut a m) (cut n b) y j = 0 ∧ ∑ j, ∑ i, sideMap (cut a m) (cut n b) y i * M i j * sideMap (cut a m) (cut n b) x j = 0
  constructor <;> refine Finset.sum_eq_zero fun u _ => Finset.sum_eq_zero fun v _ => ?_
  --> u : Side (m + 1) n;  x✝¹ : u ∈ Finset.univ;  v : Side (m + 1) n;  x✝ : v ∈ Finset.univ
  --> ⊢ sideMap (cut a m) (cut n b) x v * M v u * sideMap (cut a m) (cut n b) y u = 0
  · have := h.neutral v u; /-> this : v.1.pop ≠ v.2.pop → M v u = 0 ∧ M u v = 0 -/ grind
  --> u : Side (m + 1) n;  x✝¹ : u ∈ Finset.univ;  v : Side (m + 1) n;  x✝ : v ∈ Finset.univ
  --> ⊢ sideMap (cut a m) (cut n b) y v * M v u * sideMap (cut a m) (cut n b) x u = 0
  · have := h.neutral u v; /-> this : u.1.pop ≠ u.2.pop → M u v = 0 ∧ M v u = 0 -/ grind

theorem gDot_eq (F M : Two m n) : gDot F M = (Fᵀ * M).trace := by rw [gDot, Finset.sum_comm]; /-> ⊢ ∑ y, ∑ x, F x y * M x y = (Fᵀ * M).trace -/ rfl

theorem gDot_sub (F G M : Two m n) :
    gDot (F - G) M = gDot F M - gDot G M ∧ gDot M (F - G) = gDot M F - gDot M G := by mat_simp [gDot_eq]

theorem gDot_both (A B : Matrix (Side a b) (Side m n) ℝ) (F M) :
    gDot (both A B F) M = gDot F (both Aᵀ Bᵀ M) := by mat_simp [gDot_eq, both_def, trace_mul_comm B]

/-- The adjoint of the injection. -/
abbrev back (σP σH : ℕ → Site) := both (gKick σP σH m n * sideOut m n)ᵀ (gKick σP σH m n * sideOut m n)ᵀ

theorem dualRes_eq (F : Two (m + 1) n) : dualRes σP σH F = vecMulVec (gMass σH m n) (gMass σH m n) +
    both (gHop σP σH m n)ᵀ 1 F + both 1 (gHop σP σH m n)ᵀ F +
    (3⁻¹ : ℝ) • (back σP σH F - both (vacant m n)ᵀ (vacant m n)ᵀ F) := by
  mat_simp [dualRes, both_def, twoOut, ← out_out]

section
variable (hP : IsLeg σP m) (hH : IsLeg σH n) (ha : m < a) (hb : n < b) (M : Two (m + 1) n)
include hP hH ha hb

theorem boxStep_pad (Y : Two (m + 1) n) : boxStep σP σH (twoOut (pad a b Y)) (pad a b M) =
    padP a b (boxStep σP σH (twoOut (pad _ _ Y)) (pad (m + 1) (n + 1) M)) := by
  mat_simp [boxStep_eq, gFlow_eq, twoOut_eq, gHop, vacant, gKick, injOf, sideOut, sideMap, take0, cre0,
    outward hP (zero_add m).ge ha, inward hH hb, cut_cut]

theorem back_pad : back σP σH (pad a b M) = padD a b (back σP σH (pad (m + 1) (n + 1) M)) := by
  mat_simp [gKick, injOf, sideOut, sideMap, take0, ← kroneckerMap_transpose,
    outward hH (zero_add n).ge hb, inward hP ha]

end

theorem dualRes_pad (hP : IsLeg σP m) (hH : IsLeg σH n) (ha : m < a) (hb : n + 1 < b) (F : Two (m + 1) (n + 1)) :
    dualRes σP σH (pad a b F) = padD a b (dualRes σP σH (pad (m + 1) (n + 2) F)) := by
  have h := hH.mono n.le_succ
  --> h : IsLeg σH n.succ
  have e : sideMap (cut a (m + 1)) (spread b (n + 1))ᵀ *ᵥ gMass σH _ _ = gMass σH a b := by
    have f {b} := @gFirst_cut σH n 0 b n hH (by omega)
    --> f : ∀ {b : ℕ}, n < b → cut b (n + 1) * gFirst σH 0 (n + 1) = gFirst σH 0 b
    rw [← cut_transpose, ← sideMap_transpose, gMass_eq, gMass_eq, sideMap_flat (by simp), ← f (by omega),
      mul_assoc_of spread_cut, f (by omega)]
    --> ⊢ spread b (n + 1) * vacOp (n + 1 + 1) 0 = vacOp b 0
    simp
  --> e : sideMap (cut a (m + 1)) (spread b (n + 1))ᵀ *ᵥ gMass σH (m + 1) (n + 1 + 1) = gMass σH a b
  simp only [dualRes_eq, back_pad hP h ha hb, map_add, both_vec, e]
  mat_simp [gHop, vacant, sideMap, cre0, ← kroneckerMap_transpose,
    outward h (zero_add _).ge hb, inward hP ha, cut_cut]

theorem gDot_pad {k l} (ha : m ≤ a) (hb : l ≤ b) (S : Two (m + 1) (n + 1)) (M : Two (k + 1) l) :
    gDot (padD a b S) (pad a b M) = gDot (padD k l S) M := by
  simp [gDot_both, sideMap_transpose, sideMap_mul, cut_spread hb, cut_cut, ha]

theorem pad_pad {k l} (ha : a ≤ k ∨ m ≤ k) (hb : n ≤ l ∨ b ≤ l) (M : Two (m + 1) n) :
    pad a b (pad k l M) = pad a b M := by simp [sideMap_mul, cut_cut ha, cut_cut hb]

theorem pad_single : pad a b (single 0 0 1 : Two (m + 1) n) = single 0 0 1 :=
  twoMap_single (by simp) (by simp)

theorem gStep_pad (hH : IsLeg σH n) (ha : m ≤ a) (hb : n ≤ b) (Y : Two (m + 1) n) (M) :
    gStep σP σH (twoOut (pad (a + 1) b Y)) M = boxStep σP σH (twoOut (pad a (b + 1) Y)) M := by
  rw [pad, pad, ← @cut_cut (a + 1) a m (.inr ha), ← @cut_cut n b (b + 1) (.inl hb)]
  --> ⊢ gStep σP σH (twoOut ((twoMap (cut (a + 1) a * cut a m) (cut n b)) Y)) M = boxStep σP σH (twoOut ((twoMap (cut a m) (cut n b * cut b (b + 1))) Y)) M
  simp only [gStep, boxStep, ← both_def, twoOut_twoMap, gInj, gKick, injOf_kron, mul_assoc_of (gTake_cut _),
    both_both]
  simp [Matrix.mul_assoc, cut_gShift hH (hb.trans (b.le_add_left 0)) b.lt_add_one]

theorem gStep_sub (Y Z : Two (m + 2) n) (M X) : gStep σP σH (twoOut (Y - Z)) (M - X) =
    gStep σP σH (twoOut Y) M - gStep σP σH (twoOut Z) X := by mat_eq [gStep, gFlow_eq, twoOut_eq]

/-- A run, seen in a moving box, outside which it has no `H` fermions. -/
theorem IsRun.moving (hP : IsLeg σP N) (hH : IsLeg σH N) {X : ℕ → Two (m + 1) n} (h : IsRun σP σH X) (k)
    {a b} (ha : N ≤ a ∧ a + k < m) (hb : N + k ≤ b ∧ b < n) :
    pad a n (X (k + 1)) = pad a n (pad a (b + 1) (X (k + 1))) ∧
      gStep σP σH (twoOut (pad (a + 1) b (X k))) (pad a (b + 1) (X (k + 1))) = 0 := by
  have e : pad (a + 1) n (X k) = pad (a + 1) n (pad (a + 1) b (X k)) := match k with
    | 0 => by simp only [h.zero, pad_single]
    | k + 1 => (h.moving hP hH k (a := a + 1) (b := b - 1) (by omega) (by omega)).1.trans
      (by rw [Nat.sub_add_cancel (by omega)])
  obtain ⟨Z, hZ⟩ := (gFlow_bijective hP hH).2 (-gStep σP σH (twoOut (pad (a + 1) b (X k))) 0)
  --> Z : Two (a + 1) (b + 1);  hZ : gFlow σP σH Z = -gStep σP σH (twoOut ((pad (a + 1) b) (X k))) 0
  replace hZ : gStep σP σH (twoOut (pad (a + 1) b (X k))) Z = 0 := by
    simp only [gStep, hZ]; /-> ⊢ -(gFlow σP σH 0 + 3⁻¹ • (gInj σP σH a b * twoOut ((pad (a + 1) b) (X k)) * (gInj σP σH a b)ᵀ)) + 3⁻¹ • (gInj σP σH a b * twoOut ((pad (a + 1) b) (X k)) * (gInj σP σH a b)ᵀ) = 0 -/ simp [gFlow_eq]
  have : pad a n (X (k + 1)) = pad a n Z := by
    simp only [pad, cut_self] at e ⊢
    --> e : (twoMap (cut (a + 1) m) 1) (X k) = (twoMap 1 (cut b n)) ((twoMap (cut (a + 1) m) (cut n b)) (X k))
    --> ⊢ (twoMap (cut a m) 1) (X (k + 1)) = (twoMap 1 (cut (b + 1) n)) Z
    exact step_hom hP hH (isHom_cut (by omega)) (isHom_cut hb.2) (cut_gShift hP (by omega) (by omega))
      (cut_gShift hH (by omega) hb.2) e (h.step k) hZ
  rw [← pad_pad (a := a) (.inl le_rfl) (.inr hb.2) (X (k + 1)), this, pad_pad (.inl le_rfl) (.inr hb.2) Z,
    show pad a (b + 1) Z = Z by simp [both_def, sideMap, ← one_blk]]
  --> ⊢ (pad a n) Z = (pad a n) Z ∧ gStep σP σH (twoOut ((pad (a + 1) b) (X k))) Z = 0
  exact ⟨rfl, hZ⟩

end

end SB.Gen

end

section -- SB.GenSecond


/-! The second-order bound for general sites: stability in any pair of norms, and a primal and a dual
certificate in ONE box, bound `value`. The last theorem is the only one used later. -/

namespace SB
open Matrix Gen Filter Finset

noncomputable section
variable {σP σH : ℕ → Site} {m n : ℕ}

/-- The square of a norm, in every box. Nothing is assumed about it. -/
abbrev BoxNorm := ∀ ⦃m n⦄, Two m n → ℝ

/-- On average over the levels, `Nd` of the error is at most `Np` of the residual. -/
def GStable (σP σH : ℕ → Site) (Np Nd : BoxNorm) : Prop :=
  ∃ (N : ℕ) (Q : ∀ m n, Two m n → ℝ), ∀ m n, N ≤ m → N ≤ n → Q m n 0 = 0 ∧ (∀ Y, 0 ≤ Q m n Y) ∧
    ∀ Y M, IsDiff M → Q m (n + 1) (twoOut M) + Nd M ≤ Q (m + 1) n Y + Np (gStep σP σH Y M)

/-- The continuation of a primal residual to any larger box has `Np ≤ p`. -/
def PrimalLe (Np : BoxNorm) (R : Two (m + 2) (n + 1)) (p : ℝ) : Prop :=
  ∀ a b, m < a → n < b → Np (padP a b R) ≤ p

/-- The continuation of a dual residual to any larger box has `Nd⁻¹ ≤ d`. -/
def DualLe (Nd : BoxNorm) (S : Two (m + 2) (n + 1)) (d : ℝ) : Prop :=
  0 ≤ d ∧ ∀ a b, m < a → n < b → ∀ E, IsDiff E → gDot (padD a b S) E ^ 2 ≤ d * Nd E

namespace Gen
variable {Np Nd : BoxNorm} {p d v w η s τ τ₀ : ℝ}

/-- The error of `M`, tested against `S`, has mean square at most `v`. -/
def Tracks (σP σH : ℕ → Site) (M : Two (m + 1) n) (S : Two (m + 2) (n + 1)) (v : ℝ) : Prop :=
  ∃ C, ∀ K, ∀ᶠ L in atTop, ∀ X, IsRun σP σH X →
    ∑ k ∈ range K, gDot (padD L L S) (pad L L M - X (k + 1)) ^ 2 ≤ C + K * v

theorem tracks (hP : IsLeg σP m) (hH : IsLeg σH n) (hS : GStable σP σH Np Nd) {M : Two (m + 1) n} {S}
    (hM : IsLevel M) (h0 : ∀ R : Two (m + 2) (n + 1), ∃ p, PrimalLe Np R p)
    (hp : PrimalLe Np (primalRes σP σH (pad (m + 1) (n + 1) M)) p) (hd : DualLe Nd S d) :
    Tracks σP σH M S (p * d) := by
  obtain ⟨N₀, Q, hQ⟩ := hS
  --> N₀ : ℕ;  Q : (m n : ℕ) → Two m n → ℝ
  --> hQ : ∀ (m n : ℕ), N₀ ≤ m → N₀ ≤ n → Q m n 0 = 0 ∧ (∀ (Y : Two m n), 0 ≤ Q m n Y) ∧ ∀ (Y : Two (m + 1) n) (M : Two (m + 1) (n + 1)), IsDiff M → Q m (n + 1) (twoOut M) + Nd M ≤ Q (m + 1) n Y + Np (gStep σP σH Y M)
  obtain ⟨N, hN⟩ := exists_gt (N₀ + m + n)
  --> N : ℕ;  hN : N₀ + m + n < N
  obtain ⟨C, hC⟩ := h0 (boxStep σP σH (twoOut (pad _ _ (0 : Two (m + 1) n))) (pad _ _ (M - single 0 0 1)))
  --> C : ℝ
  --> hC : PrimalLe Np (boxStep σP σH (twoOut ((pad (m + 1) (n + 1)) 0)) ((pad (m + 1) (n + 1)) (M - single 0 0 1))) C
  have lP : IsLeg σP N := hP.mono (by omega)
  have lH : IsLeg σH N := hH.mono (by omega)
  refine ⟨d * C, fun K => (eventually_gt_atTop (N + K)).mono fun L hL X r => ?_⟩
  --> K L : ℕ;  hL : N + K < L;  X : ℕ → Two (L + 1) L;  r : IsRun σP σH X
  --> ⊢ ∑ k ∈ range K, gDot ((padD L L) S) ((pad L L) M - X (k + 1)) ^ 2 ≤ d * C + ↑K * (p * d)
  suffices ∀ a, N ≤ a → a + K ≤ L → d * Q a (N + K + 1) (twoOut (pad a _ M - pad a _ (X K))) +
      ∑ k ∈ range K, gDot (padD L L S) (pad L L M - X (k + 1)) ^ 2 ≤ d * C + K * (p * d) from
    le_of_add_le_of_nonneg_right (this N le_rfl hL.le) (mul_nonneg hd.1 ((hQ _ _ (by omega) (by omega)).2.1 _))
  --> ⊢ ∀ (a : ℕ), N ≤ a → a + K ≤ L → d * Q a (N + K + 1) (twoOut ((pad a (N + K + 1)) M - (pad a (N + K + 1)) (X K))) + … ≤ d * C + ↑K * (p * d)
  induction K with intro a ha hK
  | zero =>
    --> hL : N + 0 < L;  a : ℕ;  ha : N ≤ a;  hK : a + 0 ≤ L
    --> ⊢ d * Q a (N + 0 + 1) (twoOut ((pad a (N + 0 + 1)) M - (pad a (N + 0 + 1)) (X 0))) + ∑ k ∈ range 0, … ≤ d * C + ↑0 * (p * d)
    have hE := (@isLevel_pad a (N + 1) _ _ _ hM).sub (isLevel_pad (r.isLevel lP lH hL.le hL))
    --> hE : IsDiff ((pad a (N + 1)) M - (pad a (N + 1)) (X 0))
    have h1 := (hQ a N (by omega) (by omega)).2.2 0 _ hE
    --> h1 : Q a (N + 1) (twoOut ((pad a (N + 1)) M - (pad a (N + 1)) (X 0))) + Nd ((pad a (N + 1)) M - (pad a (N + 1)) (X 0)) ≤ Q (a + 1) N 0 + Np (gStep σP σH 0 ((pad a (N + 1)) M - (pad a (N + 1)) (X 0)))
    have h2 := hC a (N + 1) (by omega) (by omega)
    --> h2 : Np ((padP a (N + 1)) (boxStep σP σH (twoOut ((pad (m + 1) (n + 1)) 0)) ((pad (m + 1) (n + 1)) (M - single 0 0 1)))) ≤ C
    rw [← boxStep_pad hP hH (by omega) (by omega), ← gStep_pad hH (by omega) (by omega), twoOut_eq,
      map_zero, map_zero, map_sub, pad_single, ← @pad_single _ _ L L, ← r.zero] at h2
    --> h2 : Np (gStep σP σH 0 ((pad a (N + 1)) M - (pad a (N + 1)) (X 0))) ≤ C
    rw [(hQ _ _ (by omega) (by omega)).1] at h1
    --> h1 : Q a (N + 1) (twoOut ((pad a (N + 1)) M - (pad a (N + 1)) (X 0))) + Nd ((pad a (N + 1)) M - (pad a (N + 1)) (X 0)) ≤ 0 + Np (gStep σP σH 0 ((pad a (N + 1)) M - (pad a (N + 1)) (X 0)))
    simp only [sum_range_zero, Nat.cast_zero]
    --> ⊢ d * Q a (N + 0 + 1) (twoOut ((pad a (N + 0 + 1)) M - (pad a (N + 0 + 1)) (X 0))) + 0 ≤ d * C + 0 * (p * d)
    linear_combination mul_le_mul_of_nonneg_left (add_le_add h1 h2) hd.1 + hd.2 _ _ (by omega) (by omega) _ hE +
      sq_nonneg (gDot (padD a (N + 1) S) (pad a _ M - pad a _ (X 0)))
  | succ K ih =>
    --> ih : N + K < L → ∀ (a : ℕ), N ≤ a → a + K ≤ L → d * Q a (N + K + 1) (twoOut ((pad a (N + K + 1)) M - (pad a (N + K + 1)) (X K))) + ∑ k ∈ range K, gDot ((padD L L) S) ((pad L L) M - X (k + 1)) ^ 2 ≤ d * C + ↑K * (p * d)
    --> hL : N + (K + 1) < L;  a : ℕ;  ha : N ≤ a;  hK : a + (K + 1) ≤ L
    --> ⊢ d * Q a (N + (K + 1) + 1) (twoOut ((pad a (N + (K + 1) + 1)) M - (pad a (N + (K + 1) + 1)) (X (K + 1)))) + ∑ k ∈ range (K + 1), … ≤ d * C + ↑(K + 1) * (p * d)
    have hE := (@isLevel_pad a (N + K + 1 + 1) _ _ _ hM).sub (isLevel_pad (r.isLevel lP lH hL.le hL))
    --> hE : IsDiff ((pad a (N + K + 1 + 1)) M - (pad a (N + K + 1 + 1)) (X (K + 1)))
    have e := r.moving lP lH K (a := a) (b := N + K + 1) (by omega) (by omega)
    --> e : (pad a L) (X (K + 1)) = (pad a L) ((pad a (N + K + 1 + 1)) (X (K + 1))) ∧ gStep σP σH (twoOut ((pad (a + 1) (N + K + 1)) (X K))) ((pad a (N + K + 1 + 1)) (X (K + 1))) = 0
    have h1 := (hQ _ _ (by omega) (by omega)).2.2 (twoOut (pad _ _ M - pad _ _ (X K))) _ hE
    --> h1 : Q a (N + K + 1 + 1) (twoOut ((pad a (N + K + 1 + 1)) M - (pad a (N + K + 1 + 1)) (X (K + 1)))) + Nd ((pad a (N + K + 1 + 1)) M - (pad a (N + K + 1 + 1)) (X (K + 1))) ≤ Q (a + 1) (N + K + 1) (twoOut ((pad (a + 1) (N + K + 1)) M - (pad (a + 1) (N + K + 1)) (X K))) + Np (gStep σP σH (twoOut ((pad (a + 1) (N + K + 1)) M - (pad (a + 1) (N + K + 1)) (X K))) ((pad a (N + K + 1 + 1)) M - (pad a (N + K + 1 + 1)) (X (K + 1))))
    rw [gStep_sub, e.2, sub_zero, gStep_pad hH (by omega) (by omega), boxStep_pad hP hH (by omega) (by omega)] at h1
    --> h1 : … ≤ … + Np ((padP a (N + K + 1 + 1)) (boxStep σP σH (twoOut ((pad (m + 1) (n + 1)) M)) ((pad (m + 1) (n + 1)) M)))
    have h2 := hd.2 _ _ (by omega) (by omega) _ hE
    --> h2 : gDot ((padD a (N + K + 1 + 1)) S) ((pad a (N + K + 1 + 1)) M - (pad a (N + K + 1 + 1)) (X (K + 1))) ^ 2 ≤ d * Nd ((pad a (N + K + 1 + 1)) M - (pad a (N + K + 1 + 1)) (X (K + 1)))
    have h3 : gDot (padD L L S) (pad L L M - X (K + 1)) =
        gDot (padD a (N + K + 1 + 1) S) (pad a _ M - pad a _ (X (K + 1))) := by
      rw [(gDot_sub ..).2, (gDot_sub ..).2, ← gDot_pad (a := a) (b := L) _ _ S (X _), e.1,
        gDot_pad _ _ S M, gDot_pad _ _ S M, gDot_pad] <;> omega
    --> h3 : gDot ((padD L L) S) ((pad L L) M - X (K + 1)) = gDot ((padD a (N + K + 1 + 1)) S) ((pad a (N + K + 1 + 1)) M - (pad a (N + K + 1 + 1)) (X (K + 1)))
    rw [sum_range_succ, h3, Nat.cast_succ, ← add_assoc N]
    --> ⊢ d * Q a (N + K + 1 + 1) (twoOut ((pad a (N + K + 1 + 1)) M - (pad a (N + K + 1 + 1)) (X (K + 1)))) + (∑ x ∈ range K, gDot ((padD L L) S) ((pad L L) M - X (x + 1)) ^ 2 + gDot ((padD a (N + K + 1 + 1)) S) ((pad a (N + K + 1 + 1)) M - (pad a (N + K + 1 + 1)) (X (K + 1))) ^ 2) ≤ d * C + (↑K + 1) * (p * d)
    linear_combination ih (by omega) (a + 1) (by omega) (by omega) + h2 +
      mul_le_mul_of_nonneg_left (h1.trans (add_le_add le_rfl (hp _ _ (by omega) (by omega)))) hd.1

theorem gDot_dualRes (F X Y : Two (m + 1) n) : gDot (dualRes σP σH F) X + gDot (back σP σH F) Y / 3 =
    mass σH X + gDot F (boxStep σP σH (twoOut Y) X) + gDot (back σP σH F) X / 3 := by
  have h : (vecMulVec (gMass σH m n) (gMass σH m n) * X).trace = mass σH X := by
    rw [trace_mul_comm, mul_vecMulVec, trace_vecMulVec, dotProduct_comm]; /-> ⊢ gMass σH m n ⬝ᵥ X *ᵥ gMass σH m n = mass σH X -/ rfl
  mat_simp [gDot_eq, dualRes, both_def, boxStep, gFlow, twoOut, h, trace_mul_comm (sideOut _ _)ᵀ,
    trace_mul_comm (gKick _ _ _ _)ᵀ, trace_mul_comm (gHop _ _ _ _)ᵀ, trace_mul_comm (sideOut _ _)]
  ring

theorem gCross_eq (M F : Two (m + 1) n) : gCross σP σH M F = gDot (dualRes σP σH F) M :=
  (add_right_cancel (gDot_dualRes F M M)).symm

theorem Tracks.value (hP : IsLeg σP m) (hH : IsLeg σH n) {M F : Two (m + 1) (n + 1)} (hM : IsLevel M)
    (hS : Tracks σP σH M (dualRes σP σH (pad _ _ F) - single 0 0 τ₀) v)
    (hG : Tracks σP σH M (back σP σH (pad _ _ F)) w) (h0 : 0 < η) (hη : v < η ^ 2) (hs : s ^ 2 = 1) :
    s * (1 - 3 * (gCross σP σH (pad (m + 1) (n + 2) M) (pad _ _ F) + s * η) * value) ≤ 0 := by
  obtain ⟨C, hS⟩ := hS
  --> C : ℝ
  --> hS : ∀ (K : ℕ), ∀ᶠ (L : ℕ) in atTop, ∀ (X : ℕ → Two (L + 1) L), IsRun σP σH X → ∑ k ∈ range K, gDot ((padD L L) …) ((pad L L) M - X (k + 1)) ^ 2 ≤ C + ↑K * v
  obtain ⟨D, hG⟩ := hG
  --> D : ℝ
  --> hG : ∀ (K : ℕ), ∀ᶠ (L : ℕ) in atTop, ∀ (X : ℕ → Two (L + 1) L), IsRun σP σH X → ∑ k ∈ range K, gDot ((padD L L) …) ((pad L L) M - X (k + 1)) ^ 2 ≤ D + ↑K * w
  obtain ⟨δ, hδ, eδ⟩ := exists_pos_mul_lt (sub_pos.2 hη) w
  --> δ : ℝ;  hδ : 0 < δ;  eδ : w * δ < η ^ 2 - v
  have lP : IsLeg σP (m + n) := hP.mono (by omega)
  have lH : IsLeg σH (m + n) := hH.mono (by omega)
  set g₀ := gDot (padD (m + 1) (n + 2) (back σP σH (pad (m + 1) (n + 2) F))) (pad _ _ (M - single 0 0 1))
  refine value_of_run lP lH (C := (C + δ * (D + g₀ ^ 2) + δ * (η / δ / 3) ^ 2) / (2 * η) - s * g₀ / 3) fun K => ?_
  --> K : ℕ
  --> ⊢ ∀ᶠ (L : ℕ) in atTop, ∀ (X : ℕ → Two (L + 1) L), IsRun σP σH X → s * (∑ k ∈ range K, mass σH (X (k + 1)) - ↑K * …) ≤ (C + δ * (D + g₀ ^ 2) + δ * (η / δ / 3) ^ 2) / (2 * η) - s * g₀ / 3
  filter_upwards [hS K, hG K, eventually_gt_atTop (m + n + K + 1)] with L hS hG hL X r
  --> L : ℕ
  --> hS : ∀ (X : ℕ → Two (L + 1) L), IsRun σP σH X → ∑ k ∈ range K, gDot ((padD L L) (dualRes σP σH ((pad (m + 1) (n + 1 + 1)) F) - single 0 0 τ₀)) ((pad L L) M - X (k + 1)) ^ 2 ≤ C + ↑K * v
  --> hG : ∀ (X : ℕ → Two (L + 1) L), IsRun σP σH X → ∑ k ∈ range K, gDot ((padD L L) ((back σP σH) ((pad (m + 1) (n + 1 + 1)) F))) ((pad L L) M - X (k + 1)) ^ 2 ≤ D + ↑K * w
  --> hL : m + n + K + 1 < L;  X : ℕ → Two (L + 1) L;  r : IsRun σP σH X
  let u (k) := gDot (padD L L (dualRes σP σH (pad (m + 1) (n + 2) F) - single 0 0 τ₀)) (pad L L M - X k)
  let g (k) := gDot (padD L L (back σP σH (pad (m + 1) (n + 2) F))) (pad L L M - X k)
  have e0 : g 0 = g₀ := by
    simp only [g, g₀]
    --> ⊢ gDot ((padD L L) ((back σP σH) ((pad (m + 1) (n + 2)) F))) ((pad L L) M - X 0) = gDot ((padD (m + 1) (n + 2)) ((back σP σH) ((pad (m + 1) (n + 2)) F))) ((pad (m + 1) (n + 2)) (M - single 0 0 1))
    rw [r.zero, ← @pad_single _ _ m (n + 1), ← map_sub, gDot_pad, gDot_pad] <;> omega
  have e (k) (hk : k < K) : mass σH (X (k + 1)) =
      gCross σP σH (pad (m + 1) (n + 2) M) (pad _ _ F) - u (k + 1) + (g (k + 1) - g k) / 3 := by
    have h1 := @gDot_dualRes σP σH _ _ (pad L L F) (X (k + 1)) (X k)
    --> h1 : gDot (dualRes σP σH ((pad L L) F)) (X (k + 1)) + gDot ((back σP σH) ((pad L L) F)) (X k) / 3 = mass σH (X (k + 1)) + gDot ((pad L L) F) (boxStep σP σH (twoOut (X k)) (X (k + 1))) + gDot ((back σP σH) ((pad L L) F)) (X (k + 1)) / 3
    have h2 : gDot (dualRes σP σH (pad (m + 1) (n + 2) F)) (pad _ _ M) =
        gDot (dualRes σP σH (pad L L F)) (pad _ _ M) := by
      rw [dualRes_pad hP hH, dualRes_pad hP hH (a := L), gDot_pad, gDot_pad] <;> omega
    --> h2 : gDot (dualRes σP σH ((pad (m + 1) (n + 2)) F)) ((pad (m + 1) (n + 2)) M) = gDot (dualRes σP σH ((pad L L) F)) ((pad L L) M)
    have h3 : gDot (padD L L (single 0 0 τ₀ : Two (m + 2) (n + 2))) (pad L L M - X (k + 1)) = 0 := by
      rw [← mul_one τ₀, ← smul_eq_mul, ← smul_single, map_smul, twoMap_single (by simp)]
      --> ⊢ gDot (τ₀ • single 0 0 1) ((pad L L) M - X (k + 1)) = 0
      · simp [gDot_eq, trace_single_mul, (isLevel_pad hM).vac,
          (r.isLevel lP lH (k := k + 1) (by omega) (by omega)).vac]
      --> ⊢ vacOp 0 (n + 1 + 1) * (spread L (n + 1))ᵀ = vacOp 0 L
      · rw [← transpose_inj]; /-> ⊢ (vacOp 0 (n + 1 + 1) * (spread L (n + 1))ᵀ)ᵀ = (vacOp 0 L)ᵀ -/ simp
    rw [r.step, back_pad hP (hH.mono n.le_succ) (by omega) (by omega), gDot_eq _ 0] at h1
    --> h1 : … + gDot ((padD L L) ((back σP σH) ((pad (m + 1) (n.succ + 1)) F))) (X k) / 3 = mass σH (X (k + 1)) + (((pad L L) F)ᵀ * 0).trace + gDot ((padD L L) ((back σP σH) ((pad (m + 1) (n.succ + 1)) F))) (X (k + 1)) / 3
    rw [dualRes_pad hP hH (a := L) (by omega) (by omega)] at h1 h2
    --> h1 : gDot ((padD L L) (dualRes σP σH ((pad (m + 1) (n + 2)) F))) (X (k + 1)) + … = …
    --> h2 : … = gDot ((padD L L) (dualRes σP σH ((pad (m + 1) (n + 2)) F))) ((pad L L) M)
    simp only [u, g, gCross_eq, map_sub, gDot_sub, Matrix.mul_zero, trace_zero] at h1 h3 ⊢
    --> h1 : … = mass σH (X (k + 1)) + 0 + …
    --> h3 : gDot ((padD L L) (single 0 0 τ₀)) ((pad L L) M) - gDot ((padD L L) (single 0 0 τ₀)) (X (k + 1)) = 0
    --> ⊢ (long)
    linarith
  --> e : ∀ k < K, mass σH (X (k + 1)) = gCross σP σH ((pad (m + 1) (n + 2)) M) ((pad (m + 1) (n + 2)) F) - u (k + 1) + (g (k + 1) - g k) / 3
  have h1 := sum_le_sum fun k (_ : k ∈ range K) => two_mul_le_add_sq (-s * η) (u (k + 1))
  --> h1 : ∑ i ∈ range K, 2 * (-s * η) * u (i + 1) ≤ ∑ i ∈ range K, ((-s * η) ^ 2 + u (i + 1) ^ 2)
  have h2 : g K ^ 2 ≤ _ := single_le_sum (fun k _ => sq_nonneg (g k)) (self_mem_range_succ K)
  --> h2 : g K ^ 2 ≤ ∑ x ∈ range (K + 1), g x ^ 2
  rw [sum_range_succ'] at h2
  --> h2 : g K ^ 2 ≤ ∑ k ∈ range K, g (k + 1) ^ 2 + g 0 ^ 2
  rw [sum_congr rfl fun k hk => e k (mem_range.1 hk), sum_add_distrib, ← sum_div, sum_range_sub,
    le_sub_iff_add_le, le_div_iff₀ (by positivity), ← e0]
  --> ⊢ (s * (∑ x ∈ range K, (… - u (x + 1)) + (g K - g 0) / 3 - ↑K * (gCross σP σH ((pad (m + 1) (n + 2)) M) ((pad (m + 1) (n + 2)) F) + s * η)) + s * g 0 / 3) * (2 * η) ≤ C + δ * (D + g 0 ^ 2) + δ * (η / δ / 3) ^ 2
  simp only [sum_sub_distrib, sum_add_distrib, sum_const, card_range, nsmul_eq_mul] at h1 ⊢
  --> h1 : ∑ i ∈ range K, 2 * (-s * η) * u (i + 1) ≤ ↑K * (-s * η) ^ 2 + ∑ x ∈ range K, u (x + 1) ^ 2
  --> ⊢ (s * (↑K * … - ∑ x ∈ range K, u (x + 1) + (g K - g 0) / 3 - …) + s * g 0 / 3) * (2 * η) ≤ …
  rw [← mul_sum] at h1
  --> h1 : 2 * (-s * η) * ∑ i ∈ range K, u (i + 1) ≤ ↑K * (-s * η) ^ 2 + ∑ x ∈ range K, u (x + 1) ^ 2
  linear_combination h1 + hS X r + δ * (h2 + hG X r + sq_nonneg (s * g K - η / δ / 3)) + (K : ℝ) * eδ.le +
    (δ * g K ^ 2 - K * η ^ 2) * hs - 2 * s * g K / 3 * mul_div_cancel₀ η hδ.ne'

end Gen

/-- `1 / (3 * value)` is within `√(p * d)` of `gCross M F`. The last `P` site and the last two `H` sites
of the box are Laguerre. -/
theorem bounds_of_cert {Np Nd : BoxNorm} (hP : IsLeg σP m) (hH : IsLeg σH n) (hS : GStable σP σH Np Nd)
    (fin : ∀ R : Two (m + 2) (n + 2), (∃ p, PrimalLe Np R p) ∧ ∃ d, DualLe Nd R d)
    {M F : Two (m + 2) (n + 2)} (sM : Spare M) (sF : Spare F) (hM : IsLevel M) {p d η τ₀ : ℝ}
    (hp : PrimalLe Np (primalRes σP σH M) p) (hd : DualLe Nd (dualRes σP σH F - single 0 0 τ₀) d)
    (h0 : 0 < η) (hη : p * d < η ^ 2) {b : ℝ} (hb : 0 ≤ b) :
    (3 * b * (gCross σP σH M F + η) ≤ 1 → Lower b) ∧ (1 ≤ 3 * b * (gCross σP σH M F - η) → Upper b) := by
  rw [← exists_pad sM] at hp ⊢
  --> hp : PrimalLe Np (primalRes σP σH ((pad (m + 1) (n + 1 + 1)) ((pad m (n + 1)) M))) p
  --> ⊢ (3 * b * (gCross σP σH ((pad (m + 1) (n + 1 + 1)) ((pad m (n + 1)) M)) F + η) ≤ 1 → Lower b) ∧ (1 ≤ 3 * b * (gCross σP σH ((pad (m + 1) (n + 1 + 1)) ((pad m (n + 1)) M)) F - η) → Upper b)
  rw [← exists_pad sF] at hd ⊢
  --> hd : DualLe Nd (dualRes σP σH ((pad (m + 1) (n + 1 + 1)) ((pad m (n + 1)) F)) - single 0 0 τ₀) d
  --> ⊢ (3 * b * (gCross σP σH … ((pad (m + 1) (n + 1 + 1)) ((pad m (n + 1)) F)) + η) ≤ 1 → Lower b) ∧ (1 ≤ 3 * b * (gCross σP σH … ((pad (m + 1) (n + 1 + 1)) ((pad m (n + 1)) F)) - η) → Upper b)
  have t {S d} := tracks (S := S) (d := d) hP (hH.mono n.le_succ) hS (isLevel_pad hM) (fun R => (fin R).1) hp
  --> t : ∀ {S : Two (m + 2) (n.succ + 1)} {d : ℝ}, DualLe Nd S d → Tracks σP σH ((pad m n.succ) M) S (p * d)
  have k (s) := (t hd).value (s := s) hP hH (isLevel_pad hM) (t (fin _).2.choose_spec) h0 hη
  --> k : ∀ (s : ℝ), s ^ 2 = 1 → s * (1 - 3 * (gCross σP σH ((pad (m + 1) (n + 2)) ((pad m (n + 1)) M)) ((pad (m + 1) (n + 2)) ((pad m (n + 1)) F)) + s * η) * value) ≤ 0
  have v : 0 ≤ value := lower_of_frequently fun _ _ => .of_forall fun L => by linarith [(current_mem L).1]
  unfold Lower Upper
  --> ⊢ (… → b ≤ value) ∧ (… → value ≤ b)
  exact ⟨fun h => by linear_combination value * h + b * k 1 (by simp),
    fun h => by linear_combination value * h + b * k (-1) (by simp)⟩

end

end SB

end

section -- SD.Response



/-! What the link needs from a proof of stability, and how a storage function gives it. -/

namespace SB.SD
open Matrix Kronecker Gen Finset

noncomputable section
variable {σ σP σH : ℕ → Site} {N a b m n : ℕ}

/-- The sites of `P` after `d`. -/
def tail (σ : ℕ → Site) (j : ℕ) : Site := σ (j + 1)

theorem _root_.SB.IsLeg.tail (h : IsLeg σ (N + 1)) : IsLeg (tail σ) N :=
  ⟨fun _ => h.pos _, fun _ e => h.lag _ (Nat.succ_le_succ e)⟩

def input (σ : ℕ → Site) : Two (m + 1) (n + 1) →ₗ[ℝ] Two (m + 1) (n + 1) :=
  (3⁻¹ : ℝ) • (sq (gauge _ _) - sq (gauge _ _ * slide σ m n))

def probe (R : Two m n) : Two n m := mirror (sq (gauge m n)ᵀ R)

/-- The value on `M` of the continuation of a dual residual. -/
def read (S : Two (m + 1) (n + 1)) (M : Two (a + 1) b) : ℝ := gDot (padD a b S) M

def drive (σ : ℕ → Site) (R : Two (m + 2) n) : Boxes := fun a b => input σ (padP a (b + 1) R)

/-- `s` times the mean response to `R` is at most `B`, and no other reading grows linearly. -/
def Responds (σ : ℕ → Site) (R : Two (n + 2) (n + 2)) (s B : ℝ) : Prop :=
  ∃ N > n + 1, ∀ z (M G : Two (n + 2) (n + 2)), Run (tail σ) σ N (drive σ R) z → IsDiff M →
    (∀ a, z a N = pad a _ M) → ∀ ε > 0, ∃ C, ∀ K : ℕ,
      ∑ k ∈ range K, s * read (probe R) (z N (N + k + 1)) + read G (z N (N + K)) ≤ C + K * (B + ε)

theorem Responds.mono {R : Two (n + 2) (n + 2)} {s B B'} (h : Responds σ R s B) (e : B ≤ B') :
    Responds σ R s B' := by
  unfold Responds at *
  --> h : ∃ N > n + 1, ∀ (z : Boxes) (M G : Two (n + 2) (n + 2)), Run (tail σ) σ N (drive σ R) z → IsDiff M → (∀ (a : ℕ), z a N = (pad a (N + 1)) M) → ∀ ε > 0, ∃ C, ∀ (K : ℕ), ∑ k ∈ range K, s * read (probe R) (z N (N + k + 1)) + read G (z N (N + K)) ≤ C + ↑K * (B + ε)
  --> ⊢ ∃ N > n + 1, ∀ (z : Boxes) (M G : Two (n + 2) (n + 2)), Run (tail σ) σ N (drive σ R) z → IsDiff M → (∀ (a : ℕ), z a N = (pad a (N + 1)) M) → ∀ ε > 0, ∃ C, ∀ (K : ℕ), ∑ k ∈ range K, s * read (probe R) (z N (N + k + 1)) + read G (z N (N + K)) ≤ C + ↑K * (B' + ε)
  peel h with N _ z M G _ _ _ ε hε C K h
  --> N : ℕ;  a✝³ : N > n + 1;  z : Boxes;  M G : Two (n + 2) (n + 2);  a✝² : Run (tail σ) σ N (drive σ R) z
  --> a✝¹ : IsDiff M;  a✝ : ∀ (a : ℕ), z a N = (pad a (N + 1)) M;  ε : ℝ;  hε : ε > 0;  C : ℝ;  K : ℕ
  --> h : ∑ k ∈ range K, s * read (probe R) (z N (N + k + 1)) + read G (z N (N + K)) ≤ C + ↑K * (B + ε)
  grw [h, e]

theorem read_pad {k l} (ha : m ≤ a) (hb : l ≤ b) (S : Two (m + 1) (n + 1)) (M : Two (k + 1) l) :
    read S (pad a b M) = read S M := gDot_pad ha hb S M

theorem read_add (c : ℝ) (S G : Two (m + 1) (n + 1)) (M : Two (a + 1) b) :
    read (S + G) M = read S M + read G M ∧ read (c • S) M = c * read S M := by mat_simp [read, gDot_eq]

theorem Responds.smul {R : Two (n + 2) (n + 2)} {s B c} (h : Responds σ R s B) (e : 0 < c) :
    Responds σ R (c * s) (c * B) := by
  refine h.imp fun N h => ⟨h.1, fun z M G r hM h0 ε hε => ?_⟩
  --> N : ℕ
  --> h : N > n + 1 ∧ ∀ (z : Boxes) (M G : Two (n + 2) (n + 2)), Run (tail σ) σ N (drive σ R) z → IsDiff M → (∀ (a : ℕ), z a N = (pad a (N + 1)) M) → ∀ ε > 0, ∃ C, ∀ (K : ℕ), ∑ k ∈ range K, s * read (probe R) (z N (N + k + 1)) + read G (z N (N + K)) ≤ C + ↑K * (B + ε)
  --> z : Boxes;  M G : Two (n + 2) (n + 2);  r : Run (tail σ) σ N (drive σ R) z;  hM : IsDiff M
  --> h0 : ∀ (a : ℕ), z a N = (pad a (N + 1)) M;  ε : ℝ;  hε : ε > 0
  --> ⊢ ∃ C, ∀ (K : ℕ), ∑ k ∈ range K, c * s * read (probe R) (z N (N + k + 1)) + read G (z N (N + K)) ≤ C + ↑K * (c * B + ε)
  obtain ⟨C, h⟩ := h.2 z M (c⁻¹ • G) r hM h0 _ (div_pos hε e)
  --> C : ℝ;  h : ∀ (K : ℕ), … + read (c⁻¹ • G) (z N (N + K)) ≤ C + ↑K * (B + ε / c)
  refine ⟨c * C, fun K => ?_⟩
  --> K : ℕ
  --> ⊢ ∑ k ∈ range K, c * s * read (probe R) (z N (N + k + 1)) + read G (z N (N + K)) ≤ c * C + ↑K * (c * B + ε)
  simp only [← mul_sum, (read_add _ _ 0 _).2] at h ⊢
  --> h : ∀ (K : ℕ), s * ∑ i ∈ range K, read (probe R) (z N (N + i + 1)) + c⁻¹ * read G (z N (N + K)) ≤ C + ↑K * (B + ε / c)
  --> ⊢ c * s * ∑ i ∈ range K, read (probe R) (z N (N + i + 1)) + read G (z N (N + K)) ≤ c * C + ↑K * (c * B + ε)
  linear_combination c * h K + (K * ε - read G (z N (N + K))) * mul_inv_cancel₀ e.ne'

theorem isDiff_pad {M : Two (m + 1) n} (h : IsDiff M) : IsDiff (pad a b M) := by
  have k {M : Two (m + 1) n} (h : IsDiff M) : IsLevel (M + single 0 0 1) :=
    ⟨by simp [h.vac], fun x y e => by simp [h.neutral x y e, show 0 ≠ x by rintro rfl; /-> h✝ : IsDiff M✝;  y : Side (m + 1) n;  e : 0.1.pop ≠ 0.2.pop  ⊢ False -/ simp at e]⟩
  simpa using (@isLevel_pad a b _ _ _ (k h)).sub (isLevel_pad (@k 0 ⟨rfl, by simp⟩))

/-- One level of a dissipation inequality. -/
def Pays (σ : ℕ → Site) (N : ℕ) (Q : ∀ a b, Two (a + 1) (b + 1) → ℝ) (R G : Two (n + 2) (n + 2)) (B : ℝ) : Prop :=
  ∀ a ≥ N, ∀ b ≥ N, ∀ Y M, IsDiff Y → IsDiff M → gStep (tail σ) σ (twoOut Y) M = drive σ R a (b + 1) →
    Q a (b + 1) M + read G M ≤ Q (a + 1) b Y + B

variable {Np Nd : BoxNorm} {R : Two (n + 2) (n + 2)} {s B p d : ℝ}

theorem responds_of_storage (hN : n + 1 < N) {Q} (h : Pays σ N Q R (s • probe R) B)
    (pos : ∀ b ≥ N, ∀ M, IsDiff M → 0 ≤ Q N b M) (last : ∀ G, ∃ B, Pays σ N Q R G B)
    (first : ∀ z : Two (n + 2) (n + 2), IsDiff z → ∃ C, ∀ a ≥ N, Q a N (pad a _ z) ≤ C) : Responds σ R s B := by
  refine ⟨N, hN, fun z M G r hM h0 ε hε => ?_⟩
  --> z : Boxes;  M G : Two (n + 2) (n + 2);  r : Run (tail σ) σ N (drive σ R) z;  hM : IsDiff M
  --> h0 : ∀ (a : ℕ), z a N = (pad a (N + 1)) M;  ε : ℝ;  hε : ε > 0
  --> ⊢ ∃ C, ∀ (K : ℕ), ∑ k ∈ range K, s * read (probe R) (z N (N + k + 1)) + read G (z N (N + K)) ≤ C + ↑K * (B + ε)
  obtain ⟨C, hC⟩ := first M hM
  --> C : ℝ;  hC : ∀ a ≥ N, Q a N ((pad a (N + 1)) M) ≤ C
  obtain ⟨D, hD⟩ := last (s • probe R + G)
  --> D : ℝ;  hD : Pays σ N Q R (s • probe R + G) D
  have step {G B} (h : Pays σ N Q R G B) (a) (ha : N ≤ a) (k) := h a ha (N + k) (by omega) _ _
    (r.diff _ _ (by omega) (by omega)) (r.diff _ _ ha (by omega)) (r.step _ _ ha (by omega))
  --> step : ∀ {G : Two (n + 2) (n + 2)} {B : ℝ}, Pays σ N Q R G B → ∀ (a : ℕ), N ≤ a → ∀ (k : ℕ), Q a (N + k + 1) (z a (N + k + 1)) + read G (z a (N + k + 1)) ≤ Q (a + 1) (N + k) (z (a + 1) (N + k)) + B
  have sum (K) : ∀ a ≥ N, Q a _ (z a (N + K)) + ∑ k ∈ range K, s * read (probe R) (z N (N + k + 1)) ≤ C + K * B := by
    induction K with intro a ha
    --> a : ℕ;  ha : a ≥ N
    --> ⊢ Q a (N + 0) (z a (N + 0)) + ∑ k ∈ range 0, s * read (probe R) (z N (N + k + 1)) ≤ C + ↑0 * B
    | zero => simpa [h0] using hC a ha
    | succ K ih =>
      --> ih : ∀ a ≥ N, Q a (N + K) (z a (N + K)) + ∑ k ∈ range K, s * read (probe R) (z N (N + k + 1)) ≤ C + ↑K * B
      --> a : ℕ;  ha : a ≥ N
      --> ⊢ Q a (N + (K + 1)) (z a (N + (K + 1))) + ∑ k ∈ range (K + 1), … ≤ C + ↑(K + 1) * B
      rw [sum_range_succ, r.cut N a _ le_rfl ha (by omega), read_pad hN.le le_rfl, ← (read_add s _ 0 _).2, Nat.cast_succ,
        ← add_assoc N]
      --> ⊢ Q a (N + K + 1) (z a (N + K + 1)) + (∑ x ∈ range K, s * read (probe R) (z N (N + x + 1)) + read (s • probe R) (z a (N + K + 1))) ≤ C + (↑K + 1) * B
      linear_combination step h a ha K + ih (a + 1) (by omega)
  --> sum : ∀ (K a : ℕ), a ≥ N → Q a (N + K) (z a (N + K)) + ∑ k ∈ range K, s * read (probe R) (z N (N + k + 1)) ≤ C + ↑K * B
  refine ⟨max (read G (z N N)) (C + D - B), fun | 0 => by simp | K + 1 => ?_⟩
  --> K : ℕ
  --> ⊢ ∑ k ∈ range (K + 1), … + read G (z N (N + (K + 1))) ≤ max (read G (z N N)) (C + D - B) + ↑(K + 1) * (B + ε)
  have := step hD N le_rfl K
  --> this : Q N (N + K + 1) (z N (N + K + 1)) + read (s • probe R + G) (z N (N + K + 1)) ≤ Q (N + 1) (N + K) (z (N + 1) (N + K)) + D
  simp only [(read_add s ..).1, (read_add s _ 0 _).2] at this
  --> this : Q N (N + K + 1) (z N (N + K + 1)) + (s * read (probe R) (z N (N + K + 1)) + read G (z N (N + K + 1))) ≤ …
  grw [sum_range_succ, ← le_max_right, ← hε.le, Nat.cast_succ, ← add_assoc N]
  --> ⊢ ∑ x ∈ range K, s * read (probe R) (z N (N + x + 1)) + s * read (probe R) (z N (N + K + 1)) + read G (z N (N + K + 1)) ≤ C + D - B + (↑K + 1) * (B + 0)
  linear_combination this + sum K (N + 1) (by omega) + pos (N + K + 1) (by omega) _ (r.diff _ _ le_rfl (by omega))

def ReadLe (Nd : BoxNorm) (N : ℕ) (G : Two (n + 2) (n + 2)) (d : ℝ) : Prop :=
  ∀ a ≥ N, ∀ b > N, ∀ E : Two (a + 1) b, IsDiff E → read G E ≤ Nd E + d

/-- The old notion of stability suffices. -/
theorem responds_of_stable (hσ : IsLeg σ (n + 1)) (h : GStable (tail σ) σ Np Nd)
    (finP : ∀ R : Two (n + 3) (n + 3), ∃ p, PrimalLe Np R p) (finD : ∀ G : Two (n + 2) (n + 2), ∃ d, ReadLe Nd N G d)
    (hp : ∀ a ≥ N, ∀ b ≥ N, Np (drive σ R a b) ≤ p) (hd : ReadLe Nd N (s • probe R) d) : Responds σ R s (p + d) := by
  obtain ⟨K, Q, hQ⟩ := h
  --> K : ℕ;  Q : (m n : ℕ) → Two m n → ℝ
  --> hQ : ∀ (m n : ℕ), K ≤ m → K ≤ n → Q m n 0 = 0 ∧ (∀ (Y : Two m n), 0 ≤ Q m n Y) ∧ ∀ (Y : Two (m + 1) n) (M : Two (m + 1) (n + 1)), IsDiff M → Q m (n + 1) (twoOut M) + Nd M ≤ Q (m + 1) n Y + Np (gStep (tail σ) σ Y M)
  obtain ⟨L, hL⟩ := exists_gt (N + K + n + 1)
  --> L : ℕ;  hL : N + K + n + 1 < L
  have pay {G d} (hd : ReadLe Nd N G d) : Pays σ L (fun _ _ M => Q _ _ (twoOut M)) R G (p + d) := by
    intro a ha b hb Y M _ hM e
    --> a : ℕ;  ha : a ≥ L;  b : ℕ;  hb : b ≥ L;  Y : Two (a + 1 + 1) (b + 1);  M : Two (a + 1) (b + 1 + 1)
    --> a✝ : IsDiff Y;  hM : IsDiff M;  e : gStep (tail σ) σ (twoOut Y) M = drive σ R a (b + 1)
    --> ⊢ … a (b + 1) M + read G M ≤ (fun x x_1 M => Q x (x_1 + 1) (twoOut M)) (a + 1) b Y + (p + d)
    linear_combination (hQ _ _ (by omega) (by omega)).2.2 (twoOut Y) M hM + hd a (by omega) _ (by omega) M hM +
      hp a (by omega) (b + 1) (by omega) + congr(Np $e)
  --> pay : ∀ {G : Two (n + 2) (n + 2)} {d : ℝ}, ReadLe Nd N G d → Pays σ L (fun x x_1 M => Q x (x_1 + 1) (twoOut M)) R G (p + d)
  refine responds_of_storage (by omega) (pay hd) (fun b _ _ _ => (hQ _ _ (by omega) (by omega)).2.1 _)
    (fun G => ⟨_, pay (finD G).choose_spec⟩) fun z hz => ?_
  --> z : Two (n + 2) (n + 2);  hz : IsDiff z  ⊢ ∃ C, ∀ a ≥ L, Q a (L + 1) (twoOut ((pad a (L + 1)) z)) ≤ C
  obtain ⟨C, hC⟩ := finP (boxStep (tail σ) σ (twoOut (pad _ _ (0 : Two (n + 2) (n + 2)))) (pad _ _ z))
  --> C : ℝ
  --> hC : PrimalLe Np (boxStep (tail σ) σ (twoOut ((pad (n + 2) (n + 3)) 0)) ((pad (n + 2) (n + 3)) z)) C
  obtain ⟨D, hD⟩ := finD 0
  --> D : ℝ;  hD : ReadLe Nd N 0 D
  refine ⟨C + D, fun a ha => ?_⟩
  --> a : ℕ;  ha : a ≥ L  ⊢ Q a (L + 1) (twoOut ((pad a (L + 1)) z)) ≤ C + D
  have h1 := (hQ a L (by omega) (by omega)).2.2 0 _ (isDiff_pad hz)
  --> h1 : Q a (L + 1) (twoOut ((pad a (L + 1)) z)) + Nd ((pad a (L + 1)) z) ≤ Q (a + 1) L 0 + Np (gStep (tail σ) σ 0 ((pad a (L + 1)) z))
  have h2 := hC a (L + 1) (by omega) (by omega)
  --> h2 : Np ((padP a (L + 1)) (boxStep (tail σ) σ (twoOut ((pad (n + 2) (n + 3)) 0)) ((pad (n + 2) (n + 3)) z))) ≤ C
  rw [← boxStep_pad (hσ.tail.mono n.le_succ) (hσ.mono (by omega)) (by omega) (by omega),
    ← gStep_pad (hσ.mono (by omega)) (by omega) (by omega), twoOut_eq, map_zero, map_zero] at h2
  --> h2 : Np (gStep (tail σ) σ 0 ((pad a (L + 1)) z)) ≤ C
  rw [(hQ _ _ (by omega) (by omega)).1] at h1
  --> h1 : Q a (L + 1) (twoOut ((pad a (L + 1)) z)) + Nd ((pad a (L + 1)) z) ≤ 0 + Np (gStep (tail σ) σ 0 ((pad a (L + 1)) z))
  have h3 := hD a (by omega) (L + 1) (by omega) _ (isDiff_pad hz)
  --> h3 : read 0 ((pad a (L + 1)) z) ≤ Nd ((pad a (L + 1)) z) + D
  simp [read, gDot] at h3
  --> h3 : 0 ≤ Nd ((pad a (L + 1)) z) + D
  linear_combination h1 + h2 + h3

end

end SB.SD

end

section -- SD.Dual


/-! One self-dual state gives both a primal and a dual certificate. -/

namespace SB.SD
open Matrix Kronecker Gen
open Stab (par)

noncomputable section
variable {σ : ℕ → Site} {N i a b m n : ℕ}

/-! ### One leg -/

theorem tail_eq : gPsi σ (i + 1) n = gPsi (tail σ) i n ∧ gCas σ (i + 1) n = gCas (tail σ) i n ∧
    gShift σ (i + 1) n = gShift (tail σ) i n ∧ gBack σ (i + 1) n = gBack (tail σ) i n := by
  induction n generalizing i <;> simp [gPsi, gCas, gShift, gBack, tail, funext_iff (α := Bool), *]

theorem par_rel : par n * gPsi σ i n = -(gPsi σ i n * par n) ∧ par n * gCas σ i n = gCas σ i n * par n ∧
    par n * gShift σ i n false = gShift σ i n false * par n ∧ par n * gShift σ i n true = -(gShift σ i n true * par n) ∧
    par n * gBack σ i n false = gBack σ i n false * par n ∧ par n * gBack σ i n true = -(gBack σ i n true * par n) := by
  induction n generalizing i <;> mat_eq [par, gPsi, gCas, gShift, gBack, *]

theorem gBack_rel (h : IsLeg σ N) :
    gPsi σ i n * gBack σ i n false = gBack σ i n false * gPsi σ i n + gBack σ i n true ∧
    gPsi σ i n * gBack σ i n true = -(gBack σ i n true * gPsi σ i n) ∧
    gCas σ i n * gBack σ i n false = gBack σ i n false * gCas σ i n ∧
    gCas σ i n * gBack σ i n true =
      gBack σ i n true * gCas σ i n - (2⁻¹ : ℝ) • gBack σ i n true - gBack σ i n false * gPsi σ i n := by
  induction n generalizing i with
  --> ⊢ gPsi σ i 0 * gBack σ i 0 false = gBack σ i 0 false * gPsi σ i 0 + gBack σ i 0 true ∧ gPsi σ i 0 * gBack σ i 0 true = -(gBack σ i 0 true * gPsi σ i 0) ∧ gCas σ i 0 * gBack σ i 0 false = gBack σ i 0 false * gCas σ i 0 ∧ gCas σ i 0 * gBack σ i 0 true = gBack σ i 0 true * gCas σ i 0 - 2⁻¹ • gBack σ i 0 true - gBack σ i 0 false * gPsi σ i 0
  | zero => simp [gBack, gPsi, gCas]
  | succ n ih =>
    --> ih : ∀ {i : ℕ}, gPsi σ i n * gBack σ i n false = gBack σ i n false * gPsi σ i n + gBack σ i n true ∧ gPsi σ i n * gBack σ i n true = -(gBack σ i n true * gPsi σ i n) ∧ gCas σ i n * gBack σ i n false = gBack σ i n false * gCas σ i n ∧ gCas σ i n * gBack σ i n true = gBack σ i n true * gCas σ i n - 2⁻¹ • gBack σ i n true - gBack σ i n false * gPsi σ i n
    --> ⊢ (long)
    have := (h.pos i).1
    --> this : 0 < (σ i).a  ⊢ (long)
    mat_simp [gBack, gPsi, gCas, ih]
    and_intros <;> match_scalars <;> clear * - this <;> grind only [Site.nf, Site.nt, Site.mf, Site.mt, Site.ted]

theorem gBack_gShift (h : IsLeg σ N) :
    gBack σ i n true * gShift σ i n true = 1 - gBack σ i n false * gShift σ i n false := by
  induction n generalizing i with
  --> ⊢ gBack σ i 0 true * gShift σ i 0 true = 1 - gBack σ i 0 false * gShift σ i 0 false
  | zero => simp [gBack, gShift]
  | succ n ih =>
    --> ih : ∀ {i : ℕ}, gBack σ i n true * gShift σ i n true = 1 - gBack σ i n false * gShift σ i n false
    --> ⊢ gBack σ i (n + 1) true * gShift σ i (n + 1) true = 1 - gBack σ i (n + 1) false * gShift σ i (n + 1) false
    have := h.pos i
    --> this : 0 < (σ i).a ∧ 0 < (σ i).ν + 2⁻¹
    mat_simp [gBack, gShift, one_blk, ih]
    and_intros <;> match_scalars <;> simp only [Site.nf, Site.nt, Site.mf, Site.mt, Site.ted, Site.tf, Site.tt,
      Site.ff, Site.ft, Site.det] <;> grind

theorem gShift_gBack (h : IsLeg σ N) (e : N ≤ i + n) : ∀ s t,
    gShift σ i (n + 1) s * gBack σ i (n + 1) t = if s = t then cut _ n * cut n _ else 0 := by
  induction n generalizing i with
  --> e : N ≤ i + 0
  --> ⊢ ∀ (s t : Bool), gShift σ i (0 + 1) s * gBack σ i (0 + 1) t = if s = t then cut (0 + 1) 0 * cut 0 (0 + 1) else 0
  | zero => norm_num [gBack, gShift, h.lag i e, cut, vacOp_rows, vacOp_cols, Site.nf, Site.nt]
  | succ n ih =>
    --> ih : ∀ {i : ℕ}, N ≤ i + n → ∀ (s t : Bool), gShift σ i (n + 1) s * gBack σ i (n + 1) t = if s = t then cut (n + 1) n * cut n (n + 1) else 0
    --> e : N ≤ i + (n + 1)
    --> ⊢ ∀ (s t : Bool), gShift σ i (n + 1 + 1) s * gBack σ i (n + 1 + 1) t = if s = t then cut (n + 1 + 1) (n + 1) * cut (n + 1) (n + 1 + 1) else 0
    have := h.pos i
    --> this : 0 < (σ i).a ∧ 0 < (σ i).ν + 2⁻¹
    mat_simp [gBack.eq_2 _ _ _ (n + 1), gShift.eq_2 _ _ _ (n + 1), cut.eq_1, @ih (i + 1) (by omega)]
    and_intros <;> match_scalars <;> simp only [Site.nf, Site.nt, Site.mf, Site.mt, Site.ted, Site.tf, Site.tt,
      Site.ff, Site.ft, Site.det] <;> grind

theorem gBack_cut (l : m ≤ a) (t) : cut m a * gBack σ i a t = gBack σ i m t * cut m a := by
  induction a generalizing i m t with
  --> l : m ≤ 0  ⊢ cut m 0 * gBack σ i 0 t = gBack σ i m t * cut m 0
  | zero => cases l; /-> ⊢ cut 0 0 * gBack σ i 0 t = gBack σ i 0 t * cut 0 0 -/ simp
  | succ a ih =>
    --> ih : ∀ {i m : ℕ}, m ≤ a → ∀ (t : Bool), cut m a * gBack σ i a t = gBack σ i m t * cut m a
    --> l : m ≤ a + 1  ⊢ cut m (a + 1) * gBack σ i (a + 1) t = gBack σ i m t * cut m (a + 1)
    have := @ih (i + 1) 0 a.zero_le
    --> this : ∀ (t : Bool), cut 0 a * gBack σ (i + 1) a t = gBack σ (i + 1) 0 t * cut 0 a
    obtain _ | m := m
    --> l : 0 ≤ a + 1  ⊢ cut 0 (a + 1) * gBack σ i (a + 1) t = gBack σ i 0 t * cut 0 (a + 1)
    · cases t <;> simp_all [cut, gBack, vacOp_cols]
    --> l : m + 1 ≤ a + 1
    --> ⊢ cut (m + 1) (a + 1) * gBack σ i (a + 1) t = gBack σ i (m + 1) t * cut (m + 1) (a + 1)
    · cases t <;> simp [cut, gBack, ih (Nat.le_of_succ_le_succ l)]

theorem gBack_vacOp : gBack σ i n false * vacOp n m = vacOp n m ∧ vacOp m n * gBack σ i n false = vacOp m n ∧
    vacOp m n * gBack σ i n true = 0 := by
  induction n generalizing i with
  --> ⊢ gBack σ i 0 false * vacOp 0 m = vacOp 0 m ∧ vacOp m 0 * gBack σ i 0 false = vacOp m 0 ∧ vacOp m 0 * gBack σ i 0 true = 0
  | zero => simp [gBack]
  --> ih : ∀ {i : ℕ}, gBack σ i n false * vacOp n m = vacOp n m ∧ vacOp m n * gBack σ i n false = vacOp m n ∧ vacOp m n * gBack σ i n true = 0
  --> ⊢ gBack σ i (n + 1) false * vacOp (n + 1) m = vacOp (n + 1) m ∧ vacOp m (n + 1) * gBack σ i (n + 1) false = vacOp m (n + 1) ∧ vacOp m (n + 1) * gBack σ i (n + 1) true = 0
  | succ n ih => rw [vacOp_rows, vacOp_cols]; /-> ⊢ gBack σ i (n + 1) false * rows (vacOp n m) 0 = rows (vacOp n m) 0 ∧ cols (vacOp m n) 0 * gBack σ i (n + 1) false = cols (vacOp m n) 0 ∧ cols (vacOp m n) 0 * gBack σ i (n + 1) true = 0 -/ simp [gBack, ih]

theorem cut_gBack (h : IsLeg σ N) (e : N ≤ i + m) (l : m < a) (t) :
    cut a (m + 1) * (gBack σ i (m + 1) t * cut (m + 1) m) = gBack σ i a t * cut a m := by
  induction m generalizing i a t with obtain _ | a := a <;> try omega
  --> e : N ≤ i + 0;  l : 0 < a + 1
  --> ⊢ cut (a + 1) (0 + 1) * (gBack σ i (0 + 1) t * cut (0 + 1) 0) = gBack σ i (a + 1) t * cut (a + 1) 0
  | zero => cases t <;> simp [cut, gBack, vacOp_rows, h.lag i e, gBack_vacOp]
  --> ih : ∀ {i a : ℕ}, N ≤ i + m → m < a → ∀ (t : Bool), cut a (m + 1) * (gBack σ i (m + 1) t * cut (m + 1) m) = gBack σ i a t * cut a m
  --> e : N ≤ i + (m + 1);  l : m + 1 < a + 1
  --> ⊢ cut (a + 1) (m + 1 + 1) * (gBack σ i (m + 1 + 1) t * cut (m + 1 + 1) (m + 1)) = gBack σ i (a + 1) t * cut (a + 1) (m + 1)
  | succ m ih => rw [gBack, gBack]; /-> ⊢ cut (a + 1) (m + 1 + 1) * ((σ i).ungate (gBack σ (i + 1) (m + 1)) t * cut (m + 1 + 1) (m + 1)) = (σ i).ungate (gBack σ (i + 1) a) t * cut (a + 1) (m + 1) -/ cases t <;> simp [cut.eq_1, @ih (i + 1) a (by omega) (by omega)]

theorem hole_cas (h : IsLeg σ N) (h0 : σ 0 = .lag) : gCas σ 0 _ * hole σ n = hole σ n * gCas σ 0 _ := by
  mat_eq [gCas, hole, h0, gBack_rel h]

theorem mirror_eq (y : Two m n) : mirror y = sq (turn m n) y := by
  ext
  --> i✝ j✝ : Side n m  ⊢ mirror y i✝ j✝ = (sq (turn m n)) y i✝ j✝
  simp [mirror, turn, par_eq, both_def, ← diagonal_one, diagonal_kronecker_diagonal, mul_apply, diagonal_apply]
  --> ⊢ (-1) ^ (i✝.2.pop + j✝.2.pop) * y (Prod.swap i✝) (Prod.swap j✝) = (-1) ^ i✝.2.pop * y (Prod.swap i✝) (Prod.swap j✝) * (-1) ^ j✝.2.pop
  ring

theorem ext_flat {A B : Matrix (Side a b) (Side m n) ℝ} : A = B ↔ ∀ M, A *ᵥ flat M = B *ᵥ flat M :=
  ⟨by simp +contextual, fun h => ext_of_mulVec_single fun s => h (of (Pi.single s 1).curry)⟩

theorem gMass_sd (h0 : σ 0 = .lag) : gMass σ m (n + 1) = sideMass m n := by
  simp [← gMass_lags, gMass_eq, gFirst, h0, lags]

section
variable (h : IsLeg σ N) (h0 : σ 0 = .lag)
include h0

theorem gauge_rel : gHop (tail σ) σ m _ * gauge _ (n + 1) = gauge _ _ * hop σ _ _ ∧
    gKick (tail σ) σ m _ * (sideOut _ _ * gauge _ (n + 1)) = gauge _ _ * kick σ _ _ ∧
    vacant m _ * (gauge _ _ * slide σ m n) = gauge _ _ * slide σ m n ∧ slide σ m n * redo _ _ = slide σ m n := by
  and_intros <;> rw [ext_flat] <;> sd_side <;> intros <;> mat_eq [cre0, gCas, gPsi, gShift, hole, take0, tail_eq, h0]

theorem turn_rel : (gHop (tail σ) σ n _)ᵀ * dual m n = dual m n * hop σ _ _ ∧
    (gKick (tail σ) σ n _ * sideOut _ _)ᵀ * dual m n = dual m n * kick σ _ _ ∧
    (vacant n _)ᵀ * dual m n = dual m n * redo _ _ ∧
    (gauge (n + 1) _)ᵀ * dual m n = turn _ _ := by
  have p {σ i n} := congrArg (fun x : _ × _ × _ × _ => (x.1ᵀ, x.2.1ᵀ, x.2.2.1ᵀ, x.2.2.2ᵀ))
    congr(($((@par_rel σ i n).1), $((@par_rel σ i n).2.1), $((@par_rel σ i n).2.2.1), $((@par_rel σ i n).2.2.2.1)))
  simp [par_symm] at p
  --> p : ∀ {σ : ℕ → Site} {i n : ℕ}, (gPsi σ i n)ᵀ * par n = -(par n * (gPsi σ i n)ᵀ) ∧ (gCas σ i n)ᵀ * par n = par n * (gCas σ i n)ᵀ ∧ (gShift σ i n false)ᵀ * par n = par n * (gShift σ i n false)ᵀ ∧ (gShift σ i n true)ᵀ * par n = -(par n * (gShift σ i n true)ᵀ)
  and_intros <;> rw [ext_flat] <;> sd_side <;> intros <;> mat_eq [cre0, gCas, gPsi, gShift, par, take0, tail_eq, h0, p]

theorem vac_rel : gauge _ _ *ᵥ vac m n = vac m n ∧ hop σ _ _ *ᵥ vac m n = flat 0 ∧
    kick σ _ _ *ᵥ vac m n = sideMass m n ∧ vacant _ _ *ᵥ vac m n = vac m n ∧ slide σ m n *ᵥ vac m n = vac m n ∧
    slide σ m n *ᵥ sideMass m n = vac m n ∧ dual m n *ᵥ vac m n = sideMass n m ∧ dual m n *ᵥ sideMass m n = vac n m ∧
    (slide σ m n)ᵀ *ᵥ (gauge _ _)ᵀ *ᵥ vac m n = vac m n ∧ (slide σ m n)ᵀ *ᵥ vac m n = vac m n ∧
    (gauge _ _)ᵀ *ᵥ sideMass m n = vac m n ∧ (hop σ _ _)ᵀ *ᵥ vac m n = flat 0 ∧
    (kick σ _ _)ᵀ *ᵥ vac m n = (gauge _ _)ᵀ *ᵥ vac m n ∧ (redo _ _)ᵀ *ᵥ vac m n = vac m n := by
  sd_side
  have {m n} : vacOp m n * par n = vacOp m n := by induction n <;> simp [par, vacOp_cols, *]
  have t (A : Mat m m) (B : Mat n n) : Aᵀ * vacOp m n = (vacOp n m * A)ᵀ ∧ vacOp m n * Bᵀ = (B * vacOp n m)ᵀ := by simp
  simp [-transpose_mul, cre0, gCas, gShift, hole, par, h0, gShift_vacOp, gBack_vacOp, this, (t _ 0).1, (t 0 _).2]

include h

theorem hop_slide : hop σ _ _ * slide σ m n = slide σ m n * hop σ _ _ := by
  mat_simp [hop, slide, ← transpose_mul, hole_cas h h0]

theorem kick_slide (hm : N ≤ m + 1) (hn : N ≤ n + 1) : 
    let G := grow (m + 1) (n + 1) m n; let O := gauge (m + 1 + 1) (n + 1 + 1)
    let K := kick σ (m + 1 + 1) (n + 1 + 1); let T := slide σ (m + 1) (n + 1)
    K * (T * G) = redo (m + 1 + 1) (n + 1 + 1) * G ∧ vacant (m + 1) (n + 1 + 1) * (O * G) = O * (T * (K * G)) := by
  have k {n} (e : N ≤ n + 1) := @gShift_gBack σ N 1 n h (by omega)
  --> k : ∀ {n : ℕ}, N ≤ n + 1 → ∀ (s t : Bool), gShift σ 1 (n + 1) s * gBack σ 1 (n + 1) t = if s = t then cut (n + 1) n * cut n (n + 1) else 0
  and_intros <;> rw [ext_flat] <;> sd_side <;> intros <;>
    mat_eq [cre0, gShift.eq_2 σ 0, hole, h0, cut.eq_1 n (n + 1), k, hm, hn, mul_assoc_of (k hm _ _),
      mul_assoc_of (cut_cut (.inl (Nat.le_succ _))), cut_cut, gBack_gShift h, mul_assoc_of (gBack_gShift h)]

omit h in
theorem grow_rel (hm : IsLeg (tail σ) m) (hn : IsLeg (tail σ) n) (ha : m < a) (hb : n < b) :
    let S := sideMap (spread a m) (cut (n + 2) (b + 1)); let G := grow (m + 1) (n + 1) m n
    let P (S : Matrix (Side (a + 1) (b + 1)) (Side (m + 2) (n + 2)) ℝ) (X : Boxes) :=
      X a b * grow a b m n = S * (X (m + 1) (n + 1) * G)
    S * G = grow a b m n ∧ (P S fun _ _ => hop σ _ _) ∧ (P S fun _ _ => kick σ _ _) ∧ (P S fun _ _ => redo _ _) ∧
    (P (grow a b _ _) fun _ _ => gauge _ _) ∧ P (grow a b _ _) fun m n => gauge _ _ * slide σ m n := by
  have o := outward hm (zero_add m).ge ha
  --> o : (∀ (t : Bool), spread a m * (gShift (tail σ) 0 (m + 1) t * cut (m + 1) m) = gShift (tail σ) 0 a t * cut a m) ∧ spread a m * (gPsi (tail σ) 0 (m + 1) * cut (m + 1) m) = gPsi (tail σ) 0 a * cut a m ∧ spread a m * (gCas (tail σ) 0 (m + 1) * cut (m + 1) m) = gCas (tail σ) 0 a * cut a m
  have k := cut_gBack hm (zero_add m).ge ha
  --> k : ∀ (t : Bool), cut a (m + 1) * (gBack (tail σ) 0 (m + 1) t * cut (m + 1) m) = gBack (tail σ) 0 a t * cut a m
  simp only [← Matrix.mul_assoc] at o k
  --> o : (∀ (t : Bool), spread a m * gShift (tail σ) 0 (m + 1) t * cut (m + 1) m = gShift (tail σ) 0 a t * cut a m) ∧ spread a m * gPsi (tail σ) 0 (m + 1) * cut (m + 1) m = gPsi (tail σ) 0 a * cut a m ∧ spread a m * gCas (tail σ) 0 (m + 1) * cut (m + 1) m = gCas (tail σ) 0 a * cut a m
  --> k : ∀ (t : Bool), cut a (m + 1) * gBack (tail σ) 0 (m + 1) t * cut (m + 1) m = gBack (tail σ) 0 a t * cut a m
  have r {j k l} {A : Mat a j} {B : Mat j k} {C : Mat k l} {D} (e : A * B * C = D) (M : Mat l b) :
      A * (B * (C * M)) = D * M := by simp [← e, Matrix.mul_assoc]
  dsimp only
  and_intros <;> rw [ext_flat] <;> sd_side <;> intros <;>
    mat_simp [cre0, gShift.eq_2 σ 0, gCas.eq_2 σ 0, hole, h0, cut.eq_1 _ b, cut.eq_1 n (n + 1), tail_eq, r (o.1 _), r o.2.1, r o.2.2,
      r (k _), mul_assoc_of spread_cut, mul_assoc_of (cut_cut (.inr m.le_succ)), cut_cut, cut_rel, cut_gShift hn, gBack_cut, hb, hb.le]

end

theorem dual_sideMap (P : Mat a m) (H : Mat b n) :
    dual a b * sideMap P (blk H 0 0 H)ᵀ = sideMap H (blk P 0 0 P)ᵀ * dual m n ∨ par a * P ≠ P * par m := by
  refine or_iff_not_imp_right.2 fun h => ?_
  --> h : ¬par a * P ≠ P * par m
  --> ⊢ dual a b * sideMap P (blk H 0 0 H)ᵀ = sideMap H (blk P 0 0 P)ᵀ * dual m n
  replace h := congr($(not_not.1 h)ᵀ)
  --> h : (par a * P)ᵀ = (P * par m)ᵀ
  simp only [transpose_mul, par_symm] at h
  --> h : Pᵀ * par a = par m * Pᵀ
  rw [ext_flat]; sd_side; /-> ⊢ ∀ (A B C D : Mat m n), ((blk H 0 0 H)ᵀᵀᵀᵀ * ((blk A B C D)ᵀ * (blk P 0 0 P)ᵀ) - (cre0 (b + 1))ᵀᵀᵀᵀ * ((blk H 0 0 H)ᵀᵀᵀᵀ * ((blk A B C D)ᵀ * (blk P 0 0 P)ᵀ) * (cre0 (a + 1))ᵀᵀᵀ)) * par (a + 1) = blk H 0 0 H * (((blk A B C D)ᵀ - (cre0 (n + 1))ᵀᵀᵀᵀ * ((blk A B C D)ᵀ * (cre0 (m + 1))ᵀᵀᵀ)) * par (m + 1)) * (blk P 0 0 P)ᵀᵀᵀ -/ mat_simp [cre0, par, h]

/-! ### Neutrality -/

def Deg (k : ℤ) (A : Mat m n) : Prop := ∀ p q, A p q ≠ 0 → p.pop = q.pop + k

def Keeps (A : Matrix (Side a b) (Side m n) ℝ) : Prop := ∀ x y, A x y ≠ 0 → charge y = charge x

theorem Deg.par {A : Mat m n} (h : Deg 0 A) : par m * A = A * par n := by
  ext p q; have := h p q; simp [par_eq] at *; /-> p : Fk m;  q : Fk n;  this : ¬A p q = 0 → p.pop = q.pop  ⊢ (-1) ^ p.pop * A p q = A p q * (-1) ^ q.pop -/ grind

theorem Deg.kron {k} {A : Mat a m} {B : Mat b n} (h : Deg k A) (e : Deg k B) : Keeps (A ⊗ₖ B) := fun x y => by
  --> ⊢ kroneckerMap (fun x1 x2 => x1 * x2) A B x y ≠ 0 → charge y = charge x
  have := h x.1 y.1; have := e x.2 y.2; simp [charge]; /-> this✝ : A x.1 y.1 ≠ 0 → ↑x.1.pop = ↑y.1.pop + k;  this : B x.2 y.2 ≠ 0 → ↑x.2.pop = ↑y.2.pop + k  ⊢ ¬A x.1 y.1 = 0 → ¬B x.2 y.2 = 0 → ↑y.1.pop - ↑y.2.pop = ↑x.1.pop - ↑x.2.pop -/ grind

theorem Keeps.add {A B : Two m n} (h : Keeps A) (e : Keeps B) : Keeps (A + B) ∧ Keeps (A - B) := by
  constructor <;> intro x y <;> simp <;> grind [h x y, e x y]

theorem Keeps.mul {A B : Two m n} (h : Keeps A) (e : Keeps B) : Keeps (A * B) := fun x y k => by
  --> ⊢ charge y = charge x
  obtain ⟨z, -, k⟩ := Finset.exists_ne_zero_of_sum_ne_zero k
  --> z : Side m n;  k : (fun j => A x j) z * (fun j => B j y) z ≠ 0
  grind [h x z, e z y]

theorem Neutral.both {A B : Matrix (Side a b) (Side m n) ℝ} {y} (h : Neutral y) (a : Keeps A) (b : Keeps B) :
    Neutral (both A B y) := fun s t e => by
  --> ⊢ s.1.pop = s.2.pop ∧ t.1.pop = t.2.pop
  obtain ⟨v, -, e⟩ := Finset.exists_ne_zero_of_sum_ne_zero e
  --> v : Side m n;  e : (fun j => (A * y) s j) v * (fun j => Bᵀ j t) v ≠ 0
  obtain ⟨u, -, f⟩ := Finset.exists_ne_zero_of_sum_ne_zero (left_ne_zero_of_mul e)
  --> u : Side m n;  f : (fun j => A s j) u * (fun j => y j v) u ≠ 0
  have := b t v (right_ne_zero_of_mul e)
  --> this : charge v = charge t
  have := a s u (left_ne_zero_of_mul f)
  --> this : charge u = charge s
  have := h u v (right_ne_zero_of_mul f)
  --> this : u.1.pop = u.2.pop ∧ v.1.pop = v.2.pop
  grind [charge]

theorem keeps : Keeps (1 : Two m n) ∧ Keeps (hop σ m n) ∧ Keeps (kick σ m n) ∧ Keeps (redo (m + 1) (n + 1)) ∧
    Keeps (gauge m n) ∧ Keeps (slide σ m n) := by
  have t {k n} {A : Mat n n} (h : Deg k A) : Deg (-k) Aᵀ := fun p q e => by have := h q p e; /-> k : ℤ;  A : Mat n n;  h : Deg k A;  p q : Fk n;  e : Aᵀ p q ≠ 0;  this : ↑q.pop = ↑p.pop + k  ⊢ ↑p.pop = ↑q.pop + -k -/ omega
  have o {n} : Deg 0 (1 : Mat n n) := by simp [Deg, one_apply]
  have c {n} : Deg 1 (cre0 n) := by rintro (_ | _ | _) (_ | _ | _) <;> simp +contextual [cre0, one_apply]
  have e {n} : Deg 0 (gCas σ 0 n) := fun p q h => by simp [(gCas_ne σ 0 p q h).2]
  have s {n} (t : Bool) : Deg (-t.toNat) (gShift σ 0 n t) := fun p q h => by simp [gShift_ne σ 0 t p q h]
  have b {n} (i t) (p q : Fk n) : gBack σ i n t p q ≠ 0 → p.pop = q.pop + t.toNat := by
    induction p generalizing i t <;> cases q <;> cases t <;> simp [gBack] <;> grind
  have h {n} : Deg 0 (hole σ n) := by rintro (_ | _ | _) (_ | _ | _) <;> simp [hole] <;> grind
  have d : Deg 0 ((cre0 (n + 1))ᵀ * cre0 _) := by rintro (_ | _ | _) (_ | _ | _) <;> simp +contextual [cre0, one_apply]
  --> d : Deg 0 ((cre0 (n + 1))ᵀ * cre0 (n + 1))
  exact ⟨by simpa using o.kron o, ((e.kron o).add (o.kron (t e))).1,
    ((o.kron (t (s false))).add (c.kron (t (s true)))).1.mul (((s false).kron o).add ((s true).kron (t c))).2,
    ((o.kron d).add (c.kron c)).1, (Keeps.add (by simpa using o.kron o) ((t c).kron (t c))).2, h.kron (t h)⟩

theorem Neutral.eq_zero {y : Two m n} (h : Neutral y) (s t) (e : s.1.pop ≠ s.2.pop) : y s t = 0 ∧ y t s = 0 := by
  grind [h s t, h t s]

/-! ### Both flavours -/

def primal (σ : ℕ → Site) (y : Two (m + 1) (n + 1)) : Two (m + 1) (n + 1) := input σ y + y 0 0 • single 0 0 1

theorem single_vac : single 0 0 1 = vecMulVec (vac m n) (vac m n) := single_eq_single_vecMulVec_single ..

theorem both_vac (A B : Matrix (Side (a + 1) (b + 1)) (Side m n) ℝ) (y) :
    both A B y 0 0 = Aᵀ *ᵥ vac a b ⬝ᵥ y *ᵥ Bᵀ *ᵥ vac a b := by rw [both_def, Matrix.mul_assoc]; simp; /-> ⊢ (A * (y * Bᵀ)) 0 0 = A.row 0 ⬝ᵥ y *ᵥ B.row 0 -/ rfl

theorem scale_eq (y : Two (m + 1) (n + 1)) :
    (gauge _ _)ᵀ *ᵥ vac m n ⬝ᵥ y *ᵥ (gauge _ _)ᵀ *ᵥ vac m n = 3 * scale y - 2 * y 0 0 := by
  have : (gauge _ _)ᵀ *ᵥ vac m n = vac m n + vac m n - sideMass m n := by sd_side; /-> ⊢ blk (vacOp m n) 0 0 0 - (cre0 (m + 1))ᵀᵀ * blk (vacOp m n) 0 0 0 * (cre0 (n + 1))ᵀᵀᵀ = blk (vacOp m n) 0 0 0 + blk (vacOp m n) 0 0 0 - blk (vacOp m n) 0 0 (vacOp m n) -/ simp [cre0]
  --> this : (gauge (m + 1) (n + 1))ᵀ *ᵥ vac m n = vac m n + vac m n - sideMass m n
  simp [-mulVec_single, this, sideMass]
  --> ⊢ (y *ᵥ (vac m n - Pi.single (Fk.i 0, Fk.i 0) 1)) 0 - (y *ᵥ (vac m n - Pi.single (Fk.i 0, Fk.i 0) 1)) (Fk.i 0, Fk.i 0) = 3 * scale y - 2 * y 0 0
  simp [mulVec_sub, scale]
  --> ⊢ y 0 0 - y 0 (Fk.i 0, Fk.i 0) - (y (Fk.i 0, Fk.i 0) 0 - y (Fk.i 0, Fk.i 0) (Fk.i 0, Fk.i 0)) = 3 * (y 0 0 + (y (Fk.i 0, Fk.i 0) (Fk.i 0, Fk.i 0) - y (Fk.i 0, Fk.i 0) 0 - y 0 (Fk.i 0, Fk.i 0)) / 3) - 2 * y 0 0
  ring

theorem scale_pad (y : Two (m + 1) (n + 1)) : pad a (b + 1) y 0 0 = y 0 0 ∧ scale (pad a (b + 1) y) = scale y := by
  have v : (grow a b m n)ᵀ *ᵥ (gauge _ _)ᵀ *ᵥ vac a b = (gauge _ _)ᵀ *ᵥ vac m n := by sd_side; /-> ⊢ (blk (cut a m) 0 0 (cut a m))ᵀ * (blk (vacOp a b) 0 0 0 - (cre0 (a + 1))ᵀᵀ * blk (vacOp a b) 0 0 0 * (cre0 (b + 1))ᵀᵀᵀ) * (cut (n + 1) (b + 1))ᵀᵀᵀ = blk (vacOp m n) 0 0 0 - (cre0 (m + 1))ᵀᵀ * blk (vacOp m n) 0 0 0 * (cre0 (n + 1))ᵀᵀᵀ -/ simp [cut, cre0]
  --> v : (grow a b m n)ᵀ *ᵥ (gauge (a + 1) (b + 1))ᵀ *ᵥ vac a b = (gauge (m + 1) (n + 1))ᵀ *ᵥ vac m n
  have e : pad a (b + 1) y 0 0 = y 0 0 := twoMap_vac (by simp) (by simp) y
  have := scale_eq (pad a (b + 1) y)
  --> this : (gauge (a + 1) (b + 1))ᵀ *ᵥ vac a b ⬝ᵥ (pad a (b + 1)) y *ᵥ (gauge (a + 1) (b + 1))ᵀ *ᵥ vac a b = 3 * scale ((pad a (b + 1)) y) - 2 * (pad a (b + 1)) y 0 0
  rw [dot_both, v, scale_eq] at this
  --> this : 3 * scale y - 2 * y 0 0 = 3 * scale ((pad a (b + 1)) y) - 2 * (pad a (b + 1)) y 0 0
  exact ⟨e, by linarith⟩

theorem probe_eq (y : Two (m + 1) (n + 1)) : probe y = sq (dual m n) y := by simp [probe, mirror_eq, dual]

theorem probe_pad (y : Two (m + 1) (n + 1)) (R : Two (m + 2) (n + 1)) :
    probe (pad a (b + 1) y) = pad b _ (probe y) ∧ probe (padP a (b + 1) R) = padD b _ (probe R) := by
  have c {a m} : par a * cut a m = cut a m * par m := Deg.par fun p q h => by simp [cut_ne p q h]
  have s (a m) : par a * spread a m = spread a m * par _ := by
    fun_induction spread a m with
    | case1 a =>
      --> y : Two (m + 1) (n + 1);  R : Two (m + 2) (n + 1)
      --> ⊢ par a * cols (vacOp a 0) (psi a * vacOp a 0) = cols (vacOp a 0) (psi a * vacOp a 0) * par (0 + 1)
      have := @c a 0
      --> this : par a * cut a 0 = cut a 0 * par 0
      simp [cut, par] at this
      --> this : par a * vacOp a 0 = vacOp a 0
      mat_simp [par, this, ← (@lags_eq 0 a).1, mul_assoc_of par_rel.1]
    --> ih : par a * spread a m = spread a m * par (m + 1)
    --> ⊢ par a.succ * blk (spread a m) 0 0 (spread a m) = blk (spread a m) 0 0 (spread a m) * par (m.succ + 1)
    | case2 a m ih => simp [par.eq_2 a, par.eq_2 (m + 1), ih]
    --> y : Two (m + 1) (n✝ + 1);  R : Two (m + 2) (n✝ + 1)
    --> ⊢ par 0 * vacOp 0 (n + 1 + 1) = vacOp 0 (n + 1 + 1) * par (n.succ + 1)
    | case3 n => exact @c 0 (n + 2)
  --> s : ∀ (a m : ℕ), par a * spread a m = spread a m * par (m + 1)
  have h1 := (dual_sideMap (cut a m) (cut b n)).neg_resolve_right c
  --> h1 : dual a b * sideMap (cut a m) (blk (cut b n) 0 0 (cut b n))ᵀ = sideMap (cut b n) (blk (cut a m) 0 0 (cut a m))ᵀ * dual m n
  have h2 := (dual_sideMap _ (cut b n)).neg_resolve_right (s a m)
  --> h2 : dual a b * sideMap (spread a m) (blk (cut b n) 0 0 (cut b n))ᵀ = sideMap (cut b n) (blk (spread a m) 0 0 (spread a m))ᵀ * dual (m + 1) n
  simp at h1 h2
  --> h1 : dual a b * sideMap (cut a m) (rows (cols (cut n b) 0) (cols 0 (cut n b))) = sideMap (cut b n) (rows (cols (cut m a) 0) (cols 0 (cut m a))) * dual m n
  --> h2 : dual a b * sideMap (spread a m) (rows (cols (cut n b) 0) (cols 0 (cut n b))) = sideMap (cut b n) (rows (cols (spread a m)ᵀ 0) (cols 0 (spread a m)ᵀ)) * dual (m + 1) n
  simp [probe_eq, cut.eq_1, spread, h1, h2]

variable (h0 : σ 0 = .lag) {y : Two (m + 1) (n + 1)}
include h0

theorem primal_vac : primal σ y 0 0 = scale y ∧ mass σ (primal σ y) = y 0 0 ∧ res σ y 0 0 = 0 := by
  simp [-mulVec_single, -mulVec_mulVec, primal, input, res, flow, mass, gMass_sd h0, add_mulVec, smul_mulVec, sub_mulVec,
    dot_both, both_vac, ← mulVec_mulVec, vac_rel h0, scale_eq]
  --> ⊢ 3⁻¹ * (3 * scale y - 2 * y 0 0 - (y *ᵥ vac m n) 0) + y 0 0 = scale y ∧ sideMass m n ⬝ᵥ single 0 0 (y 0 0) *ᵥ sideMass m n = y 0 0 ∧ -(3⁻¹ * (3 * scale y - 2 * y 0 0 - (y *ᵥ vac m n) 0)) - y 0 0 * vecMulVec (sideMass m n) (sideMass m n) 0 0 + scale y = 0
  simp [sideMass, vecMulVec, mulVec_add, Prod.ext_iff]
  --> ⊢ 3⁻¹ * (3 * scale y - 2 * y 0 0 - y 0 0) + y 0 0 = scale y ∧ -(3⁻¹ * (3 * scale y - 2 * y 0 0 - y 0 0)) - y 0 0 + scale y = 0
  constructor <;> ring

omit h0 in
theorem Neutral.res (h : Neutral y) : Neutral (res σ y) ∧ Neutral (input σ y) ∧ Neutral (primal σ y) := by
  have k {A B : Two _ _} (a : Keeps A) (b : Keeps B) (s t) := not_imp_comm.1 (h.both a b s t)
  --> k : ∀ {A B : Two (m + 1) (n + 1)}, Keeps A → Keeps B → ∀ (s t : Side (m + 1) (n + 1)), ¬(s.1.pop = s.2.pop ∧ t.1.pop = t.2.pop) → (Gen.both A B) y s t = 0
  have := (@keeps σ _ _).2.2.2.2.1.mul (@keeps σ m n).2.2.2.2.2
  --> this : Keeps (gauge (m + 1) (n + 1) * slide σ m n)
  have v (s : Side (m + 1) (n + 1)) (e : s.1.pop ≠ s.2.pop) : vac m n s = 0 ∧ sideMass m n s = 0 := by
    simp [sideMass, show s ≠ 0 ∧ s ≠ (.i 0, .i 0) by constructor <;> rintro rfl <;> simp at e]
  and_intros <;> refine fun s t => not_imp_comm.1 fun e => ?_ <;> rcases not_and_or.1 e with e | e <;>
    simp [SD.res, flow, primal, input, k, e, @keeps σ, this, vecMulVec, single_vac, v _ e]

theorem primalRes_primal (h : IsLeg σ N) (hm : N ≤ m + 1) (hn : N ≤ n + 1) :
    primalRes (tail σ) σ (primal σ (pad (m + 1) (n + 2) y)) = -input σ (res σ (pad _ _ y)) := by
  have g := @gauge_rel σ (m + 1) (n + 1) h0
  have v := @vac_rel σ (m + 1) (n + 1) h0
  have e := congr($(g.1) *ᵥ vac _ _)
  --> e : (gHop (tail σ) σ (m + 1) (n + 1 + 1) * gauge (m + 1 + 1) (n + 1 + 1)) *ᵥ vac (m + 1) (n + 1) = (gauge (m + 1 + 1) (n + 1 + 1) * hop σ (m + 1 + 1) (n + 1 + 1)) *ᵥ vac (m + 1) (n + 1)
  have f := congr($(g.2.1) *ᵥ vac _ _)
  --> f : (gKick (tail σ) σ (m + 1) (n + 1 + 1) * (sideOut (m + 1) (n + 1 + 1) * gauge (m + 1 + 1) (n + 1 + 1))) *ᵥ vac (m + 1) (n + 1) = (gauge (m + 1 + 1) (n + 1 + 1) * kick σ (m + 1 + 1) (n + 1 + 1)) *ᵥ vac (m + 1) (n + 1)
  simp only [← mulVec_mulVec, v, map_zero, mulVec_zero] at e f
  --> e : gHop (tail σ) σ (m + 1) (n + 1 + 1) *ᵥ vac (m + 1) (n + 1) = 0
  --> f : … *ᵥ sideOut (m + 1) (n + 1 + 1) *ᵥ vac (m + 1) (n + 1) = gauge (m + 1 + 1) (n + 1 + 1) *ᵥ sideMass (m + 1) (n + 1)
  have k {l : Type} (M : Matrix _ l ℝ) := congr($(g.2.1) * M)
  --> k : ∀ {l : Type} (M : Matrix (Side (m + 1 + 1) (n + 1 + 1)) l ℝ), gKick (tail σ) σ (m + 1) (n + 1 + 1) * (sideOut (m + 1) (n + 1 + 1) * gauge (m + 1 + 1) (n + 1 + 1)) * M = gauge (m + 1 + 1) (n + 1 + 1) * kick σ (m + 1 + 1) (n + 1 + 1) * M
  simp only [Matrix.mul_assoc] at k
  --> k : ∀ {l : Type} (M : …), … * (sideOut (m + 1) (n + 1 + 1) * (gauge (m + 1 + 1) (n + 1 + 1) * M)) = gauge (m + 1 + 1) (n + 1 + 1) * (kick σ (m + 1 + 1) (n + 1 + 1) * M)
  simp only [primalRes, primal, res, boxStep_eq, gFlow_eq, twoOut_eq, input, flow, single_vac, LinearMap.smul_apply,
    LinearMap.sub_apply, LinearMap.add_apply, map_add, map_sub, map_smul, map_neg, both_vec, ← mulVec_mulVec, v, e, f, both_both,
    Matrix.mul_assoc, Matrix.one_mul, mul_assoc_of g.1, k, mul_assoc_of (hop_slide h h0), kick_slide h h0 hm hn,
    mul_assoc_of g.2.2.2, zero_vecMulVec, vecMulVec_zero]
  simp only [← Matrix.mul_assoc (gauge _ _) (slide σ _ _), mul_assoc_of g.2.2.1]
  module

theorem res_pad (hm : IsLeg (tail σ) m) (hn : IsLeg (tail σ) n) (ha : m < a) (hb : n < b) :
    res σ (pad a (b + 1) y) = padP a _ (res σ (pad (m + 1) (n + 2) y)) ∧
      primal σ (pad a (b + 1) y) = pad a _ (primal σ (pad (m + 1) (n + 2) y)) := by
  have g := grow_rel h0 hm hn ha hb
  have w {P : Mat a (m + 1)} (h : P * vacOp _ b = vacOp a b) : sideMap P (cut _ _) *ᵥ vac _ (n + 1) = vac a b ∧
      sideMap P (cut _ _) *ᵥ sideMass _ (n + 1) = sideMass a b := by sd_side; /-> ⊢ blk P 0 0 P * blk (vacOp (m + 1) (n + 1)) 0 0 0 * (cut (n + 1 + 1) (b + 1))ᵀᵀ = blk (vacOp a b) 0 0 0 ∧ blk P 0 0 P * blk (vacOp (m + 1) (n + 1)) 0 0 (vacOp (m + 1) (n + 1)) * (cut (n + 1 + 1) (b + 1))ᵀᵀ = blk (vacOp a b) 0 0 (vacOp a b) -/ mat_simp [cut.eq_1, h]
  --> w : ∀ {P : Mat a (m + 1)}, P * vacOp (m + 1) b = vacOp a b → sideMap P (cut (n + 1 + 1) (b + 1)) *ᵥ vac (m + 1) (n + 1) = vac a b ∧ sideMap P (cut (n + 1 + 1) (b + 1)) *ᵥ sideMass (m + 1) (n + 1) = sideMass a b
  simp only [res, primal, input, flow, scale_pad, single_vac, LinearMap.smul_apply, LinearMap.sub_apply,
    LinearMap.add_apply, map_add, map_sub, map_smul, map_neg, both_vec, w spread_vacOp, w cut_vacOp, both_both,
    Matrix.one_mul, g, and_self]

theorem probe_res : probe (res σ y) = (scale y + 1) • vecMulVec (gMass σ _ _) (gMass σ _ _) -
    dualRes (tail σ) σ (probe y) - y 0 0 • single 0 0 1 := by
  simp only [probe_eq, dualRes_eq, res, flow, single_vac, LinearMap.add_apply, map_add, map_sub, map_smul, map_neg,
    both_vec, vac_rel h0, both_both, turn_rel h0, gMass_sd h0, Matrix.one_mul, Matrix.mul_one]
  module

end

end SB.SD

end

section -- SD.Link


/-! A self-dual certificate and a bound on the response to its residual bound `value`. -/

namespace SB.SD
open Matrix Kronecker Gen Finset
open Stab (par)

noncomputable section
variable {σ σP σH : ℕ → Site} {N a b m n : ℕ}

/-! ### The estimate -/

def Adj (A B : Two n n) : Prop := turn n n * A = Bᵀ * turn n n

theorem Adj.pair {A A' B B' : Two n n} (h : Adj A A') (e : Adj B B') (x y) :
    pair (both A B x) y = pair x (both A' B' y) := by
  simp only [SD.pair, mirror_eq]
  --> ⊢ gDot ((sq (turn n n)) ((both A B) x)) y = gDot ((sq (turn n n)) x) ((both A' B') y)
  rw [both_both, h, e, ← both_both, gDot_both]; /-> ⊢ gDot ((both (turn n n) (turn n n)) x) ((both A'ᵀᵀ B'ᵀᵀ) y) = gDot ((sq (turn n n)) x) ((both A' B') y) -/ rfl

theorem Adj.mul {A A' B B' : Two n n} (h : Adj A A') (e : Adj B B') : Adj (A * B) (B' * A') := by
  unfold Adj at *; /-> h : turn n n * A = A'ᵀ * turn n n;  e : turn n n * B = B'ᵀ * turn n n  ⊢ turn n n * (A * B) = (B' * A')ᵀ * turn n n -/ mat_simp [mul_assoc_of h, e]

theorem adj : Adj (1 : Two (n + 1) (n + 1)) 1 ∧ Adj (gCas σ 0 (n + 1) ⊗ₖ 1) (1 ⊗ₖ (gCas σ 0 _)ᵀ) ∧
    Adj (1 ⊗ₖ (hole σ n)ᵀ) (hole σ n ⊗ₖ 1) ∧ Adj (slide σ n n) (slide σ n n) ∧
    Adj (drop σ (n + 1) _) (fill σ _ _) ∧ Adj (fill σ (n + 1) _) (drop σ _ _) := by
  have c : par _ * cre0 (n + 1) = -(cre0 _ * par _) ∧ par _ * hole σ n = hole σ n * par _ := by
    simp [par, cre0, hole, par_rel]
  --> c : par (n + 1) * cre0 (n + 1) = -(cre0 (n + 1) * par (n + 1)) ∧ par (n + 1) * hole σ n = hole σ n * par (n + 1)
  have p := c.symm.symm.imp_right (And.intro (@par_rel σ 0 (n + 1)))
  simp only [← transpose_inj (A := par _ * _), transpose_neg, transpose_mul, par_symm] at p
  and_intros <;> refine ext_flat.2 fun M => ?_ <;> sd_side <;> mat_simp [p, sub_eq_add_neg]

theorem Neutral.pair {y : Two n n} (h : Neutral y) (x) : pair x y = pair y x := by
  refine Fintype.sum_equiv (.prodComm ..) _ _ fun s => Fintype.sum_equiv (.prodComm ..) _ _ fun t => ?_
  --> s t : Fk n × Fk n
  --> ⊢ mirror x s t * y s t = mirror y ((Equiv.prodComm (Fk n) (Fk n)) s) ((Equiv.prodComm (Fk n) (Fk n)) t) * x ((Equiv.prodComm (Fk n) (Fk n)) s) ((Equiv.prodComm (Fk n) (Fk n)) t)
  have := h s t
  --> this : y s t ≠ 0 → s.1.pop = s.2.pop ∧ t.1.pop = t.2.pop
  simp [mirror]
  --> ⊢ (-1) ^ (s.2.pop + t.2.pop) * x s.swap t.swap * y s t = (-1) ^ (s.1.pop + t.1.pop) * y s t * x s.swap t.swap
  grind

theorem gDot_vec (M : Two m n) (u) : gDot M (vecMulVec u u) = u ⬝ᵥ M *ᵥ u ∧ gDot (vecMulVec u u) M = u ⬝ᵥ M *ᵥ u := by
  simp only [gDot, dotProduct, mulVec, mul_sum, vecMulVec_apply]
  --> ⊢ ∑ x, ∑ y, M x y * (u x * u y) = ∑ x, ∑ i, u x * (M x i * u i) ∧ ∑ x, ∑ y, u x * u y * M x y = ∑ x, ∑ i, u x * (M x i * u i)
  constructor <;> congr! 2 <;> ring

theorem gDot_lin (c : ℝ) (F G M : Two m n) : gDot (F + G) M = gDot F M + gDot G M ∧
    gDot M (F + G) = gDot M F + gDot M G := by mat_simp [gDot_eq]

theorem gDot_smul (c : ℝ) (F M : Two m n) : gDot (c • F) M = c * gDot F M ∧ gDot M (c • F) = c * gDot M F := by
  simp [gDot_eq]

theorem est_eq (h : IsLeg σ (n + 1)) (h0 : σ 0 = .lag) {x : Two (n + 1) (n + 1)} {y} (e : pad (n + 1) (n + 2) x = y)
    (hy : Neutral y) : est σ y = scale y * y 0 0 + gDot (probe y) (input σ (res σ y)) := by
  obtain ⟨I, E, V, T, C, U⟩ := @adj σ (n + 1)
  --> I : Adj 1 1
  --> E : Adj (kroneckerMap (fun x1 x2 => x1 * x2) (gCas σ 0 (n + 1 + 1)) 1) (kroneckerMap (fun x1 x2 => x1 * x2) 1 (gCas σ 0 (n + 1 + 1))ᵀ)
  --> V : Adj (kroneckerMap (fun x1 x2 => x1 * x2) 1 (hole σ (n + 1))ᵀ) (kroneckerMap (fun x1 x2 => x1 * x2) (hole σ (n + 1)) 1)
  --> T : Adj (slide σ (n + 1) (n + 1)) (slide σ (n + 1) (n + 1))
  --> C : Adj (drop σ (n + 1 + 1) (n + 1 + 1)) (fill σ (n + 1 + 1) (n + 1 + 1))
  --> U : Adj (fill σ (n + 1 + 1) (n + 1 + 1)) (drop σ (n + 1 + 1) (n + 1 + 1))
  have f {A A' B B'} (h : Adj A A') (e : Adj B B') := (h.pair e y y).symm.trans (hy.pair _)
  --> f : ∀ {A A' B B' : Two (n + 1 + 1) (n + 1 + 1)}, Adj A A' → Adj B B' → pair y ((both A' B') y) = pair y ((both A B) y)
  have h1 (X) : gDot (probe y) (sq (gauge _ _) X) = pair y X := by
    rw [pair, mirror_eq, ← (turn_rel h0).2.2.2, ← both_both, gDot_both, probe_eq]; /-> ⊢ gDot ((sq (dual (n + 1) (n + 1))) y) … = gDot ((both (dual (n + 1) (n + 1)) (dual (n + 1) (n + 1))) y) ((both (gauge (n + 1 + 1) (n + 1 + 1))ᵀᵀ (gauge (n + 1 + 1) (n + 1 + 1))ᵀᵀ) X) -/ rfl
  --> h1 : ∀ (X : Matrix (Side (n + 2) (n + 1 + 1)) (Side (n + 2) (n + 1 + 1)) ℝ), gDot (probe y) ((sq (gauge (n + 2) (n + 1 + 1))) X) = pair y X
  have h2 : sq (kick σ _ _ * slide σ _ _) y = sq (redo _ _) y := by
    simp only [← e, both_both, Matrix.mul_assoc, kick_slide h h0 le_rfl le_rfl]
  --> h2 : (sq (kick σ (n + 1 + 1) (n + 1 + 1) * slide σ (n + 1) (n + 1))) y = (sq (redo (n + 1 + 1) (n + 2))) y
  have h3 := f (T.mul (U.mul C)) (T.mul (U.mul C))
  --> h3 : pair y ((both (fill σ (n + 1 + 1) (n + 1 + 1) * drop σ (n + 1 + 1) (n + 1 + 1) * slide σ (n + 1) (n + 1)) (fill σ (n + 1 + 1) (n + 1 + 1) * drop σ (n + 1 + 1) (n + 1 + 1) * slide σ (n + 1) (n + 1))) y) = pair y ((both (slide σ (n + 1) (n + 1) * (fill σ (n + 1 + 1) (n + 1 + 1) * drop σ (n + 1 + 1) (n + 1 + 1))) (slide σ (n + 1) (n + 1) * (fill σ (n + 1 + 1) (n + 1 + 1) * drop σ (n + 1 + 1) (n + 1 + 1)))) y)
  have h4 := congr($(f (T.mul E) T) + $(f T (T.mul E)) - $(f E I) - $(f I E))
  have h5 : pair y (vecMulVec (sideMass _ _) (sideMass _ _) - vecMulVec (vac _ _) (vac _ _)) = 3 * (scale y - y 0 0) := by
    simp only [pair, gDot_sub, gDot_vec]
    --> ⊢ sideMass (n + 1) (n + 1) ⬝ᵥ mirror y *ᵥ sideMass (n + 1) (n + 1) - vac (n + 1) (n + 1) ⬝ᵥ mirror y *ᵥ vac (n + 1) (n + 1) = 3 * (scale y - y 0 0)
    simp [sideMass, mulVec_add, mirror, scale]
    --> ⊢ y 0 0 + -y (Fk.i 0, Fk.i 0) 0 + (-y 0 (Fk.i 0, Fk.i 0) + y (Fk.i 0, Fk.i 0) (Fk.i 0, Fk.i 0)) - y 0 0 = 3 * ((y (Fk.i 0, Fk.i 0) (Fk.i 0, Fk.i 0) - y (Fk.i 0, Fk.i 0) 0 - y 0 (Fk.i 0, Fk.i 0)) / 3)
    ring
  --> h5 : pair y (vecMulVec (sideMass (n + 1) (n + 1)) (sideMass (n + 1) (n + 1)) - vecMulVec (vac (n + 1) (n + 1)) (vac (n + 1) (n + 1))) = 3 * (scale y - y 0 0)
  rw [← kick, h2] at h3
  --> h3 : pair y ((sq (redo (n + 1 + 1) (n + 2))) y) = pair y ((both (slide σ (n + 1) (n + 1) * kick σ (n + 1 + 1) (n + 1 + 1)) (slide σ (n + 1) (n + 1) * kick σ (n + 1 + 1) (n + 1 + 1))) y)
  rw [est, C.pair C, V.pair V, input, LinearMap.smul_apply, LinearMap.sub_apply, ← both_both, ← map_sub,
    (gDot_smul ..).2, h1]
  simp only [res, flow, casP, single_vac, ← neg_one_smul ℝ (_ + _ : Two _ _), LinearMap.add_apply, map_add, map_sub, map_smul,
    both_vec, vac_rel h0, gauge_rel h0, both_both, Matrix.mul_one, ← kick.eq_1]
  have l (A B C : Two (n + 2) (n + 2)) : both (A + B) C y = both A C y + both B C y ∧
      both C (A + B) y = both C A y + both C B y := by mat_simp [both_def]
  simp only [pair, gDot_sub, gDot_lin 0, gDot_smul, hop, Matrix.mul_add, l, slide, kron_mul, Matrix.mul_one, Matrix.one_mul,
    ← transpose_mul, hole_cas h h0] at h3 h4 h5 ⊢
  --> h3 : gDot (mirror y) ((sq (redo (n + 1 + 1) (n + 2))) y) = gDot (mirror y) ((both (kroneckerMap (fun x1 x2 => x1 * x2) (hole σ (n + 1)) (hole σ (n + 1))ᵀ * kick σ (n + 1 + 1) (n + 1 + 1)) (kroneckerMap (fun x1 x2 => x1 * x2) (hole σ (n + 1)) (hole σ (n + 1))ᵀ * kick σ (n + 1 + 1) (n + 1 + 1))) y)
  --> h5 : gDot (mirror y) (vecMulVec (sideMass (n + 1) (n + 1)) (sideMass (n + 1) (n + 1))) - gDot (mirror y) (vecMulVec (vac (n + 1) (n + 1)) (vac (n + 1) (n + 1))) = 3 * (scale y - y 0 0)
  --> ⊢ (long)
  linear_combination y 0 0 / 3 * h5 + h3 / 9 - h4 / 3

/-! ### The run in the moving box -/

theorem exists_moving (hP : IsLeg σP N) (hH : IsLeg σH N) : ∃ Z : Boxes, (∀ a, Z a N = single 0 0 1) ∧
    (∀ a, ∀ b ≥ N, gStep σP σH (twoOut (Z (a + 1) b)) (Z a (b + 1)) = 0) ∧
    ∀ L (X : ℕ → Two (L + 1) L), IsRun σP σH X → ∀ k, ∀ a ≥ N, a + k < L → pad a L (X k) = pad a L (Z a (N + k)) := by
  choose f hf using fun m n => (@gFlow_bijective _ _ _ _ m n hP hH).2
  --> f : (m n : ℕ) → Two (m + 1) n → Two (m + 1) n
  --> hf : ∀ (m n : ℕ) (b : Two (m + 1) n), gFlow σP σH (f m n b) = b
  let Z : Boxes := fun a b => b.rec (motive := fun b => ∀ a, Two (a + 1) (b + 1)) (fun _ => single 0 0 1)
    (fun b Z a => if N ≤ b then f _ _ (-gStep σP σH (twoOut (Z (a + 1))) 0) else single 0 0 1) a
  have h0 (a) : Z a N = single 0 0 1 := by cases N <;> simp [Z]
  have h1 (a b) (e : N ≤ b) : gStep σP σH (twoOut (Z (a + 1) b)) (Z a (b + 1)) = 0 := by
    rw [show Z a (b + 1) = f _ _ (-gStep σP σH (twoOut (Z (a + 1) b)) 0) from if_pos e]
    --> ⊢ gStep σP σH (twoOut (Z (a + 1) b)) (f a (b + 1 + 1) (-gStep σP σH (twoOut (Z (a + 1) b)) 0)) = 0
    simp only [gStep, hf]; /-> ⊢ -(gFlow σP σH 0 + 3⁻¹ • (gInj σP σH a (b + 1) * twoOut (Z (a + 1) b) * (gInj σP σH a (b + 1))ᵀ)) + 3⁻¹ • (gInj σP σH a (b + 1) * twoOut (Z (a + 1) b) * (gInj σP σH a (b + 1))ᵀ) = 0 -/ simp [gFlow_eq]
  refine ⟨Z, h0, h1, fun L X r k => ?_⟩
  --> L : ℕ;  X : ℕ → Two (L + 1) L;  r : IsRun σP σH X;  k : ℕ
  --> ⊢ ∀ a ≥ N, a + k < L → (pad a L) (X k) = (pad a L) (Z a (N + k))
  induction k with intro a ha hL
  --> a : ℕ;  ha : a ≥ N;  hL : a + 0 < L  ⊢ (pad a L) (X 0) = (pad a L) (Z a (N + 0))
  | zero => simp only [r.zero, Nat.add_zero, h0, pad_single]
  | succ k ih =>
    --> ih : ∀ a ≥ N, a + k < L → (pad a L) (X k) = (pad a L) (Z a (N + k));  a : ℕ;  ha : a ≥ N
    --> hL : a + (k + 1) < L  ⊢ (pad a L) (X (k + 1)) = (pad a L) (Z a (N + (k + 1)))
    simp only [pad, cut_self] at ih ⊢
    --> ih : ∀ a ≥ N, a + k < L → (twoMap (cut a L) 1) (X k) = (twoMap 1 (cut (N + k + 1) L)) (Z a (N + k))
    --> ⊢ (twoMap (cut a L) 1) (X (k + 1)) = (twoMap 1 (cut (N + (k + 1) + 1) L)) (Z a (N + (k + 1)))
    exact step_hom hP hH (isHom_cut (by omega)) (isHom_cut (by omega)) (cut_gShift hP (by omega) (by omega))
      (cut_gShift hH (by omega) (by omega)) (ih _ (by omega) (by omega)) (r.step k) (h1 a (N + k) (by omega))

theorem exists_error (hP : IsLeg σP N) (hH : IsLeg σH n) {M : Two (m + 1) n} (hM : Neutral M) (hm : m ≤ N) (hn : n ≤ N)
    {u : Boxes} (hu : ∀ a ≥ N, ∀ b ≥ N, primalRes σP σH (pad a _ M) = -u a (b + 1)) :
    ∃ z, ∃ M' : Two (m + 1) n, Run σP σH N u z ∧ IsDiff M' ∧ (∀ a, z a N = pad a _ M') ∧
      ∀ L (X : ℕ → Two (L + 1) L), IsRun σP σH X → ∀ k, N + k < L → ∀ G : Two (m + 1) (b + 1),
        read G (z N (N + k)) = M 0 0 * read G (X k) - read G M := by
  have lH := hH.mono hn
  --> lH : IsLeg σH N
  obtain ⟨Z, h0, h1, h2⟩ := exists_moving hP lH
  --> Z : Boxes;  h0 : ∀ (a : ℕ), Z a N = single 0 0 1
  --> h1 : ∀ (a b : ℕ), b ≥ N → gStep σP σH (twoOut (Z (a + 1) b)) (Z a (b + 1)) = 0
  --> h2 : ∀ (L : ℕ) (X : ℕ → Two (L + 1) L), IsRun σP σH X → ∀ (k a : ℕ), a ≥ N → a + k < L → (pad a L) (X k) = (pad a L) (Z a (N + k))
  have h3 {L} {X : ℕ → Two (L + 1) L} (r : IsRun σP σH X) (k a) (ha : N ≤ a) (e : a + k < L) :
      Z a (N + k) = pad a _ (X k) := by
    rw [← pad_pad (k := a) (l := L) (.inl le_rfl) (by omega), h2 L X r k a ha e, pad_pad (.inl le_rfl) (by omega)]
    --> ⊢ Z a (N + k) = (pad a (N + k + 1)) (Z a (N + k))
    simp [both_def, sideMap, ← one_blk]
  --> h3 : ∀ {L : ℕ} {X : ℕ → Two (L + 1) L}, IsRun σP σH X → ∀ (k a : ℕ), N ≤ a → a + k < L → Z a (N + k) = (pad a (N + k + 1)) (X k)
  have d {a b} {X Y : Two a b} (h : IsLevel X) (e : Neutral Y) (v : Y 0 0 = M 0 0) : IsDiff (M 0 0 • X - Y) :=
    ⟨by simp [h.vac, v], fun s t k => by simp [h.neutral s t k, e.eq_zero s t k]⟩
  refine ⟨fun a b => M 0 0 • Z a b - pad a _ M, M 0 0 • single 0 0 1 - M, ⟨fun a a' b ha e hb => ?_, fun a b ha hb => ?_,
    fun a b ha hb => ?_⟩, d ⟨by simp, fun s t e => by simp [show 0 ≠ s by rintro rfl; simp at e]⟩ hM rfl,
    fun a => by simp only [h0, map_sub, map_smul, pad_single], fun L X r k e G => ?_⟩
  --> a a' : ℕ;  ha : N ≤ a;  e : a ≤ a';  hb : N ≤ b
  --> ⊢ M 0 0 • Z a b - (pad a (b + 1)) M = (pad a (b + 1)) (M 0 0 • Z a' b - (pad a' (b + 1)) M)
  · obtain ⟨k, rfl⟩ := Nat.exists_eq_add_of_le hb
    --> k : ℕ;  hb : N ≤ N + k
    --> ⊢ M 0 0 • Z a (N + k) - (pad a (N + k + 1)) M = (pad a (N + k + 1)) (M 0 0 • Z a' (N + k) - (pad a' (N + k + 1)) M)
    obtain ⟨X, r⟩ := exists_run hP lH (a' + k + 1) (a' + k + 1)
    --> X : ℕ → Two (a' + k + 1 + 1) (a' + k + 1);  r : IsRun σP σH X
    simp (disch := omega) only [h3 r, map_sub, map_smul, pad_pad]
  --> a : ℕ;  ha : N ≤ a;  hb : N ≤ b  ⊢ IsDiff (M 0 0 • Z a b - (pad a (b + 1)) M)
  · obtain ⟨k, rfl⟩ := Nat.exists_eq_add_of_le hb
    --> k : ℕ;  hb : N ≤ N + k  ⊢ IsDiff (M 0 0 • Z a (N + k) - (pad a (N + k + 1)) M)
    obtain ⟨X, r⟩ := exists_run hP lH (a + k + 1) (a + k + 1)
    --> X : ℕ → Two (a + k + 1 + 1) (a + k + 1);  r : IsRun σP σH X
    have c {a m} : Deg 0 (cut a m) := fun p q h => by simp [cut_ne p q h]
    have c : Keeps (sideMap (cut a m) (cut n (N + k + 1))) := (@c (a + 1) (m + 1)).kron (by simpa using c)
    exact d (h3 r k a ha (by omega) ▸ isLevel_pad (r.isLevel hP lH (by omega) (by omega))) (hM.both c c)
      (twoMap_vac (by simp) (by simp) M)
  --> a : ℕ;  ha : N ≤ a;  hb : N ≤ b
  --> ⊢ gStep σP σH (twoOut (M 0 0 • Z (a + 1) b - (pad (a + 1) (b + 1)) M)) (M 0 0 • Z a (b + 1) - (pad a (b + 1 + 1)) M) = u a (b + 1)
  · have := congr(M 0 0 • $(h1 a b hb))
    --> this : M 0 0 • gStep σP σH (twoOut (Z (a + 1) b)) (Z a (b + 1)) = M 0 0 • 0
    rw [gStep_sub, gStep_pad hH (by omega) (by omega), ← primalRes, hu a ha b hb, sub_neg_eq_add, add_eq_right]
    --> ⊢ gStep σP σH (twoOut (M 0 0 • Z (a + 1) b)) (M 0 0 • Z a (b + 1)) = 0
    mat_simp [gStep, gFlow_eq, twoOut_eq] at this ⊢
    --> this : M 0 0 • ((both (gHop σP σH a (b + 1 + 1)) 1) (Z a (b + 1)) + (both 1 (gHop σP σH a (b + 1 + 1))) (Z a (b + 1)) - 3⁻¹ • (both (vacant a (b + 1 + 1)) (vacant a (b + 1 + 1))) (Z a (b + 1))) + M 0 0 • 3⁻¹ • (gInj σP σH a (b + 1) * ((both (sideOut (a + 1) (b + 1)) (sideOut (a + 1) (b + 1))) (Z (a + 1) b) * (gInj σP σH a (b + 1))ᵀ)) = 0
    --> ⊢ M 0 0 • (both (gHop σP σH a (b + 1 + 1)) 1) (Z a (b + 1)) + M 0 0 • (both 1 (gHop σP σH a (b + 1 + 1))) (Z a (b + 1)) - 3⁻¹ • M 0 0 • (both (vacant a (b + 1 + 1)) (vacant a (b + 1 + 1))) (Z a (b + 1)) + 3⁻¹ • M 0 0 • (gInj σP σH a (b + 1) * ((both (sideOut (a + 1) (b + 1)) (sideOut (a + 1) (b + 1))) (Z (a + 1) b) * (gInj σP σH a (b + 1))ᵀ)) = 0
    linear_combination (norm := module) this
  --> L : ℕ;  X : ℕ → Two (L + 1) L;  r : IsRun σP σH X;  k : ℕ;  e : N + k < L;  G : Two (m + 1) (b + 1)
  --> ⊢ read G ((fun a b => M 0 0 • Z a b - (pad a (b + 1)) M) N (N + k)) = M 0 0 * read G (X k) - read G M
  · rw [← read_pad hm le_rfl G (X k), h2 L X r k N le_rfl e, read_pad hm e, ← read_pad (b := N + k + 1) hm (by omega) G M]
    --> ⊢ … = M 0 0 * read G (Z N (N + k)) - read G ((pad N (N + k + 1)) M)
    simp only [read, gDot_sub, gDot_smul]

/-! ### The bound -/

theorem mass_eq_probe (h0 : σ 0 = .lag) (y : Two (m + 1) (n + 1)) (X Y) :
    scale y * mass σ X = y 0 0 * X 0 0 + gDot (probe (res σ y)) X + gDot (probe y) (boxStep (tail σ) σ (twoOut Y) X) +
      (gDot (back (tail σ) σ (probe y)) X - gDot (back (tail σ) σ (probe y)) Y) / 3 := by
  have := @gDot_dualRes (tail σ) σ _ _ (probe y) X Y
  --> this : gDot (dualRes (tail σ) σ (probe y)) X + gDot ((back (tail σ) σ) (probe y)) Y / 3 = mass σ X + gDot (probe y) (boxStep (tail σ) σ (twoOut Y) X) + gDot ((back (tail σ) σ) (probe y)) X / 3
  simp [probe_res h0, gDot_sub, gDot_smul, single_vac, gDot_vec, ← mass.eq_1]
  --> ⊢ scale y * mass σ X = (scale y + 1) * mass σ X - gDot (dualRes (tail σ) σ (probe y)) X + … + …
  linarith

theorem value_of_certified (h : IsLeg σ (n + 1)) (h0 : σ 0 = .lag) {B : Two (n + 2) (n + 2) → ℝ} {s τ : ℝ}
    (hc : Certified σ B s τ) (hs : ∀ R, IsDiff R → Responds σ R s (B R)) : s * (1 - 3 * τ * value) ≤ 0 := by
  obtain ⟨y, sy, ny, hy⟩ := hc
  --> y : Two (n + 1 + 1) (n + 1 + 1);  sy : Spare y;  ny : Neutral y
  --> hy : s * (est σ y - τ * scale y ^ 2) + B (res σ y) < 0
  obtain ⟨x, ex⟩ : ∃ x : Two (n + 1) (n + 1), pad _ _ x = y := ⟨_, exists_pad sy⟩
  --> x : Two (n + 1) (n + 1);  ex : (pad (n + 1) (n + 1 + 1)) x = y
  have v := ex ▸ @scale_pad (n + 1) (n + 1) _ _ x
  --> v : y 0 0 = x 0 0 ∧ scale y = scale x
  obtain ⟨v1, v2, v3⟩ := primal_vac h0 (y := y)
  --> v1 : primal σ y 0 0 = scale y;  v2 : mass σ (primal σ y) = y 0 0;  v3 : res σ y 0 0 = 0
  obtain ⟨N, hN, hs⟩ := hs _ ⟨v3, ny.res.1.eq_zero⟩
  --> N : ℕ;  hN : N > n + 1
  --> hs : ∀ (z : Boxes) (M G : Two (n + 2) (n + 2)), Run (tail σ) σ N (drive σ (res σ y)) z → IsDiff M → (∀ (a : ℕ), z a N = (pad a (N + 1)) M) → ∀ ε > 0, ∃ C, ∀ (K : ℕ), ∑ k ∈ range K, s * read (probe (res σ y)) (z N (N + k + 1)) + read G (z N (N + K)) ≤ C + ↑K * (B (res σ y) + ε)
  have lP : IsLeg (tail σ) N := h.tail.mono (by omega)
  have p {a b} (ha : n < a) (hb : n < b) := ex ▸ res_pad h0 (y := x) h.tail h.tail ha hb
  --> p : ∀ {a b : ℕ}, n < a → n < b → res σ ((pad a (b + 1)) x) = (padP a (b + 1)) (res σ y) ∧ primal σ ((pad a (b + 1)) x) = (pad a (b + 1)) (primal σ y)
  obtain ⟨z, M, r, hM, z0, hz⟩ := exists_error (b := n + 1) (u := drive σ (res σ y)) lP (h.mono (by omega))
    (@Neutral.res σ _ _ _ ny).2.2 hN.le hN fun a ha b hb => by
      --> a : ℕ;  ha : a ≥ N;  b : ℕ;  hb : b ≥ N
      --> ⊢ primalRes (tail σ) σ ((pad a (b + 1 + 1)) (primal σ y)) = -drive σ (res σ y) a (b + 1)
      obtain _ | a := a; /-> ha : 0 ≥ N  ⊢ primalRes (tail σ) σ ((pad 0 (b + 1 + 1)) (primal σ y)) = -drive σ (res σ y) 0 (b + 1) -/ omega
      --> ha : a + 1 ≥ N
      --> ⊢ primalRes (tail σ) σ ((pad (a + 1) (b + 1 + 1)) (primal σ y)) = -drive σ (res σ y) (a + 1) (b + 1)
      have p := @p (a + 1) (b + 1) (by omega) (by omega)
      --> p : res σ ((pad (a + 1) (b + 1 + 1)) x) = (padP (a + 1) (b + 1 + 1)) (res σ y) ∧ primal σ ((pad (a + 1) (b + 1 + 1)) x) = (pad (a + 1) (b + 1 + 1)) (primal σ y)
      rw [drive, ← p.1, ← p.2, ← pad_pad (k := a) (l := b + 1) (by omega) (by omega)]
      --> ⊢ primalRes (tail σ) σ (primal σ ((pad (a + 1) (b + 1 + 1)) ((pad a (b + 1)) x))) = -(input σ) (res σ ((pad (a + 1) (b + 1 + 1)) ((pad a (b + 1)) x)))
      exact primalRes_primal h0 h (by omega) (by omega)
  --> z : Boxes;  M : Two (n + 1 + 1) (n + 1 + 1);  r : Run (tail σ) σ N (drive σ (res σ y)) z
  --> hM : IsDiff M;  z0 : ∀ (a : ℕ), z a N = (pad a (N + 1)) M
  --> hz : ∀ (L : ℕ) (X : ℕ → Two (L + 1) L), IsRun (tail σ) σ X → ∀ (k : ℕ), N + k < L → ∀ (G : Two (n + 1 + 1) (n + 1 + 1)), read G (z N (N + k)) = primal σ y 0 0 * read G (X k) - read G (primal σ y)
  obtain ⟨ε, hε, eε⟩ := exists_pos_mul_lt (neg_pos.2 hy) 2
  --> ε : ℝ;  hε : 0 < ε;  eε : 2 * ε < -(s * (est σ y - τ * scale y ^ 2) + B (res σ y))
  let G := back (tail σ) σ (pad (n + 1) (n + 2) (probe x))
  obtain ⟨C, hC⟩ := hs z M ((s / 3) • G) r hM z0 ε hε
  --> C : ℝ
  --> hC : ∀ (K : ℕ), ∑ k ∈ range K, s * read (probe (res σ y)) (z N (N + k + 1)) + read ((s / 3) • G) (z N (N + K)) ≤ C + ↑K * (B (res σ y) + ε)
  have e : est σ y = scale y * y 0 0 + read (probe (res σ y)) (primal σ y) := by
    have c (n) : spread (n + 1) n = 1 := by
      induction n with
      --> h : IsLeg σ (n + 1);  B : Two (n + 2) (n + 2) → ℝ;  y : Two (n + 1 + 1) (n + 1 + 1)
      --> x : Two (n + 1) (n + 1);  ex : (pad (n + 1) (n + 1 + 1)) x = y;  hN : N > n + 1
      --> hs : ∀ (z : Boxes) (M G : Two (n + 2) (n + 2)), …;  p : ∀ {a b : ℕ}, n < a → n < b → …
      --> M : Two (n + 1 + 1) (n + 1 + 1)
      --> hz : ∀ (L : ℕ) (X : ℕ → Two (L + 1) L), IsRun (tail σ) σ X → ∀ (k : ℕ), N + k < L → ∀ (G : Two (n + 1 + 1) (n + 1 + 1)), …
      --> G : Matrix (Side (n + 1 + 1) (n + 2)) (Side (n + 1 + 1) (n + 2)) ℝ  ⊢ spread (0 + 1) 0 = 1
      | zero => simp [spread, psi, vacOp_rows, one_blk]
      --> ih : spread (n + 1) n = 1  ⊢ spread (n + 1 + 1) (n + 1) = 1
      | succ n ih => simp [spread, ih, one_blk (n + 1)]
    have := mass_eq_probe h0 y (primal σ y) (primal σ y)
    --> this : scale y * mass σ (primal σ y) = y 0 0 * primal σ y 0 0 + gDot (probe (res σ y)) (primal σ y) + gDot (probe y) (boxStep (tail σ) σ (twoOut (primal σ y)) (primal σ y)) + (gDot ((back (tail σ) σ) (probe y)) (primal σ y) - gDot ((back (tail σ) σ) (probe y)) (primal σ y)) / 3
    have e := primalRes_primal (y := x) h0 h le_rfl le_rfl
    --> e : primalRes (tail σ) σ (primal σ ((pad (n + 1) (n + 2)) x)) = -(input σ) (res σ ((pad (n + 1) (n + 1 + 1)) x))
    rw [ex] at e
    --> e : primalRes (tail σ) σ (primal σ y) = -(input σ) (res σ y)
    rw [← primalRes, e, v1, v2] at this
    --> this : scale y * y 0 0 = y 0 0 * scale y + gDot (probe (res σ y)) (primal σ y) + gDot (probe y) (-(input σ) (res σ y)) + …
    simp [est_eq h h0 ex ny, read, padD, twoMap, sideMap, c, ← one_blk, both_one, gDot_eq] at this ⊢
    --> this : scale y * y 0 0 = y 0 0 * scale y + ((probe (res σ y))ᵀ * primal σ y).trace + -((probe y)ᵀ * (input σ) (res σ y)).trace
    --> ⊢ ((probe y)ᵀ * (input σ) (res σ y)).trace = ((probe (res σ y))ᵀ * primal σ y).trace
    linarith
  have k (K L) (hL : N + K < L) (X : ℕ → Two (L + 1) L) (r : IsRun (tail σ) σ X) :
      scale y ^ 2 * (s * (∑ k ∈ range K, mass σ (X (k + 1)) - K * τ)) + K * ε ≤ C - s / 3 * read G (z N N) := by
    suffices scale y ^ 2 * ∑ k ∈ range K, mass σ (X (k + 1)) = K * est σ y +
        ∑ k ∈ range K, read (probe (res σ y)) (z N (N + k + 1)) + (read G (z N (N + K)) - read G (z N N)) / 3 by
      --> this : scale y ^ 2 * ∑ k ∈ range K, mass σ (X (k + 1)) = ↑K * est σ y + ∑ k ∈ range K, read (probe (res σ y)) (z N (N + k + 1)) + (read G (z N (N + K)) - read G (z N N)) / 3
      simp only [← mul_sum, (read_add _ _ 0 _).2] at hC
      --> hC : ∀ (K : ℕ), s * ∑ i ∈ range K, read (probe (res σ y)) (z N (N + i + 1)) + s / 3 * read G (z N (N + K)) ≤ C + ↑K * (B (res σ y) + ε)
      linear_combination s * this + hC K + (K : ℝ) * eε.le
    obtain _ | L := L; /-> hL : N + K < 0;  X : ℕ → Two (0 + 1) 0 -/ omega
    --> hL : N + K < L + 1;  X : ℕ → Two (L + 1 + 1) (L + 1)
    induction K with
    --> hL : N + 0 < L + 1
    --> ⊢ scale y ^ 2 * ∑ k ∈ range 0, mass σ (X (k + 1)) = ↑0 * est σ y + ∑ k ∈ range 0, … + (read G (z N (N + 0)) - read G (z N N)) / 3
    | zero => simp
    | succ K ih =>
      --> ih : N + K < L + 1 → scale y ^ 2 * ∑ k ∈ range K, mass σ (X (k + 1)) = ↑K * est σ y + ∑ k ∈ range K, read (probe (res σ y)) (z N (N + k + 1)) + (read G (z N (N + K)) - read G (z N N)) / 3
      --> hL : N + (K + 1) < L + 1
      --> ⊢ scale y ^ 2 * ∑ k ∈ range (K + 1), mass σ (X (k + 1)) = ↑(K + 1) * est σ y + ∑ k ∈ range (K + 1), … + (read G (z N (N + (K + 1))) - read G (z N N)) / 3
      have := mass_eq_probe h0 (pad _ _ x) (X (K + 1)) (X K)
      --> this : scale ((pad L (L + 1 + 1)) x) * mass σ (X (K + 1)) = (pad L (L + 1 + 1)) x 0 0 * X (K + 1) 0 0 + gDot (probe (res σ ((pad L (L + 1 + 1)) x))) (X (K + 1)) + gDot (probe ((pad L (L + 1 + 1)) x)) (boxStep (tail σ) σ (twoOut (X K)) (X (K + 1))) + (gDot ((back (tail σ) σ) (probe ((pad L (L + 1 + 1)) x))) (X (K + 1)) - gDot ((back (tail σ) σ) (probe ((pad L (L + 1 + 1)) x))) (X K)) / 3
      rw [r.step, (r.isLevel lP (h.mono hN.le) hL.le hL).vac, (p (by omega) (by omega)).1, (probe_pad 0 _).2,
        (probe_pad x 0).1, back_pad h.tail h (by omega) (by omega), gDot_eq _ 0, Matrix.mul_zero, trace_zero] at this
      --> this : … = (pad L (L + 1 + 1)) x 0 0 * 1 + gDot ((padD (L + 1) (L + 1)) (probe (res σ y))) (X (K + 1)) + 0 + (gDot ((padD (L + 1) (L + 1)) ((back (tail σ) σ) ((pad (n + 1) (n + 1 + 1)) (probe x)))) (X (K + 1)) - gDot ((padD (L + 1) (L + 1)) ((back (tail σ) σ) ((pad (n + 1) (n + 1 + 1)) (probe x)))) (X K)) / 3
      simp only [← read.eq_1, scale_pad, ← v.1, ← v.2] at this
      --> this : scale y * mass σ (X (K + 1)) = y 0 0 * 1 + read (probe (res σ y)) (X (K + 1)) + 0 + (read … (X (K + 1)) - read … (X K)) / 3
      replace hz := v1 ▸ hz _ X r
      --> hz : ∀ (k : ℕ), N + k < L + 1 → ∀ (G : Two (n + 1 + 1) (n + 1 + 1)), read G (z N (N + k)) = scale y * read G (X k) - read G (primal σ y)
      have hK := hz _ hL
      --> hK : ∀ (G : Two (n + 1 + 1) (n + 1 + 1)), read G (z N (N + (K + 1))) = scale y * read G (X (K + 1)) - read G (primal σ y)
      rw [← add_assoc] at hK
      --> hK : ∀ (G : Two (n + 1 + 1) (n + 1 + 1)), read G (z N (N + K + 1)) = …
      rw [sum_range_succ, sum_range_succ, Nat.cast_succ, ← add_assoc N]
      --> ⊢ scale y ^ 2 * (∑ x ∈ range K, mass σ (X (x + 1)) + mass σ (X (K + 1))) = (↑K + 1) * est σ y + (∑ x ∈ range K, read (probe (res σ y)) (z N (N + x + 1)) + read (probe (res σ y)) (z N (N + K + 1))) + (read G (z N (N + K + 1)) - read G (z N N)) / 3
      linear_combination ih (by omega) + scale y * this - hK (probe (res σ y)) - hK G / 3 + hz K (by omega) G / 3 - e
  obtain l | l := (sq_nonneg (scale y)).eq_or_lt
  --> l : 0 = scale y ^ 2
  · refine absurd (Link.nonpos_of_bounded (C := C - s / 3 * read G (z N N)) fun K => ⟨_, le_rfl, ?_⟩) hε.not_ge
    --> K : ℕ  ⊢ ε * (↑K + 1) ≤ C - s / 3 * read G (z N N)
    simpa [← l, mul_comm] using k (K + 1) _ (Nat.lt_succ_self _) _ (exists_run lP (h.mono hN.le) _ _).choose_spec
  --> l : 0 < scale y ^ 2
  refine value_of_run (C := (C - s / 3 * read G (z N N)) / scale y ^ 2) lP (h.mono hN.le) fun K =>
    (Filter.eventually_gt_atTop (N + K)).mono fun L hL X r => ?_
  --> K L : ℕ;  hL : N + K < L;  X : ℕ → Two (L + 1) L;  r : IsRun (tail σ) σ X
  --> ⊢ s * (∑ k ∈ range K, mass σ (X (k + 1)) - ↑K * τ) ≤ (C - s / 3 * read G (z N N)) / scale y ^ 2
  exact (le_div_iff₀' l).2 (le_of_add_le_of_nonneg_left (k K L hL X r) (by positivity))

theorem bounds_of_certified (h : IsLeg σ (n + 1)) (h0 : σ 0 = .lag) {B : Two (n + 2) (n + 2) → ℝ} {s τ b : ℝ}
    (hc : Certified σ B s τ) (hs : ∀ R, IsDiff R → Responds σ R s (B R)) (hb : 0 ≤ b) :
    (0 < s → 3 * b * τ ≤ 1 → Lower b) ∧ (s < 0 → 1 ≤ 3 * b * τ → Upper b) := by
  have k := value_of_certified h h0 hc hs
  --> k : s * (1 - 3 * τ * value) ≤ 0
  have v : 0 ≤ value := Link.le_value fun L _ => (current_mem L).1
  unfold Lower Upper
  --> ⊢ (0 < s → 3 * b * τ ≤ 1 → b ≤ value) ∧ (s < 0 → 1 ≤ 3 * b * τ → value ≤ b)
  exact ⟨fun e h => by linear_combination value * h + b * nonpos_of_mul_nonpos_right k e,
    fun e h => by linear_combination value * h + b * nonneg_of_mul_nonpos_right k e⟩

end

end SB.SD

end

section -- SD.Side


theorem SD.Side.facts (h : _root_.Facts) : SD.Side.Facts :=
  And.intro h.1 <| trivial

end

section -- Ci.Num


theorem Ci.Num.facts (h : _root_.Facts) : Ci.Num.Facts :=
  And.intro h.2.1 <| And.intro h.2.2.1 <| And.intro h.2.2.2.1 <| And.intro h.2.2.2.2.1 <| And.intro h.2.2.2.2.2.1 <| And.intro h.2.2.2.2.2.2.1 <| And.intro h.2.2.2.2.2.2.2.1 <| And.intro h.2.2.2.2.2.2.2.2.1 <| And.intro h.2.2.2.2.2.2.2.2.2.1 <| And.intro h.2.2.2.2.2.2.2.2.2.2.1 <| And.intro h.2.2.2.2.2.2.2.2.2.2.2.1 <| And.intro h.2.2.2.2.2.2.2.2.2.2.2.2.1 <| And.intro h.2.2.2.2.2.2.2.2.2.2.2.2.2.1 <| trivial

end

section -- Ci.Word


/-! Both flavours of a leg as one number in base 4. A letter is `2 * up + down`, and the lowest is the nearest. -/

namespace SB.Ci
open Finset

variable {α β : Type} {m n k : ℕ}

theorem under {s : Finset α} {f g : α → ℝ} (h : ∀ x, f x = g x) : ∑ x ∈ s, f x = ∑ x ∈ s, g x := by rw [funext h]

theorem mul_congr {a x y : ℝ} (h : a ≠ 0 → x = y) : a * x = a * y := by grind

theorem skip_zero (a b : ℝ) : (if a = 0 then 0 else a * b) = a * b := by grind

theorem sum_range_mul (f : ℕ → ℝ) : ∑ i ∈ range (m * n), f i = ∑ i ∈ range m, ∑ j : Fin n, f (i * n + j) := by
  induction m <;> simp [Nat.succ_mul, sum_range_add, sum_range (n := n), *]

@[simp] theorem digit_div (j : Fin n) : (m * n + j) / n = m := by
  rw [mul_comm, Nat.mul_add_div j.pos, Nat.div_eq_of_lt j.2, add_zero]

@[simp high] theorem digit_mod (j : Fin n) : (m * n + j) % n = j := Nat.mul_add_mod_of_lt j.2

@[simp] theorem digit_low [NeZero n] (j : Fin n) : low n (m * n + j) = j := Fin.ext (digit_mod j)

@[simp] theorem low_val [NeZero n] (j : Fin n) : low n j = j := Fin.ofNat_val_eq_self j

abbrev words (n : ℕ) := range (4 ^ n)

@[simp] theorem sum_nil (f : ℕ → ℝ) : ∑ u ∈ words 0, f u = f 0 := sum_range_one f

theorem sum_cons (f : ℕ → ℝ) : ∑ u ∈ words (n + 1), f u = ∑ t : L, ∑ u ∈ words n, f (u * 4 + t) :=
  (sum_range_mul f).trans sum_comm

/-- The first `m` letters of `u`, and then `p`. -/
@[simp] def app (p : ℕ) : ℕ → ℕ → ℕ
  | 0, _ => p
  | m + 1, u => app p m (u / 4) * 4 + low 4 u

theorem sum_app (f : ℕ → ℝ) : ∑ u ∈ words (n + m), f u = ∑ p ∈ words n, ∑ u ∈ words m, f (app p m u) := by
  induction m generalizing f with
  --> ⊢ ∑ u ∈ words (n + 0), f u = ∑ p ∈ words n, ∑ u ∈ words 0, f (app p 0 u)
  | zero => simp only [sum_nil]; /-> ⊢ ∑ u ∈ words (n + 0), f u = ∑ x ∈ words n, f (app x 0 0) -/ rfl
  --> ih : ∀ (f : ℕ → ℝ), ∑ u ∈ words (n + m), f u = ∑ p ∈ words n, ∑ u ∈ words m, f (app p m u)
  --> ⊢ ∑ u ∈ words (n + (m + 1)), f u = ∑ p ∈ words n, ∑ u ∈ words (m + 1), f (app p (m + 1) u)
  | succ m ih => simp only [← add_assoc, sum_cons, ih, app, digit_div, digit_low]; /-> ⊢ ∑ x, ∑ p ∈ words n, ∑ u ∈ words m, f (app p m u * 4 + ↑x) = ∑ p ∈ words n, ∑ x, ∑ x_1 ∈ words m, f (app p m x_1 * 4 + ↑x) -/ exact sum_comm

def total (n u : ℕ) : ℕ := (count n u).1 + (count n u).2

@[simp] def bit : Fk (n + 1) → ℕ
  | .o _ => 0
  | .i _ => 1

def letter (p q : Fk (n + 1)) : L := low 4 (2 * bit p + bit q)

@[simp] theorem letter_bit (p q : Fk (n + 1)) : (letter p q).1 / 2 = bit p ∧ (letter p q).1 % 2 = bit q := by
  cases p <;> cases q <;> simp [letter, low]

@[simp] def word : ∀ {n}, Fk n → Fk n → ℕ
  | 0, _, _ => 0
  | _ + 1, p, q => word p.tail q.tail * 4 + letter p q

theorem sum_word (f : ℕ → ℝ) : ∑ u ∈ words n, f u = ∑ p : Fk n, ∑ q, f (word p q) := by
  induction n generalizing f with
  --> ⊢ ∑ u ∈ words 0, f u = ∑ p, ∑ q, f (word p q)
  | zero => simp only [sum_nil, Fk.sum_zero, word]
  --> ih : ∀ (f : ℕ → ℝ), ∑ u ∈ words n, f u = ∑ p, ∑ q, f (word p q)
  --> ⊢ ∑ u ∈ words (n + 1), f u = ∑ p, ∑ q, f (word p q)
  | succ n ih => simp [sum_cons, ih, Fk.sum_succ, Fin.sum_univ_four, sum_add_distrib, letter, low]; /-> ⊢ ∑ x, ∑ x_1, f (word x x_1 * 4) + ∑ x, ∑ x_1, f (word x x_1 * 4 + 1) + ∑ x, ∑ x_1, f (word x x_1 * 4 + 2) + ∑ x, ∑ x_1, f (word x x_1 * 4 + 3) = ∑ x, ∑ x_1, f (word x x_1 * 4) + ∑ x, ∑ x_1, f (word x x_1 * 4 + 2) + (∑ x, ∑ x_1, f (word x x_1 * 4 + 1) + ∑ x, ∑ x_1, f (word x x_1 * 4 + 3)) -/ ring

theorem word_cat (e : n = k + m) (p q : Fk k) (s t : Fk m) :
    word (Stab.cat p s : Fk n) (Stab.cat q t) = app (word p q) m (word s t) := by
  subst e
  induction s <;> cases t
  --> ⊢ word (Stab.cat p Fk.nil) (Stab.cat q Fk.nil) = app (word p q) 0 (word Fk.nil Fk.nil)
  · simp
  --> p✝¹ : Fk n✝
  --> p_ih✝ : ∀ (t : Fk n✝), word (Stab.cat p p✝¹) (Stab.cat q t) = app (word p q) n✝ (word p✝¹ t)
  --> p✝ : Fk n✝  ⊢ word (Stab.cat p p✝¹.o) (Stab.cat q p✝.o) = app (word p q) (n✝ + 1) (word p✝¹.o p✝.o)
  all_goals simp only [Stab.cat_o, Stab.cat_i, word, app, digit_div, digit_low, Fk.tail]; congr 2; apply_assumption

theorem count_word (p q : Fk n) : count n (word p q) = (p.pop, q.pop) := by
  induction p <;> cases q <;> simp [*]; /-> ⊢ 0 = (0, 0) -/ rfl

theorem word_zero : word (0 : Fk n) 0 = 0 := by induction n <;> simp [Fk.zero_succ, letter, low, *]

/-- The norm whose window has the sites `0, …, a` of `P` and `0, …, b` of `H`. -/
def weights (a b Z : ℕ) (far : ℕ → LegW) (mid : ℕ → ℕ → ℕ → ℕ → ℕ → ℕ → ℕ → ℕ → ℝ) : SD.Weights (a + 1) (b + 1) :=
  ⟨Z, far, fun z y k l s t S T => mid z y k l (word s.1 t.1) (word s.2 t.2) (word S.1 T.1) (word S.2 T.2)⟩

/-- `W.norm`, with four flags along the legs, which end in `0`. -/
noncomputable def flagged {a b} (W : SD.Weights a b) (k l : ℕ) (R : Two m n) : ℝ :=
  ∑ f : Side k l, ∑ g : Side k l, legAut 4 (W.far 0) a f.1 g.1 0 * legAut 4 (W.far 1) b f.2 g.2 0 * ∑ s, ∑ t, ∑ S, ∑ T,
    W.mid 0 0 (f.1.pop + g.1.pop) (f.2.pop + g.2.pop) s t S T * (Stab.slice f g R s t * Stab.slice f g R S T)

end SB.Ci

end

section -- Ci.Tables



/-! The tables of Ci/Num.py with typed arguments, and what is asserted about them. -/

namespace SB.Ci
open Finset Numerics

noncomputable section
seal cuCG cuNorm cuInv cuLen cuChannel cuCharge cuF cuC cuD cuScale

theorem col_lt (x) : ciCol x < 8 := by unfold ciCol; /-> ⊢ x % 2 + 2 * (733382494800 / 4 ^ x % 4) < 8 -/ omega

def col (x : K) : K := ⟨ciCol x, by grind [col_lt x]⟩

def mir (x : K) : K := ⟨ciMirror x, by unfold ciMirror; /-> ⊢ ↑x + 1 - 2 * (↑x % 2) < 20 -/ omega⟩

variable (x : K) (n : ℕ) (q c : Q) (s a o t b O T : L)

def sqLen := cuNorm q c
def inv := cuInv q c
def cg := cuCG q c s t
def chan := cuChannel (ciCol x) q c a b

theorem some_eq {q c} : ciSome q c = 0 ↔ cuNorm q c = 0 := Ne.ite_eq_left_iff zero_ne_one
def core := ciCore x a o t b O T
def path (u U : ℕ) := ciPath n q c u U
def num := ciNum q

theorem typed : (∀ t : L, ciCode t = cd t) ∧ (∀ q c : Q, ciAdd q c = ↑(q + c) ∧ ciSub q c = ↑(q - c)) ∧
    (∀ n u, ciCodes n u = chg n u) ∧ ∀ x : K, ciMirror x = mir x ∧ ∀ a : L, ciOff x a = ch x a ∧ ciCh (ciCol x) a = ch x a :=
  ⟨fun _ => rfl, fun _ _ => ⟨rfl, rfl⟩, fun _ _ => rfl, fun _ => ⟨rfl, fun _ => ⟨rfl, rfl⟩⟩⟩

variable {x n q c s a o t b O T} {m u U p : ℕ}

@[simp] theorem chg_zero : chg 0 u = 0 := by simp [chg, ciCodes.eq_1 0]

@[simp] theorem chg_succ : chg (n + 1) u = chg n (u / 4) + cd (low 4 u) :=
  (Fin.ext (ciCodes.eq_1 ..)).trans (add_comm (cd _) (chg ..))

@[simp] theorem path_zero : path 0 q c u U = 1 := ciPath.eq_1 ..

theorem path_succ : path (n + 1) q c u U =
    cg q c (low 4 u) (low 4 U) * path n (q - cd (low 4 U)) (c - cd (low 4 u)) (u / 4) (U / 4) :=
  (ciPath.eq_1 ..).trans (skip_zero ..)

theorem chg_app : chg (n + m) (app p m u) = chg n p + chg m u := by
  induction m generalizing u <;> simp [← add_assoc, *]

theorem chg_split (h : n + m = ciN) : chg (ciN + 1) (app p (m + 1) u) = chg n p + chg (m + 1) u := by
  rw [← h, add_assoc, chg_app]

theorem col_facts : ∀ x : K, ciCol (col x) = ciCol x ∧ ciCol x % 2 = x.1 % 2 := by decide +kernel

@[simp] theorem mir_mir : mir (mir x) = x := by decide +revert

theorem mir_even : (mir x).1 % 2 = 0 ↔ ¬x.1 % 2 = 0 := by decide +revert

theorem vertex_col : ciVertex (ciCol x) = ciVertex x := by unfold ciVertex; /-> ⊢ (fun n q => (n * 2 + ciCol ↑x % 2) * 144 + q) = fun n q => (n * 2 + ↑x % 2) * 144 + q -/ rw [(col_facts x).2]

@[simp] theorem of_col : dim (col x) = dim x ∧ block (col x) = block x ∧ ch (col x) = ch x ∧ redGate (col x) = redGate x := by
  unfold dim block ch redGate
  --> ⊢ ((fun n q => ciSize (↑(col x)) n ↑q) = fun n q => ciSize (↑x) n ↑q) ∧ ((fun n q t => ciBlock (↑(col x)) n ↑q ↑t) = fun n q t => ciBlock (↑x) n ↑q ↑t) ∧ ((fun a => ⟨ciOff ↑(col x) ↑a, ⋯⟩) = fun a => ⟨ciOff ↑x ↑a, ⋯⟩) ∧ (fun n q a o t b => ciInt (ciF (ciCol ↑(col x)) n ↑q ↑a ↑o ↑t ↑b)) = fun n q a o t b => ciInt (ciF (ciCol ↑x) n ↑q ↑a ↑o ↑t ↑b)
  simp only [ciOff, col_facts]
  --> ⊢ … ∧ … ∧ True ∧ True
  simp only [col, ciSize, ciBlock, vertex_col, and_self]

theorem dim_eq : dim x n q = ciDim (x % 2) n q := by
  unfold dim ciSize inDim ciVertex; /-> ⊢ ciDim (((n * 2 + ↑x % 2) * 144 + ↑q) / 144 % 2) (((n * 2 + ↑x % 2) * 144 + ↑q) / 288) (((n * 2 + ↑x % 2) * 144 + ↑q) % 144) = ciDim (↑x % 2) n ↑q -/ congr 1 <;> omega

theorem dim_end (h : n < 2) : dim x n q = if q = 0 then 1 else 0 := by simp [dim_eq, ciDim, h]

theorem far_eq (x : ℕ) (i : Fin 2) : inFar (ciBlock x n q t + i) = ciEnd (x % 2) n q t i := by
  unfold inFar ciBlock ciVertex; /-> ⊢ ciEnd ((2 * (((n * 2 + x % 2) * 144 + ↑q) * 4 + ↑t) + ↑i) / 1152 % 2) ((2 * (((n * 2 + x % 2) * 144 + ↑q) * 4 + ↑t) + ↑i) / 2304) ((2 * (((n * 2 + x % 2) * 144 + ↑q) * 4 + ↑t) + ↑i) / 8 % 144) ((2 * (((n * 2 + x % 2) * 144 + ↑q) * 4 + ↑t) + ↑i) / 2 % 4) ((2 * (((n * 2 + x % 2) * 144 + ↑q) * 4 + ↑t) + ↑i) % 2) = ciEnd (x % 2) n ↑q ↑t ↑i -/ congr 1 <;> omega

theorem tall_block (h : n < ciN) : tall (block x n q t) = dim x n (q - cd t) ∧ tall (block x n q t + 1) = dim x (n + 1) q := by
  have := @far_eq n q t x
  --> this : ∀ (i : Fin 2), inFar (ciBlock (↑x) n ↑q ↑t + ↑i) = ciEnd (↑x % 2) n ↑q ↑t ↑i
  simp [ciEnd, h, h.le, h.not_ge, ciVertex, typed] at this
  --> this : inFar (ciBlock (↑x) n ↑q ↑t) = (n * 2 + ↑x % 2) * 144 + ↑(q - cd t) ∧ inFar (ciBlock (↑x) n ↑q ↑t + 1) = ((n + 1) * 2 + ↑x % 2) * 144 + ↑q
  simp [tall, block, this, dim, ciSize, ciVertex]

theorem tall_centre : tall (centre x q t T) = dim x ciN (q - cd t) := by
  have := fun n t => @far_eq n q t 0
  --> this : ∀ (n : ℕ) (t : L) (i : Fin 2), inFar (ciBlock 0 n ↑q ↑t + ↑i) = ciEnd (0 % 2) n ↑q ↑t ↑i
  simp at this
  --> this : ∀ (n : ℕ) (t : L), inFar (ciBlock 0 n ↑q ↑t) = ciEnd 0 n (↑q) (↑t) 0 ∧ inFar (ciBlock 0 n ↑q ↑t + 1) = ciEnd 0 n (↑q) (↑t) 1
  obtain h | h := x.1.mod_two_eq_zero_or_one <;> simp [tall, centre, ciCentre, this, dim, ciSize, ciEnd, ciVertex, h, typed]

@[simp] theorem int_zero : ciInt 4611686018427387904 = 0 := by simp [ciInt]

theorem keeps_iff : ciKeeps (ciCol x) a o t b = 1 ↔ ch x a + cd o = cd t + ch x b := by
  simp [ciKeeps, typed, Fin.val_inj]

theorem redGate_ne (h : redGate x n q a o t b ≠ 0) : ch x a + cd o = cd t + ch x b := by
  contrapose h; /-> h : ¬ch x a + cd o = cd t + ch x b  ⊢ redGate x n q a o t b = 0 -/ simp [redGate, ciF, keeps_iff, h]

theorem redCore_ne (h : redCore x q a o t b O T ≠ 0) : q - cd t - ch x a + cd o = q - cd T - ch (mir x) b + cd O := by
  contrapose h; /-> h : ¬q - cd t - ch x a + cd o = q - cd T - ch (mir x) b + cd O  ⊢ redCore x q a o t b O T = 0 -/ simp [redCore, ciC, ciOut, typed, Fin.val_inj, h]

theorem redCore_mir : redCore (mir x) q a o t b O T = redCore x q b O T a o t := by
  have : ∀ x, (mir x).1 / 2 = x / 2 := by decide
  simp only [redCore, ciC, typed, mir_mir, mir_even, this, ite_not, eq_comm (a := ciAdd (ciOut x ..) _)]

/-! ### The assertions -/

variable [H : Fact Ci.Num.Facts]

theorem ranges : nmZ = 1 ∧ nmWin 0 ≤ 2 ∧ nmWin 1 ≤ 2 ∧ nmWin 0 ≤ ciN ∧ nmWin 1 ≤ ciN :=
  have ⟨a, b, c, d, e, _⟩ := H.1.1; ⟨a, b, c, d, e⟩

theorem sqLen_zero : sqLen 0 c = if c = 0 then 1 else 0 := by simpa [sqLen] using H.1.1.2.2.2.2.2 c c.2

theorem params_pos (h : n ≤ ciN) : 0 < nmInt n 0 ∧ 0 < nmInt n 2 ∧ 0 < nmDen 0 n ∧ 0 < nmDen 1 n :=
  H.1.2.1 n (by omega)

theorem cg_ne (h : cg q c s t ≠ 0) : sqLen q c ≠ 0 ∧ c.1 / 12 = (c - cd s).1 / 12 + s / 2 ∧
    c.1 % 12 = (c - cd s).1 % 12 + s % 2 ∧ num c = num q ∧ num (c - cd s) = num (q - cd t) ∧ (s.1 + 1) / 2 = (t + 1) / 2 :=
  (H.1.2.2.1 q q.2 c c.2 s s.2 t t.2).resolve_left h

theorem Fits.cons (f : Fits n p) (h : cg q (chg n p + cd s) s t ≠ 0) : Fits (n + 1) (p * 4 + s) := by
  unfold Fits at *; /-> f : count n p = (↑(chg n p) / 12, ↑(chg n p) % 12)  ⊢ count (n + 1) (p * 4 + ↑s) = (↑(chg (n + 1) (p * 4 + ↑s)) / 12, ↑(chg (n + 1) (p * 4 + ↑s)) % 12) -/ simp [f, cg_ne h]

theorem cg_orth : ∑ s, cg (q + cd t) c s t * cg (q + cd T) c s T * sqLen q (c - cd s) =
    if t = T then sqLen (q + cd t) c * cuLen ↑(q + cd t) t else 0 := by
  simpa only [sum_range, typed, add_sub_cancel_right, Fin.val_inj, cg, sqLen] using
    H.1.2.2.2.1 _ (q + cd t).2 c c.2 t t.2 T T.2

@[simp] theorem ch_zero : ch x 0 = 0 := Fin.ext (H.1.2.2.2.2.1 _ (col_lt x) 0 (by decide) 0 (by decide)).1

theorem chan_zero : chan x 0 (ch x a) a 0 = if a = 0 then 1 else 0 := by
  have := (H.1.2.2.2.2.1 _ (col_lt x) _ (ch x a).2 a a.2).2
  --> this : (if ↑(ch x a) = ciCh (ciCol ↑x) ↑a then cuChannel (ciCol ↑x) 0 (↑(ch x a)) (↑a) 0 else 0) = if ↑a = 0 ∧ ↑(ch x a) = 0 then 1 else 0
  simp only [typed] at this
  --> this : (if True then cuChannel (ciCol ↑x) 0 (↑(ch x a)) (↑a) 0 else 0) = if ↑a = 0 ∧ ↑(ch x a) = 0 then 1 else 0
  simpa +contextual [ite_and, chan] using this

theorem chan_out (h : sqLen q c = 0) : chan x q c a b = 0 :=
  (H.1.2.2.2.2.2.1 _ (col_lt x) q q.2 c c.2 a a.2 b b.2).neg_resolve_left h

theorem gate_ne (hn : n < ciN) (h : gate x n a o t b ≠ 0) : ch x a + cd o = cd t + ch x b :=
  keeps_iff.1 <| (H.1.2.2.2.2.2.2.1 _ (col_lt x) n hn a a.2 o o.2 t t.2 b b.2).resolve_left h

theorem gate_red {B} (hn : n < ciN) (hu : u ∈ range (dim x (n + 1) q)) (hU : U ∈ range (dim x n (q - cd T))) :
    (∑ t, ∑ b, gate x n a o t b * (cg q c t T * chan x (q - cd T) (c - cd t) b B)) * cuD q =
      ∑ A, chan x q c a A * ∑ O, cg (q - ch x A) (c - ch x a) o O * redGate x n q A O T B := by
  have e : ciSize (ciCol x) = ciSize x := by unfold ciSize; /-> ⊢ (fun n q => inDim (ciVertex (ciCol ↑x) n q)) = fun n q => inDim (ciVertex (↑x) n q) -/ rw [vertex_col]
  obtain h | h := (H.1.2.2.2.2.2.2.2.1 _ (col_lt x) n hn q q.2 T T.2).resolve_left (e ▸ (mem_range.1 hu).ne_bot)
    |>.resolve_left (e ▸ (mem_range.1 hU).ne_bot) c c.2
  --> h : cuNorm ↑q ↑c = 0
  · simp [chan_out h, fun s => not_not.1 fun k : cg q c s T ≠ 0 => (cg_ne k).1 h]
  --> h : ∀ a < 4, ∀ o < 4, ∀ b < 4, ciActs (ciCol ↑x) n (↑q) (↑c) a o (↑T) b = ciGives (ciCol ↑x) n (↑q) (↑c) a o (↑T) b
  · simpa only [ciActs, ciGives, skip_zero, sum_range, typed, gate, cg, chan, redGate] using h a a.2 o o.2 B B.2

theorem core_ne (h : core x a o t b O T ≠ 0) : 0 - cd t - ch x a + cd o = 0 - cd T - ch (mir x) b + cd O :=
  Fin.ext <| (H.1.2.2.2.2.2.2.2.2.1 x x.2 a a.2 o o.2 t t.2 b b.2 O O.2 T T.2).resolve_left h

def singlet (q c : Q) (s S t T : L) := inv q c * cg q c s t * cg q c S T

theorem core_red {A B} (hu : u ∈ range (dim x ciN (q - cd t))) (hU : U ∈ range (dim (mir x) ciN (q - cd T)))
    (h : sqLen (q - cd t - ch x A) c ≠ 0) (k : sqLen (q - cd T - ch (mir x) B) (c + cd o - cd O) ≠ 0) :
    (∑ a, chan x (q - cd t) (c + ch x a) a A * ∑ s, ∑ b, ∑ S, core x a o s b O S *
      (singlet q (c + ch x a + cd s) s S t T * chan (mir x) (q - cd T) (c + ch x a + cd s - cd S) b B)) * cuScale =
    ∑ s, ∑ S, redCore x q A s t B S T * singlet (q - cd t - ch x A + cd s) (c + cd o) o O s S := by
  have := (H.1.2.2.2.2.2.2.2.2.2.1 x x.2 q q.2 t t.2 T T.2).resolve_left (mem_range.1 hu).ne_bot
    |>.resolve_left (mem_range.1 hU).ne_bot A A.2 B B.2 c c.2 |>.resolve_left (mt some_eq.1 h) o o.2 O O.2 |>.resolve_left (mt some_eq.1 k)
  --> this : ciImage ↑x ↑q ↑c ↑o ↑O ↑t ↑T ↑A ↑B = ∑ o_1 ∈ range 4, ∑ O_1 ∈ range 4, if ciInt (ciC (↑x) (↑q) (↑A) o_1 (↑t) (↑B) O_1 ↑T) = 0 then 0 else ciInt (ciC (↑x) (↑q) (↑A) o_1 (↑t) (↑B) O_1 ↑T) * ciEmb (ciAdd (ciOut ↑x ↑q ↑t ↑A) (ciCode o_1)) (ciAdd (↑c) (ciCode ↑o)) (↑o) (↑O) o_1 O_1
  simpa only [ciImage, ciInner, ciEmb, ciOut, skip_zero, sum_range, typed, core, cg, chan, redCore, singlet, inv] using this

end

end SB.Ci

end

section -- Ci.Window


/-! The window's matrix between two far sectors, as a product of three sparse ones. -/

namespace SB.Ci
open Finset Numerics

noncomputable section
seal cuCG cuNorm cuInv cuMix cuSix cuTotal cuThree ciMid ciBasis

abbrev step (f e u : ℕ) : Q := chg (ciWin f e + 1) u

def embed (f : ℕ) (q r c d : Q) (s t u v : ℕ) : ℝ := (if c + step f 0 s = d + step f 1 t then 1 else 0) *
  (inv (q + step f 0 u) (c + step f 0 s) * path (ciWin f 0 + 1) (q + step f 0 u) (c + step f 0 s) s u *
    path (ciWin f 1 + 1) (r + step f 1 v) (d + step f 1 t) t v)

def window (f : ℕ) (q r : Q) (u v U V : ℕ) : ℝ := let m := ciWin f 0 + 1; let n := ciWin f 1 + 1
  ∑ s ∈ words m, ∑ t ∈ words n, ∑ S ∈ words m, ∑ T ∈ words n, ∑ c, ∑ d,
    embed f q r c d s t u v * embed f q r c d S T U V * sqLen q c * sqLen r d * (-1) ^ (f * num d) * ciMid f s t S T

def gain (f w : ℕ) : Q := ⟨ciCharge f w, Nat.mod_lt _ (by decide)⟩

def along (f t c : ℕ) (F : ℕ → ℝ) : ℝ := ∑ k ∈ range (ciCount f t c), F (ciGet f t c k)

variable {f m n t u x w W I : ℕ} {q r c d : Q} {F : ℕ → ℝ} [H : Fact Ci.Num.Facts]

theorem path_ne (h : path m q c t u ≠ 0) : ciShape m t = ciShape m u := by
  suffices ∀ j < m, (t / 4 ^ j % 4 + 1) / 2 = (u / 4 ^ j % 4 + 1) / 2 from sum_congr rfl fun j h => by rw [this j (mem_range.1 h)]
  induction m generalizing q c t u with
  --> h : path 0 q c t u ≠ 0  ⊢ ∀ j < 0, (t / 4 ^ j % 4 + 1) / 2 = (u / 4 ^ j % 4 + 1) / 2
  | zero => nofun
  | succ m ih =>
    --> ih : ∀ {t u : ℕ} {q c : Q}, path m q c t u ≠ 0 → ∀ j < m, (t / 4 ^ j % 4 + 1) / 2 = (u / 4 ^ j % 4 + 1) / 2
    --> h : path (m + 1) q c t u ≠ 0  ⊢ ∀ j < m + 1, (t / 4 ^ j % 4 + 1) / 2 = (u / 4 ^ j % 4 + 1) / 2
    rw [path_succ, mul_ne_zero_iff] at h
    --> h : cg q c (low 4 t) (low 4 u) ≠ 0 ∧ path m (q - cd (low 4 u)) (c - cd (low 4 t)) (t / 4) (u / 4) ≠ 0
    simpa [Nat.forall_lt_succ_left, pow_succ', Nat.div_div_eq_div_mul, low, -Order.lt_add_one_iff] using And.intro (cg_ne h.1).2.2.2.2.2 (ih h.2)

omit H in theorem known_eq : ciKnown f w W = ciForm f w W := by
  unfold ciKnown; split_ifs with a b
  --> a : ciCharge f w ≠ ciCharge f W  ⊢ 0 = ciForm f w W
  · rw [ciForm, if_neg a]
  --> a : ¬ciCharge f w ≠ ciCharge f W
  --> b : f = 0 ∧ ciPlace 0 4 W < ciCount 0 4 (ciCharge 0 w) ∧ ciGet 0 4 (ciCharge 0 w) (ciPlace 0 4 W) = W
  --> ⊢ 2 * cuDense w W = ciForm f w W
  · obtain ⟨rfl, b, e⟩ := b
    --> a : ¬ciCharge 0 w ≠ ciCharge 0 W;  b : ciPlace 0 4 W < ciCount 0 4 (ciCharge 0 w)
    --> e : ciGet 0 4 (ciCharge 0 w) (ciPlace 0 4 W) = W  ⊢ 2 * cuDense w W = ciForm 0 w W
    rw [cuDense, if_pos (not_not.1 a), cuForm, if_pos b, e]; /-> ⊢ 2 * (ciForm 0 w W * 0.5) = ciForm 0 w W -/ ring
  --> a : ¬ciCharge f w ≠ ciCharge f W
  --> b : ¬(f = 0 ∧ ciPlace 0 4 W < ciCount 0 4 (ciCharge 0 w) ∧ ciGet 0 4 (ciCharge 0 w) (ciPlace 0 4 W) = W)
  --> ⊢ ciForm f w W = ciForm f w W
  · rfl

variable (hf : f < 2)
include hf

theorem along_eq (ht : t < 4) (hn : n < 729) : along f t n F = ∑ x ∈ range (ciAll f t), (if ciKey f t x = n then 1 else 0) * F x := by
  obtain ⟨a, b⟩ := H.1.2.2.2.2.2.2.2.2.2.2.1 f hf t ht
  --> a : ∀ x < ciAll f t, 729 ≤ ciKey f t x ∨ ciPlace f t x < ciCount f t (ciKey f t x) ∧ ciGet f t (ciKey f t x) (ciPlace f t x) = x
  --> b : ∀ c < 729, ∀ k < ciCount f t c, ciGet f t c k < ciAll f t ∧ ciKey f t (ciGet f t c k) = c ∧ ciPlace f t (ciGet f t c k) = k
  replace a x h (e : ciKey f t x = n) := e ▸ (a x h).resolve_left (by omega)
  --> a : ∀ x < ciAll f t, ciKey f t x = n → ciPlace f t x < ciCount f t n ∧ ciGet f t n (ciPlace f t x) = x
  simp only [boole_mul, ← sum_filter]
  --> ⊢ along f t n F = ∑ a ∈ range (ciAll f t) with ciKey f t a = n, F a
  apply sum_nbij' (ciGet f t n) (ciPlace f t) <;> simp +contextual [a, b n hn]

theorem along_key (h : t < 4 ∧ u ≠ 3) :
    along f t (ciKey f u w) F = adds (range (ciAll f t)) fun x => (if ciKey f t x = ciKey f u w then 1 else 0) * F x :=
  along_eq hf h.1 (by rw [ciKey, if_neg h.2]; /-> ⊢ ciSort f u w % 729 < 729 -/ omega)

theorem sum_pair (F : ℕ → ℕ → ℝ) : ∑ u ∈ words (ciWin f 0 + 1), ∑ v ∈ words (ciWin f 1 + 1), F u v =
    ∑ w ∈ range (ciAll f 0), F (ciWord f 0 w) (ciWord f 1 w) := by
  rw [(H.1.2.2.2.2.2.2.2.2.2.2.2.1 f hf).1, sum_range_mul]
  --> ⊢ … = ∑ i ∈ range (ciWords f 0), ∑ j, F (ciWord f 0 (i * ciWords f 1 + ↑j)) (ciWord f 1 (i * ciWords f 1 + ↑j))
  refine sum_congr rfl fun u h => (sum_range _).trans (under fun v : Fin (ciWords f 1) => ?_)
  --> u : ℕ;  h : u ∈ range (ciWords f 0);  v : Fin (ciWords f 1)
  --> ⊢ F u ↑v = F (ciWord f 0 (u * ciWords f 1 + ↑v)) (ciWord f 1 (u * ciWords f 1 + ↑v))
  simp [ciWord, Nat.mod_eq_of_lt (mem_range.1 h)]

theorem gain_eq (h : w ∈ range (ciAll f 0)) : q + gain f w = r ↔ q + step f 0 (ciWord f 0 w) = r + step f 1 (ciWord f 1 w) := by
  rw [← sub_eq_iff_eq_add, add_sub_assoc]
  --> ⊢ q + gain f w = r ↔ q + (step f 0 (ciWord f 0 w) - step f 1 (ciWord f 1 w)) = r
  exact (congrArg (q + · = r) (Fin.ext ((H.1.2.2.2.2.2.2.2.2.2.2.2.1 f hf).2.2.2 w (mem_range.1 h)).1)).to_iff

theorem embed_ne (hx : x ∈ range (ciAll f 0)) (hw : w ∈ range (ciAll f 0))
    (h : embed f q r c d (ciWord f 0 x) (ciWord f 1 x) (ciWord f 0 w) (ciWord f 1 w) ≠ 0) :
    ciKey f 0 x = ciKey f 0 w ∧ ciCharge f x = ↑(d - c) := by
  have k (w h) := ((H.1.2.2.2.2.2.2.2.2.2.2.2.1 f hf).2.2.2 w (mem_range.1 h)).2.1
  --> k : ∀ w ∈ range (ciAll f 0), ciKey f 0 w = 27 * ciShape (ciWin f 0 + 1) (ciWord f 0 w) + ciShape (ciWin f 1 + 1) (ciWord f 1 w)
  simp only [embed, mul_ne_zero_iff, ite_ne_right_iff, ← gain_eq hf hx] at h
  --> h : (c + gain f x = d ∧ 1 ≠ 0) ∧ (inv (q + step f 0 (ciWord f 0 w)) (c + step f 0 (ciWord f 0 x)) ≠ 0 ∧ path (ciWin f 0 + 1) (q + step f 0 (ciWord f 0 w)) (c + step f 0 (ciWord f 0 x)) (ciWord f 0 x) (ciWord f 0 w) ≠ 0) ∧ path (ciWin f 1 + 1) (r + step f 1 (ciWord f 1 w)) (d + step f 1 (ciWord f 1 x)) (ciWord f 1 x) (ciWord f 1 w) ≠ 0
  rw [k x hx, k w hw, path_ne h.2.1.2, path_ne h.2.2, ← h.1.1, add_sub_cancel_left]
  --> ⊢ 27 * ciShape (ciWin f 0 + 1) (ciWord f 0 w) + ciShape (ciWin f 1 + 1) (ciWord f 1 w) = 27 * ciShape (ciWin f 0 + 1) (ciWord f 0 w) + ciShape (ciWin f 1 + 1) (ciWord f 1 w) ∧ ciCharge f x = ↑(gain f x)
  exact ⟨rfl, rfl⟩

theorem overlap_eq (hw : w ∈ range (ciAll f 0)) : ciOverlap f q r c d w I =
    ∑ x ∈ range (ciAll f 0), embed f q r c d (ciWord f 0 x) (ciWord f 1 x) (ciWord f 0 w) (ciWord f 1 w) * ciBasis f I x := by
  refine (along_key (t := 0) (u := 0) (F := fun x => ciEmbed f q r c d w x * ciBasis f I x) hf (by decide)).trans (sum_congr rfl fun x hx => ?_)
  --> x : ℕ;  hx : x ∈ range (ciAll f 0)
  --> ⊢ (if ciKey f 0 x = ciKey f 0 w then 1 else 0) * (ciEmbed f (↑q) (↑r) (↑c) (↑d) w x * ciBasis f I x) = …
  rw [boole_mul]; split_ifs with e
  --> e : ciKey f 0 x = ciKey f 0 w  ⊢ ciEmbed f (↑q) (↑r) (↑c) (↑d) w x * ciBasis f I x = …
  · simp only [ciEmbed, ciOpen, ciStep, typed, embed, Fin.val_inj, ite_mul, one_mul, zero_mul, inv, path]
  --> e : ¬ciKey f 0 x = ciKey f 0 w
  --> ⊢ 0 = embed f q r c d (ciWord f 0 x) (ciWord f 1 x) (ciWord f 0 w) (ciWord f 1 w) * ciBasis f I x
  · rw [not_not.1 fun h => e (embed_ne hf hx hw h).1, zero_mul]

theorem sum_members (G : Q → ℕ → ℝ) (h : ∀ (q : Q) I, ciInt (ciNorm f (ciKey f 2 I) q r) = 0 → G q I = 0) :
    along f 3 0 (fun y => G (r - low 144 y) (y / 144)) = ∑ q, ∑ I ∈ range (ciAll f 1), G q I := by
  rw [along_eq hf (by decide) (by decide), (H.1.2.2.2.2.2.2.2.2.2.2.2.1 f hf).2.2.1, sum_range_mul, sum_comm]
  --> ⊢ ∑ y, ∑ x ∈ range (ciAll f 1), (if ciKey f 3 (x * 144 + ↑y) = 0 then 1 else 0) * G (r - low 144 (x * 144 + ↑y)) ((x * 144 + ↑y) / 144) = ∑ q, ∑ I ∈ range (ciAll f 1), G q I
  refine Fintype.sum_equiv (.subLeft r) _ _ fun r => under fun I => ?_
  --> h : ∀ (q : Q) (I : ℕ), ciInt (ciNorm f (ciKey f 2 I) ↑q ↑r✝) = 0 → G q I = 0;  I : ℕ
  --> ⊢ (if ciKey f 3 (I * 144 + ↑r) = 0 then 1 else 0) * G (r✝ - low 144 (I * 144 + ↑r)) ((I * 144 + ↑r) / 144) = G ((Equiv.subLeft r✝) r) I
  simp [ciKey, Nat.sub_eq_zero_iff_le]
  --> ⊢ ciCopy f (ciSort f 2 I % 729) ↑r = 0 → 0 = G (r✝ - r) I
  exact fun e => (h _ _ (by simp [ciNorm, ciKey, typed, e])).symm

variable (hq : ciUsed f 0 q ≠ 0) (hr : ciUsed f 1 r ≠ 0)
include hq hr

theorem window_eq (hw : w ∈ range (ciAll f 0)) (hW : W ∈ range (ciAll f 0)) (h : q + gain f w = r) (k : q + gain f W = r) :
    window f q r (ciWord f 0 w) (ciWord f 1 w) (ciWord f 0 W) (ciWord f 1 W) = along f 1 (ciKey f 0 w) fun I => along f 1 (ciKey f 0 W) fun J =>
      ciInt (ciMix f I J) * (ciInt (ciNorm f (ciKey f 2 I) q r) * (ciInt (ciSix f q r w I) * ciInt (ciSix f q r W J))) := by
  trans along f 1 (ciKey f 0 w) fun I => along f 1 (ciKey f 0 W) fun J => ciInt (ciMix f I J) * ∑ c, sqLen q c * ∑ d, sqLen r d *
    ((-1) ^ (f * num d) * ciCopy f (ciKey f 2 I) ↑(d - c) * ciOverlap f q r c d w I * ciOverlap f q r c d W J)
  --> ⊢ … = along f 1 (ciKey f 0 w) fun I => along f 1 (ciKey f 0 W) fun J => ciInt (ciMix f I J) * ∑ c, sqLen q c * ∑ d, sqLen r d * ((-1) ^ (f * num d) * ↑(ciCopy f (ciKey f 2 I) ↑(d - c)) * ciOverlap f (↑q) (↑r) (↑c) (↑d) w I * ciOverlap f (↑q) (↑r) (↑c) (↑d) W J)
  · simp only [window, ↓sum_pair hf]
    --> ⊢ ∑ x ∈ range (ciAll f 0), ∑ w_1 ∈ range (ciAll f 0), ∑ c, ∑ d, embed f q r c d (ciWord f 0 x) (ciWord f 1 x) (ciWord f 0 w) (ciWord f 1 w) * embed f q r c d (ciWord f 0 w_1) (ciWord f 1 w_1) (ciWord f 0 W) (ciWord f 1 W) * sqLen q c * sqLen r d * (-1) ^ (f * num d) * ciMid f (ciWord f 0 x) (ciWord f 1 x) (ciWord f 0 w_1) (ciWord f 1 w_1) = …
    expand [along, overlap_eq hf hw, overlap_eq hf hW]
    symm; sums i j c d y x = x y c d
    --> x : ℕ;  hx : x ∈ range (ciAll f 0);  y : ℕ;  hy : y ∈ range (ciAll f 0);  c : Q;  hc : c ∈ univ
    --> d : Q;  hd : d ∈ univ  ⊢ (long)
    obtain a | a := or_iff_not_imp_left.2 (embed_ne (q := q) (r := r) (c := c) (d := d) hf hx hw); /-> a : embed f q r c d (ciWord f 0 x) (ciWord f 1 x) (ciWord f 0 w) (ciWord f 1 w) = 0  ⊢ (long) -/ simp [a]
    --> a : ciKey f 0 x = ciKey f 0 w ∧ ciCharge f x = ↑(d - c)  ⊢ (long)
    obtain b | b := or_iff_not_imp_left.2 (embed_ne (q := q) (r := r) (c := c) (d := d) hf hy hW); /-> b : embed f q r c d (ciWord f 0 y) (ciWord f 1 y) (ciWord f 0 W) (ciWord f 1 W) = 0  ⊢ (long) -/ simp [b]
    --> b : ciKey f 0 y = ciKey f 0 W ∧ ciCharge f y = ↑(d - c)  ⊢ (long)
    rw [((H.1.2.2.2.2.2.2.2.2.2.2.2.1 f hf).2.2.2 x (mem_range.1 hx)).2.2 y (mem_range.1 hy), known_eq]
    expand [ciForm, ciTerm, skip_zero, a, b, if_true]; sums i j = i j; /-> i : ℕ;  hi : i ∈ range (ciCount f 1 (ciKey f 0 w));  j : ℕ;  hj : j ∈ range (ciCount f 1 (ciKey f 0 W))  ⊢ (long) -/ ring
  --> ⊢ (along f 1 (ciKey f 0 w) fun I => along f 1 (ciKey f 0 W) fun J => ciInt (ciMix f I J) * ∑ c, sqLen q c * ∑ d, sqLen r d * ((-1) ^ (f * num d) * ↑(ciCopy f (ciKey f 2 I) ↑(d - c)) * ciOverlap f (↑q) (↑r) (↑c) (↑d) w I * ciOverlap f (↑q) (↑r) (↑c) (↑d) W J)) = …
  have we {w i} (hw : w ∈ range (ciAll f 0)) (h : q + gain f w = r) (hi : i ∈ range (ciCount f 1 (ciKey f 0 w))) :
      let I := ciGet f 1 (ciKey f 0 w) i
      ciInt (ciNorm f (ciKey f 2 I) q r) = ciKept f (ciKey f 2 I) q r ∧ ∀ c d : Q, cuNorm q c ≠ 0 → cuNorm r d ≠ 0 →
        ciOverlap f q r c d w I = cuThree f (ciKey f 2 I) q r c d * ciInt (ciSix f q r w I) := by
    subst h
    --> hr : ciUsed f 1 ↑(q + gain f w) ≠ 0;  h : q + gain f w✝ = q + gain f w
    --> k : q + gain f W = q + gain f w
    --> ⊢ let I := ciGet f 1 (ciKey f 0 w) i; ciInt (ciNorm f (ciKey f 2 I) ↑q ↑(q + gain f w)) = ciKept f (ciKey f 2 I) ↑q ↑(q + gain f w) ∧ ∀ (c d : Q), cuNorm ↑q ↑c ≠ 0 → cuNorm ↑(q + gain f w) ↑d ≠ 0 → ciOverlap f (↑q) (↑(q + gain f w)) (↑c) (↑d) w I = cuThree f (ciKey f 2 I) ↑q ↑(q + gain f w) ↑c ↑d * ciInt (ciSix f (↑q) (↑(q + gain f w)) w I)
    obtain ⟨a, b⟩ := (ite_ne_right_iff.1 (((H.1.2.2.2.2.2.2.2.2.2.2.2.2.1 f hf q q.2 w (mem_range.1 hw)).resolve_left hq).resolve_left hr)).1
    --> a : ∀ i < ciCount f 1 (ciKey f 0 w), ciInt (ciNorm f (ciKey f 2 (ciGet f 1 (ciKey f 0 w) i)) (↑q) (ciAdd (↑q) (ciCharge f w))) = ciKept f (ciKey f 2 (ciGet f 1 (ciKey f 0 w) i)) (↑q) (ciAdd (↑q) (ciCharge f w))
    --> b : ∀ c < 144, ciSome (↑q) c = 0 ∨ ∀ d < 144, ciSome (ciAdd (↑q) (ciCharge f w)) d = 0 ∨ ciFails f (↑q) (ciAdd (↑q) (ciCharge f w)) c d w = 0
    simp only [some_eq, ciFails, ← ciBasis.eq_1, sum_eq_zero_iff, Ne.ite_eq_left_iff Nat.zero_ne_one] at b
    exact ⟨a i (mem_range.1 hi), fun c d hc hd => ((b c c.2).resolve_left hc d d.2).resolve_left hd i hi⟩
  refine sum_congr rfl fun i hi => sum_congr rfl fun j hj => mul_congr fun e => ?_
  --> i : ℕ;  hi : i ∈ range (ciCount f 1 (ciKey f 0 w));  j : ℕ
  --> hj : j ∈ range (ciCount f 1 (ciKey f 0 W))
  --> e : ciInt (ciMix f (ciGet f 1 (ciKey f 0 w) i) (ciGet f 1 (ciKey f 0 W) j)) ≠ 0  ⊢ (long)
  obtain ⟨a, b⟩ := we hw h hi
  --> a : ciInt (ciNorm f (ciKey f 2 (ciGet f 1 (ciKey f 0 w) i)) ↑q ↑r) = ciKept f (ciKey f 2 (ciGet f 1 (ciKey f 0 w) i)) ↑q ↑r
  --> b : ∀ (c d : Q), cuNorm ↑q ↑c ≠ 0 → cuNorm ↑r ↑d ≠ 0 → ciOverlap f (↑q) (↑r) (↑c) (↑d) w (ciGet f 1 (ciKey f 0 w) i) = cuThree f (ciKey f 2 (ciGet f 1 (ciKey f 0 w) i)) ↑q ↑r ↑c ↑d * ciInt (ciSix f (↑q) (↑r) w (ciGet f 1 (ciKey f 0 w) i))
  --> ⊢ (long)
  obtain ⟨-, B⟩ := we hW k hj
  --> B : ∀ (c d : Q), cuNorm ↑q ↑c ≠ 0 → cuNorm ↑r ↑d ≠ 0 → ciOverlap f (↑q) (↑r) (↑c) (↑d) W (ciGet f 1 (ciKey f 0 W) j) = cuThree f (ciKey f 2 (ciGet f 1 (ciKey f 0 W) j)) ↑q ↑r ↑c ↑d * ciInt (ciSix f (↑q) (↑r) W (ciGet f 1 (ciKey f 0 W) j))
  --> ⊢ (long)
  generalize ciGet f 1 _ i = I, ciGet f 1 _ j = J at *
  --> I J : ℕ;  e : ciInt (ciMix f I J) ≠ 0
  --> a : ciInt (ciNorm f (ciKey f 2 I) ↑q ↑r) = ciKept f (ciKey f 2 I) ↑q ↑r
  --> b : ∀ (c d : Q), cuNorm ↑q ↑c ≠ 0 → cuNorm ↑r ↑d ≠ 0 → ciOverlap f (↑q) (↑r) (↑c) (↑d) w I = cuThree f (ciKey f 2 I) ↑q ↑r ↑c ↑d * ciInt (ciSix f (↑q) (↑r) w I)
  --> B : ∀ (c d : Q), cuNorm ↑q ↑c ≠ 0 → cuNorm ↑r ↑d ≠ 0 → ciOverlap f (↑q) (↑r) (↑c) (↑d) W J = cuThree f (ciKey f 2 J) ↑q ↑r ↑c ↑d * ciInt (ciSix f (↑q) (↑r) W J)
  --> ⊢ ∑ c, sqLen q c * ∑ d, sqLen r d * ((-1) ^ (f * num d) * ↑(ciCopy f (ciKey f 2 I) ↑(d - c)) * ciOverlap f (↑q) (↑r) (↑c) (↑d) w I * ciOverlap f (↑q) (↑r) (↑c) (↑d) W J) = ciInt (ciNorm f (ciKey f 2 I) ↑q ↑r) * (ciInt (ciSix f (↑q) (↑r) w I) * ciInt (ciSix f (↑q) (↑r) W J))
  replace e : ciKey f 2 J = ciKey f 2 I := by contrapose e; /-> e : ¬ciKey f 2 J = ciKey f 2 I  ⊢ ciInt (ciMix f I J) = 0 -/ simp [ciMix, e]
  replace a := a.trans (ite_eq_left_iff.2 fun h => if_neg h)
  --> a : ciInt (ciNorm f (ciKey f 2 I) ↑q ↑r) = ciTotal f (ciKey f 2 I) ↑q ↑r
  simp only [a, ciTotal, some_eq, skip_zero, sum_range, sum_mul, mul_assoc]
  --> ⊢ ∑ x, sqLen q x * ∑ x_1, sqLen r x_1 * ((-1) ^ (f * num x_1) * (↑(ciCopy f (ciKey f 2 I) ↑(x_1 - x)) * (ciOverlap f (↑q) (↑r) (↑x) (↑x_1) w I * ciOverlap f (↑q) (↑r) (↑x) (↑x_1) W J))) = ∑ x, cuNorm ↑q ↑x * ∑ x_1, cuNorm ↑r ↑x_1 * ((-1) ^ (f * ciNum ↑x_1) * (↑(ciCopy f (ciKey f 2 I) (ciSub ↑x_1 ↑x)) * (cuThree f (ciKey f 2 I) ↑q ↑r ↑x ↑x_1 ^ 2 * …)))
  refine under fun c => mul_congr fun hc => under fun d => mul_congr fun hd => ?_
  --> c : Q;  hc : sqLen q c ≠ 0;  d : Q;  hd : sqLen r d ≠ 0
  --> ⊢ (-1) ^ (f * num d) * (↑(ciCopy f (ciKey f 2 I) ↑(d - c)) * (ciOverlap f (↑q) (↑r) (↑c) (↑d) w I * ciOverlap f (↑q) (↑r) (↑c) (↑d) W J)) = (-1) ^ (f * ciNum ↑d) * (↑(ciCopy f (ciKey f 2 I) (ciSub ↑d ↑c)) * (cuThree f (ciKey f 2 I) ↑q ↑r ↑c ↑d ^ 2 * …))
  rw [b c d hc hd, B c d hc hd, e, (typed.2.1 ..).2, num]
  --> ⊢ (-1) ^ (f * ciNum ↑d) * (↑(ciCopy f (ciKey f 2 I) ↑(d - c)) * (cuThree f (ciKey f 2 I) ↑q ↑r ↑c ↑d * ciInt (ciSix f (↑q) (↑r) w I) * (cuThree f (ciKey f 2 I) ↑q ↑r ↑c ↑d * ciInt (ciSix f (↑q) (↑r) W J)))) = (-1) ^ (f * ciNum ↑d) * (↑(ciCopy f (ciKey f 2 I) ↑(d - c)) * …)
  ring

theorem recouple (A B : ℕ → ℝ) : let C (A : ℕ → ℝ) I := along f 0 (ciKey f 1 I) fun w => ciInt (ciSix f q r w I) * A w
    ∑ I ∈ range (ciAll f 1), along f 2 (ciKey f 2 I) (fun J => ciInt (ciMix f I J) * C B J) * (ciInt (ciNorm f (ciKey f 2 I) q r) * C A I) =
    ∑ w ∈ range (ciAll f 0), ∑ W ∈ range (ciAll f 0), (if q + gain f w = r ∧ q + gain f W = r then
      window f q r (ciWord f 0 w) (ciWord f 1 w) (ciWord f 0 W) (ciWord f 1 W) else 0) * (B W * A w) := by
  have z {w I} (h : q + gain f w ≠ r) : ciInt (ciSix f q r w I) = 0 := by rw [ciSix, if_neg (by exact Fin.val_ne_of_ne h), int_zero]
  simp (disch := decide) only [along_key hf, (H.1.2.2.2.2.2.2.2.2.2.2.2.1 f hf).2.1]
  expand []; sums I w J W = w W
  --> w : ℕ;  hw : w ∈ range (ciAll f 0);  W : ℕ;  hW : W ∈ range (ciAll f 0)
  --> ⊢ ∑ x ∈ range (ciAll f 1), ∑ x_1 ∈ range (ciAll f 1), (if ciKey f 2 x_1 = ciKey f 2 x then 1 else 0) * (ciInt (ciMix f x x_1) * ((if ciKey f 0 W = ciKey f 1 x_1 then 1 else 0) * (ciInt (ciSix f (↑q) (↑r) W x_1) * B W))) * (ciInt (ciNorm f (ciKey f 2 x) ↑q ↑r) * ((if ciKey f 0 w = ciKey f 1 x then 1 else 0) * (ciInt (ciSix f (↑q) (↑r) w x) * A w))) = …
  by_cases h : q + gain f w = r; swap; /-> h : ¬q + gain f w = r -/ simp [z h, h]
  --> h : q + gain f w = r
  by_cases k : q + gain f W = r; swap; /-> k : ¬q + gain f W = r -/ simp [z k, k]
  --> k : q + gain f W = r
  simp (disch := decide) only [h, k, and_self, if_true, window_eq hf hq hr hw hW h k, along_key hf]
  --> ⊢ … = (adds (range (ciAll f 1)) fun x => (if ciKey f 1 x = ciKey f 0 w then 1 else 0) * adds (range (ciAll f 1)) fun x_1 => (if ciKey f 1 x_1 = ciKey f 0 W then 1 else 0) * (ciInt (ciMix f x x_1) * (ciInt (ciNorm f (ciKey f 2 x) ↑q ↑r) * (ciInt (ciSix f (↑q) (↑r) w x) * ciInt (ciSix f (↑q) (↑r) W x_1))))) * (B W * A w)
  expand [@eq_comm _ (ciKey f 0 _)]; sums I J = I J
  --> I : ℕ;  hI : I ∈ range (ciAll f 1);  J : ℕ;  hJ : J ∈ range (ciAll f 1)  ⊢ (long)
  by_cases e : ciKey f 2 J = ciKey f 2 I
  --> e : ciKey f 2 J = ciKey f 2 I  ⊢ (long)
  exacts [by rw [if_pos e]; ring, by simp [ciMix, e]]

end

end SB.Ci

end

section -- Ci.Paths


/-! The vectors in the basis of paths of sectors, and the products of blocks along a path. -/

namespace SB.Ci
open Finset Numerics

noncomputable section
seal cd ch chg dim redGate redCore block centre tall ciWt

variable (M : ℕ → ℕ → ℕ → ℝ)

def amp (x : K) (π η : ℕ) : ℝ := ∑ b, ∑ a, ∑ t, ∑ T, ∑ q, redCore x q a (low 4 π) t b (low 4 η) T *
  ∑ c ∈ range (dim (mir x) ciN (q - cd T)),
    times M (vec M x ciN (π / 4) (q - cd t) a) (centre x q t T) c * vec M (mir x) ciN (η / 4) (q - cd T) b c

def wt (g z : ℕ) : ℕ → Q → ℕ → ℝ
  | 0, _, _ => if z = 0 then 1 else 0
  | n + 1, s, π => ∑ y : L, ciWt g n s (low 4 π) z y * wt g y n (s - cd (low 4 π)) (π / 4)

def before (l : ℕ) (s : Q) (w : ℕ) : Q :=
  if l < ciN then s - cd (low 4 w) else if l = ciN then s + cd (low 4 w) - cd (low 4 (w / 4)) else s + cd (low 4 w)

/-- `j` steps from the level `n`, through the core and down the other leg, that write `w` and end in the sector `s`. -/
def walk (X : K) (n : ℕ) (I : Q → L → ℕ → ℝ) : ℕ → Q → ℕ → L → ℕ → ℝ
  | 0, s, _, b, c => I s b c
  | j + 1, s, w, b, c => ∑ a : L, ∑ t : L, ∑ T : L, ciInt (ciMove X (n + j) s w b a t T) *
    times M (walk X n I j (before (n + j) s w) (ciPop (n + j) w) a) (ciThrough X (n + j) (before (n + j) s w) a t T) c

def origin (n : ℕ) : ℕ → Q → ℕ → Q
  | 0, s, _ => s
  | j + 1, s, w => origin n j (before (n + j) s w) (ciPop (n + j) w)

def start (X : K) (n π : ℕ) (s : Q) (b : L) := vec M X n π (s + ch X b) b

def close (X : K) (n π j l η : ℕ) (s : Q) (w : ℕ) : ℝ := ∑ b, ∑ c ∈ range (dim (mir X) l (s + ch (mir X) b)),
  walk M X n (start M X n π) j s w b c * vec M (mir X) l η (s + ch (mir X) b) b c

def Mates : Prop := ∀ b r c, M (2 * b + 1) r c = M (2 * b) c r

variable {M} {x X : K} {n m l i j π η u v w r c : ℕ} {q s : Q} {a b o t T : L}

@[simp] theorem vec_col : vec M (col x) = vec M x := by
  funext n; /-> n : ℕ  ⊢ vec M (col x) n = vec M x n -/ induction n <;> ext <;> simp [vec, *]

theorem Mates.block (h : Mates M) : M (block x n q t + 1) r c = M (block x n q t) c r := by
  rw [Ci.block, ciBlock, h]

theorem Mates.centre (h : Mates M) : M (centre (mir x) q t T) r c = M (centre x q T t) c r := by
  simp only [Ci.centre, ciCentre, mir_even, ciBlock]; /-> ⊢ M (if ¬↑x % 2 = 0 then 2 * (ciVertex 0 (ciN + ↑T) ↑q * 4 + ↑t) else 2 * (ciVertex 0 (ciN + ↑t) ↑q * 4 + ↑T) + 1) r c = M (if ↑x % 2 = 0 then 2 * (ciVertex 0 (ciN + ↑t) ↑q * 4 + ↑T) else 2 * (ciVertex 0 (ciN + ↑T) ↑q * 4 + ↑t) + 1) c r -/ split_ifs <;> rw [h]

theorem amp_mir (h : Mates M) : amp M (mir x) π η = amp M x η π := by
  expand [amp, times, tall_centre, mir_mir, redCore_mir, h.centre]
  sums a b T t q k c = b a t T q c k; ring

theorem join_eq : (∀ v u, ciJoin 0 v u = u) ∧ ∀ m v u, ciJoin (m + 1) v u = ciJoin m (v / 4) (u * 4 + low 4 v) :=
  ⟨fun _ _ => ciJoin.eq_1 .., fun _ _ _ => ciJoin.eq_1 ..⟩

theorem origin_join (h : n + m = ciN) :
    origin n (m + j + 1) s (ciJoin (j + 1) v u) = s + chg (j + 1) v - chg (m + 1) u := by
  have up : ∀ i ≤ m, ∀ s w, origin n i s w = s - chg i w := by
    intro i; /-> i : ℕ  ⊢ i ≤ m → ∀ (s : Q) (w : ℕ), origin n i s w = s - chg i w -/ induction i <;> grind [origin, before, ciPop, chg_zero, chg_succ]
  have down : ∀ i > m, ∀ v u, origin n (i + j) s (ciJoin j v u) = origin n i (s + chg j v) u := by
    induction j with
    --> ⊢ ∀ i > m, ∀ (v u : ℕ), origin n (i + 0) s (ciJoin 0 v u) = origin n i (s + chg 0 v) u
    | zero => simp [join_eq]
    | succ j ih =>
      --> ih : ∀ i > m, ∀ (v u : ℕ), origin n (i + j) s (ciJoin j v u) = origin n i (s + chg j v) u
      --> ⊢ ∀ i > m, ∀ (v u : ℕ), origin n (i + (j + 1)) s (ciJoin (j + 1) v u) = origin n i (s + chg (j + 1) v) u
      intro i hi v u
      --> i : ℕ;  hi : i > m
      rw [join_eq.2, ← add_assoc, add_right_comm, ih _ (by omega)]
      --> ⊢ origin n (i + 1) (s + chg j (v / 4)) (u * 4 + ↑(low 4 v)) = origin n i (s + chg (j + 1) v) u
      simp [origin, before, ciPop, ← h, hi.not_gt, hi.ne', add_assoc]
  rw [join_eq.2, add_right_comm, down _ (by omega)]
  --> ⊢ origin n (m + 1) (s + chg j (v / 4)) (u * 4 + ↑(low 4 v)) = s + chg (j + 1) v - chg (m + 1) u
  simp [origin, before, ciPop, h, up]; /-> ⊢ s + chg j (v / 4) + cd (low 4 v) - cd (low 4 u) - chg m (u / 4) = s + (chg j (v / 4) + cd (low 4 v)) - (chg m (u / 4) + cd (low 4 u)) -/ abel

theorem walk_sum (S : Finset ℕ) (α : Q → ℕ → ℝ) (I : ℕ → Q → L → ℕ → ℝ) :
    walk M X n (fun s b c => ∑ π ∈ S, α s π * I π s b c) j s w b c = ∑ π ∈ S, α (origin n j s w) π * walk M X n (I π) j s w b c := by
  induction j generalizing s w b c with
  --> ⊢ walk M X n … 0 s w b c = ∑ π ∈ S, α (origin n 0 s w) π * walk M X n (I π) 0 s w b c
  | zero => rfl
  --> ih : ∀ {w c : ℕ} {s : Q} {b : L}, walk M X n (fun s b c => ∑ π ∈ S, α s π * I π s b c) j s w b c = ∑ π ∈ S, α (origin n j s w) π * walk M X n (I π) j s w b c
  --> ⊢ walk M X n … (j + 1) s w b c = ∑ π ∈ S, α (origin n (j + 1) s w) π * walk M X n (I π) (j + 1) s w b c
  | succ j ih => expand [walk, times, origin, ↓ih]; sums a t T k π = π a t T k; /-> π : ℕ;  hπ : π ∈ S;  a : L;  ha : a ∈ univ;  t : L;  ht : t ∈ univ;  T : L;  hT : T ∈ univ;  k : ℕ;  hk : k ∈ range (tall (ciThrough (↑X) (n + j) ↑(before (n + j) s w) ↑a ↑t ↑T))  ⊢ (long) -/ ring

variable [Fact Ci.Num.Facts]

theorem vec_out (h : chg n π + ch x a ≠ q) : vec M x n π q a c = 0 := by
  induction n generalizing π q a c with
  --> h : chg 0 π + ch x a ≠ q  ⊢ vec M x 0 π q a c = 0
  | zero => grind [vec, chg_zero, ch_zero]
  | succ n ih =>
    --> ih : ∀ {π c : ℕ} {q : Q} {a : L}, chg n π + ch x a ≠ q → vec M x n π q a c = 0
    --> h : chg (n + 1) π + ch x a ≠ q  ⊢ vec M x (n + 1) π q a c = 0
    refine sum_eq_zero fun t _ => sum_eq_zero fun b _ => mul_eq_zero_of_ne_zero_imp_eq_zero fun k => sum_eq_zero fun _ _ => ?_
    --> t : L;  x✝³ : t ∈ univ;  b : L;  x✝² : b ∈ univ;  k : redGate x n q a (low 4 π) t b ≠ 0
    --> x✝ : x✝¹ ∈ range (tall (block x n q t))
    --> ⊢ vec M x n (π / 4) (q - cd t) b x✝¹ * M (block x n q t) x✝¹ c = 0
    rw [ih, zero_mul]; have := redGate_ne k; /-> this : ch x a + cd (low 4 π) = cd t + ch x b  ⊢ chg n (π / 4) + ch x b ≠ q - cd t -/ grind [chg_succ]

theorem amp_out (h : chg (ciN + 1) π ≠ chg (ciN + 1) η) : amp M x π η = 0 := by
  iterate 5 refine sum_eq_zero fun _ _ => ?_
  --> x✝⁹ : L;  x✝⁸ : x✝⁹ ∈ univ;  x✝⁷ : L;  x✝⁶ : x✝⁷ ∈ univ;  x✝⁵ : L;  x✝⁴ : x✝⁵ ∈ univ;  x✝³ : L
  --> x✝² : x✝³ ∈ univ;  x✝¹ : Q;  x✝ : x✝¹ ∈ univ
  --> ⊢ redCore x x✝¹ x✝⁷ (low 4 π) x✝⁵ x✝⁹ (low 4 η) x✝³ * ∑ c ∈ range (dim (mir x) ciN (x✝¹ - cd x✝³)), times M (vec M x ciN (π / 4) (x✝¹ - cd x✝⁵) x✝⁷) (centre x x✝¹ x✝⁵ x✝³) c * vec M (mir x) ciN (η / 4) (x✝¹ - cd x✝³) x✝⁹ c = 0
  refine mul_eq_zero_of_ne_zero_imp_eq_zero fun k => sum_eq_zero fun _ _ => mul_eq_zero_of_ne_zero_imp_eq_zero fun l =>
    vec_out fun e => l <| sum_eq_zero fun _ _ => ?_
  --> x✝¹² : x✝¹³ ∈ univ;  x✝¹⁰ : x✝¹¹ ∈ univ;  k : redCore x x✝⁵ x✝¹¹ (low 4 π) x✝⁹ x✝¹³ (low 4 η) x✝⁷ ≠ 0
  --> x✝² : x✝³ ∈ range (dim (mir x) ciN (x✝⁵ - cd x✝⁷))
  --> l : times M (vec M x ciN (π / 4) (x✝⁵ - cd x✝⁹) x✝¹¹) (centre x x✝⁵ x✝⁹ x✝⁷) x✝³ ≠ 0
  --> e : chg ciN (η / 4) + ch (mir x) x✝¹³ = x✝⁵ - cd x✝⁷;  x✝ : x✝¹ ∈ range (tall (centre x x✝⁵ x✝⁹ x✝⁷))
  --> ⊢ vec M x ciN (π / 4) (x✝⁵ - cd x✝⁹) x✝¹¹ x✝¹ * M (centre x x✝⁵ x✝⁹ x✝⁷) x✝¹ x✝³ = 0
  rw [vec_out, zero_mul]; have := redCore_ne k; /-> this : x✝⁵ - cd x✝⁹ - ch x x✝¹¹ + cd (low 4 π) = x✝⁵ - cd x✝⁷ - ch (mir x) x✝¹³ + cd (low 4 η)  ⊢ chg ciN (π / 4) + ch x x✝¹¹ ≠ x✝⁵ - cd x✝⁹ -/ grind [chg_succ]

omit [Fact Ci.Num.Facts] in
theorem walk_up (h : n + m ≤ ciN) : walk M X n (start M X n π) m s w b = start M X (n + m) (app π m w) s b := by
  induction m generalizing s w b with
  --> h : n + 0 ≤ ciN  ⊢ walk M X n (start M X n π) 0 s w b = start M X (n + 0) (app π 0 w) s b
  | zero => rfl
  | succ m ih =>
    --> ih : ∀ {w : ℕ} {s : Q} {b : L}, n + m ≤ ciN → walk M X n (start M X n π) m s w b = start M X (n + m) (app π m w) s b
    --> h : n + (m + 1) ≤ ciN
    --> ⊢ walk M X n (start M X n π) (m + 1) s w b = start M X (n + (m + 1)) (app π (m + 1) w) s b
    have h : n + m < ciN := h
    ext c
    --> c : ℕ  ⊢ walk M X n (start M X n π) (m + 1) s w b c = start M X (n + (m + 1)) (app π (m + 1) w) s b c
    simp [walk, ih h.le, start, vec, ciMove, ciThrough, before, ciPop, h, h.ne, apply_ite ciInt, typed,
      show w % 4 = low 4 w from rfl, ← redGate.eq_1, ← block.eq_1]
    --> ⊢ ∑ x, ∑ x_1, redGate X (n + m) (s + ch X b) b (low 4 w) x_1 x * times M (vec M X (n + m) (app π m (w / 4)) (s - cd (low 4 w) + ch X x) x) (block X (n + m) (s - cd (low 4 w) + ch X x + cd x_1) x_1) c = ∑ x, ∑ x_1, redGate X (n + m) (s + ch X b) b (low 4 w) x x_1 * times M (vec M X (n + m) (app π m (w / 4)) (s + ch X b - cd x) x_1) (block X (n + m) (s + ch X b) x) c
    sums a t = t a
    --> t : L;  ht : t ∈ univ;  a : L;  ha : a ∈ univ
    --> ⊢ redGate X (n + m) (s + ch X b) b (low 4 w) t a * times M (vec M X (n + m) (app π m (w / 4)) (s - cd (low 4 w) + ch X a) a) (block X (n + m) (s - cd (low 4 w) + ch X a + cd t) t) c = redGate X (n + m) (s + ch X b) b (low 4 w) t a * times M (vec M X (n + m) (app π m (w / 4)) (s + ch X b - cd t) a) (block X (n + m) (s + ch X b) t) c
    refine mul_congr fun k => ?_
    --> k : redGate X (n + m) (s + ch X b) b (low 4 w) t a ≠ 0
    --> ⊢ times M (vec M X (n + m) (app π m (w / 4)) (s - cd (low 4 w) + ch X a) a) (block X (n + m) (s - cd (low 4 w) + ch X a + cd t) t) c = times M (vec M X (n + m) (app π m (w / 4)) (s + ch X b - cd t) a) (block X (n + m) (s + ch X b) t) c
    have := redGate_ne k
    --> this : ch X b + cd (low 4 w) = cd t + ch X a
    congr 2 <;> grind

theorem close_core (h : n + m = ciN) : close M X n π (m + 1) ciN η s (w * 4 + o) =
    if chg ciN η = s then amp M X (app π (m + 1) w) (η * 4 + o) else 0 := by
  split_ifs with e; swap; /-> e : ¬chg ciN η = s  ⊢ close M X n π (m + 1) ciN η s (w * 4 + ↑o) = 0 -/ simp [close, vec_out, e]
  --> e : chg ciN η = s
  --> ⊢ close M X n π (m + 1) ciN η s (w * 4 + ↑o) = amp M X (app π (m + 1) w) (η * 4 + ↑o)
  simp [close, amp, walk, walk_up h.le, h, ciMove, ciThrough, before, ciBefore, ciPop, sum_mul, start,
    show w % 4 = low 4 w from rfl, typed, ← redCore.eq_1, ← centre.eq_1]
  sums b c a t T = b a t T
  --> b : L;  hb : b ∈ univ;  a : L;  ha : a ∈ univ;  t : L;  ht : t ∈ univ;  T : L;  hT : T ∈ univ
  --> ⊢ (long)
  rw [Fintype.sum_eq_single (s + cd o - cd (low 4 w) + ch X a + cd t)]
  · simp only [mul_assoc, ← mul_sum, add_sub_cancel_right]
    refine mul_congr fun k => ?_
    --> k : redCore X (s + cd o - cd (low 4 w) + ch X a + cd t) a (low 4 w) t b o T ≠ 0  ⊢ (long)
    have := redCore_ne k
    --> this : s + cd o - cd (low 4 w) + ch X a + cd t - cd t - ch X a + cd (low 4 w) = s + cd o - cd (low 4 w) + ch X a + cd t - cd T - ch (mir X) b + cd o
    --> ⊢ (long)
    rw [show s + cd o - cd (low 4 w) + ch X a + cd t - cd T = s + ch (mir X) b by grind]
  --> ⊢ ∀ (x : Q), x ≠ s + cd o - cd (low 4 w) + ch X a + cd t → redCore X x a (low 4 w) t b o T * ∑ x_1 ∈ range (dim (mir X) ciN (x - cd T)), times M (vec M X ciN (app π m (w / 4)) (x - cd t) a) (centre X x t T) x_1 * vec M (mir X) ciN η (x - cd T) b x_1 = 0
  · refine fun q hq => mul_eq_zero_of_ne_zero_imp_eq_zero fun k => sum_eq_zero fun _ _ => ?_
    --> q : Q;  hq : q ≠ s + cd o - cd (low 4 w) + ch X a + cd t;  k : redCore X q a (low 4 w) t b o T ≠ 0
    --> x✝ : x✝¹ ∈ range (dim (mir X) ciN (q - cd T))
    --> ⊢ times M (vec M X ciN (app π m (w / 4)) (q - cd t) a) (centre X q t T) x✝¹ * vec M (mir X) ciN η (q - cd T) b x✝¹ = 0
    rw [vec_out, mul_zero]; have := redCore_ne k; /-> this : q - cd t - ch X a + cd (low 4 w) = q - cd T - ch (mir X) b + cd o  ⊢ chg ciN η + ch (mir X) b ≠ q - cd T -/ grind

omit [Fact Ci.Num.Facts] in
theorem close_down (hM : Mates M) (h : l < ciN) (e : n + j + l = 2 * ciN) :
    close M X n π (j + 1) l η s (w * 4 + o) = close M X n π j (l + 1) (η * 4 + o) (s + cd o) w := by
  have : n + j ≠ ciN ∧ ¬n + j < ciN ∧ 2 * ciN - (n + j) = l := by omega
  simp [close, walk, vec, this, ciMove, ciThrough, before, ciBefore, ciPop, apply_ite ciInt, typed, ← redGate.eq_1, ← block.eq_1]
  simp only [sum_mul, mul_sum, times, tall_block h, hM.block]
  sums b c a t k = a k t b
  --> a : L;  ha : a ∈ univ;  k : ℕ;  hk : k ∈ range (dim (mir X) (l + 1) (s + cd o + ch (mir X) a));  t : L
  --> ht : t ∈ univ;  b : L;  hb : b ∈ univ  ⊢ (long)
  by_cases k : redGate (mir X) l (s + cd o + ch (mir X) a) a o t b = 0; /-> hk : k✝ ∈ range (dim (mir X) (l + 1) (s + cd o + ch (mir X) a));  k : redGate (mir X) l (s + cd o + ch (mir X) a) a o t b = 0  ⊢ (long) -/ simp [k]
  --> hk : k✝ ∈ range (dim (mir X) (l + 1) (s + cd o + ch (mir X) a))
  --> k : ¬redGate (mir X) l (s + cd o + ch (mir X) a) a o t b = 0  ⊢ (long)
  have := redGate_ne k
  --> this : ch (mir X) a + cd o = cd t + ch (mir X) b  ⊢ (long)
  rw [show s + cd o + ch (mir X) a - cd t = s + ch (mir X) b by grind]
  sums c = c; ring

theorem close_join (hM : Mates M) (h : n + m = ciN) (e : l + j = ciN) :
    close M X n π (m + j + 1) l η s (ciJoin (j + 1) v u) = if chg l η = s then amp M X (app π (m + 1) u) (app η (j + 1) v) else 0 := by
  have down : ∀ j, ∀ i > m, n + i + j + l = 2 * ciN + 1 → ∀ v u,
      close M X n π (i + j) l η s (ciJoin j v u) = close M X n π i (l + j) (app η j v) (s + chg j v) u := by
    intro j
    --> e : l + j✝ = ciN
    --> ⊢ ∀ i > m, n + i + j + l = 2 * ciN + 1 → ∀ (v u : ℕ), close M X n π (i + j) l η s (ciJoin j v u) = close M X n π i (l + j) (app η j v) (s + chg j v) u
    induction j with
    --> e : l + j = ciN
    --> ⊢ ∀ i > m, n + i + 0 + l = 2 * ciN + 1 → ∀ (v u : ℕ), close M X n π (i + 0) l η s (ciJoin 0 v u) = close M X n π i (l + 0) (app η 0 v) (s + chg 0 v) u
    | zero => simp [join_eq]
    | succ j ih =>
      --> ih : ∀ i > m, n + i + j + l = 2 * ciN + 1 → ∀ (v u : ℕ), close M X n π (i + j) l η s (ciJoin j v u) = close M X n π i (l + j) (app η j v) (s + chg j v) u
      --> ⊢ ∀ i > m, n + i + (j + 1) + l = 2 * ciN + 1 → ∀ (v u : ℕ), close M X n π (i + (j + 1)) l η s (ciJoin (j + 1) v u) = close M X n π i (l + (j + 1)) (app η (j + 1) v) (s + chg (j + 1) v) u
      intro i hi e v u
      --> i : ℕ;  hi : i > m;  e : n + i + (j + 1) + l = 2 * ciN + 1
      rw [join_eq.2, ← add_assoc, add_right_comm, ih, close_down hM, app, chg_succ, add_assoc, add_assoc]
      --> ⊢ l + j < ciN
      all_goals omega
  rw [join_eq.2, add_right_comm, down _ _ (by omega) (by omega), e, close_core h, ← e, chg_app]
  --> ⊢ (if chg l η + chg j (v / 4) = s + chg j (v / 4) then amp M X (app π (m + 1) u) (app η j (v / 4) * 4 + ↑(low 4 v)) else 0) = …
  simp

end

end SB.Ci

end

section -- Ex.Circuit


/-! The interface between the model and the exact verifier (notes/exact.md). -/

namespace SB
open Finset

namespace Circuit
variable (C : Circuit)

def size (j m e : ℕ) : ℕ := C.dim (C.meet j m e)

/-- What the verifier proves. -/
def Negative : Prop := ∃ T : ℕ → ℕ → ℕ → ℝ, (∀ b r c, T (2 * b + 1) r c = T (2 * b) c r) ∧ ∀ X, (∀ p, C.Holds T X p) →
  ∑ j ∈ range C.jobs, C.weight j * ∑ m ∈ range (C.meets j), ∑ r ∈ range (C.size j m 2), ∑ c ∈ range (C.size j m 3),
    X (C.meet j m 0) r c * X (C.meet j m 1) r c < 0

end Circuit
end SB

end

section -- Ci.Label



/-! The matrix that each label stands for, and the value of each job. -/

namespace SB.Ci
open Finset Numerics

noncomputable section
seal cd ch chg dim redGate redCore block centre ciWt window ciSix ciMix ciNorm ciKey ciMove ciThrough cuFlip

variable (M : ℕ → ℕ → ℕ → ℝ)

def gram (g z n : ℕ) (s : Q) (x : K) (q : Q) (a : L) (X : K) (p : Q) (b : L) (r c : ℕ) : ℝ :=
  ∑ π ∈ words n, wt g z n s π * vec M x n π q a r * vec M X n π p b c

def env (g z n : ℕ) (x : K) (a : L) (X : K) (r : ℕ) (s : Q) (b : L) := gram M g z n s x (s + ch x a) a X (s + ch X b) b r

def half (g z n : ℕ) (s : Q) (x : K) (a : L) (X : K) (b t : L) (r k : ℕ) : ℝ :=
  ∑ y : L, ∑ B, ∑ A, ∑ o, redGate X n (s + ch X b) b o t B * ∑ T, redGate x n (s + ch x a) a o T A *
    (ciWt g n s o z y * times M (gram M g y n (s - cd o) X (s + ch X b - cd t) B x (s + ch x a - cd T) A k) (block x n (s + ch x a) T) r)

def side (f e : ℕ) (q : Q) (x : K) (a : L) (X : K) (b : L) (w r : ℕ) : ℕ → ℝ :=
  walk M X (ciN - ciWin f e) (env M (ciArm f e) 0 (ciN - ciWin f e) x a X r) (ciWin f e + ciWin f (1 - e) + 1)
    q (ciJoin (ciWin f (1 - e) + 1) (ciWord f (1 - e) w) (ciWord f e w)) b

def coupled (f : ℕ) (q p : Q) (F : ℕ → ℝ) (I : ℕ) : ℝ := along f 0 (ciKey f 1 I) fun w => ciInt (ciSix f q p w I) * F w

def node (n k g : ℕ) (s : Q) (x : K) (a : L) (X : K) (b t T : L) (w r c : ℕ) : ℝ :=
  let p := low 144 (n - ciN); let F := coupled g s p (side M g 0 p x a X b · r c); let z := if k < 4 then w / 1024 else 0
  if k = 0 then half M g z (n - 1) s x a X b t r c
  else if k = 13 then F w
  else if k = 14 then ciInt (ciNorm g (ciKey g 2 w) s p) * coupled g s p (side M g 1 s (mir X) b (mir x) a · c r) w
  else if k = 15 then along g 2 (ciKey g 2 w) fun J => ciInt (ciMix g w J) * F J
  else if k % 2 = 0 ∨ k = 1 then walk M X n (env M g z n x a X r) (k / 2 - 1) s w b c
  else times M (walk M X n (env M g z n x a X r) (k / 2 - 1) s w b) (ciThrough X (n + (k / 2 - 1)) s b t T) c

def peel (n : ℕ) [NeZero n] (f : Fin n → ℕ → ℕ → ℕ → ℝ) (p : ℕ) := f (low n p) (p / n)

def sol : ℕ → ℕ → ℕ → ℝ := peel 4096 fun w => peel 4 fun T => peel 4 fun t => peel 4 fun b => peel 20 fun X => peel 4 fun a =>
  peel 20 fun x => peel 144 fun s => peel 3 fun g => peel 16 fun k n => node M n k g s x a X b t T w

def mix (n k g : ℕ) (s : Q) (x : K) (a : L) (X : K) (b t T : L) (w r c : ℕ) : ℝ := ∑ i ∈ range (ciTerms k g w),
  (∏ e ∈ range 3, ciInt (ciFactor n k g s x a X b t T w i e)) * sol M (ciFrom n k g s x a X b t T w i) r c

def circuit : Circuit :=
  ⟨inDim, inFar, inKind, inTerms, inMeets, inFrom, inBlock, inFactor, inMeet, inJobs, inWeight⟩

/-- The form `f` in the basis of paths. -/
def redForm (f : ℕ) (A B : ℕ → ℕ → ℝ) : ℝ :=
  let k := ciN - ciWin f 0; let l := ciN - ciWin f 1; let m := ciWin f 0 + 1; let n := ciWin f 1 + 1
  ∑ u ∈ words m, ∑ v ∈ words n, ∑ U ∈ words m, ∑ V ∈ words n,
    ∑ π ∈ words k, ∑ η ∈ words l, A (app π m u) (app η n v) * B (app π m U) (app η n V) *
      (wt (ciArm f 0) 0 k (chg k π) π * wt (ciArm f 1) 0 l (chg l η) η * window f (chg k π) (chg l η) u v U V)

variable {M} {x X : K} {n k g m j p f e u v w z r c d : ℕ} {q s : Q} {a b o t T : L}

theorem sol_label {t T} (hk : k < 16) (hg : g < 3) (ht : t < 4) (hT : T < 4) (hw : w < 4096) :
    sol M (ciLabel n k g s x a X b t T w) = node M n k g s x a X b (low 4 t) (low 4 T) w := by
  lift k to Fin 16 using hk; lift g to Fin 3 using hg
  --> k : Fin 16;  g : Fin 3
  --> ⊢ sol M (ciLabel n (↑k) (↑g) (↑s) (↑x) (↑a) (↑X) (↑b) t T w) = node M n (↑k) (↑g) s x a X b (low 4 t) (low 4 T) w
  lift t to L using ht; lift T to L using hT; lift w to Fin 4096 using hw
  --> t T : Fin 4;  w : Fin 4096
  --> ⊢ sol M (ciLabel n ↑k ↑g ↑s ↑x ↑a ↑X ↑b ↑t ↑T ↑w) = node M n (↑k) (↑g) s x a X b (low 4 ↑t) (low 4 ↑T) ↑w
  simp only [sol, peel, ciLabel, digit_div, digit_low, low_val]

theorem env_succ : env M g z (n + 1) x a X r s b c = ∑ t, times M (half M g z n s x a X b t r) (block X n (s + ch X b) t) c := by
  rw [env, gram, sum_cons]
  --> ⊢ ∑ t, ∑ u ∈ words n, wt g z (n + 1) s (u * 4 + ↑t) * vec M x (n + 1) (u * 4 + ↑t) (s + ch x a) a r * vec M X (n + 1) (u * 4 + ↑t) (s + ch X b) b c = …
  expand [gram, half, wt, vec, times, digit_div, digit_low]
  sums o π t B k T A l y = t k y B A o T l π; /-> t : L;  ht : t ∈ univ;  k : ℕ;  hk : k ∈ range (tall (block X n (s + ch X b) t));  y : L;  hy : y ∈ univ;  B : L;  hB : B ∈ univ;  A : L;  hA : A ∈ univ;  o : L;  ho : o ∈ univ;  T : L;  hT : T ∈ univ;  l : ℕ;  hl : l ∈ range (tall (block x n (s + ch x a) T));  π : ℕ;  hπ : π ∈ words n  ⊢ (long) -/ ring

theorem letter_cd : ∀ t, ciLetter (cd t) = t := by decide +kernel

def uncode (q : Q) : L := ⟨ciLetter q, Nat.mod_lt _ (by decide)⟩

theorem sum_letter (φ ψ : L → ℝ) (h : ∀ t, φ t ≠ 0 → q = cd t) : ∑ t, φ t * ψ t = φ (uncode q) * ψ (uncode q) :=
  Fintype.sum_eq_single _ fun t k => mul_eq_zero_of_left (not_not.1 fun e => k <| h t e ▸ Fin.ext (letter_cd t).symm) _

theorem int_add : ciInt (n + 4611686018427387904) = n := by simp [ciInt]

theorem coef_eq : (circuit.coef p j : ℝ) = ∏ e ∈ range 3, ciInt (inFactor p j e) := by simp [Circuit.coef, circuit, ciInt]

theorem before_val : ciBefore n s w = before n s w := by
  unfold ciBefore before; /-> ⊢ (if n < ciN then ciSub (↑s) (ciCode (w % 4)) else if n = ciN then ciSub (ciAdd (↑s) (ciCode (w % 4))) (ciCode (w / 4 % 4)) else ciAdd (↑s) (ciCode (w % 4))) = ↑(if n < ciN then s - cd (low 4 w) else if n = ciN then s + cd (low 4 w) - cd (low 4 (w / 4)) else s + cd (low 4 w)) -/ split_ifs <;> simp only [← (typed.2.1 ..).1, ← (typed.2.1 ..).2, ← typed.1] <;> rfl

theorem join_lt (h : u < 4 ^ k) : ciJoin m v u < 4 ^ (k + m) := by
  induction m generalizing k u v with
  --> ⊢ ciJoin 0 v u < 4 ^ (k + 0)
  | zero => rwa [join_eq.1]
  --> ih : ∀ {k u v : ℕ}, u < 4 ^ k → ciJoin m v u < 4 ^ (k + m)  ⊢ ciJoin (m + 1) v u < 4 ^ (k + (m + 1))
  | succ m ih => rw [join_eq.2, add_comm m, ← add_assoc]; /-> ⊢ ciJoin m (v / 4) (u * 4 + ↑(low 4 v)) < 4 ^ (k + 1 + m) -/ exact ih (by omega)

theorem mix_two (hg : g < 3) (hw : w < 4096) : mix M n 2 g s x a X b t T w c r = node M n 2 g s x a X b t T w r c := by
  norm_num [mix, ciTerms, ciFactor, ciFrom, sol_label, hg, hw, node, walk, ciInt, env, gram, mul_right_comm]

theorem mix_even (hk : k < 16) (hg : g < 3) (hw : w < 4096) (e : k % 2 = 0) (h : k ≠ 0 ∧ k ≠ 2 ∧ k ≠ 14) :
    mix M n k g s x a X b t T w r c = node M n k g s x a X b t T w r c := by
  have p (l) : ciPop l w < 4096 ∧ ciPop l w / 1024 = 0 := by grind [ciPop]
  have : k ≠ 1 ∧ k ≠ 3 ∧ k ≠ 13 ∧ k ≠ 15 ∧ k ≠ 16 ∧ k - 1 < 16 ∧ k - 1 ≠ 0 ∧ (k - 1) % 2 = 1 ∧ k / 2 - 1 = k / 2 - 2 + 1 ∧
    (k - 1) / 2 - 1 = k / 2 - 2 ∧ ¬k < 4 := by omega
  simp only [mix, ciTerms, this, h, e, if_false, or_self, zero_ne_one, sum_range_mul, sum_range (n := 4)]
  --> ⊢ ∑ i, ∑ j, ∑ j_1, (∏ e ∈ range 3, ciInt (ciFactor n k g (↑s) (↑x) (↑a) (↑X) (↑b) (↑t) (↑T) w ((↑i * 4 + ↑j) * 4 + ↑j_1) e)) * sol M (ciFrom n k g (↑s) (↑x) (↑a) (↑X) (↑b) (↑t) (↑T) w ((↑i * 4 + ↑j) * 4 + ↑j_1)) r c = node M n k g s x a X b t T w r c
  simp [ciFactor, ciFrom, prod_range_succ, before_val, sol_label, node, walk, @int_add 1, *]

variable [Fact Ci.Num.Facts]

theorem win_le (f) : ciWin f 0 + ciWin f 1 ≤ 4 ∧ ciN - ciWin f 0 + ciWin f 0 = ciN ∧ ciN - ciWin f 1 + ciWin f 1 = ciN := by
  have := ranges; unfold ciWin; /-> this : nmZ = 1 ∧ nmWin 0 ≤ 2 ∧ nmWin 1 ≤ 2 ∧ nmWin 0 ≤ ciN ∧ nmWin 1 ≤ ciN  ⊢ ((if f = 0 then nmWin 0 else 0) + if f = 0 then nmWin 1 else 0) ≤ 4 ∧ ((ciN - if f = 0 then nmWin 0 else 0) + if f = 0 then nmWin 0 else 0) = ciN ∧ ((ciN - if f = 0 then nmWin 1 else 0) + if f = 0 then nmWin 1 else 0) = ciN -/ split <;> omega

theorem sol_walk (he : e < 2) : sol M (ciWalk f e q x a X b w) r c = side M f e q x a X b w r c := by
  have : ciWin f e + ciWin f (1 - e) ≤ 4 := by have := win_le f; /-> this : ciWin f 0 + ciWin f 1 ≤ 4 ∧ ciN - ciWin f 0 + ciWin f 0 = ciN ∧ ciN - ciWin f 1 + ciWin f 1 = ciN -/ interval_cases e <;> grind
  have hu : ciWord f e w < 4 ^ (ciWin f e + 1) := Nat.mod_lt _ (pow_pos four_pos _)
  simp only [ciWalk, show ciCol x = col x from rfl]
  --> ⊢ sol M (ciLabel (ciN - ciWin f e) (2 * (ciWin f e + ciWin f (1 - e)) + 4) (ciArm f e) (↑q) (↑(col x)) (↑a) (↑X) (↑b) 0 0 (ciJoin (ciWin f (1 - e) + 1) (ciWord f (1 - e) w) (ciWord f e w))) r c = side M f e q x a X b w r c
  rw [sol_label (by omega) (by grind [ciArm]) (by omega) (by omega)
    ((join_lt hu).trans_le (Nat.pow_le_pow_right (j := 6) (by omega) (by omega))), node, if_neg, if_neg, if_neg, if_neg, if_pos, side]
  --> ⊢ walk M X (ciN - ciWin f e) (env M (ciArm f e) (if 2 * (ciWin f e + ciWin f (1 - e)) + 4 < 4 then ciJoin (ciWin f (1 - e) + 1) (ciWord f (1 - e) w) (ciWord f e w) / 1024 else 0) (ciN - ciWin f e) (col x) a X r) (… / 2 - 1) q … b c = walk M X (ciN - ciWin f e) (env M (ciArm f e) 0 (ciN - ciWin f e) x a X r) (ciWin f e + ciWin f (1 - e) + 1) q (ciJoin (ciWin f (1 - e) + 1) (ciWord f (1 - e) w) (ciWord f e w)) b c
  congr 1; ext; /-> ⊢ env M (ciArm f e) … (ciN - ciWin f e) (col x) a X r x✝² x✝¹ x✝ = env M (ciArm f e) 0 (ciN - ciWin f e) x a X r x✝² x✝¹ x✝ -/ simp [env, gram]
  --> ⊢ (2 * (ciWin f e + ciWin f (1 - e)) + 4) / 2 - 1 = ciWin f e + ciWin f (1 - e) + 1
  all_goals omega

omit [Fact Ci.Num.Facts] in
theorem mix_zero (hn : n < ciN) (hg : g < 3) : mix M (n + 1) 0 g s x a X b t T w c r = half M g (w / 1024) n s x a X b t r c := by
  simp only [mix, ciTerms, if_true, sum_range_mul, sum_range (n := 4), half]
  sums y B A = y B A
  --> y : Fin 4;  hy : y ∈ univ;  B : Fin 4;  hB : B ∈ univ;  A : Fin 4;  hA : A ∈ univ  ⊢ (long)
  have hy : y.1 * 1024 < 4096 := by omega
  simp [ciFactor, ciFrom, prod_range_succ, ciEmit, ciRead, typed, show ∀ q : Q, ciLetter q = uncode q from fun _ => rfl,
    ← redGate.eq_1, int_add, mul_assoc, Nat.mod_eq_of_lt B.2]
  rw [@sum_letter (cd t + ch X B - ch X b) _ _ fun o h => by have := redGate_ne h; /-> o : L;  h : redGate X n (s + ch X b) b o t B ≠ 0;  this : ch X b + cd o = cd t + ch X B  ⊢ cd t + ch X B - ch X b = cd o -/ grind]
  generalize uncode (cd t + _ - _) = o
  --> o : L  ⊢ (long)
  rw [@sum_letter (ch x a + cd o - ch x A) _ _ fun o h => by have := redGate_ne h; /-> h : redGate x n (s + ch x a) a o✝ o A ≠ 0;  this : ch x a + cd o✝ = cd o + ch x A  ⊢ ch x a + cd o✝ - ch x A = cd o -/ grind]
  generalize uncode _ = T
  refine mul_congr fun h => mul_congr fun k => ?_
  --> h : redGate X n (s + ch X b) b o t B ≠ 0;  k : redGate x n (s + ch x a) a o T A ≠ 0
  --> ⊢ ↑(ciWt g n (↑s) (↑o) (w / 1024) ↑y) * sol M (ciLabel n 3 g (↑(s - cd o)) (ciCol ↑X) (↑B) (ciCol ↑x) (↑A) (↑T) 0 (↑y * 1024)) c r = ↑(ciWt g n (↑s) (↑o) (w / 1024) ↑y) * times M (gram M g (↑y) n (s - cd o) X (s + ch X b - cd t) B x (s + ch x a - cd T) A c) (block x n (s + ch x a) T) r
  replace h := redGate_ne h; replace k := redGate_ne k
  --> h : ch X b + cd o = cd t + ch X B;  k : ch x a + cd o = cd T + ch x A
  have : s + ch X b - cd t = s - cd o + ch X B ∧ s + ch x a = s - cd o + ch x A + cd T := by grind
  simp [show ∀ x : K, ciCol x = col x from fun _ => rfl, sol_label, hg, hy, node, walk, ciThrough, hn, typed,
    ← block.eq_1, times, env, gram, this]

theorem mix_last (hg : g < 3) (h : k = 13 ∨ k = 14 ∨ k = 15) :
    node M n k g s x a X b t T w r c = (if k = 14 then flip else id) (mix M n k g s x a X b t T w) r c := by
  have l (c k) : ciGet g 2 c k < 4096 := Nat.mod_lt _ (by decide)
  obtain rfl | rfl | rfl := h <;> simp [mix, flip, ciTerms, ciFactor, ciFrom, prod_range_succ, typed, show ciLast n = low 144 (n - ciN) from rfl,
    sol_walk, sol_label, hg, l, node, coupled, along, @int_add 1]
  expand []; sums i = i; ring

omit [Fact Ci.Num.Facts] in
theorem digits (n : ℕ) [NeZero n] {P : ℕ → Prop} (h : ∀ (j : Fin n) m, P (m * n + j)) (p) : P p :=
  p.div_add_mod' n ▸ h (low n p) _

theorem from_eq : inFrom p j = ciSource p j := by
  simp only [inFrom, ciMates]
  split_ifs with k <;> try first | with_reducible rfl | contradiction
  --> k : p / 4096 / 4 / 4 / 4 / 20 / 4 / 20 / 144 / 3 % 16 = 15
  --> h✝¹ : ¬li (p / 4096 / 4 / 4 / 4 / 20 / 4 / 20 / 144 % 3) (p % 4096) j = 0;  h✝ : ¬False
  --> ⊢ (p / 4096 / 4 / 4 - 5529600) * 65536 + (ciGet (p / 4096 / 4 / 4 / 4 / 20 / 4 / 20 / 144 % 3) 2 (ciKey (p / 4096 / 4 / 4 / 4 / 20 / 4 / 20 / 144 % 3) 2 (p % 4096)) j + 1 - 1) = ciSource p j
  rw [ciSource, k]
  --> ⊢ … = ciFrom (p / 4096 / 4 / 4 / 4 / 20 / 4 / 20 / 144 / 3 / 16) 15 (p / 4096 / 4 / 4 / 4 / 20 / 4 / 20 / 144 % 3) (p / 4096 / 4 / 4 / 4 / 20 / 4 / 20 % 144) (p / 4096 / 4 / 4 / 4 / 20 / 4 % 20) (p / 4096 / 4 / 4 / 4 / 20 % 4) (p / 4096 / 4 / 4 / 4 % 20) (p / 4096 / 4 / 4 % 4) (p / 4096 / 4 % 4) (p / 4096 % 4) (p % 4096) j
  simp +decide only [ciFrom, ↓reduceIte, ciLabel]
  --> ⊢ … = (((((((((… / 16 * 16 + 13) * 3 + … % 3) * 144 + p / 4096 / 4 / 4 / 4 / 20 / 4 / 20 % 144) * 20 + p / 4096 / 4 / 4 / 4 / 20 / 4 % 20) * 4 + p / 4096 / 4 / 4 / 4 / 20 % 4) * 20 + p / 4096 / 4 / 4 / 4 % 20) * 4 + p / 4096 / 4 / 4 % 4) * 4 + 0) * 4 + 0) * 4096 + ciGet (p / 4096 / 4 / 4 / 4 / 20 / 4 / 20 / 144 % 3) 2 (ciKey (p / 4096 / 4 / 4 / 4 / 20 / 4 / 20 / 144 % 3) 2 (p % 4096)) j
  omega

theorem factor_eq : inFactor p j e = ciCoef p j e := by
  simp only [inFactor, ciCoef]
  generalize _ / 3 % 16 = k, _ / 3 / 16 = n, _ / 144 % 3 = g, _ / 20 % 144 = s, p / _ / _ / _ / _ % 20 = X, p / _ / _ / _ % 4 = b, p % 4096 = w
  --> k n g s X b w : ℕ  ⊢ (long)
  refine ite_eq_iff'.2 ⟨fun h => ?_, fun _ => ite_eq_left_iff.2 fun h => ?_⟩
  --> h : (if k = 15 ∧ e = 0 then ciMixes g w j else 0) ≠ 0
  --> ⊢ (if k = 15 ∧ e = 0 then ciMixes g w j else 0) - 1 = ciFactor n k g s (p / 4096 / 4 / 4 / 4 / 20 / 4 % 20) (p / 4096 / 4 / 4 / 4 / 20 % 4) X b (p / 4096 / 4 % 4) (p / 4096 % 4) w j e
  · obtain ⟨⟨rfl, rfl⟩, z⟩ := ite_ne_right_iff.1 h
    --> z : ciMixes g w j ≠ 0;  h : (if 15 = 15 ∧ 0 = 0 then ciMixes g w j else 0) ≠ 0
    --> ⊢ (if 15 = 15 ∧ 0 = 0 then ciMixes g w j else 0) - 1 = ciFactor n 15 g s … (p / 4096 / 4 / 4 / 4 / 20 % 4) X b (p / 4096 / 4 % 4) (p / 4096 % 4) w j 0
    simp [ciMixes, (ite_ne_left_iff.1 z).1, ciFactor]
  --> x✝ : ¬(if k = 15 ∧ e = 0 then ciMixes g w j else 0) ≠ 0;  h : ¬(k < 3 ∨ k = 14)  ⊢ (long)
  · rw [ciFactor, if_neg (c := k = 0) (by omega), if_neg (c := _ ∧ _) (by omega)]
    obtain rfl | he := eq_or_ne e 0 <;> [rw [if_neg (by decide), ite_eq_left_iff]; simp [he]]
    --> x✝ : ¬(if k = 15 ∧ 0 = 0 then ciMixes g w j else 0) ≠ 0
    --> ⊢ ¬(12 < k ∨ n + (k / 2 - 2) ≤ ciN) → (if j % 4 ≠ 0 then 4611686018427387904 else ciMoves X (n + (k / 2 - 2) - (ciN + 1)) s (w % 4) b (j / 4)) = if 0 ≠ 0 ∨ k = 2 then 1 + 4611686018427387904 else if k = 15 then ciMix g w (ciGet g 2 (ciKey g 2 w) j) else if k = 13 ∨ k = 14 then ciSix g s (ciLast n) (ciGet g 0 (ciKey g 1 w) j) w else ciMove X (n + (k / 2 - 2)) s w b (j / 4 / 4) (j / 4 % 4) (j % 4)
    intro l
    --> l : ¬(12 < k ∨ n + (k / 2 - 2) ≤ ciN)
    have : k ≠ 2 ∧ k ≠ 13 ∧ k ≠ 14 ∧ k ≠ 15 := by omega
    obtain ⟨d, e⟩ := Nat.exists_eq_add_of_le (show ciN + 1 ≤ n + (k / 2 - 2) by omega)
    --> d : ℕ;  e : n + (k / 2 - 2) = ciN + 1 + d
    rw [e, Nat.add_sub_cancel_left]
    --> ⊢ (if j % 4 ≠ 0 then 4611686018427387904 else ciMoves X d s (w % 4) b (j / 4)) = if 0 ≠ 0 ∨ k = 2 then 1 + 4611686018427387904 else if k = 15 then … else if k = 13 ∨ k = 14 then … else ciMove X (ciN + 1 + d) s w b (j / 4 / 4) (j / 4 % 4) (j % 4)
    simp [this, ciMoves, ciMove, ciBefore, add_assoc]

theorem meeting_eq : inMeet j m e = ciMeeting j m e := by
  simp +contextual [inMeet, ciColumn, ciMeeting, ciMembers, ciMeet]

theorem sol_holds : ∀ p, circuit.Holds M (sol M) p := by
  refine digits 4096 fun w => digits 4 fun T => digits 4 fun t => digits 4 fun b => digits 20 fun X => digits 4 fun a =>
    digits 20 fun x => digits 144 fun s => digits 3 fun g => digits 16 fun k n r c => ?_
  --> w : Fin 4096;  T t b : Fin 4;  X : Fin 20;  a : Fin 4;  x : Fin 20;  s : Fin 144;  g : Fin 3
  --> k : Fin 16;  n r c : ℕ  ⊢ (long)
  have := @sol_label M x X n k g w s a b t T k.2 g.2 t.2 T.2 w.2
  --> this : sol M (ciLabel n ↑k ↑g ↑s ↑x ↑a ↑X ↑b ↑t ↑T ↑w) = node M n (↑k) (↑g) s x a X b (low 4 ↑t) (low 4 ↑T) ↑w
  --> ⊢ (long)
  unfold ciLabel at this
  --> this : sol M ((((((((((n * 16 + ↑k) * 3 + ↑g) * 144 + ↑s) * 20 + ↑x) * 4 + ↑a) * 20 + ↑X) * 4 + ↑b) * 4 + ↑t) * 4 + ↑T) * 4096 + ↑w) = …
  --> ⊢ (long)
  simp only [coef_eq]
  simp only [circuit, Circuit.tall, inKind, inTerms, from_eq, factor_eq, ciSource, ciCoef, inBlock, digit_div, digit_mod, this, low_val]
  obtain ⟨k, hk⟩ := k
  --> k : ℕ;  hk : k < 16
  --> this : sol M ((((((((((n * 16 + ↑⟨k, hk⟩) * 3 + ↑g) * 144 + ↑s) * 20 + ↑x) * 4 + ↑a) * 20 + ↑X) * 4 + ↑b) * 4 + ↑t) * 4 + ↑T) * 4096 + ↑w) = node M n (↑⟨k, hk⟩) (↑g) s x a X b (low 4 ↑t) (low 4 ↑T) ↑w
  --> ⊢ (long)
  clear this
  and_intros <;> intro h <;> simp only [ciKind] at h ⊢
  --> h : (if ciN < n ∧ k < 13 ∨ k = 0 ∧ n = 0 then 4 else if k = 1 ∧ n + ↑s + ↑a + ↑b + ↑w / 1024 = 0 then 3 else if k = 0 ∨ k = 2 ∨ k = 14 then 2 else if k % 2 = 0 ∨ 12 < k then 1 else 0) = 0
  --> ⊢ (long)
  · obtain ⟨rfl, hn, e⟩ | rfl | e : k = 1 ∧ n ≤ ciN ∧ n + s + a + b + w / 1024 ≠ 0 ∨ k = 3 ∨ k % 2 = 1 ∧ 3 < k ∧ k < 13 := by
      split_ifs at h; /-> h✝³ : ¬(ciN < n ∧ k < 13 ∨ k = 0 ∧ n = 0);  h✝² : ¬(k = 1 ∧ n + ↑s + ↑a + ↑b + ↑w / 1024 = 0);  h✝¹ : ¬(k = 0 ∨ k = 2 ∨ k = 14);  h✝ : ¬(k % 2 = 0 ∨ 12 < k);  h : 0 = 0 -/ omega
    all_goals clear h
    · obtain _ | n := n
      --> hn : 0 ≤ ciN;  e : 0 + ↑s + ↑a + ↑b + ↑w / 1024 ≠ 0  ⊢ (long)
      · simp [node, walk, env, gram, wt, vec, -Nat.div_eq_zero_iff]; generalize w.1 / 1024 = z at e; intros; /-> z : ℕ;  e : 0 + ↑s + ↑a + ↑b + z ≠ 0;  a✝³ : s + ch X b = 0;  a✝² : b = 0;  a✝¹ : s + ch x a = 0;  a✝ : a = 0  ⊢ ¬z = 0 -/ simp_all
      --> hn : n + 1 ≤ ciN;  e : n + 1 + ↑s + ↑a + ↑b + ↑w / 1024 ≠ 0  ⊢ (long)
      · simp [ciTerms, ciFrom, sum_range (n := 4), sol_label, node, walk, env_succ, times, tall, typed, block]
    --> hk : 3 < 16  ⊢ (long)
    · simp only [ciTerms, ciFrom, show ciCol X = col X from rfl]
      by_cases e : cuFlip n g x a (col X) b = 0 <;> simp [e, sol_label, node, walk, times, tall, env, gram]
    --> hk : k < 16;  e : k % 2 = 1 ∧ 3 < k ∧ k < 13  ⊢ (long)
    · have : k ≠ 0 ∧ k ≠ 1 ∧ k ≠ 2 ∧ k ≠ 3 ∧ k ≠ 13 ∧ k ≠ 14 ∧ k ≠ 15 ∧ k ≠ 16 ∧ k - 1 < 16 ∧ k - 1 ≠ 0 ∧ (k - 1) % 2 = 0 ∧
        (k - 1) / 2 = k / 2 ∧ ¬k < 4 ∧ ¬k - 1 < 4 := by omega
      simp [ciTerms, ciFrom, e, this, sol_label, node, times, tall]
  --> h : (if ciN < n ∧ k < 13 ∨ k = 0 ∧ n = 0 then 4 else if k = 1 ∧ n + ↑s + ↑a + ↑b + ↑w / 1024 = 0 then 3 else if k = 0 ∨ k = 2 ∨ k = 14 then 2 else if k % 2 = 0 ∨ 12 < k then 1 else 0) = 1
  --> ⊢ node M n k (↑g) s x a X b t T (↑w) r c = ∑ x_1 ∈ range (if n = 0 ∧ k = 1 then 0 else ciTerms k ↑g ↑w), (∏ x_2 ∈ range 3, ciInt (ciFactor n k (↑g) (↑s) (↑x) (↑a) (↑X) (↑b) (↑t) (↑T) (↑w) x_1 x_2)) * sol M (ciFrom n k (↑g) (↑s) (↑x) (↑a) (↑X) (↑b) (↑t) (↑T) (↑w) x_1) r c
  · obtain rfl | rfl | e : k = 13 ∨ k = 15 ∨ k % 2 = 0 ∧ k ≠ 0 ∧ k ≠ 2 ∧ k ≠ 14 := by split_ifs at h <;> omega
    --> ⊢ node M n 13 (↑g) s x a X b t T (↑w) r c = ∑ x_1 ∈ range (if n = 0 ∧ 13 = 1 then 0 else ciTerms 13 ↑g ↑w), (∏ x_2 ∈ range 3, ciInt (ciFactor n 13 (↑g) (↑s) (↑x) (↑a) (↑X) (↑b) (↑t) (↑T) (↑w) x_1 x_2)) * sol M (ciFrom n 13 (↑g) (↑s) (↑x) (↑a) (↑X) (↑b) (↑t) (↑T) (↑w) x_1) r c
    all_goals rw [if_neg (by omega), ← mix]
    --> ⊢ node M n 13 (↑g) s x a X b t T (↑w) r c = mix M n 13 (↑g) s x a X b t T (↑w) r c
    exacts [mix_last g.2 (by decide), mix_last g.2 (by decide), (mix_even hk g.2 w.2 e.1 e.2).symm]
  --> h : (if ciN < n ∧ k < 13 ∨ k = 0 ∧ n = 0 then 4 else if k = 1 ∧ n + ↑s + ↑a + ↑b + ↑w / 1024 = 0 then 3 else if k = 0 ∨ k = 2 ∨ k = 14 then 2 else if k % 2 = 0 ∨ 12 < k then 1 else 0) = 2
  --> ⊢ node M n k (↑g) s x a X b t T (↑w) r c = ∑ x_1 ∈ range (if n = 0 ∧ k = 1 then 0 else ciTerms k ↑g ↑w), (∏ x_2 ∈ range 3, ciInt (ciFactor n k (↑g) (↑s) (↑x) (↑a) (↑X) (↑b) (↑t) (↑T) (↑w) x_1 x_2)) * sol M (ciFrom n k (↑g) (↑s) (↑x) (↑a) (↑X) (↑b) (↑t) (↑T) (↑w) x_1) c r
  · obtain ⟨rfl, e⟩ | rfl | rfl : k = 0 ∧ n - 1 < ciN ∧ n = n - 1 + 1 ∨ k = 2 ∨ k = 14 := by split_ifs at h <;> omega
    --> ⊢ node M n 0 (↑g) s x a X b t T (↑w) r c = ∑ x_1 ∈ range (if n = 0 ∧ 0 = 1 then 0 else ciTerms 0 ↑g ↑w), (∏ x_2 ∈ range 3, ciInt (ciFactor n 0 (↑g) (↑s) (↑x) (↑a) (↑X) (↑b) (↑t) (↑T) (↑w) x_1 x_2)) * sol M (ciFrom n 0 (↑g) (↑s) (↑x) (↑a) (↑X) (↑b) (↑t) (↑T) (↑w) x_1) c r
    all_goals rw [if_neg (by omega), ← mix]
    --> ⊢ node M n 0 (↑g) s x a X b t T (↑w) r c = mix M n 0 (↑g) s x a X b t T (↑w) c r
    exacts [by rw [e.2, mix_zero e.1 g.2, node]; exact if_pos rfl, (mix_two g.2 w.2).symm, mix_last g.2 (by decide)]
  --> h : (if ciN < n ∧ k < 13 ∨ k = 0 ∧ n = 0 then 4 else if k = 1 ∧ n + ↑s + ↑a + ↑b + ↑w / 1024 = 0 then 3 else if k = 0 ∨ k = 2 ∨ k = 14 then 2 else if k % 2 = 0 ∨ 12 < k then 1 else 0) = 3
  --> ⊢ node M n k (↑g) s x a X b t T (↑w) r c = 1
  · have : k = 1 ∧ n = 0 ∧ s = 0 ∧ a = 0 ∧ b = 0 ∧ w.1 / 1024 = 0 := by split_ifs at h <;> omega
    simp [this, node, walk, env, gram, wt, vec]

seal sol

omit [Fact Ci.Num.Facts] in
theorem meet_eq {p : Q} (hf : f < 3) (hw : w < 4096) : let m := ciMeet f x X s p w a b
    ∑ r ∈ range (inDim (m 2)), ∑ c ∈ range (inDim (m 3)), sol M (m 0) r c * sol M (m 1) r c =
      ∑ r ∈ range (dim x (ciN - ciWin f 0) (s + ch x a)), ∑ c ∈ range (dim (mir X) (ciN - ciWin f 1) (p + ch (mir X) b)),
        node M (ciN + p) 15 f s x a X b 0 0 w r c * node M (ciN + p) 14 f s x a X b 0 0 w r c := by
  simp [ciMeet, sol_label, hf, hw, typed, dim, ciSize, low]

theorem sides_meet {p : Q} (hM : Mates M) (hu : s + step f 0 (ciWord f 0 u) = p + step f 1 (ciWord f 1 u))
    (hv : s + step f 0 (ciWord f 0 v) = p + step f 1 (ciWord f 1 v)) :
    let k := ciN - ciWin f 0; let l := ciN - ciWin f 1; let J e π w := app π (ciWin f e + 1) (ciWord f e w)
    ∑ a, ∑ b, ∑ r ∈ range (dim x k (s + ch x a)), ∑ c ∈ range (dim (mir X) l (p + ch (mir X) b)),
      side M f 0 p x a X b v r c * side M f 1 s (mir X) b (mir x) a u c r =
    ∑ π ∈ words k, ∑ η ∈ words l, wt (ciArm f 0) 0 k s π * wt (ciArm f 1) 0 l p η *
      (if chg k π = s then amp M (mir x) (J 1 η u) (J 0 π u) else 0) * if chg l η = p then amp M X (J 0 π v) (J 1 η v) else 0 := by
  obtain ⟨-, h, k⟩ := win_le f
  --> h : ciN - ciWin f 0 + ciWin f 0 = ciN;  k : ciN - ciWin f 1 + ciWin f 1 = ciN
  unfold side env gram
  expand [↓walk_sum, Nat.reduceSub, origin_join h, origin_join k, hu, ← hv, add_sub_cancel_right,
    ← close_join hM h k, ← close_join hM k h, close, mir_mir]
  sums a b r c η π = π η b c a r; unfold start; /-> π : ℕ;  hπ : π ∈ words (ciN - ciWin f 0);  η : ℕ;  hη : η ∈ words (ciN - ciWin f 1);  b : L;  hb : b ∈ univ;  c : ℕ;  hc : c ∈ range (dim (mir X) (ciN - ciWin f 1) (p + ch (mir X) b));  a : L;  ha : a ∈ univ;  r : ℕ;  hr : r ∈ range (dim x (ciN - ciWin f 0) (s + ch x a))  ⊢ (long) -/ ring

omit [Fact Ci.Num.Facts] in
theorem used (h : r ∈ range (dim x (ciN - ciWin f e) (s + ch x a))) : ciUsed f e s ≠ 0 := fun k =>
  Nat.ne_zero_of_lt (mem_range.1 h) (by simpa only [dim, typed] using sum_eq_zero_iff.1 (sum_eq_zero_iff.1 k x (mem_range.2 x.2)) a (mem_range.2 a.2))

def job (j i : ℕ) : K := ⟨ciJob j i, Nat.mod_lt _ (by decide)⟩

theorem job_eq (hM : Mates M) (hf : ciJob j 0 < 2) : ∑ m ∈ range (inMeets j), ∑ r ∈ range (inDim (inMeet j m 2)),
    ∑ c ∈ range (inDim (inMeet j m 3)), sol M (inMeet j m 0) r c * sol M (inMeet j m 1) r c =
      redForm (ciJob j 0) (amp M (job j 1)) (amp M (job j 2)) := by
  simp only [inMeets, meeting_eq, ciMeeting, show ciJob j 1 = job j 1 ∧ ciJob j 2 = job j 2 from ⟨rfl, rfl⟩]
  generalize ciJob j 0 = f, job j 1 = x, job j 2 = X at *
  --> f : ℕ;  x X : K;  hf : f < 2  ⊢ (long)
  repeat rw [sum_range_mul]
  rw [sum_range]
  have l (k) : ciGet f 3 0 k / 144 < 4096 := Nat.div_lt_of_lt_mul (Nat.mod_lt _ (by decide))
  simp only [digit_div, digit_mod, show ∀ (s : Q) y, ciSub s (y % 144) = ↑(s - low 144 y) from fun _ _ => rfl, meet_eq (Nat.lt_succ_of_lt hf) (l _)]
  refine (under fun p => under fun b => under fun a => Eq.trans (by rw [along, sum_range]) <| sum_members hf (r := p) (fun s w =>
    ∑ r ∈ range (dim x (ciN - ciWin f 0) (s + ch x a)), ∑ c ∈ range (dim (mir X) (ciN - ciWin f 1) (p + ch (mir X) b)),
      node M (ciN + p) 15 f s x a X b 0 0 w r c * node M (ciN + p) 14 f s x a X b 0 0 w r c) fun s w h => by simp [node, h]).trans ?_
  --> ⊢ ∑ x_1, ∑ x_2, ∑ x_3, ∑ q, ∑ I ∈ range (ciAll f 1), ∑ r ∈ range (dim x (ciN - ciWin f 0) (q + ch x x_3)), ∑ c ∈ range (dim (mir X) (ciN - ciWin f 1) (x_1 + ch (mir X) x_2)), node M (ciN + ↑x_1) 15 f q x x_3 X x_2 0 0 I r c * node M (ciN + ↑x_1) 14 f q x x_3 X x_2 0 0 I r c = redForm f (amp M x) (amp M X)
  trans ∑ s, ∑ p, ∑ u ∈ range (ciAll f 0), ∑ v ∈ range (ciAll f 0), (if s + gain f u = p ∧ s + gain f v = p then
    window f s p (ciWord f 0 u) (ciWord f 1 u) (ciWord f 0 v) (ciWord f 1 v) else 0) * ∑ a, ∑ b, ∑ r ∈ range (dim x (ciN - ciWin f 0) (s + ch x a)),
    ∑ c ∈ range (dim (mir X) (ciN - ciWin f 1) (p + ch (mir X) b)), side M f 0 p x a X b v r c * side M f 1 s (mir X) b (mir x) a u c r
  --> ⊢ … = ∑ s, ∑ p, ∑ u ∈ range (ciAll f 0), ∑ v ∈ range (ciAll f 0), (if s + gain f u = p ∧ s + gain f v = p then window f s p (ciWord f 0 u) (ciWord f 1 u) (ciWord f 0 v) (ciWord f 1 v) else 0) * ∑ a, ∑ b, ∑ r ∈ range (dim x (ciN - ciWin f 0) (s + ch x a)), ∑ c ∈ range (dim (mir X) (ciN - ciWin f 1) (p + ch (mir X) b)), side M f 0 p x a X b v r c * side M f 1 s (mir X) b (mir x) a u c r
  · expand [node, Nat.reduceEqDiff, ↓reduceIte, Nat.add_sub_cancel_left, low_val]
    sums p b a s = s p
    --> s : Q;  hs : s ∈ univ;  p : Q;  hp : p ∈ univ  ⊢ (long)
    refine .trans ?_ <| .trans (under (s := univ) fun a => under (s := univ) fun b => sum_congr rfl fun r hr => sum_congr rfl fun c hc =>
      recouple hf (used (x := x) (s := s) (a := a) hr) (used (x := mir X) (s := p) (a := b) hc)
        (side M f 1 s (mir X) b (mir x) a · c r) (side M f 0 p x a X b · r c)) (.symm ?_)
    · sums b a w r c = a b r c w; /-> a : L;  ha : a ∈ univ;  b : L;  hb : b ∈ univ;  r : ℕ;  hr : r ∈ range (dim x (ciN - ciWin f 0) (s + ch x a));  c : ℕ;  hc : c ∈ range (dim (mir X) (ciN - ciWin f 1) (p + ch (mir X) b));  w : ℕ;  hw : w ∈ range (ciAll f 1)  ⊢ (long) -/ rfl
    · sums u v a b r c = a b r c u v; rfl
  --> ⊢ ∑ s, ∑ p, ∑ u ∈ range (ciAll f 0), ∑ v ∈ range (ciAll f 0), (if s + gain f u = p ∧ s + gain f v = p then window f s p (ciWord f 0 u) (ciWord f 1 u) (ciWord f 0 v) (ciWord f 1 v) else 0) * ∑ a, ∑ b, ∑ r ∈ range (dim x (ciN - ciWin f 0) (s + ch x a)), ∑ c ∈ range (dim (mir X) (ciN - ciWin f 1) (p + ch (mir X) b)), side M f 0 p x a X b v r c * side M f 1 s (mir X) b (mir x) a u c r = redForm f (amp M x) (amp M X)
  rw [under fun s => under fun p => sum_congr rfl fun u hu => sum_congr rfl fun v hv => mul_congr fun h =>
    sides_meet hM ((gain_eq hf hu).1 (ite_ne_right_iff.1 h).1.1) ((gain_eq hf hv).1 (ite_ne_right_iff.1 h).1.2)]
  simp only [redForm, ↓sum_pair hf]
  expand []
  sums s p w W π η = w W π η
  --> w : ℕ;  hw : w ∈ range (ciAll f 0);  W : ℕ;  hW : W ∈ range (ciAll f 0);  π : ℕ
  --> hπ : π ∈ words (ciN - ciWin f 0);  η : ℕ;  hη : η ∈ words (ciN - ciWin f 1)  ⊢ (long)
  rw [Fintype.sum_eq_single (chg (ciN - ciWin f 0) π) fun _ h => by simp only [if_neg h.symm, mul_zero, zero_mul, sum_const_zero],
    Fintype.sum_eq_single (chg (ciN - ciWin f 1) η) fun _ h => by simp only [if_neg h.symm, mul_zero]]
  simp only [if_true, gain_eq hf hw, gain_eq hf hW, amp_mir hM]
  generalize ciWord f 0 w = u, ciWord f 1 w = v, ciWord f 0 W = U, ciWord f 1 W = V
  --> u v U V : ℕ  ⊢ (long)
  have := fun x u v => @amp_out M x (app π (ciWin f 0 + 1) u) (app η (ciWin f 1 + 1) v) _
  --> this : ∀ (x : K) (u v : ℕ), chg (ciN + 1) (app π (ciWin f 0 + 1) u) ≠ chg (ciN + 1) (app η (ciWin f 1 + 1) v) → amp M x (app π (ciWin f 0 + 1) u) (app η (ciWin f 1 + 1) v) = 0
  --> ⊢ (long)
  simp only [chg_split (win_le f).2.1, chg_split (win_le f).2.2] at this
  --> this : ∀ (x : K) (u v : ℕ), chg (ciN - ciWin f 0) π + chg (ciWin f 0 + 1) u ≠ chg (ciN - ciWin f 1) η + chg (ciWin f 1 + 1) v → …
  --> ⊢ (long)
  obtain h | h := or_iff_not_imp_left.2 (this x u v); swap; /-> h : amp M x (app π (ciWin f 0 + 1) u) (app η (ciWin f 1 + 1) v) = 0  ⊢ (long) -/ simp only [h, ite_self, mul_zero, zero_mul]
  --> h : chg (ciN - ciWin f 0) π + chg (ciWin f 0 + 1) u = chg (ciN - ciWin f 1) η + chg (ciWin f 1 + 1) v
  --> ⊢ (long)
  obtain k | k := or_iff_not_imp_left.2 (this X U V); swap; /-> k : amp M X (app π (ciWin f 0 + 1) U) (app η (ciWin f 1 + 1) V) = 0  ⊢ (long) -/ simp only [k, ite_self, mul_zero, zero_mul]
  --> k : chg (ciN - ciWin f 0) π + chg (ciWin f 0 + 1) U = chg (ciN - ciWin f 1) η + chg (ciWin f 1 + 1) V
  --> ⊢ (long)
  simp only [h, k, and_self, if_true]; ring

end

end SB.Ci

end

section -- Ci.Reduce


/-! The basis of paths is orthogonal, and turns the gates into the reduced gates. -/

namespace SB.Ci
open Finset Numerics

noncomputable section
seal cd ch chg dim sqLen inv cg chan gate redGate core redCore path block centre tall cuD cuLen cuScale ciEdge ciMid

theorem each {α : Type} [Fintype α] {f g : α → ℝ} (h : ∀ x, f x = g x) : ∑ x, f x = ∑ x, g x := under h

def basis (n p π : ℕ) : ℝ := path n (chg n π) (chg n p) p π

def lift (A : ℕ → ℕ → ℝ) (p h : ℕ) : ℝ := ∑ π ∈ words (ciN + 1), ∑ η ∈ words (ciN + 1),
  (if chg (ciN + 1) p = chg (ciN + 1) h then 1 else 0) * inv (chg (ciN + 1) π) (chg (ciN + 1) p) *
    basis (ciN + 1) p π * basis (ciN + 1) h η * A π η

def aut (g z : ℕ) : ℕ → ℕ → ℝ
  | 0, _ => if z = 0 then 1 else 0
  | n + 1, p => ∑ y : L, ciEdge g (ciN - n) (total (n + 1) p) (total n (p / 4)) z y * aut g y n (p / 4)

def form (f : ℕ) (A B : ℕ → ℕ → ℝ) : ℝ :=
  let k := ciN - ciWin f 0; let l := ciN - ciWin f 1; let m := ciWin f 0 + 1; let n := ciWin f 1 + 1
  ∑ p ∈ words k, ∑ h ∈ words l, ∑ s ∈ words m, ∑ t ∈ words n, ∑ S ∈ words m, ∑ T ∈ words n,
    aut (ciArm f 0) 0 k p * aut (ciArm f 1) 0 l h * (-1) ^ (f * total l h) * ciMid f s t S T *
      A (app p m s) (app h n t) * B (app p m S) (app h n T)

def ker (x : K) : ℕ → L → ℕ → ℕ → ℝ
  | 0, a, _, _ => if a = 0 then 1 else 0
  | n + 1, a, p, P => ∑ b, gate x n a (low 4 p) (low 4 P) b * ker x n b (p / 4) (P / 4)

def kernel (x : K) (p h P H : ℕ) : ℝ := ∑ a, ∑ b,
  core x a (low 4 p) (low 4 P) b (low 4 h) (low 4 H) * ker x ciN a (p / 4) (P / 4) * ker (mir x) ciN b (h / 4) (H / 4)

variable (M : ℕ → ℕ → ℕ → ℝ)

def leg (x : K) : ℕ → ℕ → Q → ℕ → ℝ
  | 0, _, _, _ => 1
  | n + 1, p, q, i => ∑ t, cg q (chg (n + 1) p) (low 4 p) t * (cuD q * times M (leg x n (p / 4) (q - cd t)) (block x n q t) i)

def state (x : K) (p h : ℕ) : ℝ := ∑ q, ∑ t, ∑ T, ∑ i ∈ range (dim x ciN (q - cd t)), ∑ j ∈ range (dim (mir x) ciN (q - cd T)),
  (if chg (ciN + 1) p = chg (ciN + 1) h then 1 else 0) * singlet q (chg (ciN + 1) p) (low 4 p) (low 4 h) t T *
    M (centre x q t T) i j * leg M x ciN (p / 4) (q - cd t) i * leg M (mir x) ciN (h / 4) (q - cd T) j

variable {M} {x : K} {n m f g p h π η u v U V i z : ℕ} {q c : Q} {a s t : L}

theorem basis_cons : basis (n + 1) p (π * 4 + t) = cg (chg n π + cd t) (chg (n + 1) p) (low 4 p) t * basis n (p / 4) π := by
  simp [basis, path_succ]

theorem basis_app : basis (n + m) (app p m u) (app π m U) = path m (chg n π + chg m U) (chg n p + chg m u) u U * basis n p π := by
  induction m generalizing u U <;> simp [← add_assoc, basis_cons, path_succ, chg_app, mul_assoc, *]

variable [Fact Ci.Num.Facts]

theorem basis_ne (h : basis n p π ≠ 0) : Fits n p ∧ sqLen (chg n π) (chg n p) ≠ 0 := by
  induction n generalizing p π with
  --> h : basis 0 p π ≠ 0  ⊢ Fits 0 p ∧ sqLen (chg 0 π) (chg 0 p) ≠ 0
  | zero => simp [Fits, sqLen_zero]; rfl
  | succ n ih =>
    --> ih : ∀ {p π : ℕ}, basis n p π ≠ 0 → Fits n p ∧ sqLen (chg n π) (chg n p) ≠ 0
    --> h : basis (n + 1) p π ≠ 0  ⊢ Fits (n + 1) p ∧ sqLen (chg (n + 1) π) (chg (n + 1) p) ≠ 0
    induction p using digits 4 with | _ s p
    --> s : Fin 4;  h : basis (n + 1) (p * 4 + ↑s) π ≠ 0
    --> ⊢ Fits (n + 1) (p * 4 + ↑s) ∧ sqLen (chg (n + 1) π) (chg (n + 1) (p * 4 + ↑s)) ≠ 0
    induction π using digits 4 with | _ t π
    --> t : Fin 4;  h : basis (n + 1) (p * 4 + ↑s) (π * 4 + ↑t) ≠ 0
    --> ⊢ Fits (n + 1) (p * 4 + ↑s) ∧ sqLen (chg (n + 1) (π * 4 + ↑t)) (chg (n + 1) (p * 4 + ↑s)) ≠ 0
    simp [basis_cons] at h ⊢
    --> h : ¬cg (chg n π + cd t) (chg n p + cd s) s t = 0 ∧ ¬basis n p π = 0
    --> ⊢ Fits (n + 1) (p * 4 + ↑s) ∧ ¬sqLen (chg n π + cd t) (chg n p + cd s) = 0
    exact ⟨(ih h.2).1.cons h.1, (cg_ne h.1).1⟩

theorem basis_orth (Φ : ℕ → Q → ℕ → ℕ → ℝ) :
    ∑ p ∈ words n, ∑ π ∈ words n, ∑ η ∈ words n, basis n p π * (basis n p η * aut g z n p * Φ (total n p) (chg n p) π η) =
      ∑ π ∈ words n, ∑ c, wt g z n (chg n π) π * sqLen (chg n π) c * Φ (num c) c π π := by
  induction n generalizing Φ z with
  --> ⊢ ∑ p ∈ words 0, ∑ π ∈ words 0, ∑ η ∈ words 0, basis 0 p π * (basis 0 p η * aut g z 0 p * Φ (total 0 p) (chg 0 p) π η) = ∑ π ∈ words 0, ∑ c, wt g z 0 (chg 0 π) π * sqLen (chg 0 π) c * Φ (num c) c π π
  | zero => by_cases h : z = 0 <;> simp [basis, aut, wt, sqLen_zero, total, num, ciNum, h]
  | succ n ih =>
    --> ih : ∀ {z : ℕ} (Φ : ℕ → Q → ℕ → ℕ → ℝ), ∑ p ∈ words n, ∑ π ∈ words n, ∑ η ∈ words n, basis n p π * (basis n p η * aut g z n p * Φ (total n p) (chg n p) π η) = ∑ π ∈ words n, ∑ c, wt g z n (chg n π) π * sqLen (chg n π) c * Φ (num c) c π π
    --> ⊢ ∑ p ∈ words (n + 1), ∑ π ∈ words (n + 1), ∑ η ∈ words (n + 1), basis (n + 1) p π * (basis (n + 1) p η * aut g z (n + 1) p * Φ (total (n + 1) p) (chg (n + 1) p) π η) = ∑ π ∈ words (n + 1), ∑ c, wt g z (n + 1) (chg (n + 1) π) π * sqLen (chg (n + 1) π) c * Φ (num c) c π π
    have e (p) (s : L) : total (n + 1) (p * 4 + s) = total n p + (s / 2 + s % 2) := by simp [total]; /-> ⊢ (count n p).1 + ↑s / 2 + ((count n p).2 + ↑s % 2) = (count n p).1 + (count n p).2 + (↑s / 2 + ↑s % 2) -/ ring
    have := fun (s t T y : L) => @ih y fun k c π η => cg (chg n π + cd t) (c + cd s) s t *
      (cg (chg n η + cd T) (c + cd s) s T * ciEdge g (ciN - n) (k + (s / 2 + s % 2)) k z y *
        Φ (k + (s / 2 + s % 2)) (c + cd s) (π * 4 + t) (η * 4 + T))
    refine .trans ?_ (.trans (each fun s => each fun t => each fun T => each (this s t T)) ?_)
    --> ⊢ … = ∑ x, ∑ x_1, ∑ x_2, ∑ x_3, ∑ p ∈ words n, ∑ π ∈ words n, ∑ η ∈ words n, basis n p π * (basis n p η * aut g (↑x_3) n p * (cg (chg n π + cd x_1) (chg n p + cd x) x x_1 * (cg (chg n η + cd x_2) (chg n p + cd x) x x_2 * ↑(ciEdge g (ciN - n) (total n p + (↑x / 2 + ↑x % 2)) (total n p) z ↑x_3) * Φ (total n p + (↑x / 2 + ↑x % 2)) (chg n p + cd x) (π * 4 + ↑x_1) (η * 4 + ↑x_2))))
    · simp only [sum_cons]
      --> ⊢ ∑ t, ∑ u ∈ words n, ∑ t_1, ∑ u_1 ∈ words n, ∑ t_2, ∑ u_2 ∈ words n, basis (n + 1) (u * 4 + ↑t) (u_1 * 4 + ↑t_1) * (basis (n + 1) (u * 4 + ↑t) (u_2 * 4 + ↑t_2) * aut g z (n + 1) (u * 4 + ↑t) * Φ (total (n + 1) (u * 4 + ↑t)) (chg (n + 1) (u * 4 + ↑t)) (u_1 * 4 + ↑t_1) (u_2 * 4 + ↑t_2)) = …
      expand [basis_cons, aut, e, chg_succ, digit_div, digit_low]
      --> ⊢ ∑ t, ∑ u ∈ words n, ∑ t_1, ∑ u_1 ∈ words n, ∑ t_2, ∑ u_2 ∈ words n, ∑ x, cg (chg n u_1 + cd t_1) (chg n u + cd t) t t_1 * basis n u u_1 * (cg (chg n u_2 + cd t_2) (chg n u + cd t) t t_2 * basis n u u_2 * (↑(ciEdge g (ciN - n) (total n u + (↑t / 2 + ↑t % 2)) (total n u) z ↑x) * aut g (↑x) n u) * Φ (total n u + (↑t / 2 + ↑t % 2)) (chg n u + cd t) (u_1 * 4 + ↑t_1) (u_2 * 4 + ↑t_2)) = …
      sums s p t π T η y = s t T y p π η; /-> s : L;  hs : s ∈ univ;  t : L;  ht : t ∈ univ;  T : L;  hT : T ∈ univ;  y : L;  hy : y ∈ univ;  p : ℕ;  hp : p ∈ words n;  π : ℕ;  hπ : π ∈ words n;  η : ℕ;  hη : η ∈ words n  ⊢ (long) -/ ring
    --> ⊢ ∑ x, ∑ x_1, ∑ x_2, ∑ x_3, ∑ π ∈ words n, ∑ c, wt g (↑x_3) n (chg n π) π * sqLen (chg n π) c * (cg (chg n π + cd x_1) (c + cd x) x x_1 * (cg (chg n π + cd x_2) (c + cd x) x x_2 * ↑(ciEdge g (ciN - n) (num c + (↑x / 2 + ↑x % 2)) (num c) z ↑x_3) * Φ (num c + (↑x / 2 + ↑x % 2)) (c + cd x) (π * 4 + ↑x_1) (π * 4 + ↑x_2))) = …
    · rw [sum_cons]
      --> ⊢ … = ∑ t, ∑ u ∈ words n, ∑ c, wt g z (n + 1) (chg (n + 1) (u * 4 + ↑t)) (u * 4 + ↑t) * sqLen (chg (n + 1) (u * 4 + ↑t)) c * Φ (num c) c (u * 4 + ↑t) (u * 4 + ↑t)
      conv_lhs => enter [2, s, 2, t, 2, T, 2, y, 2, π]; rw [← (Equiv.subRight (cd s)).sum_comp]
      expand [wt, chg_succ, digit_div, digit_low, Equiv.subRight_apply, sub_add_cancel, add_sub_cancel_right, ciWt, typed, ← num.eq_1]
      sums s t T y π c = t π c y
      --> t : L;  ht : t ∈ univ;  π : ℕ;  hπ : π ∈ words n;  c : Q;  hc : c ∈ univ;  y : L;  hy : y ∈ univ
      --> ⊢ (long)
      generalize chg n π = q
      --> q : Q
      --> ⊢ ∑ x, ∑ x_1, wt g (↑y) n q π * sqLen q (c - cd x) * (cg (q + cd t) c x t * (cg (q + cd x_1) c x x_1 * ↑(ciEdge g (ciN - n) (num (c - cd x) + (↑x / 2 + ↑x % 2)) (num (c - cd x)) z ↑y) * Φ (num (c - cd x) + (↑x / 2 + ↑x % 2)) c (π * 4 + ↑t) (π * 4 + ↑x_1))) = ↑(cuLen ↑(q + cd t) ↑t * ciEdge g (ciN - n) (num (q + cd t)) (num q) z ↑y) * wt g (↑y) n q π * sqLen (q + cd t) c * Φ (num c) c (π * 4 + ↑t) (π * 4 + ↑t)
      trans ∑ T, (∑ s, cg (q + cd t) c s t * cg (q + cd T) c s T * sqLen q (c - cd s)) *
        (wt g y n q π * ciEdge g (ciN - n) (num (q + cd t)) (num q) z y * Φ (num c) c (π * 4 + t) (π * 4 + T))
      --> ⊢ … = ∑ T, (∑ s, cg (q + cd t) c s t * cg (q + cd T) c s T * sqLen q (c - cd s)) * (wt g (↑y) n q π * ↑(ciEdge g (ciN - n) (num (q + cd t)) (num q) z ↑y) * Φ (num c) c (π * 4 + ↑t) (π * 4 + ↑T))
      · expand []; sums s T = T s
        --> T : L;  hT : T ∈ univ;  s : L;  hs : s ∈ univ
        --> ⊢ wt g (↑y) n q π * sqLen q (c - cd s) * (cg (q + cd t) c s t * (cg (q + cd T) c s T * ↑(ciEdge g (ciN - n) (num (c - cd s) + (↑s / 2 + ↑s % 2)) (num (c - cd s)) z ↑y) * Φ (num (c - cd s) + (↑s / 2 + ↑s % 2)) c (π * 4 + ↑t) (π * 4 + ↑T))) = … * …
        by_cases h : cg (q + cd t) c s t = 0; /-> h : cg (q + cd t) c s t = 0 -/ simp [h]
        --> h : ¬cg (q + cd t) c s t = 0
        obtain ⟨-, h1, h2, h3, h4, -⟩ := cg_ne h
        --> h1 : ↑c / 12 = ↑(c - cd s) / 12 + ↑s / 2;  h2 : ↑c % 12 = ↑(c - cd s) % 12 + ↑s % 2
        --> h3 : num c = num (q + cd t);  h4 : num (c - cd s) = num (q + cd t - cd t)
        rw [show num (c - cd s) + (s / 2 + s % 2) = num c by simp only [num, ciNum, h1, h2]; ring, h3, h4, add_sub_cancel_right]
        --> ⊢ … * (cg (q + cd t) c s t * (cg (q + cd T) c s T * … * Φ (num (q + cd t)) c (π * 4 + ↑t) (π * 4 + ↑T))) = cg (q + cd t) c s t * cg (q + cd T) c s T * sqLen q (c - cd s) * (wt g (↑y) n q π * ↑(ciEdge g (ciN - n) (num (q + cd t)) (num q) z ↑y) * Φ (num (q + cd t)) c (π * 4 + ↑t) (π * 4 + ↑T))
        ring
      --> ⊢ ∑ T, (∑ s, cg (q + cd t) c s t * cg (q + cd T) c s T * sqLen q (c - cd s)) * (wt g (↑y) n q π * ↑(ciEdge g (ciN - n) (num (q + cd t)) (num q) z ↑y) * Φ (num c) c (π * 4 + ↑t) (π * 4 + ↑T)) = …
      · simp [cg_orth]; /-> ⊢ sqLen (q + cd t) c * ↑(cuLen ↑(q + cd t) ↑t) * (… * …) = ↑(cuLen ↑(q + cd t) ↑t) * ↑(ciEdge g (ciN - n) (num (q + cd t)) (num q) z ↑y) * wt g (↑y) n q π * sqLen (q + cd t) c * Φ (num c) c (π * 4 + ↑t) (π * 4 + ↑t) -/ ring

theorem lift_app {A s t} : lift A (app p (ciWin f 0 + 1) s) (app h (ciWin f 1 + 1) t) =
    let k := ciN - ciWin f 0; let l := ciN - ciWin f 1; let m := ciWin f 0 + 1; let n := ciWin f 1 + 1
    ∑ π ∈ words k, ∑ u ∈ words m, ∑ η ∈ words l, ∑ v ∈ words n,
      basis k p π * basis l h η * embed f (chg k π) (chg l η) (chg k p) (chg l h) s t u v * A (app π m u) (app η n v) := by
  have e {k e} (h : k + ciWin f e = ciN) := And.intro (@sum_app (ciWin f e + 1) k) (@basis_app k (ciWin f e + 1))
  --> e : ∀ {k e : ℕ}, k + ciWin f e = ciN → (∀ (f_1 : ℕ → ℝ), ∑ u ∈ words (k + (ciWin f e + 1)), f_1 u = ∑ p ∈ words k, ∑ u ∈ words (ciWin f e + 1), f_1 (app p (ciWin f e + 1) u)) ∧ ∀ {p π u U : ℕ}, basis (k + (ciWin f e + 1)) (app p (ciWin f e + 1) u) (app π (ciWin f e + 1) U) = path (ciWin f e + 1) (chg k π + chg (ciWin f e + 1) U) (chg k p + chg (ciWin f e + 1) u) u U * basis k p π
  obtain ⟨-, a, b⟩ := win_le f
  --> a : ciN - ciWin f 0 + ciWin f 0 = ciN;  b : ciN - ciWin f 1 + ciWin f 1 = ciN
  have c := e a; have d := e b
  rw [← add_assoc, a] at c; rw [← add_assoc, b] at d
  --> c : (∀ (f_1 : ℕ → ℝ), ∑ u ∈ words (ciN + 1), f_1 u = ∑ p ∈ words (ciN - ciWin f 0), ∑ u ∈ words (ciWin f 0 + 1), f_1 (app p (ciWin f 0 + 1) u)) ∧ ∀ {p π u U : ℕ}, basis (ciN + 1) (app p (ciWin f 0 + 1) u) (app π (ciWin f 0 + 1) U) = path (ciWin f 0 + 1) (chg (ciN - ciWin f 0) π + chg (ciWin f 0 + 1) U) (chg (ciN - ciWin f 0) p + chg (ciWin f 0 + 1) u) u U * basis (ciN - ciWin f 0) p π
  --> d : (∀ (f_1 : ℕ → ℝ), ∑ u ∈ words (ciN + 1), f_1 u = ∑ p ∈ words (ciN - ciWin f 1), ∑ u ∈ words (ciWin f 1 + 1), f_1 (app p (ciWin f 1 + 1) u)) ∧ ∀ {p π u U : ℕ}, basis (ciN + 1) (app p (ciWin f 1 + 1) u) (app π (ciWin f 1 + 1) U) = path (ciWin f 1 + 1) (chg (ciN - ciWin f 1) π + chg (ciWin f 1 + 1) U) (chg (ciN - ciWin f 1) p + chg (ciWin f 1 + 1) u) u U * basis (ciN - ciWin f 1) p π
  rw [lift, c.1]; sums π u = π u
  --> π : ℕ;  hπ : π ∈ words (ciN - ciWin f 0);  u : ℕ;  hu : u ∈ words (ciWin f 0 + 1)  ⊢ (long)
  rw [d.1]; sums η v = η v
  --> η : ℕ;  hη : η ∈ words (ciN - ciWin f 1);  v : ℕ;  hv : v ∈ words (ciWin f 1 + 1)  ⊢ (long)
  simp only [c.2, d.2, chg_split a, chg_split b, embed]; ring

theorem form_lift {A B} : form f (lift A) (lift B) = redForm f A B := by
  expand [form, redForm, lift_app]
  generalize ciN - ciWin f 0 = k, ciN - ciWin f 1 = l at *
  --> k l : ℕ  ⊢ (long)
  sums p h s t S T π U η V π' u η' v = u v U V
  --> u : ℕ;  hu : u ∈ words (ciWin f 0 + 1);  v : ℕ;  hv : v ∈ words (ciWin f 1 + 1);  U : ℕ
  --> hU : U ∈ words (ciWin f 0 + 1);  V : ℕ;  hV : V ∈ words (ciWin f 1 + 1)  ⊢ (long)
  let Φ s t S T (i : ℕ) c π π' j d η η' := embed f (chg k π) (chg l η) c d s t u v * embed f (chg k π') (chg l η') c d S T U V *
    (-1) ^ (f * j) * ciMid f s t S T * A (app π (ciWin f 0 + 1) u) (app η (ciWin f 1 + 1) v) * B (app π' (ciWin f 0 + 1) U) (app η' (ciWin f 1 + 1) V)
  have := fun s t S T => Eq.trans (under fun p => under fun π => under fun π' =>
    congrArg (basis k p π * ·) <| congrArg (basis k p π' * aut (ciArm f 0) 0 k p * ·) <|
      basis_orth (n := l) (g := ciArm f 1) (Φ s t S T (total k p) (chg k p) π π')) <|
    basis_orth (n := k) (g := ciArm f 0) fun i c π π' =>
      ∑ η ∈ words l, ∑ d, wt (ciArm f 1) 0 l (chg l η) η * sqLen (chg l η) d * Φ s t S T i c π π' (num d) d η η
  replace := under (s := words (ciWin f 0 + 1)) fun s => under (s := words (ciWin f 1 + 1)) fun t =>
    under (s := words (ciWin f 0 + 1)) fun S => under (s := words (ciWin f 1 + 1)) (this s t S)
  refine .trans ?_ (this.trans ?_) <;> clear this
  · expand [Φ]; sums p h s t S T π' η' π η = s t S T p π π' h η η'; /-> s : ℕ;  hs : s ∈ words (ciWin f 0 + 1);  t : ℕ;  ht : t ∈ words (ciWin f 1 + 1);  S : ℕ;  hS : S ∈ words (ciWin f 0 + 1);  T : ℕ;  hT : T ∈ words (ciWin f 1 + 1);  p : ℕ;  hp : p ∈ words k;  π : ℕ;  hπ : π ∈ words k;  π' : ℕ;  hπ' : π' ∈ words k;  h : ℕ;  hh : h ∈ words l;  η : ℕ;  hη : η ∈ words l;  η' : ℕ;  hη' : η' ∈ words l  ⊢ (long) -/ ring
  · expand [Φ]; sums s t S T π c η d = π η
    --> π : ℕ;  hπ : π ∈ words k;  η : ℕ;  hη : η ∈ words l  ⊢ (long)
    expand [window]; sums s t S T c d = s t S T c d; /-> s : ℕ;  hs : s ∈ words (ciWin f 0 + 1);  t : ℕ;  ht : t ∈ words (ciWin f 1 + 1);  S : ℕ;  hS : S ∈ words (ciWin f 0 + 1);  T : ℕ;  hT : T ∈ words (ciWin f 1 + 1);  c : Q;  hc : c ∈ univ;  d : Q;  hd : d ∈ univ  ⊢ (long) -/ ring

theorem ker_ne (hn : n ≤ ciN) (e : ker x n a p h ≠ 0) : chg n h = chg n p + ch x a := by
  induction n generalizing a p h with
  --> hn : 0 ≤ ciN;  e : ker x 0 a p h ≠ 0  ⊢ chg 0 h = chg 0 p + ch x a
  | zero => simp_all [ker]
  | succ n ih =>
    --> ih : ∀ {p h : ℕ} {a : L}, n ≤ ciN → ker x n a p h ≠ 0 → chg n h = chg n p + ch x a;  hn : n + 1 ≤ ciN
    --> e : ker x (n + 1) a p h ≠ 0  ⊢ chg (n + 1) h = chg (n + 1) p + ch x a
    obtain ⟨b, -, e⟩ := exists_ne_zero_of_sum_ne_zero e
    --> b : L;  e : gate x n a (low 4 p) (low 4 h) b * ker x n b (p / 4) (h / 4) ≠ 0
    have := gate_ne hn (left_ne_zero_of_mul e)
    --> this : ch x a + cd (low 4 p) = cd (low 4 h) + ch x b
    rw [chg_succ, chg_succ, ih (by omega) (right_ne_zero_of_mul e)]; /-> ⊢ chg n (p / 4) + ch x b + cd (low 4 h) = chg n (p / 4) + cd (low 4 p) + ch x a -/ grind

theorem ker_leg (φ : Q → ℝ) (hn : n ≤ ciN) (hi : i ∈ range (dim x n q)) :
    ∑ h ∈ words n, ker x n a p h * (leg M x n h q i * φ (chg n h)) =
      ∑ π ∈ words n, ∑ A, basis n p π * vec M x n π q A i * chan x q (chg n p + ch x a) a A * φ (chg n p + ch x a) := by
  rw [under fun h => mul_congr fun e => by rw [ker_ne hn e]]
  --> ⊢ ∑ x_1 ∈ words n, ker x n a p x_1 * (leg M x n x_1 q i * φ (chg n p + ch x a)) = …
  induction n generalizing φ a p q i with
  | zero =>
    --> hn : 0 ≤ ciN;  hi : i ∈ range (dim x 0 q)
    --> ⊢ ∑ x_1 ∈ words 0, ker x 0 a p x_1 * (leg M x 0 x_1 q i * φ (chg 0 p + ch x a)) = ∑ π ∈ words 0, ∑ A, basis 0 p π * vec M x 0 π q A i * chan x q (chg 0 p + ch x a) a A * φ (chg 0 p + ch x a)
    obtain rfl : q = 0 := by grind [dim_end]
    --> ⊢ ∑ x_1 ∈ words 0, ker x 0 a p x_1 * (leg M x 0 x_1 0 i * φ (chg 0 p + ch x a)) = ∑ π ∈ words 0, ∑ A, basis 0 p π * vec M x 0 π 0 A i * chan x 0 (chg 0 p + ch x a) a A * φ (chg 0 p + ch x a)
    simp [ker, leg, basis, vec, chan_zero]
  | succ n ih =>
    --> ih : ∀ {p i : ℕ} {q : Q} {a : L} (φ : Q → ℝ), n ≤ ciN → i ∈ range (dim x n q) → ∑ x_1 ∈ words n, ker x n a p x_1 * (leg M x n x_1 q i * φ (chg n p + ch x a)) = ∑ π ∈ words n, ∑ A, basis n p π * vec M x n π q A i * chan x q (chg n p + ch x a) a A * φ (chg n p + ch x a)
    --> hn : n + 1 ≤ ciN;  hi : i ∈ range (dim x (n + 1) q)
    --> ⊢ ∑ x_1 ∈ words (n + 1), ker x (n + 1) a p x_1 * (leg M x (n + 1) x_1 q i * φ (chg (n + 1) p + ch x a)) = ∑ π ∈ words (n + 1), ∑ A, basis (n + 1) p π * vec M x (n + 1) π q A i * chan x q (chg (n + 1) p + ch x a) a A * φ (chg (n + 1) p + ch x a)
    generalize φ _ = κ
    --> κ : ℝ
    --> ⊢ ∑ x_1 ∈ words (n + 1), ker x (n + 1) a p x_1 * (leg M x (n + 1) x_1 q i * κ) = ∑ π ∈ words (n + 1), ∑ A, … * κ
    generalize e : chg (n + 1) p + ch x a = c
    --> c : Q;  e : chg (n + 1) p + ch x a = c  ⊢ … = ∑ π ∈ words (n + 1), ∑ A, … * chan x q c a A * κ
    let G t k π B := basis n (p / 4) π * vec M x n π (q - cd t) B k * M (block x n q t) k i * κ
    have := each fun t => sum_congr rfl fun k hk => under (s := words n) fun π => each fun B =>
      congrArg (G t k π B * ·) (gate_red (c := c) (a := a) (o := low 4 p) (T := t) (B := B) hn hi hk)
    --> this : ∑ x_1, ∑ k ∈ range (dim x n (q - cd x_1)), ∑ x_2 ∈ words n, ∑ x_3, G x_1 k x_2 x_3 * ((∑ t, ∑ b, gate x n a (low 4 p) t b * (cg q c t x_1 * chan x (q - cd x_1) (c - cd t) b x_3)) * ↑(cuD ↑q)) = ∑ x_1, ∑ k ∈ range (dim x n (q - cd x_1)), ∑ x_2 ∈ words n, ∑ x_3, G x_1 k x_2 x_3 * ∑ A, chan x q c a A * ∑ O, cg (q - ch x A) (c - ch x a) (low 4 p) O * redGate x n q A O x_1 x_3
    refine .trans ?_ (this.trans (.symm ?_)) <;> clear this <;> rw [sum_cons]
    --> ⊢ ∑ t, ∑ u ∈ words n, ker x (n + 1) a p (u * 4 + ↑t) * (leg M x (n + 1) (u * 4 + ↑t) q i * κ) = ∑ x_1, ∑ k ∈ range (dim x n (q - cd x_1)), ∑ x_2 ∈ words n, ∑ x_3, G x_1 k x_2 x_3 * ((∑ t, ∑ b, gate x n a (low 4 p) t b * (cg q c t x_1 * chan x (q - cd x_1) (c - cd t) b x_3)) * ↑(cuD ↑q))
    · expand [G, ker, leg, times, tall_block hn, chg_succ, digit_div, digit_low]
      sums s h t k b = t k
      --> t : L;  ht : t ∈ univ;  k : ℕ;  hk : k ∈ range (dim x n (q - cd t))
      --> ⊢ ∑ x_1, ∑ x_2 ∈ words n, ∑ x_3, gate x n a (low 4 p) x_1 x_3 * ker x n x_3 (p / 4) x_2 * (cg q (chg n x_2 + cd x_1) x_1 t * (↑(cuD ↑q) * (leg M x n x_2 (q - cd t) k * M (block x n q t) k i)) * κ) = ∑ x_1 ∈ words n, ∑ x_2, ∑ x_3, ∑ x_4, basis n (p / 4) x_1 * vec M x n x_1 (q - cd t) x_2 k * M (block x n q t) k i * κ * (gate x n a (low 4 p) x_3 x_4 * (cg q c x_3 t * chan x (q - cd t) (c - cd x_3) x_4 x_2) * ↑(cuD ↑q))
      rw [sum_comm_cycle, sum_comm]; symm; sums π B s b = s b
      --> s : L;  hs : s ∈ univ;  b : L;  hb : b ∈ univ
      --> ⊢ ∑ x_1 ∈ words n, ∑ x_2, … * (gate x n a (low 4 p) s b * (cg q c s t * chan x (q - cd t) (c - cd s) b x_2) * ↑(cuD ↑q)) = ∑ y ∈ words n, gate x n a (low 4 p) s b * ker x n b (p / 4) y * (cg q (chg n y + cd s) s t * (↑(cuD ↑q) * (leg M x n y (q - cd t) k * M (block x n q t) k i)) * κ)
      by_cases h : gate x n a (low 4 p) s b = 0; /-> h : gate x n a (low 4 p) s b = 0 -/ simp [h]
      --> h : ¬gate x n a (low 4 p) s b = 0
      replace h := gate_ne hn h
      --> h : ch x a + cd (low 4 p) = cd s + ch x b
      obtain rfl : c = chg n (p / 4) + ch x b + cd s := by rw [← e, chg_succ]; clear * - h; /-> ⊢ chg n (p / 4) + cd (low 4 p) + ch x a = chg n (p / 4) + ch x b + cd s -/ grind
      --> ⊢ ∑ x_1 ∈ words n, ∑ x_2, … * (gate x n a (low 4 p) s b * (cg q (chg n (p / 4) + ch x b + cd s) s t * chan x (q - cd t) (chg n (p / 4) + ch x b + cd s - cd s) b x_2) * ↑(cuD ↑q)) = …
      refine .trans ?_ ((@ih (p / 4) k _ b (fun c => gate x n a (low 4 p) s b * cg q (c + cd s) s t * cuD q *
        M (block x n q t) k i * κ) (by omega) hk).symm.trans ?_)
      --> ⊢ … = ∑ π ∈ words n, ∑ A, basis n (p / 4) π * vec M x n π (q - cd t) A k * chan x (q - cd t) (chg n (p / 4) + ch x b) b A * (gate x n a (low 4 p) s b * cg q (chg n (p / 4) + ch x b + cd s) s t * ↑(cuD ↑q) * M (block x n q t) k i * κ)
      · sums π B = π B; rw [add_sub_cancel_right]; /-> π : ℕ;  hπ : π ∈ words n;  B : L;  hB : B ∈ univ  ⊢ basis n (p / 4) π * vec M x n π (q - cd t) B k * M (block x n q t) k i * κ * (gate x n a (low 4 p) s b * (… * chan x (q - cd t) (chg n (p / 4) + ch x b) b B) * ↑(cuD ↑q)) = basis n (p / 4) π * vec M x n π (q - cd t) B k * chan x (q - cd t) (chg n (p / 4) + ch x b) b B * … -/ ring
      --> ⊢ ∑ x_1 ∈ words n, ker x n b (p / 4) x_1 * (leg M x n x_1 (q - cd t) k * (gate x n a (low 4 p) s b * … * ↑(cuD ↑q) * M (block x n q t) k i * κ)) = …
      · sums h = h; rw [mul_congr fun e => by rw [← ker_ne (by omega) e]]; /-> h : ℕ;  hh : h ∈ words n  ⊢ ker x n b (p / 4) h * (leg M x n h (q - cd t) k * (gate x n a (low 4 p) s b * cg q (chg n h + cd s) s t * ↑(cuD ↑q) * M (block x n q t) k i * κ)) = gate x n a (low 4 p) s b * ker x n b (p / 4) h * (cg q (chg n h + cd s) s t * (↑(cuD ↑q) * (leg M x n h (q - cd t) k * M (block x n q t) k i)) * κ) -/ ring
    --> ⊢ ∑ t, ∑ u ∈ words n, ∑ A, basis (n + 1) p (u * 4 + ↑t) * vec M x (n + 1) (u * 4 + ↑t) q A i * chan x q c a A * κ = ∑ x_1, ∑ k ∈ range (dim x n (q - cd x_1)), ∑ x_2 ∈ words n, ∑ x_3, G x_1 k x_2 x_3 * ∑ A, chan x q c a A * ∑ O, cg (q - ch x A) (c - ch x a) (low 4 p) O * redGate x n q A O x_1 x_3
    · expand [G, basis_cons, vec, times, tall_block hn, digit_div, digit_low]
      sums O π A t B k = t k π B A O
      --> t : L;  ht : t ∈ univ;  k : ℕ;  hk : k ∈ range (dim x n (q - cd t));  π : ℕ;  hπ : π ∈ words n;  B : L
      --> hB : B ∈ univ;  A : L;  hA : A ∈ univ;  O : L;  hO : O ∈ univ
      --> ⊢ cg (chg n π + cd O) (chg (n + 1) p) (low 4 p) O * basis n (p / 4) π * (redGate x n q A O t B * (vec M x n π (q - cd t) B k * M (block x n q t) k i)) * chan x q c a A * κ = basis n (p / 4) π * vec M x n π (q - cd t) B k * M (block x n q t) k i * κ * (chan x q c a A * (… * redGate x n q A O t B))
      by_cases h : redGate x n q A O t B = 0; /-> h : redGate x n q A O t B = 0 -/ simp [h]
      --> h : ¬redGate x n q A O t B = 0
      by_cases k : chg n π + ch x B = q - cd t; swap; /-> hk : k✝ ∈ range (dim x n (q - cd t));  k : ¬chg n π + ch x B = q - cd t  ⊢ … * (redGate x n q A O t B * (vec M x n π (q - cd t) B k✝ * M (block x n q t) k✝ i)) * chan x q c a A * κ = basis n (p / 4) π * vec M x n π (q - cd t) B k✝ * M (block x n q t) k✝ i * κ * … -/ simp [vec_out k]
      --> hk : k✝ ∈ range (dim x n (q - cd t));  k : chg n π + ch x B = q - cd t
      --> ⊢ … * (redGate x n q A O t B * (vec M x n π (q - cd t) B k✝ * M (block x n q t) k✝ i)) * chan x q c a A * κ = basis n (p / 4) π * vec M x n π (q - cd t) B k✝ * M (block x n q t) k✝ i * κ * …
      replace h := redGate_ne h
      --> h : ch x A + cd O = cd t + ch x B
      rw [show q - ch x A = chg n π + cd O by clear * - h k; grind, ← eq_sub_of_add_eq e]; /-> ⊢ … = … * (chan x q c a A * (cg (chg n π + cd O) (chg (n + 1) p) (low 4 p) O * redGate x n q A O t B)) -/ ring

theorem kernel_state : (∑ P ∈ words (ciN + 1), ∑ H ∈ words (ciN + 1), kernel x p h P H * state M x P H) * cuScale =
    lift (amp M x) p h := by
  trans ∑ q, ∑ t, ∑ T, ∑ i ∈ range (dim x ciN (q - cd t)), ∑ j ∈ range (dim (mir x) ciN (q - cd T)),
    ∑ a, ∑ s, ∑ b, ∑ S, ∑ P ∈ words ciN, ker x ciN a (p / 4) P * (leg M x ciN P (q - cd t) i * id (fun c =>
      ∑ H ∈ words ciN, ker (mir x) ciN b (h / 4) H * (leg M (mir x) ciN H (q - cd T) j * id (fun d =>
        core x a (low 4 p) s b (low 4 h) S * (if c + cd s = d + cd S then 1 else 0) * singlet q (c + cd s) s S t T *
          M (centre x q t T) i j * cuScale) (chg ciN H))) (chg ciN P))
  · simp only [sum_cons]
    expand [kernel, state, id, chg_succ, digit_div, digit_low]
    sums s P S H q t T i j a b = q t T i j a s b S P H; /-> q : Q;  hq : q ∈ univ;  t : L;  ht : t ∈ univ;  T : L;  hT : T ∈ univ;  i : ℕ;  hi : i ∈ range (dim x ciN (q - cd t));  j : ℕ;  hj : j ∈ range (dim (mir x) ciN (q - cd T));  a : L;  ha : a ∈ univ;  s : L;  hs : s ∈ univ;  b : L;  hb : b ∈ univ;  S : L;  hS : S ∈ univ;  P : ℕ;  hP : P ∈ words ciN;  H : ℕ;  hH : H ∈ words ciN  ⊢ (long) -/ ring
  simp only [lift, sum_cons]
  expand [amp, times, tall_centre, basis_cons, chg_succ, digit_div, digit_low]
  symm; sums o π O η B A t T q j i = q t T i j; symm
  --> q : Q;  hq : q ∈ univ;  t : L;  ht : t ∈ univ;  T : L;  hT : T ∈ univ;  i : ℕ
  --> hi : i ∈ range (dim x ciN (q - cd t));  j : ℕ;  hj : j ∈ range (dim (mir x) ciN (q - cd T))  ⊢ (long)
  rw [under fun a => under fun s => under fun b => under fun S => ker_leg _ le_rfl hi]
  conv_lhs => enter [2, a, 2, s, 2, b, 2, S, 2, π, 2, A, 2]; rw [id, ker_leg _ le_rfl hj]
  conv_rhs => rw [pull fun o => pull fun π => pull fun O => rfl]; enter [2, η]; rw [sum_comm]; enter [2, π]
              --> η π : ℕ  ⊢ (long)
              rw [sum_comm_cycle]; enter [2, B]; rw [sum_comm_cycle]
  expand [id]
  sums a s b S π A η B = η π B A
  --> η : ℕ;  hη : η ∈ words ciN;  π : ℕ;  hπ : π ∈ words ciN;  B : L;  hB : B ∈ univ;  A : L
  --> hA : A ∈ univ  ⊢ (long)
  by_cases h1 : basis ciN (p / 4) π = 0; /-> h1 : basis ciN (p / 4) π = 0  ⊢ (long) -/ simp [h1]
  --> h1 : ¬basis ciN (p / 4) π = 0  ⊢ (long)
  by_cases h2 : basis ciN (h / 4) η = 0; /-> h2 : basis ciN (h / 4) η = 0  ⊢ (long) -/ simp [h2]
  --> h2 : ¬basis ciN (h / 4) η = 0  ⊢ (long)
  by_cases e1 : chg ciN π + ch x A = q - cd t; swap; /-> e1 : ¬chg ciN π + ch x A = q - cd t  ⊢ (long) -/ simp [vec_out e1]
  --> e1 : chg ciN π + ch x A = q - cd t  ⊢ (long)
  by_cases e2 : chg ciN η + ch (mir x) B = q - cd T; swap; /-> e2 : ¬chg ciN η + ch (mir x) B = q - cd T  ⊢ (long) -/ simp [vec_out e2]
  --> e2 : chg ciN η + ch (mir x) B = q - cd T  ⊢ (long)
  replace h1 := (basis_ne h1).2; replace h2 := (basis_ne h2).2
  --> h1 : sqLen (chg ciN π) (chg ciN (p / 4)) ≠ 0;  h2 : sqLen (chg ciN η) (chg ciN (h / 4)) ≠ 0  ⊢ (long)
  rw [eq_sub_of_add_eq e1] at h1 ⊢; rw [eq_sub_of_add_eq e2] at h2 ⊢
  --> h1 : sqLen (q - cd t - ch x A) (chg ciN (p / 4)) ≠ 0
  --> h2 : sqLen (q - cd T - ch (mir x) B) (chg ciN (h / 4)) ≠ 0  ⊢ (long)
  generalize chg ciN (p / 4) = c, chg ciN (h / 4) = d, low 4 p = o, low 4 h = O at *
  --> c d : Q;  o O : Fin 4;  h1 : sqLen (q - cd t - ch x A) c ≠ 0
  --> h2 : sqLen (q - cd T - ch (mir x) B) d ≠ 0  ⊢ (long)
  let G := (if c + cd o = d + cd O then 1 else 0) * (basis ciN (p / 4) π * basis ciN (h / 4) η *
    vec M x ciN π (q - cd t) A i * vec M (mir x) ciN η (q - cd T) B j * M (centre x q t T) i j)
  refine .trans ?_ (.trans (mul_congr (a := G) fun e => core_red (o := o) (O := O) (B := B) hi hj h1 ?_) ?_)
  · expand [G]; sums a s b S = a s b S
    --> a : L;  ha : a ∈ univ;  s : L;  hs : s ∈ univ;  b : L;  hb : b ∈ univ;  S : L;  hS : S ∈ univ
    --> ⊢ (long)
    by_cases k : core x a o s b O S = 0; /-> k : core x a o s b O S = 0  ⊢ (long) -/ simp [k]
    --> k : ¬core x a o s b O S = 0  ⊢ (long)
    replace k := core_ne k
    --> k : 0 - cd s - ch x a + cd o = 0 - cd S - ch (mir x) b + cd O  ⊢ (long)
    by_cases e : c + cd o = d + cd O
    --> e : c + cd o = d + cd O  ⊢ (long)
    · rw [show c + ch x a + cd s = d + ch (mir x) b + cd S by clear * - e k; grind, if_pos rfl, if_pos e, add_sub_cancel_right]; ring
    --> e : ¬c + cd o = d + cd O  ⊢ (long)
    · rw [if_neg e, if_neg (by clear * - e k; grind)]; ring
  --> e : G ≠ 0  ⊢ sqLen (q - cd T - ch (mir x) B) (c + cd o - cd O) ≠ 0
  · rwa [(ite_ne_right_iff.1 (left_ne_zero_of_mul e)).1, add_sub_cancel_right]
  · expand [G, singlet]; sums s S = s S
    --> s : L;  hs : s ∈ univ;  S : L;  hS : S ∈ univ  ⊢ (long)
    by_cases k : redCore x q A s t B S T = 0; /-> k : redCore x q A s t B S T = 0  ⊢ (long) -/ simp [k]
    --> k : ¬redCore x q A s t B S T = 0  ⊢ (long)
    rw [redCore_ne k]; split_ifs with e; rw [e]
    --> e : c + cd o = d + cd O  ⊢ (long)
    all_goals ring

end

end SB.Ci

end

section -- Ci.Gates


/-! The gates are those of the model. Entries are polynomials in `emp p` and `occ p`, which avoids cases. -/

namespace SB.Ci
open Finset Numerics Matrix Kronecker SD
open Gen (both)

noncomputable section
attribute [-simp] bit Fk.tail

@[local simp] theorem bit_tail {n} (p : Fk n) : bit p.o = 0 ∧ bit p.i = 1 ∧ p.o.tail = p ∧ p.i.tail = p := ⟨rfl, rfl, rfl, rfl⟩

def site (j : ℕ) : Site := ⟨nmA j, nmNu j⟩

@[simp] theorem site_zero : site 0 = .lag := by simp [site, nmA, nmNu, nmInt, Site.lag]

variable {n j k l : ℕ} {x : K}

def emp (p : Fk (n + 1)) : ℝ := 1 - bit p

def occ (p : Fk (n + 1)) : ℝ := bit p

/-- `simp` doesn't look into the arguments of a numeral. -/
def del (p q : Fk n) : ℝ := if p = q then 1 else 0

theorem one_del (p q : Fk n) : (1 : Mat n n) p q = del p q := rfl

theorem del_comm (p q : Fk n) : del p q = del q p := if_congr eq_comm rfl rfl

theorem by_bits (p : Fk (n + 1)) : (∀ (κ : Type) (A B : Matrix _ κ ℝ) q, rows A B p q = emp p * A p.tail q + occ p * B p.tail q) ∧
    (∀ (κ : Type) (A B : Matrix κ _ ℝ) q, cols A B q p = emp p * A q p.tail + occ p * B q p.tail) ∧
    del p 0 = emp p * del p.tail 0 ∧ del p (.i 0) = occ p * del p.tail 0 ∧ ∀ k t,
    ciOne k (bit p) t = emp p * ciOne k 0 t + occ p * ciOne k 1 t ∧ ciOne k t (bit p) = emp p * ciOne k t 0 + occ p * ciOne k t 1 ∧
    ciDrop (bit p) k t = emp p * ciOne 0 k t - occ p * ciOne 3 k t ∧ ciFill (bit p) k t = emp p * ciOne 0 k t + occ p * ciOne 4 k t := by
  cases p <;> simp [del, ciDrop, ciFill, emp, occ]

def far (k j a : ℕ) (p q : Fk n) : ℝ :=
  if k = 1 then gShift site j n (a = 1) p q else if k = 2 then if a = 0 then del p 0 * del q 0 else 0 else gBack site j n (a = 1) p q

def farOp (k j a : ℕ) (p q P Q : Fk n) : ℝ :=
  if k ≠ 0 then far k j (a / 2) p P * far k j (a % 2) q Q
  else if a = 3 then gCas site j n p P * del q Q + del p P * gCas site j n q Q
  else (if a = 2 then gPsi site j n p P else del p P) * if a = 1 then gPsi site j n q Q else del q Q

def unit (k j n a : ℕ) : ℝ := if k ≠ 0 then (∏ i ∈ range n, ciPart k (i + j) 0 0 0 0) ^ 2 else if a = 0 then 1 else ciLcm

def vac (n : ℕ) : Side (n + 1) (n + 1) → ℝ := Pi.single 0 1

def gap (n : ℕ) : Two (n + 1) (n + 1) := 1 ⊗ₖ (hole site n)ᵀ

def scaleOp (n : ℕ) := (2 : ℝ) • SD.sq (vecMulVec (vac n) (vac n)) + SD.sq (vecMulVec (vac n) (vac n - Pi.single (Fk.i 0, Fk.i 0) 1))

def vector (n : ℕ) : ℕ → Two (n + 1) (n + 1) →ₗ[ℝ] Two (n + 1) (n + 1)
  | 0 => SD.sq (redo _ _) - (3 : ℝ) • flow site
  | 1 => SD.sq (kick site _ _)
  | 2 => scaleOp n - (3 : ℝ) • SD.sq (vecMulVec (sideMass n n) (vac n))
  | 3 => SD.sq (gap n)
  | 4 => SD.sq 1
  | 5 => (2 : ℝ) • SD.sq (redo _ _) - (6 : ℝ) • casP site
  | 6 => SD.sq (drop site _ _)
  | 7 => SD.sq (gap n) - (6 : ℝ) • SD.sq (gap n) ∘ₗ casP site
  | 8 => SD.sq (vecMulVec (vac n) (vac n))
  | _ => scaleOp n

theorem both_single (A B : Two n n) (s t S T) : both A B (single S T 1) s t = A s S * B t T := by
  simp [single_eq_single_vecMulVec_single, Gen.both_vec, vecMulVec_apply]

theorem single_del (s S : Side n n) : (Pi.single S 1 : _ → ℝ) s = del s.1 S.1 * del s.2 S.2 := by
  simp only [Pi.single_apply, del, Prod.ext_iff]; /-> ⊢ (if s.1 = S.1 ∧ s.2 = S.2 then 1 else 0) = (if s.1 = S.1 then 1 else 0) * if s.2 = S.2 then 1 else 0 -/ grind

theorem vector_entry {i} (hi : i < 10) (p h q k P H Q K : Fk (n + 1)) : vector n i (single (P, H) (Q, K) 1) (p, h) (q, k) =
    ∑ a : L, ∑ b : L, ciVector i a (letter p q) (letter P Q) b (letter h k) (letter H K) *
      farOp (ciCol (2 * i) / 2) 1 a p.tail q.tail P.tail Q.tail * farOp (ciCol (2 * i + 1) / 2) 1 b H.tail K.tail h.tail k.tail := by
  simp only [Fin.sum_univ_four, Fin.coe_ofNat_eq_mod, Nat.reduceMod]
  interval_cases i
  --> hi : 0 < 10  ⊢ (long)
  all_goals
    simp only [ciCol, ↓ciVector, ↓ciSq, ciSide, ↓ciCas, ↓ciId, ↓ciFlow, ↓ciTwo, ↓farOp, far, letter_bit, ↓reduceIte, Nat.reduceMod,
      Nat.reduceDiv, Nat.reducePow, Nat.reduceMul, Nat.reduceAdd, Nat.reduceEqDiff, ne_eq, not_true, not_false_iff,
      zero_mul, mul_zero, add_zero, zero_add, sub_zero]
    simp only [by_bits]
    simp [ciOne, vector, scaleOp, flow, casP, both_single, hop, redo, kick, fill, drop, gap, hole, vac, sideMass, vecMulVec_apply,
      single_del, Matrix.add_mul, Matrix.mul_sub, ← mul_kronecker_mul, ← one_kronecker_one, one_blk, gCas, gShift, cre0,
      by_bits, @one_del n, del_comm h.tail H.tail, del_comm k.tail K.tail, -mul_eq_mul_left_iff, -mul_eq_mul_right_iff]
    ring

theorem site_isLeg : IsLeg site (nmN + 1) where
  pos j := by simp only [site, nmA, nmNu, nmInt]; /-> ⊢ 0 < ↑((if 0 < j ∧ j ≤ nmN then nmSite (j - 1) 0 - 1 else 0) + 1) / ↑(2 * ((if 0 < j ∧ j ≤ nmN then nmSite (j - 1) 2 - 1 else 0) + 1)) ∧ 0 < ↑((if 0 < j ∧ j ≤ nmN then nmSite (j - 1) 1 - 1 else 0) + 1) / ↑(2 * ((if 0 < j ∧ j ≤ nmN then nmSite (j - 1) 2 - 1 else 0) + 1)) + 2⁻¹ -/ constructor <;> positivity
  lag j h := by simp [site, nmA, nmNu, nmInt, Site.lag, show ¬j ≤ nmN by omega]

theorem half_eq (j) : ∃ h : ℝ, h ≠ 0 ∧ nmInt j 0 = 2 * h * (site j).a ∧ nmInt j 1 = 2 * h * (site j).ν ∧ nmInt j 2 = h := by
  have : (nmInt j 2 : ℝ) ≠ 0 := by unfold nmInt; /-> ⊢ ↑((if 0 < j ∧ j ≤ nmN then nmSite (j - 1) 2 - 1 else 0) + 1) ≠ 0 -/ positivity
  refine ⟨_, this, ?_, ?_, rfl⟩ <;> simp [site, nmA, nmNu, field]

theorem far_succ {a} (ha : a < 2) (p q : Fk (n + 1)) :
    ciPart k j 0 0 0 0 * far k j a p q = ∑ b ∈ range 2, ciPart k j a (bit p) (bit q) b * far k (j + 1) b p.tail q.tail := by
  obtain ⟨h, -, e⟩ := half_eq j
  --> h : ℝ;  e : ↑(nmInt j 0) = 2 * h * (site j).a ∧ ↑(nmInt j 1) = 2 * h * (site j).ν ∧ ↑(nmInt j 2) = h
  have := site_isLeg.pos j
  --> this : 0 < (site j).a ∧ 0 < (site j).ν + 2⁻¹
  have : (site j).a + 2⁻¹ ≠ 0 ∧ (site j).ν + 2⁻¹ ≠ 0 := by constructor <;> linarith
  obtain h | h | h : k = 1 ∨ k = 2 ∨ k ≠ 1 ∧ k ≠ 2 := by omega
  all_goals
    simp only [ciPart, e, ciHalf, h, far, sum_range_succ, ↓reduceIte, Nat.reduceEqDiff]; clear * - ha this
    interval_cases a <;> cases p <;> cases q <;> simp [gShift, gBack, del] <;>
      grind only [Site.tf, Site.tt, Site.ff, Site.ft, Site.det, Site.nf, Site.nt, Site.ted, Site.mf, Site.mt]

theorem farOp_succ (a : L) (p q P Q : Fk (n + 1)) : unit k j (n + 1) a * farOp k j a p q P Q =
    ∑ b : L, ciLeg k j a (letter p q) (letter P Q) b * (unit k (j + 1) n b * farOp k (j + 1) b p.tail q.tail P.tail Q.tail) := by
  by_cases h : k = 0
  --> h : k = 0
  · have : ciRate j 0 = ciLcm * (site j).a ∧ ciRate j 1 = ciLcm * (site j).ν := ⟨mul_div_assoc .., mul_div_assoc ..⟩
    fin_cases a
    --> ⊢ unit k j (n + 1) ↑((fun i => i) ⟨0, ⋯⟩) * farOp k j (↑((fun i => i) ⟨0, ⋯⟩)) p q P Q = ∑ b, ciLeg k j ↑((fun i => i) ⟨0, ⋯⟩) ↑(letter p q) ↑(letter P Q) ↑b * …
    all_goals
      simp [Fin.sum_univ_four, unit, farOp, ciLeg, ciFlow, ciTwo, h, this, ← @one_del (n + 1), one_blk, gCas, gPsi, by_bits, @one_del n]
      simp [ciOne]; ring
  --> h : ¬k = 0
  · have := congr($(@far_succ n j k (a / 2) (by omega) p P) * $(@far_succ n j k (a % 2) (by omega) q Q))
    --> this : ciPart k j 0 0 0 0 * far k j (↑a / 2) p P * (ciPart k j 0 0 0 0 * far k j (↑a % 2) q Q) = (∑ b ∈ range 2, ciPart k j (↑a / 2) (bit p) (bit P) b * far k (j + 1) b p.tail P.tail) * ∑ b ∈ range 2, ciPart k j (↑a % 2) (bit q) (bit Q) b * far k (j + 1) b q.tail Q.tail
    simp [Fin.sum_univ_four, unit, farOp, ciLeg, h, prod_range_succ', sum_range_succ, add_right_comm _ 1, ← add_assoc] at this ⊢
    --> this : … = (ciPart k j (↑a / 2) (bit p) (bit P) 0 * far k (j + 1) 0 p.tail P.tail + ciPart k j (↑a / 2) (bit p) (bit P) 1 * far k (j + 1) 1 p.tail P.tail) * (ciPart k j (↑a % 2) (bit q) (bit Q) 0 * far k (j + 1) 0 q.tail Q.tail + ciPart k j (↑a % 2) (bit q) (bit Q) 1 * far k (j + 1) 1 q.tail Q.tail)
    --> ⊢ (long)
    linear_combination (∏ i ∈ range n, ciPart k (i + j + 1) 0 0 0 0) ^ 2 * this

theorem ker_word (e : n + j = ciN + 1) (a : L) (p q P Q : Fk n) : ker x n a (word p q) (word P Q) =
    unit (ciCol x / 2) j n a * if x.1 % 2 = 0 then farOp (ciCol x / 2) j a p q P Q else farOp (ciCol x / 2) j a P Q p q := by
  induction n generalizing j a with
  | zero =>
    --> e : 0 + j = ciN + 1;  p q P Q : Fk 0
    --> ⊢ ker x 0 a (word p q) (word P Q) = unit (ciCol ↑x / 2) j 0 ↑a * …
    generalize ciCol x / 2 = k
    --> k : ℕ
    --> ⊢ ker x 0 a (word p q) (word P Q) = unit k j 0 ↑a * if ↑x % 2 = 0 then farOp k j (↑a) p q P Q else farOp k j (↑a) P Q p q
    cases p; cases q; cases P; cases Q; /-> ⊢ ker x 0 a (word Fk.nil Fk.nil) (word Fk.nil Fk.nil) = unit k j 0 ↑a * if ↑x % 2 = 0 then farOp k j (↑a) Fk.nil Fk.nil Fk.nil Fk.nil else farOp k j (↑a) Fk.nil Fk.nil Fk.nil Fk.nil -/ fin_cases a <;> simp [ker, unit, farOp, far, del, gShift, gBack, gCas, gPsi]
  | succ n ih =>
    --> ih : ∀ {j : ℕ}, n + j = ciN + 1 → ∀ (a : L) (p q P Q : Fk n), ker x n a (word p q) (word P Q) = unit (ciCol ↑x / 2) j n ↑a * if ↑x % 2 = 0 then farOp (ciCol ↑x / 2) j (↑a) p q P Q else farOp (ciCol ↑x / 2) j (↑a) P Q p q
    --> e : n + 1 + j = ciN + 1;  p q P Q : Fk (n + 1)
    --> ⊢ ker x (n + 1) a (word p q) (word P Q) = unit (ciCol ↑x / 2) j (n + 1) ↑a * …
    simp only [ker, word, digit_div, digit_low, @ih (j + 1) (by omega), gate, ciGate, col_facts, show ciN - n = j by omega]
    --> ⊢ ∑ x_1, (if ↑x % 2 = 0 then ciLeg (ciCol ↑x / 2) j ↑a ↑(letter p q) ↑(letter P Q) ↑x_1 else ciLeg (ciCol ↑x / 2) j ↑a ↑(letter P Q) ↑(letter p q) ↑x_1) * (unit (ciCol ↑x / 2) (j + 1) n ↑x_1 * if ↑x % 2 = 0 then farOp (ciCol ↑x / 2) (j + 1) (↑x_1) p.tail q.tail P.tail Q.tail else farOp (ciCol ↑x / 2) (j + 1) (↑x_1) P.tail Q.tail p.tail q.tail) = …
    split <;> rw [farOp_succ]

def toTwo (n : ℕ) (A : ℕ → ℕ → ℝ) : Two n n := of fun s t => A (word s.1 t.1) (word s.2 t.2)

theorem sum_sides (f : ℕ → ℕ → ℝ) :
    ∑ p ∈ words n, ∑ h ∈ words n, f p h = ∑ s : Side n n, ∑ t : Side n n, f (word s.1 t.1) (word s.2 t.2) := by
  simp only [sum_word, Fintype.sum_prod_type]; sums p q h k = p h q k; /-> p : Fk n;  hp : p ∈ univ;  h : Fk n;  hh : h ∈ univ;  q : Fk n;  hq : q ∈ univ;  k : Fk n;  hk : k ∈ univ  ⊢ f (word p q) (word h k) = f (word p q) (word h k) -/ rfl

def rest (x : K) : ℝ := ciRest x * ciRest (mir x)

def answer (M : ℕ → ℕ → ℕ → ℝ) (n : ℕ) : Two n n := ((∏ k ∈ range 4, ciScale k) ^ 2 * cuScale) • toTwo n (state M 0)

theorem rest_unit (x a) : ciRest x * (ciUnit (ciCol x) a * unit (ciCol x / 2) 1 ciN a) = ∏ k ∈ range 4, ciScale k := by
  have : ciUnit (ciCol x) a * unit (ciCol x / 2) 1 ciN a = ∏ k ∈ range 4, if k = ciCol x / 2 then ciScale k else 1 := by
    rw [prod_ite_eq_of_mem' _ _ _ (by grind [col_lt x]), ciUnit, unit, ciScale]; /-> ⊢ ((if ciCol x / 2 = 0 ∧ a = 0 then ciLcm else 1) * if ciCol x / 2 ≠ 0 then (∏ i ∈ range ciN, ciPart (ciCol x / 2) (i + 1) 0 0 0 0) ^ 2 else if a = 0 then 1 else ciLcm) = if ciCol x / 2 = 0 then ciLcm else (∏ j ∈ range ciN, ciPart (ciCol x / 2) (j + 1) 0 0 0 0) ^ 2 -/ grind
  rw [this, ciRest, ← prod_mul_distrib]; /-> ⊢ (∏ x_1 ∈ range 4, (if x_1 = ciCol x / 2 then 1 else ciScale x_1) * if x_1 = ciCol x / 2 then ciScale x_1 else 1) = ∏ k ∈ range 4, ciScale k -/ exact prod_congr rfl (by grind)

theorem state_even {M} (h : x.1 % 2 = 0) : state M x = state M 0 := by
  have {x X : K} (h : x.1 % 2 = X % 2) : dim x = dim X ∧ leg M x = leg M X := by
    refine ⟨by ext; simp only [dim_eq, h], funext fun n => ?_⟩
    --> n : ℕ  ⊢ leg M x n = leg M X n
    induction n <;> ext <;> simp only [leg, block, ciBlock, ciVertex, *]
  have k := @this (mir x) (mir 0) (by clear this; /-> ⊢ ↑(mir x) % 2 = ↑(mir 0) % 2 -/ decide +revert)
  --> k : dim (mir x) = dim (mir 0) ∧ leg M (mir x) = leg M (mir 0)
  unfold state centre ciCentre; rw [(@this x 0 h).1, (@this x 0 h).2, k.1, k.2, h]; rfl

theorem lift_vector [Fact Ci.Num.Facts] {M} (e : n = ciN) (h : x.1 % 2 = 0) :
    rest x • toTwo (n + 1) (lift (amp M x)) = vector n (x / 2) (answer M (n + 1)) := by
  have k (y : Two (n + 1) (n + 1)) : y = ∑ s, ∑ t, y s t • single s t 1 := by simpa using matrix_eq_sum_single y
  have l : 2 * (x.1 / 2) = x ∧ x + 1 = (mir x).1 := by simp only [mir, ciMirror]; /-> ⊢ 2 * (↑x / 2) = ↑x ∧ ↑x + 1 = ↑x + 1 - 2 * (↑x % 2) -/ omega
  ext ⟨p, u⟩ ⟨q, v⟩
  --> p u q v : Fk (n + 1)
  --> ⊢ (rest x • toTwo (n + 1) (lift (amp M x))) (p, u) (q, v) = (vector n (↑x / 2)) (answer M (n + 1)) (p, u) (q, v)
  rw [k (answer _ _), Matrix.smul_apply, toTwo, of_apply, ← kernel_state, state_even h, ← e, sum_sides]
  --> ⊢ rest x • ((∑ s, ∑ t, kernel x (word (p, u).1 (q, v).1) (word (p, u).2 (q, v).2) (word s.1 t.1) (word s.2 t.2) * state M 0 (word s.1 t.1) (word s.2 t.2)) * ↑cuScale) = (vector n (↑x / 2)) (∑ s, ∑ t, answer M (n + 1) s t • single s t 1) (p, u) (q, v)
  simp only [map_sum, map_smul, Matrix.sum_apply]
  --> ⊢ rest x • ((∑ x_1, ∑ x_2, kernel x (word p q) (word u v) (word x_1.1 x_2.1) (word x_1.2 x_2.2) * state M 0 (word x_1.1 x_2.1) (word x_1.2 x_2.2)) * ↑cuScale) = ∑ x_1, ∑ c, (answer M (n + 1) x_1 c • (vector n (↑x / 2)) (single x_1 c 1)) (p, u) (q, v)
  expand [Matrix.smul_apply, smul_eq_mul]; sums s t = s t
  --> s : Side (n + 1) (n + 1);  hs : s ∈ univ;  t : Side (n + 1) (n + 1);  ht : t ∈ univ
  --> ⊢ rest x * (kernel x (word p q) (word u v) (word s.1 t.1) (word s.2 t.2) * state M 0 (word s.1 t.1) (word s.2 t.2) * ↑cuScale) = answer M (n + 1) s t * (vector n (↑x / 2)) (single s t 1) (p, u) (q, v)
  expand [vector_entry (i := x / 2) (by omega) p u q v s.1 s.2 t.1 t.2, kernel, word, digit_div, digit_low, ker_word (congrArg (· + 1) e),
    ← e, mir_even, h, l, not_true, if_true, if_false, answer, rest, Matrix.smul_apply, smul_eq_mul, toTwo, of_apply]
  sums a b = a b
  --> a : L;  ha : a ∈ univ;  b : L;  hb : b ∈ univ  ⊢ (long)
  rw [_root_.sq, ← congr($(rest_unit x a) * $(rest_unit (mir x) b)), core, ciCore, if_pos h, ← e, (typed.2.2.2 x).1]; ring

end

end SB.Ci

end

section -- Ci.Main


/-! If the circuit's value is negative, the model has a certificate. -/

namespace SB.Ci
open Finset Numerics Matrix SD

noncomputable section
variable {M : ℕ → ℕ → ℕ → ℝ} {n j g z i : ℕ} {x : K} {s : Q} {A B : ℕ → ℕ → ℝ}

def theWeights := weights (nmWin 0) (nmWin 1) nmZ nmW nmMid

def theNorm (R : Two n n) : ℝ := flagged theWeights (nmN + 1 - nmWin 0) (nmN + 1 - nmWin 1) R

def polar (n : ℕ) : Two n n →ₗ[ℝ] Two n n →ₗ[ℝ] ℝ :=
  ∑ f : Side (ciN - nmWin 0) (ciN - nmWin 1), ∑ g : Side _ _, ∑ s, ∑ t, ∑ S, ∑ T,
    (legAut 4 (nmW 0) (nmWin 0 + 1) f.1 g.1 0 * legAut 4 (nmW 1) (nmWin 1 + 1) f.2 g.2 0 *
      theWeights.mid 0 0 (f.1.pop + g.1.pop) (f.2.pop + g.2.pop) s t S T) •
        (entryLinearMap ℝ ℝ (Stab.join f s) (Stab.join g t)).smulRight (entryLinearMap ℝ ℝ (Stab.join f S) (Stab.join g T))

theorem adds_apply {α} (s : Finset α) (f : α → Two n n →ₗ[ℝ] Two n n →ₗ[ℝ] ℝ) (u v) : s.sum f u v = adds s (f · u v) := by
  simp [adds]

theorem adds_eq : (∀ n f, adds (words n) f = adds univ fun p : Fk n => adds univ fun q => f (word p q)) ∧
    (∀ m n (f : Side m n → ℝ), adds univ f = adds univ fun p => adds univ fun q => f (p, q)) ∧
    ∀ α s (f g : α → ℝ), adds s (fun x => f x + g x) = adds s f + adds s g :=
  ⟨@sum_word, fun _ _ => Fintype.sum_prod_type, fun _ _ _ _ => sum_add_distrib⟩

theorem polar_self (R : Two n n) : polar n R R = theNorm R := by
  rw [polar]
  --> ⊢ ((∑ f, ∑ g, ∑ s, ∑ t, ∑ S, ∑ T, (legAut 4 (nmW 0) (nmWin 0 + 1) f.1 g.1 0 * legAut 4 (nmW 1) (nmWin 1 + 1) f.2 g.2 0 * theWeights.mid 0 0 (f.1.pop + g.1.pop) (f.2.pop + g.2.pop) s t S T) • (entryLinearMap ℝ ℝ (Stab.join f s) (Stab.join g t)).smulRight (entryLinearMap ℝ ℝ (Stab.join f S) (Stab.join g T))) R) R = theNorm R
  expand [↓adds_apply, theNorm, flagged, ← mul_assoc (_ * _) (theWeights.mid ..)]; rfl

theorem aut_two {p} : aut 2 z n p = if z = 0 then 1 else 0 := by induction n generalizing p z <;> cases z <;> simp [aut, ciEdge, *]

variable [Fact Ci.Num.Facts]

theorem aut_word (hg : g < 2) (e : n + j = ciN + 1) (p q : Fk n) :
    aut g z n (word p q) = (∏ i ∈ range n, (nmDen g (j + i) : ℝ)) * legAut 4 (nmW g) j p q z := by
  induction n generalizing j z with
  --> e : 0 + j = ciN + 1;  p q : Fk 0
  --> ⊢ aut g z 0 (word p q) = (∏ i ∈ range 0, ↑(nmDen g (j + i))) * legAut 4 (nmW g) j p q z
  | zero => simp [aut, legAut]
  | succ n ih =>
    --> ih : ∀ {j z : ℕ}, n + j = ciN + 1 → ∀ (p q : Fk n), aut g z n (word p q) = (∏ i ∈ range n, ↑(nmDen g (j + i))) * legAut 4 (nmW g) j p q z
    --> e : n + 1 + j = ciN + 1;  p q : Fk (n + 1)
    --> ⊢ aut g z (n + 1) (word p q) = (∏ i ∈ range (n + 1), ↑(nmDen g (j + i))) * legAut 4 (nmW g) j p q z
    have : nmDen g j ≠ 0 := by have := params_pos (n := j) (by omega); /-> this : 0 < nmInt j 0 ∧ 0 < nmInt j 2 ∧ 0 < nmDen 0 j ∧ 0 < nmDen 1 j -/ interval_cases g <;> omega
    rw [aut, total, count_word, legAut, sum_range, prod_range_succ', mul_sum]
    --> ⊢ ∑ y, ↑(ciEdge g (ciN - n) ((p.pop, q.pop).1 + (p.pop, q.pop).2) (total n (word p q / 4)) z ↑y) * aut g (↑y) n (word p q / 4) = ∑ i, (∏ k ∈ range n, ↑(nmDen g (j + (k + 1)))) * ↑(nmDen g (j + 0)) * (nmW g j (p.pop + q.pop) (p.tail.pop + q.tail.pop) z ↑i * legAut 4 (nmW g) (j + 1) p.tail q.tail ↑i)
    sums y = y
    --> y : L;  hy : y ∈ univ
    --> ⊢ … = … * (nmW g j (p.pop + q.pop) (p.tail.pop + q.tail.pop) z ↑y * legAut 4 (nmW g) (j + 1) p.tail q.tail ↑y)
    simp only [word, digit_div, @ih (j + 1) y (by omega), total, count_word, show ciN - n = j by omega, ciEdge, hg, if_true, nmW,
      ← add_assoc, add_right_comm j 1, add_zero]
    --> ⊢ ↑(nmNum g j (p.pop + q.pop) (p.tail.pop + q.tail.pop) z ↑y) * ((∏ x ∈ range n, ↑(nmDen g (j + x + 1))) * …) = (∏ x ∈ range n, ↑(nmDen g (j + x + 1))) * ↑(nmDen g j) * (↑(nmNum g j (p.pop + q.pop) (p.tail.pop + q.tail.pop) z ↑y) / ↑(nmDen g j) * legAut 4 (nmW g) (j + 1) p.tail q.tail ↑y)
    field

def denom : ℝ := ∏ e ∈ range 2, ∏ i ∈ range (ciN - nmWin e), (nmDen e (nmWin e + 1 + i) : ℝ)

theorem form_zero (e : n = ciN + 1) : form 0 A B = denom * (polar n (toTwo n A) (toTwo n B) + polar n (toTwo n B) (toTwo n A)) := by
  have a : ciN - nmWin 0 + (nmWin 0 + 1) = ciN + 1 := by have := ranges; /-> this : nmZ = 1 ∧ nmWin 0 ≤ 2 ∧ nmWin 1 ≤ 2 ∧ nmWin 0 ≤ ciN ∧ nmWin 1 ≤ ciN -/ omega
  have b : ciN - nmWin 1 + (nmWin 1 + 1) = ciN + 1 := by have := ranges; omega
  rw [form, show ciWin 0 = nmWin from rfl, show ciArm 0 = id from rfl, polar, mul_add]
  simp only [↓adds_apply, ↓to_adds, adds_eq, id, aut_word two_pos a, aut_word one_lt_two b, total, count_word, ciMid, if_true,
    mul_add, add_mul, mul_adds, LinearMap.smul_apply, LinearMap.smulRight_apply, entryLinearMap_apply, smul_eq_mul,
    toTwo, of_apply, Stab.join, word_cat (e.trans a.symm), word_cat (e.trans b.symm), theWeights, weights, nmMid, nmDense, denom,
    prod_range_succ, prod_range_zero]
  delta adds
  refine congrArg₂ _ ?_ ?_
  · sums p q h k a b c d A B C D = p h q k a c b d A C B D; ring
  · sums p q h k a b c d A B C D = p h q k A C B D a c b d; ring

omit [Fact Ci.Num.Facts] in
theorem form_one (e : n = ciN + 1) : form 1 (flip A) B = 2 * pair (toTwo n A) (toTwo n B) := by
  trans 2 * ∑ p ∈ words n, ∑ h ∈ words n, (-1) ^ total n h * A h p * B p h
  --> ⊢ form 1 (flip A) B = 2 * ∑ p ∈ words n, ∑ h ∈ words n, (-1) ^ total n h * A h p * B p h
  · simp only [form, ciWin, ciArm, ciMid, one_ne_zero, if_false, if_true, aut_two, Nat.sub_zero, zero_add, words, pow_one, sum_range (n := 4)]
    --> ⊢ ∑ x ∈ range (4 ^ ciN), ∑ x_1 ∈ range (4 ^ ciN), ∑ i, ∑ i_1, ∑ i_2, ∑ i_3, (1 * 1 * (-1) ^ (1 * total ciN x_1) * if ↑i = ↑i_2 ∧ ↑i_1 = ↑i_3 then 2 * (-1) ^ (↑i_1 / 2 + ↑i_1 % 2) else 0) * flip A (app x 1 ↑i) (app x_1 1 ↑i_1) * B (app x 1 ↑i_2) (app x_1 1 ↑i_3) = 2 * ∑ x ∈ range (4 ^ n), ∑ h ∈ range (4 ^ n), (-1) ^ total n h * A h x * B x h
    simp [e, sum_cons, ite_and, Fin.val_inj, flip, total, mul_sum]
    --> ⊢ ∑ x ∈ range (4 ^ ciN), ∑ x_1 ∈ range (4 ^ ciN), ∑ x_2, ∑ x_3, (-1) ^ ((count ciN x_1).1 + (count ciN x_1).2) * (2 * (-1) ^ (↑x_3 / 2 + ↑x_3 % 2)) * A (x_1 * 4 + ↑x_3) (x * 4 + ↑x_2) * B (x * 4 + ↑x_2) (x_1 * 4 + ↑x_3) = ∑ x, ∑ x_1 ∈ words ciN, ∑ x_2, ∑ i ∈ words ciN, 2 * ((-1) ^ ((count ciN i).1 + ↑x_2 / 2 + ((count ciN i).2 + ↑x_2 % 2)) * A (i * 4 + ↑x_2) (x_1 * 4 + ↑x) * B (x_1 * 4 + ↑x) (i * 4 + ↑x_2))
    sums p h s t = s p t h; /-> s : Fin 4;  hs : s ∈ univ;  p : ℕ;  hp : p ∈ words ciN;  t : Fin 4;  ht : t ∈ univ;  h : ℕ;  hh : h ∈ words ciN  ⊢ (-1) ^ ((count ciN h).1 + (count ciN h).2) * (2 * (-1) ^ (↑t / 2 + ↑t % 2)) * A (h * 4 + ↑t) (p * 4 + ↑s) * B (p * 4 + ↑s) (h * 4 + ↑t) = 2 * ((-1) ^ ((count ciN h).1 + ↑t / 2 + ((count ciN h).2 + ↑t % 2)) * A (h * 4 + ↑t) (p * 4 + ↑s) * B (p * 4 + ↑s) (h * 4 + ↑t)) -/ ring
  --> ⊢ 2 * ∑ p ∈ words n, ∑ h ∈ words n, (-1) ^ total n h * A h p * B p h = 2 * pair (toTwo n A) (toTwo n B)
  · simp only [sum_sides, total, count_word]; /-> ⊢ 2 * ∑ x, ∑ x_1, (-1) ^ (x.2.pop + x_1.2.pop) * A (word x.2 x_1.2) (word x.1 x_1.1) * B (word x.1 x_1.1) (word x.2 x_1.2) = 2 * pair (toTwo n A) (toTwo n B) -/ rfl

theorem lift_mir (hM : Mates M) : lift (amp M (mir x)) = flip (lift (amp M x)) := by
  ext p h; rw [flip, lift, lift, sum_comm]; sums π η = π η
  --> p h π : ℕ;  hπ : π ∈ words (ciN + 1);  η : ℕ;  hη : η ∈ words (ciN + 1)
  --> ⊢ (if chg (ciN + 1) p = chg (ciN + 1) h then 1 else 0) * inv (chg (ciN + 1) η) (chg (ciN + 1) p) * basis (ciN + 1) p η * basis (ciN + 1) h π * amp M (mir x) η π = (if chg (ciN + 1) h = chg (ciN + 1) p then 1 else 0) * inv (chg (ciN + 1) π) (chg (ciN + 1) h) * basis (ciN + 1) h π * basis (ciN + 1) p η * amp M x π η
  by_cases e : chg (ciN + 1) π = chg (ciN + 1) η
  --> e : chg (ciN + 1) π = chg (ciN + 1) η
  · rw [amp_mir hM, e]; /-> ⊢ … * amp M x π η = … * inv (chg (ciN + 1) η) (chg (ciN + 1) h) * basis (ciN + 1) h π * basis (ciN + 1) p η * amp M x π η -/ grind
  --> e : ¬chg (ciN + 1) π = chg (ciN + 1) η
  · simp only [amp_mir hM, amp_out e, mul_zero]

theorem leg_ne (p q : Fk n) (hn : n ≤ ciN) (hi : i ∈ range (dim x n s)) (h : leg M x n (word p q) s i ≠ 0) :
    Fits n (word p q) ∧ p.last = false ∧ q.last = false := by
  induction n generalizing s i with
  --> p q : Fk 0;  hn : 0 ≤ ciN;  hi : i ∈ range (dim x 0 s);  h : leg M x 0 (word p q) s i ≠ 0
  --> ⊢ Fits 0 (word p q) ∧ p.last = false ∧ q.last = false
  | zero => cases p; cases q; /-> h : leg M x 0 (word Fk.nil Fk.nil) s i ≠ 0  ⊢ Fits 0 (word Fk.nil Fk.nil) ∧ Fk.nil.last = false ∧ Fk.nil.last = false -/ exact ⟨by simp [Fits]; rfl, rfl, rfl⟩
  | succ n ih =>
    --> ih : ∀ {i : ℕ} {s : Q} (p q : Fk n), n ≤ ciN → i ∈ range (dim x n s) → leg M x n (word p q) s i ≠ 0 → Fits n (word p q) ∧ p.last = false ∧ q.last = false
    --> p q : Fk (n + 1);  hn : n + 1 ≤ ciN;  hi : i ∈ range (dim x (n + 1) s)
    --> h : leg M x (n + 1) (word p q) s i ≠ 0  ⊢ Fits (n + 1) (word p q) ∧ p.last = false ∧ q.last = false
    obtain ⟨t, -, h⟩ := exists_ne_zero_of_sum_ne_zero h
    --> t : L
    --> h : cg s (chg (n + 1) (word p q)) (low 4 (word p q)) t * (↑(cuD ↑s) * times M (leg M x n (word p q / 4) (s - cd t)) (block x n s t) i) ≠ 0
    simp only [word, chg_succ, digit_div, digit_low, mul_ne_zero_iff, times, tall_block hn] at h
    --> h : cg s (chg n (word p.tail q.tail) + cd (letter p q)) (letter p q) t ≠ 0 ∧ ↑(cuD ↑s) ≠ 0 ∧ ∑ x_1 ∈ range (dim x n (s - cd t)), leg M x n (word p.tail q.tail) (s - cd t) x_1 * M (block x n s t) x_1 i ≠ 0
    obtain ⟨k, hk, e⟩ := exists_ne_zero_of_sum_ne_zero h.2.2
    --> k : ℕ;  hk : k ∈ range (dim x n (s - cd t))
    --> e : leg M x n (word p.tail q.tail) (s - cd t) k * M (block x n s t) k i ≠ 0
    obtain ⟨f, l⟩ := ih _ _ (by omega) hk (left_ne_zero_of_mul e)
    --> f : Fits n (word p.tail q.tail);  l : p.tail.last = false ∧ q.tail.last = false
    have : n = 0 → bit p = 0 ∧ bit q = 0 := by
      rintro rfl
      --> ih : ∀ {i : ℕ} {s : Q} (p q : Fk 0), 0 ≤ ciN → i ∈ range (dim x 0 s) → leg M x 0 (word p q) s i ≠ 0 → Fits 0 (word p q) ∧ p.last = false ∧ q.last = false
      --> p q : Fk (0 + 1);  hn : 0 + 1 ≤ ciN;  hi : i ∈ range (dim x (0 + 1) s)
      --> h✝ : leg M x (0 + 1) (word p q) s i ≠ 0
      --> h : cg s (chg 0 (word p.tail q.tail) + cd (letter p q)) (letter p q) t ≠ 0 ∧ ↑(cuD ↑s) ≠ 0 ∧ ∑ x_1 ∈ range (dim x 0 (s - cd t)), leg M x 0 (word p.tail q.tail) (s - cd t) x_1 * M (block x 0 s t) x_1 i ≠ 0
      --> hk : k ∈ range (dim x 0 (s - cd t))
      --> e : leg M x 0 (word p.tail q.tail) (s - cd t) k * M (block x 0 s t) k i ≠ 0
      --> f : Fits 0 (word p.tail q.tail)
      obtain rfl : s = 0 := by clear * - hi; grind [dim_end]
      obtain ⟨-, a, b, c, -⟩ := cg_ne h.1
      --> a : ↑(chg 0 (word p.tail q.tail) + cd (letter p q)) / 12 = ↑(chg 0 (word p.tail q.tail) + cd (letter p q) - cd (letter p q)) / 12 + ↑(letter p q) / 2
      --> b : ↑(chg 0 (word p.tail q.tail) + cd (letter p q)) % 12 = ↑(chg 0 (word p.tail q.tail) + cd (letter p q) - cd (letter p q)) % 12 + ↑(letter p q) % 2
      --> c : num (chg 0 (word p.tail q.tail) + cd (letter p q)) = num 0
      simp only [num, ciNum, a, b, letter_bit] at c; clear * - c; /-> c : ↑(chg 0 (word p.tail q.tail) + cd (letter p q) - cd (letter p q)) / 12 + bit p + (↑(chg 0 (word p.tail q.tail) + cd (letter p q) - cd (letter p q)) % 12 + bit q) = ↑0 / 12 + ↑0 % 12 -/ omega
    refine ⟨f.cons h.1, ?_⟩
    --> ⊢ p.last = false ∧ q.last = false
    clear * - l this; cases p <;> cases q <;> simp_all

theorem state_ne (e : n = ciN) (s t : Side (n + 1) (n + 1)) (h : answer M _ s t ≠ 0) :
    (s.1.pop = s.2.pop ∧ t.1.pop = t.2.pop) ∧ (s.1.last = false ∧ t.1.last = false) ∧ s.2.last = false ∧ t.2.last = false := by
  have k {x s q t i} {p P : Fk (n + 1)} (hi : i ∈ range (dim x n s)) (h : leg M x n (word p P / 4) s i ≠ 0)
      (c : cg q (chg (n + 1) (word p P)) (low 4 (word p P)) t ≠ 0) : Fits (n + 1) (word p P) ∧ p.last = false ∧ P.last = false := by
    simp only [word, chg_succ, digit_div, digit_low] at h c
    --> h : leg M x n (word p.tail P.tail) s i ≠ 0
    --> c : cg q (chg n (word p.tail P.tail) + cd (letter p P)) (letter p P) t ≠ 0
    obtain ⟨f, l⟩ := leg_ne _ _ e.le hi h
    --> f : Fits n (word p.tail P.tail);  l : p.tail.last = false ∧ P.tail.last = false
    have : n ≠ 0 := e ▸ nmN.succ_ne_zero
    exact ⟨f.cons c, by clear * - l this; /-> ⊢ p.last = false ∧ P.last = false -/ cases p <;> cases P <;> simp_all⟩
  replace h := right_ne_zero_of_mul h
  --> h : toTwo (n + 1) (state M 0) s t ≠ 0
  rw [toTwo, of_apply, state] at h
  --> h : ∑ q, ∑ t_1, ∑ T, ∑ i ∈ range (dim 0 ciN (q - cd t_1)), ∑ j ∈ range (dim (mir 0) ciN (q - cd T)), (if chg (ciN + 1) (word s.1 t.1) = chg (ciN + 1) (word s.2 t.2) then 1 else 0) * singlet q (chg (ciN + 1) (word s.1 t.1)) (low 4 (word s.1 t.1)) (low 4 (word s.2 t.2)) t_1 T * M (centre 0 q t_1 T) i j * leg M 0 ciN (word s.1 t.1 / 4) (q - cd t_1) i * leg M (mir 0) ciN (word s.2 t.2 / 4) (q - cd T) j ≠ 0
  iterate 3 obtain ⟨_, -, h⟩ := exists_ne_zero_of_sum_ne_zero h
  --> w✝² : Q
  --> h✝¹ : ∑ t_1, ∑ T, ∑ i ∈ range (dim 0 ciN (w✝² - cd t_1)), ∑ j ∈ range (dim (mir 0) ciN (w✝² - cd T)), (if chg (ciN + 1) (word s.1 t.1) = chg (ciN + 1) (word s.2 t.2) then 1 else 0) * singlet w✝² (chg (ciN + 1) (word s.1 t.1)) (low 4 (word s.1 t.1)) (low 4 (word s.2 t.2)) t_1 T * M (centre 0 w✝² t_1 T) i j * leg M 0 ciN (word s.1 t.1 / 4) (w✝² - cd t_1) i * leg M (mir 0) ciN (word s.2 t.2 / 4) (w✝² - cd T) j ≠ 0
  --> w✝¹ : L
  --> h✝ : ∑ T, ∑ i ∈ range (dim 0 ciN (w✝² - cd w✝¹)), ∑ j ∈ range (dim (mir 0) ciN (w✝² - cd T)), (if chg (ciN + 1) (word s.1 t.1) = chg (ciN + 1) (word s.2 t.2) then 1 else 0) * singlet w✝² (chg (ciN + 1) (word s.1 t.1)) (low 4 (word s.1 t.1)) (low 4 (word s.2 t.2)) w✝¹ T * M (centre 0 w✝² w✝¹ T) i j * leg M 0 ciN (word s.1 t.1 / 4) (w✝² - cd w✝¹) i * leg M (mir 0) ciN (word s.2 t.2 / 4) (w✝² - cd T) j ≠ 0
  --> w✝ : L
  --> h : ∑ i ∈ range (dim 0 ciN (w✝² - cd w✝¹)), ∑ j ∈ range (dim (mir 0) ciN (w✝² - cd w✝)), … * singlet w✝² (chg (ciN + 1) (word s.1 t.1)) (low 4 (word s.1 t.1)) (low 4 (word s.2 t.2)) w✝¹ w✝ * M (centre 0 w✝² w✝¹ w✝) i j * leg M 0 ciN (word s.1 t.1 / 4) (w✝² - cd w✝¹) i * leg M (mir 0) ciN (word s.2 t.2 / 4) (w✝² - cd w✝) j ≠ 0
  obtain ⟨i, hi, h⟩ := exists_ne_zero_of_sum_ne_zero h
  --> i : ℕ;  hi : i ∈ range (dim 0 ciN (w✝² - cd w✝¹))
  --> h : ∑ j ∈ range (dim (mir 0) ciN (w✝² - cd w✝)), (if chg (ciN + 1) (word s.1 t.1) = chg (ciN + 1) (word s.2 t.2) then 1 else 0) * singlet w✝² (chg (ciN + 1) (word s.1 t.1)) (low 4 (word s.1 t.1)) (low 4 (word s.2 t.2)) w✝¹ w✝ * M (centre 0 w✝² w✝¹ w✝) i j * leg M 0 ciN (word s.1 t.1 / 4) (w✝² - cd w✝¹) i * leg M (mir 0) ciN (word s.2 t.2 / 4) (w✝² - cd w✝) j ≠ 0
  obtain ⟨j, hj, h⟩ := exists_ne_zero_of_sum_ne_zero h
  --> j : ℕ;  hj : j ∈ range (dim (mir 0) ciN (w✝² - cd w✝))
  --> h : (if chg (ciN + 1) (word s.1 t.1) = chg (ciN + 1) (word s.2 t.2) then 1 else 0) * singlet w✝² (chg (ciN + 1) (word s.1 t.1)) (low 4 (word s.1 t.1)) (low 4 (word s.2 t.2)) w✝¹ w✝ * M (centre 0 w✝² w✝¹ w✝) i j * leg M 0 ciN (word s.1 t.1 / 4) (w✝² - cd w✝¹) i * leg M (mir 0) ciN (word s.2 t.2 / 4) (w✝² - cd w✝) j ≠ 0
  simp only [singlet, mul_ne_zero_iff, ← e, ite_ne_right_iff, and_assoc] at h hi hj
  --> h : chg (n + 1) (word s.1 t.1) = chg (n + 1) (word s.2 t.2) ∧ 1 ≠ 0 ∧ inv w✝² (chg (n + 1) (word s.1 t.1)) ≠ 0 ∧ cg w✝² (chg (n + 1) (word s.1 t.1)) (low 4 (word s.1 t.1)) w✝¹ ≠ 0 ∧ cg w✝² (chg (n + 1) (word s.1 t.1)) (low 4 (word s.2 t.2)) w✝ ≠ 0 ∧ M (centre 0 w✝² w✝¹ w✝) i j ≠ 0 ∧ leg M 0 n (word s.1 t.1 / 4) (w✝² - cd w✝¹) i ≠ 0 ∧ leg M (mir 0) n (word s.2 t.2 / 4) (w✝² - cd w✝) j ≠ 0
  --> hi : i ∈ range (dim 0 n (w✝² - cd w✝¹));  hj : j ∈ range (dim (mir 0) n (w✝² - cd w✝))
  obtain ⟨e, -, -, a, b, -, c, d⟩ := h
  --> h : ∑ j ∈ range (dim (mir 0) ciN (w✝² - cd w✝)), (if chg (ciN + 1) (word s.1 t.1) = chg (ciN + 1) (word s.2 t.2) then 1 else 0) * singlet w✝² (chg (ciN + 1) (word s.1 t.1)) (low 4 (word s.1 t.1)) (low 4 (word s.2 t.2)) w✝¹ w✝ * M (centre 0 w✝² w✝¹ w✝) i j * leg M 0 ciN (word s.1 t.1 / 4) (w✝² - cd w✝¹) i * leg M (mir 0) ciN (word s.2 t.2 / 4) (w✝² - cd w✝) j ≠ 0
  --> e : chg (n + 1) (word s.1 t.1) = chg (n + 1) (word s.2 t.2)
  --> a : cg w✝² (chg (n + 1) (word s.1 t.1)) (low 4 (word s.1 t.1)) w✝¹ ≠ 0
  --> b : cg w✝² (chg (n + 1) (word s.1 t.1)) (low 4 (word s.2 t.2)) w✝ ≠ 0
  --> c : leg M 0 n (word s.1 t.1 / 4) (w✝² - cd w✝¹) i ≠ 0
  --> d : leg M (mir 0) n (word s.2 t.2 / 4) (w✝² - cd w✝) j ≠ 0
  obtain ⟨a, c⟩ := k hi c a
  --> a : Fits (n + 1) (word s.1 t.1);  c : s.1.last = false ∧ t.1.last = false
  obtain ⟨b, d⟩ := k hj d (e ▸ b)
  --> b : Fits (n + 1) (word s.2 t.2);  d : s.2.last = false ∧ t.2.last = false
  rw [Fits, e, ← b, count_word, count_word] at a
  --> a : (s.1.pop, t.1.pop) = (s.2.pop, t.2.pop)
  exact ⟨Prod.mk.inj a, c, d⟩

theorem job_value (hM : Mates M) (e : n = ciN) (hj : j < 11) :
    let v i := vector n (ciJob j i / 2) (answer M (n + 1))
    rest (job j 1) * rest (job j 2) * redForm (ciJob j 0) (amp M (job j 1)) (amp M (job j 2)) =
      if ciJob j 0 = 0 then denom * (polar _ (v 1) (v 2) + polar _ (v 2) (v 1)) else 2 * pair (v 1) (v 2) := by
  have : ∀ j < 11, (job j 2).1 % 2 = 0 ∧ (ciJob j 0 = 0 ∧ (job j 1).1 % 2 = 0 ∨
    ciJob j 0 = 1 ∧ ∃ x, job j 1 = mir x ∧ x.1 % 2 = 0 ∧ (mir x).1 / 2 = x / 2) := by decide +kernel
  simp only [show ciJob j 1 = job j 1 ∧ ciJob j 2 = job j 2 from ⟨rfl, rfl⟩]
  --> ⊢ … = if ciJob j 0 = 0 then denom * (((polar (n + 1)) ((vector n (↑(job j 1) / 2)) (answer M (n + 1)))) ((vector n (↑(job j 2) / 2)) (answer M (n + 1))) + ((polar (n + 1)) ((vector n (↑(job j 2) / 2)) (answer M (n + 1)))) ((vector n (↑(job j 1) / 2)) (answer M (n + 1)))) else 2 * pair ((vector n (↑(job j 1) / 2)) (answer M (n + 1))) ((vector n (↑(job j 2) / 2)) (answer M (n + 1)))
  rw [← form_lift]
  --> ⊢ rest (job j 1) * rest (job j 2) * form (ciJob j 0) (lift (amp M (job j 1))) (lift (amp M (job j 2))) = …
  obtain ⟨b, ⟨f, a⟩ | ⟨f, x, h, a, k⟩⟩ := this j hj
  --> b : ↑(job j 2) % 2 = 0;  f : ciJob j 0 = 0;  a : ↑(job j 1) % 2 = 0
  · rw [f, form_zero (congrArg (· + 1) e), ← lift_vector e a, ← lift_vector e b]
    simp only [map_smul, LinearMap.smul_apply, smul_eq_mul, if_true]; ring
  --> b : ↑(job j 2) % 2 = 0;  f : ciJob j 0 = 1;  x : K;  h : job j 1 = mir x;  a : ↑x % 2 = 0
  --> k : ↑(mir x) / 2 = ↑x / 2
  · rw [f, h, k, lift_mir hM, form_one (congrArg (· + 1) e), ← lift_vector e a, ← lift_vector e b, if_neg one_ne_zero]
    --> ⊢ rest (mir x) * rest (job j 2) * (2 * pair (toTwo (n + 1) (lift (amp M x))) (toTwo (n + 1) (lift (amp M (job j 2))))) = 2 * pair (rest x • toTwo (n + 1) (lift (amp M x))) (rest (job j 2) • toTwo (n + 1) (lift (amp M (job j 2))))
    expand [pair, gDot, mirror, of_apply, Matrix.smul_apply, smul_eq_mul, rest, mir_mir]; sums s t = s t; /-> s : Side (n + 1) (n + 1);  hs : s ∈ univ;  t : Side (n + 1) (n + 1);  ht : t ∈ univ  ⊢ (long) -/ ring

omit [Fact Ci.Num.Facts] in
theorem vector_vac (y : Two (n + 1) (n + 1)) : vector n 8 y = y 0 0 • single 0 0 1 ∧ vector n 9 y = (3 * scale y) • single 0 0 1 ∧
    res site y = (3⁻¹ : ℝ) • (vector n 0 y - vector n 1 y + vector n 2 y) := by
  have (u v : Side (n + 1) (n + 1) → ℝ) : SD.sq (vecMulVec u v) y = (v ᵥ* y ⬝ᵥ v) • vecMulVec u u := by
    rw [Gen.both_def, vecMulVec_mul, transpose_vecMulVec, vecMulVec_mul_vecMulVec, vecMulVec_smul]
  simp only [vector, scaleOp, LinearMap.sub_apply, LinearMap.add_apply, LinearMap.smul_apply, this]
  simp [res, scale, vac, sub_vecMul, ← single_eq_single_vecMulVec_single, -smul_single]
  constructor <;> module

theorem certified (h : circuit.Negative) : SD.Certified site (@theNorm (nmN + 2)) nmS nmTau := by
  obtain ⟨M, hM, h⟩ := h
  --> M : ℕ → ℕ → ℕ → ℝ;  hM : ∀ (b r c : ℕ), M (2 * b + 1) r c = M (2 * b) c r
  --> h : ∀ (X : ℕ → ℕ → ℕ → ℝ), (∀ (p : ℕ), circuit.Holds M X p) → ∑ j ∈ range circuit.jobs, circuit.weight j * ∑ m ∈ range (circuit.meets j), ∑ r ∈ range (circuit.size j m 2), ∑ c ∈ range (circuit.size j m 3), X (circuit.meet j m 0) r c * X (circuit.meet j m 1) r c < 0
  have k := @state_ne M (nmN + 1) _ rfl
  --> k : ∀ (s t : Side (nmN + 1 + 1) (nmN + 1 + 1)), answer M (nmN + 1 + 1) s t ≠ 0 → (s.1.pop = s.2.pop ∧ t.1.pop = t.2.pop) ∧ (s.1.last = false ∧ t.1.last = false) ∧ s.2.last = false ∧ t.2.last = false
  refine ⟨answer M _, fun s t e => ?_, fun s t e => (k s t e).1, ?_⟩
  --> s t : Side (nmN + 1 + 1) (nmN + 1 + 1);  e : s.1.last = true ∨ s.2.last = true
  --> ⊢ answer M (nmN + 1 + 1) s t = 0 ∧ answer M (nmN + 1 + 1) t s = 0
  · constructor <;> by_contra l <;> simp only [(k _ _ l).2, Bool.false_eq_true, or_self] at e
  --> ⊢ nmS * (est site (answer M (nmN + 1 + 1)) - nmTau * scale (answer M (nmN + 1 + 1)) ^ 2) + theNorm (res site (answer M (nmN + 1 + 1))) < 0
  replace h := h _ sol_holds
  --> h : ∑ j ∈ range circuit.jobs, circuit.weight j * ∑ m ∈ range (circuit.meets j), ∑ r ∈ range (circuit.size j m 2), ∑ c ∈ range (circuit.size j m 3), sol M (circuit.meet j m 0) r c * sol M (circuit.meet j m 1) r c < 0
  have e (a b c d e : ℝ) : a * b * c * d * e = a * (d * (b * c * e)) := by ring
  have f : ∀ j ∈ range 11, ciJob j 0 < 2 := by decide +kernel
  replace h := (sum_congr rfl fun j hj => (congrArg _ (job_eq hM (f j hj))).trans <| (e ..).trans <|
    congrArg _ <| congrArg _ <| job_value (n := nmN + 1) hM rfl (mem_range.1 hj)).symm.trans_lt h
  clear k
  generalize answer M _ = y at *
  --> y : Two (nmN + 1 + 1) (nmN + 1 + 1)
  --> ⊢ nmS * (est site y - nmTau * scale y ^ 2) + theNorm (res site y) < 0
  have d : 0 ≤ 18 * denom := by unfold denom; /-> ⊢ 0 ≤ 18 * ∏ e ∈ range 2, ∏ i ∈ range (ciN - nmWin e), ↑(nmDen e (nmWin e + 1 + i)) -/ positivity
  have p (a b : ℝ) : pair (single 0 0 a) (single 0 0 b : Two (nmN + 2) (nmN + 2)) = a * b := by
    simp [pair, gDot, mirror, single_apply, ite_and]
  rw [← mul_sum] at h
  refine neg_of_mul_neg_right (Eq.trans_lt ?_ (neg_of_mul_neg_right h (by positivity))) d
  simp [sum_range_succ, ciJob, ← polar_self, vector_vac, p, show ciS = nmS * denom from rfl]
  simp only [show est site y = y 0 0 ^ 2 + (pair (vector _ 4 y) (vector _ 5 y) - pair (vector _ 6 y) (vector _ 6 y) -
    pair (vector _ 3 y) (vector _ 7 y)) / 9 by simp [est, vector, gap, Gen.both_one]]
  ring

end

end SB.Ci

end

section -- Ex.Num


def Ex.Num.Facts : Prop :=
  (∀ «b» : ℕ, «b» < Numerics.«inBlocks» → (((Numerics.«exStored» «b») = (0 : ℕ)) ∨ ((Numerics.«exBlockOk» «b» (Numerics.«exColumn0» «b») (Numerics.«exColumn0» («b» - (1 : ℕ))) (Numerics.«exTall» «b»)) = (1 : ℕ)))) ∧
  (∀ «b» : ℕ, «b» < Numerics.«inBlocks» → … (the rest restates the numerics in Lean)

theorem Ex.Num.facts (h : _root_.Facts) : Ex.Num.Facts :=
  And.intro h.2.2.2.2.2.2.2.2.2.2.2.2.2.2.2.2.2.2.2.2.2.2.2.2.2.2.1 <| And.intro h.2.2.2.2.2.2.2.2.2.2.2.2.2.2.2.2.2.2.2.2.2.2.2.2.2.2.2.1 <| And.intro h.2.2.2.2.2.2.2.2.2.2.2.2.2.2.2.2.2.2.2.2.2.2.2.2.2.2.2.2.1 <| And.intro h.2.2.2.2.2.2.2.2.2.2.2.2.2.2.2.2.2.2.2.2.2.2.2.2.2.2.2.2.2.1 <| And.intro h.2.2.2.2.2.2.2.2.2.2.2.2.2.2.2.2.2.2.2.2.2.2.2.2.2.2.2.2.2.2.1 <| And.intro h.2.2.2.2.2.2.2.2.2.2.2.2.2.2.2.2.2.2.2.2.2.2.2.2.2.2.2.2.2.2.2.1 <| And.intro h.2.2.2.2.2.2.2.2.2.2.2.2.2.2.2.2.2.2.2.2.2.2.2.2.2.2.2.2.2.2.2.2.1 <| And.intro h.2.2.2.2.2.2.2.2.2.2.2.2.2.2.2.2.2.2.2.2.2.2.2.2.2.2.2.2.2.2.2.2.2.1 <| And.intro h.2.2.2.2.2.2.2.2.2.2.2.2.2.2.2.2.2.2.2.2.2.2.2.2.2.2.2.2.2.2.2.2.2.2.1 <| And.intro h.2.2.2.2.2.2.2.2.2.2.2.2.2.2.2.2.2.2.2.2.2.2.2.2.2.2.2.2.2.2.2.2.2.2.2.1 <| And.intro h.2.2.2.2.2.2.2.2.2.2.2.2.2.2.2.2.2.2.2.2.2.2.2.2.2.2.2.2.2.2.2.2.2.2.2.2.2.2.2.2.2.2.2.2.2.1 <| trivial

end

section -- Ex.Code


/-! The code of the tape, without the hints for the compiler, and its meaning modulo `q`. -/

namespace SB.Ex
open Numerics Finset
noncomputable section
variable (q x j : ℕ) (f : ℕ → ℕ) (g : ℕ → ℕ → ℕ)

def once (i : ℕ) : ℕ := if i < exScales then exScale i % q else exCoef q (i - exScales)

def coef (i : ℕ) : ℕ := exMul q (once q (i / 3)) (65536 ^ (i % 3))

def tape : ℕ → ℕ := exValue.tape q x (2 ^ 54 % q) (coef q) (exLine0 j 0)

def shrink (u : ℕ) : ℕ := u % 2 ^ 54 + u / 2 ^ 54 * (2 ^ 54 % q)

def times (v i : ℕ) : ℕ :=
  shrink q (v / 2 ^ 32 * coef q (3 * i + 2) + v / 65536 % 65536 * coef q (3 * i + 2 - 1) + v % 65536 * coef q (3 * i + 2 - 1 - 1))

def four (a u v w z : ℕ) : ℕ :=
  f (a - 1) / 2 ^ 18 * u + f (a - 1 - 1) / 2 ^ 18 * v + (f (a - 1 - 1 - 1) / 2 ^ 18 * w + f (a - 1 - 1 - 1 - 1) / 2 ^ 18 * z)

def dotStep (a s : ℕ) : ℕ := shrink q (if g a a = 0 then 0 else ∑ k ∈ range 7, let w := s - k % 8 - 1
  four (g a) (a - 4 * (k % 8)) (exW w / 2 ^ 48 % 65536) (exW (w - 7) / 2 ^ 32 % 65536) (exW (w - 7 - 7) / 65536 % 65536)
    (exW (w - 7 - 7 - 7) % 65536)) + g a a

def switchStep (a b : ℕ) : ℕ := ∑ k ∈ range 7, let w := b - 4 * (k % 8) - 1
  shrink q <| four (g a) (a - 4 * (k % 8)) (g b w % 65536) (g b (w - 1) % 65536) (g b (w - 1 - 1) % 65536) (g b (w - 1 - 1 - 1) % 65536)

def dotCode (a y : ℕ) : ℕ := ∑ m ∈ range (exPieces y), let z := exPart y m
  times q ((∑ k ∈ range (exLength z), dotStep q g (29 * (a + exFirst z) + 28 + 29 * k) (7 * exAddress z + 28 + 7 * k)) % q) (exShift z)

def switchCode (a b n : ℕ) : ℕ := (∑ k ∈ range n, switchStep q g (29 * a + 28 + 29 * k) (29 * b + 28 + 29 * k)) % q

/-- Where entry `c` of the row that starts at line `a` is. -/
def pos (a c : ℕ) : ℕ := 29 * a + (c + c / 28)

def fetch (t r c : ℕ) : ℕ := let a := pos (exSource t + r * exStride t) c; g a a / 2 ^ 18

def code (n r c : ℕ) : ℕ :=
  if exKind n = 0 then ∑ i ∈ range (exTerms n), let t := exTerm0 n + i; dotCode q g (exSource t + r * exStride t) (exExtra t + c)
  else if exKind n < 3 then ∑ i ∈ range (exTerms n),
    times q (fetch g (exTerm0 n + i) (if exKind n = 1 then r else c) (if exKind n = 1 then c else r)) (exScales + (exTerm0 n + i))
  else if exKind n = 3 then ∑ i ∈ range 3, let t := exTerm0 n + i
    times q (switchCode q g (exSource t + c * exStride t) (exExtra t + r * exStride t) (exStride t)) (16 * i)
  else if c / exF = r then exPower q x (if exKind n = 5 then c % exF else exF - c % exF) else 0

def cell (n r c : ℕ) : ℕ :=
  if exCols n ≤ c then 0 else if exKind n = 4 then fetch g (exTerm0 n) r c / exPow (exExtra (exTerm0 n)) % 65536
  else code q x g n r c % q * 2 ^ 18

def before (p a k : ℕ) : ℕ := if a < p then f k else 0

theorem tape_eq (p) : tape q x j p = let d := exLine (exLine0 j 0 + p / 29); let g := before (tape q x j) p
    if p % 29 < 28 then cell q x g (d / 2 ^ 36) (d / 2 ^ 20 % 65536) (28 * (d % 2 ^ 20) + p % 29)
    else exLineSum q (∑ i ∈ range 7, ∑ k ∈ range 4, g (p - 28 + (i * 4 + k)) (p - 28 + (i * 4 + k)) / 2 ^ 18) := by
  have g (a) : (a < p ∨ a < p / 2 ∨ a < p / 4) ↔ a < p := by omega
  have i (k a b : ℕ) : (if k = 1 then a + a / 28 else b + b / 28) = (if k = 1 then a else b) + (if k = 1 then a else b) / 28 := by
    split <;> rfl
  conv_lhs => rw [tape, exValue.tape]
  simp only [lt_irrefl, false_and, ↓reduceIte, g, i, tape, before, cell, code, fetch, pos, switchCode, dotCode, switchStep, dotStep, four,
    times, shrink, exKind, exCols, exTerms, exTerm0, exSource, exStride, exExtra, exPieces, exPart, exFirst, exLength, exShift, exAddress,
    Nat.reducePow]
  rfl

/-- The table of the space `s` for the columns from `28 * h` on. -/
def strip (s h : ℕ) : ℕ → ℕ := exValue.inner q x (2 ^ 54 % q) (once q) (coef q) (exLine0 j 0) (exLine0 j s) h

def quick (v i : ℕ) : ℕ := let z := once q i
  if z < 32768 then v * z else if v ≤ q ∧ z ≤ q ∧ q - z < 32768 then (q - v) * (q - z) else times q v i

def source (h r c t : ℕ) : ℕ := let a := 28 * exSource t + (28 * r + c)
  if exStride t = 0 then g a a / 2 ^ 18 else tape q x j (29 * (exSource t + r * exStride t + h) + c) / 2 ^ 18

def stripCode (h n r c k : ℕ) : ℕ := let m := exTerms n % 8
  (∑ i ∈ range m, let t := exTerm0 n + i; quick q (source q x j g h r c t) (exScales + k + exExtra t)) + if exTerms n < 8 then 0 else
    ∑ i ∈ range (exTerms n - m), let t := exTerm0 n + m + i; exMul q (source q x j g h r c t) (once q (exScales + k + exExtra t))

def doubled (v : ℕ) : ℕ := v * 2 ^ 18 + v % 2 ^ 14

theorem doubled_div (v) : doubled v / 2 ^ 18 = v := by unfold doubled; /-> ⊢ (v * 2 ^ 18 + v % 2 ^ 14) / 2 ^ 18 = v -/ omega

theorem strip_eq (s h p) : strip q x j s h p = doubled (let d := exLine (exLine0 j s + p / 28)
    if exCols (d / 2 ^ 36) ≤ 28 * h + p % 28 then 0
    else stripCode q x j (before (strip q x j s h) p) h (d / 2 ^ 36) (d / 2 ^ 20 % 65536) (p % 28) (d % 2 ^ 20) % q) := by
  have g (a) : (a < p ∨ a < p / 2 ∨ a < p / 4) ↔ a < p := by omega
  conv_lhs => rw [strip, exValue.inner]
  simp only [lt_irrefl, false_and, ↓reduceIte, g, tape, strip, before, stripCode, source, quick, times, shrink,
    doubled, add_zero, exCols, exTerms, exTerm0, exSource, exStride,
    exExtra, Nat.reducePow]
  rfl

def lineStep (d : ℕ → ℕ) (a w : ℕ) : ℕ := ∑ k ∈ range 7, let a := a - 4 * (k % 8); let w := w - 4 * (k % 8)
  let m a w := f a * d w
  m a w + m (a - 1) (w - 1) + (m (a - 1 - 1) (w - 1 - 1) + m (a - 1 - 1 - 1) (w - 1 - 1 - 1))

def lineCode (h cols a b : ℕ) : ℕ :=
  let d i := let y := if 28 * h + i % 28 < cols then f (28 * b + i % 28) / 2 ^ 18 else 0
    if i / 28 = 0 then y * 2 ^ 18 else (if i / 28 = 1 then y * 2 ^ 14 % q % 2 ^ 18 else y * 2 ^ 14 % q / 2 ^ 18) * 2 ^ 36
  let s := lineStep (f · / 2 ^ 32) (d · / 2 ^ 36) (28 * a + 27)
  ((s 83 % q * 2 ^ 18 + s 55) % q + lineStep (f · % 65536) (d · / 2 ^ 18) (28 * a + 27) 27) % q

variable {q x j f g}

theorem mul_cast (a b) : (exMul q a b : ZMod q) = a * b := by
  conv_rhs => rw [show b = (b / 4294967296 * 65536 + b / 65536 % 65536) * 65536 + b % 65536 by omega]
  --> ⊢ ↑(exMul q a b) = ↑a * ↑((b / 4294967296 * 65536 + b / 65536 % 65536) * 65536 + b % 65536)
  simp only [exMul, ZMod.natCast_mod, Nat.cast_add, Nat.cast_mul]; /-> ⊢ (↑a * ↑(b / 4294967296) * ↑65536 + ↑a * ↑(b / 65536 % 65536)) * ↑65536 + ↑a * ↑(b % 65536) = ↑a * ((↑(b / 4294967296) * ↑65536 + ↑(b / 65536 % 65536)) * ↑65536 + ↑(b % 65536)) -/ ring

theorem power_cast (x n) : (exPower q x n : ZMod q) = x ^ n := by
  fun_induction exPower with
  --> ⊢ ↑1 = ↑x✝ ^ 0
  | case1 => simp
  --> h✝ : ¬n = 0;  ih : ↑(exPower q (exMul q x x) (n / 2)) = ↑(exMul q x x) ^ (n / 2)
  --> ⊢ ↑(exMul q (exPower q (exMul q x x) (n / 2)) (x ^ (n % 2))) = ↑x ^ n
  | case2 x n _ ih => rw [mul_cast, ih, mul_cast, ← sq, ← pow_mul, Nat.cast_pow, ← pow_add, Nat.div_add_mod]

theorem shrink_cast (u) : (shrink q u : ZMod q) = u := by
  rw [shrink, Nat.cast_add, Nat.cast_mul, ZMod.natCast_mod, ← Nat.cast_mul, ← Nat.cast_add, Nat.mod_add_div']

theorem sum_shrink (s) : ((∑ k ∈ s, shrink q (f k) : ℕ) : ZMod q) = ↑(∑ k ∈ s, f k) := by simp only [Nat.cast_sum, shrink_cast]

theorem lineStep_eq (w) {d a} : lineStep f d (a + 27) (w + 27) = ∑ i ∈ range 28, f (a + i) * d (w + i) := by
  simp only [lineStep, sum_range_succ, sum_range_zero, Nat.reduceMod, Nat.reduceMul]
  simp -dsimp -implicitDefEqProofs only [Nat.reduceSubDiff, Nat.sub_zero, Nat.add_sub_cancel, add_zero]
  ring1

theorem lineCode_cast (hf : ∀ p, ∃ v, f p = doubled v) (h cols a b) : (lineCode q f h cols a b : ZMod q) =
    ∑ c ∈ range 28 with 28 * h + c < cols, ((f (28 * a + c) / 2 ^ 18 : ℕ) : ZMod q) * ↑(f (28 * b + c) / 2 ^ 18 : ℕ) := by
  simp only [lineCode, ZMod.natCast_mod, Nat.cast_add, Nat.cast_mul]
  rw [lineStep_eq (28 * 2), lineStep_eq (28 * 1), lineStep_eq (28 * 0), sum_filter]
  simp only [Nat.cast_mul, Nat.cast_sum, sum_mul, ← sum_add_distrib]
  refine sum_congr rfl fun c hc => ?_
  --> c : ℕ;  hc : c ∈ range 28  ⊢ (long)
  have e (a) : (28 * a + c) / 28 = a ∧ (28 * a + c) % 28 = c := by rw [mem_range] at hc; /-> hc : c < 28 -/ omega
  simp +decide only [↓e, ↓reduceIte, Nat.mul_div_cancel _ (Nat.two_pow_pos _)]
  --> ⊢ ↑(f (28 * a + c) / 2 ^ 32) * ↑((if 28 * h + c < cols then f (28 * b + c) / 2 ^ 18 else 0) * 2 ^ 14 % q / 2 ^ 18) * ↑(2 ^ 18) + ↑(f (28 * a + c) / 2 ^ 32) * ↑((if 28 * h + c < cols then f (28 * b + c) / 2 ^ 18 else 0) * 2 ^ 14 % q % 2 ^ 18) + ↑(f (28 * a + c) % 65536) * ↑(if 28 * h + c < cols then f (28 * b + c) / 2 ^ 18 else 0) = if 28 * h + c < cols then … else 0
  have u (p) : f p / 2 ^ 18 = f p / 2 ^ 32 * 2 ^ 14 + f p % 65536 := (hf p).elim fun v e => by
    --> p v : ℕ;  e : f p = doubled v  ⊢ f p / 2 ^ 18 = f p / 2 ^ 32 * 2 ^ 14 + f p % 65536
    rw [doubled] at e; rw [show f p / 2 ^ 32 = v / 2 ^ 14 by omega, show f p % 65536 = v % 2 ^ 14 by omega]; /-> e : f p = v * 2 ^ 18 + v % 2 ^ 14  ⊢ f p / 2 ^ 18 = v / 2 ^ 14 * 2 ^ 14 + v % 2 ^ 14 -/ omega
  generalize f (28 * b + c) / _ = v
  --> v : ℕ
  --> ⊢ ↑(f (28 * a + c) / 2 ^ 32) * ↑((if 28 * h + c < cols then v else 0) * 2 ^ 14 % q / 2 ^ 18) * ↑(2 ^ 18) + ↑(f (28 * a + c) / 2 ^ 32) * ↑((if 28 * h + c < cols then v else 0) * 2 ^ 14 % q % 2 ^ 18) + ↑(f (28 * a + c) % 65536) * ↑(if 28 * h + c < cols then v else 0) = if 28 * h + c < cols then ↑(f (28 * a + c) / 2 ^ 18) * ↑v else 0
  split <;> [skip; simp]
  --> h✝ : 28 * h + c < cols
  --> ⊢ ↑(f (28 * a + c) / 2 ^ 32) * ↑(v * 2 ^ 14 % q / 2 ^ 18) * ↑(2 ^ 18) + ↑(f (28 * a + c) / 2 ^ 32) * ↑(v * 2 ^ 14 % q % 2 ^ 18) + ↑(f (28 * a + c) % 65536) * ↑v = ↑(f (28 * a + c) / 2 ^ 18) * ↑v
  have e := congrArg (Nat.cast (R := ZMod q)) (Nat.div_add_mod (v * 2 ^ 14 % q) (2 ^ 18))
  --> e : ↑(2 ^ 18 * (v * 2 ^ 14 % q / 2 ^ 18) + v * 2 ^ 14 % q % 2 ^ 18) = ↑(v * 2 ^ 14 % q)
  rw [u]
  --> ⊢ … = ↑(f (28 * a + c) / 2 ^ 32 * 2 ^ 14 + f (28 * a + c) % 65536) * ↑v
  simp only [ZMod.natCast_mod, Nat.cast_add, Nat.cast_mul] at e ⊢
  --> e : ↑(2 ^ 18) * ↑(v * 2 ^ 14 % q / 2 ^ 18) + ↑(v * 2 ^ 14 % q % 2 ^ 18) = ↑v * ↑(2 ^ 14)
  --> ⊢ … = (↑(f (28 * a + c) / 2 ^ 32) * ↑(2 ^ 14) + ↑(f (28 * a + c) % 65536)) * ↑v
  linear_combination ((f (28 * a + c) / 2 ^ 32 : ℕ) : ZMod q) * e

theorem times_cast (v i) : (times q v i : ZMod q) = v * ↑(if i < exScales then exScale i % q else exCoef q (i - exScales)) := by
  rw [← once]
  --> ⊢ ↑(times q v i) = ↑v * ↑(once q i)
  conv_rhs => rw [show v = (v / 2 ^ 32 * 65536 + v / 65536 % 65536) * 65536 + v % 65536 by omega]
  --> ⊢ ↑(times q v i) = ↑((v / 2 ^ 32 * 65536 + v / 65536 % 65536) * 65536 + v % 65536) * ↑(once q i)
  rw [times, shrink_cast, show 3 * i + 2 - 1 - 1 = 3 * i + 0 from rfl, show 3 * i + 2 - 1 = 3 * i + 1 from rfl]
  --> ⊢ ↑(v / 2 ^ 32 * coef q (3 * i + 2) + v / 65536 % 65536 * coef q (3 * i + 1) + v % 65536 * coef q (3 * i + 0)) = …
  simp only [coef, Nat.cast_add, Nat.cast_mul, mul_cast, ↓Nat.mul_add_div three_pos, ↓Nat.mul_add_mod]
  --> ⊢ ↑(v / 2 ^ 32) * (↑(once q (i + 2 / 3)) * ↑(65536 ^ (2 % 3))) + ↑(v / 65536 % 65536) * (↑(once q (i + 1 / 3)) * ↑(65536 ^ (1 % 3))) + ↑(v % 65536) * (↑(once q (i + 0 / 3)) * ↑(65536 ^ (0 % 3))) = ((↑(v / 2 ^ 32) * ↑65536 + ↑(v / 65536 % 65536)) * ↑65536 + ↑(v % 65536)) * ↑(once q i)
  simp only [Nat.reduceDiv, Nat.reduceMod, add_zero, Nat.cast_pow]; /-> ⊢ ↑(v / 2 ^ 32) * (↑(once q i) * ↑65536 ^ 2) + ↑(v / 65536 % 65536) * (↑(once q i) * ↑65536 ^ 1) + ↑(v % 65536) * (↑(once q i) * ↑65536 ^ 0) = … -/ ring

theorem quick_cast (v i) : (quick q v i : ZMod q) = times q v i := by
  have e := once.eq_1 q i ▸ times_cast v i
  --> e : ↑(times q v i) = ↑v * ↑(once q i)
  rw [quick]; /-> ⊢ ↑(if once q i < 32768 then v * once q i else if v ≤ q ∧ once q i ≤ q ∧ q - once q i < 32768 then (q - v) * (q - once q i) else times q v i) = ↑(times q v i) -/ split_ifs with _ h <;> [simp [e]; simp [e, h.1, h.2.1]; rfl]

theorem sum_chunks {M} [AddCommMonoid M] (F : ℕ → M) (w n) :
    ∑ c ∈ range (w * n), F c = ∑ k ∈ range n, ∑ i ∈ range w, F (w * k + i) := by
  induction n with
  | zero => rfl
  | succ n ih => rw [mul_add_one, sum_range_add, ih, sum_range_succ]

theorem pos_chunk (a k) {i} (h : i ∈ range 28) : pos a (28 * k + i) = 29 * (a + k) + i := by
  rw [mem_range] at h; unfold pos; /-> h : i < 28  ⊢ 29 * a + (28 * k + i + (28 * k + i) / 28) = 29 * (a + k) + i -/ omega

theorem switchStep_cast (a b) : (switchStep q g (a + 28) (b + 28) : ZMod q) =
    ↑(∑ i ∈ range 28, g (a + 28) (a + i) / 2 ^ 18 * (g (b + 28) (b + i) % 65536) : ℕ) := by
  rw [switchStep, sum_shrink]; refine congrArg _ ?_
  --> ⊢ ∑ k ∈ range 7, four (g (a + 28)) (a + 28 - 4 * (k % 8)) (g (b + 28) (b + 28 - 4 * (k % 8) - 1) % 65536) (g (b + 28) (b + 28 - 4 * (k % 8) - 1 - 1) % 65536) (g (b + 28) (b + 28 - 4 * (k % 8) - 1 - 1 - 1) % 65536) (g (b + 28) (b + 28 - 4 * (k % 8) - 1 - 1 - 1 - 1) % 65536) = ∑ i ∈ range 28, …
  simp only [sum_range_succ, sum_range_zero, Nat.reduceMod, Nat.reduceMul]
  simp -dsimp -implicitDefEqProofs only [four, Nat.reduceSubDiff, Nat.sub_zero, Nat.add_sub_cancel, add_zero]
  ring1

theorem raw_eq (s i) : exRaw s i = exW (7 * (s + i % 4) + i / 4) / 2 ^ (16 * (i % 4)) % 65536 := by
  simp only [exRaw, lt_irrefl, false_and, ↓reduceIte]; /-> ⊢ exW (7 * (s + i % 4) + i / 4) / exPow (16 * (i % 4)) % 65536 = … -/ rfl

variable [NeZero q]

theorem minus_cast (a b) : (exMinus q a b : ZMod q) = a - b := by
  simp [exMinus, Nat.cast_sub (b.mod_lt q.pos_of_neZero).le, sub_eq_add_neg]

def factor (t : ℕ) : ℤ := ∏ i ∈ range 3, ((exFactor t i : ℤ) - 2 ^ 62)

theorem coef_cast (t) : (exCoef q t : ZMod q) = factor t := by
  norm_num [exCoef, exSigned, mul_cast, minus_cast, factor, prod_range_succ]

theorem times_factor (v a b) : (times q v (exScales + a + b) : ZMod q) = v * factor (a + b) := by
  rw [times_cast, if_neg (by omega), add_assoc, Nat.add_sub_cancel_left, coef_cast]

theorem stripCode_cast (h n r c k) : (stripCode q x j g h n r c k : ZMod q) =
    ∑ i ∈ range (exTerms n), (source q x j g h r c (exTerm0 n + i) : ZMod q) * factor (k + exExtra (exTerm0 n + i)) := by
  rw [stripCode]; generalize exTerms n = m, exTerm0 n = t
  --> m t : ℕ
  --> ⊢ ↑((∑ i ∈ range (m % 8), have t := t + i; quick q (source q x j g h r c t) (exScales + k + exExtra t)) + if m < 8 then 0 else ∑ i ∈ range (m - m % 8), have t := t + m % 8 + i; exMul q (source q x j g h r c t) (once q (exScales + k + exExtra t))) = ∑ i ∈ range m, ↑(source q x j g h r c (t + i)) * ↑(factor (k + exExtra (t + i)))
  rw [ite_eq_right_iff.2 fun h => by rw [Nat.mod_eq_of_lt h, Nat.sub_self, sum_range_zero]]
  --> ⊢ ↑((∑ i ∈ range (m % 8), have t := t + i; quick q (source q x j g h r c t) (exScales + k + exExtra t)) + ∑ i ∈ range (m - m % 8), have t := t + m % 8 + i; exMul q (source q x j g h r c t) (once q (exScales + k + exExtra t))) = ∑ i ∈ range m, ↑(source q x j g h r c (t + i)) * ↑(factor (k + exExtra (t + i)))
  conv_rhs => rw [← Nat.add_sub_cancel' (m.mod_le 8), sum_range_add]
  --> ⊢ … = ∑ x_1 ∈ range (m % 8), ↑(source q x j g h r c (t + x_1)) * ↑(factor (k + exExtra (t + x_1))) + ∑ x_1 ∈ range (m - m % 8), ↑(source q x j g h r c (t + (m % 8 + x_1))) * ↑(factor (k + exExtra (t + (m % 8 + x_1))))
  simp only [← times_factor]
  simp only [Nat.cast_add, Nat.cast_sum, quick_cast, mul_cast, times_cast, once, add_assoc t]

theorem lineSum_cast (s) : (exLineSum q s : ZMod q) = -(8192 * s) := by
  rw [exLineSum]; /-> ⊢ ↑(if s = 0 then 0 else q - 8192 * s % q) = -(8192 * ↑s) -/ split <;> simp [*, Nat.cast_sub (Nat.mod_lt _ q.pos_of_neZero).le]

theorem lineSum_zero (s) : exLineSum q s = 0 ↔ s = 0 := (Nat.sub_pos_of_lt (Nat.mod_lt _ q.pos_of_neZero)).ne.ite_eq_left_iff

omit [NeZero q] in
theorem tape_sum (a) : tape q x j (29 * a + 28) = exLineSum q (∑ i ∈ range 28, tape q x j (29 * a + i) / 2 ^ 18) := by
  rw [tape_eq]; dsimp only
  rw [if_neg (by omega), sum_chunks _ 4 7]
  --> ⊢ exLineSum q (∑ i ∈ range 7, ∑ k ∈ range 4, before (tape q x j) (29 * a + 28) (29 * a + 28 - 28 + (i * 4 + k)) (29 * a + 28 - 28 + (i * 4 + k)) / 2 ^ 18) = exLineSum q (∑ k ∈ range 7, ∑ i ∈ range 4, tape q x j (29 * a + (4 * k + i)) / 2 ^ 18)
  refine congrArg _ (sum_congr rfl fun i hi => sum_congr rfl fun k hk => ?_)
  --> i : ℕ;  hi : i ∈ range 7;  k : ℕ;  hk : k ∈ range 4  ⊢ … = tape q x j (29 * a + (4 * i + k)) / 2 ^ 18
  rw [mem_range] at hi hk
  --> hi : i < 7;  hk : k < 4
  rw [before, if_pos (by omega), Nat.add_sub_cancel, mul_comm i]

theorem dotStep_cast {a} (s) (h : g (29 * a + 28) = tape q x j) : (dotStep q g (29 * a + 28) (7 * s + 28) : ZMod q) =
    ∑ i ∈ range 28, ↑(tape q x j (29 * a + i) / 2 ^ 18 : ℕ) * ((exRaw s i : ZMod q) - 8192) := by
  rw [dotStep, Nat.cast_add, shrink_cast, h, tape_sum]; split_ifs with z
  --> z : exLineSum q (∑ i ∈ range 28, tape q x j (29 * a + i) / 2 ^ 18) = 0
  --> ⊢ ↑0 + ↑(exLineSum q (∑ i ∈ range 28, tape q x j (29 * a + i) / 2 ^ 18)) = …
  · rw [z, Nat.cast_zero, add_zero]
    --> ⊢ 0 = ∑ i ∈ range 28, ↑(tape q x j (29 * a + i) / 2 ^ 18) * (↑(exRaw s i) - 8192)
    rw [lineSum_zero, sum_eq_zero_iff] at z
    --> z : ∀ i ∈ range 28, tape q x j (29 * a + i) / 2 ^ 18 = 0
    rw [sum_eq_zero fun i hi => by rw [z i hi, Nat.cast_zero, zero_mul]]
  --> z : ¬exLineSum q (∑ i ∈ range 28, tape q x j (29 * a + i) / 2 ^ 18) = 0
  --> ⊢ ↑(∑ k ∈ range 7, have w := 7 * s + 28 - k % 8 - 1; four (tape q x j) (29 * a + 28 - 4 * (k % 8)) (exW w / 2 ^ 48 % 65536) (exW (w - 7) / 2 ^ 32 % 65536) (exW (w - 7 - 7) / 65536 % 65536) (exW (w - 7 - 7 - 7) % 65536)) + ↑(exLineSum q (∑ i ∈ range 28, tape q x j (29 * a + i) / 2 ^ 18)) = …
  simp only [mul_sub, sum_sub_distrib, ← sum_mul, ← Nat.cast_mul]
  --> ⊢ ↑(∑ x_1 ∈ range 7, four (tape q x j) (29 * a + 28 - 4 * (x_1 % 8)) (exW (7 * s + 28 - x_1 % 8 - 1) / 2 ^ 48 % 65536) (exW (7 * s + 28 - x_1 % 8 - 1 - 7) / 2 ^ 32 % 65536) (exW (7 * s + 28 - x_1 % 8 - 1 - 7 - 7) / 65536 % 65536) (exW (7 * s + 28 - x_1 % 8 - 1 - 7 - 7 - 7) % 65536)) + … = ∑ x_1 ∈ range 28, ↑(tape q x j (29 * a + x_1) / 2 ^ 18 * exRaw s x_1) - (∑ i ∈ range 28, ↑(tape q x j (29 * a + i) / 2 ^ 18)) * 8192
  rw [lineSum_cast, Nat.cast_sum (range 28), ← sub_eq_add_neg, mul_comm 8192, sub_left_inj, ← Nat.cast_sum]
  --> ⊢ … = ↑(∑ x_1 ∈ range 28, tape q x j (29 * a + x_1) / 2 ^ 18 * exRaw s x_1)
  refine congrArg _ ?_
  --> ⊢ ∑ x_1 ∈ range 7, … = ∑ x_1 ∈ range 28, …
  generalize 29 * a = a, tape q x j = f
  --> h : g (29 * a✝ + 28) = tape q x j
  --> z : ¬exLineSum q (∑ i ∈ range 28, tape q x j (29 * a✝ + i) / 2 ^ 18) = 0;  f : ℕ → ℕ
  --> ⊢ ∑ x ∈ range 7, four f (a + 28 - 4 * (x % 8)) (exW (7 * s + 28 - x % 8 - 1) / 2 ^ 48 % 65536) (exW (7 * s + 28 - x % 8 - 1 - 7) / 2 ^ 32 % 65536) (exW (7 * s + 28 - x % 8 - 1 - 7 - 7) / 65536 % 65536) (exW (7 * s + 28 - x % 8 - 1 - 7 - 7 - 7) % 65536) = ∑ x ∈ range 28, f (a + x) / 2 ^ 18 * exRaw s x
  simp only [sum_range_succ, sum_range_zero, Nat.reduceMod, Nat.reduceMul]
  simp -dsimp -implicitDefEqProofs only [four, raw_eq, mul_add, Nat.add_assoc (7 * s), Nat.reduceMod, Nat.reduceMul, Nat.reduceDiv,
    Nat.reduceAdd, Nat.reducePow, Nat.reduceSubDiff, Nat.sub_zero, Nat.add_sub_cancel, Nat.div_one, add_zero]
  ring1

end
end SB.Ex

end

section -- Ex.Tensor


/-! The blocks. -/

namespace SB.Ex
open Numerics Finset
noncomputable section

theorem ok {P : Prop} {_ : Decidable P} (h : (if P then 1 else 0) = 1) : P := by simpa using h

theorem lt_log (x) : x < 2 ^ exLog x := by fun_induction exLog <;> [skip; rw [pow_add]] <;> omega

def Stored (b : ℕ) : Prop := b < inBlocks ∧ exStored b ≠ 0

theorem digit_eq (z k) : digit z k = exDigit z k - 8192 := by
  simp only [digit, exDigit, exFirst, exLength, exAddress]; /-> ⊢ (if z % 256 ≤ k / 28 ∧ k / 28 < z % 256 + z / 256 % 256 then ↑(exRaw (z / 4294967296 + (k / 28 - z % 256)) (k % 28)) - 8192 else 0) = ↑(if z % 256 ≤ k / 28 ∧ k / 28 < z % 256 + z / 256 % 256 then exRaw (z / 4294967296 + (k / 28 - z % 256)) (k % 28) else 8192) - 8192 -/ split_ifs <;> omega

theorem entry_eq (y k) : entry y k = exPlus y k - 8192 * exMass y := by
  simp only [entry, digit_eq, exPlus, exMass, lt_irrefl, false_and, ↓reduceIte, exPieces, exPart, exShift, Nat.cast_sum, Nat.cast_mul,
    mul_sum, ← sum_sub_distrib]
  --> ⊢ ∑ m ∈ range (fM y % 8), (↑(exDigit (iS (fM y / 8 + m)) k) - 8192) * ↑(exScale (iS (fM y / 8 + m) / 65536 % 65536)) = ∑ x ∈ range (fM y % 8), (↑(exScale (iS (fM y / 8 + x) / 65536 % 65536)) * ↑(exDigit (iS (fM y / 8 + x)) k) - 8192 * ↑(exScale (iS (fM y / 8 + x) / 65536 % 65536)))
  exact sum_congr rfl fun _ _ => by ring

theorem entry_le (y k) : |entry y k| ≤ exMass y * 2 ^ 16 := by
  have r (s i) : exRaw s i < 65536 := Nat.mod_lt _ (by omega)
  have d (z) : |digit z k| ≤ 2 ^ 16 := by
    have := r (exAddress z + (k / 28 - exFirst z)) (k % 28)
    --> this : exRaw (exAddress z + (k / 28 - exFirst z)) (k % 28) < 65536
    rw [digit, abs_le]; /-> ⊢ (-2 ^ 16 ≤ if exFirst z ≤ k / 28 ∧ k / 28 < exFirst z + exLength z then ↑(exRaw (exAddress z + (k / 28 - exFirst z)) (k % 28)) - 8192 else 0) ∧ (if exFirst z ≤ k / 28 ∧ k / 28 < exFirst z + exLength z then ↑(exRaw (exAddress z + (k / 28 - exFirst z)) (k % 28)) - 8192 else 0) ≤ 2 ^ 16 -/ split <;> omega
  grw [entry, abs_sum_le_sum_abs, exMass, Nat.cast_sum, sum_mul]
  --> ⊢ ∑ i ∈ range (exPieces y), |digit (exPart y i) k * ↑(exScale (exShift (exPart y i)))| ≤ ∑ i ∈ range (exPieces y), ↑(exScale (exShift (exPart y i))) * 2 ^ 16
  exact sum_le_sum fun _ _ => by grw [abs_mul, d, Nat.abs_cast, mul_comm]

theorem mate_mate (b) : exMate (exMate b) = b := by unfold exMate; omega

theorem wide_mate (b) : exWide (exMate b) = exTall b := by rw [exWide, mate_mate]

theorem block_mate (b k c) : block (exMate b) k c = block b c k := by
  rw [block, block, wide_mate, ← exWide]
  --> ⊢ (if k < exWide b ∧ c < exTall b then if exMate b % 2 = 0 then entry (exColumn0 (exMate b) + c) k else entry (exColumn0 (exMate b - 1) + k) c else 0) = if c < exTall b ∧ k < exWide b then if b % 2 = 0 then entry (exColumn0 b + k) c else entry (exColumn0 (b - 1) + c) k else 0
  refine if_congr and_comm ?_ rfl
  --> ⊢ (if exMate b % 2 = 0 then entry (exColumn0 (exMate b) + c) k else …) = …
  have := exMate.eq_1 b
  --> this : exMate b = b + 1 - 2 * (b % 2)
  split <;> split <;> [omega; rw [show exMate b = b - 1 by omega]; rw [show exMate b - 1 = b by omega]; omega]

variable (h : Ex.Num.Facts) {b k c : ℕ} (hb : Stored b)
include h hb

theorem column_ok (hc : c < exWide b) : exColumnOk (exColumn0 b + c) (exColumn0 (b - 1)) c (exTall b) (b % 2) = 1 :=
  ok ((h.1 b hb.1).resolve_left hb.2) c hc

theorem block_eq (hk : k < exTall b) (hc : c < exWide b) : block b k c = entry (exColumn0 b + c) k := by
  rw [block, if_pos ⟨hk, hc⟩, ite_eq_left_iff, Nat.mod_two_not_eq_zero]
  --> ⊢ b % 2 = 1 → entry (exColumn0 (b - 1) + k) c = entry (exColumn0 b + c) k
  intro e
  --> e : b % 2 = 1
  have := (ok (column_ok h hb hc)).2 k (by rwa [e, one_mul])
  --> this : exSame (exColumn0 b + c) k (exColumn0 (b - 1) + k) c = 1
  simp only [exSame, lt_irrefl, false_and, ↓reduceIte] at this
  --> this : (if exPlus (exColumn0 b + c) k + 8192 * exMass (exColumn0 (b - 1) + k) = exPlus (exColumn0 (b - 1) + k) c + 8192 * exMass (exColumn0 b + c) then 1 else 0) = 1
  have := ok this
  --> this : exPlus (exColumn0 b + c) k + 8192 * exMass (exColumn0 (b - 1) + k) = exPlus (exColumn0 (b - 1) + k) c + 8192 * exMass (exColumn0 b + c)
  rw [entry_eq, entry_eq]; /-> ⊢ ↑(exPlus (exColumn0 (b - 1) + k) c) - 8192 * ↑(exMass (exColumn0 (b - 1) + k)) = ↑(exPlus (exColumn0 b + c) k) - 8192 * ↑(exMass (exColumn0 b + c)) -/ omega

theorem block_le (k c) : |block b k c| ≤ 2 ^ (exBig (b / 2) + 16) := by
  by_cases e : k < exTall b ∧ c < exWide b
  --> e : k < exTall b ∧ c < exWide b
  · grw [block_eq h hb e.1 e.2, entry_le, (lt_log (exMass _)).le, (h.2.1 b hb.1).resolve_left hb.2 c e.2, pow_add, Nat.cast_pow, Nat.cast_ofNat]
    --> ⊢ 1 ≤ 2
    omega
  --> e : ¬(k < exTall b ∧ c < exWide b)
  · rw [block, if_neg e, abs_zero]; /-> ⊢ 0 ≤ 2 ^ (exBig (b / 2) + 16) -/ positivity

end
end SB.Ex

end

section -- Ex.Cell



/-! What each kind of node computes. -/

namespace SB.Ex
open Numerics Finset
noncomputable section
variable (q x j : ℕ)

def word (a cols r c : ℕ) : ℕ := tape q x j (pos (a + r * exWidth cols) c)

def mat (a cols r c : ℕ) : ZMod q := ↑(word q x j a cols r c / 2 ^ 18 : ℕ)

def held (s a cols r c : ℕ) : ZMod q :=
  if s = 0 then mat q x j a cols r c else ↑(strip q x j s (c / 28) (28 * (a + r) + c % 28) / 2 ^ 18 : ℕ)

def val (n r c : ℕ) : ZMod q := held q x j (exSpace n) (exBase n) (exCols n) r c

def Sees (n : ℕ) (g : ℕ → ℕ → ℕ) : Prop := ∀ a < 29 * exBase n, g a = tape q x j

variable {q x j} {g : ℕ → ℕ → ℕ} {n t s a b d r c rows cols : ℕ}

theorem held_add : held q x j s a cols (d + r) c = held q x j s (a + d * exPitch s cols) cols r c := by
  unfold held exPitch; /-> ⊢ (if s = 0 then mat q x j a cols (d + r) c else ↑(strip q x j s (c / 28) (28 * (a + (d + r)) + c % 28) / 2 ^ 18)) = if s = 0 then mat q x j (a + d * if s = 0 then exWidth cols else 1) cols r c else ↑(strip q x j s (c / 28) (28 * ((a + d * if s = 0 then exWidth cols else 1) + r) + c % 28) / 2 ^ 18) -/ split <;> simp only [mat, word, add_mul, add_assoc, mul_one]

theorem outer (h : Ex.Num.Facts) (hn : n < exNodes) (hk : exKind n ≠ 1 ∧ exKind n ≠ 7) : exSpace n = 0 :=
  by_contra fun e => hk.1 ((if_neg e).mp (ok ((h.2.2.2.2.1 n hn).resolve_left hk.2))).1

theorem val_outer (hs : exSpace n = 0) : val q x j n r c = mat q x j (exBase n) (exCols n) r c := if_pos hs

theorem reads (e : exReads n t 0 a rows cols = 1) (hs : exSpace n = 0) (hk : exKind n ≠ 7) (hr : r < rows) :
    exSource t = a ∧ exStride t = exWidth cols ∧ a + r * exWidth cols + exWidth cols ≤ exBase n := by
  obtain ⟨u, v, w⟩ := ok e
  --> u : exSource t = a;  v : if 0 = 0 then exStride t = exWidth cols else exStride t = 0 ∧ 0 = exSpace n
  --> w : if exKind n = 7 then 0 = exSpace n ∧ a = exBase n ∧ cols = exCols n else 0 ≠ exSpace n ∨ a + rows * exPitch 0 cols ≤ exBase n
  grw [if_neg hk, ← Nat.succ_le_of_lt hr, Nat.succ_mul, exPitch, if_pos rfl] at w
  --> w : 0 ≠ exSpace n ∨ a + (r * exWidth cols + exWidth cols) ≤ exBase n
  exact ⟨u, v, by omega⟩

theorem fetch_eq (hg : Sees q x j n g) (e : exReads n t 0 a rows cols = 1) (hs : exSpace n = 0) (hk : exKind n ≠ 7) (hr : r < rows) (hc : c < cols) :
    fetch g t r c = word q x j a cols r c / 2 ^ 18 := by
  obtain ⟨u, v, w⟩ := reads e hs hk hr
  --> u : exSource t = a;  v : exStride t = exWidth cols
  --> w : a + r * exWidth cols + exWidth cols ≤ exBase n
  rw [fetch, u, v, hg, word]
  --> ⊢ pos (a + r * exWidth cols) c < 29 * exBase n
  have := exWidth.eq_1 cols; unfold pos; /-> this : exWidth cols = (cols + 27) / 28  ⊢ 29 * (a + r * exWidth cols) + (c + c / 28) < 29 * exBase n -/ omega

theorem switchCode_cast (hg : Sees q x j n g) (ha : a + d ≤ exBase n) (hb : b + d ≤ exBase n) : (switchCode q g a b d : ZMod q) =
    ↑(∑ k ∈ range (28 * d), tape q x j (pos a k) / 2 ^ 18 * (tape q x j (pos b k) % 65536) : ℕ) := by
  rw [switchCode, ZMod.natCast_mod, sum_chunks, Nat.cast_sum, Nat.cast_sum]
  --> ⊢ ∑ x ∈ range d, ↑(switchStep q g (29 * a + 28 + 29 * x) (29 * b + 28 + 29 * x)) = ∑ x_1 ∈ range d, ↑(∑ i ∈ range 28, tape q x j (pos a (28 * x_1 + i)) / 2 ^ 18 * (tape q x j (pos b (28 * x_1 + i)) % 65536))
  refine sum_congr rfl fun k hk => ?_
  --> k : ℕ;  hk : k ∈ range d
  --> ⊢ ↑(switchStep q g (29 * a + 28 + 29 * k) (29 * b + 28 + 29 * k)) = ↑(∑ i ∈ range 28, tape q x j (pos a (28 * k + i)) / 2 ^ 18 * (tape q x j (pos b (28 * k + i)) % 65536))
  have e (a) : 29 * a + 28 + 29 * k = 29 * (a + k) + 28 := by omega
  rw [mem_range] at hk
  --> hk : k < d
  rw [e, e, switchStep_cast, hg _ (by omega), hg _ (by omega)]
  --> ⊢ ↑(∑ i ∈ range 28, tape q x j (29 * (a + k) + i) / 2 ^ 18 * (tape q x j (29 * (b + k) + i) % 65536)) = …
  exact congrArg _ (sum_congr rfl fun i hi => by rw [pos_chunk _ _ hi, pos_chunk _ _ hi])

theorem word_eq (h : Ex.Num.Facts) (hn : n < exNodes) (hj : exJob n = j) (hs : exSpace n = 0) (hk : exKind n ≠ 7) (hr : r < exRows n) (hc : c < 28 * exWidth (exCols n)) :
    ∃ g, Sees q x j n g ∧ word q x j (exBase n) (exCols n) r c = cell q x g n r c := by
  have l := ok (ok ((if_pos hs).mp (ok ((h.2.2.2.2.1 n hn).resolve_left hk))) r hr (c / 28) (by omega))
  --> l : exLine (exLine0 (exJob n) (exSpace n) + exBase n + r * exWidth (exCols n) + c / 28) / 68719476736 = n ∧ exLine (exLine0 (exJob n) (exSpace n) + exBase n + r * exWidth (exCols n) + c / 28) / 1048576 % 65536 = r ∧ exLine (exLine0 (exJob n) (exSpace n) + exBase n + r * exWidth (exCols n) + c / 28) % 1048576 = c / 28
  rw [word]
  --> ⊢ ∃ g, Sees q x j n g ∧ tape q x j (pos (exBase n + r * exWidth (exCols n)) c) = cell q x g n r c
  generalize e : pos _ c = p
  --> p : ℕ;  e : pos (exBase n + r * exWidth (exCols n)) c = p
  --> ⊢ ∃ g, Sees q x j n g ∧ tape q x j p = cell q x g n r c
  rw [pos] at e
  --> e : 29 * (exBase n + r * exWidth (exCols n)) + (c + c / 28) = p
  rw [hj, hs, show _ + c / 28 = exLine0 j 0 + p / 29 by omega] at l
  --> l : exLine (exLine0 j 0 + p / 29) / 68719476736 = n ∧ exLine (exLine0 j 0 + p / 29) / 1048576 % 65536 = r ∧ exLine (exLine0 j 0 + p / 29) % 1048576 = c / 28
  refine ⟨before (tape q x j) p, fun a ha => funext fun k => if_pos (by omega), ?_⟩
  --> ⊢ tape q x j p = cell q x (before (tape q x j) p) n r c
  rw [tape_eq]; dsimp only
  --> ⊢ (if p % 29 < 28 then cell q x (before (tape q x j) p) (exLine (exLine0 j 0 + p / 29) / 2 ^ 36) (exLine (exLine0 j 0 + p / 29) / 2 ^ 20 % 65536) (28 * (exLine (exLine0 j 0 + p / 29) % 2 ^ 20) + p % 29) else exLineSum q (∑ i ∈ range 7, ∑ k ∈ range 4, before (tape q x j) p (p - 28 + (i * 4 + k)) (p - 28 + (i * 4 + k)) / 2 ^ 18)) = …
  rw [if_pos (by omega)]; /-> ⊢ cell q x (before (tape q x j) p) (exLine (exLine0 j 0 + p / 29) / 2 ^ 36) (exLine (exLine0 j 0 + p / 29) / 2 ^ 20 % 65536) (28 * (exLine (exLine0 j 0 + p / 29) % 2 ^ 20) + p % 29) = cell q x (before (tape q x j) p) n r c -/ congr 1 <;> omega

theorem val_eq (h : Ex.Num.Facts) (i : In j n r c) (hs : exSpace n = 0) (h4 : exKind n ≠ 4) (h7 : exKind n ≠ 7) :
    ∃ g, Sees q x j n g ∧ val q x j n r c = code q x g n r c := by
  refine (word_eq h i.node i.job hs h7 i.row (i.col.trans_le (by unfold exWidth; omega))).imp fun g e => ⟨e.1, ?_⟩
  --> g : ℕ → ℕ → ℕ;  e : Sees q x j n g ∧ word q x j (exBase n) (exCols n) r c = cell q x g n r c
  --> ⊢ val q x j n r c = ↑(code q x g n r c)
  rw [val_outer hs, mat, e.2, cell, if_neg i.col.not_ge, if_neg h4, Nat.mul_div_cancel _ (by omega), ZMod.natCast_mod]

theorem val_slice (h : Ex.Num.Facts) (i : In j n r c) (hd : d < 2) (hk : exKind n = 5 + d) :
    val q x j n r c = if c / exF = r then (x : ZMod q) ^ (if d = 0 then c % exF else exF - c % exF) else 0 := by
  obtain ⟨g, -, e⟩ := val_eq (q := q) (x := x) h i (outer h i.node (by omega)) (by omega) (by omega)
  --> g : ℕ → ℕ → ℕ;  e : val q x j n r c = ↑(code q x g n r c)
  rw [e, code, if_neg (by omega), if_neg (by omega), if_neg (by omega)]
  --> ⊢ ↑(if c / exF = r then exPower q x (if exKind n = 5 then c % exF else exF - c % exF) else 0) = …
  simp only [Nat.cast_ite, power_cast, hk, Nat.add_eq_left, Nat.cast_zero]

variable [NeZero q]

theorem dotCode_cast {y} (hg : Sees q x j n g) (ha : a + exWidth d ≤ exBase n) (hy : ∀ m < exPieces y, exPieceOk (exPart y m) d = 1) :
    (dotCode q g a y : ZMod q) = ∑ k ∈ range d, ↑(tape q x j (pos a k) / 2 ^ 18 : ℕ) * (entry y k : ZMod q) := by
  simp only [dotCode, entry, Nat.cast_sum, Int.cast_sum, Int.cast_mul, Int.cast_natCast, mul_sum, ← mul_assoc]
  --> ⊢ ∑ x ∈ range (exPieces y), ↑(times q ((∑ k ∈ range (exLength (exPart y x)), dotStep q g (29 * (a + exFirst (exPart y x)) + 28 + 29 * k) (7 * exAddress (exPart y x) + 28 + 7 * k)) % q) (exShift (exPart y x))) = ∑ x_1 ∈ range d, ∑ x_2 ∈ range (exPieces y), ↑(tape q x j (pos a x_1) / 2 ^ 18) * ↑(digit (exPart y x_2) x_1) * ↑(exScale (exShift (exPart y x_2)))
  rw [sum_comm]
  --> ⊢ … = ∑ y_1 ∈ range (exPieces y), ∑ x_1 ∈ range d, ↑(tape q x j (pos a x_1) / 2 ^ 18) * ↑(digit (exPart y y_1) x_1) * ↑(exScale (exShift (exPart y y_1)))
  refine sum_congr rfl fun m hm => ?_
  --> m : ℕ;  hm : m ∈ range (exPieces y)
  --> ⊢ ↑(times q ((∑ k ∈ range (exLength (exPart y m)), dotStep q g (29 * (a + exFirst (exPart y m)) + 28 + 29 * k) (7 * exAddress (exPart y m) + 28 + 7 * k)) % q) (exShift (exPart y m))) = ∑ x_1 ∈ range d, ↑(tape q x j (pos a x_1) / 2 ^ 18) * ↑(digit (exPart y m) x_1) * ↑(exScale (exShift (exPart y m)))
  replace hy := ok (hy m (mem_range.1 hm))
  --> hy : exShift (exPart y m) < exScales ∧ exFirst (exPart y m) + exLength (exPart y m) ≤ exWidth d ∧ ∀ k < 28 * (exFirst (exPart y m) + exLength (exPart y m)) - d, exDigit (exPart y m) (d + k) = 8192
  generalize exPart y m = z at *
  --> z : ℕ
  --> hy : exShift z < exScales ∧ exFirst z + exLength z ≤ exWidth d ∧ ∀ k < 28 * (exFirst z + exLength z) - d, exDigit z (d + k) = 8192
  --> ⊢ ↑(times q ((∑ k ∈ range (exLength z), dotStep q g (29 * (a + exFirst z) + 28 + 29 * k) (7 * exAddress z + 28 + 7 * k)) % q) (exShift z)) = ∑ x_1 ∈ range d, ↑(tape q x j (pos a x_1) / 2 ^ 18) * ↑(digit z x_1) * ↑(exScale (exShift z))
  obtain ⟨u, v, w⟩ := hy
  --> u : exShift z < exScales;  v : exFirst z + exLength z ≤ exWidth d
  --> w : ∀ k < 28 * (exFirst z + exLength z) - d, exDigit z (d + k) = 8192
  rw [times_cast, if_pos u, ZMod.natCast_mod, ZMod.natCast_mod, ← sum_mul, Nat.cast_sum]
  --> ⊢ (∑ x ∈ range (exLength z), ↑(dotStep q g (29 * (a + exFirst z) + 28 + 29 * x) (7 * exAddress z + 28 + 7 * x))) * ↑(exScale (exShift z)) = (∑ i ∈ range d, ↑(tape q x j (pos a i) / 2 ^ 18) * ↑(digit z i)) * ↑(exScale (exShift z))
  refine congrArg (· * _) (.trans ?_ (sum_congr_of_eq_on_inter (s₁ := Ico (28 * exFirst z) (28 * exFirst z + 28 * exLength z))
    (fun k hk e => ?_) (fun k _ e => ?_) fun _ _ _ => rfl))
  --> ⊢ ∑ x ∈ range (exLength z), … = ∑ a_1 ∈ Ico (28 * exFirst z) (28 * exFirst z + 28 * exLength z), ↑(tape q x j (pos a a_1) / 2 ^ 18) * ↑(digit z a_1)
  · rw [sum_Ico_eq_sum_range, Nat.add_sub_cancel_left, sum_chunks]
    --> ⊢ … = ∑ k ∈ range (exLength z), ∑ i ∈ range 28, ↑(tape q x j (pos a (28 * exFirst z + (28 * k + i))) / 2 ^ 18) * ↑(digit z (28 * exFirst z + (28 * k + i)))
    refine sum_congr rfl fun k hk => ?_
    --> k : ℕ;  hk : k ∈ range (exLength z)
    --> ⊢ ↑(dotStep q g (29 * (a + exFirst z) + 28 + 29 * k) (7 * exAddress z + 28 + 7 * k)) = …
    rw [mem_range] at hk
    --> hk : k < exLength z
    rw [add_right_comm _ 28, add_right_comm _ 28, ← mul_add, ← mul_add, dotStep_cast _ (hg _ (by omega))]
    --> ⊢ ∑ i ∈ range 28, ↑(tape q x j (29 * (a + exFirst z + k) + i) / 2 ^ 18) * (↑(exRaw (exAddress z + k) i) - 8192) = …
    refine sum_congr rfl fun i hi => ?_
    --> i : ℕ;  hi : i ∈ range 28
    --> ⊢ ↑(tape q x j (29 * (a + exFirst z + k) + i) / 2 ^ 18) * (↑(exRaw (exAddress z + k) i) - 8192) = ↑(tape q x j (pos a (28 * exFirst z + (28 * k + i))) / 2 ^ 18) * ↑(digit z (28 * exFirst z + (28 * k + i)))
    rw [← add_assoc (28 * _), ← mul_add, pos_chunk _ _ hi, add_assoc a]
    --> ⊢ ↑(tape q x j (29 * (a + (exFirst z + k)) + i) / 2 ^ 18) * … = ↑(tape q x j (29 * (a + (exFirst z + k)) + i) / 2 ^ 18) * ↑(digit z (28 * (exFirst z + k) + i))
    rw [mem_range] at hi
    --> hi : i < 28
    rw [digit, if_pos (by omega), show _ / 28 - _ = k by omega, show _ % 28 = i by omega]
    --> ⊢ … = … * ↑(↑(exRaw (exAddress z + k) i) - 8192)
    simp only [Int.cast_sub, Int.cast_natCast, Int.cast_ofNat]
  --> k : ℕ;  hk : k ∈ Ico (28 * exFirst z) (28 * exFirst z + 28 * exLength z);  e : k ∉ range d
  --> ⊢ ↑(tape q x j (pos a k) / 2 ^ 18) * ↑(digit z k) = 0
  · simp only [mem_Ico, mem_range, not_lt] at hk e
    --> hk : 28 * exFirst z ≤ k ∧ k < 28 * exFirst z + 28 * exLength z;  e : d ≤ k
    obtain ⟨k, rfl⟩ := Nat.exists_eq_add_of_le e
    --> hk : 28 * exFirst z ≤ d + k ∧ d + k < 28 * exFirst z + 28 * exLength z;  e : d ≤ d + k
    --> ⊢ ↑(tape q x j (pos a (d + k)) / 2 ^ 18) * ↑(digit z (d + k)) = 0
    simp [digit_eq, w k (by omega)]
  --> k : ℕ;  x✝ : k ∈ range d;  e : k ∉ Ico (28 * exFirst z) (28 * exFirst z + 28 * exLength z)
  --> ⊢ ↑(tape q x j (pos a k) / 2 ^ 18) * ↑(digit z k) = 0
  · rw [mem_Ico] at e
    --> e : ¬(28 * exFirst z ≤ k ∧ k < 28 * exFirst z + 28 * exLength z)
    rw [digit, if_neg (by omega), Int.cast_zero, mul_zero]

variable (q x j) in
/-- Term `t` adds `v` to entry `(r, c)` of node `n`. -/
def Adds (n t r c : ℕ) (v : ZMod q) : Prop :=
  if exKind n = 0 then ∃ a b, exTimes n t a b = 1 ∧ v = ∑ k ∈ range (exTall b), mat q x j a (exTall b) r k * block b k c
  else ∃ s a rows cols r' c', exReads n t s a rows cols = 1 ∧ (if exKind n = 2 then r' = c ∧ c' = r else r' = r ∧ c' = c) ∧
    r' < rows ∧ c' < cols ∧ v = factor (exTag n t) * held q x j s a cols r' c'

omit [NeZero q] in
theorem val_inner (h : Ex.Num.Facts) (i : In j n r c) (hs : exSpace n ≠ 0) (hk : exKind n ≠ 7) : exKind n = 1 ∧ val q x j n r c =
    stripCode q x j (before (strip q x j (exSpace n) (c / 28)) (28 * (exBase n + r) + c % 28)) (c / 28) n r (c % 28) (exCoef0 n) := by
  obtain ⟨kind, l⟩ := (if_neg hs).mp (ok ((h.2.2.2.2.1 n i.node).resolve_left hk))
  --> kind : exKind n = 1
  --> l : ∀ r < exRows n, lN (exLine (exLine0 (exJob n) (exSpace n) + exBase n + r)) n r (exCoef0 n) = 1
  replace l := ok (l r i.row)
  --> l : exLine … / 68719476736 = n ∧ exLine (exLine0 (exJob n) (exSpace n) + exBase n + r) / 1048576 % 65536 = r ∧ exLine (exLine0 (exJob n) (exSpace n) + exBase n + r) % 1048576 = exCoef0 n
  have e (a) : (28 * a + c % 28) / 28 = a ∧ (28 * a + c % 28) % 28 = c % 28 := by clear * -; omega
  rw [i.job, add_assoc] at l
  --> l : exLine (exLine0 j (exSpace n) + (exBase n + r)) / 68719476736 = n ∧ exLine (exLine0 j (exSpace n) + (exBase n + r)) / 1048576 % 65536 = r ∧ exLine (exLine0 j (exSpace n) + (exBase n + r)) % 1048576 = exCoef0 n
  use kind
  --> ⊢ val q x j n r c = ↑(stripCode q x j (before (strip q x j (exSpace n) (c / 28)) (28 * (exBase n + r) + c % 28)) (c / 28) n r (c % 28) (exCoef0 n))
  rw [val, held, if_neg hs, strip_eq, doubled_div]
  --> ⊢ ↑(have d := exLine (exLine0 j (exSpace n) + (28 * (exBase n + r) + c % 28) / 28); if exCols (d / 2 ^ 36) ≤ 28 * (c / 28) + (28 * (exBase n + r) + c % 28) % 28 then 0 else stripCode q x j … (c / 28) (d / 2 ^ 36) (d / 2 ^ 20 % 65536) ((28 * (exBase n + r) + c % 28) % 28) (d % 2 ^ 20) % q) = ↑(stripCode q x j (before (strip q x j (exSpace n) (c / 28)) (28 * (exBase n + r) + c % 28)) (c / 28) n r (c % 28) (exCoef0 n))
  simp only [↓e, Nat.reducePow, l, Nat.div_add_mod]
  --> ⊢ ↑(if exCols n ≤ c then 0 else stripCode q x j … (c / 28) n r (c % 28) (exCoef0 n) % q) = …
  rw [if_neg i.col.not_ge, ZMod.natCast_mod]

theorem val_lazy (h : Ex.Num.Facts) (i : In j n r c) (hs : exSpace n = s + 1) (e : exLazyOk n (exTerm0 n) (exBase n) = 1) : val q x j n r c =
    ∑ t ∈ range (exTerms n), held q x j (s + 1) (exSource (exTerm0 n + t)) 0 r c * factor (exCoef0 n + exExtra (exTerm0 n + t)) := by
  obtain ⟨kind, e⟩ := ok e
  --> kind : exKind n = 1
  --> e : ∀ i < exTerms n, exStride (exTerm0 n + i) = 0 ∧ exSource (exTerm0 n + i) < exBase n
  rw [(val_inner h i (by omega) (by omega)).2, stripCode_cast]
  --> ⊢ ∑ i ∈ range (exTerms n), ↑(source q x j (before (strip q x j (exSpace n) (c / 28)) (28 * (exBase n + r) + c % 28)) (c / 28) r (c % 28) (exTerm0 n + i)) * ↑(factor (exCoef0 n + exExtra (exTerm0 n + i))) = …
  refine sum_congr rfl fun t ht => ?_
  --> t : ℕ;  ht : t ∈ range (exTerms n)
  --> ⊢ ↑(source q x j … (c / 28) r (c % 28) (exTerm0 n + t)) * … = held q x j (s + 1) (exSource (exTerm0 n + t)) 0 r c * ↑(factor (exCoef0 n + exExtra (exTerm0 n + t)))
  obtain ⟨u, v⟩ := e t (mem_range.1 ht)
  --> u : exStride (exTerm0 n + t) = 0;  v : exSource (exTerm0 n + t) < exBase n
  rw [source, if_pos u, before, if_pos (by omega), held, if_neg s.add_one_ne_zero, hs, ← add_assoc, mul_add]

theorem val_strip (h : Ex.Num.Facts) (i : In j n r c) (hs : exSpace n ≠ 0) (hk : exKind n ≠ 7) {F : ℕ → ZMod q}
    (hF : ∀ t < exTerms n, Adds q x j n (exTerm0 n + t) r c (F t)) : val q x j n r c = ∑ t ∈ range (exTerms n), F t := by
  obtain ⟨kind, e⟩ := val_inner (q := q) (x := x) h i hs hk
  --> kind : exKind n = 1
  --> e : val q x j n r c = ↑(stripCode q x j (before (strip q x j (exSpace n) (c / 28)) (28 * (exBase n + r) + c % 28)) (c / 28) n r (c % 28) (exCoef0 n))
  rw [e, stripCode_cast]; clear e
  --> ⊢ ∑ i ∈ range (exTerms n), ↑(source q x j (before (strip q x j (exSpace n) (c / 28)) (28 * (exBase n + r) + c % 28)) (c / 28) r (c % 28) (exTerm0 n + i)) * ↑(factor (exCoef0 n + exExtra (exTerm0 n + i))) = ∑ t ∈ range (exTerms n), F t
  refine sum_congr rfl fun t ht => ?_
  --> t : ℕ;  ht : t ∈ range (exTerms n)
  --> ⊢ ↑(source q x j … (c / 28) r (c % 28) (exTerm0 n + t)) * ↑(factor (exCoef0 n + exExtra (exTerm0 n + t))) = F t
  obtain ⟨s, a, rows, cols, r', c', e, z, hr, hc, eq⟩ := (if_neg (by omega)).mp (hF t (mem_range.1 ht))
  --> s a rows cols r' c' : ℕ;  e : exReads n (exTerm0 n + t) s a rows cols = 1
  --> z : if exKind n = 2 then r' = c ∧ c' = r else r' = r ∧ c' = c;  hr : r' < rows;  hc : c' < cols
  --> eq : F t = ↑(factor (exTag n (exTerm0 n + t))) * held q x j s a cols r' c'
  obtain ⟨rfl, rfl⟩ := (if_neg (by omega)).mp z
  --> i : In j n r' c';  hF : ∀ t < exTerms n, Adds q x j n (exTerm0 n + t) r' c' (F t)
  --> z : if exKind n = 2 then r' = c' ∧ c' = r' else r' = r' ∧ c' = c'
  --> ⊢ ↑(source q x j (before (strip q x j (exSpace n) (c' / 28)) (28 * (exBase n + r') + c' % 28)) (c' / 28) r' (c' % 28) (exTerm0 n + t)) * … = F t
  obtain ⟨u, v, w⟩ := ok e
  --> u : exSource (exTerm0 n + t) = a
  --> v : if s = 0 then exStride (exTerm0 n + t) = exWidth cols else exStride (exTerm0 n + t) = 0 ∧ s = exSpace n
  --> w : if exKind n = 7 then s = exSpace n ∧ a = exBase n ∧ cols = exCols n else s ≠ exSpace n ∨ a + rows * exPitch s cols ≤ exBase n
  rw [source, eq, exTag, if_neg hs, mul_comm, u, held]
  refine congrArg _ ?_
  --> ⊢ ↑(if exStride (exTerm0 n + t) = 0 then before (strip q x j (exSpace n) (c' / 28)) (28 * (exBase n + r') + c' % 28) (28 * a + (28 * r' + c' % 28)) (28 * a + (28 * r' + c' % 28)) / 2 ^ 18 else tape q x j (29 * (a + r' * exStride (exTerm0 n + t) + c' / 28) + c' % 28) / 2 ^ 18) = if s = 0 then mat q x j a cols r' c' else ↑(strip q x j s (c' / 28) (28 * (a + r') + c' % 28) / 2 ^ 18)
  split_ifs at v with z
  --> z : s = 0;  v : exStride (exTerm0 n + t) = exWidth cols
  · rw [if_pos z, v, if_neg (by unfold exWidth; /-> ⊢ ¬(cols + 27) / 28 = 0 -/ omega)]
    --> ⊢ ↑(tape q x j (29 * (a + r' * exWidth cols + c' / 28) + c' % 28) / 2 ^ 18) = mat q x j a cols r' c'
    exact congrArg (fun p => ((tape q x j p / 2 ^ 18 : ℕ) : ZMod q)) (by unfold pos; /-> ⊢ 29 * (a + r' * exWidth cols + c' / 28) + c' % 28 = 29 * (a + r' * exWidth cols) + (c' + c' / 28) -/ omega)
  --> z : ¬s = 0;  v : exStride (exTerm0 n + t) = 0 ∧ s = exSpace n
  · rw [if_neg hk, exPitch, if_neg z] at w
    --> w : s ≠ exSpace n ∨ a + rows * 1 ≤ exBase n
    rw [if_neg z, if_pos v.1, before, if_pos (by omega), v.2, ← add_assoc, mul_add]

theorem val_sum (h : Ex.Num.Facts) (i : In j n r c) {F : ℕ → ZMod q}
    (hk : exKind n < 3 ∨ exKind n = 7 ∧ exTerms n = 1 ∧ ∀ i < 3, exFactor (exTag n (exTerm0 n)) i = 4611686018427387905)
    (hF : ∀ t < exTerms n, Adds q x j n (exTerm0 n + t) r c (F t)) : val q x j n r c = ∑ t ∈ range (exTerms n), F t := by
  obtain hk | ⟨hk, h1, hf⟩ := hk
  --> hk : exKind n < 3
  · obtain hs | hs := ne_or_eq (exSpace n) 0
    --> hs : exSpace n ≠ 0
    · exact val_strip h i hs (by omega) hF
    --> hs : exSpace n = 0
    obtain ⟨g, hg, e⟩ := val_eq (q := q) (x := x) h i hs (by omega) (by omega)
    --> g : ℕ → ℕ → ℕ;  hg : Sees q x j n g;  e : val q x j n r c = ↑(code q x g n r c)
    rw [e, code, if_pos hk]
    --> ⊢ ↑(if exKind n = 0 then ∑ i ∈ range (exTerms n), have t := exTerm0 n + i; dotCode q g (exSource t + r * exStride t) (exExtra t + c) else ∑ i ∈ range (exTerms n), times q (fetch g (exTerm0 n + i) (if exKind n = 1 then r else c) (if exKind n = 1 then c else r)) (exScales + (exTerm0 n + i))) = ∑ t ∈ range (exTerms n), F t
    split <;> rw [Nat.cast_sum] <;> refine sum_congr rfl fun t ht => ?_ <;> replace hF := hF t (mem_range.1 ht)
    --> h✝ : exKind n = 0;  t : ℕ;  ht : t ∈ range (exTerms n);  hF : Adds q x j n (exTerm0 n + t) r c (F t)
    --> ⊢ ↑(have t := exTerm0 n + t; dotCode q g (exSource t + r * exStride t) (exExtra t + c)) = F t
    · obtain ⟨a, b, e, hF⟩ := (if_pos ‹_›).mp hF
      --> a b : ℕ;  e : exTimes n (exTerm0 n + t) a b = 1
      --> hF : F t = ∑ k ∈ range (exTall b), mat q x j a (exTall b) r k * ↑(block b k c)
      obtain ⟨e, hc, hy, hb⟩ := ok e
      --> e : exReads n (exTerm0 n + t) 0 a (exRows n) (exTall b) = 1;  hc : exCols n = exWide b
      --> hy : exExtra (exTerm0 n + t) = exColumn0 b;  hb : b < inBlocks ∧ exStored b ≠ 0
      obtain ⟨u, v, w⟩ := reads e hs (by omega) i.row
      --> u : exSource (exTerm0 n + t) = a;  v : exStride (exTerm0 n + t) = exWidth (exTall b)
      --> w : a + r * exWidth (exTall b) + exWidth (exTall b) ≤ exBase n
      dsimp only
      --> ⊢ ↑(dotCode q g (exSource (exTerm0 n + t) + r * exStride (exTerm0 n + t)) (exExtra (exTerm0 n + t) + c)) = F t
      rw [u, v, hy, dotCode_cast hg w (ok (column_ok h hb (hc ▸ i.col))).1, hF]
      --> ⊢ ∑ k ∈ range (exTall b), ↑(tape q x j (pos (a + r * exWidth (exTall b)) k) / 2 ^ 18) * ↑(entry (exColumn0 b + c) k) = ∑ k ∈ range (exTall b), mat q x j a (exTall b) r k * ↑(block b k c)
      exact sum_congr rfl fun k hk => by rw [block_eq h hb (mem_range.1 hk) (hc ▸ i.col), mat, word]
    --> h✝ : ¬exKind n = 0;  t : ℕ;  ht : t ∈ range (exTerms n);  hF : Adds q x j n (exTerm0 n + t) r c (F t)
    --> ⊢ ↑(times q (fetch g (exTerm0 n + t) (if exKind n = 1 then r else c) (if exKind n = 1 then c else r)) (exScales + (exTerm0 n + t))) = F t
    · obtain ⟨z, a, rows, cols, r', c', e, s, hr, hc, hF⟩ := (if_neg ‹_›).mp hF
      --> z a rows cols r' c' : ℕ;  e : exReads n (exTerm0 n + t) z a rows cols = 1
      --> s : if exKind n = 2 then r' = c ∧ c' = r else r' = r ∧ c' = c;  hr : r' < rows;  hc : c' < cols
      --> hF : F t = ↑(factor (exTag n (exTerm0 n + t))) * held q x j z a cols r' c'
      obtain rfl : z = 0 := by have := (ok e).2.1; /-> this : if z = 0 then exStride (exTerm0 n + t) = exWidth cols else exStride (exTerm0 n + t) = 0 ∧ z = exSpace n -/ split_ifs at this <;> omega
      have s : (if exKind n = 1 then r else c) = r' ∧ (if exKind n = 1 then c else r) = c' := by split_ifs at s ⊢ <;> omega
      rw [s.1, s.2, times_cast, if_neg (by omega), Nat.add_sub_cancel_left, coef_cast, fetch_eq hg e hs (by omega) hr hc, hF, mul_comm,
        exTag, if_pos hs, held, if_pos rfl, mat]
  --> hk : exKind n = 7;  h1 : exTerms n = 1
  --> hf : ∀ i < 3, exFactor (exTag n (exTerm0 n)) i = 4611686018427387905
  · obtain ⟨z, a, rows, cols, r', c', e, s, -, -, hF⟩ := (if_neg (by omega)).mp (hF 0 (by omega))
    --> z a rows cols r' c' : ℕ;  e : exReads n (exTerm0 n + 0) z a rows cols = 1
    --> s : if exKind n = 2 then r' = c ∧ c' = r else r' = r ∧ c' = c
    --> hF : F 0 = ↑(factor (exTag n (exTerm0 n + 0))) * held q x j z a cols r' c'
    obtain ⟨rfl, u, v⟩ := (if_pos hk).mp (ok e).2.2
    --> e : exReads n (exTerm0 n + 0) (exSpace n) a rows cols = 1
    --> hF : F 0 = ↑(factor (exTag n (exTerm0 n + 0))) * held q x j (exSpace n) a cols r' c'
    --> u : a = exBase n;  v : cols = exCols n
    replace s := (if_neg (by omega)).mp s
    --> s : r' = r ∧ c' = c
    rw [h1, sum_range_one, hF, add_zero, factor, prod_eq_one fun i hi => by rw [hf i (mem_range.1 hi)]; rfl, Int.cast_one, one_mul, val,
      u, v, s.1, s.2]

theorem word_lt (a cols r c) : word q x j a cols r c / 2 ^ 18 < q := by
  have := q.pos_of_neZero
  --> this : 0 < q
  rw [word, tape_eq]; dsimp only
  rw [if_pos (by unfold pos; omega), cell]
  split_ifs <;> [omega; omega; exact (Nat.mul_div_cancel _ (by omega)).trans_lt (Nat.mod_lt _ this)]

theorem val_switch (h : Ex.Num.Facts) (hq : q ≤ 2 ^ 48) (i : In j n r c) (hk : exKind n = 3) {m : ℕ → ℕ}
    (hm : ∀ i < 3, exPlaneOk n (exTerm0 n + i) i (m i) b d = 1) :
    val q x j n r c = ∑ k ∈ range d, mat q x j (exView n) d r k * mat q x j (exBase b) d c k := by
  have hs := outer h i.node (by omega)
  --> hs : exSpace n = 0
  obtain ⟨g, hg, e⟩ := val_eq (q := q) (x := x) h i hs (by omega) (by omega)
  --> g : ℕ → ℕ → ℕ;  hg : Sees q x j n g;  e : val q x j n r c = ↑(code q x g n r c)
  have s (k) : mat q x j (exView n) d r k = ↑(∑ i ∈ range 3, word q x j (exView n) d r k / 2 ^ 18 / 2 ^ (16 * i) % 65536 * 2 ^ (16 * i) : ℕ) := by
    have := word_lt (q := q) (x := x) (j := j) (exView n) d r k
    --> this : word q x j (exView n) d r k / 2 ^ 18 < q
    refine congrArg Nat.cast ?_
    --> ⊢ … = ∑ i ∈ range 3, word q x j (exView n) d r k / 2 ^ 18 / 2 ^ (16 * i) % 65536 * 2 ^ (16 * i)
    generalize _ / 2 ^ 18 = v at *
    --> v : ℕ;  this : v < q  ⊢ v = ∑ i ∈ range 3, v / 2 ^ (16 * i) % 65536 * 2 ^ (16 * i)
    simp only [sum_range_succ, sum_range_zero]; /-> ⊢ v = 0 + v / 2 ^ (16 * 0) % 65536 * 2 ^ (16 * 0) + v / 2 ^ (16 * 1) % 65536 * 2 ^ (16 * 1) + v / 2 ^ (16 * 2) % 65536 * 2 ^ (16 * 2) -/ omega
  rw [e, code, if_neg (by omega), if_neg (by omega), if_pos hk]
  --> ⊢ ↑(∑ i ∈ range 3, have t := exTerm0 n + i; times q (switchCode q g (exSource t + c * exStride t) (exExtra t + r * exStride t) (exStride t)) (16 * i)) = …
  simp only [s, Nat.cast_sum, sum_mul]
  --> ⊢ ∑ x ∈ range 3, ↑(times q (switchCode q g (exSource (exTerm0 n + x) + c * exStride (exTerm0 n + x)) (exExtra (exTerm0 n + x) + r * exStride (exTerm0 n + x)) (exStride (exTerm0 n + x))) (16 * x)) = ∑ x_1 ∈ range d, ∑ i ∈ range 3, ↑(word q x j (exView n) d r x_1 / 2 ^ 18 / 2 ^ (16 * i) % 65536 * 2 ^ (16 * i)) * mat q x j (exBase b) d c x_1
  rw [sum_comm]
  --> ⊢ … = ∑ y ∈ range 3, ∑ x_1 ∈ range d, ↑(… / 2 ^ (16 * y) % 65536 * 2 ^ (16 * y)) * mat q x j (exBase b) d c x_1
  refine sum_congr rfl fun t ht => ?_
  --> t : ℕ;  ht : t ∈ range 3
  --> ⊢ ↑(times q (switchCode q g (exSource (exTerm0 n + t) + c * exStride (exTerm0 n + t)) (exExtra (exTerm0 n + t) + r * exStride (exTerm0 n + t)) (exStride (exTerm0 n + t))) (16 * t)) = ∑ x_1 ∈ range d, ↑(… / 2 ^ (16 * t) % 65536 * 2 ^ (16 * t)) * mat q x j (exBase b) d c x_1
  rw [mem_range] at ht
  --> ht : t < 3
  obtain ⟨sh, rd, sf, e, hy, le⟩ := ok (hm t ht)
  --> sh : i4 (m t) n 4 d = 1;  rd : exReads (m t) (exTerm0 (m t)) 0 (exView n) (exRows n) d = 1
  --> sf : exExtra (exTerm0 (m t)) = 16 * t;  e : exReads n (exTerm0 n + t) 0 (exBase b) (exCols n) d = 1
  --> hy : exExtra (exTerm0 n + t) = exBase (m t);  le : exBase (m t) + exRows n * exWidth d ≤ exBase n
  obtain ⟨lt, job, kind, sh⟩ := ok sh
  --> lt : m t < exNodes;  job : exJob (m t) = exJob n;  kind : exKind (m t) = 4
  --> sh : exSized (m t) (exRows n) d = 1
  obtain ⟨rows, rfl⟩ := ok sh
  --> rows : exRows (m t) = exRows n
  --> hm : ∀ i < 3, exPlaneOk n (exTerm0 n + i) i (m i) b (exCols (m t)) = 1
  --> s : ∀ (k : ℕ), mat q x j (exView n) (exCols (m t)) r k = ↑(∑ i ∈ range 3, word q x j (exView n) (exCols (m t)) r k / 2 ^ 18 / 2 ^ (16 * i) % 65536 * 2 ^ (16 * i))
  --> sh✝ : i4 (m t) n 4 (exCols (m t)) = 1
  --> rd : exReads (m t) (exTerm0 (m t)) 0 (exView n) (exRows n) (exCols (m t)) = 1
  --> e : exReads n (exTerm0 n + t) 0 (exBase b) (exCols n) (exCols (m t)) = 1
  --> le : exBase (m t) + exRows n * exWidth (exCols (m t)) ≤ exBase n
  --> sh : exSized (m t) (exRows n) (exCols (m t)) = 1
  --> ⊢ … = ∑ x_1 ∈ range (exCols (m t)), ↑(word q x j (exView n) (exCols (m t)) r x_1 / 2 ^ 18 / 2 ^ (16 * t) % 65536 * 2 ^ (16 * t)) * mat q x j (exBase b) (exCols (m t)) c x_1
  obtain ⟨u, v, w⟩ := reads e hs (by omega) i.col
  --> u : exSource (exTerm0 n + t) = exBase b;  v : exStride (exTerm0 n + t) = exWidth (exCols (m t))
  --> w : exBase b + c * exWidth (exCols (m t)) + exWidth (exCols (m t)) ≤ exBase n
  grw [← Nat.succ_le_of_lt i.row, Nat.succ_mul] at le
  --> le : exBase (m t) + (r * exWidth (exCols (m t)) + exWidth (exCols (m t))) ≤ exBase n
  have sc := h.2.2.1
  --> sc : 48 ≤ exScales ∧ ∀ k < 48, exScale k = 2 ^ k
  rw [u, v, hy, times_cast, if_pos (by omega), ZMod.natCast_mod, sc.2 _ (by omega), switchCode_cast hg w (by omega), Nat.cast_sum, sum_mul]
  --> ⊢ ∑ i ∈ range (28 * exWidth (exCols (m t))), ↑(tape q x j (pos (exBase b + c * exWidth (exCols (m t))) i) / 2 ^ 18 * (tape q x j (pos (exBase (m t) + r * exWidth (exCols (m t))) i) % 65536)) * ↑(2 ^ (16 * t)) = …
  have le : exCols (m t) ≤ 28 * exWidth (exCols (m t)) := by unfold exWidth; /-> ⊢ exCols (m t) ≤ 28 * ((exCols (m t) + 27) / 28) -/ omega
  replace hs := outer h lt (by omega)
  --> hs : exSpace (m t) = 0
  have z {k} := word_eq (q := q) (x := x) (c := k) h lt (job.trans i.job) hs (by omega) (rows ▸ i.row)
  --> z : ∀ {k : ℕ}, k < 28 * exWidth (exCols (m t)) → ∃ g, Sees q x j (m t) g ∧ word q x j (exBase (m t)) (exCols (m t)) r k = cell q x g (m t) r k
  refine (sum_subset_zero_on_sdiff (range_mono le) (fun k hk => ?_) fun k hk => ?_).symm <;> simp only [mem_sdiff, mem_range, not_lt] at hk
  --> k : ℕ;  hk : k < 28 * exWidth (exCols (m t)) ∧ exCols (m t) ≤ k
  --> ⊢ ↑(tape q x j (pos … k) / 2 ^ 18 * (tape q x j (pos … k) % 65536)) * ↑(2 ^ (16 * t)) = 0
  · obtain ⟨g, -, e⟩ := z hk.1
    --> hg : Sees q x j n g✝;  e✝¹ : val q x j n r c = ↑(code q x g✝ n r c)
    --> e : word q x j (exBase (m t)) (exCols (m t)) r k = cell q x g (m t) r k
    rw [← word, ← word, e, cell, if_pos hk.2]; /-> ⊢ ↑(word q x j (exBase b) (exCols (m t)) c k / 2 ^ 18 * (0 % 65536)) * ↑(2 ^ (16 * t)) = 0 -/ simp
  --> k : ℕ;  hk : k < exCols (m t)
  --> ⊢ ↑(word q x j (exView n) (exCols (m t)) r k / 2 ^ 18 / 2 ^ (16 * t) % 65536 * 2 ^ (16 * t)) * mat q x j (exBase b) (exCols (m t)) c k = ↑(tape q x j (pos … k) / 2 ^ 18 * (tape q x j (pos … k) % 65536)) * ↑(2 ^ (16 * t))
  · obtain ⟨g, hg, e⟩ := z (hk.trans_le le)
    --> hg✝ : Sees q x j n g✝;  e✝¹ : val q x j n r c = ↑(code q x g✝ n r c);  hg : Sees q x j (m t) g
    --> e : word q x j (exBase (m t)) (exCols (m t)) r k = cell q x g (m t) r k
    rw [← word, ← word, e, cell, if_neg hk.not_ge, if_pos kind, fetch_eq hg rd hs (by omega) i.row hk, sf, exPow, mat,
      Nat.mod_mod]
    --> ⊢ … * ↑(word q x j (exBase b) (exCols (m t)) c k / 2 ^ 18) = ↑(word q x j (exBase b) (exCols (m t)) c k / 2 ^ 18 * (word q x j (exView n) (exCols (m t)) r k / 2 ^ 18 / 2 ^ (16 * t) % 65536)) * ↑(2 ^ (16 * t))
    simp only [Nat.cast_mul]; /-> ⊢ ↑… * ↑(2 ^ (16 * t)) * ↑(word q x j (exBase b) (exCols (m t)) c k / 2 ^ 18) = ↑(word q x j (exBase b) (exCols (m t)) c k / 2 ^ 18) * ↑(word q x j (exView n) (exCols (m t)) r k / 2 ^ 18 / 2 ^ (16 * t) % 65536) * ↑(2 ^ (16 * t)) -/ ring

end
end SB.Ex

end

section -- Ex.Graph



/-! The matrices that have nodes are bounded integers, and the nodes leave out only zero terms. -/

namespace SB.Ex
open Numerics Finset
noncomputable section

namespace Solution
variable (S : Solution) {n p t d g mode kind : ℕ}

def Whole (p : ℕ) : Prop := ∀ r c, S.X p r c = S.N p r c

def term (p t r c : ℕ) : ℤ :=
  if inKind p = 0 then ∑ k ∈ range (exTall (inBlock p t)), S.N (inFrom p t) r k * block (inBlock p t) k c
  else circuit.coef p t * if inKind p = 2 then S.N (inFrom p t) c r else S.N (inFrom p t) r c

theorem whole {M : ℕ → ℕ → ℤ} (e : ∀ r c, S.X p r c = M r c) : S.Whole p ∧ S.N p = M := by simp [Whole, funext_iff, N, e]

theorem one (e : inKind p = 3) : S.Whole p ∧ S.N p = 1 := S.whole fun r c => by simpa using (S.holds p r c).2.2.2 e

theorem null (e : exNull (inKind p) p t = 1) : if inKind p = 0 then exTall (inBlock p t) = 0 else circuit.coef p t = 0 := by
  have := ok e
  --> this : if inKind p = 0 then exTall (inBlock p t) = 0 else inFactor p t 0 = 4611686018427387904 ∨ inFactor p t 1 = 4611686018427387904 ∨ inFactor p t 2 = 4611686018427387904
  simp only [Circuit.coef, circuit, prod_range_succ, prod_range_zero, mul_eq_zero]
  --> ⊢ if inKind p = 0 then exTall (inBlock p t) = 0 else ((1 = 0 ∨ ↑(inFactor p t 0) - 2 ^ 62 = 0) ∨ ↑(inFactor p t 1) - 2 ^ 62 = 0) ∨ ↑(inFactor p t 2) - 2 ^ 62 = 0
  split_ifs at this ⊢ <;> omega

theorem step (hk : ¬2 < inKind p) (w : ∀ t < inTerms p, exNull (inKind p) p t = 1 ∨ S.Whole (inFrom p t)) :
    S.Whole p ∧ S.N p = ∑ t ∈ range (inTerms p), S.term p t := by
  refine S.whole fun r c => ?_
  --> r c : ℕ  ⊢ S.X p r c = ↑((∑ t ∈ range (inTerms p), S.term p t) r c)
  obtain ⟨a, b, d, -⟩ := S.holds p r c
  --> a : circuit.kind p = 0 → S.X p r c = ∑ t ∈ range (circuit.terms p), ∑ k ∈ range (circuit.tall (circuit.block p t)), S.X (circuit.src p t) r k * (fun b k c => ↑(block b k c)) (circuit.block p t) k c
  --> b : circuit.kind p = 1 → S.X p r c = ∑ t ∈ range (circuit.terms p), ↑(circuit.coef p t) * S.X (circuit.src p t) r c
  --> d : circuit.kind p = 2 → S.X p r c = ∑ t ∈ range (circuit.terms p), ↑(circuit.coef p t) * S.X (circuit.src p t) c r
  simp only [Finset.sum_apply, Int.cast_sum]
  --> ⊢ S.X p r c = ∑ x ∈ range (inTerms p), ↑(S.term p x r c)
  obtain k | k | k : inKind p = 0 ∨ inKind p = 1 ∨ inKind p = 2 := by omega
  all_goals
    first | rw [a k] | rw [b k] | rw [d k]
    refine sum_congr rfl fun t ht => (w t (mem_range.1 ht)).elim (fun e => ?_) fun (e : ∀ _, _) => ?_
    · replace e := null e
      simp [k, exTall, circuit] at e
      simp [term, k, exTall, Circuit.tall, circuit, e]
    · simp [term, k, exTall, Circuit.tall, circuit, e]

theorem term_zero (e : exNull (inKind p) p t = 1 ∨ S.N (inFrom p t) = 0) : S.term p t = 0 := by
  ext r c
  --> r c : ℕ  ⊢ S.term p t r c = 0 r c
  obtain e | e := e
  --> e : exNull (inKind p) p t = 1
  · replace e := null e
    --> e : if inKind p = 0 then exTall (inBlock p t) = 0 else circuit.coef p t = 0
    rw [term]; /-> ⊢ (if inKind p = 0 then ∑ k ∈ range (exTall (inBlock p t)), S.N (inFrom p t) r k * block (inBlock p t) k c else circuit.coef p t * if inKind p = 2 then S.N (inFrom p t) c r else S.N (inFrom p t) r c) = 0 r c -/ split_ifs at e ⊢ <;> simp [e]
  --> e : S.N (inFrom p t) = 0
  · simp [term, e]

theorem dead (h : Ex.Num.Facts) (hg : g ≤ exGhosts) (e : exLive d g p = 0) : S.Whole p ∧ S.N p = 0 := by
  induction g using Nat.strong_induction_on generalizing d p with | _ g ghost
  --> ghost : ∀ m < g, ∀ {p d : ℕ}, m ≤ exGhosts → exLive d m p = 0 → S.Whole p ∧ S.N p = 0
  induction d generalizing p <;> rw [exLive] at e
  --> e : (if 0 = 0 then 1 else if lw p < g ∧ exLabel (exNodes + lw p) = p then 0 else if 2 < inKind p then 1 else ∑ t ∈ range (inTerms p), if exNull (inKind p) p t = 1 then 0 else exLive (0 - 1) g (inFrom p t)) = 0
  · simp at e
  --> a✝ : ∀ {p : ℕ}, exLive n✝ g p = 0 → S.Whole p ∧ S.N p = 0
  --> e : (if n✝ + 1 = 0 then 1 else if lw p < g ∧ exLabel (exNodes + lw p) = p then 0 else if 2 < inKind p then 1 else ∑ t ∈ range (inTerms p), if exNull (inKind p) p t = 1 then 0 else exLive (n✝ + 1 - 1) g (inFrom p t)) = 0
  next d ih =>
    --> ih : ∀ {p : ℕ}, exLive d g p = 0 → S.Whole p ∧ S.N p = 0
    --> e : (if d + 1 = 0 then 1 else if … then 0 else if 2 < inKind p then 1 else ∑ t ∈ range (inTerms p), if exNull (inKind p) p t = 1 then 0 else exLive (d + 1 - 1) g (inFrom p t)) = 0
    simp only [if_neg d.succ_ne_zero] at e
    --> e : (if … then 0 else …) = 0
    split_ifs at e with u k
    --> u : lw p < g ∧ exLabel (exNodes + lw p) = p;  e : 0 = 0
    · exact u.2 ▸ ghost _ u.1 (u.1.le.trans hg) (h.2.2.2.1 _ (u.1.trans_le hg))
    --> u : ¬(lw p < g ∧ exLabel (exNodes + lw p) = p);  k : ¬2 < inKind p
    --> e : (∑ t ∈ range (inTerms p), if exNull (inKind p) p t = 1 then 0 else exLive (d + 1 - 1) g (inFrom p t)) = 0
    have z (t) (ht : t < inTerms p) : exNull (inKind p) p t = 1 ∨ S.Whole (inFrom p t) ∧ S.N (inFrom p t) = 0 :=
      or_iff_not_imp_left.2 fun u => ih ((if_neg u).symm.trans (sum_eq_zero_iff.1 e t (mem_range.2 ht)))
    exact (S.step k fun t ht => (z t ht).imp_right (·.1)).imp_right
      (·.trans (sum_eq_zero fun t ht => S.term_zero ((z t (mem_range.1 ht)).imp_right (·.2))))

def UpTo (p a : ℕ) (M : ℕ → ℕ → ℤ) : Prop := (∀ t < a, exNull (inKind p) p t = 1 ∨ S.Whole (inFrom p t)) ∧ ∑ t ∈ range a, S.term p t = M

theorem skip (h : Ex.Num.Facts) {a b M} (e : exGapOk p a b = 1) (u : S.UpTo p a M) : S.UpTo p b M := by
  have z (t) (ha : ¬t < a) (hb : t < b) := Nat.add_sub_cancel' (not_lt.1 ha) ▸ ((ok e).2 (t - a) (by omega)).imp_right (S.dead h le_rfl)
  --> z : ∀ (t : ℕ), ¬t < a → t < b → exNull (inKind p) p t = 1 ∨ S.Whole (inFrom p t) ∧ S.N (inFrom p t) = 0
  exact ⟨fun t ht => (em _).elim (u.1 t) fun e => (z t e ht).imp_right (·.1), .trans (.symm <| sum_subset (range_mono (ok e).1)
    fun t hb ha => S.term_zero ((z t (mt mem_range.2 ha) (mem_range.1 hb)).imp_right (·.2))) u.2⟩

theorem terms_ok (e : exTermsOk n t p mode kind = 1) (i) (hi : i < exTerms n) : exNextOk n t i (exTag n (t + i)) p mode kind = 1 := by
  obtain ⟨-, rfl, hp, hn, e⟩ | e := ok e <;> [skip; exact e i hi]
  --> e✝ : exTermsOk n t p mode 1 = 1;  hp : inKind p = 1;  hn : exKind n = 1
  --> e : oL n t p mode (exJob n) (exSpace n) (exBase n) (exRows n) (exCols n) (exView n) (exSpan n) (exLog (exTerms n)) (exBits n) (exCoef0 n) = 1
  --> ⊢ exNextOk n t i (exTag n (t + i)) p mode 1 = 1
  obtain ⟨hs, e⟩ := ok e
  --> hs : exSpace n ≠ 0
  obtain ⟨is, bits, f, same, gap⟩ := ok (e i hi)
  --> is : bq (t + i) < n ∧ bA (bq (t + i)) / 1412760000000000000 = exJob n ∧ bA (bq (t + i)) / 2 % 610000000000000 = inFrom p (exIndex (exCoef0 n + bw (t + i) / 256 % 268435456)) ∧ exMode (bq (t + i)) = mode
  --> bits : exLog (exTerms n) + (exLogs (exCoef0 n + bw (t + i) / 256 % 268435456) + exBits (bq (t + i))) ≤ exBits n
  --> f : ∀ p_1 < 3, exFactor (exCoef0 n + bw (t + i) / 256 % 268435456) p_1 = inFactor p (exIndex (exCoef0 n + bw (t + i) / 256 % 268435456)) p_1
  --> same : fR (bq (t + i)) / 68719476736 = exView n ∧ fR (bq (t + i)) % 65536 = exSpan n ∧ br (bq (t + i)) / 16777216 % 16384 = exRows n ∧ br (bq (t + i)) / 8 % 8192 = exCols n ∧ d1 (bq (t + i)) / 4294967296 = exSpace n ∧ bw (t + i) / 68719476736 = d1 (bq (t + i)) % 4294967296 ∧ bw (t + i) % 256 = 0 ∧ d1 (bq (t + i)) % 4294967296 + exRows n ≤ exBase n
  --> gap : (if i = 0 then 0 else exIndex (exCoef0 n + exExtra (t + (i - 1))) + 1) = exIndex (exCoef0 n + bw (t + i) / 256 % 268435456) ∨ exGapOk p (exAfter n t i) (exIndex (exCoef0 n + bw (t + i) / 256 % 268435456)) = 1
  have tag (t) : exTag n t = exCoef0 n + exExtra t := by rw [exTag, if_neg hs]
  simp only [← exExtra.eq_1, ← exJob.eq_1, ← exLabel.eq_1, ← exView.eq_1, ← exSpan.eq_1, ← exRows.eq_1, ← exCols.eq_1, ← exSpace.eq_1,
    ← exSource.eq_1, ← exBase.eq_1, ← exStride.eq_1, ← tag, ← exAfter.eq_1] at is bits f same gap
  --> is : bq (t + i) < n ∧ exJob (bq (t + i)) = exJob n ∧ exLabel (bq (t + i)) = inFrom p (exIndex (exTag n (t + i))) ∧ exMode (bq (t + i)) = mode
  --> bits : exLog (exTerms n) + (exLogs (exTag n (t + i)) + exBits (bq (t + i))) ≤ exBits n
  --> f : ∀ p_1 < 3, exFactor (exTag n (t + i)) p_1 = inFactor p (exIndex (exTag n (t + i))) p_1
  --> same : exView (bq (t + i)) = exView n ∧ exSpan (bq (t + i)) = exSpan n ∧ exRows (bq (t + i)) = exRows n ∧ exCols (bq (t + i)) = exCols n ∧ exSpace (bq (t + i)) = exSpace n ∧ exSource (t + i) = exBase (bq (t + i)) ∧ exStride (t + i) = 0 ∧ exBase (bq (t + i)) + exRows n ≤ exBase n
  --> gap : exAfter n t i = exIndex (exTag n (t + i)) ∨ exGapOk p (exAfter n t i) (exIndex (exTag n (t + i))) = 1
  replace gap := gap.elim (fun e => by rw [e]; generalize exIndex _ = a; simp [exGapOk]) id
  --> gap : exGapOk p (exAfter n t i) (exIndex (exTag n (t + i))) = 1
  simp +decide +contextual only [exNextOk, exTermOk, exIs, exGain, exGiven, exPlainOk, exReads, exSized, exPitch, hp, hn, hs, is, bits, f, same, gap,
    ↓reduceIte, and_false, mul_one, or_true, implies_true]

theorem next {a M} (u : S.UpTo p a M) (w : S.Whole (inFrom p a)) : S.UpTo p (a + 1) (M + S.term p a) :=
  ⟨Nat.forall_lt_succ_right.2 ⟨u.1, .inr w⟩, by rw [sum_range_succ, u.2]⟩

theorem expand (h : Ex.Num.Facts) (hk : ¬2 < inKind p) (e : exSumOk n t p mode kind = 1)
    (w : ∀ i < exTerms n, S.Whole (inFrom p (exIndex (exTag n (t + i))))) :
    S.Whole p ∧ S.N p = ∑ i ∈ range (exTerms n), S.term p (exIndex (exTag n (t + i))) := by
  have k (i) (hi : i ≤ exTerms n) : S.UpTo p (exAfter n t i) (∑ i ∈ range i, S.term p (exIndex (exTag n (t + i)))) := by
    induction i with
    --> hi : 0 ≤ exTerms n  ⊢ S.UpTo p (exAfter n t 0) (∑ i ∈ range 0, S.term p (exIndex (exTag n (t + i))))
    | zero => rw [exAfter, if_pos rfl]; /-> ⊢ S.UpTo p 0 (∑ i ∈ range 0, S.term p (exIndex (exTag n (t + i)))) -/ exact ⟨nofun, (sum_range_zero _).trans (sum_range_zero _).symm⟩
    | succ i ih =>
      --> ih : i ≤ exTerms n → S.UpTo p (exAfter n t i) (∑ i ∈ range i, S.term p (exIndex (exTag n (t + i))))
      --> hi : i + 1 ≤ exTerms n
      --> ⊢ S.UpTo p (exAfter n t (i + 1)) (∑ i ∈ range (i + 1), S.term p (exIndex (exTag n (t + i))))
      rw [Nat.add_one_le_iff] at hi
      --> hi : i < exTerms n
      rw [exAfter, if_neg i.add_one_ne_zero, Nat.add_sub_cancel, sum_range_succ]
      --> ⊢ S.UpTo p (exIndex (exTag n (t + i)) + 1) (∑ x ∈ range i, S.term p (exIndex (exTag n (t + x))) + …)
      exact S.next (S.skip h (ok (terms_ok (ok e).2.1 i hi)).2 (ih hi.le)) (w i hi)
  obtain ⟨a, b⟩ := S.skip h (ok e).2.2 (k _ le_rfl)
  --> a : ∀ t < inTerms p, exNull (inKind p) p t = 1 ∨ S.Whole (inFrom p t)
  --> b : ∑ t ∈ range (inTerms p), S.term p t = ∑ i ∈ range (exTerms n), S.term p (exIndex (exTag n (t + i)))
  exact b ▸ S.step hk a

theorem term_le {B k} (ht : exIndex k = t) (hf : ∀ i < 3, exFactor k i = exGiven p t i)
    (hb : inKind p = 0 → ∀ k c, |block (inBlock p t) k c| ≤ 2 ^ (exBig (inBlock p t / 2) + 16))
    (hB : ∀ r c, |S.N (inFrom p t) r c| ≤ 2 ^ B) (r c) : |S.term p t r c| ≤ 2 ^ (exGain p k + B) := by
  have l (x : ℕ) : (x : ℤ) ≤ 2 ^ exLog x := mod_cast (lt_log x).le
  rw [term, exGain, exLogs, ht, pow_add]; split
  --> h✝ : inKind p = 0
  --> ⊢ |∑ k ∈ range (exTall (inBlock p t)), S.N (inFrom p t) r k * block (inBlock p t) k c| ≤ 2 ^ (exLog (exTall (inBlock p t)) + (exBig (inBlock p t / 2) + 16)) * 2 ^ B
  · grw [abs_sum_le_sum_abs]
    --> ⊢ ∑ i ∈ range (exTall (inBlock p t)), |S.N (inFrom p t) r i * block (inBlock p t) i c| ≤ …
    simp only [abs_mul]
    --> ⊢ ∑ x ∈ range (exTall (inBlock p t)), |S.N (inFrom p t) r x| * |block (inBlock p t) x c| ≤ …
    grw [hb ‹_›, hB, sum_const, card_range, nsmul_eq_mul, l]
    --> ⊢ 2 ^ exLog (exTall (inBlock p t)) * (2 ^ B * 2 ^ (exBig (inBlock p t / 2) + 16)) ≤ …
    exact le_of_eq (by ring)
  --> h✝ : ¬inKind p = 0
  --> ⊢ |circuit.coef p t * if inKind p = 2 then S.N (inFrom p t) c r else S.N (inFrom p t) r c| ≤ (2 ^ ∑ i ∈ range 3, exLog (ot (exFactor k i))) * 2 ^ B
  · rw [abs_mul, Circuit.coef, abs_prod, ← prod_pow_eq_pow_sum]
    --> ⊢ (∏ x ∈ range 3, |↑(circuit.factor p t x) - 2 ^ 62|) * |…| ≤ (∏ i ∈ range 3, 2 ^ exLog (ot (exFactor k i))) * 2 ^ B
    gcongr with i hi
    --> i : ℕ;  hi : i ∈ range 3  ⊢ |↑(circuit.factor p t i) - 2 ^ 62| ≤ 2 ^ exLog (ot (exFactor k i))
    · have a (z b : ℕ) : |(z : ℤ) - b| ≤ (z - b + (b - z) : ℕ) := by rw [abs_le]; /-> ⊢ -↑(z - b + (b - z)) ≤ ↑z - ↑b ∧ ↑z - ↑b ≤ ↑(z - b + (b - z)) -/ omega
      rw [hf i (mem_range.1 hi), exGiven, if_neg ‹_›]
      --> ⊢ |↑(circuit.factor p t i) - 2 ^ 62| ≤ 2 ^ exLog (ot (inFactor p t i))
      exact (a _ 4611686018427387904).trans (l _)
    --> ⊢ |if inKind p = 2 then S.N (inFrom p t) c r else S.N (inFrom p t) r c| ≤ 2 ^ B
    · split <;> apply hB

theorem origin {k} (e : exTermOk n t k g p mode kind = 1) (hn : n < exNodes) (hm : exMode n ≤ 2) (m : mode = exMode n) :
    g < n ∧ g < exNodes ∧ exMode g ≤ 2 ∧ exJob g = exJob n ∧ exLabel g = inFrom p (exIndex k) := by
  have := ok (ok e).1
  --> this : g < n ∧ exJob g = exJob n ∧ exLabel g = inFrom p (exIndex k) ∧ exMode g = if kind = 2 then 2 * mode % 3 else mode
  split_ifs at this <;> omega

theorem bounded (h : Ex.Num.Facts) (hn : n < exNodes) (hm : exMode n ≤ 2) : S.Whole (exLabel n) ∧ ∀ r c, |S.N (exLabel n) r c| ≤ 2 ^ exBits n := by
  induction n using Nat.strong_induction_on with | _ n ih
  --> ih : ∀ m < n, m < exNodes → exMode m ≤ 2 → S.Whole (exLabel m) ∧ ∀ (r c : ℕ), |S.N (exLabel m) r c| ≤ 2 ^ exBits m
  have e := ok ((h.2.2.2.2.2.1 n hn).resolve_left hm.not_gt)
  --> e : if exKind n = 3 then oM n (exTerm0 n) (bq (exTerm0 n)) = 1 else if 2 < inKind (exLabel n) then exKind n = 5 ∧ exMode n = 0 ∧ exSized n 1 1 = 1 ∧ inKind (exLabel n) = 3 else exSumOk n (exTerm0 n) (exLabel n) (exMode n) (inKind (exLabel n)) = 1
  split_ifs at e with _ k
  --> _ : exKind n = 3;  e : oM n (exTerm0 n) (bq (exTerm0 n)) = 1
  · obtain ⟨lt, -, l, m⟩ := ok (ok e).2.1
    --> lt : bq (exTerm0 n) < n;  l : exLabel (bq (exTerm0 n)) = exLabel n;  m : exMode (bq (exTerm0 n)) = 0
    replace ih := l ▸ ih _ lt (lt.trans hn) (m.trans_le zero_le_two)
    --> ih : S.Whole (exLabel n) ∧ ∀ (r c : ℕ), |S.N (exLabel n) r c| ≤ 2 ^ exBits (bq (exTerm0 n))
    exact ih.imp_right fun u r c => (u r c).trans (pow_le_pow_right₀ one_le_two (ok e).2.2.1)
  --> _ : ¬exKind n = 3;  k : 2 < inKind (exLabel n)
  --> e : exKind n = 5 ∧ exMode n = 0 ∧ exSized n 1 1 = 1 ∧ inKind (exLabel n) = 3
  · exact (S.one e.2.2.2).imp_right fun u => by simp [u, one_le_pow₀]
  --> _ : ¬exKind n = 3;  k : ¬2 < inKind (exLabel n)
  --> e : exSumOk n (exTerm0 n) (exLabel n) (exMode n) (inKind (exLabel n)) = 1
  · obtain ⟨kind, u, -⟩ := ok e
    --> kind : if inKind (exLabel n) = 0 ∧ exMode n ≠ 2 ∨ inKind (exLabel n) = 2 ∧ exMode n = 0 then exKind n = inKind (exLabel n) else exKind n = 1 ∨ exKind n = 7 ∧ exTerms n = 1 ∧ ∀ i < 3, exFactor (exTag n (exTerm0 n)) i = 4611686018427387905
    --> u : exTermsOk n (exTerm0 n) (exLabel n) (exMode n) (inKind (exLabel n)) = 1
    replace u (i hi) := (ok (terms_ok u i hi)).1
    --> u : ∀ i < exTerms n, exTermOk n (exTerm0 n + i) (exTag n (exTerm0 n + i)) (bq (exTerm0 n + i)) (exLabel n) (exMode n) (inKind (exLabel n)) = 1
    replace ih (i hi) := have o := origin (u i hi) hn hm rfl; o.2.2.2.2 ▸ ih _ o.1 o.2.1 o.2.2.1
    --> ih : ∀ i < exTerms n, S.Whole (inFrom (exLabel n) (exIndex (exTag n (exTerm0 n + i)))) ∧ ∀ (r c : ℕ), |S.N (inFrom (exLabel n) (exIndex (exTag n (exTerm0 n + i)))) r c| ≤ 2 ^ exBits (bq (exTerm0 n + i))
    refine (S.expand h k e fun i hi => (ih i hi).1).imp_right fun e r c => ?_
    --> e : S.N (exLabel n) = ∑ i ∈ range (exTerms n), S.term (exLabel n) (exIndex (exTag n (exTerm0 n + i)))
    --> r c : ℕ
    have b (i) (hi : i ∈ range (exTerms n)) : 2 ^ exLog (exTerms n) * |S.term (exLabel n) (exIndex (exTag n (exTerm0 n + i))) r c| ≤ 2 ^ exBits n := by
      rw [mem_range] at hi
      --> hi : i < exTerms n
      obtain ⟨-, b, f, u⟩ := ok (u i hi)
      --> b : exLog (exTerms n) + (exGain (exLabel n) (exTag n (exTerm0 n + i)) + exBits (bq (exTerm0 n + i))) ≤ exBits n
      --> f : ∀ i_1 < 3, exFactor (exTag n (exTerm0 n + i)) i_1 = exGiven (exLabel n) (exIndex (exTag n (exTerm0 n + i))) i_1
      --> u : if exMode n = 2 ∧ inKind (exLabel n) = 0 then exRowsOk n (exTerm0 n + i) (bq (exTerm0 n + i)) (fS (exTerm0 n + i)) (inBlock (exLabel n) (exIndex (exTag n (exTerm0 n + i)))) (lJ (exTerm0 n + i)) = 1 else exPlainOk n (exTerm0 n + i) (bq (exTerm0 n + i)) (exLabel n) (exIndex (exTag n (exTerm0 n + i))) = 1
      grw [← pow_le_pow_right₀ one_le_two b, S.term_le rfl f (fun z k c => ?_) (ih i hi).2, ← pow_add]
      --> z : inKind (exLabel n) = 0;  k : ℕ
      --> ⊢ |block (inBlock (exLabel n) (exIndex (exTag n (exTerm0 n + i)))) k c| ≤ 2 ^ (exBig (inBlock (exLabel n) (exIndex (exTag n (exTerm0 n + i))) / 2) + 16)
      split_ifs at u with m
      --> m : exMode n = 2 ∧ inKind (exLabel n) = 0
      --> u : exRowsOk n (exTerm0 n + i) (bq (exTerm0 n + i)) (fS (exTerm0 n + i)) (inBlock (exLabel n) (exIndex (exTag n (exTerm0 n + i)))) (lJ (exTerm0 n + i)) = 1
      · rw [← block_mate, show ∀ b, b / 2 = exMate b / 2 by unfold exMate; /-> ⊢ ∀ (b : ℕ), b / 2 = (b + 1 - 2 * (b % 2)) / 2 -/ omega]
        --> ⊢ |block (exMate …) c k| ≤ 2 ^ (exBig (exMate (inBlock (exLabel n) (exIndex (exTag n (exTerm0 n + i)))) / 2) + 16)
        exact block_le h (ok (ok u).2.2.2.2.2.2.2.1).2.2.2 _ _
      --> m : ¬(exMode n = 2 ∧ inKind (exLabel n) = 0)
      --> u : exPlainOk n (exTerm0 n + i) (bq (exTerm0 n + i)) (exLabel n) (exIndex (exTag n (exTerm0 n + i))) = 1
      · rw [if_pos (by omega), z] at kind
        --> kind : exKind n = 0
        exact block_le h (ok ((if_pos kind).mp (ok u).2.2).1).2.2.2 _ _
    refine le_of_mul_le_mul_left ?_ (pow_pos two_pos (exLog (exTerms n)))
    --> ⊢ 2 ^ exLog (exTerms n) * |S.N (exLabel n) r c| ≤ 2 ^ exLog (exTerms n) * 2 ^ exBits n
    grw [e, Finset.sum_apply, Finset.sum_apply, abs_sum_le_sum_abs, mul_sum, sum_le_sum b, sum_const, card_range, nsmul_eq_mul]
    --> ⊢ ↑(exTerms n) * 2 ^ exBits n ≤ 2 ^ exLog (exTerms n) * 2 ^ exBits n
    gcongr; /-> ⊢ ↑(exTerms n) ≤ 2 ^ exLog (exTerms n) -/ exact mod_cast (lt_log _).le

end Solution
end
end SB.Ex

end

section -- Ex.Node



/-! Each node holds its label's matrix, seen through its view. -/

namespace SB.Ex
open Numerics Finset
noncomputable section
variable (q x j : ℕ)

def seen (n r c : ℕ) : (ℕ → ℕ → ℤ) →+ ZMod q := .mk' (fun M => if exMode n = 0 then M r c else
  ∑ a ∈ range (exSpan n), mat q x j (exView n) (exSpan n) r a * if exMode n = 1 then (M a c : ZMod q) else M c a)
  fun _ _ => by split_ifs <;> simp [mul_add, sum_add_distrib]

variable {q x j} [NeZero q] (S : Solution) (h : Ex.Num.Facts) {n t g m b p a r c l : ℕ} (i : In j n r c)
include h i

theorem view_eq (e : exRowsOk n t g m b a = 1) {k} (hk : k < exTall b) :
    mat q x j (exView g) (exTall b) (a + r) k = ∑ c ∈ range (exWide b), mat q x j (exView n) (exWide b) r c * block b k c := by
  obtain ⟨sh, one, u, base⟩ := (ok e).2.2.2.2.2
  --> sh : i4 m n 0 (exTall b) = 1;  one : exTerms m = 1
  --> u : exTimes m (exTerm0 m) (exView n) (exMate b) = 1
  --> base : exBase m = exView g + a * exWidth (exTall b)
  obtain ⟨lt, job, kind, sh⟩ := ok sh
  --> lt : m < exNodes;  job : exJob m = exJob n;  kind : exKind m = 0
  --> sh : exSized m (exRows n) (exTall b) = 1
  have := ok sh
  --> this : exRows m = exRows n ∧ exCols m = exTall b
  have v := val_sum (q := q) (x := x) (r := r) (c := k) h ⟨lt, job.trans i.job, this.1 ▸ i.row, by omega⟩ (F := fun _ => _) (.inl (by omega))
    fun t ht => (if_pos kind).mpr ⟨exView n, exMate b, by rwa [show t = 0 by omega], rfl⟩
  --> v : val q x j m r k = ∑ t ∈ range (exTerms m), ∑ k_1 ∈ range (exTall (exMate b)), mat q x j (exView n) (exTall (exMate b)) r k_1 * ↑(block (exMate b) k_1 k)
  simp only [one, sum_range_one, block_mate] at v
  --> v : val q x j m r k = ∑ x_1 ∈ range (exTall (exMate b)), mat q x j (exView n) (exTall (exMate b)) r x_1 * ↑(block b k x_1)
  rw [exWide, ← v, val_outer (outer h lt (by omega)), base, this.2, mat, mat, word, word, add_mul, add_assoc]

theorem rows_adds (e : exRowsOk n t g m (inBlock p l) a = 1) (hk : exKind n = 1 ∨ exKind n = 7) (hp : inKind p = 0)
    (hn : exMode n = 2) (hg : exMode g = 2) (hf : factor (exTag n t) = 1)
    (ih : ∀ r < exRows g, ∀ c < exCols g, val q x j g r c = seen q x j g r c (S.N (inFrom p l))) :
    Adds q x j n t r c (seen q x j n r c (S.term p l)) := by
  obtain ⟨sn, sg, cols, le, u, -⟩ := ok e
  --> sn : exSpan n = exWide (inBlock p l);  sg : exSpan g = exTall (inBlock p l)
  --> cols : exCols g = exCols n;  le : a + exRows n ≤ exRows g
  --> u : exReads n t (exSpace g) (exBase g + a * exPitch (exSpace g) (exCols n)) (exRows n) (exCols n) = 1
  refine (if_neg (by omega)).mpr ⟨_, _, _, _, r, c, u, (if_neg (by omega)).mpr ⟨rfl, rfl⟩, i.row, i.col, ?_⟩
  --> ⊢ (seen q x j n r c) (S.term p l) = ↑(factor (exTag n t)) * held q x j (exSpace g) (exBase g + a * exPitch (exSpace g) (exCols n)) (exCols n) r c
  replace ih := ih (a + r) (by have := i.row; omega) c (cols ▸ i.col)
  --> ih : val q x j g (a + r) c = (seen q x j g (a + r) c) (S.N (inFrom p l))
  rw [val, cols, held_add] at ih
  --> ih : held q x j (exSpace g) (exBase g + a * exPitch (exSpace g) (exCols n)) (exCols n) r c = …
  rw [hf, Int.cast_one, one_mul, ih]
  --> ⊢ (seen q x j n r c) (S.term p l) = (seen q x j g (a + r) c) (S.N (inFrom p l))
  simp +decide only [seen, AddMonoidHom.mk'_apply, hn, hg, sn, sg, Solution.term, hp, ↓reduceIte, Int.cast_sum, mul_sum, Int.cast_mul]
  --> ⊢ ∑ x_1 ∈ range (exWide (inBlock p l)), ∑ i ∈ range (exTall (inBlock p l)), mat q x j (exView n) (exWide (inBlock p l)) r x_1 * (↑(S.N (inFrom p l) c i) * ↑(block (inBlock p l) i x_1)) = ∑ x_1 ∈ range (exTall (inBlock p l)), mat q x j (exView g) (exTall (inBlock p l)) (a + r) x_1 * ↑(S.N (inFrom p l) c x_1)
  refine sum_comm.trans (sum_congr rfl fun k hk => ?_)
  --> k : ℕ;  hk : k ∈ range (exTall (inBlock p l))
  --> ⊢ ∑ x_1 ∈ range (exWide (inBlock p l)), … * (↑(S.N (inFrom p l) c k) * ↑(block (inBlock p l) k x_1)) = mat q x j (exView g) (exTall (inBlock p l)) (a + r) k * ↑(S.N (inFrom p l) c k)
  rw [view_eq h i e (mem_range.1 hk), sum_mul]
  --> ⊢ … = ∑ i ∈ range (exWide (inBlock p l)), mat q x j (exView n) (exWide (inBlock p l)) r i * ↑(block (inBlock p l) k i) * ↑(S.N (inFrom p l) c k)
  exact sum_congr rfl fun _ _ => by ring

omit h [NeZero q] in
theorem plain_adds (e : exPlainOk n t g p l = 1) (hn : exMode n ≤ 2) (hp : ¬(exMode n = 2 ∧ inKind p = 0))
    (h0 : exKind n = 0 ↔ inKind p = 0) (h2 : exKind n = 2 ↔ inKind p = 2 ∧ exMode n = 0)
    (hg : exMode g = if inKind p = 2 then 2 * exMode n % 3 else exMode n) (hf : inKind p ≠ 0 → factor (exTag n t) = circuit.coef p l)
    (ih : ∀ r < exRows g, ∀ c < exCols g, val q x j g r c = seen q x j g r c (S.N (inFrom p l))) :
    Adds q x j n t r c (seen q x j n r c (S.term p l)) := by
  obtain ⟨view, span, e⟩ := ok e
  --> view : exView g = exView n;  span : exSpan g = exSpan n
  --> e : if exKind n = 0 then exTimes n t (exBase g) (inBlock p l) = 1 ∧ exSpace g = 0 ∧ exSized g (exRows n) (exTall (inBlock p l)) = 1 else exReads n t (exSpace g) (exBase g) (exRows g) (exCols g) = 1 ∧ if exKind n = 2 then exSized g (exCols n) (exRows n) = 1 else exSized g (exRows n) (exCols n) = 1
  obtain ⟨-, -, hr, hc⟩ := i
  --> hr : r < exRows n;  hc : c < exCols n
  simp only [val, seen, AddMonoidHom.mk'_apply, view, span, hg] at ih
  --> ih : ∀ r < exRows g, ∀ c < exCols g, held q x j (exSpace g) (exBase g) (exCols g) r c = if (if inKind p = 2 then 2 * exMode n % 3 else exMode n) = 0 then ↑(S.N (inFrom p l) r c) else ∑ x_1 ∈ range (exSpan n), mat q x j (exView n) (exSpan n) r x_1 * if (if inKind p = 2 then 2 * exMode n % 3 else exMode n) = 1 then ↑(S.N (inFrom p l) x_1 c) else ↑(S.N (inFrom p l) c x_1)
  simp only [Adds, seen, AddMonoidHom.mk'_apply, Solution.term, h0] at e ⊢
  --> e : if inKind p = 0 then … else …  ⊢ (long)
  by_cases k : inKind p = 0 <;> simp only [k, ↓reduceIte] at e ⊢
  --> k : inKind p = 0
  --> e : exTimes n t (exBase g) (inBlock p l) = 1 ∧ exSpace g = 0 ∧ exSized g (exRows n) (exTall (inBlock p l)) = 1
  --> ⊢ (long)
  · obtain ⟨u, v⟩ := ok e.2.2
    --> u : exRows g = exRows n;  v : exCols g = exTall (inBlock p l)  ⊢ (long)
    rw [u, v, if_neg (c := _ = 2) (by omega)] at ih
    --> ih : ∀ r < exRows n, ∀ c < exTall (inBlock p l), held q x j (exSpace g) (exBase g) (exTall (inBlock p l)) r c = if exMode n = 0 then ↑(S.N (inFrom p l) r c) else ∑ x_1 ∈ range (exSpan n), … * if exMode n = 1 then ↑(S.N (inFrom p l) x_1 c) else ↑(S.N (inFrom p l) c x_1)
    --> ⊢ (long)
    simp only [held, if_pos e.2.1] at ih
    --> ih : ∀ r < exRows n, ∀ c < exTall (inBlock p l), mat q x j (exBase g) (exTall (inBlock p l)) r c = …
    --> ⊢ (long)
    refine ⟨_, _, e.1, .trans ?_ (sum_congr rfl fun k hk => congrArg (· * _) (ih r hr k (mem_range.1 hk))).symm⟩
    split_ifs <;> [simp; skip; omega]
    --> h✝¹ : ¬exMode n = 0;  h✝ : exMode n = 1
    --> ⊢ ∑ x_1 ∈ range (exSpan n), mat q x j (exView n) (exSpan n) r x_1 * ↑(∑ k ∈ range (exTall (inBlock p l)), S.N (inFrom p l) x_1 k * block (inBlock p l) k c) = ∑ x_1 ∈ range (exTall (inBlock p l)), (∑ x_2 ∈ range (exSpan n), mat q x j (exView n) (exSpan n) r x_2 * ↑(S.N (inFrom p l) x_2 x_1)) * ↑(block (inBlock p l) x_1 c)
    simp only [Int.cast_sum, Int.cast_mul, mul_sum, sum_mul, mul_assoc]
    --> ⊢ ∑ x_1 ∈ range (exSpan n), ∑ i ∈ range (exTall (inBlock p l)), … * (↑(S.N (inFrom p l) x_1 i) * ↑(block (inBlock p l) i c)) = ∑ x_1 ∈ range (exTall (inBlock p l)), ∑ x_2 ∈ range (exSpan n), … * (↑(S.N (inFrom p l) x_2 x_1) * ↑(block (inBlock p l) x_1 c))
    exact sum_comm
  --> k : ¬inKind p = 0
  --> e : exReads n t (exSpace g) (exBase g) (exRows g) (exCols g) = 1 ∧ if exKind n = 2 then exSized g (exCols n) (exRows n) = 1 else exSized g (exRows n) (exCols n) = 1
  --> ⊢ (long)
  · obtain ⟨u, e⟩ := e
    --> u : exReads n t (exSpace g) (exBase g) (exRows g) (exCols g) = 1
    --> e : if exKind n = 2 then exSized g (exCols n) (exRows n) = 1 else exSized g (exRows n) (exCols n) = 1
    --> ⊢ (long)
    split_ifs at e with f <;> obtain ⟨v, w⟩ := ok e
    --> f : exKind n = 2;  e : exSized g (exCols n) (exRows n) = 1;  v : exRows g = exCols n
    --> w : exCols g = exRows n  ⊢ (long)
    · refine ⟨_, _, _, _, c, r, u, by simp [f], by omega, by omega, ?_⟩
      rw [ih _ (by omega) _ (by omega), hf k]
      simp [h2.1 f]
    --> f : ¬exKind n = 2;  e : exSized g (exRows n) (exCols n) = 1;  v : exRows g = exRows n
    --> w : exCols g = exCols n  ⊢ (long)
    · refine ⟨_, _, _, _, r, c, u, by simp [f], by omega, by omega, ?_⟩
      rw [ih _ (by omega) _ (by omega), hf k]
      rw [h2] at f
      --> f : ¬(inKind p = 2 ∧ exMode n = 0)  ⊢ (long)
      by_cases z : inKind p = 2 <;> interval_cases exMode n <;> simp [z, mul_sum, mul_left_comm] at f ⊢

theorem correct (hq : q ≤ 2 ^ 48) (hm : exMode n ≤ 2) : val q x j n r c = seen q x j n r c (S.N (exLabel n)) := by
  induction n using Nat.strong_induction_on generalizing r c with | _ n ih
  --> ih : ∀ m < n, ∀ {r c : ℕ}, In j m r c → exMode m ≤ 2 → val q x j m r c = (seen q x j m r c) (S.N (exLabel m))
  have e := ok ((h.2.2.2.2.2.1 n i.node).resolve_left hm.not_gt)
  --> e : if exKind n = 3 then oM n (exTerm0 n) (bq (exTerm0 n)) = 1 else if 2 < inKind (exLabel n) then exKind n = 5 ∧ exMode n = 0 ∧ exSized n 1 1 = 1 ∧ inKind (exLabel n) = 3 else exSumOk n (exTerm0 n) (exLabel n) (exMode n) (inKind (exLabel n)) = 1
  split_ifs at e with kind k
  --> kind : exKind n = 3;  e : oM n (exTerm0 n) (bq (exTerm0 n)) = 1
  · obtain ⟨mode, e, -, hs, sh, u⟩ := ok e
    --> mode : exMode n = 2;  e : exIs (bq (exTerm0 n)) n (exJob n) (exLabel n) 0 = 1
    --> hs : exSpace (bq (exTerm0 n)) = 0;  sh : exSized (bq (exTerm0 n)) (exCols n) (exSpan n) = 1
    --> u : ∀ c < 3, exPlaneOk n (exTerm0 n + c) c (fS (exTerm0 n + c)) (bq (exTerm0 n)) (exSpan n) = 1
    obtain ⟨lt, job, l, m⟩ := ok e
    --> lt : bq (exTerm0 n) < n;  job : exJob (bq (exTerm0 n)) = exJob n
    --> l : exLabel (bq (exTerm0 n)) = exLabel n;  m : exMode (bq (exTerm0 n)) = 0
    rw [val_switch h hq i kind u]
    --> ⊢ ∑ k ∈ range (exSpan n), mat q x j (exView n) (exSpan n) r k * mat q x j (exBase (bq (exTerm0 n))) (exSpan n) c k = …
    simp +decide only [seen, AddMonoidHom.mk'_apply, mode, ↓reduceIte]
    --> ⊢ … = ∑ x_1 ∈ range (exSpan n), mat q x j (exView n) (exSpan n) r x_1 * ↑(S.N (exLabel n) c x_1)
    refine sum_congr rfl fun k hk => congrArg _ ?_
    --> k : ℕ;  hk : k ∈ range (exSpan n)
    --> ⊢ mat q x j (exBase (bq (exTerm0 n))) (exSpan n) c k = ↑(S.N (exLabel n) c k)
    have := ih _ lt (r := c) (c := k) ⟨lt.trans i.node, job.trans i.job, (ok sh).1 ▸ i.col, (ok sh).2 ▸ mem_range.1 hk⟩ (by omega)
    --> this : val q x j (bq (exTerm0 n)) c k = (seen q x j (bq (exTerm0 n)) c k) (S.N (exLabel (bq (exTerm0 n))))
    simpa only [val_outer hs, (ok sh).2, seen, AddMonoidHom.mk'_apply, if_pos m, l] using this
  --> kind : ¬exKind n = 3;  k : 2 < inKind (exLabel n)
  --> e : exKind n = 5 ∧ exMode n = 0 ∧ exSized n 1 1 = 1 ∧ inKind (exLabel n) = 3
  · obtain ⟨kind, m, sh, k⟩ := e
    --> kind : exKind n = 5;  m : exMode n = 0;  sh : exSized n 1 1 = 1;  k : inKind (exLabel n) = 3
    obtain ⟨rfl, rfl⟩ : r = 0 ∧ c = 0 := by have := ok sh; cases i; /-> this : exRows n = 1 ∧ exCols n = 1;  node✝ : n < exNodes;  job✝ : exJob n = j;  row✝ : r < exRows n;  col✝ : c < exCols n -/ omega
    --> ⊢ val q x j n 0 0 = (seen q x j n 0 0) (S.N (exLabel n))
    simp [val_slice h i two_pos kind, (S.one k).2, seen, m]
  --> kind : ¬exKind n = 3;  k : ¬2 < inKind (exLabel n)
  --> e : exSumOk n (exTerm0 n) (exLabel n) (exMode n) (inKind (exLabel n)) = 1
  · obtain ⟨kind, u, -⟩ := ok e
    --> kind : if inKind (exLabel n) = 0 ∧ exMode n ≠ 2 ∨ inKind (exLabel n) = 2 ∧ exMode n = 0 then exKind n = inKind (exLabel n) else exKind n = 1 ∨ exKind n = 7 ∧ exTerms n = 1 ∧ ∀ i < 3, exFactor (exTag n (exTerm0 n)) i = 4611686018427387905
    --> u : exTermsOk n (exTerm0 n) (exLabel n) (exMode n) (inKind (exLabel n)) = 1
    replace u (i hi) := (ok (Solution.terms_ok u i hi)).1
    --> u : ∀ i < exTerms n, exTermOk n (exTerm0 n + i) (exTag n (exTerm0 n + i)) (bq (exTerm0 n + i)) (exLabel n) (exMode n) (inKind (exLabel n)) = 1
    have o (t ht) := Solution.origin (u t ht) i.node hm rfl
    --> o : ∀ t < exTerms n, bq (exTerm0 n + t) < n ∧ bq (exTerm0 n + t) < exNodes ∧ exMode (bq (exTerm0 n + t)) ≤ 2 ∧ exJob (bq (exTerm0 n + t)) = exJob n ∧ exLabel (bq (exTerm0 n + t)) = inFrom (exLabel n) (exIndex (exTag n (exTerm0 n + t)))
    rw [(S.expand h k e fun t ht => have o := o t ht; o.2.2.2.2 ▸ (S.bounded h o.2.1 o.2.2.1).1).2, map_sum]
    --> ⊢ val q x j n r c = ∑ x_1 ∈ range (exTerms n), (seen q x j n r c) (S.term (exLabel n) (exIndex (exTag n (exTerm0 n + x_1))))
    refine val_sum h i (by split_ifs at kind; exacts [.inl (by omega), kind.imp_left (by omega)]) fun t ht => ?_
    --> t : ℕ;  ht : t < exTerms n
    --> ⊢ Adds q x j n (exTerm0 n + t) r c ((seen q x j n r c) (S.term (exLabel n) (exIndex (exTag n (exTerm0 n + t)))))
    obtain ⟨lt, node, mode, job, l⟩ := o t ht
    --> lt : bq (exTerm0 n + t) < n;  node : bq (exTerm0 n + t) < exNodes
    --> mode : exMode (bq (exTerm0 n + t)) ≤ 2;  job : exJob (bq (exTerm0 n + t)) = exJob n
    --> l : exLabel (bq (exTerm0 n + t)) = inFrom (exLabel n) (exIndex (exTag n (exTerm0 n + t)))
    replace ih (r hr c hc) := l ▸ ih _ lt (r := r) (c := c) ⟨node, job.trans i.job, hr, hc⟩ mode
    --> ih : ∀ r < exRows (bq (exTerm0 n + t)), ∀ c < exCols (bq (exTerm0 n + t)), val q x j (bq (exTerm0 n + t)) r c = (seen q x j (bq (exTerm0 n + t)) r c) (S.N (inFrom (exLabel n) (exIndex (exTag n (exTerm0 n + t)))))
    obtain ⟨e, -, f, u⟩ := ok (u t ht)
    --> e : exIs (bq (exTerm0 n + t)) n (exJob n) (inFrom (exLabel n) (exIndex (exTag n (exTerm0 n + t)))) (if inKind (exLabel n) = 2 then 2 * exMode n % 3 else exMode n) = 1
    --> f : ∀ i < 3, exFactor (exTag n (exTerm0 n + t)) i = exGiven (exLabel n) (exIndex (exTag n (exTerm0 n + t))) i
    --> u : if exMode n = 2 ∧ inKind (exLabel n) = 0 then exRowsOk n (exTerm0 n + t) (bq (exTerm0 n + t)) (fS (exTerm0 n + t)) (inBlock (exLabel n) (exIndex (exTag n (exTerm0 n + t)))) (lJ (exTerm0 n + t)) = 1 else exPlainOk n (exTerm0 n + t) (bq (exTerm0 n + t)) (exLabel n) (exIndex (exTag n (exTerm0 n + t))) = 1
    have m := (ok e).2.2.2
    --> m : exMode (bq (exTerm0 n + t)) = if inKind (exLabel n) = 2 then 2 * exMode n % 3 else exMode n
    replace f : factor (exTag n (exTerm0 n + t)) = if inKind (exLabel n) = 0 then 1 else circuit.coef (exLabel n) (exIndex (exTag n (exTerm0 n + t))) := by
      rw [factor, prod_congr rfl fun i hi => by rw [f i (mem_range.1 hi), exGiven]]
      --> ⊢ ∏ i ∈ range 3, (↑(if inKind (exLabel n) = 0 then 4611686018427387905 else inFactor (exLabel n) (exIndex (exTag n (exTerm0 n + t))) i) - 2 ^ 62) = …
      split <;> rfl
    split_ifs at u with z
    --> z : exMode n = 2 ∧ inKind (exLabel n) = 0
    --> u : exRowsOk n (exTerm0 n + t) (bq (exTerm0 n + t)) (fS (exTerm0 n + t)) (inBlock (exLabel n) (exIndex (exTag n (exTerm0 n + t)))) (lJ (exTerm0 n + t)) = 1
    · rw [if_neg (by omega)] at kind m
      --> kind : exKind n = 1 ∨ exKind n = 7 ∧ exTerms n = 1 ∧ ∀ i < 3, exFactor (exTag n (exTerm0 n)) i = 4611686018427387905
      --> m : exMode (bq (exTerm0 n + t)) = exMode n
      exact rows_adds S h i u (kind.imp_right (·.1)) z.2 z.1 (m.trans z.1) (f.trans (if_pos z.2)) ih
    --> z : ¬(exMode n = 2 ∧ inKind (exLabel n) = 0)
    --> u : exPlainOk n (exTerm0 n + t) (bq (exTerm0 n + t)) (exLabel n) (exIndex (exTag n (exTerm0 n + t))) = 1
    · refine plain_adds S i u hm z ?_ ?_ m (fun z => f.trans (if_neg z)) ih <;> clear * - kind z <;> split_ifs at kind <;> omega

end
end SB.Ex

end

section -- Ex.Prime


/-! A nonzero integer polynomial seldom vanishes at a random point modulo a random prime. -/

namespace SB.Ex
open Finset Chance MeasureTheory ProbabilityTheory Polynomial
noncomputable section

def past : Filtration ℕ (inferInstance : MeasurableSpace Draw) :=
  .natural (fun j d => uniform d j) fun j => (measurable_uniform j).stronglyMeasurable

theorem randint_past … (left out)

theorem comap_past (j) : .comap (uniform · j) inferInstance ≤ past j :=
  le_iSup₂ (f := fun i (_ : i ≤ j) => MeasurableSpace.comap (uniform · i) inferInstance) j le_rfl

/-- Rejection sampling. -/
theorem first_good {W : ℕ} {ε : ℝ} (hW : 0 < W) (hε : 0 ≤ ε) (good : ℕ → Prop) [DecidablePred good] (A E : ℕ → Set Draw)
    (hA : ∀ k, MeasurableSet[past 0] (A k)) (h0 : E 0 = ∅)
    (hs : ∀ n d, d ∈ E (n + 1) ↔ d ∈ if good (randint d (n + 1) W) then A (randint d (n + 1) W) else E n)
    (h : ∑ k ∈ range W, (if good k then law.real (A k) - ε else 0) ≤ 0) (n) : MeasurableSet[past n] (E n) ∧ law.real (E n) ≤ ε := by
  induction n with
  --> ⊢ MeasurableSet (E 0) ∧ law.real (E 0) ≤ ε
  | zero => simp [h0, hε]
  | succ n ih =>
    --> ih : MeasurableSet (E n) ∧ law.real (E n) ≤ ε  ⊢ MeasurableSet (E (n + 1)) ∧ law.real (E (n + 1)) ≤ ε
    have e : E (n + 1) = ⋃ k ∈ range W, {d | randint d (n + 1) W = k} ∩ if good k then A k else E n := by
      ext d; rw [hs, Set.mem_iUnion₂]
      --> d : Draw
      --> ⊢ (d ∈ if good (randint d (n + 1) W) then A (randint d (n + 1) W) else E n) ↔ ∃ i, ∃ (_ : i ∈ range W), d ∈ {d | randint d (n + 1) W = i} ∩ if good i then A i else E n
      exact ⟨fun h => ⟨_, mem_range.2 (randint_lt _ _ hW), rfl, h⟩, by rintro ⟨_, _, rfl, h⟩; /-> w✝ : randint d (n + 1) W ∈ range W;  h : d ∈ if good (randint d (n + 1) W) then A (randint d (n + 1) W) else E n  ⊢ d ∈ if good (randint d (n + 1) W) then A (randint d (n + 1) W) else E n -/ exact h⟩
    have u (k) := randint_past (n + 1) W (measurableSet_singleton k)
    --> u : ∀ (k : ℕ), MeasurableSet ((fun x => randint x (n + 1) W) ⁻¹' {k})
    have v (k) : MeasurableSet[past n] (if good k then A k else E n) := by split; /-> h✝ : good k  ⊢ MeasurableSet (A k) -/ exacts [past.mono n.zero_le _ (hA k), ih.1]
    have w (k) (hk : k ∈ range W) : law.real ({d | randint d (n + 1) W = k} ∩ if good k then A k else E n) ≤
        1 / W * ((if good k then law.real (A k) - ε else 0) + ε) := by
      have := (Indep_iff _ _ _).1 (indep_uniform.indep_comap_natural_of_lt _ n.lt_succ_self) _ _ (u k) (v k)
      --> this : law ((fun x => randint x (n + 1) W) ⁻¹' {k} ∩ if good k then A k else E n) = law ((fun x => randint x (n + 1) W) ⁻¹' {k}) * law (if good k then A k else E n)
      refine ((congrArg _ this).trans ENNReal.toReal_mul).trans_le
        (mul_le_mul (law_randint _ (mem_range.1 hk)).le ?_ ENNReal.toReal_nonneg (by positivity))
      --> ⊢ (law (if good k then A k else E n)).toReal ≤ (if good k then law.real (A k) - ε else 0) + ε
      split; /-> h✝ : good k  ⊢ (law (A k)).toReal ≤ law.real (A k) - ε + ε -/ exacts [(sub_add_cancel ..).ge, ih.2.trans (zero_add _).ge]
    rw [e]
    --> ⊢ MeasurableSet (⋃ k ∈ range W, {d | randint d (n + 1) W = k} ∩ if good k then A k else E n) ∧ law.real (⋃ k ∈ range W, {d | randint d (n + 1) W = k} ∩ if good k then A k else E n) ≤ ε
    refine ⟨measurableSet_biUnion _ fun k _ => (comap_past _ _ (u k)).inter (past.mono n.le_succ _ (v k)), ?_⟩
    --> ⊢ law.real (⋃ k ∈ range W, {d | randint d (n + 1) W = k} ∩ if good k then A k else E n) ≤ ε
    grw [measureReal_biUnion_finset_le, sum_le_sum w, ← mul_sum, sum_add_distrib, h]
    --> ⊢ 1 / ↑W * (0 + ∑ x ∈ range W, ε) ≤ ε
    simp [hW.ne']

theorem many_primes {L N : ℕ} (hL : L = 2 ^ 43) (hN : N = 7 * 2 ^ 43) : (95e10 : ℝ) ≤ #{q ∈ Ioc L N | q.Prime} := by
  have l {x : ℝ} (a : 0 < x) (b : x ≤ 2 ^ 46) : x.log ≤ 46 * Real.log 2 := by simpa using Real.log_le_log a b
  have n : (N : ℝ) = 7 * 2 ^ 43 := mod_cast hN
  have e : Chebyshev.theta N = Chebyshev.theta L + ∑ q ∈ Ioc L N with q.Prime, Real.log q := by
    simp only [Chebyshev.theta, Nat.floor_natCast, sum_filter]; /-> ⊢ (∑ a ∈ Ioc 0 N, if Nat.Prime a then Real.log ↑a else 0) = (∑ a ∈ Ioc 0 L, if Nat.Prime a then Real.log ↑a else 0) + ∑ a ∈ Ioc L N, if Nat.Prime a then Real.log ↑a else 0 -/ rw [sum_Ioc_consecutive] <;> omega
  have a := sum_le_card_nsmul {q ∈ Ioc L N | q.Prime} (Real.log ·) _ fun q hq => by
    --> q : ℕ;  hq : q ∈ {q ∈ Ioc L N | Nat.Prime q}  ⊢ Real.log ↑q ≤ ?m.181
    simp only [mem_filter, mem_Ioc] at hq; /-> hq : (L < q ∧ q ≤ N) ∧ Nat.Prime q -/ apply l <;> norm_cast <;> omega
  --> a : ∑ x ∈ Ioc L N with Nat.Prime x, Real.log ↑x ≤ #({q ∈ Ioc L N | Nat.Prime q}) • (46 * Real.log 2)
  have b := Chebyshev.theta_ge N
  --> b : ↑N * Real.log 2 - Real.log (↑N + 1) - 2 * √↑N * Real.log ↑N ≤ Chebyshev.theta ↑N
  grw [e, a, Chebyshev.theta_le_log4_mul_x L.cast_nonneg, l (x := N + 1) (by linarith) (by linarith), l (x := N) (by linarith) (by linarith),
    show √N ≤ 2 ^ 23 from Real.sqrt_le_iff.2 ⟨by positivity, by linarith⟩] at b
  --> b : ↑N * Real.log 2 - 46 * Real.log 2 - 2 * 2 ^ 23 * (46 * Real.log 2) ≤ Real.log 4 * ↑L + #({q ∈ Ioc L N | Nat.Prime q}) • (46 * Real.log 2)
  rw [n, show (L : ℝ) = 2 ^ 43 from mod_cast hL, Real.log_four_eq, nsmul_eq_mul] at b
  --> b : 7 * 2 ^ 43 * Real.log 2 - 46 * Real.log 2 - 2 * 2 ^ 23 * (46 * Real.log 2) ≤ 2 * Real.log 2 * 2 ^ 43 + ↑(#({q ∈ Ioc L N | Nat.Prime q})) * (46 * Real.log 2)
  have := Real.log_pos one_lt_two
  --> this : 0 < Real.log 2
  exact le_of_mul_le_mul_right (by linarith) this

theorem few_divide {L B : ℕ} {D : ℤ} {S : Finset ℕ} (hL : 1 < L) (h0 : D ≠ 0) (hB : |D| ≤ L ^ B)
    (h : ∀ q ∈ S, L ≤ q ∧ q.Prime ∧ ↑q ∣ D) : #S ≤ B := by
  rw [← Nat.pow_le_pow_iff_right hL]
  --> ⊢ L ^ #S ≤ L ^ B
  grw [pow_card_le_prod S (·) L fun q hq => (h q hq).1, Nat.le_of_dvd (Int.natAbs_pos.2 h0)
    (prod_primes_dvd _ (fun q hq => (h q hq).2.1.prime) fun q hq => Int.natCast_dvd.1 (h q hq).2.2)]
  --> ⊢ D.natAbs ≤ L ^ B
  zify; /-> ⊢ |D| ≤ ↑L ^ B -/ exact hB

def Root (P : ℤ[X]) (q : ℕ) : Set Draw := {d | aeval (randint d 0 q : ZMod q) P = 0}

theorem few_roots {P : ℤ[X]} {q k : ℕ} (hq : q.Prime) (h : ¬↑q ∣ P.coeff k) : law.real (Root P q) ≤ P.natDegree / q := by
  have := Fact.mk hq
  --> this : Fact (Nat.Prime q)
  let S := {x ∈ range q | aeval ((x : ℕ) : ZMod q) P = 0}
  have lt {x} (hx : x ∈ S) := mem_range.1 (mem_filter.1 hx).1
  --> lt : ∀ {x : ℕ}, x ∈ S → x < q
  have z : P.map (algebraMap ℤ (ZMod q)) ≠ 0 := fun e => h <| by simpa [ZMod.intCast_zmod_eq_zero_iff_dvd] using congrArg (coeff · k) e
  have c : #S ≤ P.natDegree := by
    refine (card_le_card_of_injOn (t := (P.aroots (ZMod q)).toFinset) (↑) (fun x hx => ?_) fun x hx y hy e => ?_).trans
      ((Multiset.toFinset_card_le _).trans ((card_roots' _).trans natDegree_map_le))
    --> x : ℕ;  hx : x ∈ ↑S  ⊢ ↑x ∈ ↑(P.aroots (ZMod q)).toFinset
    · exact Multiset.mem_toFinset.2 (mem_aroots'.2 ⟨z, (mem_filter.1 hx).2⟩)
    --> x : ℕ;  hx : x ∈ ↑S;  y : ℕ;  hy : y ∈ ↑S;  e : ↑x = ↑y  ⊢ x = y
    · exact ((ZMod.natCast_eq_natCast_iff ..).1 e).eq_of_lt_of_lt (lt hx) (lt hy)
  have e : Root P q ⊆ ⋃ x ∈ S, {d | randint d 0 q = x} := fun d hd => Set.mem_biUnion (mem_filter.2 ⟨mem_range.2 (randint_lt _ _ hq.pos), hd⟩) rfl
  grw [measureReal_mono e (measure_ne_top _ _), measureReal_biUnion_finset_le, sum_congr rfl fun x hx => law_randint 0 (lt hx),
    sum_const, nsmul_eq_mul, c, mul_one_div]

theorem seldom {P : ℤ[X]} {L W B f : ℕ} (s : Draw → ℕ → ℕ) (hL : L = 2 ^ 43) (hW : W = 6 * 2 ^ 43) (h0 : ∀ d, s d 0 = 0)
    (hs : ∀ d n, s d (n + 1) = if (L + 1 + randint d (n + 1) W).Prime then L + 1 + randint d (n + 1) W else s d n)
    (hd : P.natDegree ≤ 2 * f) (hc : P.coeff f ≠ 0) (hB : |P.coeff f| ≤ L ^ B) (h : 100 * B + 22 * f ≤ 94000) (n) :
    law.real {d | s d n ≠ 0 ∧ d ∈ Root P (s d n)} ≤ 1 / 10 ^ 9 := by
  refine (first_good (W := W) (by omega) (by positivity) (fun k => (L + 1 + k).Prime) (fun k => Root P (L + 1 + k))
    (fun n => {d | s d n ≠ 0 ∧ d ∈ Root P (s d n)})
    (fun k => comap_past _ _ (randint_past 0 _ (t := {x : ℕ | aeval (x : ZMod (L + 1 + k)) P = 0}) trivial))
    (by simp [h0]) (fun n d => by rw [Set.mem_ofPred, hs]; split <;> simp) ?_ n).2
  --> ⊢ (∑ k ∈ range W, if Nat.Prime (L + 1 + k) then law.real (Root P (L + 1 + k)) - 1 / 10 ^ 9 else 0) ≤ 0
  have e : Ioc L (L + W) = Ico (L + 1) (L + 1 + W) := by ext; simp; /-> ⊢ L < a✝ → (a✝ ≤ L + W ↔ a✝ < L + 1 + W) -/ omega
  suffices ∑ q ∈ Ioc L (L + W) with q.Prime, (law.real (Root P q) - 1 / 10 ^ 9) ≤ 0 by
    --> this : ∑ q ∈ Ioc L (L + W) with Nat.Prime q, (law.real (Root P q) - 1 / 10 ^ 9) ≤ 0
    rwa [sum_filter, e, sum_Ico_eq_sum_range, Nat.add_sub_cancel_left] at this
  have m := many_primes (N := L + W) hL (by omega)
  --> m : 95e10 ≤ ↑(#({q ∈ Ioc L (L + W) | Nat.Prime q}))
  have hS : ∀ q ∈ {q ∈ Ioc L (L + W) | q.Prime}, L ≤ q ∧ q.Prime := by simp +contextual [le_of_lt]
  generalize {q ∈ Ioc L (L + W) | q.Prime} = S at *
  --> S : Finset ℕ;  m : 95e10 ≤ ↑(#S);  hS : ∀ q ∈ S, L ≤ q ∧ Nat.Prime q
  --> ⊢ ∑ q ∈ S, (law.real (Root P q) - 1 / 10 ^ 9) ≤ 0
  have b := few_divide (S := {q ∈ S | ↑q ∣ P.coeff f}) (by omega) hc hB (by simp +contextual [hS])
  --> b : #({q ∈ S | ↑q ∣ P.coeff f}) ≤ B
  have r (q) (hq : q ∈ S) : law.real (Root P q) - 1 / 10 ^ 9 ≤ (if ↑q ∣ P.coeff f then 1 else 0) - B / 95e10 := by
    rify at h
    --> h : 100 * ↑B + 22 * ↑f ≤ 94000
    split
    --> h✝ : ↑q ∣ P.coeff f  ⊢ law.real (Root P q) - 1 / 10 ^ 9 ≤ 1 - ↑B / 95e10
    · linarith [measureReal_le_one (μ := law) (s := Root P q), f.cast_nonneg (α := ℝ)]
    --> h✝ : ¬↑q ∣ P.coeff f  ⊢ law.real (Root P q) - 1 / 10 ^ 9 ≤ 0 - ↑B / 95e10
    · grw [few_roots (hS q hq).2 ‹_›, hd, ← show (2 : ℝ) ^ 43 ≤ q from mod_cast hL ▸ (hS q hq).1]
      --> ⊢ ↑(2 * f) / 2 ^ 43 - 1 / 10 ^ 9 ≤ 0 - ↑B / 95e10
      push_cast; /-> ⊢ 2 * ↑f / 2 ^ 43 - 1 / 10 ^ 9 ≤ 0 - ↑B / 95e10 -/ linarith
  grw [sum_le_sum r, sum_sub_distrib, sum_boole, b, sum_const, nsmul_eq_mul, ← m]
  --> ⊢ ↑B - 95e10 * (↑B / 95e10) ≤ 0
  linarith

end
end SB.Ex

end

section -- Ex.Main



/-! The verifier evaluates a polynomial, whose middle coefficient is the circuit's value. -/

namespace SB.Ex
open Numerics Finset Polynomial
noncomputable section

def joined (a : ℕ) : ℕ → ℤ
  | 0 => 0
  | n + 1 => exWord a - 32768 + 65536 * joined (a + 1) n

def long (i : ℕ) : ℤ := joined (exWord0 i) (exWords i)

theorem long_cast (i) : exLong i = long i := by
  rw [exLong, long]; generalize exWord0 i = a
  --> a : ℕ  ⊢ exWhole a (exWords i) = ↑(joined a (exWords i))
  induction exWords i generalizing a <;> rw [exWhole] <;> simp [joined, *]

theorem short_cast {q} [NeZero q] (i) : (exShort q i : ZMod q) = long i := by
  rw [exShort, long]; generalize exWord0 i = a
  --> a : ℕ  ⊢ ↑(exResidue q a (exWords i)) = ↑(joined a (exWords i))
  induction exWords i generalizing a <;> rw [exResidue] <;> simp [joined, minus_cast, sub_add_eq_add_sub, *]

def slice (e n r : ℕ) (M : ℕ → ℤ) : ℤ[X] :=
  ∑ a ∈ range n, monomial (if e = 0 then a % exF else exF - a % exF) (if a / exF = r then M a else 0)

theorem slice_degree (hF : 0 < exF) {e n r M} : (slice e n r M).natDegree ≤ exF :=
  natDegree_sum_le_of_forall_le _ _ fun a _ => (natDegree_monomial_le _).trans (by have := a.mod_lt hF; /-> this : a % exF < exF  ⊢ (if e = 0 then a % exF else exF - a % exF) ≤ exF -/ split <;> omega)

theorem slice_coeff (hF : 0 < exF) (n M N) :
    ∑ r ∈ range ((n - 1) / exF + 1), (slice 0 n r M * slice 1 n r N).coeff exF = ∑ a ∈ range n, M a * N a := by
  simp only [slice, sum_mul_sum, monomial_mul_monomial, finsetSum_coeff, coeff_monomial, one_ne_zero, ↓reduceIte]
  --> ⊢ (∑ x ∈ range ((n - 1) / exF + 1), ∑ x_1 ∈ range n, ∑ x_2 ∈ range n, if x_1 % exF + (exF - x_2 % exF) = exF then (if x_1 / exF = x then M x_1 else 0) * if x_2 / exF = x then N x_2 else 0 else 0) = ∑ a ∈ range n, M a * N a
  refine sum_comm.trans (sum_congr rfl fun a ha => ?_)
  --> a : ℕ;  ha : a ∈ range n
  --> ⊢ (∑ x ∈ range ((n - 1) / exF + 1), ∑ x_1 ∈ range n, if a % exF + (exF - x_1 % exF) = exF then (if a / exF = x then M a else 0) * if x_1 / exF = x then N x_1 else 0 else 0) = M a * N a
  have := a.mod_lt hF
  --> this : a % exF < exF
  rw [sum_eq_single_of_mem (a / exF) (mem_range_succ_iff.2 (Nat.div_le_div_right (Nat.le_sub_one_of_lt (mem_range.1 ha))))
    fun r _ e => by simp [e.symm], sum_eq_single_of_mem a ha fun b _ e => ?_, if_pos (by omega), if_pos rfl, if_pos rfl]
  --> b : ℕ;  x✝ : b ∈ range n;  e : b ≠ a
  --> ⊢ (if a % exF + (exF - b % exF) = exF then (if a / exF = a / exF then M a else 0) * if b / exF = a / exF then N b else 0 else 0) = 0
  have := b.mod_lt hF
  --> this : b % exF < exF
  split_ifs <;> [exact (e (Nat.ext_div_mod (n := exF) (by omega) (by omega))).elim; simp; simp; simp; rfl]

variable (S : Solution)

def meetPoly (j m : ℕ) : ℤ[X] := ∑ r ∈ range (exSlices j m), ∑ c ∈ range (exSize j m 3),
  slice 0 (exSize j m 2) r (S.N (inMeet j m 0) · c) * slice 1 (exSize j m 2) r (S.N (inMeet j m 1) · c)

def error : ℤ[X] := ∑ j ∈ range inJobs, C (long (1 + j)) * ∑ m ∈ range (inMeets j) with exTape j m < exTapes, meetPoly S j m -
  C (long 0) * ∑ i ∈ range (2 * exF), monomial i (long (1 + inJobs + i))

def meetValue (j m : ℕ) : ℝ := ∑ r ∈ range (exSize j m 2), ∑ c ∈ range (exSize j m 3), S.X (inMeet j m 0) r c * S.X (inMeet j m 1) r c

theorem error_degree (hF : 0 < exF) : (error S).natDegree ≤ 2 * exF := by
  have s {a n s} {f : ℕ → ℤ[X]} (h) := (natDegree_C_mul_le a _).trans (natDegree_sum_le_of_forall_le (n := n) s f h)
  --> s : ∀ {a : ℤ} {n : ℕ} {s : Finset ℕ} {f : ℕ → ℤ[X]}, (∀ i ∈ s, (f i).natDegree ≤ n) → (Polynomial.C a * ∑ i ∈ s, f i).natDegree ≤ n
  exact (natDegree_sub_le ..).trans <| max_le (natDegree_sum_le_of_forall_le _ _ fun _ _ => s fun _ _ =>
    natDegree_sum_le_of_forall_le _ _ fun _ _ => natDegree_sum_le_of_forall_le _ _ fun _ _ =>
      two_mul exF ▸ natDegree_mul_le_of_le (slice_degree hF) (slice_degree hF))
    (s fun i hi => (natDegree_monomial_le _).trans (mem_range_le hi))

theorem search_succ (hR : exRoot = 8388608) (d n) : exSearch d (n + 1) =
    let q := 8796093022208 + 1 + Chance.randint d (n + 1) 52776558133248; if q.Prime then q else exSearch d n := by
  have p {q R : ℕ} (a : R + 2 ≤ q) (b : q ≤ R * R) : ∑ i ∈ range R, (1 - q % (i + 2)) = 0 ↔ q.Prime := by
    simp only [sum_eq_zero_iff, mem_range, Nat.sub_eq_zero_iff_le, Nat.one_le_iff_ne_zero, ne_eq, ← Nat.dvd_iff_mod_eq_zero]
    --> ⊢ (∀ i < R, ¬i + 2 ∣ q) ↔ Nat.Prime q
    refine ⟨fun h => Nat.prime_def_le_sqrt.2 ⟨by omega, fun m u v => ?_⟩, fun h i hi => (Nat.prime_def_lt'.1 h).2 _ (by omega) (by omega)⟩
    --> h : ∀ i < R, ¬i + 2 ∣ q;  m : ℕ;  u : 2 ≤ m;  v : m ≤ q.sqrt  ⊢ ¬m ∣ q
    grw [b, Nat.sqrt_eq] at v
    --> v : m ≤ R
    exact Nat.sub_add_cancel u ▸ h (m - 2) (by omega)
  have := Chance.randint_lt d (n + 1) (n := 52776558133248) (by omega)
  --> this : Chance.randint d (n + 1) 52776558133248 < 52776558133248
  rw [exSearch, if_neg n.succ_ne_zero]
  --> ⊢ (if ∑ i ∈ range exRoot, (1 - (8796093022208 + 1 + …) % (i + 2)) = 0 then 8796093022208 + 1 + Chance.randint d (n + 1) 52776558133248 else exSearch d (n + 1 - 1)) = let q := 8796093022208 + 1 + Chance.randint d (n + 1) 52776558133248; …
  exact if_congr (p (by omega) (by rw [hR]; omega)) rfl rfl

theorem search_le (hR : exRoot = 8388608) (d n) : exSearch d n ≤ 2 ^ 48 := by
  induction n with
  --> ⊢ exSearch d 0 ≤ 2 ^ 48
  | zero => rw [exSearch]; /-> ⊢ (if 0 = 0 then 0 else if ∑ i ∈ range exRoot, (1 - (8796093022208 + 1 + Chance.randint d 0 52776558133248) % (i + 2)) = 0 then 8796093022208 + 1 + Chance.randint d 0 52776558133248 else exSearch d (0 - 1)) ≤ 2 ^ 48 -/ simp
  | succ n ih =>
    --> ih : exSearch d n ≤ 2 ^ 48  ⊢ exSearch d (n + 1) ≤ 2 ^ 48
    have := Chance.randint_lt d (n + 1) (n := 52776558133248) (by omega)
    --> this : Chance.randint d (n + 1) 52776558133248 < 52776558133248
    simp only [search_succ hR]; /-> ⊢ (if Nat.Prime (8796093022208 + 1 + Chance.randint d (n + 1) 52776558133248) then 8796093022208 + 1 + Chance.randint d (n + 1) 52776558133248 else exSearch d n) ≤ 2 ^ 48 -/ split <;> omega

variable (h : Ex.Num.Facts) {q x t j m n e : ℕ}
include h

theorem side_bounded (u : exSideOk n t j m e = 1) : S.Whole (inMeet j m e) ∧ ∀ r c, |S.X (inMeet j m e) r c| ≤ 2 ^ exBits n := by
  obtain ⟨lt, -, l, mode⟩ := ok (ok u).1
  --> lt : n < exNodes;  l : exLabel n = inMeet j m e;  mode : exMode n = 1
  obtain ⟨a, b⟩ := l ▸ S.bounded h lt (by omega)
  --> a : S.Whole (inMeet j m e);  b : ∀ (r c : ℕ), |S.N (inMeet j m e) r c| ≤ 2 ^ exBits n
  exact ⟨a, fun r c => by rw [a]; /-> r c : ℕ  ⊢ |↑(S.N (inMeet j m e) r c)| ≤ 2 ^ exBits n -/ exact mod_cast b r c⟩

theorem meet_ok (hj : j ∈ range inJobs) (hm : m ∈ range (inMeets j)) : exMeetOk j m = 1 := by
  rw [mem_range] at hj hm
  --> hj : j < inJobs;  hm : m < inMeets j
  rw [(h.2.2.2.2.2.2.2.1 j hj).2] at hm
  --> hm : m < exPer j * inGroups
  exact m.div_add_mod _ ▸ h.2.2.2.2.2.2.1 _ (Nat.div_lt_of_lt_mul hm) j hj _ (m.mod_lt (Nat.pos_of_lt_mul_right hm))

theorem meet_value (hF : 0 < exF) (hj : j ∈ range inJobs) (hm : m ∈ range (inMeets j)) :
    meetValue S j m = (if exTape j m < exTapes then (meetPoly S j m).coeff exF else 0 : ℤ) ∧
      |meetValue S j m| ≤ 2 ^ exMost := by
  have u := ok (meet_ok h hj hm)
  --> u : if exTape j m < exTapes then exOwner (exTape j m) = j ∧ exPairOk (exTape j m) j m (exMeet (exTape j m) m 0) (exMeet (exTape j m) m 1) = 1 else exSize j m 3 = 0 ∨ exSize j m 2 = 0 ∨ exLive exNodes exGhosts (inMeet j m (exDead j m % 2)) = 0
  split_ifs at u ⊢
  --> h✝ : exTape j m < exTapes
  --> u : exOwner (exTape j m) = j ∧ exPairOk (exTape j m) j m (exMeet (exTape j m) m 0) (exMeet (exTape j m) m 1) = 1
  --> ⊢ meetValue S j m = ↑((meetPoly S j m).coeff exF) ∧ |meetValue S j m| ≤ 2 ^ exMost
  · replace u := ok u.2
    --> u : exSideOk (exMeet (exTape j m) m 0) (exTape j m) j m 0 = 1 ∧ exSideOk (exMeet (exTape j m) m 1) (exTape j m) j m 1 = 1 ∧ exLog (exSize j m 2 * exSize j m 3) + (exBits (exMeet (exTape j m) m 0) + exBits (exMeet (exTape j m) m 1)) ≤ exMost ∧ exSize j m 3 ≤ 28 * exChunks (exTape j m) (m / exPer j) ∧ exLazyOk (exMeet (exTape j m) m 0) (exTerm0 (exMeet (exTape j m) m 0)) (exBase (exMeet (exTape j m) m 0)) = 1
    obtain ⟨a : ∀ _, _, a'⟩ := side_bounded S h u.1
    --> a : ∀ (x c : ℕ), S.X (inMeet j m 0) x c = ↑(S.N (inMeet j m 0) x c)
    --> a' : ∀ (r c : ℕ), |S.X (inMeet j m 0) r c| ≤ 2 ^ exBits (exMeet (exTape j m) m 0)
    obtain ⟨b : ∀ _, _, b'⟩ := side_bounded S h u.2.1
    --> b : ∀ (x c : ℕ), S.X (inMeet j m 1) x c = ↑(S.N (inMeet j m 1) x c)
    --> b' : ∀ (r c : ℕ), |S.X (inMeet j m 1) r c| ≤ 2 ^ exBits (exMeet (exTape j m) m 1)
    constructor
    --> ⊢ meetValue S j m = ↑((meetPoly S j m).coeff exF)
    · rw [meetValue, meetPoly, sum_comm, sum_comm (s := range (exSlices j m))]
      --> ⊢ ∑ y ∈ range (exSize j m 3), ∑ x ∈ range (exSize j m 2), S.X (inMeet j m 0) x y * S.X (inMeet j m 1) x y = ↑((∑ y ∈ range (exSize j m 3), ∑ x ∈ range (exSlices j m), (slice 0 (exSize j m 2) x fun x => S.N (inMeet j m 0) x y) * slice 1 (exSize j m 2) x fun x => S.N (inMeet j m 1) x y).coeff exF)
      simp only [finsetSum_coeff, exSlices, slice_coeff hF, a, b, Int.cast_sum, Int.cast_mul]
    --> ⊢ |meetValue S j m| ≤ 2 ^ exMost
    · grw [meetValue, ← sum_product', abs_sum_le_sum_abs]
      --> ⊢ ∑ i ∈ range (exSize j m 2) ×ˢ range (exSize j m 3), |S.X (inMeet j m 0) i.1 i.2 * S.X (inMeet j m 1) i.1 i.2| ≤ 2 ^ exMost
      simp only [abs_mul]
      --> ⊢ ∑ x ∈ …, |S.X (inMeet j m 0) x.1 x.2| * |S.X (inMeet j m 1) x.1 x.2| ≤ 2 ^ exMost
      grw [a', b', ← pow_add, ← pow_le_pow_right₀ one_le_two u.2.2.1, pow_add _ (exLog _), sum_const, card_product, card_range, card_range,
        nsmul_eq_mul]
      --> ⊢ ↑(exSize j m 2 * exSize j m 3) * 2 ^ (exBits (exMeet (exTape j m) m 0) + exBits (exMeet (exTape j m) m 1)) ≤ 2 ^ exLog (exSize j m 2 * exSize j m 3) * 2 ^ (exBits (exMeet (exTape j m) m 0) + exBits (exMeet (exTape j m) m 1))
      gcongr; /-> ⊢ ↑(exSize j m 2 * exSize j m 3) ≤ 2 ^ exLog (exSize j m 2 * exSize j m 3) -/ exact mod_cast (lt_log _).le
  --> h✝ : ¬exTape j m < exTapes
  --> u : exSize j m 3 = 0 ∨ exSize j m 2 = 0 ∨ exLive exNodes exGhosts (inMeet j m (exDead j m % 2)) = 0
  --> ⊢ meetValue S j m = ↑0 ∧ |meetValue S j m| ≤ 2 ^ exMost
  · have : meetValue S j m = 0 := by
      obtain u | u | u := u <;> [simp [meetValue, u]; simp [meetValue, u]; skip]
      --> u : exLive exNodes exGhosts (inMeet j m (exDead j m % 2)) = 0
      obtain e | e := (exDead j m).mod_two_eq_zero_or_one <;> simp [meetValue, (S.dead h le_rfl (e ▸ u)).1 _ _, (S.dead h le_rfl (e ▸ u)).2]
    rw [this, abs_zero]; /-> ⊢ 0 = ↑0 ∧ 0 ≤ 2 ^ exMost -/ exact ⟨Int.cast_zero.symm, by positivity⟩

theorem side_cast [NeZero q] (hq : q ≤ 2 ^ 48) (he : e < 2) (u : exSideOk n t j m e = 1) {r c} (hr : r ∈ range (exSlices j m))
    (hc : c ∈ range (exSize j m 3)) :
    In t n r c ∧ val q x t n r c = aeval (x : ZMod q) (slice e (exSize j m 2) r (S.N (inMeet j m e) · c)) := by
  obtain ⟨u, space, span, v, sh, view⟩ := ok u
  --> u : exIs n exNodes t (inMeet j m e) 1 = 1;  space : exSpace n = m / exPer j + 1
  --> span : exSpan n = exSize j m 2;  v : exSized n (exSlices j m) (exSize j m 3) = 1
  --> sh : i4 (i0 n) n (5 + e) (exSpan n) = 1;  view : exView n = exBase (i0 n)
  obtain ⟨lt, job, l, mode⟩ := ok u
  --> lt : n < exNodes;  job : exJob n = t;  l : exLabel n = inMeet j m e;  mode : exMode n = 1
  obtain ⟨lt', job', kind, sh⟩ := ok sh
  --> lt' : i0 n < exNodes;  job' : exJob (i0 n) = exJob n;  kind : exKind (i0 n) = 5 + e
  --> sh : exSized (i0 n) (exRows n) (exSpan n) = 1
  replace v := ok v; replace sh := ok sh
  --> v : exRows n = exSlices j m ∧ exCols n = exSize j m 3
  --> sh : exRows (i0 n) = exRows n ∧ exCols (i0 n) = exSpan n
  rw [mem_range] at hr hc
  --> hr : r < exSlices j m;  hc : c < exSize j m 3
  have i : In t n r c := ⟨lt, job, by omega, by omega⟩
  use i
  --> ⊢ val q x t n r c = (aeval ↑x) (slice e (exSize j m 2) r fun x => S.N (inMeet j m e) x c)
  rw [correct S h i hq (by omega), slice, map_sum, ← span]
  --> ⊢ (seen q x t n r c) (S.N (exLabel n)) = ∑ x_1 ∈ range (exSpan n), (aeval ↑x) ((monomial (if e = 0 then x_1 % exF else exF - x_1 % exF)) (if x_1 / exF = r then S.N (inMeet j m e) x_1 c else 0))
  simp +decide only [seen, AddMonoidHom.mk'_apply, mode, ↓reduceIte]
  --> ⊢ ∑ x_1 ∈ range (exSpan n), mat q x t (exView n) (exSpan n) r x_1 * ↑(S.N (exLabel n) x_1 c) = …
  refine sum_congr rfl fun a ha => ?_
  --> a : ℕ;  ha : a ∈ range (exSpan n)
  --> ⊢ mat q x t (exView n) (exSpan n) r a * ↑(S.N (exLabel n) a c) = (aeval ↑x) ((monomial (if e = 0 then a % exF else exF - a % exF)) (if a / exF = r then S.N (inMeet j m e) a c else 0))
  rw [view, ← sh.2, ← val_outer (outer h lt' (by omega)), val_slice h ⟨lt', by omega, by omega, sh.2 ▸ mem_range.1 ha⟩ he kind, l, aeval_monomial]
  --> ⊢ (if a / exF = r then ↑x ^ if e = 0 then a % exF else exF - a % exF else 0) * ↑(S.N (inMeet j m e) a c) = (algebraMap ℤ (ZMod q)) … * ↑x ^ if e = 0 then a % exF else exF - a % exF
  split <;> simp [mul_comm]

def pairCode (q x t s k : ℕ) (w : ℕ → ℕ) : ℕ := ∑ r ∈ range (w 4), (∑ i ∈ range (w 0 / 65536 % 256), let i := w 0 / 274877906944 + i
  times q (lineCode q (strip q x t (s + 1) k) k (w 3) (exSource i + r) (w 2 + r)) (exScales + w 1 + exExtra i)) % q

omit h in
theorem value_eq : exValue q x = (∑ t ∈ range exTapes, let j := exOwner t; exMul q (exShort q (1 + j)) ((∑ s ∈ range inGroups,
    ∑ k ∈ range (exChunks t s), (∑ i ∈ range (exPer j), let live v := if exTape j (exPer j * s + i) = t then v else 0
      live (pairCode q x t s k fun e => live (exPairs t (exPer j * s + i) e))) % q) % q)) % q := by
  have i (a u v : ℕ) (p) (_ : Decidable (a < a ∧ p)) : (if a < a ∧ p then u else v) = v := by simp
  delta exValue
  dsimp only [pairCode, lineCode, lineStep, times, shrink, strip, exSource, exExtra, Nat.reducePow]
  conv_lhs => simp +singlePass only [i]
  delta coef once; rfl

theorem pair_cast [NeZero q] (hq : q ≤ 2 ^ 48) (ho : exOwner t = j) (u : exPairOk t j m (exMeet t m 0) (exMeet t m 1) = 1) {s}
    (hs : m / exPer j = s) : ∑ k ∈ range (exChunks t s), (pairCode q x t s k (exPairs t m) : ZMod q) = aeval (x : ZMod q) (meetPoly S j m) := by
  obtain ⟨a, b, -, le, lazy⟩ := ok u
  --> a : exSideOk (exMeet t m 0) t j m 0 = 1;  b : exSideOk (exMeet t m 1) t j m 1 = 1
  --> le : exSize j m 3 ≤ 28 * exChunks t (m / exPer j)
  --> lazy : exLazyOk (exMeet t m 0) (exTerm0 (exMeet t m 0)) (exBase (exMeet t m 0)) = 1
  simp +decide only [pairCode, exPairs, ↓reduceIte, ho, meetPoly, Nat.cast_sum, map_sum, map_mul, ZMod.natCast_mod, times_factor,
    lineCode_cast fun _ => ⟨_, strip_eq ..⟩, sum_mul]
  rw [sum_comm, ← exTerms, ← exTerm0]
  refine sum_congr rfl fun r hr => ?_
  --> r : ℕ;  hr : r ∈ range (exSlices j m)  ⊢ (long)
  rw [← inter_eq_right.2 (range_mono le), ← sum_ite_mem, sum_chunks, hs]
  refine sum_congr rfl fun k _ => ?_
  --> k : ℕ;  x✝ : k ∈ range (exChunks t s)  ⊢ (long)
  rw [sum_comm, sum_filter]
  refine sum_congr rfl fun c hc => ite_congr (propext mem_range.symm) (fun hk => ?_) fun _ => rfl
  --> c : ℕ;  hc : c ∈ range 28;  hk : 28 * k + c ∈ range (exSize j m 3)  ⊢ (long)
  have : (28 * k + c) / 28 = k ∧ (28 * k + c) % 28 = c := by rw [mem_range] at hc; clear * - hc; omega
  obtain ⟨i, e⟩ := side_cast S h (x := x) hq two_pos a hr hk
  --> i : In t (exMeet t m 0) r (28 * k + c)
  --> e : val q x t (exMeet t m 0) r (28 * k + c) = (aeval ↑x) (slice 0 (exSize j m 2) r fun x => S.N (inMeet j m 0) x (28 * k + c))
  --> ⊢ (long)
  rw [← e, ← (side_cast S h hq one_lt_two b hr hk).2, val_lazy h i (ok a).2.1 lazy, val, (ok b).2.1, hs, sum_mul]
  simp only [held, if_neg s.add_one_ne_zero, ↓this]
  exact sum_congr rfl fun _ _ => mul_right_comm ..

theorem error_cast [NeZero q] (ho : ∀ t < exTapes, exOwner t < inJobs) (hq : q ≤ 2 ^ 48) :
    (exValue q x - exClaim q x : ZMod q) = aeval (x : ZMod q) (error S) := by
  simp only [value_eq, exClaim, error, ZMod.natCast_mod, Nat.cast_sum, Nat.cast_ite, Nat.cast_zero, mul_cast, short_cast, power_cast, map_sub,
    map_sum, map_mul, aeval_monomial, eq_intCast, map_intCast, sub_left_inj]
  rw [← sum_fiberwise_of_maps_to fun t ht => mem_range.2 (ho t (mem_range.1 ht))]
  refine sum_congr rfl fun j hj => ?_
  --> j : ℕ;  hj : j ∈ range inJobs  ⊢ (long)
  have u {m} (hm) (ht : exTape j m < exTapes) := (if_pos ht).mp (ok (meet_ok h hj hm))
  --> u : ∀ {m : ℕ}, m ∈ range (inMeets j) → exTape j m < exTapes → exOwner (exTape j m) = j ∧ exPairOk (exTape j m) j m (exMeet (exTape j m) m 0) (exMeet (exTape j m) m 1) = 1
  --> ⊢ (long)
  refine (sum_congr rfl (g := fun t => long (1 + j) * ∑ m ∈ range (inMeets j), if exTape j m = t then aeval (x : ZMod q) (meetPoly S j m) else 0)
    fun t ht => ?_).trans ?_
  --> t : ℕ;  ht : t ∈ {i ∈ range exTapes | exOwner i = j}  ⊢ (long)
  · rw [mem_filter, mem_range] at ht
    --> ht : t < exTapes ∧ exOwner t = j  ⊢ (long)
    have e := (h.2.2.2.2.2.2.2.1 j (mem_range.1 hj)).2
    --> e : inMeets j = exPer j * inGroups  ⊢ (long)
    rw [ht.2, e, sum_chunks]
    refine congrArg _ <| sum_congr rfl fun s hs => sum_comm.trans <| sum_congr rfl fun i hi => ?_
    --> s : ℕ;  hs : s ∈ range inGroups;  i : ℕ;  hi : i ∈ range (exPer j)
    --> ⊢ (∑ x_1 ∈ range (exChunks t s), if exTape j (exPer j * s + i) = t then ↑(pairCode q x t s x_1 fun e => if exTape j (exPer j * s + i) = t then exPairs t (exPer j * s + i) e else 0) else 0) = if exTape j (exPer j * s + i) = t then (aeval ↑x) (meetPoly S j (exPer j * s + i)) else 0
    rw [mem_range] at hs hi
    --> hs : s < inGroups;  hi : i < exPer j
    have d : (exPer j * s + i) / exPer j = s := by rw [Nat.mul_add_div hi.pos, Nat.div_eq_of_lt hi, add_zero]
    split <;> [subst t; exact sum_const_zero]
    --> ht : exTape j (exPer j * s + i) < exTapes ∧ exOwner (exTape j (exPer j * s + i)) = j
    --> ⊢ ∑ x_1 ∈ range (exChunks (exTape j (exPer j * s + i)) s), ↑(pairCode q x (exTape j (exPer j * s + i)) s x_1 fun e => exPairs (exTape j (exPer j * s + i)) (exPer j * s + i) e) = …
    exact pair_cast S h hq ht.2 (u (by rwa [mem_range, e, mul_comm _ inGroups, ← Nat.div_lt_iff_lt_mul hi.pos, d]) ht.1).2 d
  --> ⊢ (∑ t ∈ range exTapes with exOwner t = j, ↑(long (1 + j)) * ∑ m ∈ range (inMeets j), if exTape j m = t then (aeval ↑x) (meetPoly S j m) else 0) = ↑(long (1 + j)) * ∑ x_1 ∈ range (inMeets j) with exTape j x_1 < exTapes, (aeval ↑x) (meetPoly S j x_1)
  · rw [← mul_sum, sum_comm, sum_filter]
    --> ⊢ (↑(long (1 + j)) * ∑ y ∈ range (inMeets j), ∑ x_1 ∈ range exTapes with exOwner x_1 = j, if exTape j y = x_1 then (aeval ↑x) (meetPoly S j y) else 0) = ↑(long (1 + j)) * ∑ a ∈ range (inMeets j), if exTape j a < exTapes then (aeval ↑x) (meetPoly S j a) else 0
    refine congrArg _ <| sum_congr rfl fun m hm => (sum_ite_eq ..).trans (if_congr ?_ rfl rfl)
    --> m : ℕ;  hm : m ∈ range (inMeets j)
    --> ⊢ exTape j m ∈ {i ∈ range exTapes | exOwner i = j} ↔ exTape j m < exTapes
    rw [mem_filter, mem_range, and_iff_left_of_imp (u hm · |>.1)]

theorem negative : circuit.Negative := by
  refine ⟨fun b k c => block b k c, fun b r c => congrArg _ ?_, fun X holds => ?_⟩
  --> b r c : ℕ  ⊢ block (2 * b + 1) r c = block (2 * b) c r
  · rw [← block_mate, show exMate (2 * b + 1) = 2 * b by unfold exMate; /-> ⊢ 2 * b + 1 + 1 - 2 * ((2 * b + 1) % 2) = 2 * b -/ omega]
  --> X : ℕ → ℕ → ℕ → ℝ;  holds : ∀ (p : ℕ), circuit.Holds (fun b k c => ↑(block b k c)) X p
  --> ⊢ ∑ j ∈ range circuit.jobs, circuit.weight j * ∑ m ∈ range (circuit.meets j), ∑ r ∈ range (circuit.size j m 2), ∑ c ∈ range (circuit.size j m 3), X (circuit.meet j m 0) r c * X (circuit.meet j m 1) r c < 0
  let S : Solution := ⟨X, holds⟩
  obtain ⟨w, ⟨neg, hF, le, hR, ho⟩, size, chance, -⟩ := h.2.2.2.2.2.2.2
  --> w : ∀ j < inJobs, inWeight j = exLong (1 + j) ∧ inMeets j = exPer j * inGroups;  neg : exTotal < 0
  --> hF : 0 < exF;  le : 100 * exBad + 22 * exF ≤ 94000;  hR : exRoot = 8388608
  --> ho : ∀ u < exTapes, exOwner u < inJobs
  --> size : (∑ j ∈ range inJobs, |inWeight j| * ↑(inMeets j)) * 2 ^ exMost - exTotal ≤ 8796093022208 ^ exBad
  --> chance : 1 / 10 ^ 9 < Chance.law.real {d | Passes d}
  refine not_le.1 fun (pos : 0 ≤ ∑ j ∈ range inJobs, inWeight j * ∑ m ∈ range (inMeets j), meetValue S j m) => chance.not_ge ?_
  --> pos : 0 ≤ ∑ j ∈ range inJobs, inWeight j * ∑ m ∈ range (inMeets j), meetValue S j m
  --> ⊢ Chance.law.real {d | Passes d} ≤ 1 / 10 ^ 9
  have e : ((error S).coeff exF : ℝ) = ∑ j ∈ range inJobs, inWeight j * ∑ m ∈ range (inMeets j), meetValue S j m - exTotal := by
    simp only [error, coeff_sub, finsetSum_coeff, coeff_C_mul, coeff_monomial, sum_ite_eq', exTotal, long_cast]
    --> ⊢ ↑(∑ x ∈ range inJobs, long (1 + x) * ∑ b ∈ range (inMeets x) with exTape x b < exTapes, (meetPoly S x b).coeff exF - long 0 * if exF ∈ range (2 * exF) then long (1 + inJobs + exF) else 0) = … - ↑(long 0) * ↑(long (1 + inJobs + exF))
    rw [if_pos (mem_range.2 (by omega)), Int.cast_sub, Int.cast_mul, sub_left_inj, Int.cast_sum]
    --> ⊢ ∑ x ∈ range inJobs, ↑(long (1 + x) * …) = …
    refine sum_congr rfl fun j hj => ?_
    --> j : ℕ;  hj : j ∈ range inJobs
    --> ⊢ ↑(long (1 + j) * ∑ b ∈ range (inMeets j) with exTape j b < exTapes, (meetPoly S j b).coeff exF) = …
    rw [(w j (mem_range.1 hj)).1, long_cast, sum_congr rfl fun m hm => (meet_value S h hF hj hm).1, Int.cast_mul, sum_filter, Int.cast_sum]
  have p : 0 < (error S).coeff exF := by rify; /-> ⊢ 0 < ↑((error S).coeff exF) -/ linarith only [e, pos, neg]
  refine (MeasureTheory.measureReal_mono (fun d hd => ?_) (MeasureTheory.measure_ne_top _ _)).trans
    (seldom (L := 8796093022208) (W := 52776558133248) exSearch rfl rfl (fun _ => by rw [exSearch, if_pos rfl]) (search_succ hR)
      (error_degree S hF) p.ne' ?_ le 2000)
  --> d : Chance.Draw;  hd : d ∈ {d | Passes d}
  --> ⊢ d ∈ {d | exSearch d 2000 ≠ 0 ∧ d ∈ Root (error S) (exSearch d 2000)}
  · obtain ⟨a, b⟩ := ok hd.1
    --> a : exSearch d 2000 ≠ 0
    --> b : exValue (exSearch d 2000) (Chance.randint d 0 (exSearch d 2000)) = exClaim (exSearch d 2000) (Chance.randint d 0 (exSearch d 2000))
    have := NeZero.mk a
    --> this : NeZero (exSearch d 2000)
    exact ⟨a, (error_cast S h ho (search_le hR _ _)).symm.trans (by rw [b, sub_self])⟩
  --> ⊢ |(error S).coeff exF| ≤ ↑8796093022208 ^ exBad
  · rw [abs_of_pos p]; rify
    --> ⊢ ↑((error S).coeff exF) ≤ 8796093022208 ^ exBad
    grw [e, ← size, sum_mul, sub_le_sub_iff_right]
    --> ⊢ ∑ j ∈ range inJobs, inWeight j * ∑ m ∈ range (inMeets j), meetValue S j m ≤ ∑ i ∈ range inJobs, |inWeight i| * ↑(inMeets i) * 2 ^ exMost
    refine sum_le_sum fun j hj => (le_abs_self _).trans ?_
    --> j : ℕ;  hj : j ∈ range inJobs
    --> ⊢ |inWeight j * ∑ m ∈ range (inMeets j), meetValue S j m| ≤ |inWeight j| * ↑(inMeets j) * 2 ^ exMost
    grw [abs_mul, abs_sum_le_sum_abs, sum_le_sum fun m hm => (meet_value S h hF hj hm).2, sum_const, card_range, nsmul_eq_mul, mul_assoc]

end
end SB.Ex

end

section -- SD.Main





/-! Everything but stability. Build it with Final/assemble.py. -/

namespace SB.SD
open Numerics

theorem value_mem : Lower 0 ∧ Upper 1 :=
  ⟨Link.le_value fun L _ => (current_mem L).1, (Link.value_le_current one_pos).trans (current_mem 1).2⟩

theorem bounds (h : Facts) (hs : ∀ R : Two (nmN + 2) (nmN + 2), IsDiff R → Responds Ci.site R nmS (Ci.theNorm R)) {b : ℝ} :
    (fnSide = 1 ∧ fnBound = b → Lower b) ∧ (fnSide = -1 ∧ fnBound = b → Upper b) := by
  have := Fact.mk (Ci.Num.facts h)
  --> this : Fact Ci.Num.Facts
  obtain ⟨side, pos, le⟩ := (SD.Side.facts h).1
  --> side : 0 < fnSide * nmS;  pos : 0 ≤ fnBound;  le : fnSide * (3 * fnBound * nmTau - 1) ≤ 0
  have := bounds_of_certified Ci.site_isLeg Ci.site_zero (Ci.certified (Ex.negative (Ex.Num.facts h))) hs pos
  --> this : (0 < nmS → 3 * fnBound * nmTau ≤ 1 → Lower fnBound) ∧ (nmS < 0 → 1 ≤ 3 * fnBound * nmTau → Upper fnBound)
  constructor <;> rintro ⟨e, rfl⟩ <;> rw [e] at side le
  --> side : 0 < 1 * nmS;  le : 1 * (3 * fnBound * nmTau - 1) ≤ 0;  e : fnSide = 1  ⊢ Lower fnBound
  exacts [this.1 (by linarith) (by linarith), this.2 (by linarith) (by linarith)]

end SB.SD

end

section -- St.Spec


/-! What stability needs (notes/norm.md): a `Leg` and a `Window` with the same `Tables`.

The window has the sites `0, …, w` of both legs. It is in the SELF-DUAL frame, where the error obeys
`flow x + (Kick x_old - Lose x) / 3 = (R - T R) / 3` and is read by `gDot (mirror R) x`. So `gauge` never appears. -/

namespace SB.St
open Matrix Kronecker Finset Gen SD MatrixOrder

noncomputable section
variable {a b k m n w : ℕ} (σ : ℕ → Site)

def Leg (i N : ℕ) (T : Tables) (WP WH : Pat (N + 1) → ℝ) : Prop :=
  ∃ E ZP ZH K, ∀ k ≥ K, LegAt σ i N T WP WH E (fun k b => ∑ ω ∈ range T.Ω, b ω • E k ω) ZP ZH k

variable {ι κ : Type} [Fintype ι] [Fintype κ]

def Window (T : Tables) (s : ℝ) (N : Win w → ℝ) (Ξ : Form (w + 1)) : Prop :=
  ∃ (ι κ : Type) (_ : Fintype ι) (_ : Fintype κ) (H P : Half w ι) (Q : κ → Pair w), ∃ q F, WindowOf σ T s N Ξ H P Q q F

/-! ### The conclusion -/

/-- The window of `M` at the far patterns `p` of `P` and `q` of `H`. -/
def cell (M : Two m n) (p : Pat a) (q : Pat b) : Win w := Stab.slice (p.1, q.1) (p.2, q.2) M

def bound (WP WH : Pat k → ℝ) (s : ℝ) (N : Win w → ℝ) (Ξ : Form (w + 1)) (R : Two n n) : ℝ :=
  ∑ p, ∑ q, (WP p * WH q * N (cell R p q) + s / 3 * Ξ (cell (mirror R) p q) (cell R p q))

end

/-- Mathlib's version needs the spectral theorem, which is slow to export and replay. -/
theorem psd_factor {k} {V : Two k k} (h : V.PosSemidef) : ∃ B : Two k k, V = B * Bᵀ := by
  obtain ⟨c, ⟨g⟩⟩ := QuadraticForm.equivalent_weightedSumSquares V.toBilin'.toQuadraticMap
  --> c : Fin (Module.finrank ℝ (Side k k → ℝ)) → ℝ
  --> g : (LinearMap.BilinMap.toQuadraticMap (toBilin' V)).IsometryEquiv (QuadraticMap.weightedSumSquares ℝ c)
  have e (x) : x ⬝ᵥ V *ᵥ x = ∑ i, c i * g x i ^ 2 := by
    simpa [pow_two, -QuadraticMap.IsometryEquiv.map_app, toBilin'_apply'] using (g.map_app x).symm
  have s (i) : √(c i) ^ 2 = c i := Real.sq_sqrt (by simpa [e, Pi.single_apply] using h.dotProduct_mulVec_nonneg (g.symm (Pi.single i 1)))
  have σ := Fintype.equivFinOfCardEq (Module.finrank_fintype_fun_eq_card ℝ (η := Pat k)).symm
  --> σ : Pat k ≃ Fin (Module.finrank ℝ (Pat k → ℝ))
  let B p i := √(c i) * g (Pi.single p 1) i
  refine ⟨of fun p j => B p (σ j), ext fun p q => .trans ?_ (σ.sum_comp fun i => B p i * B q i).symm⟩
  --> p q : Side k k  ⊢ V p q = ∑ i, B p i * B q i
  have k (i) : c i * g (Pi.single p 1 + Pi.single q 1) i ^ 2 =
      c i * g (Pi.single p 1) i ^ 2 + c i * g (Pi.single q 1) i ^ 2 + 2 * (B p i * B q i) := by
    rw [← s i, map_add]; dsimp only [B, Pi.add_apply]; /-> ⊢ √(c i) ^ 2 * (g (Pi.single p 1) i + g (Pi.single q 1) i) ^ 2 = √(c i) ^ 2 * g (Pi.single p 1) i ^ 2 + √(c i) ^ 2 * g (Pi.single q 1) i ^ 2 + 2 * (√(c i) * g (Pi.single p 1) i * (√(c i) * g (Pi.single q 1) i)) -/ ring
  have := e (Pi.single p 1 + Pi.single q 1)
  --> this : (Pi.single p 1 + Pi.single q 1) ⬝ᵥ V *ᵥ (Pi.single p 1 + Pi.single q 1) = ∑ i, c i * g (Pi.single p 1 + Pi.single q 1) i ^ 2
  rw [Finset.sum_congr rfl fun i _ => k i, Finset.sum_add_distrib, Finset.sum_add_distrib, ← e, ← e, ← Finset.mul_sum] at this
  --> this : … = Pi.single p 1 ⬝ᵥ V *ᵥ Pi.single p 1 + Pi.single q 1 ⬝ᵥ V *ᵥ Pi.single q 1 + 2 * ∑ i, B p i * B q i
  simp only [mulVec_add, add_dotProduct, single_one_dotProduct, Pi.add_apply, mulVec_single_one, col_apply] at this
  --> this : V p p + V p q + (V q p + V q q) = V p p + V q q + 2 * ∑ i, B p i * B q i
  have t : V q p = V p q := h.1.apply p q
  linear_combination (this - t) / 2

end SB.St

end

section -- St.Slice


/-! The equation of one level, as that of a window coupled to two far legs. -/

namespace SB.St.Pf
open Matrix Kronecker Finset Gen SD
open Stab (cat join par port one_cat slice_apply)

noncomputable section
variable {σ : ℕ → Site} {N i a k l k' l' m n m' n' w : ℕ} {E E' α β γ δ ι κ : Type} [AddCommGroup E] [Module ℝ E]
  [AddCommGroup E'] [Module ℝ E'] [Fintype α] [Fintype β] [Fintype ι] [Fintype κ]

def Arm.V {T WP WH} (L : Arm σ i N T WP WH) (k) (b : ℕ → ℝ) : Two k k :=
  L.e k * diagonal (fun j : Fin _ × _ => b j.1) * (L.e k)ᵀ

/-- `Aᵀ x`, for a vector with entries in `E`. -/
def pull (A : Matrix α γ ℝ) (x : α → E) (k : γ) : E := ∑ j, A j k • x j

@[simp] theorem one_pull [DecidableEq α] (x : α → E) : pull 1 x = x := by ext; /-> x✝ : α  ⊢ pull 1 x x✝ = x x✝ -/ simp [pull, one_apply]

@[simp] theorem pull_pull (A : Matrix α β ℝ) (B : Matrix β γ ℝ) (x : α → E) : pull B (pull A x) = pull (A * B) x := by
  ext; /-> x✝ : γ  ⊢ pull B (pull A x) x✝ = pull (A * B) x x✝ -/ simpa only [pull, smul_sum, mul_apply, sum_smul, smul_smul, mul_comm] using sum_comm

@[simp] theorem pull_map (R : E →ₗ[ℝ] E') (A : Matrix α γ ℝ) (x : α → E) (k) :
    pull A (fun j => R (x j)) k = R (pull A x k) := by simp [pull]

theorem add_pull (A B : Matrix α γ ℝ) (x : α → E) (k) : pull (A + B) x k = pull A x k + pull B x k := by
  simp [pull, add_smul, sum_add_distrib]

theorem pull_apply (A : Matrix α γ ℝ) (x : α → δ → E) (k q) : pull A x k q = pull A (x · q) k := sum_apply ..

theorem pull_comm (A : Matrix α γ ℝ) (B : Matrix β δ ℝ) (x : α → β → E) (k l) :
    pull B (pull A x k) l = pull A (fun p => pull B (x p) l) k := by
  simpa only [pull, Finset.sum_apply, Pi.smul_apply, smul_sum, smul_comm (A _ _)] using sum_comm

theorem pull_flip (A : Matrix α γ ℝ) (B : Matrix β δ ℝ) (x : α → β → E) (k l) :
    pull A (pull B (flip x) l) k = pull B (pull A x k) l := by rw [pull_comm]; congr; ext; /-> x✝ : β  ⊢ pull A (flip x x✝) k = pull A x k x✝ -/ exact (pull_apply ..).symm

theorem cross (F : E →ₗ[ℝ] E' →ₗ[ℝ] ℝ) (A : Matrix α ι ℝ) (B : Matrix β κ ℝ) (Y : κ → α → E) (X : ι → β → E') :
    ∑ p, ∑ q, F (pull Bᵀ Y q p) (pull Aᵀ X p q) = ∑ k, ∑ l, F (pull A (Y l) k) (pull B (X k) l) := by
  simp only [pull, Finset.sum_apply, Pi.smul_apply, map_sum, map_smul, LinearMap.sum_apply, LinearMap.smul_apply, smul_sum,
    transpose_apply, smul_comm (A _ _), sum_comm (γ := α), sum_comm (α := β)]

theorem sum_shuffle (f : α × β → ι × κ → ℝ) : ∑ x, ∑ y, f x y = ∑ x : α × ι, ∑ y : β × κ, f (x.1, y.1) (x.2, y.2) := by
  simpa only [Fintype.sum_prod_type] using sum_congr rfl fun _ _ => sum_comm

def dot {m n} : LinearMap.BilinForm ℝ (Two m n) :=
  LinearMap.mk₂ ℝ gDot (by mat_simp [gDot_eq]) (by simp [gDot_eq]) (by mat_simp [gDot_eq]) (by simp [gDot_eq])

theorem dot_eq (x y : Two m n) : gDot x y = dot x y := rfl

theorem dot_comm (x y : Two m n) : dot x y = dot y x := by simp only [← dot_eq, gDot, mul_comm]

theorem dot_tr (A B : Matrix (Side k l) (Side m n) ℝ) (y : Two m n) (x : Two k l) :
    dot y (both Aᵀ Bᵀ x) = dot (both A B y) x := (gDot_both ..).symm

/-! ### Splitting an operator -/

theorem cat_cons (p : Fk k) (s : Fk a) : (cat p s.o : Fk (m + 1)) = .o (cat p s) ∧ (cat p s.i : Fk (m + 1)) = .i (cat p s) := by
  simp [cat, Stab.bits, pow_succ', mul_assoc, Nat.add_mul_div_left, Nat.mul_add_div]

section
variable (p q : Fk k) (s t : Fk a)

theorem gPsi_cat (e : m = k + a) : gPsi σ i m (cat p s) (cat q t) =
    (1 : Mat k k) p q * gPsi σ i a s t + gPsi σ (i + a) k p q * par a s t := by
  subst e; /-> ⊢ gPsi σ i (k + a) (cat p s) (cat q t) = 1 p q * gPsi σ i a s t + gPsi σ (i + a) k p q * par a s t -/ induction s generalizing i <;> cases t <;> simp [gPsi, par, one_cat, add_assoc, add_comm 1, *] <;> ring

theorem gCas_cat (e : m = k + a) : gCas σ i m (cat p s) (cat q t) = (1 : Mat k k) p q * gCas σ i a s t +
    gCas σ (i + a) k p q * (1 : Mat a a) s t + gPsi σ (i + a) k p q * port a s t := by
  subst e; /-> ⊢ gCas σ i (k + a) (cat p s) (cat q t) = … -/ induction s generalizing i <;> cases t <;> simp [gCas, port, gPsi_cat, one_cat, one_blk, *] <;> ring_nf

theorem gTake_cat (q : Fk (k + 1)) (c) :
    gTake σ i (k + a) c (cat p s) (cat q t) = ∑ e, gTake σ (i + a) k e p q * gates σ e i a c s t := by
  induction s generalizing i c <;> cases t <;> cases c <;> simp [gTake, gates, cat_cons, *] <;> ring_nf

theorem gBack_cat (e : m = k + a) (c) :
    gBack σ i m c (cat p s) (cat q t) = ∑ e, gBack σ (i + a) k e p q * ungates σ e i a c s t := by
  subst e; /-> ⊢ gBack σ i (k + a) c (cat p s) (cat q t) = ∑ e, gBack σ (i + a) k e p q * ungates σ e i a c s t -/ induction s generalizing i c <;> cases t <;> cases c <;> simp [gBack, ungates, *] <;> ring_nf

theorem cut_cat (e : m = k + a) (e' : n = l + a) (q : Fk l) : cut m n (cat p s) (cat q t) = cut k l p q * (1 : Mat a a) s t := by
  have h (a) : cut (k + (a + 1)) (l + (a + 1)) = blk (cut (k + a) (l + a)) 0 0 (cut (k + a) (l + a)) := cut.eq_1 ..
  subst e e'; /-> ⊢ cut (k + a) (l + a) (cat p s) (cat q t) = cut k l p q * 1 s t -/ induction s <;> cases t <;> simp [one_blk, *]

theorem spread_cat (e : m = k + a) (q : Fk (l + 1)) :
    spread m (l + a) (cat p s) (cat q t) = spread k l p q * (1 : Mat a a) s t := by
  subst e; /-> ⊢ spread (k + a) (l + a) (cat p s) (cat q t) = spread k l p q * 1 s t -/ induction s <;> cases t <;> simp [spread, cat_cons, one_blk, *]

end

/-- `A = ∑ j, P j ⊗ W j ⊗ (H j)ᵀ`. -/
def Splits (A : Matrix (Side m n) (Side m' n') ℝ) (P : ι → Mat k k') (H : ι → Mat l' l) (W : ι → Win w) : Prop :=
  m' = k' + (w + 1) ∧ n' = l' + (w + 1) ∧ ∀ f g s t, A (join f s) (join g t) = ∑ j, P j f.1 g.1 * H j g.2 f.2 * W j s t

def test (y : Pat l → Pat k → Win w) : Two m n →ₗ[ℝ] ℝ := ∑ p, ∑ q, dot (y q p) ∘ₗ Stab.slice (p.1, q.1) (p.2, q.2)

theorem test_apply (y : Pat l → Pat k → Win w) (M : Two m n) : test y M = ∑ p, ∑ q, dot (y q p) (cell M p q) := by
  simp only [test, LinearMap.sum_apply]; /-> ⊢ ∑ x, ∑ d, (dot (y d x) ∘ₗ Stab.slice (x.1, d.1) (x.2, d.2)) M = ∑ p, ∑ q, (dot (y q p)) (cell M p q) -/ rfl

theorem gDot_cell (e : m = k + (w + 1)) (e' : n = l + (w + 1)) (G M : Two m n) :
    gDot G M = ∑ p : Pat k, ∑ q : Pat l, @dot (w + 1) (w + 1) (cell G p q) (cell M p q) := by
  rw [gDot, Stab.sum_join₂ e e', sum_shuffle]; /-> ⊢ ∑ x, ∑ y, ∑ s, ∑ t, G (join (x.1, y.1) s) (join (x.2, y.2) t) * M (join (x.1, y.1) s) (join (x.2, y.2) t) = … -/ rfl

section
variable {A A' : Matrix (Side m n) (Side m' n') ℝ} {P : ι → Mat k k'} {H : ι → Mat l' l} {W : ι → Win w}
  {P' : κ → Mat k k'} {H' : κ → Mat l' l} {W' : κ → Win w}

theorem Splits.cell (h : Splits A P H W) (h' : Splits A' P' H' W') (M p q) : cell (both A A' M) p q =
    ∑ i, ∑ j, both (W i) (W' j) (pull (H i ⊗ₖ H' j) (pull (P i ⊗ₖ P' j)ᵀ (cell M) p) q) := by
  have e {m n a b} (A A' : Matrix (Side m n) (Side a b) ℝ) (M s t) : both A A' M s t = dot (vecMulVec (A s) (A' t)) M := by
    rw [← dot_eq, both_def, Matrix.mul_assoc]; simp only [mul_apply, gDot, mul_sum, vecMulVec_apply, mul_assoc, mul_comm (M _ _)]; /-> ⊢ ∑ x, ∑ i, A s x * (A'ᵀ i t * M x i) = ∑ x, ∑ y, A s x * (A' t y * M x y) -/ rfl
  ext s t
  --> s t : Side (w + 1) (w + 1)  ⊢ St.cell ((both A A') M) p q s t = (∑ i, …) s t
  have c (u v) : St.cell (vecMulVec (A (join (p.1, q.1) s)) (A' (join (p.2, q.2) t))) u v =
      ∑ i, ∑ j, (H i ⊗ₖ H' j) v q • (P i ⊗ₖ P' j) p u • vecMulVec (W i s) (W' j t) := by
    ext
    --> ⊢ St.cell … u v i✝ j✝ = (∑ i, …) i✝ j✝
    simp only [St.cell, slice_apply, vecMulVec_apply, h.2.2, h'.2.2, sum_mul_sum, Matrix.sum_apply, Matrix.smul_apply,
      kroneckerMap_apply, smul_eq_mul]
    --> ⊢ ∑ i, ∑ j, P i p.1 u.1 * H i v.1 q.1 * W i s i✝ * (P' j p.2 u.2 * H' j v.2 q.2 * W' j t j✝) = ∑ c, ∑ c_1, H c v.1 q.1 * H' c_1 v.2 q.2 * (P c p.1 u.1 * P' c_1 p.2 u.2 * (W c s i✝ * W' c_1 t j✝))
    congr! 2; /-> x✝¹ : ι;  a✝¹ : x✝¹ ∈ univ;  x✝ : κ;  a✝ : x✝ ∈ univ  ⊢ P x✝¹ p.1 u.1 * H x✝¹ v.1 q.1 * W x✝¹ s i✝ * (P' x✝ p.2 u.2 * H' x✝ v.2 q.2 * W' x✝ t j✝) = H x✝¹ v.1 q.1 * H' x✝ v.2 q.2 * (P x✝¹ p.1 u.1 * P' x✝ p.2 u.2 * (W x✝¹ s i✝ * W' x✝ t j✝)) -/ ring
  rw [St.cell, slice_apply, e, ← dot_eq, gDot_cell h.1 h.2.1]
  --> ⊢ ∑ p_1, ∑ q_1, (dot (St.cell (vecMulVec (A (join (p.1, q.1) s)) (A' (join (p.2, q.2) t))) p_1 q_1)) (St.cell M p_1 q_1) = …
  simp only [c, Matrix.sum_apply, e, pull_comm]
  --> ⊢ ∑ x, ∑ x_1, (dot (∑ i, ∑ j, kroneckerMap (fun x1 x2 => x1 * x2) (H i) (H' j) x_1 q • kroneckerMap (fun x1 x2 => x1 * x2) (P i) (P' j) p x • vecMulVec (W i s) (W' j t))) (St.cell M x x_1) = ∑ x, ∑ x_1, (dot (vecMulVec (W x s) (W' x_1 t))) (pull (kroneckerMap (fun x1 x2 => x1 * x2) (P x) (P' x_1))ᵀ (fun p => pull (kroneckerMap (fun x1 x2 => x1 * x2) (H x) (H' x_1)) (St.cell M p) q) p)
  simp only [← pull_map (dot _), LinearMap.map_sum₂, LinearMap.map_smul₂, sum_comm (α := ι), sum_comm (γ := Pat _) (α := κ)]
  --> ⊢ ∑ x, ∑ y, ∑ x_1, ∑ x_2, kroneckerMap (fun x1 x2 => x1 * x2) (H x) (H' y) x_2 q • kroneckerMap (fun x1 x2 => x1 * x2) (P x) (P' y) p x_1 • (dot (vecMulVec (W x s) (W' y t))) (St.cell M x_1 x_2) = ∑ x, ∑ x_1, pull … (fun j => pull … (fun j_1 => (dot (vecMulVec (W x s) (W' x_1 t))) (St.cell M j j_1)) q) p
  simp only [pull, smul_sum, smul_comm ((H _ ⊗ₖ H' _) _ _), transpose_apply]

variable {U : Matrix (Pat k') α ℝ} (V : Matrix (Pat l) β ℝ) {X : α → Pat l' → Win w} (Y : β → Pat k → Win w) {M : Two m' n'}

theorem Splits.test (h : Splits A P H W) (h' : Splits A' P' H' W') (e : St.cell M = pull Uᵀ X) :
    test (pull Vᵀ Y) (both A A' M) = ∑ k, ∑ l, ∑ i, ∑ j,
      dot (pull (P i ⊗ₖ P' j * U) (Y l) k) (both (W i) (W' j) (pull (H i ⊗ₖ H' j * V) (X k) l)) := by
  simp only [test_apply, h.cell h', e, map_sum, sum_comm (α := ι)]
  --> ⊢ ∑ y, ∑ x, ∑ x_1, ∑ x_2, (dot (pull Vᵀ Y x_1 x)) ((both (W y) (W' x_2)) (pull (kroneckerMap (fun x1 x2 => x1 * x2) (H y) (H' x_2)) (pull (kroneckerMap (fun x1 x2 => x1 * x2) (P y) (P' x_2))ᵀ (pull Uᵀ X) x) x_1)) = ∑ y, ∑ x, ∑ x_1, ∑ j, (dot (pull (kroneckerMap (fun x1 x2 => x1 * x2) (P y) (P' j) * U) (Y x_1) x)) ((both (W y) (W' j)) (pull (kroneckerMap (fun x1 x2 => x1 * x2) (H y) (H' j) * V) (X x) x_1))
  refine sum_congr rfl fun i _ => ?_
  --> i : ι;  x✝ : i ∈ univ
  --> ⊢ ∑ x, ∑ x_1, ∑ x_2, (dot (pull Vᵀ Y x_1 x)) ((both (W i) (W' x_2)) (pull (kroneckerMap (fun x1 x2 => x1 * x2) (H i) (H' x_2)) (pull (kroneckerMap (fun x1 x2 => x1 * x2) (P i) (P' x_2))ᵀ (pull Uᵀ X) x) x_1)) = ∑ x, ∑ x_1, ∑ j, (dot (pull (kroneckerMap (fun x1 x2 => x1 * x2) (P i) (P' j) * U) (Y x_1) x)) ((both (W i) (W' j)) (pull (kroneckerMap (fun x1 x2 => x1 * x2) (H i) (H' j) * V) (X x) x_1))
  simp only [sum_comm (α := κ)]
  --> ⊢ ∑ y, ∑ x, ∑ x_1, (dot (pull Vᵀ Y x_1 x)) ((both (W i) (W' y)) (pull (kroneckerMap (fun x1 x2 => x1 * x2) (H i) (H' y)) (pull (kroneckerMap (fun x1 x2 => x1 * x2) (P i) (P' y))ᵀ (pull Uᵀ X) x) x_1)) = ∑ y, ∑ x, ∑ x_1, (dot (pull (kroneckerMap (fun x1 x2 => x1 * x2) (P i) (P' y) * U) (Y x_1) x)) ((both (W i) (W' y)) (pull (kroneckerMap (fun x1 x2 => x1 * x2) (H i) (H' y) * V) (X x) x_1))
  refine sum_congr rfl fun j _ => ?_
  --> j : κ;  x✝ : j ∈ univ
  --> ⊢ ∑ x, ∑ x_1, (dot (pull Vᵀ Y x_1 x)) ((both (W i) (W' j)) (pull (kroneckerMap (fun x1 x2 => x1 * x2) (H i) (H' j)) (pull (kroneckerMap (fun x1 x2 => x1 * x2) (P i) (P' j))ᵀ (pull Uᵀ X) x) x_1)) = ∑ x, ∑ x_1, (dot (pull (kroneckerMap (fun x1 x2 => x1 * x2) (P i) (P' j) * U) (Y x_1) x)) ((both (W i) (W' j)) (pull (kroneckerMap (fun x1 x2 => x1 * x2) (H i) (H' j) * V) (X x) x_1))
  simp only [← LinearMap.compl₂_apply dot, ← cross]
  --> ⊢ ∑ x, ∑ x_1, ((LinearMap.compl₂ dot (both (W i) (W' j))) (pull Vᵀ Y x_1 x)) … = ∑ p, ∑ q, ((LinearMap.compl₂ dot (both (W i) (W' j))) (pull …ᵀ Y q p)) (pull (kroneckerMap (fun x1 x2 => x1 * x2) (P i) (P' j) * U)ᵀ X p q)
  refine sum_congr rfl fun p _ => ?_
  --> p : Pat k;  x✝ : p ∈ univ  ⊢ ∑ x, (… (pull Vᵀ Y x p)) (pull … (pull … (pull Uᵀ X) p) x) = …
  simp only [transpose_mul, ← pull_pull]
  --> ⊢ … = ∑ x, (… (pull (kroneckerMap (fun x1 x2 => x1 * x2) (H i) (H' j))ᵀ (pull Vᵀ Y) x p)) (pull (kroneckerMap (fun x1 x2 => x1 * x2) (P i) (P' j))ᵀ (pull Uᵀ X) p x)
  simpa only [pull_apply (H i ⊗ₖ H' j)ᵀ, pull.eq_1 (H i ⊗ₖ H' j), pull.eq_1 (H i ⊗ₖ H' j)ᵀ, map_sum, map_smul,
    Finset.sum_apply, Pi.smul_apply, LinearMap.sum_apply, LinearMap.smul_apply, transpose_apply] using sum_comm

def two (T : Bool → Mat m n) (t : Bits) := T t.1 ⊗ₖ T t.2

theorem Splits.bits {P : Bool → Mat k k'} {H : Bool → Mat l' l} {W : Bool → Bool → Win w}
    (h : Splits (ι := Bits) A (P ·.1) (H ·.2) fun j => W j.1 j.2) (e : St.cell M = pull Uᵀ X) :
    Pf.test (pull Vᵀ Y) (both A A M) = ∑ k, ∑ l, ∑ s, ∑ t,
      dot (pull (two P s * U) (Y l) k) (both (W s.1 t.1) (W s.2 t.2) (pull (two H t * V) (X k) l)) := by
  rw [h.test V Y h e]
  --> ⊢ ∑ k_1, ∑ l_1, ∑ i, ∑ j, (dot (pull (kroneckerMap (fun x1 x2 => x1 * x2) (P i.1) (P j.1) * U) (Y l_1) k_1)) ((both (W i.1 i.2) (W j.1 j.2)) (pull (kroneckerMap (fun x1 x2 => x1 * x2) (H i.2) (H j.2) * V) (X k_1) l_1)) = …
  exact sum_congr rfl fun _ _ => sum_congr rfl fun _ _ => sum_shuffle _

end

/-! ### The operators -/

def kickOf (T : Bool → Mat m m') (U : Bool → Mat n' n) :=
  blk (T false) 0 (T true) 0 ⊗ₖ (blk (U false) 0 (U true) 0)ᵀ + blk 0 0 (T false) 0 ⊗ₖ (blk 0 (U false) 0 (U true))ᵀ -
    (blk 0 (T false) 0 (T true) ⊗ₖ (blk 0 0 (U false) 0)ᵀ + blk 0 0 0 (T false) ⊗ₖ (blk 0 0 0 (U false))ᵀ)

def inject (σ : ℕ → Site) (m n : ℕ) := kickOf (gTake σ 1 m) (gTake σ 1 n)

theorem splits_inject : Splits (ι := Bits) (inject σ (k + w) (l + w)) (gTake σ (w + 1) k ·.1) (gTake σ (w + 1) l ·.2)
    fun j => (pushP σ w j.1)ᵀ * pushH σ w j.2 := by
  have e (s t) : (pushP σ w s)ᵀ * pushH σ w t = kickOf (gates σ s 1 w) (gates σ t 1 w) := by
    mat_simp [pushP, pushH, kickOf, ← kroneckerMap_transpose, take0, take1]
  refine ⟨by omega, by omega, ?_⟩
  --> ⊢ ∀ (f : Side k (l + 1)) (g : Side (k + 1) l) (s t : Side (w + 1) (w + 1)), inject σ (k + w) (l + w) (join f s) (join g t) = ∑ j, (fun x => gTake σ (w + 1) k x.1) j f.1 g.1 * (fun x => gTake σ (w + 1) l x.2) j g.2 f.2 * (fun j => (pushP σ w j.1)ᵀ * pushH σ w j.2) j s t
  simp only [e, inject, kickOf, join, Matrix.sub_apply, Matrix.add_apply, kroneckerMap_apply, transpose_apply,
    Fintype.sum_prod_type, Fintype.sum_bool]
  rintro f g ⟨_ | _, _ | _⟩ ⟨_ | _, _ | _⟩ <;> simp [cat_cons, gTake_cat] <;> ring_nf

theorem splits_slide (h0 : σ 0 = .lag) (e : m = k + w) (e' : n = l + w) : Splits (ι := Bits) (slide σ m n)
    (gBack σ (w + 1) k ·.1) (gBack σ (w + 1) l ·.2) fun j => (backH σ w j.2)ᵀ * backP σ w j.1 := by
  have a (n) : hole σ n = gBack σ 0 (n + 1) false := by norm_num [hole, gBack, h0, Site.nt, Site.nf]
  have b (s t) : (backH σ w t)ᵀ * backP σ w s = ungates σ s 0 _ false ⊗ₖ (ungates σ t 0 _ false)ᵀ := by
    norm_num [backH, backP, ungates, h0, Site.nt, Site.nf, ← kroneckerMap_transpose, take0]
  --> b : ∀ (s t : Bool), (backH σ w t)ᵀ * backP σ w s = kroneckerMap (fun x1 x2 => x1 * x2) (ungates σ s 0 (w + 1) false) (ungates σ t 0 (w + 1) false)ᵀ
  refine ⟨by omega, by omega, fun f g s t => ?_⟩
  --> f g : Side k l;  s t : Side (w + 1) (w + 1)
  --> ⊢ slide σ m n (join f s) (join g t) = ∑ j, (fun x => gBack σ (w + 1) k x.1) j f.1 g.1 * (fun x => gBack σ (w + 1) l x.2) j g.2 f.2 * (fun j => (backH σ w j.2)ᵀ * backP σ w j.1) j s t
  simp (disch := omega) only [slide, a, b, join, gBack_cat, Fintype.sum_prod_type, Fintype.sum_bool, kroneckerMap_apply,
    transpose_apply, zero_add]
  ring

theorem splits_one (e : m = k + (w + 1)) (e' : n = l + (w + 1)) :
    Splits (1 : Two m n) ![(1 : Mat k k)] ![(1 : Mat l l)] ![(1 : Win w)] := ⟨e, e', fun f g s t => by
  --> ⊢ 1 (join f s) (join g t) = ∑ j, ![1] j f.1 g.1 * ![1] j g.2 f.2 * ![1] j s t
  simp only [← one_kronecker_one (m := Fk _)]
  --> ⊢ kroneckerMap (fun x1 x2 => x1 * x2) 1 1 (join f s) (join g t) = ∑ x, ![1] x f.1 g.1 * ![1] x g.2 f.2 * ![kroneckerMap (fun x1 x2 => x1 * x2) 1 1] x s t
  simp [-kroneckerMap_one_one, join, one_cat e, one_cat e', isSymm_one.apply f.2]; /-> ⊢ 1 f.1 g.1 * 1 s.1 t.1 * (1 f.2 g.2 * 1 s.2 t.2) = 1 f.1 g.1 * 1 f.2 g.2 * (1 s.1 t.1 * 1 s.2 t.2) -/ ring⟩

def casL (σ : ℕ → Site) (i k : ℕ) : Two k k := gCas σ i k ⊗ₖ 1 + 1 ⊗ₖ gCas σ i k

/-- The flow along one far leg, and from it into the window. -/
def leak (σ : ℕ → Site) (A y : Win w) (V : Matrix (Pat l) β ℝ) (X : Pat l → Win w) (j : β) : ℝ :=
  dot y (pull (casL σ (w + 1) l * V) X j) + dot (both A 1 y) (pull (gPsi σ (w + 1) l ⊗ₖ 1 * V) X j) +
    dot (both 1 A y) (pull (1 ⊗ₖ gPsi σ (w + 1) l * V) X j)

theorem test_gen (e : m + 1 = k + (w + 1)) (e' : n + 1 = l + (w + 1)) {U : Matrix (Pat k) α ℝ} (V : Matrix (Pat l) β ℝ)
    {X : α → Pat l → Win w} (Y : β → Pat k → Win w) {M : Two (m + 1) (n + 1)} (h : cell M = pull Uᵀ X) :
    test (pull Vᵀ Y) (gen σ M) = ∑ k, ∑ l, (dot (pull U (Y l) k) (gen σ (pull V (X k) l)) +
      leak σ (1 ⊗ₖ port _) (pull U (Y l) k) V (X k) l + leak σ (port _ ⊗ₖ 1) (pull V (X k) l) U (Y l) k) := by
  have v {α : Type} (a b c d e : α) : ![a, b, c, d, e] 2 = c ∧ ![a, b, c, d, e] 3 = d ∧ ![a, b, c, d, e] 4 = e := ⟨rfl, rfl, rfl⟩
  have h1 := splits_one e e'
  --> h1 : Splits 1 ![1] ![1] ![1]
  have h2 : Splits (lose m (n + 1)) ![(1 : Mat k k)] ![(1 : Mat l l)] ![lose w (w + 1)] := ⟨e, e', by
    --> ⊢ ∀ (f g : Side k l) (s t : Side (w + 1) (w + 1)), lose m (n + 1) (join f s) (join g t) = ∑ j, ![1] j f.1 g.1 * ![1] j g.2 f.2 * ![lose w (w + 1)] j s t
    rintro f g ⟨_ | _, _ | _⟩ ⟨_ | _, _ | _⟩ <;> simp [lose, vacant, cre0, join, cat_cons, one_blk,
      one_cat (Nat.succ.inj e), one_cat (Nat.succ.inj e'), isSymm_one.apply f.2] <;> ring⟩
  have h3 : Splits (hop σ (m + 1) (n + 1)) ![1, gCas σ (w + 1) k, gPsi σ (w + 1) k, 1, 1]
      ![1, 1, 1, gCas σ (w + 1) l, gPsi σ (w + 1) l] ![hop σ (w + 1) _, 1, port _ ⊗ₖ 1, 1, (1 ⊗ₖ port _)ᵀ] :=
    ⟨e, e', fun f g s t => by
      --> f g : Side k l;  s t : Side (w + 1) (w + 1)
      --> ⊢ hop σ (m + 1) (n + 1) (join f s) (join g t) = ∑ j, ![1, gCas σ (w + 1) k, gPsi σ (w + 1) k, 1, 1] j f.1 g.1 * ![1, 1, 1, gCas σ (w + 1) l, gPsi σ (w + 1) l] j g.2 f.2 * ![hop σ (w + 1) (w + 1), 1, kroneckerMap (fun x1 x2 => x1 * x2) (port (w + 1)) 1, 1, …ᵀ] j s t
      simp only [← one_kronecker_one (m := Fk _)]
      --> ⊢ … = ∑ x, … x f.1 g.1 * … x g.2 f.2 * ![hop σ (w + 1) (w + 1), kroneckerMap (fun x1 x2 => x1 * x2) 1 1, …, kroneckerMap (fun x1 x2 => x1 * x2) 1 1, …] x s t
      simp [-kroneckerMap_one_one, -Matrix.cons_val, v, Fin.sum_univ_five, hop, join, one_cat e, one_cat e',
        gCas_cat _ _ _ _ e, gCas_cat _ _ _ _ e', isSymm_one.apply f.2, isSymm_one.apply s.2, isSymm_one.apply s.1]
      ring⟩
  --> h3 : Splits (hop σ (m + 1) (n + 1)) ![1, gCas σ (w + 1) k, gPsi σ (w + 1) k, 1, 1] ![1, 1, 1, gCas σ (w + 1) l, gPsi σ (w + 1) l] ![hop σ (w + 1) (w + 1), 1, kroneckerMap (fun x1 x2 => x1 * x2) (port (w + 1)) 1, 1, (kroneckerMap (fun x1 x2 => x1 * x2) 1 (port (w + 1)))ᵀ]
  simp only [gen, flow, LinearMap.sub_apply, LinearMap.add_apply, LinearMap.smul_apply, map_sub, map_add, map_smul,
    h3.test V Y h1 h, h1.test V Y h3 h, h2.test V Y h2 h, smul_sum, ← sum_add_distrib (ι := α), ← sum_sub_distrib (ι := α),
    ← sum_add_distrib (ι := β), ← sum_sub_distrib (ι := β), leak, dot_comm _ (pull _ (Y _) _)]
  congr! 2
  --> x✝¹ : α;  a✝¹ : x✝¹ ∈ univ;  x✝ : β;  a✝ : x✝ ∈ univ  ⊢ (long)
  simp [-Matrix.cons_val, v, Fin.sum_univ_five, casL, Matrix.add_mul, add_pull, both_one, ← dot_tr]
  ring

abbrev cut₂ (m n : ℕ) := cut m n ⊗ₖ cut m n
abbrev spread₂ (k N : ℕ) := spread k N ⊗ₖ spread k N

theorem cell_twoMap {A : Mat m m'} {B : Mat n' n} (P : Mat k k') (H : Mat l' l) (e : m' = k' + w) (e' : n' = l' + (w + 1))
    (a : ∀ p q s t, A (cat p s) (cat q t) = P p q * (1 : Mat w w) s t)
    (b : ∀ p q s t, B (cat p s) (cat q t) = H p q * (1 : Mat (w + 1) (w + 1)) s t) (M) :
    cell (w := w) (twoMap A B M) = pull (P ⊗ₖ P)ᵀ fun p => pull (H ⊗ₖ H) (cell M p) := by
  have h : Splits (sideMap A B) ![P] ![H] ![(1 : Win w)] := ⟨by omega, e', by
    --> ⊢ ∀ (f : Side k l) (g : Side k' l') (s t : Side (w + 1) (w + 1)), sideMap A B (join f s) (join g t) = ∑ j, ![P] j f.1 g.1 * ![H] j g.2 f.2 * ![1] j s t
    simp only [← one_kronecker_one (m := Fk _), one_blk w]
    --> ⊢ ∀ (f : Side k l) (g : Side k' l') (s t : Side (w + 1) (w + 1)), sideMap A B (join f s) (join g t) = ∑ x, ![P] x f.1 g.1 * ![H] x g.2 f.2 * ![kroneckerMap (fun x1 x2 => x1 * x2) (blk 1 0 0 1) (blk 1 0 0 1)] x s t
    rintro f g ⟨_ | _, s⟩ ⟨_ | _, t⟩ <;> simp [sideMap, join, cat_cons, a, b]
    --> f : Side k l;  g : Side k' l';  s : Fk (w + 1);  p✝¹ : Fk w;  t : Fk (w + 1);  p✝ : Fk w
    --> ⊢ P f.1 g.1 * 1 p✝¹ p✝ * (H g.2 f.2 * 1 t s) = P f.1 g.1 * H g.2 f.2 * (1 p✝¹ p✝ * rows (cols 1 0) (cols 0 1) s t)
    rw [← blk, ← one_blk, isSymm_one.apply s]; /-> ⊢ P f.1 g.1 * 1 p✝¹ p✝ * (H g.2 f.2 * 1 s t) = P f.1 g.1 * H g.2 f.2 * (1 p✝¹ p✝ * 1 s t) -/ ring
    --> f : Side k l;  g : Side k' l';  s : Fk (w + 1);  p✝¹ : Fk w;  t : Fk (w + 1);  p✝ : Fk w
    --> ⊢ P f.1 g.1 * 1 p✝¹ p✝ * (H g.2 f.2 * 1 t s) = P f.1 g.1 * H g.2 f.2 * (1 p✝¹ p✝ * rows (cols 1 0) (cols 0 1) s t)
    rw [← blk, ← one_blk, isSymm_one.apply s]; ring⟩
  ext p q : 2
  --> p : Pat k;  q : Pat l  ⊢ cell ((twoMap A B) M) p q = pull … (fun p => …) p q
  simp [h.cell h, both_one, pull_comm, pull_apply]

end

end SB.St.Pf

end

section -- St.Arm


/-! Each `E ω` is a sum of squares. So a leg is a family of linear forms `e`, each belonging to one vertex. -/

namespace SB.St.Pf
open Matrix Kronecker Finset Gen SD MatrixOrder

noncomputable section
variable {σ : ℕ → Site} {N i k m n : ℕ} {α β γ : Type} [Fintype α] [Fintype β] [Fintype γ] {T : Tables} {WP WH : Pat (N + 1) → ℝ}
  {E : Type} [AddCommGroup E] [Module ℝ E]

def wt (a x : α → ℝ) : ℝ := ∑ j, a j * x j ^ 2

theorem wt_nonneg {a : α → ℝ} (h : ∀ j, 0 < a j) (x) : 0 ≤ wt a x := sum_nonneg fun j _ => mul_nonneg (h j).le (sq_nonneg _)

theorem wt_nonpos {a x : α → ℝ} (h : ∀ j, 0 < a j) (e : wt a x ≤ 0) : x = 0 := funext fun j =>
  sq_nonpos_iff _ |>.1 <| nonpos_of_mul_nonpos_right
    ((single_le_sum (fun j _ => mul_nonneg (h j).le (sq_nonneg (x j))) (mem_univ j)).trans e) (h j)

theorem pull_eq (A : Matrix α β ℝ) (x : α → ℝ) : pull A x = x ᵥ* A := funext fun _ => dotProduct_comm ..

theorem dot_pull (A : Matrix α β ℝ) (x : α → ℝ) (y) : x ⬝ᵥ pull Aᵀ y = pull A x ⬝ᵥ y := by
  simp only [pull_eq, vecMul_transpose, dotProduct_mulVec]

def qf (x : α → ℝ) (y : β → ℝ) : Matrix α β ℝ →+ ℝ := .mk' (pull · x ⬝ᵥ y) (by simp [pull_eq, vecMul_add])

@[simp] theorem qf_left (A : Matrix α β ℝ) (V : Matrix β γ ℝ) (x y) : qf x y (A * V) = qf (pull A x) y V := by
  simp [qf]

@[simp high] theorem qf_right (A : Matrix α β ℝ) (V : Matrix γ β ℝ) (x y) :
    qf x y (V * Aᵀ) = qf x (pull A y) V := by
  simp only [qf, AddMonoidHom.mk'_apply, ← pull_pull, dotProduct_comm _ y, dot_pull, dotProduct_comm (pull A y)]

@[simp] theorem qf_both (A B : Matrix α β ℝ) (V x y) : qf x y (both A B V) = qf (pull A x) (pull B y) V :=
  (qf_right ..).trans (qf_left ..)

@[simp] theorem qf_diag [DecidableEq α] (b x y : α → ℝ) : qf x y (diagonal b) = ∑ j, b j * (x j * y j) := by
  simp [qf, pull_eq, dotProduct, vecMul_diagonal, mul_comm (x _) (b _), mul_assoc]

theorem qf_le {A B : Two k k} (h : A ≤ B) (x) : qf x x A ≤ qf x x B := by
  simpa [qf, pull_eq, dotProduct_mulVec, vecMul_sub] using (Matrix.le_iff.1 h).dotProduct_mulVec_nonneg x

theorem young {u : α → ℝ} (h : ∀ j, 0 < u j) (x y) : 2 * y ⬝ᵥ x ≤ wt u y + wt u⁻¹ x := by
  simp only [wt, dotProduct, mul_sum, ← sum_add_distrib, ← mul_assoc]
  --> ⊢ ∑ x_1, 2 * y x_1 * x x_1 ≤ ∑ x_1, (u x_1 * y x_1 ^ 2 + u⁻¹ x_1 * x x_1 ^ 2)
  exact sum_le_sum fun j _ => two_mul_le_add_mul_sq (h j)

theorem pull_kron {γ δ} (A : Matrix α γ ℝ) (B : Matrix β δ ℝ) (f : α × β → E) (x) :
    pull (A ⊗ₖ B) f x = pull A (fun p => pull B (f ⟨p, ·⟩) x.2) x.1 := by simp [pull, Fintype.sum_prod_type, smul_sum, mul_smul]

def Le (A : Matrix α β ℝ) (u : β → ℝ) (B : Matrix α γ ℝ) (v : γ → ℝ) : Prop := ∀ f, wt u (pull A f) ≤ wt v (pull B f)

section
variable {δ ι κ : Type} [Fintype δ] [Fintype ι] [Fintype κ] {A : Matrix α β ℝ} {B : Matrix α γ ℝ} {u v} (h : Le A u B v)
include h

theorem Le.kron {C : Matrix δ ι ℝ} {D : Matrix δ κ ℝ} {x y} (k : Le C x D y) (hu : ∀ j, 0 < u j) (hy : ∀ j, 0 ≤ y j) :
    Le (A ⊗ₖ C) (fun j => u j.1 * x j.2) (B ⊗ₖ D) fun j => v j.1 * y j.2 := fun f => by
  --> ⊢ wt (fun j => u j.1 * x j.2) (pull (kroneckerMap (fun x1 x2 => x1 * x2) A C) f) ≤ wt (fun j => v j.1 * y j.2) (pull (kroneckerMap (fun x1 x2 => x1 * x2) B D) f)
  have a := sum_le_sum fun j (_ : j ∈ univ) => mul_le_mul_of_nonneg_left (k (pull A f.curry j)) (hu j).le
  --> a : ∑ i, u i * wt x (pull C (pull A (Function.curry f) i)) ≤ ∑ i, u i * wt y (pull D (pull A (Function.curry f) i))
  have b := sum_le_sum fun j (_ : j ∈ univ) => mul_le_mul_of_nonneg_left (h fun p => pull D (f.curry p) j) (hy j)
  --> b : ∑ i, y i * wt u (pull A fun p => pull D (Function.curry f p) i) ≤ ∑ i, y i * wt v (pull B fun p => pull D (Function.curry f p) i)
  simp only [wt, pull_comm, pull_kron, Fintype.sum_prod_type, mul_sum, mul_assoc, sum_comm (γ := κ), mul_left_comm (y _)] at a b ⊢
  --> a : ∑ x_1, ∑ i, u x_1 * (x i * pull A (fun p => pull C (Function.curry f p) i) x_1 ^ 2) ≤ ∑ x, ∑ i, u x * (y i * pull A (fun p => pull D (Function.curry f p) i) x ^ 2)
  --> b : ∑ y_1, ∑ x, u y_1 * (y x * pull A (fun p => pull D (Function.curry f p) x) y_1 ^ 2) ≤ ∑ y_1, ∑ x, v y_1 * (y x * pull B (fun p => pull D (Function.curry f p) x) y_1 ^ 2)
  --> ⊢ ∑ x_1, ∑ x_2, u x_1 * (x x_2 * pull A (fun p => pull C (fun x => f (p, x)) x_2) x_1 ^ 2) ≤ ∑ x, ∑ x_1, v x * (y x_1 * pull B (fun p => pull D (fun x => f (p, x)) x_1) x ^ 2)
  exact a.trans b

theorem Le.lift [DecidableEq α] [DecidableEq β] (hu : ∀ j, 0 < u j) (hv : ∀ j, 0 < v j) (i : B.vecMul.Injective) :
    ∃ D, B * Dᵀ = A ∧ Le D v⁻¹ 1 u⁻¹ := by
  classical
  obtain ⟨W, e⟩ := ((PosDef.diagonal hv).mul_mul_conjTranspose_same i).isUnit.exists_left_inv
  --> W : Matrix α α ℝ;  e : W * (B * diagonal v * Bᴴ) = 1
  replace e : Aᵀ * W * B * diagonal v * Bᵀ = Aᵀ := by simpa [Matrix.mul_assoc] using congr(Aᵀ * $e)
  refine ⟨Aᵀ * W * B * diagonal v, transpose_inj.1 ((transpose_mul ..).trans e), fun f => ?_⟩
  --> f : β → ℝ  ⊢ wt v⁻¹ (pull (Aᵀ * W * B * diagonal v) f) ≤ wt u⁻¹ (pull 1 f)
  replace e := congr(pull (Aᵀ * W) f ⬝ᵥ pull $e f)
  --> e : pull (Aᵀ * W) f ⬝ᵥ pull (Aᵀ * W * B * diagonal v * Bᵀ) f = pull (Aᵀ * W) f ⬝ᵥ pull Aᵀ f
  simp only [← pull_pull, dot_pull, one_pull] at e ⊢
  --> e : pull B (pull W (pull Aᵀ f)) ⬝ᵥ pull (diagonal v) (pull B (pull W (pull Aᵀ f))) = pull A (pull W (pull Aᵀ f)) ⬝ᵥ f
  --> ⊢ wt v⁻¹ (pull (diagonal v) (pull B (pull W (pull Aᵀ f)))) ≤ wt u⁻¹ f
  generalize pull W (pull Aᵀ f) = y at *
  --> y : α → ℝ;  e : pull B y ⬝ᵥ pull (diagonal v) (pull B y) = pull A y ⬝ᵥ f
  --> ⊢ wt v⁻¹ (pull (diagonal v) (pull B y)) ≤ wt u⁻¹ f
  have a (z) : wt v⁻¹ (pull (diagonal v) z) = wt v z ∧ z ⬝ᵥ pull (diagonal v) z = wt v z := by
    constructor <;> refine sum_congr rfl fun j _ => ?_ <;> simp only [pull_eq, vecMul_diagonal, Pi.inv_apply] <;> field [(hv j).ne']
  simp only [a] at e ⊢
  --> e : wt v (pull B y) = pull A y ⬝ᵥ f  ⊢ wt v (pull B y) ≤ wt u⁻¹ f
  linear_combination young hu f (pull A y) + h y + 2 * e

end

/-! ### A push and its inverse, with the mode that enters as an index -/

def take (σ : ℕ → Site) (i k : ℕ) : Matrix (Bits × Pat k) (Pat (k + 1)) ℝ := of fun x => two (gTake σ i k) x.1 x.2

def back (σ : ℕ → Site) (i k : ℕ) : Matrix (Pat k) (Bits × Pat k) ℝ := of fun p x => two (gBack σ i k) x.1 p x.2

abbrev one [DecidableEq α] : Matrix α α ℝ := 1
abbrev each (A : Matrix α β ℝ) := (1 : Matrix Bits Bits ℝ) ⊗ₖ A

def tops (c : Tab) (x : Bits × Fin m × α) := c (size x.1 + 1) x.2.1

theorem size_lt : ∀ t, size t < 3 := by decide

theorem wt_each (A : Matrix α β ℝ) (u y) : wt u (pull (each A) y) = ∑ t, wt (u ⟨t, ·⟩) (pull A (y ⟨t, ·⟩)) := by
  simp only [wt, pull_kron, one_pull, Fintype.sum_prod_type (α₁ := Bits)]

theorem pull_take (y : _ → E) : pull (take σ i k) y = ∑ t, pull (two (gTake σ i k) t) (y ⟨t, ·⟩) :=
  funext fun _ => (Fintype.sum_prod_type _).trans (Eq.symm (Finset.sum_apply ..))

theorem pull_back (y : _ → E) (t p) : pull (back σ i k) y (t, p) = pull (two (gBack σ i k) t) y p := rfl

theorem exists_stack (σ i) (y : Bits × Pat k → ℝ) : ∃ x, (∀ V, qf x x (stack V) = ∑ t, qf (y ⟨t, ·⟩) (y ⟨t, ·⟩) (V (size t))) ∧
    pull (shove σ i k ⊗ₖ shove σ i k) x = pull (take σ i k) y := by
  rw [pull_take]
  --> ⊢ ∃ x, … ∧ … = ∑ t, pull (two (gTake σ i k) t) fun x => y (t, x)
  have a (s t) : slot k s * (slot k t)ᵀ = (if s = t then 1 else 0) ∧ slot k s * shove σ i k = gTake σ i k s := by
    cases s <;> cases t <;> simp [slot, take0, take1, shove]
  refine ⟨∑ t, pull (two (slot k) t) (y ⟨t, ·⟩), fun V => ?_, by simp [pull_eq, sum_vecMul, two, a _ true]⟩
  --> V : ℕ → Two k k
  --> ⊢ (qf (∑ t, pull (two (slot k) t) fun x => y (t, x)) (∑ t, pull (two (slot k) t) fun x => y (t, x))) (stack V) = …
  have b (A : Matrix (Pat k) (Pat (k + 1)) ℝ) (V : Two k k) (x) : qf x x (Aᵀ * V * A) = qf (pull Aᵀ x) (pull Aᵀ x) V :=
    (qf_right Aᵀ ..).trans (qf_left ..)
  simp only [stack, map_sum, b]
  --> ⊢ ∑ x, (qf (pull (kroneckerMap (fun x1 x2 => x1 * x2) (slot k x.1) (slot k x.2))ᵀ …) (pull (kroneckerMap (fun x1 x2 => x1 * x2) (slot k x.1) (slot k x.2))ᵀ …)) (V (size x)) = …
  simp [pull_eq, add_vecMul, two, ← kroneckerMap_transpose, a, Fintype.sum_prod_type]

/-! ### The boxes -/

def Thin (A : Matrix α β ℝ) : Prop := ∀ x p q, A x p ≠ 0 → A x q ≠ 0 → p = q

theorem thin_spread : Thin (spread k N) := by
  fun_induction spread k N with
  | case1 a =>
    --> a : ℕ  ⊢ Thin (cols (vacOp a 0) (psi a * vacOp a 0))
    have := congrFun₂ (vacOp_psi 0 a) 0 0
    --> this : (vacOp 0 a * psi a) 0 0 = 0 0 0
    rintro x (_ | ⟨⟨⟩⟩ | ⟨⟨⟩⟩) (_ | ⟨⟨⟩⟩ | ⟨⟨⟩⟩) <;> simp [vacOp, single_apply] at this ⊢ <;> grind
  --> h : Thin (spread a✝ m✝)  ⊢ Thin (blk (spread a✝ m✝) 0 0 (spread a✝ m✝))
  | case2 _ _ h => rintro (_ | _) (_ | _) (_ | _) <;> simp <;> apply h
  --> ⊢ Thin (vacOp 0 (n✝ + 1 + 1))
  | case3 => simp +contextual [Thin, vacOp, single_apply]

theorem cut_le_spread (u p) : cut k (N + 1) u p ≠ 0 → spread k N u p = cut k (N + 1) u p := by
  induction u generalizing N <;> obtain _ | N := N <;> obtain _ | p | p := p <;>
    simp [-forall_const, spread, cut, psi, vacOp_rows, vacOp_cols] <;> apply_assumption

theorem Thin.wt {A : Mat m n} (h : Thin A) {z W : _ → ℝ} (e : ∀ p, ∑ u, (A ⊗ₖ A) u p ^ 2 * z u ≤ W p) (f) :
    wt z (pull (A ⊗ₖ A)ᵀ f) ≤ wt W f := by
  unfold Pf.wt
  --> ⊢ ∑ j, z j * pull (kroneckerMap (fun x1 x2 => x1 * x2) A A)ᵀ f j ^ 2 ≤ ∑ j, W j * f j ^ 2
  grw [← e]
  --> ⊢ … ≤ ∑ j, (∑ u, kroneckerMap (fun x1 x2 => x1 * x2) A A u j ^ 2 * z u) * f j ^ 2
  simp only [pull, pow_two, sum_mul, sum_comm (γ := Pat n) (α := Pat m), mul_sum]
  --> ⊢ ∑ x, ∑ x_1, ∑ i, z x * (… i x • f i * (kroneckerMap (fun x1 x2 => x1 * x2) A A)ᵀ x_1 x • f x_1) ≤ ∑ y, ∑ x, kroneckerMap (fun x1 x2 => x1 * x2) A A y x * kroneckerMap (fun x1 x2 => x1 * x2) A A y x * z y * (f x * f x)
  refine le_of_eq (sum_congr rfl fun u _ => sum_congr rfl fun p _ => ?_)
  --> u : Fk m × Fk m;  x✝¹ : u ∈ univ;  p : Fk n × Fk n;  x✝ : p ∈ univ
  --> ⊢ ∑ i, z u * (… i u • f i * … p u • f p) = kroneckerMap (fun x1 x2 => x1 * x2) A A u p * kroneckerMap (fun x1 x2 => x1 * x2) A A u p * z u * (f p * f p)
  rw [Fintype.sum_eq_single p fun q k => ?_]
  --> ⊢ z u * (… * (kroneckerMap (fun x1 x2 => x1 * x2) A A)ᵀ p u • f p) = …
  · simp; /-> ⊢ z u * (A u.1 p.1 * A u.2 p.2 * f p * (A u.1 p.1 * A u.2 p.2 * f p)) = A u.1 p.1 * A u.2 p.2 * (A u.1 p.1 * A u.2 p.2) * z u * (f p * f p) -/ ring
  --> q : Fk n × Fk n;  k : q ≠ p  ⊢ z u * (… q u • f q * …) = 0
  · have := h u.1 p.1 q.1; have := h u.2 p.2 q.2; simp; clear e; /-> this✝ : A u.1 p.1 ≠ 0 → A u.1 q.1 ≠ 0 → p.1 = q.1;  this : A u.2 p.2 ≠ 0 → A u.2 q.2 ≠ 0 → p.2 = q.2  ⊢ z u = 0 ∨ ((A u.1 q.1 = 0 ∨ A u.2 q.2 = 0) ∨ f q = 0) ∨ (A u.1 p.1 = 0 ∨ A u.2 p.2 = 0) ∨ f p = 0 -/ grind

theorem cut_spread₂ (h : N < k) : cut₂ (N + 1) k * spread₂ k N = 1 := by
  have c (n) : spread (n + 1) n = 1 := by
    induction n with
    --> ⊢ spread (0 + 1) 0 = 1
    | zero => simp [spread, psi, vacOp_rows, one_blk]
    --> ih : spread (n + 1) n = 1  ⊢ spread (n + 1 + 1) (n + 1) = 1
    | succ n ih => simp [spread, ih, one_blk (n + 1)]
  simp [cut_spread h, c]

theorem back_take (h : IsLeg σ (i + k)) : take σ i k * back σ i _ = each (cut₂ k _) ∧
    back σ i (k + 1) * each (cut₂ _ k) * take σ i k = 1 ∧ back σ i k * each 1 * take σ i k = cut₂ k _ := by
  have a := eq_sub_iff_add_eq.1 (@gBack_gShift σ _ i (k + 1) h)
  --> a : gBack σ i (k + 1) true * gShift σ i (k + 1) true + gBack σ i (k + 1) false * gShift σ i (k + 1) false = 1
  have b (t) : gBack σ i (k + 1) t * (cut _ k * cut k _) = gBack σ i (k + 1) t := by
    have := congr($a * gBack σ i (k + 1) t)
    --> this : (gBack σ i (k + 1) true * gShift σ i (k + 1) true + gBack σ i (k + 1) false * gShift σ i (k + 1) false) * gBack σ i (k + 1) t = 1 * gBack σ i (k + 1) t
    cases t <;> simpa [add_mul, mul_assoc, gShift_gBack h le_rfl] using this
  --> b : ∀ (t : Bool), gBack σ i (k + 1) t * (cut (k + 1) k * cut k (k + 1)) = gBack σ i (k + 1) t
  have g (t) : gTake σ i k t = cut k _ * gShift σ i _ t := by simp [cut_gShift h le_rfl k.lt_add_one]
  --> g : ∀ (t : Bool), gTake σ i k t = cut k (k + 1) * gShift σ i (k + 1) t
  have c : ∑ t, gBack σ i (k + 1) t * cut _ k * gTake σ i k t = 1 := by
    rw [← a, ← b true, ← b false]; /-> ⊢ … = gBack σ i (k + 1) true * (cut (k + 1) k * cut k (k + 1)) * gShift σ i (k + 1) true + gBack σ i (k + 1) false * (cut (k + 1) k * cut k (k + 1)) * gShift σ i (k + 1) false -/ mat_simp [g]
  --> c : ∑ t, gBack σ i (k + 1) t * cut (k + 1) k * gTake σ i k t = 1
  have s {m n} (A : Bool → Mat m n) : ∑ t, two A t = (∑ t, A t) ⊗ₖ ∑ t, A t := by
    simp only [Fintype.sum_prod_type, Fintype.sum_bool, two, add_kronecker, kronecker_add]; exact add_add_add_comm ..
  have d {m} {A : Mat m k} {B} (e : ∑ t, gBack σ i m t * A * gTake σ i k t = B) : back σ i m * each (A ⊗ₖ A) * take σ i k = B ⊗ₖ B := by
    refine ext_iff_vecMul.2 fun y => ?_
    --> y : Pat m → ℝ  ⊢ y ᵥ* (… * take σ i k) = y ᵥ* …
    simp only [← pull_eq, ← pull_pull, pull_take, pull_kron 1, one_pull, pull_back]
    --> ⊢ (∑ x, pull (two (gTake σ i k) x) fun x_1 => pull … (fun x_2 => pull (two (gBack σ i m) x) y x_2) x_1) = pull (kroneckerMap (fun x1 x2 => x1 * x2) B B) y
    simp only [← e, ← s, pull_eq, vecMul_vecMul, vecMul_sum, two, mul_kronecker_mul]
  have f := @d k 1 (cut k _) <| by
    --> ⊢ ∑ t, gBack σ i k t * 1 * gTake σ i k t = cut k (k + 1)
    simpa [Matrix.mul_assoc, mul_assoc_of (gBack_cut k.le_succ _), mul_assoc_of (cut_cut (.inl k.le_succ))] using
      (Matrix.mul_sum ..).symm.trans (congr(cut k (k + 1) * $c).trans (Matrix.mul_one _))
  --> f : back σ i k * each (kroneckerMap (fun x1 x2 => x1 * x2) 1 1) * take σ i k = kroneckerMap (fun x1 x2 => x1 * x2) (cut k (k + 1)) (cut k (k + 1))
  refine ⟨?_, by simpa using d c, by simpa using f⟩
  --> ⊢ take σ i k * back σ i (k + 1) = each (cut₂ k (k + 1))
  ext ⟨⟨s, s'⟩, p⟩ ⟨⟨t, t'⟩, q⟩
  --> p : Fk k × Fk k;  s s' : Bool;  q : Fk (k + 1) × Fk (k + 1);  t t' : Bool
  --> ⊢ (take σ i k * back σ i (k + 1)) ((s, s'), p) ((t, t'), q) = each (cut₂ k (k + 1)) ((s, s'), p) ((t, t'), q)
  change (two _ _ * two _ _ : Matrix _ _ ℝ) p q = _
  --> ⊢ (two (gTake σ i k) ((s, s'), p).1 * two (gBack σ i (k + 1)) ((t, t'), q).1) p q = …
  by_cases e : s = t <;> by_cases e' : s' = t' <;>
    simp [two, g, Matrix.mul_assoc, gShift_gBack h le_rfl, e, e', mul_assoc_of (cut_cut (.inl k.le_succ))]

/-! ### The leg -/

theorem exists_arm (h : Leg σ i N T WP WH) (l : IsLeg σ n) (pos : ∀ ω : Fin T.Ω, 0 < T.norm 1 ω)
    (le : ∀ ω : Fin T.Ω, T.norm 1 ω ≤ T.norm 0 ω) : Nonempty (Arm σ i N T WP WH) := by
  obtain ⟨E, ZP, ZH, K, h⟩ := h
  --> E : (k : ℕ) → ℕ → Two k k;  ZP ZH : (k : ℕ) → Pat k → ℝ;  K : ℕ
  --> h : ∀ k ≥ K, LegAt σ i N T WP WH E (fun k b => ∑ ω ∈ range T.Ω, b ω • E k ω) ZP ZH k
  have (k) (hk : K ≤ k) (ω : Fin T.Ω) : ∃ B : Two k k, E k ω = B * Bᵀ :=
    psd_factor (nonneg_iff_posSemidef.1 ((h k hk).psd _ ω.2))
  choose! B e using this
  --> B : (k : ℕ) → Fin T.Ω → Two k k;  e : ∀ (k : ℕ), K ≤ k → ∀ (ω : Fin T.Ω), E k ↑ω = B k ω * (B k ω)ᵀ
  refine ⟨K + n + N + 1, E, ZP, ZH, fun k => of fun p j => B k j.1 p j.2, fun k _ => ⟨by omega, l.mono (by omega)⟩, pos, le,
    fun k _ => h k (by omega), fun k _ b => ?_, fun k _ p j z => (h k (by omega)).vac _ j.1.2 p fun c => z ?_⟩
  --> k : ℕ;  x✝ : k ≥ K + n + N + 1;  b : ℕ → ℝ
  --> ⊢ ∑ ω ∈ range T.Ω, b ω • E k ω = ((of fun p j => B k j.1 p j.2) * diagonal fun j => b ↑j.1) * (of fun p j => B k j.1 p j.2)ᵀ
  · ext p q
    --> p q : Side k k  ⊢ (∑ ω ∈ range T.Ω, b ω • E k ω) p q = (… * (of fun p j => B k j.1 p j.2)ᵀ) p q
    rw [mul_apply]
    --> ⊢ (∑ ω ∈ range T.Ω, b ω • E k ω) p q = ∑ j, … p j * (of fun p j => B k j.1 p j.2)ᵀ j q
    simp only [mul_diagonal, Fintype.sum_prod_type (α₁ := Fin _)]
    --> ⊢ (∑ ω ∈ range T.Ω, b ω • E k ω) p q = ∑ x, ∑ x_1, of (fun p j => B k j.1 p j.2) p (x, x_1) * b ↑x * (of fun p j => B k j.1 p j.2)ᵀ (x, x_1) q
    simp [sum_range, e k (by omega), Matrix.sum_apply, mul_apply, mul_sum, mul_assoc, mul_left_comm]
  --> k : ℕ;  x✝ : k ≥ K + n + N + 1;  p : Pat k;  j : Fin T.Ω × Pat k
  --> z : of (fun p j => B k j.1 p j.2) p j ≠ 0;  c : E k (↑j.1) p p = 0
  --> ⊢ of (fun p j => B k j.1 p j.2) p j = 0
  · rw [e k (by omega)] at c
    --> c : (B k j.1 * (B k j.1)ᵀ) p p = 0
    exact congrFun (dotProduct_self_eq_zero.1 c) _

theorem sum_mix (a F t) (x : Fin m × α → ℝ) : ∑ j, mix n a F t j.1.1 * x j = ∑ g ∈ range n, a g * ∑ j, F g t j.1.1 * x j := by
  simpa only [mix, sum_mul, mul_sum, mul_assoc] using sum_comm

namespace Arm
variable (L : Arm σ i N T WP WH) (h : L.K ≤ k)
include h

theorem flow {u} (hu : T.IsFlow u) (x : Pat k → ℝ) : let z (A : Two k k) := pull (A * L.e k) x
    2 * ∑ j, u 0 j.1.1 * (z 1 j * z (casL σ i k) j) + wt (u 1 ·.1) (z 1) +
      wt (u 2 ·.1) (z (gPsi σ i k ⊗ₖ 1)) + wt (u 2 ·.1) (z (1 ⊗ₖ gPsi σ i k)) ≤ 0 := by
  obtain ⟨a, ha, hu⟩ := hu
  --> a : ℕ → ℝ;  ha : a ≥ 0
  --> hu : ∀ ω < T.Ω, have s := mix T.flows a T.flow; 0 < u 0 ω ∧ u 0 ω = s 0 ω ∧ u 1 ω ≤ s 1 ω ∧ 0 < u 2 ω ∧ u 2 ω ≤ s 2 ω
  choose _ b c _ d using fun ω : Fin _ => hu _ ω.2
  --> h✝¹ : ∀ (ω : Fin T.Ω), 0 < u 0 ↑ω;  b : ∀ (ω : Fin T.Ω), u 0 ↑ω = mix T.flows a T.flow 0 ↑ω
  --> c : ∀ (ω : Fin T.Ω), u 1 ↑ω ≤ mix T.flows a T.flow 1 ↑ω;  h✝ : ∀ (ω : Fin T.Ω), 0 < u 2 ↑ω
  --> d : ∀ (ω : Fin T.Ω), u 2 ↑ω ≤ mix T.flows a T.flow 2 ↑ω
  have := sum_nonpos fun g e => mul_nonpos_of_nonneg_of_nonpos (ha g) <|
    (qf_le ((L.leg k h).flow g (mem_range.1 e)) x).trans (map_zero _).le
  simp only [← casL.eq_1, qf_both, L.gram k h, map_add, qf_left, ↓qf_right, qf_diag, mul_add, sum_add_distrib, ← sum_mix,
    pull_pull] at this
  simp only [wt, b, Matrix.one_mul, ← pow_two] at this ⊢
  --> ⊢ 2 * ∑ x_1, mix T.flows a T.flow 0 ↑x_1.1 * (pull (L.e k) x x_1 * pull (casL σ i k * L.e k) x x_1) + ∑ x_1, u 1 ↑x_1.1 * pull (L.e k) x x_1 ^ 2 + ∑ x_1, u 2 ↑x_1.1 * pull (kroneckerMap (fun x1 x2 => x1 * x2) (gPsi σ i k) 1 * L.e k) x x_1 ^ 2 + ∑ x_1, u 2 ↑x_1.1 * pull (kroneckerMap (fun x1 x2 => x1 * x2) 1 (gPsi σ i k) * L.e k) x x_1 ^ 2 ≤ 0
  grw [c, d, d]
  --> ⊢ … + ∑ x_1, mix T.flows a T.flow 1 ↑x_1.1 * pull (L.e k) x x_1 ^ 2 + ∑ x_1, mix T.flows a T.flow 2 ↑x_1.1 * … + ∑ x_1, mix T.flows a T.flow 2 ↑x_1.1 * … ≤ 0
  simpa only [two_mul, mul_comm] using this

theorem push {c} (hc : T.IsPush c) : Le (take σ i k * L.e _) (c 0 ·.1) (each (L.e k)) (tops c) := fun y => by
  --> ⊢ wt (fun x => c 0 ↑x.1) (pull (take σ i k * L.e (k + 1)) y) ≤ wt (tops c) (pull (each (L.e k)) y)
  obtain ⟨a, ha, hc⟩ := hc
  --> a : ℕ → ℝ;  ha : a ≥ 0
  --> hc : ∀ ω < T.Ω, have s := mix T.pushes a T.push; 0 < c 0 ω ∧ c 0 ω ≤ s 0 ω ∧ ∀ t < 3, s (t + 1) ω ≤ c (t + 1) ω
  obtain ⟨x, e, e'⟩ := exists_stack σ i y
  --> x : Side (k + 1) (k + 1) → ℝ
  --> e : ∀ (V : ℕ → Two k k), (qf x x) (stack V) = ∑ t, (qf (fun x => y (t, x)) fun x => y (t, x)) (V (size t))
  --> e' : pull (kroneckerMap (fun x1 x2 => x1 * x2) (shove σ i k) (shove σ i k)) x = pull (take σ i k) y
  choose _ b d using fun ω : Fin _ => hc _ ω.2
  --> h✝ : ∀ (ω : Fin T.Ω), 0 < c 0 ↑ω;  b : ∀ (ω : Fin T.Ω), c 0 ↑ω ≤ mix T.pushes a T.push 0 ↑ω
  --> d : ∀ (ω : Fin T.Ω), ∀ t < 3, mix T.pushes a T.push (t + 1) ↑ω ≤ c (t + 1) ↑ω
  replace d (ω t) := d ω _ (size_lt t)
  --> d : ∀ (ω : Fin T.Ω) (t : Bits), mix T.pushes a T.push (size t + 1) ↑ω ≤ c (size t + 1) ↑ω
  have := sum_le_sum fun g e => mul_le_mul_of_nonneg_left (qf_le ((L.leg k h).push g (mem_range.1 e)) x) (ha g)
  --> this : ∑ i_1 ∈ range T.pushes, a i_1 * (qf x x) ((SD.sq (kroneckerMap (fun x1 x2 => x1 * x2) (shove σ i k) (shove σ i k))) (∑ ω ∈ range T.Ω, T.push i_1 0 ω • L.E (k + 1) ω)) ≤ ∑ i_1 ∈ range T.pushes, a i_1 * (qf x x) (stack fun t => ∑ ω ∈ range T.Ω, T.push i_1 (t + 1) ω • L.E k ω)
  simp only [qf_both, L.gram k h, L.gram _ h.step, qf_left, ↓qf_right, qf_diag, e, e', mul_sum (ι := Bits),
    sum_comm (γ := ℕ), ← sum_mix, ← pow_two] at this
  --> this : ∑ j, mix T.pushes a T.push 0 ↑j.1 * pull (L.e k.succ) (pull (take σ i k) y) j ^ 2 ≤ ∑ x, ∑ j, mix T.pushes a T.push (size x + 1) ↑j.1 * pull (L.e k) (fun x_1 => y (x, x_1)) j ^ 2
  simp only [↓wt_each, wt, tops]
  --> ⊢ ∑ x, c 0 ↑x.1 * pull (take σ i k * L.e (k + 1)) y x ^ 2 ≤ ∑ t, ∑ j, c (size t + 1) ↑j.1 * pull (L.e k) (fun x => y (t, x)) j ^ 2
  grw [b, ← d, ← this, pull_pull]

theorem boxH (f) : wt (L.ZH k) (pull (cut₂ _ k) f) ≤ wt WH f := by
  have : Thin (cut k (N + 1)) := fun u p q a b => thin_spread u p q (cut_le_spread _ _ a ▸ a) (cut_le_spread _ _ b ▸ b)
  simpa [← kroneckerMap_transpose] using this.wt (L.leg k h).boxH f

theorem boxP (f) : wt (L.ZP k)⁻¹ (pull (spread₂ k N)ᵀ f) ≤ wt WP f := thin_spread.wt (L.leg k h).boxP f

theorem boxP' (f) : wt (L.ZP k)⁻¹ (pull (cut₂ k _)ᵀ f) ≤ wt WP f := by
  refine Thin.wt (fun u p q a b => thin_spread u p q (cut_le_spread _ _ a ▸ a) (cut_le_spread _ _ b ▸ b))
    (fun p => le_trans (sum_le_sum fun u _ => div_le_div_of_nonneg_right ?_ ((L.leg k h).pos u).le) ((L.leg k h).boxP p)) f
  --> p : Fk (N + 1) × Fk (N + 1);  u : Fk k × Fk k;  x✝ : u ∈ univ
  --> ⊢ kroneckerMap (fun x1 x2 => x1 * x2) (cut k (N + 1)) (cut k (N + 1)) u p ^ 2 ≤ kroneckerMap (fun x1 x2 => x1 * x2) (spread k N) (spread k N) u p ^ 2
  by_cases e : cut₂ k _ u p = 0
  --> e : cut₂ k (N + 1) u p = 0
  · exact (sq_eq_zero_iff.2 e).trans_le (sq_nonneg _)
  --> e : ¬cut₂ k (N + 1) u p = 0
  · simp at e; /-> e : ¬cut k (N + 1) u.1 p.1 = 0 ∧ ¬cut k (N + 1) u.2 p.2 = 0 -/ simp [cut_le_spread, e]

theorem posP (p) : 0 < WP p := lt_of_not_ge fun e => by
  --> ⊢ False
  have := congrArg (pull (cut₂ (N + 1) k)ᵀ) <| wt_nonpos (fun u => inv_pos.2 ((L.leg k h).pos u)) <|
    (L.boxP h (Pi.single p 1)).trans (by simpa [wt, Pi.single_apply])
  --> this : pull (cut₂ (N + 1) k)ᵀ (pull (spread₂ k N)ᵀ (Pi.single p 1)) = pull (cut₂ (N + 1) k)ᵀ 0
  rw [pull_pull, ← transpose_mul, cut_spread₂ (L.big k h).1] at this
  --> this : pull 1ᵀ (Pi.single p 1) = pull (cut₂ (N + 1) k)ᵀ 0
  simp [pull_eq] at this

theorem high (f) : wt (T.norm 0 ·.1) (pull (cut₂ _ k * L.e k) f) ≤ wt WH f := by
  grw [← L.boxH h]
  --> ⊢ wt (fun x => T.norm 0 ↑x.1) (pull (cut₂ (N + 1) k * L.e k) f) ≤ wt (L.ZH k) (pull (cut₂ (N + 1) k) f)
  simpa [wt, L.gram k h, pow_two] using qf_le (L.leg k h).high (pull (cut₂ _ k) f)

theorem posH (p) : 0 ≤ WH p := by
  simpa [wt, Pi.single_apply] using (L.high h (Pi.single p 1)).trans' <|
    sum_nonneg fun j _ => mul_nonneg ((L.pos _).le.trans (L.le _)) (sq_nonneg _)

theorem high' {c} (hc : ∀ t (ω : Fin T.Ω), c (size t + 1) ω.1 ≤ T.top (size t) ω) :
    Le (cut₂ _ k * back σ i k * each (L.e k)) (tops c) one WH := fun f => by
  --> ⊢ wt (tops c) (pull (cut₂ (N + 1) k * back σ i k * each (L.e k)) f) ≤ wt WH (pull one f)
  obtain ⟨x, e, e'⟩ := exists_stack σ i (pull (back σ i k * each one) (pull (cut₂ _ k) f))
  --> x : Side (k + 1) (k + 1) → ℝ
  --> e : ∀ (V : ℕ → Two k k), (qf x x) (stack V) = ∑ t, (qf (fun x => pull (back σ i k * each one) (pull (cut₂ (N + 1) k) f) (t, x)) fun x => pull (back σ i k * each one) (pull (cut₂ (N + 1) k) f) (t, x)) (V (size t))
  --> e' : pull (kroneckerMap (fun x1 x2 => x1 * x2) (shove σ i k) (shove σ i k)) x = pull (take σ i k) (pull (back σ i k * each one) (pull (cut₂ (N + 1) k) f))
  rw [pull_pull, (back_take (L.big k h).2).2.2] at e'
  --> e' : … = pull (cut₂ k (k + 1)) (pull (cut₂ (N + 1) k) f)
  simp only [← pull_pull, wt_each, one_pull, tops]
  --> ⊢ ∑ t, wt (fun x => c (size t + 1) ↑x.1) (pull (L.e k) fun x => pull (back σ i k) (pull (cut₂ (N + 1) k) f) (t, x)) ≤ wt WH f
  grw [← L.boxH h.step]
  --> ⊢ … ≤ wt (L.ZH k.succ) (pull (cut₂ (N + 1) k.succ) f)
  simp only [wt]
  --> ⊢ ∑ t, ∑ x, c (size t + 1) ↑x.1 * pull (L.e k) (fun x => …) x ^ 2 ≤ ∑ j, L.ZH k.succ j * pull (cut₂ (N + 1) k.succ) f j ^ 2
  grw [hc]
  --> ⊢ ∑ t, ∑ x, T.top (size t) ↑x.1 * … ≤ …
  simpa [e, e', L.gram k h, pow_two, cut_cut (.inl (L.big k h).1)] using qf_le (L.leg k h).high' x

theorem low (y) : wt (L.ZP k) y ≤ wt (T.norm 1 ·.1) (pull (L.e k) y) := by
  simpa [wt, L.gram k h, pow_two] using qf_le (L.leg k h).low y

theorem spread (z) : wt WP⁻¹ (pull (spread₂ k N) z) ≤ wt (L.ZP k) z := by
  have := young (L.leg k h).pos (pull (spread₂ k N)ᵀ (pull (spread₂ k N) z / WP)) z
  --> this : 2 * z ⬝ᵥ pull (spread₂ k N)ᵀ (pull (spread₂ k N) z / WP) ≤ wt (L.ZP k) z + wt (L.ZP k)⁻¹ (pull (spread₂ k N)ᵀ (pull (spread₂ k N) z / WP))
  grw [L.boxP h, dot_pull, ← sub_le_iff_le_add] at this
  --> this : 2 * pull (spread₂ k N) z ⬝ᵥ (pull (spread₂ k N) z / WP) - wt WP (pull (spread₂ k N) z / WP) ≤ wt (L.ZP k) z
  refine Eq.trans_le ?_ this
  --> ⊢ wt WP⁻¹ (pull (spread₂ k N) z) = 2 * pull (spread₂ k N) z ⬝ᵥ (pull (spread₂ k N) z / WP) - wt WP (pull (spread₂ k N) z / WP)
  simp only [wt, dotProduct, mul_sum, ← sum_sub_distrib, Pi.inv_apply, Pi.div_apply]
  --> ⊢ ∑ x, (WP x)⁻¹ * pull (spread₂ k N) z x ^ 2 = ∑ x, (2 * (pull (spread₂ k N) z x * (pull (spread₂ k N) z x / WP x)) - WP x * (pull (spread₂ k N) z x / WP x) ^ 2)
  exact sum_congr rfl fun p _ => by field [(L.posP h p).ne']

theorem low' {c : ℕ → ℝ} (hc : ∀ ω : Fin T.Ω, T.norm 3 ω ≤ c ω) :
    Le (back σ i _ * each (spread₂ (k + 1) N)) (WP⁻¹ ·.2) (L.e _) (c ·.1) := fun y => by
  --> ⊢ wt (fun x => WP⁻¹ x.2) (pull (back σ i (k + 1) * each (spread₂ (k + 1) N)) y) ≤ wt (fun x => c ↑x.1) (pull (L.e (k + 1)) y)
  obtain ⟨a, b, -⟩ := back_take (L.big k h).2
  --> a : take σ i k * back σ i (k + 1) = each (cut₂ k (k + 1))
  --> b : back σ i (k + 1) * each (cut₂ (k + 1) k) * take σ i k = 1
  obtain ⟨z, rfl⟩ : ∃ z, pull (take σ i k) z = y := ⟨_, (pull_pull ..).trans (congr(pull $b y).trans (one_pull y))⟩
  --> ⊢ wt (fun x => WP⁻¹ x.2) (pull … (pull (take σ i k) z)) ≤ wt (fun x => c ↑x.1) (pull (L.e (k + 1)) (pull (take σ i k) z))
  obtain ⟨x, e, e'⟩ := exists_stack σ i z
  --> x : Side (k + 1) (k + 1) → ℝ
  --> e : ∀ (V : ℕ → Two k k), (qf x x) (stack V) = ∑ t, (qf (fun x => z (t, x)) fun x => z (t, x)) (V (size t))
  --> e' : pull (kroneckerMap (fun x1 x2 => x1 * x2) (shove σ i k) (shove σ i k)) x = pull (take σ i k) z
  simp only [pull_pull _ (_ * _), mul_assoc_of a, ← mul_kronecker_mul, cut_spread k.le_succ, one_mul, wt_each]
  --> ⊢ ∑ x, wt (fun x => WP⁻¹ x) (pull (kroneckerMap (fun x1 x2 => x1 * x2) (Gen.spread k N) (Gen.spread k N)) fun x_1 => z (x, x_1)) ≤ …
  grw [L.spread h, wt, ← hc]
  --> ⊢ (∑ x, wt (L.ZP k) fun x_1 => z (x, x_1)) ≤ ∑ j, T.norm 3 ↑j.1 * pull (L.e (k + 1)) (pull (take σ i k) z) j ^ 2
  simpa [e, e', wt, L.gram _ h.step, pow_two] using qf_le (L.leg k h).low' x

theorem inj : (L.e k).vecMul.Injective := fun x y e =>
  sub_eq_zero.1 <| wt_nonpos (L.leg k h).pos <| (L.low h _).trans <| by simp_all [pull_eq, sub_vecMul, wt]

theorem solve {b : ℕ → ℝ} (hb : ∀ ω : Fin T.Ω, 0 < b ω) : (L.V k b)⁻¹ * L.V k b = 1 := by
  have := (PosDef.diagonal fun j : Fin T.Ω × Pat k => hb j.1).mul_mul_conjTranspose_same (L.inj h)
  --> this : ((L.e k * diagonal fun j => b ↑j.1) * (L.e k)ᴴ).PosDef
  rw [conjTranspose_eq_transpose_of_trivial] at this
  --> this : ((L.e k * diagonal fun j => b ↑j.1) * (L.e k)ᵀ).PosDef
  exact nonsing_inv_mul _ ((isUnit_iff_isUnit_det _).1 this.isUnit)

/-- The inverse of `V b` is bounded by that of `ZP`. -/
theorem inv_le {b : ℕ → ℝ} {c} (hb : ∀ ω : Fin T.Ω, 0 < b ω) (hc : ∀ ω : Fin T.Ω, T.norm 1 ω ≤ c * b ω) (x) :
    wt (T.norm 1 ·.1) (pull ((L.V k b)⁻¹ * L.e k) x) ≤ c ^ 2 * wt (L.ZP k)⁻¹ x := by
  have e : pull (L.V k b) (pull (L.V k b)⁻¹ x) = x := by simp [L.solve h hb]
  rw [← pull_pull]
  --> ⊢ wt (fun x => T.norm 1 ↑x.1) (pull (L.e k) (pull (L.V k b)⁻¹ x)) ≤ c ^ 2 * wt (L.ZP k)⁻¹ x
  generalize pull _ x = y at *
  --> y : Side k k → ℝ;  e : pull (L.V k b) y = x
  --> ⊢ wt (fun x => T.norm 1 ↑x.1) (pull (L.e k) y) ≤ c ^ 2 * wt (L.ZP k)⁻¹ x
  have a : wt (T.norm 1 ·.1) (pull (L.e k) y) ≤ c * qf y y (L.V k b) := by
    grw [wt, hc]; /-> ⊢ ∑ j, c * b ↑j.1 * pull (L.e k) y j ^ 2 ≤ c * (qf y y) (L.V k b) -/ simp [V, mul_sum, pow_two, mul_assoc]
  have d : wt (L.ZP k)⁻¹ (c • x) = c ^ 2 * wt (L.ZP k)⁻¹ x := by simp [wt, mul_sum, mul_pow, mul_left_comm]
  have := young (L.leg k h).pos (c • x) y
  --> this : 2 * y ⬝ᵥ c • x ≤ wt (L.ZP k) y + wt (L.ZP k)⁻¹ (c • x)
  simp only [qf, AddMonoidHom.mk'_apply, e, dotProduct_smul, dotProduct_comm x, d, smul_eq_mul] at a this
  --> a : wt (fun x => T.norm 1 ↑x.1) (pull (L.e k) y) ≤ c * y ⬝ᵥ x
  --> this : 2 * (c * y ⬝ᵥ x) ≤ wt (L.ZP k) y + c ^ 2 * wt (L.ZP k)⁻¹ x
  linear_combination this + 2 * a + L.low h y

/-- One direction between the old level `(k + 1, m)`, which has `a` and `α`, and the new level `(k, m + 1)`, which has `b`. -/
theorem middle (hm : L.K ≤ m) {Q : Pair n} (hQ : Q.Fits T) (a : (Fin T.Ω × _) × _ → ℝ) (α ρ) (b : _ × Fin T.Ω × Pat (m + 1) → ℝ) :
    let A := pull (one ⊗ₖ each (L.e m)) a; let B := pull (L.e (k + 1) ⊗ₖ one) α; let g (j : (Fin _ × _) × _) := tops Q.c j.2 / Q.c' 0 j.1.1
    2 / 3 * pull ((take σ i k * L.e _) ⊗ₖ one) b ⬝ᵥ pull (one ⊗ₖ (take σ i m * L.e _)) a +
      2 * pull ((back σ i _ * each (spread₂ _ N)) ⊗ₖ one) α ⬝ᵥ pull (one ⊗ₖ (cut₂ _ m * back σ i m * each (L.e m))) ρ +
      2 * Q.θ * pull (each (spread₂ k N)ᵀ ⊗ₖ cut₂ _ _) ρ ⬝ᵥ pull (one ⊗ₖ (L.e _)ᵀ) b ≤
    ∑ j, (g j / 3 * A j ^ 2 + (1 + 3 * Q.θ ^ 2) / g j * B j ^ 2 + 2 * Q.θ * (B j * A j)) + wt (fun j => WP j.1.2 * WH j.2) ρ +
      (1 + 3 * Q.θ ^ 2) / 3 * wt (fun j : _ × Fin T.Ω × Pat _ => tops Q.c' j.1 * (Q.c 0 j.2.1)⁻¹) (pull (each (L.e k) ⊗ₖ one) b) := by
  intro A B g
  --> A B g : (Fin T.Ω × Pat (k + 1)) × Bits × Fin T.Ω × Pat m → ℝ  ⊢ (long)
  obtain ⟨hH, hP, l⟩ := hQ
  --> hH : T.IsPush Q.c;  hP : T.IsPush Q.c'
  --> l : ∀ ω < T.Ω, T.norm 3 ω ≤ Q.c' 0 ω ∧ ∀ t < 3, 0 < Q.c (t + 1) ω ∧ Q.c (t + 1) ω ≤ T.top t ω
  --> ⊢ (long)
  have c {c k} (h : T.IsPush c) (j : Fin _ × Pat k) := (h.choose_spec.2 _ j.1.2).1
  --> c : ∀ {c : Tab} {k : ℕ}, T.IsPush c → ∀ (j : Fin T.Ω × Pat k), 0 < c 0 ↑j.1  ⊢ (long)
  have η (t) (ω : Fin _) := (l _ ω.2).2 _ (size_lt t)
  --> η : ∀ (t : Bits) (ω : Fin T.Ω), 0 < Q.c (size t + 1) ↑ω ∧ Q.c (size t + 1) ↑ω ≤ T.top (size t) ↑ω
  --> ⊢ (long)
  obtain ⟨C, eC, hC⟩ := (L.push hm hH).lift (c hH) (fun _ => (η ..).1) fun x y e => funext fun ⟨t, p⟩ =>
    congrFun (@inj _ _ _ _ _ _ _ L hm (x ⟨t, ·⟩) (y ⟨t, ·⟩) <| funext fun j => by simpa [← pull_eq, pull_kron] using congrFun e (t, j)) p
  --> C : Matrix (Fin T.Ω × Pat (m + 1)) (Bits × Fin T.Ω × Pat m) ℝ
  --> eC : each (L.e m) * Cᵀ = take σ i m * L.e (m + 1);  hC : Le C (tops Q.c)⁻¹ 1 (fun x => Q.c 0 ↑x.1)⁻¹
  --> ⊢ (long)
  obtain ⟨D, eD, hD⟩ := (L.low' h fun ω => (l _ ω.2).1).lift (fun _ => inv_pos.2 (L.posP h _)) (c hP) (L.inj h.step)
  --> D : Matrix (Bits × Fk (N + 1) × Fk (N + 1)) (Fin T.Ω × Pat (k + 1)) ℝ
  --> eD : L.e (k + 1) * Dᵀ = back σ i (k + 1) * each (spread₂ (k + 1) N)
  --> hD : Le D (fun x => Q.c' 0 ↑x.1)⁻¹ 1 (fun x => WP⁻¹ x.2)⁻¹  ⊢ (long)
  replace hC := (L.push h hP).kron hC (c hP) (fun j => inv_nonneg.2 (c hH j).le) b
  --> hC : wt (fun j => Q.c' 0 ↑j.1.1 * (tops Q.c)⁻¹ j.2) (pull (kroneckerMap (fun x1 x2 => x1 * x2) (take σ i k * L.e (k + 1)) C) b) ≤ wt (fun j => tops Q.c' j.1 * (fun x => Q.c 0 ↑x.1)⁻¹ j.2) (pull (kroneckerMap (fun x1 x2 => x1 * x2) (each (L.e k)) 1) b)
  --> ⊢ (long)
  replace hD := hD.kron (L.high' hm (η · · |>.2)) (fun j => inv_pos.2 (c hP j)) (L.posH h) ρ
  --> hD : wt (fun j => (fun x => Q.c' 0 ↑x.1)⁻¹ j.1 * tops Q.c j.2) (pull (kroneckerMap (fun x1 x2 => x1 * x2) D (cut₂ (N + 1) m * back σ i m * each (L.e m))) ρ) ≤ wt (fun j => (fun x => WP⁻¹ x.2)⁻¹ j.1 * WH j.2) (pull (kroneckerMap (fun x1 x2 => x1 * x2) 1 one) ρ)
  --> ⊢ (long)
  have p {α β γ : Type} [Fintype α] [Fintype β] [Fintype γ] (A : Matrix α γ ℝ) (B : Matrix β γ ℝ) (x : α → ℝ) (y) :
      pull A x ⬝ᵥ pull B y = pull (A * Bᵀ) x ⬝ᵥ y := pull_pull A Bᵀ x ▸ dot_pull Bᵀ ..
  have e := congr((take σ i k * $eD)ᵀ)
  --> e : (take σ i k * (L.e (k + 1) * Dᵀ))ᵀ = (take σ i k * (back σ i (k + 1) * each (spread₂ (k + 1) N)))ᵀ
  --> ⊢ (long)
  have f := congr(cut₂ (N + 1) m * $((back_take (L.big m hm).2).2.2) * L.e _)
  --> f : cut₂ (N + 1) m * (back σ i m * each 1 * take σ i m) * L.e (m + 1) = cut₂ (N + 1) m * cut₂ m (m + 1) * L.e (m + 1)
  --> ⊢ (long)
  simp [mul_assoc_of (back_take (L.big k h).2).1, cut_spread, cut_cut (.inl (L.big m hm).1), ← kroneckerMap_transpose, Matrix.mul_assoc] at e f
  --> e : D * ((L.e (k + 1))ᵀ * (take σ i k)ᵀ) = kroneckerMap (fun x1 x2 => x1 * x2) 1 (kroneckerMap (fun x1 x2 => x1 * x2) (Gen.spread k N)ᵀ (Gen.spread k N)ᵀ)
  --> f : cut₂ (N + 1) m * (back σ i m * (take σ i m * L.e (m + 1))) = kroneckerMap (fun x1 x2 => x1 * x2) (cut (N + 1) (m + 1)) (cut (N + 1) (m + 1)) * L.e (m + 1)
  --> ⊢ (long)
  generalize eu : pull (_ ⊗ₖ C) b = u at hC
  --> u : (Fin T.Ω × Pat (k + 1)) × Bits × Fin T.Ω × Pat m → ℝ
  --> eu : pull (kroneckerMap (fun x1 x2 => x1 * x2) (take σ i k * L.e (k + 1)) C) b = u
  --> hC : wt (fun j => Q.c' 0 ↑j.1.1 * (tops Q.c)⁻¹ j.2) u ≤ wt (fun j => tops Q.c' j.1 * (fun x => Q.c 0 ↑x.1)⁻¹ j.2) (pull (kroneckerMap (fun x1 x2 => x1 * x2) (each (L.e k)) 1) b)
  --> ⊢ (long)
  generalize ev : pull (D ⊗ₖ _) ρ = v at hD
  --> v : (Fin T.Ω × Pat (k + 1)) × Bits × Fin T.Ω × Pat m → ℝ
  --> ev : pull (kroneckerMap (fun x1 x2 => x1 * x2) D (cut₂ (N + 1) m * back σ i m * each (L.e m))) ρ = v
  --> hD : wt (fun j => (fun x => Q.c' 0 ↑x.1)⁻¹ j.1 * tops Q.c j.2) v ≤ wt (fun j => (fun x => WP⁻¹ x.2)⁻¹ j.1 * WH j.2) (pull (kroneckerMap (fun x1 x2 => x1 * x2) 1 one) ρ)
  --> ⊢ (long)
  rw [one_kronecker_one, one_pull] at hD
  --> hD : wt (fun j => (fun x => Q.c' 0 ↑x.1)⁻¹ j.1 * tops Q.c j.2) v ≤ wt (fun j => (fun x => WP⁻¹ x.2)⁻¹ j.1 * WH j.2) ρ
  --> ⊢ (long)
  simp only [Pi.inv_apply, inv_inv] at hC hD
  --> hC : wt (fun j => Q.c' 0 ↑j.1.1 * (tops Q.c j.2)⁻¹) u ≤ wt (fun j => tops Q.c' j.1 * (Q.c 0 ↑j.2.1)⁻¹) …
  --> hD : wt (fun j => (Q.c' 0 ↑j.1.1)⁻¹ * tops Q.c j.2) v ≤ wt (fun j => WP j.1.2 * WH j.2) ρ  ⊢ (long)
  grw [← hC, ← hD]
  --> ⊢ … ≤ … + wt (fun j => (Q.c' 0 ↑j.1.1)⁻¹ * tops Q.c j.2) v + (1 + 3 * Q.θ ^ 2) / 3 * wt (fun j => Q.c' 0 ↑j.1.1 * (tops Q.c j.2)⁻¹) u
  refine le_of_eq_of_le (b := 2 / 3 * u ⬝ᵥ A + 2 * B ⬝ᵥ v + 2 * Q.θ * v ⬝ᵥ u) ?_ ?_
  --> ⊢ … = 2 / 3 * u ⬝ᵥ A + 2 * B ⬝ᵥ v + 2 * Q.θ * v ⬝ᵥ u
  · simp only [← eu, ← ev, A, B, p, ← mul_kronecker_mul, transpose_mul, transpose_one, transpose_transpose, Matrix.mul_one, Matrix.one_mul,
      ← kroneckerMap_transpose, Matrix.mul_assoc, e, ← f, ← eC, ← eD]
  --> ⊢ 2 / 3 * u ⬝ᵥ A + 2 * B ⬝ᵥ v + 2 * Q.θ * v ⬝ᵥ u ≤ …
  simp only [wt, dotProduct, mul_sum, ← sum_add_distrib, g]
  --> ⊢ ∑ x, (2 / 3 * (u x * A x) + 2 * (B x * v x) + 2 * Q.θ * (v x * u x)) ≤ ∑ x, (tops Q.c x.2 / Q.c' 0 ↑x.1.1 / 3 * A x ^ 2 + (1 + 3 * Q.θ ^ 2) / (tops Q.c x.2 / Q.c' 0 ↑x.1.1) * B x ^ 2 + 2 * Q.θ * (B x * A x) + (Q.c' 0 ↑x.1.1)⁻¹ * tops Q.c x.2 * v x ^ 2 + (1 + 3 * Q.θ ^ 2) / 3 * (Q.c' 0 ↑x.1.1 * (tops Q.c x.2)⁻¹ * u x ^ 2))
  refine sum_le_sum fun j _ => ?_
  --> j : (Fin T.Ω × Pat (k + 1)) × Bits × Fin T.Ω × Pat m;  x✝ : j ∈ univ
  --> ⊢ 2 / 3 * (u j * A j) + 2 * (B j * v j) + 2 * Q.θ * (v j * u j) ≤ tops Q.c j.2 / Q.c' 0 ↑j.1.1 / 3 * A j ^ 2 + (1 + 3 * Q.θ ^ 2) / (tops Q.c j.2 / Q.c' 0 ↑j.1.1) * B j ^ 2 + 2 * Q.θ * (B j * A j) + (Q.c' 0 ↑j.1.1)⁻¹ * tops Q.c j.2 * v j ^ 2 + (1 + 3 * Q.θ ^ 2) / 3 * (Q.c' 0 ↑j.1.1 * (tops Q.c j.2)⁻¹ * u j ^ 2)
  have x : 0 < tops Q.c j.2 := (η ..).1
  have y := c hP j.1
  --> y : 0 < Q.c' 0 ↑j.1.1
  generalize tops Q.c j.2 = r, Q.c' 0 j.1.1 = s at x y
  --> r s : ℝ;  x : 0 < r;  y : 0 < s
  --> ⊢ … ≤ r / s / 3 * A j ^ 2 + (1 + 3 * Q.θ ^ 2) / (r / s) * B j ^ 2 + 2 * Q.θ * (B j * A j) + s⁻¹ * r * v j ^ 2 + (1 + 3 * Q.θ ^ 2) / 3 * (s * r⁻¹ * u j ^ 2)
  have : 0 ≤ ((r * A j + s * (3 * Q.θ * B j - u j)) ^ 2 / 3 + (r * v j - s * (Q.θ * u j + B j)) ^ 2) / (r * s) := by positivity
  linear_combination (norm := exact le_of_eq (by field)) this

theorem vanish {b : ℕ → ℝ} (hb : ∀ ω : Fin T.Ω, 0 < b ω) {z u : _ → ℝ} (j : Fin T.Ω × Pat k)
    (hu : ∀ l, (l.1.1 = 0 ↔ j.1.1 = 0) → u l = b l.1 * pull (L.e k) z l)
    (e : ∀ p, (p = 0 ↔ j.1.1 = 0) → pull (L.e k)ᵀ u p = 0) : pull (L.e k) z j = 0 := by
  let y (p) := if p = 0 ↔ j.1.1 = 0 then z p else 0
  have a (l) : pull (L.e k) y l = if l.1.1 = 0 ↔ j.1.1 = 0 then pull (L.e k) z l else 0 := by
    rw [pull, pull, ite_sum_zero]
    --> ⊢ ∑ j, L.e k j l • y j = ∑ x, if ↑l.1 = 0 ↔ ↑j.1 = 0 then L.e k x l • z x else 0
    exact sum_congr rfl fun p _ => by by_cases c : L.e k p l = 0; simp [c]; /-> p : Pat k;  x✝ : p ∈ univ;  c : ¬L.e k p l = 0  ⊢ L.e k p l • y p = if ↑l.1 = 0 ↔ ↑j.1 = 0 then L.e k p l • z p else 0 -/ simp only [y, L.vac k h p l c, smul_ite, smul_zero]
  have : y ⬝ᵥ pull (L.e k)ᵀ u = 0 := sum_eq_zero fun p _ => by simp +contextual only [y, ite_mul, e p, mul_zero, zero_mul, ite_self]
  rw [dot_pull] at this
  --> this : pull (L.e k) y ⬝ᵥ u = 0
  simpa [a] using congrFun (wt_nonpos (x := pull (L.e k) y) (hb ·.1) <| this.le.trans_eq' <|
    sum_congr rfl fun l _ => by rw [a]; split_ifs with c; rw [hu l c]; ring; simp) j

end Arm

end

end SB.St.Pf

end

section -- St.Level


/-! The balance of one level. -/

namespace SB.St.Pf
open Matrix Kronecker Finset Gen SD

noncomputable section
variable {σ : ℕ → Site} {N k l m n w : ℕ} {α β δ ι κ : Type} [Fintype α] [Fintype β] [Fintype δ] [Fintype ι] [Fintype κ]
  {T : Tables} {WP WH : Pat (N + 1) → ℝ} (L : Arm σ (w + 1) N T WP WH)

/-! ### The residual -/

def wf (Z : Form n) (a : α → ℝ) (x : α → Two n n) : ℝ := ∑ j, a j * Z (x j) (x j)

def cost (WP WH : α → ℝ) (Z : Form n) (R : α → α → Two n n) : ℝ := ∑ p, WP p * wf Z WH (R p)

def extend (k l : ℕ) (R : Pat (N + 1) → Pat (N + 1) → Win w) := pull (spread₂ k N)ᵀ fun p => pull (cut₂ _ l) (R p)

theorem form_le {Z : Form n} (hZ : ∀ x, 0 ≤ Z x x) {A : Matrix (Pat m) β ℝ} {a b} (h : Le A a 1 b) (f) :
    wf Z a (pull A f) ≤ wf Z b f := by
  obtain ⟨c, ⟨g⟩⟩ := QuadraticForm.equivalent_weightedSumSquares Z.toQuadraticMap
  --> c : Fin (Module.finrank ℝ (Two n n)) → ℝ
  --> g : (LinearMap.BilinMap.toQuadraticMap Z).IsometryEquiv (QuadraticMap.weightedSumSquares ℝ c)
  have e (x) : Z x x = ∑ i, c i * g x i ^ 2 := by
    simpa [pow_two, -QuadraticMap.IsometryEquiv.map_app] using (g.map_app x).symm
  have k {β : Type} [Fintype β] (a) (A : Matrix _ β ℝ) : wf Z a (pull A f) = ∑ i, c i * wt a (pull A fun p => g (f p) i) := by
    simpa [wf, wt, ↓e, pull, mul_sum, mul_left_comm (a _)] using sum_comm
  conv_rhs => rw [← one_pull f]
  --> ⊢ wf Z a (pull A f) ≤ wf Z b (pull 1 f)
  simp only [k]
  --> ⊢ ∑ i, c i * wt a (pull A fun p => g (f p) i) ≤ ∑ i, c i * wt b (pull 1 fun p => g (f p) i)
  exact sum_le_sum fun i _ => mul_le_mul_of_nonneg_left (h _) (by simpa [e, Pi.single_apply] using hZ (g.symm (Pi.single i 1)))

theorem exists_input {Z : Form (w + 1)} (hZ : ∀ x, 0 ≤ Z x x) (hk : L.K ≤ k) (hl : L.K ≤ l) (R) :
    ∃ X, extend k l R = pull (L.e k)ᵀ X ∧ ∑ a, ∑ b, T.norm 0 b.1.1 / T.norm 1 a.1.1 *
      Z (pull (L.e l) (X a) b) (pull (L.e l) (X a) b) ≤ cost WP WH Z R := by
  obtain ⟨D, e, h⟩ := Le.lift (fun y => (L.spread hk y).trans (L.low hk y)) (fun p => inv_pos.2 (L.posP hk p)) (L.pos ·.1) (L.inj hk)
  --> D : Matrix (Pat (N + 1)) (Fin T.Ω × Pat k) ℝ;  e : L.e k * Dᵀ = spread₂ k N
  --> h : Le D (fun x => T.norm 1 ↑x.1)⁻¹ 1 WP⁻¹⁻¹
  rw [inv_inv] at h
  --> h : Le D (fun x => T.norm 1 ↑x.1)⁻¹ 1 WP
  refine ⟨pull D fun p => pull (cut₂ _ l) (R p), by simp [extend, ← e], ?_⟩
  --> ⊢ ∑ a, ∑ b, T.norm 0 ↑b.1 / T.norm 1 ↑a.1 * (Z (pull (L.e l) (pull D (fun p => pull (cut₂ (N + 1) l) (R p)) a) b)) (pull (L.e l) (pull D (fun p => pull (cut₂ (N + 1) l) (R p)) a) b) ≤ cost WP WH Z R
  calc _ = ∑ b, T.norm 0 b.1.1 * wf Z (T.norm 1 ·.1)⁻¹ (pull D fun p => pull (cut₂ _ l * L.e l) (R p) b) := by
        simpa only [wf, pull_comm, pull_pull, mul_sum, div_eq_mul_inv, mul_assoc, Pi.inv_apply] using sum_comm
    _ ≤ ∑ p, WP p * wf Z (T.norm 0 ·.1) (pull (cut₂ _ l * L.e l) (R p)) := by
        grw [form_le hZ h]
        --> ⊢ (∑ b, T.norm 0 ↑b.1 * wf Z WP …) ≤ …
        · simpa only [wf, mul_sum, mul_left_comm (WP _)] using sum_comm.le
        --> b : Fin T.Ω × Pat l;  a✝ : b ∈ univ  ⊢ 0 ≤ T.norm 0 ↑b.1
        · exact (L.pos _).le.trans (L.le _)
    _ ≤ _ := sum_le_sum fun p _ => mul_le_mul_of_nonneg_left (form_le hZ (by simpa [Le] using L.high hl) _) (L.posP hk p).le

/-! ### The flow and the push -/

section
variable (H P : Half w ι) (A : Win w) (Q : Pair w) (ω γ : ℕ)

def st : (ι → ℝ) →ₗ[ℝ] Win w where
  toFun := state H P γ
  map_add' _ _ := by simp [state, mul_add, add_smul, sum_add_distrib]
  map_smul' _ _ := by simp [state, smul_sum, smul_smul, mul_left_comm]

theorem st_eq (ξ) : state H P γ ξ = st H P γ ξ := rfl

def damp (ξ : ι → ℝ) : ℝ := ∑ i, P.u i 0 γ * ((dot (H.vec i) (both A 1 (st P H ω ξ)) ^ 2 +
  dot (H.vec i) (both 1 A (st P H ω ξ)) ^ 2) / H.u i 2 ω - H.u i 1 ω * ξ i ^ 2)

theorem half_eq (ξ) : half H P A ω γ ξ = damp H P A ω γ ξ := rfl

variable (X : Fin T.Ω × Pat k → Pat l → Win w) (Y : Fin T.Ω × Pat l → Pat k → Win w) (R : Pat (N + 1) → Pat (N + 1) → Win w)

def store : ℝ := ∑ a, ∑ b, Q.kept σ b.1.1 a.1.1 (pull (L.e l) (X a) b) (pull (L.e k) (Y b) a) + ∑ p, ∑ q, WP p * WH q * Q.paid σ (R p q)

/-- The share of `Q` in `⟨y, T R⟩`. -/
def slid : ℝ := ∑ p, ∑ b, ∑ s, ∑ t, Q.α (twice (backH σ w) t (pull (two (gBack σ (w + 1) k) s * spread₂ k N) (Y b) p)) *
  Q.ρ (twice (backP σ w) s (pull (cut₂ (N + 1) l * (two (gBack σ (w + 1) l) t * L.e l)) (R p) b))

end

variable {H P : Half w ι}

theorem flow_pos {u} (h : T.IsFlow u) (ω : Fin T.Ω) : 0 < u 0 ω ∧ 0 < u 2 ω := (h.choose_spec.2 _ ω.2).imp id (·.2.2.1)

theorem leak_le (h : ∀ i, T.IsFlow (H.u i) ∧ T.IsFlow (P.u i)) (d : ∀ i ω ξ, dot (H.vec i) (st P H ω ξ) = H.u i 0 ω * ξ i)
    (hl : L.K ≤ l) (A) (γ : Fin T.Ω) (ξ : Pat l → ι → ℝ) :
    2 * ∑ b, leak σ A (st P H b.1.1 (pull (L.e l) ξ b)) (L.e l) (fun q => st H P γ (ξ q)) b ≤
      ∑ b, damp H P A b.1.1 γ (pull (L.e l) ξ b) := by
  have e (y ξ) : dot y (st H P γ ξ) = ∑ i, P.u i 0 γ * (dot (H.vec i) y * ξ i) := by
    simp [← st_eq, state, dot_comm y, mul_assoc, mul_comm (ξ _)]
  simp only [leak, damp, pull_map, e, ← sum_add_distrib, sum_comm (α := ι), ← mul_add, ← mul_sum, d, pull_apply]
  rw [mul_sum]
  refine sum_le_sum fun i _ => (mul_left_comm ..).trans_le (mul_le_mul_of_nonneg_left ?_ (flow_pos (h i).2 γ).1.le)
  --> i : ι;  x✝ : i ∈ univ  ⊢ (long)
  refine le_trans ?_ (add_le_of_nonpos_right (L.flow hl (h i).1 (ξ · i)))
  simp only [wt, mul_sum, ← sum_add_distrib, Matrix.one_mul]
  refine sum_le_sum fun b _ => ?_
  --> b : Fin T.Ω × Pat l;  x✝ : b ∈ univ  ⊢ (long)
  have (A : Two l l) (B C) := @two_mul_le_add_mul_sq _ _ _ _ (pull (A * L.e l) (ξ · i) b)
    (dot (H.vec i) (both B C (st P H b.1 (pull (L.e l) ξ b)))) _ (flow_pos (h i).1 b.1).2
  --> this : ∀ (A : Two l l) (B C : Matrix (Side (w + 1) (w + 1)) (Side (w + 1) (w + 1)) ℝ), 2 * pull (A * L.e l) (fun x => ξ x i) b * (dot (H.vec i)) ((both B C) ((st P H ↑b.1) (pull (L.e l) ξ b))) ≤ H.u i 2 ↑b.1 * pull (A * L.e l) (fun x => ξ x i) b ^ 2 + (H.u i 2 ↑b.1)⁻¹ * (dot (H.vec i)) ((both B C) ((st P H ↑b.1) (pull (L.e l) ξ b))) ^ 2
  --> ⊢ (long)
  linear_combination this (gPsi σ (w + 1) l ⊗ₖ 1) A 1 + this (1 ⊗ₖ gPsi σ (w + 1) l) 1 A

def pushed (M : Mid w) (X : Pat l → Win w) (b : Fin T.Ω × Pat (l + 1)) : Two w w :=
  ∑ t, twice M t (pull (two (gTake σ (w + 1) l) t * L.e _) X b)

theorem mid_le {Q : Pair w} (h : Q.Fits T) (hk : L.K ≤ k) (hl : L.K ≤ l) (X : _ × Pat (k + 1) → Pat l → _) (Y Z R) :
    2 / 3 * ∑ a, ∑ b, Q.b (pushed L (pushP σ w) (Z b) a) * Q.a (pushed L (pushH σ w) (X a) b) + 2 * slid L Q Y R +
      2 * ∑ p, ∑ q, Q.early σ (pull (L.e _)ᵀ Z q p) (extend k (l + 1) R p q) ≤
    store L Q X Y R + ∑ a, ∑ b, Q.taken σ b.1.1 a.1.1 (pull (L.e k) (Z b) a) := by
  have := L.middle hk hl h (fun j => Q.a (twice (pushH σ w) j.2.1 (X j.1 j.2.2))) (fun j => Q.α (twice (backH σ w) j.2.1 (Y j.2.2 j.1)))
    (fun j => Q.ρ (twice (backP σ w) j.1.1 (R j.1.2 j.2))) fun j => Q.b (twice (pushP σ w) j.1.1 (Z j.2 j.1.2))
  have s {α β : Type} [Fintype α] (A : Matrix α β ℝ) (f : Bits → α → Two w w) (j) : pull A (∑ t, f t) j = ∑ t, pull A (f t) j := by
    simpa only [pull, Finset.sum_apply, smul_sum] using sum_comm
  simp only [dotProduct, wt, Fintype.sum_prod_type (α₁ := Bits × _), Fintype.sum_prod_type (α₁ := Fin _ × _), Fintype.sum_prod_type (α₁ := Bits),
    pull_kron one, pull_kron _ one, pull_kron (each _), one_pull, ← pull_pull, pull_take, pull_back, s, tops, pull_map] at this
  simp only [store, slid, pushed, extend, Pair.early, Pair.kept, Pair.taken, map_sum, ← pull_pull, pull_apply]
  simp only [pull_pull, pull_map, map_sum, sum_comm (γ := Bits) (α := _ × Pat _),
    sum_comm (γ := Bits) (α := Pat _), mul_assoc 2 Q.θ, mul_sum _ _ Q.θ, mul_sum _ _ ((_ + _ : ℝ) / 3)] at this ⊢
  convert this using 4
  --> x✝ : Pat (N + 1);  a✝ : x✝ ∈ univ
  --> ⊢ ∑ q, WP x✝ * WH q * Pair.paid σ Q (R x✝ q) = ∑ y, ∑ x, WP x✝ * WH y * Q.ρ ((twice (backP σ w) x) (R x✝ y)) ^ 2
  exacts [by simp only [Pair.paid, mul_sum], sum_congr rfl fun _ _ => by ring]

theorem slid_le {Q : Pair w} (h : Q.Fits T) (hk : L.K < k) (hl : L.K ≤ l) (X : _ × Pat k → Pat l → _) (Y R) :
    0 ≤ store L Q X Y R - 2 * slid L Q Y R ∧ store L Q X Y R - 2 * slid L Q Y R ≤ 2 * store L Q X Y R := by
  obtain _ | k := k; /-> hk : L.K < 0;  X : Fin T.Ω × Pat 0 → Pat l → Win w;  Y : Fin T.Ω × Pat l → Pat 0 → Win w -/ omega
  --> hk : L.K < k + 1;  X : Fin T.Ω × Pat (k + 1) → Pat l → Win w
  --> Y : Fin T.Ω × Pat l → Pat (k + 1) → Win w
  have a := mid_le L h (Nat.le_of_lt_succ hk) hl X Y 0
  --> a : ∀ (R : Pat (N + 1) → Pat (N + 1) → Win w), 2 / 3 * ∑ a, ∑ b, Q.b (pushed L (pushP σ w) (0 b) a) * Q.a (pushed L (pushH σ w) (X a) b) + 2 * slid L Q Y R + 2 * ∑ p, ∑ q, Pair.early σ Q (pull (L.e (l + 1))ᵀ 0 q p) (extend k (l + 1) R p q) ≤ store L Q X Y R + ∑ a, ∑ b, Pair.taken σ Q (↑b.1) (↑a.1) (pull (L.e k) (0 b) a)
  have b : store L Q X Y (-R) = store L Q X Y R ∧ slid L Q Y (-R) = -slid L Q Y R := by
    simp only [store, slid, Pair.paid, pull, Pi.neg_apply, map_neg, neg_sq, smul_neg, mul_neg, sum_neg_distrib, and_self]
  simp only [pushed, pull, Pair.early, Pair.taken, Pi.zero_apply, smul_zero, sum_const_zero, map_zero, pow_two, zero_mul, mul_zero] at a
  --> a : ∀ (R : Pat (N + 1) → Pat (N + 1) → Win w), 0 + 2 * slid L Q Y R + 0 ≤ store L Q X Y R + 0
  constructor <;> linarith [a R, a (-R)]

/-! ### The coordinates `ξ` -/

theorem gen_vac (h0 : σ 0 = .lag) (X : Two (m + 1) (n + 1)) : gen σ X 0 0 = 2 / 3 * X 0 0 - scale X := by
  have : (lose m _)ᵀ *ᵥ vac m n = (gauge _ _)ᵀ *ᵥ vac m n := by rw [lose]; sd_side; /-> ⊢ (blk 1 0 0 0)ᵀ * blk (vacOp m n) 0 0 0 * 1 - (cre0 (m + 1))ᵀᵀ * blk (vacOp m n) 0 0 0 * (cre0 (n + 1))ᵀᵀᵀ = blk (vacOp m n) 0 0 0 - (cre0 (m + 1))ᵀᵀ * blk (vacOp m n) 0 0 0 * (cre0 (n + 1))ᵀᵀᵀ -/ simp
  --> this : (lose m (n + 1))ᵀ *ᵥ vac m n = (SD.gauge (m + 1) (n + 1))ᵀ *ᵥ vac m n
  simp [-mulVec_single, -mulVec_mulVec, gen, flow, both_vac, this, vac_rel h0, scale_eq]
  --> ⊢ -(3⁻¹ * (3 * scale X - 2 * X 0 0)) = 2 / 3 * X 0 0 - scale X
  ring

def coord (P : Half w ι) (x : Pat k → Pat l → Win w) (p : Pat k) (q : Pat l) (i : ι) : ℝ :=
  pull (L.V k (P.u i 0))⁻¹ (fun p => dot (P.vec i) (x p q)) p

def part (H P : Half w ι) (ξ : Pat k → Pat l → ι → ℝ) (a : Fin T.Ω × Pat k) := fun q => st H P a.1 (pull (L.e k) ξ a q)

def pot (H P : Half w ι) (Q : Pair w) (R : Pat (N + 1) → Pat (N + 1) → Win w) (x : Pat k → Pat l → Win w) : ℝ :=
  let ξ := coord L P x; let y := part L P H (flip ξ); store L Q (part L H P ξ) y R - 2 * slid L Q y R

def price (WP WH : α → ℝ) (σ : ℕ → Site) (Q : κ → Pair w) (F : Norms w) (Ξ : Form (w + 1)) (R G : α → α → Win w) : ℝ :=
  cost WP WH F.N₁ R + cost WP WH F.N₂ (flip G) + ∑ j, ∑ p, ∑ q, WP p * WH q * (Q j).paid σ (R p q) + 2 * ∑ p, ∑ q, Ξ (G p q) (R p q)

variable {Q : κ → Pair w} {s : ℝ} {Nm : Win w → ℝ} {Ξ : Form (w + 1)} {ch : ι → ℤ} {F : Norms w} (W : WindowOf σ T s Nm Ξ H P Q ch F)
include W

theorem dual_st (i ω ξ) : dot (P.vec i) (st H P ω ξ) = P.u i 0 ω * ξ i ∧ dot (H.vec i) (st P H ω ξ) = H.u i 0 ω * ξ i := by
  classical
  have (j : ι) := W.dual j (Pi.single i 1)
  --> this : ∀ (j : ι), gDot (P.vec j) (∑ j, Pi.single i 1 j • H.vec j) = Pi.single i 1 j
  simp [Pi.single_apply, dot_eq] at this
  --> this : ∀ (j : ι), (dot (P.vec j)) (H.vec i) = if j = i then 1 else 0
  exact ⟨W.dual .., by simp [← st_eq, state, dot_comm (H.vec i), this]⟩

theorem pull_part (hk : L.K ≤ k) (x : Pat k → Pat l → Win w) : x = pull (L.e k)ᵀ (part L H P (coord L P x)) := by
  ext p q : 2
  --> p : Pat k;  q : Pat l  ⊢ x p q = pull (L.e k)ᵀ (part L H P (coord L P x)) p q
  rw [← W.span (x p q), ← W.span (pull _ (part L H P _) p q)]
  --> ⊢ ∑ i, gDot (P.vec i) (x p q) • H.vec i = ∑ i, gDot (P.vec i) (pull (L.e k)ᵀ (part L H P (coord L P x)) p q) • H.vec i
  congr! 2 with i
  --> i : ι;  a✝ : i ∈ univ
  --> ⊢ gDot (P.vec i) (x p q) = gDot (P.vec i) (pull (L.e k)ᵀ (part L H P (coord L P x)) p q)
  have := congr(pull $(L.solve hk fun ω => (flow_pos (W.flow i).2 ω).1) (fun p => dot (P.vec i) (x p q)) p)
  --> this : pull ((L.V k (P.u i 0))⁻¹ * L.V k (P.u i 0)) (fun p => (dot (P.vec i)) (x p q)) p = pull 1 (fun p => (dot (P.vec i)) (x p q)) p
  simp only [dot_eq, pull_apply, ← pull_map (dot _), part, dual_st W, coord]
  --> ⊢ (dot (P.vec i)) (x p q) = pull (L.e k)ᵀ (fun j => P.u i 0 ↑j.1 * pull (L.e k) (fun x_1 => pull (L.V k (P.u i 0))⁻¹ (fun p => (dot (P.vec i)) (x p q)) x_1) j) p
  rw [one_pull] at this
  --> this : pull ((L.V k (P.u i 0))⁻¹ * L.V k (P.u i 0)) (fun p => (dot (P.vec i)) (x p q)) p = (dot (P.vec i)) (x p q)
  rw [← this, ← pull_pull, Arm.V, ← pull_pull, ← pull_pull]
  --> ⊢ pull (L.e k)ᵀ (pull (diagonal fun j => P.u i 0 ↑j.1) (pull (L.e k) (pull ((L.e k * diagonal fun j => P.u i 0 ↑j.1) * (L.e k)ᵀ)⁻¹ fun p => (dot (P.vec i)) (x p q)))) p = pull (L.e k)ᵀ (fun j => P.u i 0 ↑j.1 * pull (L.e k) (fun x_1 => pull ((L.e k * diagonal fun j => P.u i 0 ↑j.1) * (L.e k)ᵀ)⁻¹ (fun p => (dot (P.vec i)) (x p q)) x_1) j) p
  congr; ext
  --> x✝ : Fin T.Ω × Pat k
  --> ⊢ pull (diagonal fun j => P.u i 0 ↑j.1) … x✝ = P.u i 0 ↑x✝.1 * pull (L.e k) … x✝
  rw [pull_eq, vecMul_diagonal, mul_comm]

theorem vertex (ω γ : Fin T.Ω) (ξ ρ ρ') (c : ∀ i, ξ i ≠ 0 → Occurs ω γ (ch i)) :
    let x := st H P γ ξ; let y := st P H ω ξ; let n := T.norm
    (ω.1 = 0 → γ.1 = 0 → gen σ x 0 0 = 0) → 2 * dot y (gen σ x) + damp H P (1 ⊗ₖ Stab.port _) ω γ ξ +
      damp P H (Stab.port _ ⊗ₖ 1) γ ω ξ + ∑ j, ((Q j).kept σ ω γ x y + (Q j).taken σ ω γ y) + 2 * dot ρ' x ≤
    2 * dot y ρ + 2 * ∑ j, (Q j).early σ y ρ + n 0 ω / n 1 γ * F.N₁ ρ ρ + n 0 γ / n 1 ω * F.N₂ ρ' ρ' + 2 * Ξ ρ' ρ := by
  intro x y n v
  --> x y : Win w;  n : Tab;  v : ↑ω = 0 → ↑γ = 0 → (gen σ) x 0 0 = 0
  have h := W.main _ ω.2 _ γ.2 ξ c v
  have k (p q u v : ℝ) := W.inv (v • x) (u • y) (p • ρ) (q • ρ')
  --> k : ∀ (p q u v : ℝ), 2 * (gDot (q • ρ') (v • x) - gDot (u • y) (p • ρ) - ∑ j, Pair.early σ (Q j) (u • y) (p • ρ)) ≤ (F.N₁ (p • ρ)) (p • ρ) + (F.N₂ (q • ρ')) (q • ρ') + 2 * (Ξ (q • ρ')) (p • ρ) + (F.G₁₁ (u • y)) (u • y) + (F.G₂₂ (v • x)) (v • x) + 2 * (F.G₁₂ (u • y)) (v • x)
  obtain ⟨ha, hA⟩ := W.pos _ ω.2
  --> ha : 0 < T.norm 1 ↑ω;  hA : T.norm 1 ↑ω ≤ T.norm 0 ↑ω
  obtain ⟨hb, hB⟩ := W.pos _ γ.2
  --> hb : 0 < T.norm 1 ↑γ;  hB : T.norm 1 ↑γ ≤ T.norm 0 ↑γ
  have e (j y) (u p : ℝ) : (Q j).early σ (u • y) (p • ρ) = u * p * (Q j).early σ y ρ := by
    simp only [Pair.early, map_smul, mul_sum]; /-> ⊢ ∑ x, (Q j).θ * (p • (Q j).ρ ((twice (backP σ w) x) ρ) * u • (Q j).b ((twice (pushP σ w) x) y)) = ∑ i, u * p * ((Q j).θ * ((Q j).ρ ((twice (backP σ w) i) ρ) * (Q j).b ((twice (pushP σ w) i) y))) -/ exact sum_congr rfl fun _ _ => by ring
  simp only [e, ← mul_sum, half_eq, st_eq, dot_eq, map_smul, LinearMap.smul_apply, smul_eq_mul, x, y, n] at h k ⊢
  --> k : ∀ (p q u v : ℝ), 2 * (v * (q * (dot ρ') ((st H P ↑γ) ξ)) - p * (u * (dot ((st P H ↑ω) ξ)) ρ) - u * p * ∑ i, Pair.early σ (Q i) ((st P H ↑ω) ξ) ρ) ≤ p * (p * (F.N₁ ρ) ρ) + q * (q * (F.N₂ ρ') ρ') + 2 * (p * (q * (Ξ ρ') ρ)) + u * (u * (F.G₁₁ ((st P H ↑ω) ξ)) ((st P H ↑ω) ξ)) + v * (v * (F.G₂₂ ((st H P ↑γ) ξ)) ((st H P ↑γ) ξ)) + 2 * (v * (u * (F.G₁₂ ((st P H ↑ω) ξ)) ((st H P ↑γ) ξ)))
  --> ⊢ 2 * (dot ((st P H ↑ω) ξ)) ((gen σ) ((st H P ↑γ) ξ)) + … + … + ∑ x, (Pair.kept σ (Q x) (↑ω) (↑γ) ((st H P ↑γ) ξ) ((st P H ↑ω) ξ) + Pair.taken σ (Q x) (↑ω) (↑γ) ((st P H ↑ω) ξ)) + 2 * (dot ρ') ((st H P ↑γ) ξ) ≤ 2 * (dot ((st P H ↑ω) ξ)) ρ + 2 * ∑ x, Pair.early σ (Q x) ((st P H ↑ω) ξ) ρ + T.norm 0 ↑ω / T.norm 1 ↑γ * (F.N₁ ρ) ρ + T.norm 0 ↑γ / T.norm 1 ↑ω * (F.N₂ ρ') ρ' + 2 * (Ξ ρ') ρ
  generalize T.norm 1 ω = a, T.norm 0 ω = A, T.norm 1 γ = b, T.norm 0 γ = B at *
  --> a A b B : ℝ;  ha : 0 < a;  hA : a ≤ A;  hb : 0 < b;  hB : b ≤ B
  --> ⊢ … ≤ … + A / b * (F.N₁ ρ) ρ + B / a * (F.N₂ ρ') ρ' + 2 * (Ξ ρ') ρ
  have := ha.trans_le hA; have := hb.trans_le hB
  --> this✝ : 0 < A;  this : 0 < B
  rw [← sub_nonneg] at hA hB
  --> hA : 0 ≤ A - a;  hB : 0 ≤ B - b
  linear_combination (norm := exact le_of_eq (by field)) h + k a b (a * b / A) (a * b / B) / (a * b) +
    (A - a) * k A 0 b 0 / (A ^ 2 * b) + (B - b) * k 0 B 0 a / (B ^ 2 * a)

theorem occurs (hk : L.K ≤ k) (hl : L.K ≤ l) (em : m + 1 = k + (w + 1)) (en : n + 1 = l + (w + 1)) (h0 : σ 0 = .lag)
    {X : Two (m + 1) (n + 1)} (hX : gen σ X 0 0 = 0 ∧ Neutral X) {ξ} (e : cell X = pull (L.e k)ᵀ (part L H P ξ)) (a b) :
    let z := pull (L.e l) (pull (L.e k) ξ a) b
    (∀ i, z i ≠ 0 → Occurs b.1 a.1 (ch i)) ∧ (b.1.1 = 0 → a.1.1 = 0 → gen σ (st H P a.1 z) 0 0 = 0) := by
  have v (φ : Win w →ₗ[ℝ] ℝ) (ψ : (ι → ℝ) →ₗ[ℝ] ℝ) (c : ℕ → ℝ) (hc : ∀ ω : Fin T.Ω, 0 < c ω)
      (h : ∀ γ z, (γ = 0 ↔ a.1.1 = 0) → φ (st H P γ z) = c γ * ψ z)
      (x : ∀ (p : Pat k) (q : Pat l), (p = 0 ↔ a.1.1 = 0) → (q = 0 ↔ b.1.1 = 0) → φ (cell X p q) = 0) :
      ψ (pull (L.e l) (pull (L.e k) ξ a) b) = 0 := by
    simp only [← pull_map ψ, pull_apply _ ξ]
    --> ⊢ pull (L.e l) (fun j => pull (L.e k) (fun j_1 => ψ (ξ j_1 j)) a) b = 0
    refine sum_eq_zero fun q _ => mul_eq_zero.2 <| or_iff_not_imp_left.2 fun z =>
      L.vanish hk hc (u := fun a => φ (part L H P ξ a q)) a (fun j k => ?_) fun p k => ?_
    --> hk : L.K ≤ k✝;  em : m + 1 = k✝ + (w + 1);  ξ : Pat k✝ → Pat l → ι → ℝ
    --> e : cell X = pull (L.e k✝)ᵀ (part L H P ξ);  a : Fin T.Ω × Pat k✝
    --> x : ∀ (p : Pat k✝) (q : Pat l), (p = 0 ↔ ↑a.1 = 0) → (q = 0 ↔ ↑b.1 = 0) → φ (cell X p q) = 0
    --> q : Pat l;  x✝ : q ∈ univ;  z : ¬L.e l q b = 0;  j : Fin T.Ω × Pat k✝;  k : ↑j.1 = 0 ↔ ↑a.1 = 0
    --> ⊢ φ (part L H P ξ j q) = c ↑j.1 * pull (L.e k✝) (fun j => ψ (ξ j q)) j
    · rw [part, h _ _ k, pull_map, pull_apply]
    --> hk : L.K ≤ k✝;  em : m + 1 = k✝ + (w + 1);  ξ : Pat k✝ → Pat l → ι → ℝ
    --> e : cell X = pull (L.e k✝)ᵀ (part L H P ξ);  a : Fin T.Ω × Pat k✝
    --> x : ∀ (p : Pat k✝) (q : Pat l), (p = 0 ↔ ↑a.1 = 0) → (q = 0 ↔ ↑b.1 = 0) → φ (cell X p q) = 0
    --> q : Pat l;  x✝ : q ∈ univ;  z : ¬L.e l q b = 0;  p : Pat k✝;  k : p = 0 ↔ ↑a.1 = 0
    --> ⊢ pull (L.e k✝)ᵀ (fun a => φ (part L H P ξ a q)) p = 0
    · rw [← x p q k (L.vac l hl _ _ z), e, pull_map, pull_apply]
  refine ⟨fun i => not_imp_comm.1 fun c => v (dot (P.vec i)) (.proj i) _ (fun ω => (flow_pos (W.flow i).2 ω).1)
    (fun _ _ _ => (dual_st W ..).1) fun p q hp hq => ?_, fun hb ha => v (entryLinearMap ℝ ℝ 0 0 ∘ₗ gen σ)
    (entryLinearMap ℝ ℝ 0 0 ∘ₗ gen σ ∘ₗ st H P a.1) 1 (by simp) (by simp +contextual [ha]) fun p q hp hq => ?_⟩
  --> i : ι;  c : ¬Occurs (↑b.1) (↑a.1) (ch i);  p : Pat k;  q : Pat l;  hp : p = 0 ↔ ↑a.1 = 0
  --> hq : q = 0 ↔ ↑b.1 = 0  ⊢ (dot (P.vec i)) (cell X p q) = 0
  · refine sum_eq_zero fun s _ => sum_eq_zero fun t _ => by_contra fun z => c ?_
    --> W : WindowOf σ T s✝ Nm Ξ H P Q ch F;  s : Side (w + 1) (w + 1);  x✝¹ : s ∈ univ
    --> t : Side (w + 1) (w + 1);  x✝ : t ∈ univ;  z : ¬P.vec i s t * cell X p q s t = 0
    --> ⊢ Occurs (↑b.1) (↑a.1) (ch i)
    have x := W.charge i s t (left_ne_zero_of_mul z)
    --> x : ch i + ↑s.1.pop + ↑t.1.pop = ↑s.2.pop + ↑t.2.pop
    obtain ⟨y, z⟩ := hX.2 _ _ (right_ne_zero_of_mul z)
    --> y : (Stab.join (p.1, q.1) s).1.pop = (Stab.join (p.1, q.1) s).2.pop
    --> z : (Stab.join (p.2, q.2) t).1.pop = (Stab.join (p.2, q.2) t).2.pop
    simp only [Stab.join, Stab.pop_cat em, Stab.pop_cat en, Prod.ext_iff, Prod.fst_zero, Prod.snd_zero,
      ← Fk.pop_eq_zero] at y z hp hq
    --> y : s.1.pop + p.1.pop = s.2.pop + q.1.pop;  z : t.1.pop + p.2.pop = t.2.pop + q.2.pop
    --> hp : p.1.pop = 0 ∧ p.2.pop = 0 ↔ ↑a.1 = 0;  hq : q.1.pop = 0 ∧ q.2.pop = 0 ↔ ↑b.1 = 0
    unfold Occurs; /-> ⊢ if ↑b.1 = 0 then if ↑a.1 = 0 then ch i = 0 else 0 < ch i else ↑a.1 = 0 → ch i < 0 -/ split_ifs <;> omega
  --> hb : ↑b.1 = 0;  ha : ↑a.1 = 0;  p : Pat k;  q : Pat l;  hp : p = 0 ↔ ↑a.1 = 0;  hq : q = 0 ↔ ↑b.1 = 0
  --> ⊢ (entryLinearMap ℝ ℝ 0 0 ∘ₗ gen σ) (cell X p q) = 0
  · refine .trans ?_ hX.1
    --> ⊢ (entryLinearMap ℝ ℝ 0 0 ∘ₗ gen σ) (cell X p q) = (gen σ) X 0 0
    simp [gen_vac h0, scale, hp.2 ha, hq.2 hb, cell, Stab.slice_apply, Stab.join, Prod.mk_zero_zero, cat_cons]

theorem balance (h0 : σ 0 = .lag) (hk : L.K < k) (hl : L.K ≤ l) (R G : Two (N + w + 2) (N + w + 2))
    {Y : Two (k + w + 2) (l + w + 1)} {X : Two (k + w + 1) (l + w + 2)} (hX : gen σ X 0 0 = 0 ∧ Neutral X)
    (e : gen σ X + (3⁻¹ : ℝ) • SD.sq (inject σ (k + w) (l + w)) Y = padP _ _ R - SD.sq (slide σ _ _) (padP _ _ R)) :
    ∑ j, pot L H P (Q j) (cell R) (cell (a := k) (b := l + 1) X) + 2 * read G X ≤
      ∑ j, pot L H P (Q j) (cell R) (cell (a := k + 1) (b := l) Y) + price WP WH σ Q F Ξ (cell R) (cell G) := by
  have hl' : L.K ≤ l + 1 := hl.step
  have en : l + w + 1 + 1 = l + 1 + (w + 1) := by omega
  have eN : N + w + 2 = N + 1 + (w + 1) := by omega
  have eX := pull_part L W hk.le (cell (b := l + 1) X)
  --> eX : cell X = pull (L.e k)ᵀ (part L H P (coord L P (cell X)))
  have eY := pull_part L W (k := k + 1) hk.le.step (cell (b := l) Y)
  --> eY : cell Y = pull (L.e (k + 1))ᵀ (part L H P (coord L P (cell Y)))
  unfold pot
  --> ⊢ (∑ j, have ξ := coord L P (cell X); have y := part L P H (flip ξ); store L (Q j) (part L H P ξ) y (cell R) - 2 * slid L (Q j) y (cell R)) + 2 * SD.read G X ≤ (∑ j, have ξ := coord L P (cell Y); have y := part L P H (flip ξ); store L (Q j) (part L H P ξ) y (cell R) - 2 * slid L (Q j) y (cell R)) + …
  generalize coord L P (cell (a := k) (b := l + 1) X) = ξ, coord L P (cell (a := k + 1) (b := l) Y) = old at *
  --> ξ : Pat k → Pat (l + 1) → ι → ℝ;  old : Pat (k + 1) → Pat l → ι → ℝ
  --> eX : cell X = pull (L.e k)ᵀ (part L H P ξ);  eY : cell Y = pull (L.e (k + 1))ᵀ (part L H P old)
  --> ⊢ (∑ j, have ξ := ξ; …) + 2 * SD.read G X ≤ (∑ j, have ξ := old; …) + …
  let y := part L P H (flip ξ)
  have eR : cell (padP (k + w) (l + w + 1 + 1) R) = extend k (l + 1) (cell (w := w) R) :=
    cell_twoMap _ _ (by omega) eN (fun _ _ _ _ => spread_cat _ _ _ rfl _) (fun _ _ _ _ => cut_cat _ _ _ eN en _) R
  have eG (p q) : cell (padD (k + w) (l + w + 1 + 1) G) p q = extend (N := N) (l + 1) k (flip (cell (w := w) G)) q p := by
    rewrite [cell_twoMap (cut k (N + 1)) (spread (l + 1) N)ᵀ (by omega) eN, pull_apply, ← pull_comm, ← pull_flip, pull_comm, extend, pull_apply]
    --> ⊢ pull (kroneckerMap (fun x1 x2 => x1 * x2) (spread (l + 1) N)ᵀ (spread (l + 1) N)ᵀ) (fun p_1 => pull (kroneckerMap (fun x1 x2 => x1 * x2) (cut k (N + 1)) (cut k (N + 1)))ᵀ (flip (cell G) p_1) p) q = pull (spread₂ (l + 1) N)ᵀ (fun x => pull (cut₂ (N + 1) k) (flip (cell G) x) p) q
    · simp only [← kroneckerMap_transpose, cut_transpose]
    --> ⊢ ∀ (p : Fk k) (q : Fk (N + 1)) (s t : Fk w), cut (k + w) (N + w + 1) (Stab.cat p s) (Stab.cat q t) = cut k (N + 1) p q * 1 s t
    · exact fun _ _ _ _ => cut_cat _ _ _ rfl (by omega) _
    --> ⊢ ∀ (p : Fk (N + 1)) (q : Fk (l + 1)) (s t : Fk (w + 1)), (spread (l + w + 1 + 1) (N + w + 1))ᵀ (Stab.cat p s) (Stab.cat q t) = (spread (l + 1) N)ᵀ p q * 1 s t
    · exact fun p q s t => isSymm_one.apply (α := ℝ) s t ▸ spread_cat q t s en p
  obtain ⟨ρ, e₁, h₁⟩ := exists_input L (Z := F.N₁) (by simpa [dot_eq, Pair.early] using (W.inv 0 0 · 0)) hk.le hl' (cell R)
  --> ρ : Fin T.Ω × Pat k → Fk (l + 1) × Fk (l + 1) → Win w
  --> e₁ : extend k (l + 1) (cell R) = pull (L.e k)ᵀ ρ
  --> h₁ : ∑ a, ∑ b, T.norm 0 ↑b.1 / T.norm 1 ↑a.1 * (F.N₁ (pull (L.e (l + 1)) (ρ a) b)) (pull (L.e (l + 1)) (ρ a) b) ≤ cost WP WH F.N₁ (cell R)
  obtain ⟨ρ', e₂, h₂⟩ := exists_input L (Z := F.N₂) (by simpa [dot_eq, Pair.early] using W.inv 0 0 0) hl' hk.le (flip (cell G))
  --> ρ' : Fin T.Ω × Pat (l + 1) → Fk k × Fk k → Win w
  --> e₂ : extend (l + 1) k (flip (cell G)) = pull (L.e (l + 1))ᵀ ρ'
  --> h₂ : ∑ a, ∑ b, T.norm 0 ↑b.1 / T.norm 1 ↑a.1 * (F.N₂ (pull (L.e k) (ρ' a) b)) (pull (L.e k) (ρ' a) b) ≤ cost WP WH F.N₂ (flip (cell G))
  have hΞ := congr(∑ p, ∑ q, Ξ ($e₂ q p) ($e₁ p q))
  --> hΞ : ∑ p, ∑ q, (Ξ (extend (l + 1) k (flip (cell G)) q p)) (extend k (l + 1) (cell R) p q) = ∑ p, ∑ q, (Ξ (pull (L.e (l + 1))ᵀ ρ' q p)) (pull (L.e k)ᵀ ρ p q)
  simp only [extend, cross, pull_pull, cut_spread₂ (L.big _ hk.le).1, cut_spread₂ (L.big _ hl').1, one_pull, flip] at hΞ
  --> hΞ : ∑ x, ∑ x_1, (Ξ (cell G x x_1)) (cell R x x_1) = ∑ k_1, ∑ l_1, (Ξ (pull (L.e k) (ρ' l_1) k_1)) (pull (L.e (l + 1)) (ρ k_1) l_1)
  have hI := sum_le_sum fun j (_ : j ∈ univ) => mid_le L (W.push j) hk.le hl (part L H P old) (part L P H (flip old)) y (cell R)
  --> hI : ∑ i, (2 / 3 * ∑ a, ∑ b, (Q i).b (pushed L (pushP σ w) (y b) a) * (Q i).a (pushed L (pushH σ w) (part L H P old a) b) + 2 * slid L (Q i) (part L P H (flip old)) (cell R) + 2 * ∑ p, ∑ q, Pair.early σ (Q i) (pull (L.e (l + 1))ᵀ y q p) (extend k (l + 1) (cell R) p q)) ≤ ∑ i, (store L (Q i) (part L H P old) (part L P H (flip old)) (cell R) + ∑ a, ∑ b, Pair.taken σ (Q i) (↑b.1) (↑a.1) (pull (L.e k) (y b) a))
  have hT (j) := cross (∑ t, (Q j).θ • ((Q j).ρ ∘ₗ twice (backP σ w) t).smulRight ((Q j).b ∘ₗ twice (pushP σ w) t)).flip (L.e k) (L.e _) y ρ
  --> hT : ∀ (j : κ), ∑ p, ∑ q, ((∑ t, (Q j).θ • ((Q j).ρ ∘ₗ twice (backP σ w) t).smulRight ((Q j).b ∘ₗ twice (pushP σ w) t)).flip (pull (L.e (l + 1))ᵀ y q p)) (pull (L.e k)ᵀ ρ p q) = ∑ k_1, ∑ l_1, ((∑ t, (Q j).θ • ((Q j).ρ ∘ₗ twice (backP σ w) t).smulRight ((Q j).b ∘ₗ twice (pushP σ w) t)).flip (pull (L.e k) (y l_1) k_1)) (pull (L.e (l + 1)) (ρ k_1) l_1)
  simp only [LinearMap.flip_apply, LinearMap.sum_apply, LinearMap.smul_apply, LinearMap.smulRight_apply, LinearMap.comp_apply, smul_eq_mul,
    ← Pair.early.eq_1, ← e₁] at hT
  --> hT : ∀ (j : κ), ∑ x, ∑ x_1, Pair.early σ (Q j) (pull (L.e (l + 1))ᵀ y x_1 x) (extend k (l + 1) (cell R) x x_1) = ∑ x, ∑ l_1, Pair.early σ (Q j) (pull (L.e k) (y l_1) x) (pull (L.e (l + 1)) (ρ x) l_1)
  have m (A B : Mid w) (s t x y) := W.mid (twice B t x) (twice A s y)
  --> m : ∀ (A B : Mid w) (s t : Bits) (x y : Win w), ∑ j, (Q j).b ((twice A s) y) * (Q j).a ((twice B t) x) = gDot ((twice A s) y) ((twice B t) x) ∧ ∑ j, (Q j).α ((twice A s) y) * (Q j).ρ ((twice B t) x) = gDot ((twice A s) y) ((twice B t) x)
  simp only [hT, dot_eq] at hI m
  --> m : ∀ (A B : Mid w) (s t : Bits) (x y : Win w), … = (dot ((twice A s) y)) ((twice B t) x) ∧ … = (dot ((twice A s) y)) ((twice B t) x)
  --> hI : ∑ x, (2 / 3 * ∑ a, ∑ b, (Q x).b (pushed L (pushP σ w) (y b) a) * (Q x).a … + 2 * slid L (Q x) (part L P H (flip old)) (cell R) + 2 * ∑ x_1, ∑ l_1, Pair.early σ (Q x) (pull (L.e k) (y l_1) x_1) (pull (L.e (l + 1)) (ρ x_1) l_1)) ≤ …
  have hH := sum_le_sum fun a (_ : a ∈ univ) => leak_le L W.flow (dual_st W · · · |>.2) hl' (1 ⊗ₖ Stab.port _)
    (Prod.fst a) (pull (L.e k) ξ a)
  --> hH : ∑ i, 2 * ∑ b, leak σ (kroneckerMap (fun x1 x2 => x1 * x2) 1 (Stab.port (w + 1))) ((st P H ↑b.1) (pull (L.e (l + 1)) (pull (L.e k) ξ i) b)) (L.e (l + 1)) (fun q => (st H P ↑i.1) (pull (L.e k) ξ i q)) b ≤ ∑ i, ∑ b, damp H P (kroneckerMap (fun x1 x2 => x1 * x2) 1 (Stab.port (w + 1))) (↑b.1) (↑i.1) (pull (L.e (l + 1)) (pull (L.e k) ξ i) b)
  have hP := sum_le_sum fun b (_ : b ∈ univ) => leak_le L (W.flow · |>.symm) (dual_st W · · · |>.1) hk.le (Stab.port _ ⊗ₖ 1)
    (Prod.fst b) (pull (L.e _) (flip ξ) b)
  --> hP : ∑ i, 2 * ∑ b, leak σ (kroneckerMap (fun x1 x2 => x1 * x2) (Stab.port (w + 1)) 1) ((st H P ↑b.1) (pull (L.e k) (pull (L.e (l + 1)) (flip ξ) i) b)) (L.e k) (fun q => (st P H ↑i.1) (pull (L.e (l + 1)) (flip ξ) i q)) b ≤ ∑ i, ∑ b, damp P H (kroneckerMap (fun x1 x2 => x1 * x2) (Stab.port (w + 1)) 1) (↑b.1) (↑i.1) (pull (L.e k) (pull (L.e (l + 1)) (flip ξ) i) b)
  have hW := sum_le_sum fun a (_ : a ∈ univ) => sum_le_sum fun b (_ : b ∈ univ) =>
    (occurs L W hk.le hl' (add_assoc k w 1) en h0 hX eX a b).elim (vertex W _ _ _ (pull (L.e _) (ρ a) b) (pull (L.e k) (ρ' b) a))
  replace e := congrArg (test (pull (L.e _)ᵀ y)) e
  --> e : (test (pull (L.e (l + 1))ᵀ y)) ((gen σ) X + …) = (test (pull (L.e (l + 1))ᵀ y)) ((padP (k + w) (l + w + 1 + 1)) R - …)
  simp only [map_add, map_sub, map_smul, test_gen (add_assoc k w 1) en _ _ eX, splits_inject.bits _ _ eY (W := fun s t => (pushP σ w s)ᵀ * pushH σ w t),
    (splits_slide h0 rfl (add_right_comm ..)).bits _ _ eR (W := fun s t => (backH σ w t)ᵀ * backP σ w s)] at e
  have x (H P : Half w ι) {k l} (ξ : Pat k → Pat l → _) (a) : part L H P ξ a = fun q => st H P a.1 (pull (L.e k) ξ a q) := rfl
  simp only [pushed, map_sum, sum_mul_sum] at hI
  --> hI : ∑ x, (2 / 3 * ∑ x_1, ∑ x_2, ∑ i, ∑ j, (Q x).b ((twice (pushP σ w) i) (pull (two (gTake σ (w + 1) k) i * L.e (k + 1)) (y x_2) x_1)) * (Q x).a ((twice (pushH σ w) j) (pull (two (gTake σ (w + 1) l) j * L.e (l + 1)) (part L H P old x_1) x_2)) + … + …) ≤ …
  simp only [test_apply, eR, e₁, cross, ← both_both, dot_tr, ← twice.eq_1, ← (m (pushP σ w) ..).1, ← (m (backH σ w) ..).2,
    pull_pull] at e
  simp only [SD.read, gDot_cell (add_assoc k w 1) en, eX, eG, e₂, cross, price]
  simp only [slid, store, y, x, pull_map, pull_flip, sum_add_distrib, sum_sub_distrib, ← mul_sum, smul_eq_mul, sum_comm (α := κ),
    sum_comm (γ := Fin _ × Pat (l + 1)) (α := Fin _ × Pat k)] at e hI hH hP hW h₂ ⊢
  --> hH : 2 * ∑ i, … ≤ …
  --> hP : 2 * ∑ y, ∑ x, leak σ … ((st H P ↑y.1) (pull (L.e (l + 1)) (pull (L.e k) ξ y) x)) (L.e k) (fun q => (st P H ↑x.1) (pull (L.e (l + 1)) (flip ξ) x q)) y ≤ ∑ y, ∑ x, damp P H … (↑y.1) (↑x.1) (pull (L.e (l + 1)) (pull (L.e k) ξ y) x)
  --> h₂ : ∑ y, ∑ x, T.norm 0 ↑y.1 / T.norm 1 ↑x.1 * (F.N₂ (pull (L.e k) (ρ' x) y)) (pull (L.e k) (ρ' x) y) ≤ cost WP WH F.N₂ (flip (cell G))
  --> ⊢ (long)
  linear_combination hW + hH + hP + hI + h₁ + h₂ - 2 * e - 2 * hΞ

end

end SB.St.Pf

end

section -- St.Main


/-! A leg and a window bound the response. -/

namespace SB.St
open Matrix Kronecker Finset Gen SD Filter

noncomputable section
variable {σ : ℕ → Site} {N a b m n w : ℕ} {ι κ : Type} [Fintype ι] [Fintype κ] {T : Tables} {WP WH : Pat (N + 1) → ℝ}
  {s : ℝ} {Nm : Win w → ℝ} {Ξ : Form (w + 1)}

namespace Pf

def ungauge (m n : ℕ) : Two m n := 1 + (cre0 m)ᵀ ⊗ₖ (cre0 n)ᵀ

theorem gauge_inv (X : Two m n) : SD.sq (gauge m n) (SD.sq (ungauge m n) X) = X ∧
    SD.sq (ungauge m n) (SD.sq (gauge m n) X) = X := by mat_simp [SD.gauge, ungauge, ← transpose_mul, both_one]

theorem gStep_gauge (h0 : σ 0 = .lag) (Y X) : gStep (tail σ) σ (twoOut (SD.sq (gauge _ _) Y)) (SD.sq (gauge _ _) X) =
    SD.sq (gauge _ _) (gen σ X + (3⁻¹ : ℝ) • SD.sq (inject σ m n) Y) := by
  have t (i n) : gTake σ (i + 1) n = gTake (tail σ) i n := by
    induction n generalizing i <;> simp [gTake, tail, funext_iff (α := Bool), *]
  have : gInj (tail σ) σ m _ * (sideOut _ _ * gauge _ _) = gauge _ _ * inject σ m n ∧
      vacant m (n + 1 + 1) * gauge _ _ = gauge _ _ * lose _ _ := by
    and_intros <;> simp only [ext_flat, gInj, inject, kickOf, lose] <;> sd_side <;> intros <;>
      mat_eq [cre0, gTake.eq_2 σ 0, take0, t, h0]
  --> this : gInj (tail σ) σ m (n + 1) * (sideOut (m + 1) (n + 1) * SD.gauge (m + 1 + 1) (n + 1)) = SD.gauge (m + 1) (n + 1 + 1) * inject σ m n ∧ vacant m (n + 1 + 1) * SD.gauge (m + 1) (n + 1 + 1) = SD.gauge (m + 1) (n + 1 + 1) * lose m (n + 1 + 1)
  simp [gStep, ← both_def, gFlow_eq, twoOut_eq, gen, flow, this, gauge_rel h0]

theorem read_gauge (G : Two (m + 1) (n + 2)) (X) :
    SD.read G (SD.sq (gauge (a + 1) (b + 1)) X) = SD.read (SD.sq (gauge _ _)ᵀ G) X := by
  simp only [SD.read, dot_eq, dot_comm _ (both _ _ X), ← dot_tr _ _ X, dot_comm X]
  --> ⊢ (dot ((both (SD.gauge (a + 1) (b + 1))ᵀ (SD.gauge (a + 1) (b + 1))ᵀ) ((padD a (b + 1)) G))) X = (dot ((padD a (b + 1)) …)) X
  mat_simp [SD.gauge, sideMap, spread, cre0, ← kroneckerMap_transpose]

theorem diff_gauge (h0 : σ 0 = .lag) {X} (h : IsDiff (SD.sq (gauge (m + 1) (n + 1)) X)) : gen σ X 0 0 = 0 ∧ Neutral X := by
  have e := h.1
  --> e : (SD.sq (SD.gauge (m + 1) (n + 1))) X 0 0 = 0
  rw [both_vac, scale_eq] at e
  --> e : 3 * scale X - 2 * X 0 0 = 0
  have k := @keeps σ (m + 1) (n + 1)
  --> k : Keeps 1 ∧ Keeps (hop σ (m + 1) (n + 1)) ∧ Keeps (kick σ (m + 1) (n + 1)) ∧ Keeps (redo (m + 1 + 1) (n + 1 + 1)) ∧ Keeps (SD.gauge (m + 1) (n + 1)) ∧ Keeps (slide σ (m + 1) (n + 1))
  replace k : Keeps (ungauge (m + 1) (n + 1)) := by simpa [SD.gauge, ungauge] using (k.1.add (k.1.add k.2.2.2.2.1).2).1
  exact ⟨by linear_combination gen_vac h0 X - e / 3, (gauge_inv X).2 ▸
    Neutral.both (fun s t e => ⟨not_not.1 fun c => e (h.2 s t c).1, not_not.1 fun c => e (h.2 t s c).2⟩) k k⟩

variable (L : Arm σ (w + 1) N T WP WH) {H P : Half w ι} {Q : κ → Pair w} {ch : ι → ℤ} {F : Norms w} (W : WindowOf σ T s Nm Ξ H P Q ch F)
include W

theorem pot_le {l} (hl : L.K ≤ l) (R) (x : Pat (N + 1) → Pat l → Win w) (j) :
    ∃ C, ∀ k > L.K, pot L H P (Q j) R (pull (cut₂ k _)ᵀ x) ≤ C := by
  have e (ω γ : Fin T.Ω) : ∃ C, ∀ ξ, (Q j).kept σ ω γ (st H P γ ξ) (st P H ω ξ) ≤ C * ∑ i, ξ i ^ 2 := by
    have a (f : (ι → ℝ) →ₗ[ℝ] ℝ) := (f ∘ₗ (WithLp.linearEquiv 2 ..).1).toContinuousLinearMap.isBigO_id ⊤
    --> a : ∀ (f : (ι → ℝ) →ₗ[ℝ] ℝ), ⇑(LinearMap.toContinuousLinearMap (f ∘ₗ ↑(WithLp.linearEquiv 2 ℝ (ι → ℝ)))) =O[⊤] fun x => x
    have b (f : Two w w →ₗ[ℝ] ℝ) (M t H P γ) := a (f ∘ₗ twice M t ∘ₗ st H P γ)
    --> b : ∀ (f : Two w w →ₗ[ℝ] ℝ) (M : Mid w) (t : Bits) (H P : Half w ι) (γ : ℕ), ⇑(LinearMap.toContinuousLinearMap ((f ∘ₗ twice M t ∘ₗ st H P γ) ∘ₗ ↑(WithLp.linearEquiv 2 ℝ (ι → ℝ)))) =O[⊤] fun x => x
    have : (fun ξ : EuclideanSpace ℝ ι => (Q j).kept σ ω γ (st H P γ ξ) (st P H ω ξ)) =O[⊤] (‖·‖ ^ 2) := .fun_sum fun t _ =>
      have x := (b (Q j).a (pushH σ w) t H P γ).norm_right; have y := (b (Q j).α (backH σ w) t P H ω).norm_right
      (((x.pow 2).const_mul_left _).add ((y.pow 2).const_mul_left _)).add (((y.mul x).congr_right fun _ => (pow_two _).symm).const_mul_left _)
    exact (Asymptotics.isBigO_top.1 this).imp fun C h ξ => (le_abs_self _).trans (by simpa [EuclideanSpace.norm_sq_eq, abs_sum_of_nonneg', sq_nonneg] using h (.toLp _ ξ))
  choose C e using e
  --> C : Fin T.Ω → Fin T.Ω → ℝ;  e : ∀ (ω γ : Fin T.Ω) (ξ : ι → ℝ), … ≤ C ω γ * ∑ i, ξ i ^ 2
  obtain ⟨D, d, hD⟩ := (Set.finite_range fun z : _ × _ => C z.1 z.2 / T.norm 1 z.2).bddAbove.exists_ge 0
  --> D : ℝ;  d : 0 ≤ D;  hD : ∀ y ∈ Set.range fun z => C z.1 z.2 / T.norm 1 ↑z.2, y ≤ D
  replace hD (ω γ) := (div_le_iff₀ (L.pos γ)).1 (hD _ ⟨(ω, γ), rfl⟩)
  --> hD : ∀ (ω γ : Fin T.Ω), C (ω, γ).1 (ω, γ).2 ≤ D * T.norm 1 ↑γ
  have b (i ω) := (flow_pos (W.flow i).2 ω).1
  --> b : ∀ (i : ι) (ω : Fin T.Ω), 0 < P.u i 0 ↑ω
  choose c hc using fun i => Finite.exists_le fun γ : Fin T.Ω => T.norm 1 γ / P.u i 0 γ
  --> c : ι → ℝ;  hc : ∀ (i : ι) (i_1 : Fin T.Ω), T.norm 1 ↑i_1 / P.u i 0 ↑i_1 ≤ c i
  refine ⟨2 * (∑ j, ∑ i, D * (c i ^ 2 * wt WP fun p => dot (P.vec i) (pull (L.e l) (x p) j)) + _), fun k hk =>
    (slid_le L (W.push j) hk hl ..).2.trans <| mul_le_mul_of_nonneg_left (add_le_add_left ?_ _) zero_le_two⟩
  --> k : ℕ;  hk : k > L.K
  --> ⊢ ∑ a, ∑ b, Pair.kept σ (Q j) (↑b.1) (↑a.1) (pull (L.e l) (part L H P (coord L P (pull (cut₂ k (N + 1))ᵀ x)) a) b) (pull (L.e k) (part L P H (flip (coord L P (pull (cut₂ k (N + 1))ᵀ x))) b) a) ≤ ∑ j, ∑ i, D * (c i ^ 2 * wt WP fun p => (dot (P.vec i)) (pull (L.e l) (x p) j))
  grw [← L.boxP' hk.le, ← fun i => L.inv_le hk.le (b i) fun γ => (div_le_iff₀ (b i γ)).1 (hc i γ)]
  --> ⊢ … ≤ ∑ j, ∑ i, D * wt (fun x => T.norm 1 ↑x.1) (pull ((L.V k (P.u i 0))⁻¹ * L.e k) (pull (cut₂ k (N + 1))ᵀ …))
  unfold part
  --> ⊢ ∑ a, ∑ b, Pair.kept σ (Q j) (↑b.1) (↑a.1) (pull (L.e l) (fun q => (st H P ↑a.1) (pull (L.e k) … a q)) b) (pull (L.e k) (fun q => (st P H ↑b.1) (pull (L.e l) … b q)) a) ≤ …
  simp only [pull_map, pull_flip]
  --> ⊢ ∑ x_1, ∑ x_2, Pair.kept σ (Q j) (↑x_2.1) (↑x_1.1) ((st H P ↑x_1.1) (pull (L.e l) (pull (L.e k) … x_1) x_2)) ((st P H ↑x_2.1) (pull (L.e l) (pull (L.e k) … x_1) x_2)) ≤ …
  grw [e, hD]
  --> ⊢ ∑ x_1, ∑ x_2, D * T.norm 1 ↑x_1.1 * ∑ i, pull (L.e l) … x_2 i ^ 2 ≤ …
  simp only [wt, mul_sum, sum_comm (γ := _ × Pat k), mul_assoc, pull_apply, coord]
  --> ⊢ ∑ x_1, ∑ y, ∑ x_2, D * (T.norm 1 ↑x_2.1 * pull (L.e l) (fun x_3 => pull (L.e k) (fun x_4 => pull (L.V k (P.u y 0))⁻¹ (fun p => (dot (P.vec y)) (pull (cut₂ k (N + 1))ᵀ (fun x_5 => x x_5 x_3) p)) x_4) x_2) x_1 ^ 2) ≤ ∑ x_1, ∑ x_2, ∑ i, D * (T.norm 1 ↑i.1 * pull ((L.V k (P.u x_2 0))⁻¹ * L.e k) (pull (cut₂ k (N + 1))ᵀ fun p => (dot (P.vec x_2)) (pull (L.e l) (x p) x_1)) i ^ 2)
  simp only [pull_map]
  --> ⊢ ∑ x_1, ∑ x_2, ∑ x_3, D * (T.norm 1 ↑x_3.1 * (dot (P.vec x_2)) (pull (L.e l) (fun j => pull (L.e k) (pull (L.V k (P.u x_2 0))⁻¹ (pull (cut₂ k (N + 1))ᵀ fun x_4 => x x_4 j)) x_3) x_1) ^ 2) ≤ …
  simp only [pull_apply _ x, pull_pull, ← pull_comm, pull_apply _ fun q p => x p q]
  --> ⊢ ∑ x_1, ∑ x_2, ∑ x_3, D * (T.norm 1 ↑x_3.1 * (dot (P.vec x_2)) (pull ((cut₂ k (N + 1))ᵀ * (L.V k (P.u x_2 0))⁻¹ * L.e k) (pull (L.e l) (fun p x_4 => x x_4 p) x_1) x_3) ^ 2) ≤ ∑ x_1, ∑ x_2, ∑ x_3, D * (T.norm 1 ↑x_3.1 * pull ((cut₂ k (N + 1))ᵀ * ((L.V k (P.u x_2 0))⁻¹ * L.e k)) (fun p => …) x_3 ^ 2)
  simp only [pull_map, ← pull_apply _ x, pull_comm, Matrix.mul_assoc, le_rfl]

include L in
theorem responds_price (h0 : σ 0 = .lag) (R : Two (N + w + 2) (N + w + 2)) (c : ℝ) :
    Responds σ R (2 * c) (price WP WH σ Q F Ξ (cell ((3⁻¹ : ℝ) • R)) (cell (c • mirror R))) := by
  have pay (G) : Pays σ (L.K + w + 1) (fun a b M => 
      ∑ j, pot L H P (Q j) (cell ((3⁻¹ : ℝ) • R)) (cell (a := a - w) (b := b - w) (SD.sq (ungauge _ _) M))) R G
      (price WP WH σ Q F Ξ (cell ((3⁻¹ : ℝ) • R)) (cell ((2⁻¹ : ℝ) • SD.sq (gauge _ _)ᵀ G))) := by
    intro a ha b hb Y X _ hX e
    --> a : ℕ;  ha : a ≥ L.K + w + 1;  b : ℕ;  hb : b ≥ L.K + w + 1;  Y : Two (a + 1 + 1) (b + 1)
    --> X : Two (a + 1) (b + 1 + 1);  a✝ : IsDiff Y;  hX : IsDiff X
    --> e : gStep (tail σ) σ (twoOut Y) X = drive σ R a (b + 1)
    --> ⊢ … a (b + 1) X + SD.read G X ≤ (fun a b M => ∑ j, pot L H P (Q j) (cell (3⁻¹ • R)) (cell ((SD.sq (ungauge (a + 1) (b + 1))) M))) (a + 1) b Y + price WP WH σ Q F Ξ (cell (3⁻¹ • R)) …
    obtain ⟨k, rfl⟩ : ∃ k, a = k + w := ⟨a - w, by omega⟩
    --> ⊢ … (k + w) (b + 1) X + SD.read G X ≤ … (k + w + 1) b Y + …
    obtain ⟨l, rfl⟩ : ∃ l, b = l + w := ⟨b - w, by omega⟩
    --> ⊢ … (k + w) (l + w + 1) X + SD.read G X ≤ … (k + w + 1) (l + w) Y + …
    obtain ⟨X, rfl⟩ : ∃ x, SD.sq (gauge _ _) x = X := ⟨_, (gauge_inv X).1⟩
    --> X : Matrix (Side (k + w + 1) (l + w + 1 + 1)) (Side (k + w + 1) (l + w + 1 + 1)) ℝ
    --> hX : IsDiff ((SD.sq (SD.gauge (k + w + 1) (l + w + 1 + 1))) X)
    --> e : gStep (tail σ) σ (twoOut Y) ((SD.sq (SD.gauge (k + w + 1) (l + w + 1 + 1))) X) = drive σ R (k + w) (l + w + 1)
    --> ⊢ … (k + w) (l + w + 1) ((SD.sq (SD.gauge (k + w + 1) (l + w + 1 + 1))) X) + SD.read G ((SD.sq (SD.gauge (k + w + 1) (l + w + 1 + 1))) X) ≤ …
    rw [← (gauge_inv Y).1, gStep_gauge h0] at e
    --> e : … ((gen σ) X + 3⁻¹ • (SD.sq (inject σ (k + w) (l + w))) ((SD.sq (ungauge (k + w + 1 + 1) (l + w + 1))) Y)) = drive σ R (k + w) (l + w + 1)
    have := balance (k := k) (l := l) L W h0 (by omega) (by omega) ((3⁻¹ : ℝ) • R) ((2⁻¹ : ℝ) • SD.sq (gauge _ _)ᵀ G)
      (diff_gauge h0 hX) <| (gauge_inv _).2.symm.trans <| (congrArg _ e).trans <| by
        --> ⊢ (SD.sq (ungauge (k + w + 1) (l + w + 2))) (drive σ R (k + w) (l + w + 1)) = (padP (k + w) (l + w + 1 + 1)) (3⁻¹ • R) - (SD.sq (slide σ (k + w) (l + w + 1))) ((padP (k + w) (l + w + 1 + 1)) (3⁻¹ • R))
        simp only [drive, input, LinearMap.smul_apply, LinearMap.sub_apply, ← both_both, map_smul, map_sub, gauge_inv, smul_sub]
    --> this : ∑ j, pot L H P (Q j) (cell (3⁻¹ • R)) (cell X) + 2 * SD.read (2⁻¹ • (SD.sq (SD.gauge (N + w + 2) (N + w + 2))ᵀ) G) X ≤ ∑ j, pot L H P (Q j) (cell (3⁻¹ • R)) (cell ((SD.sq (ungauge (k + w + 1 + 1) (l + w + 1))) Y)) + price WP WH σ Q F Ξ (cell (3⁻¹ • R)) (cell (2⁻¹ • (SD.sq (SD.gauge (N + w + 2) (N + w + 2))ᵀ) G))
    rw [(read_add _ _ 0 _).2, ← read_gauge] at this
    --> this : … + 2 * (2⁻¹ * SD.read G ((SD.sq (SD.gauge (k + w + 1) (l + w + 1 + 1))) X)) ≤ …
    beta_reduce
    --> ⊢ ∑ j, pot L H P (Q j) (cell (3⁻¹ • R)) (cell ((SD.sq (ungauge (k + w + 1) (l + w + 1 + 1))) …)) + … ≤ ∑ j, pot L H P (Q j) (cell (3⁻¹ • R)) (cell ((SD.sq (ungauge (k + w + 1 + 1) (l + w + 1))) Y)) + …
    rw [(gauge_inv X).2, show l + w + 1 - w = l + 1 by omega, show k + w + 1 - w = k + 1 by omega, Nat.add_sub_cancel,
      Nat.add_sub_cancel]
    --> ⊢ ∑ j, pot L H P (Q j) (cell (3⁻¹ • R)) (cell X) + … ≤ …
    linear_combination this
  have e : (2⁻¹ : ℝ) • SD.sq (gauge _ _)ᵀ ((2 * c) • probe R) = c • mirror R := by
    simp [probe_eq, mirror_eq, turn_rel h0, smul_smul]
  --> e : 2⁻¹ • (SD.sq (SD.gauge (N + w + 2) (N + w + 2))ᵀ) ((2 * c) • probe R) = c • mirror R
  have := (L.big _ le_rfl).1
  --> this : N < L.K
  refine responds_of_storage (by omega) (e ▸ pay _) (fun b _ _ _ => sum_nonneg fun j _ => (slid_le L (W.push j) (by omega) (by omega) ..).1)
    (fun G => ⟨_, pay G⟩) fun z _ => ?_
  --> z : Two (N + w + 2) (N + w + 2);  x✝ : IsDiff z
  --> ⊢ ∃ C, ∀ a ≥ L.K + w + 1, ∑ j, pot L H P (Q j) (cell (3⁻¹ • R)) (cell ((SD.sq (ungauge (a + 1) (L.K + w + 1 + 1))) ((pad a (L.K + w + 1 + 1)) z))) ≤ C
  choose C h using pot_le L W L.K.le_succ (cell ((3⁻¹ : ℝ) • R)) fun p => pull (cut₂ (N + 1) (L.K + 1)) (cell (SD.sq (ungauge _ _) z) p)
  --> C : κ → ℝ
  --> h : ∀ (j : κ), ∀ k > L.K, pot L H P (Q j) (cell (3⁻¹ • R)) (pull (cut₂ k (N + 1))ᵀ fun p => pull (cut₂ (N + 1) (L.K + 1)) (cell ((SD.sq (ungauge (N + w + 2) (N + w + 2))) z) p)) ≤ C j
  refine ⟨∑ j, C j, fun a _ => sum_le_sum fun j _ => ?_⟩
  --> a : ℕ;  x✝¹ : a ≥ L.K + w + 1;  j : κ;  x✝ : j ∈ univ
  --> ⊢ pot L H P (Q j) (cell (3⁻¹ • R)) (cell ((SD.sq (ungauge (a + 1) (L.K + w + 1 + 1))) ((pad a (L.K + w + 1 + 1)) z))) ≤ C j
  have e : SD.sq (ungauge _ _) (pad a (L.K + w + 1 + 1) z) = pad _ _ (SD.sq (ungauge _ _) z) := by
    mat_simp [ungauge, sideMap, cre0, cut.eq_1 (N + w + 1)]
  --> e : (SD.sq (ungauge (a + 1) (L.K + w + 1 + 1))) ((pad a (L.K + w + 1 + 1)) z) = (pad a (L.K + w + 1 + 1)) ((SD.sq (ungauge (N + w + 1 + 1) (N + w + 2))) z)
  grw [e, show L.K + w + 1 - w = L.K + 1 by omega, cell_twoMap (cut (a - w) (N + 1)) (cut (N + 1) _) (by omega) (by omega), h]
  --> ⊢ a - w > L.K
  · omega
  --> ⊢ ∀ (p : Fk (a - w)) (q : Fk (N + 1)) (s t : Fk w), cut a (N + w + 1) (Stab.cat p s) (Stab.cat q t) = cut (a - w) (N + 1) p q * 1 s t
  all_goals intros; apply cut_cat <;> omega

end Pf

open Pf in
theorem responds (h : IsLeg σ (n + 1)) (h0 : σ 0 = .lag) (e : n = N + w) (L : Leg σ (w + 1) N T WP WH)
    (W : Window σ T s Nm Ξ) (hs : s ≠ 0) (R : Two (n + 2) (n + 2)) : Responds σ R s (bound WP WH s Nm Ξ R) := by
  subst e
  --> h : IsLeg σ (N + w + 1);  R : Two (N + w + 2) (N + w + 2)
  obtain ⟨ι, κ, _, _, H, P, Q, q, F, W⟩ := W
  --> ι κ : Type;  w✝¹ : Fintype ι;  w✝ : Fintype κ;  H P : Half w ι;  Q : κ → Pair w;  q : ι → ℤ
  --> F : Norms w;  W : WindowOf σ T s Nm Ξ H P Q q F
  obtain ⟨L⟩ := exists_arm L h (fun ω => (W.pos _ ω.2).1) fun ω => (W.pos _ ω.2).2
  --> L : Arm σ (w + 1) N T WP WH
  have a := abs_pos.2 hs
  --> a : 0 < |s|
  have := (responds_price L W h0 R (s / |s| / 3)).smul (c := 3 / 2 * |s|) (by positivity)
  --> this : Responds σ R (3 / 2 * |s| * (2 * (s / |s| / 3))) (3 / 2 * |s| * price WP WH σ Q F Ξ (cell (3⁻¹ • R)) (cell ((s / |s| / 3) • mirror R)))
  rw [show _ * (2 * _) = s by field] at this
  --> this : Responds σ R s (3 / 2 * |s| * price WP WH σ Q F Ξ (cell (3⁻¹ • R)) (cell ((s / |s| / 3) • mirror R)))
  refine this.mono ?_
  --> ⊢ 3 / 2 * |s| * price WP WH σ Q F Ξ (cell (3⁻¹ • R)) (cell ((s / |s| / 3) • mirror R)) ≤ bound WP WH s Nm Ξ R
  have b := L.posP le_rfl
  --> b : ∀ (p : Pat (N + 1)), 0 < WP p
  have c := L.posH le_rfl
  --> c : ∀ (p : Pat (N + 1)), 0 ≤ WH p
  grw [bound, ← W.norm]
  --> ⊢ … ≤ ∑ p, ∑ q, (WP p * WH q * (|s| / 6 * ((F.N₁ (cell R p q)) (cell R p q) + (F.N₂ (mirror (cell R p q))) (mirror (cell R p q)) + ∑ j, Pair.paid σ (Q j) (cell R p q))) + s / 3 * (Ξ (cell (mirror R) p q)) (cell R p q))
  · have m (p q : Pat (N + 1)) : cell (w := w) (mirror R) q p = (-1 : ℝ) ^ (p.1.pop + p.2.pop) • mirror (cell R p q) := by
      ext; simp [cell, Stab.slice_apply, mirror, Stab.join, Stab.pop_cat (show N + w + 2 = N + 1 + (w + 1) by omega)]; /-> i✝ j✝ : Side (w + 1) (w + 1)  ⊢ (-1) ^ (i✝.2.pop + p.1.pop + (j✝.2.pop + p.2.pop)) * R (Stab.cat p.1 i✝.2, Stab.cat q.1 i✝.1) (Stab.cat p.2 j✝.2, Stab.cat q.2 j✝.1) = (-1) ^ (p.1.pop + p.2.pop) * ((-1) ^ (i✝.2.pop + j✝.2.pop) * R (Stab.cat p.1 i✝.2, Stab.cat q.1 i✝.1) (Stab.cat p.2 j✝.2, Stab.cat q.2 j✝.1)) -/ ring
    have l (c : ℝ) (R : Two (N + w + 2) (N + w + 2)) (p q : Pat (N + 1)) : cell (w := w) (c • R) p q = c • cell R p q := rfl
    simp only [price, flip, cost, wf, sum_comm (γ := κ) (α := Pat _), mul_sum (ι := Pat _), ← sum_add_distrib]
    --> ⊢ ∑ x, ∑ i, 3 / 2 * |s| * (WP x * (WH i * (F.N₁ (cell (3⁻¹ • R) x i)) (cell (3⁻¹ • R) x i)) + WP x * (WH i * (F.N₂ (cell ((s / |s| / 3) • mirror R) i x)) (cell ((s / |s| / 3) • mirror R) i x)) + ∑ x_1, WP x * WH i * Pair.paid σ (Q x_1) (cell (3⁻¹ • R) x i) + 2 * (Ξ (cell ((s / |s| / 3) • mirror R) x i)) (cell (3⁻¹ • R) x i)) ≤ …
    gcongr with p _ q
    --> W : WindowOf σ T s Nm Ξ H P Q q✝ F;  p : Pat (N + 1);  a✝¹ : p ∈ univ;  q : Pat (N + 1)
    --> a✝ : q ∈ univ
    --> ⊢ 3 / 2 * |s| * (WP p * (WH q * (F.N₁ (cell (3⁻¹ • R) p q)) (cell (3⁻¹ • R) p q)) + WP p * (WH q * (F.N₂ (cell ((s / |s| / 3) • mirror R) q p)) (cell ((s / |s| / 3) • mirror R) q p)) + ∑ x, WP p * WH q * Pair.paid σ (Q x) (cell (3⁻¹ • R) p q) + 2 * (Ξ (cell ((s / |s| / 3) • mirror R) p q)) (cell (3⁻¹ • R) p q)) ≤ … + …
    simp only [l, m p q, Pair.paid, mul_pow, map_smul, LinearMap.smul_apply, smul_eq_mul, ← mul_sum]
    apply le_of_eq
    obtain e | e := abs_choice s <;> obtain f | f := neg_one_pow_eq_or ℝ (p.1.pop + p.2.pop) <;> rw [e, f] <;> field
  --> W : WindowOf σ T s Nm Ξ H P Q q✝ F;  p : Pat (N + 1);  a✝¹ : p ∈ univ;  q : Pat (N + 1)
  --> a✝ : q ∈ univ  ⊢ 0 ≤ WP p * WH q
  · exact mul_nonneg (b _).le (c _)

end

end SB.St

end

section -- Lg.Num


def Lg.Num.Facts : Prop :=
  (((2 : ℕ) ≤ Numerics.«nmN») ∧ (∀ «j» : ℕ, «j» < Numerics.«lfN» → ((Numerics.«nmInt» («j» + (3 : ℕ)) (1 : ℕ)) = (Numerics.«nmInt» («j» + (3 : ℕ)) (0 : ℕ))))) ∧
  (∀ «m» : ℕ, «m» < (2 : ℕ) → (((1 : ℝ) ≤ (|(Numerics.«lfGain» «m»)|)) ∧ (∀ «j» : ℕ, «j» < (Numerics.«lfN» + (1 … (the rest restates the numerics in Lean)

theorem Lg.Num.facts (h : _root_.Facts) : Lg.Num.Facts :=
  And.intro h.2.2.2.2.2.2.2.2.2.2.2.2.2.2.1 <| And.intro h.2.2.2.2.2.2.2.2.2.2.2.2.2.2.2.1 <| And.intro h.2.2.2.2.2.2.2.2.2.2.2.2.2.2.2.2.1 <| And.intro h.2.2.2.2.2.2.2.2.2.2.2.2.2.2.2.2.2.1 <| And.intro h.2.2.2.2.2.2.2.2.2.2.2.2.2.2.2.2.2.2.1 <| And.intro h.2.2.2.2.2.2.2.2.2.2.2.2.2.2.2.2.2.2.2.1 <| And.intro h.2.2.2.2.2.2.2.2.2.2.2.2.2.2.2.2.2.2.2.2.1 <| And.intro h.2.2.2.2.2.2.2.2.2.2.2.2.2.2.2.2.2.2.2.2.2.1 <| And.intro h.2.2.2.2.2.2.2.2.2.2.2.2.2.2.2.2.2.2.2.2.2.2.1 <| And.intro h.2.2.2.2.2.2.2.2.2.2.2.2.2.2.2.2.2.2.2.2.2.2.2.1 <| And.intro h.2.2.2.2.2.2.2.2.2.2.2.2.2.2.2.2.2.2.2.2.2.2.2.2.1 <| And.intro h.2.2.2.2.2.2.2.2.2.2.2.2.2.2.2.2.2.2.2.2.2.2.2.2.2.1 <| trivial

end

section -- Lg.Quant


/-! Second quantisation: a one-body inequality adds a mark to an inequality between forms on a leg (notes/far.md). -/

namespace SB.Lg
open Matrix Kronecker Finset Gen St

noncomputable section
variable {σ : ℕ → Site} {i j k m n : ℕ} {E : Type} [AddCommGroup E] [Module ℝ E]

/-! ### One flavour -/

def cre : ∀ n, ℕ → Mat n n
  | 0, _ => 0
  | _ + 1, 0 => blk 0 0 1 0
  | n + 1, j + 1 => blk (cre n j) 0 0 (-cre n j)

theorem cre_out : cre n n = 0 := by induction n <;> simp [cre, *]

theorem cre_vac (p) : cre n j 0 p = 0 := by fun_induction cre n j <;> cases p <;> simp [*]

theorem cre_cre : cre n i * cre n j = -(cre n j * cre n i) := by
  induction n generalizing i j with
  --> ⊢ cre 0 i * cre 0 j = -(cre 0 j * cre 0 i)
  | zero => simp [cre]
  --> ih : ∀ {i j : ℕ}, cre n i * cre n j = -(cre n j * cre n i)
  --> ⊢ cre (n + 1) i * cre (n + 1) j = -(cre (n + 1) j * cre (n + 1) i)
  | succ n ih => cases i <;> cases j <;> simp [cre]; /-> ⊢ cre n n✝¹ * cre n n✝ = -(cre n n✝ * cre n n✝¹) -/ exact ih

theorem psi_cre : gPsi σ i n * cre n j = -(cre n j * gPsi σ i n) := by
  fun_induction cre n j generalizing i <;> simp [gPsi, *]

/-- The amplitudes are `band p (1, 0) u`, where `u` are the fluxes. -/
def band (p : ℕ → ℝ) (x : ℝ × ℝ) (u : ℕ → E) (j : ℕ) : E := (x.2 + x.1 / p j) • u j + (x.2 - x.1 / p j) • u (j + 1)

def width (σ : ℕ → Site) (i j : ℕ) : ℝ := 2 * (σ (j + i)).a

theorem band_succ (x) (u : ℕ → E) : band (width σ i) x u (j + 1) = band (width σ (i + 1)) x (u <| · + 1) j := by
  simp only [band, width, add_right_comm j 1 i, add_assoc j i]

theorem map_band {F : Type} [AddCommGroup F] [Module ℝ F] (f : E →ₗ[ℝ] F) (p x u) :
    band p x (f <| u ·) j = f (band p x u j) := by simp [band]

def rho (σ : ℕ → Site) (i : ℕ) : ∀ n, Mat n n
  | 0 => 1
  | n + 1 => blk (rho σ (i + 1) n) 0 0 ((2 * (σ i).a) • rho σ (i + 1) n)

def IsFar (σ : ℕ → Site) (i : ℕ) : Prop := ∀ j ≥ i, 0 < (σ j).a ∧ (σ j).ν = (σ j).a

theorem IsFar.succ (h : IsFar σ i) : IsFar σ (i + 1) := fun j _ => h j (by omega)

def odd (n : ℕ) : Mat n n →ₗ[ℝ] Mat (n + 1) (n + 1) := ⟨⟨fun X => blk X 0 0 (-X), by simp [add_comm]⟩, by simp⟩

theorem exists_flux (h : IsFar σ i) : ∃ u : ℕ → Mat n n, u n = 0 ∧ u 0 = gPsi σ i n ∧ ∀ j,
    band (width σ i) (1, 0) u j = cre n j ∧ band (width σ i) (0, 2⁻¹) u j = cre n j * gCas σ i n - gCas σ i n * cre n j := by
  induction n generalizing i with
  --> ⊢ ∃ u, u 0 = 0 ∧ u 0 = gPsi σ i 0 ∧ ∀ (j : ℕ), band (width σ i) (1, 0) u j = cre 0 j ∧ band (width σ i) (0, 2⁻¹) u j = cre 0 j * gCas σ i 0 - gCas σ i 0 * cre 0 j
  | zero => exact ⟨0, by simp [band, cre, gPsi]⟩
  | succ n ih =>
    --> ih : ∀ {i : ℕ}, IsFar σ i → ∃ u, u n = 0 ∧ u 0 = gPsi σ i n ∧ ∀ (j : ℕ), band (width σ i) (1, 0) u j = cre n j ∧ band (width σ i) (0, 2⁻¹) u j = cre n j * gCas σ i n - gCas σ i n * cre n j
    --> ⊢ ∃ u, u (n + 1) = 0 ∧ u 0 = gPsi σ i (n + 1) ∧ ∀ (j : ℕ), band (width σ i) (1, 0) u j = cre (n + 1) j ∧ band (width σ i) (0, 2⁻¹) u j = cre (n + 1) j * gCas σ i (n + 1) - gCas σ i (n + 1) * cre (n + 1) j
    obtain ⟨u, h1, h0, ih⟩ := ih h.succ
    --> u : ℕ → Mat n n;  h1 : u n = 0;  h0 : u 0 = gPsi σ (i + 1) n
    --> ih : ∀ (j : ℕ), band (width σ (i + 1)) (1, 0) u j = cre n j ∧ band (width σ (i + 1)) (0, 2⁻¹) u j = cre n j * gCas σ (i + 1) n - gCas σ (i + 1) n * cre n j
    obtain ⟨_, e⟩ := h i le_rfl
    --> left✝ : 0 < (σ i).a;  e : (σ i).ν = (σ i).a
    refine ⟨Nat.rec (gPsi σ i _) fun j _ => odd n (u j), by simp [h1], rfl, fun | 0 => ?_ | j + 1 => ?_⟩
    --> ⊢ band (width σ i) (1, 0) (fun t => Nat.rec (gPsi σ i (n + 1)) (fun j x => (odd n) (u j)) t) 0 = cre (n + 1) 0 ∧ band (width σ i) (0, 2⁻¹) (fun t => Nat.rec (gPsi σ i (n + 1)) (fun j x => (odd n) (u j)) t) 0 = cre (n + 1) 0 * gCas σ i (n + 1) - gCas σ i (n + 1) * cre (n + 1) 0
    · mat_simp [band, width, odd, h0, gPsi, gCas, cre, e]
      --> ⊢ ((σ i).a⁻¹ * 2⁻¹) • ((σ i).a + (σ i).a) • 1 = 1 ∧ 2⁻¹ • gPsi σ (i + 1) n + 2⁻¹ • gPsi σ (i + 1) n = gPsi σ (i + 1) n ∧ 2⁻¹ • ((σ i).a + (σ i).a) • 1 = (σ i).a • 1 ∧ -(2⁻¹ • gPsi σ (i + 1) n) + -(2⁻¹ • gPsi σ (i + 1) n) = -gPsi σ (i + 1) n
      and_intros <;> match_scalars <;> field
    --> j : ℕ
    --> ⊢ band (width σ i) (1, 0) (fun t => Nat.rec (gPsi σ i (n + 1)) (fun j x => (odd n) (u j)) t) (j + 1) = cre (n + 1) (j + 1) ∧ band (width σ i) (0, 2⁻¹) (fun t => Nat.rec (gPsi σ i (n + 1)) (fun j x => (odd n) (u j)) t) (j + 1) = cre (n + 1) (j + 1) * gCas σ i (n + 1) - gCas σ i (n + 1) * cre (n + 1) (j + 1)
    · simp only [band_succ, map_band, ih]
      --> ⊢ (odd n) (cre n j) = cre (n + 1) (j + 1) ∧ (odd n) (cre n j * gCas σ (i + 1) n - gCas σ (i + 1) n * cre n j) = …
      mat_eq [odd, cre, gCas, psi_cre]

def gate (s : Site) (n : ℕ) : Mat (n + 2) (n + 2) :=
  blk (blk 1 0 0 (s.ft • 1)) (blk 0 0 (s.ff • 1) 0) (blk 0 (s.tt • 1) 0 0) (blk (s.tf • 1) 0 0 (s.det • 1))

theorem shove_succ : shove σ i (n + 1) = gate (σ i) n * blk (shove σ (i + 1) n) 0 0 (shove σ (i + 1) n) := by
  simp [shove, gate, gTake]

theorem exists_carry (h : IsFar σ i) (l : σ (i + n) = .lag) : ∃ u : ℕ → Mat _ _, u (n + 1) = 0 ∧ u 0 = cre _ 0 * shove σ i n ∧ ∀ j,
    band (width σ i) (2⁻¹, 2⁻¹) u j = shove σ i n * cre _ j ∧ band (width σ i) (-2⁻¹, 2⁻¹) u j = cre _ (j + 1) * shove σ i n := by
  induction n generalizing i with
  | zero =>
    --> l : σ (i + 0) = Site.lag
    --> ⊢ ∃ u, u (0 + 1) = 0 ∧ u 0 = cre (0 + 1) 0 * shove σ i 0 ∧ ∀ (j : ℕ), band (width σ i) (2⁻¹, 2⁻¹) u j = shove σ i 0 * cre (0 + 1) j ∧ band (width σ i) (-2⁻¹, 2⁻¹) u j = cre (0 + 1) (j + 1) * shove σ i 0
    refine ⟨Pi.single 0 (cre _ 0 * shove σ i 0), by simp, by simp, ?_⟩
    --> ⊢ ∀ (j : ℕ), band (width σ i) (2⁻¹, 2⁻¹) (Pi.single 0 (cre (0 + 1) 0 * shove σ i 0)) j = shove σ i 0 * cre (0 + 1) j ∧ band (width σ i) (-2⁻¹, 2⁻¹) (Pi.single 0 (cre (0 + 1) 0 * shove σ i 0)) j = cre (0 + 1) (j + 1) * shove σ i 0
    rintro (_ | _) <;> norm_num [band, width, cre, shove, gTake, take0, take1, show σ i = _ from l]
  | succ n ih =>
    --> ih : ∀ {i : ℕ}, IsFar σ i → σ (i + n) = Site.lag → ∃ u, u (n + 1) = 0 ∧ u 0 = cre (n + 1) 0 * shove σ i n ∧ ∀ (j : ℕ), band (width σ i) (2⁻¹, 2⁻¹) u j = shove σ i n * cre (n + 1) j ∧ band (width σ i) (-2⁻¹, 2⁻¹) u j = cre (n + 1) (j + 1) * shove σ i n
    --> l : σ (i + (n + 1)) = Site.lag
    --> ⊢ ∃ u, u (n + 1 + 1) = 0 ∧ u 0 = cre (n + 1 + 1) 0 * shove σ i (n + 1) ∧ ∀ (j : ℕ), band (width σ i) (2⁻¹, 2⁻¹) u j = shove σ i (n + 1) * cre (n + 1 + 1) j ∧ band (width σ i) (-2⁻¹, 2⁻¹) u j = cre (n + 1 + 1) (j + 1) * shove σ i (n + 1)
    obtain ⟨u, h1, h0, ih⟩ := ih h.succ (by rwa [add_right_comm])
    --> u : ℕ → Mat (n + 1) (n + 1);  h1 : u (n + 1) = 0;  h0 : u 0 = cre (n + 1) 0 * shove σ (i + 1) n
    --> ih : ∀ (j : ℕ), band (width σ (i + 1)) (2⁻¹, 2⁻¹) u j = shove σ (i + 1) n * cre (n + 1) j ∧ band (width σ (i + 1)) (-2⁻¹, 2⁻¹) u j = cre (n + 1) (j + 1) * shove σ (i + 1) n
    obtain ⟨_, e⟩ := h i le_rfl
    --> left✝ : 0 < (σ i).a;  e : (σ i).ν = (σ i).a
    refine ⟨Nat.rec (cre _ 0 * shove σ i _) fun j _ => (.mulLeft ℝ (gate (σ i) n) ∘ₗ odd _) (u j), by simp [h1], rfl,
      fun | 0 => ?_ | j + 1 => ?_⟩
    --> ⊢ band (width σ i) (2⁻¹, 2⁻¹) (fun t => Nat.rec (cre (n + 1 + 1) 0 * shove σ i (n + 1)) (fun j x => (LinearMap.mulLeft ℝ (gate (σ i) n) ∘ₗ odd (n + 1)) (u j)) t) 0 = shove σ i (n + 1) * cre (n + 1 + 1) 0 ∧ band (width σ i) (-2⁻¹, 2⁻¹) (fun t => Nat.rec (cre (n + 1 + 1) 0 * shove σ i (n + 1)) (fun j x => (LinearMap.mulLeft ℝ (gate (σ i) n) ∘ₗ odd (n + 1)) (u j)) t) 0 = cre (n + 1 + 1) (0 + 1) * shove σ i (n + 1)
    · simp [band, width, odd, h0, gate, shove, gTake, cre]
      simp only [Site.tf, Site.tt, Site.ff, Site.ft, Site.det, e]
      and_intros <;> match_scalars <;> field
    --> j : ℕ  ⊢ (long)
    · simp only [band_succ, map_band, ih]
      --> ⊢ (LinearMap.mulLeft ℝ (gate (σ i) n) ∘ₗ odd (n + 1)) (shove σ (i + 1) n * cre (n + 1) j) = shove σ i (n + 1) * cre (n + 1 + 1) (j + 1) ∧ (LinearMap.mulLeft ℝ (gate (σ i) n) ∘ₗ odd (n + 1)) (cre (n + 1) (j + 1) * shove σ (i + 1) n) = cre (n + 1 + 1) (j + 1 + 1) * shove σ i (n + 1)
      simp only [LinearMap.comp_apply, LinearMap.mulLeft_apply, shove_succ, Matrix.mul_assoc,
        mul_assoc_of (show cre _ (j + 2) * gate (σ i) n = gate (σ i) n * cre _ (j + 2) by simp [gate, cre])]
      --> ⊢ gate (σ i) n * (odd (n + 1)) (shove σ (i + 1) n * cre (n + 1) j) = gate (σ i) n * (blk (shove σ (i + 1) n) 0 0 (shove σ (i + 1) n) * cre (n + 1 + 1) (j + 1)) ∧ gate (σ i) n * (odd (n + 1)) … = gate (σ i) n * (cre (n + 2) (j + 2) * blk (shove σ (i + 1) n) 0 0 (shove σ (i + 1) n))
      simp [odd, cre.eq_3 (n + 1)]

theorem rho_flow (h : IsFar σ i) : gPsi σ i n * (rho σ i n * (gPsi σ i n)ᵀ) = -(gCas σ i n * rho σ i n + rho σ i n * (gCas σ i n)ᵀ) := by
  induction n generalizing i with
  --> ⊢ gPsi σ i 0 * (rho σ i 0 * (gPsi σ i 0)ᵀ) = -(gCas σ i 0 * rho σ i 0 + rho σ i 0 * (gCas σ i 0)ᵀ)
  | zero => simp [gPsi, gCas]
  --> ih : ∀ {i : ℕ}, IsFar σ i → gPsi σ i n * (rho σ i n * (gPsi σ i n)ᵀ) = -(gCas σ i n * rho σ i n + rho σ i n * (gCas σ i n)ᵀ)
  --> ⊢ gPsi σ i (n + 1) * (rho σ i (n + 1) * (gPsi σ i (n + 1))ᵀ) = -(gCas σ i (n + 1) * rho σ i (n + 1) + rho σ i (n + 1) * (gCas σ i (n + 1))ᵀ)
  | succ n ih => mat_eq [gPsi, gCas, rho, ih h.succ, h i le_rfl]

theorem rho_push (h : IsFar σ i) (l : σ (i + n) = .lag) : ∀ s t,
    gTake σ i n s * (rho σ i _ * (gTake σ i n t)ᵀ) = if s = t then rho σ i n else 0 := by
  induction n generalizing i with
  --> l : σ (i + 0) = Site.lag
  --> ⊢ ∀ (s t : Bool), gTake σ i 0 s * (rho σ i (0 + 1) * (gTake σ i 0 t)ᵀ) = if s = t then rho σ i 0 else 0
  | zero => simp [gTake, rho, take0, take1, show σ i = _ from l]
  | succ n ih =>
    --> ih : ∀ {i : ℕ}, IsFar σ i → σ (i + n) = Site.lag → ∀ (s t : Bool), gTake σ i n s * (rho σ i (n + 1) * (gTake σ i n t)ᵀ) = if s = t then rho σ i n else 0
    --> l : σ (i + (n + 1)) = Site.lag
    --> ⊢ ∀ (s t : Bool), gTake σ i (n + 1) s * (rho σ i (n + 1 + 1) * (gTake σ i (n + 1) t)ᵀ) = if s = t then rho σ i (n + 1) else 0
    obtain ⟨_, e⟩ := h i le_rfl
    --> left✝ : 0 < (σ i).a;  e : (σ i).ν = (σ i).a
    rw [rho, rho.eq_2 σ i n]
    --> ⊢ ∀ (s t : Bool), gTake σ i (n + 1) s * (blk (rho σ (i + 1) (n + 1)) 0 0 ((2 * (σ i).a) • rho σ (i + 1) (n + 1)) * (gTake σ i (n + 1) t)ᵀ) = if s = t then blk (rho σ (i + 1) n) 0 0 ((2 * (σ i).a) • rho σ (i + 1) n) else 0
    simp [gTake, ih h.succ (by rwa [add_right_comm])]
    simp only [Site.tf, Site.tt, Site.ff, Site.ft, Site.det, e]
    and_intros <;> match_scalars <;> field

/-! ### Two flavours -/

abbrev Body := ℕ → ℕ → ℝ

def form (k : ℕ) (L : Body) (f g : ℕ → ℝ) : ℝ := ∑ i ∈ range k, ∑ j ∈ range k, L i j * (f i * g j)

def Good (L : Body) : Prop := (∀ i j, L i j = L j i) ∧ ∀ k f, 0 ≤ form k L f f

/-- `X V Yᵀ` on one flavour and `G V Gᵀ` on the other. -/
def pair (G X Y : Mat m n) : Two n n →ₗ[ℝ] Two m m := both (X ⊗ₖ G) (Y ⊗ₖ G) + both (G ⊗ₖ X) (G ⊗ₖ Y)

def pairs (k : ℕ) (L : Body) (G : Mat n n) (X Y : ℕ → Mat n n) : Two n n →ₗ[ℝ] Two n n :=
  ∑ i ∈ range k, ∑ j ∈ range k, L i j • pair G (X i) (Y j)

/-- `𝒟`. -/
abbrev lift (L : Body) := pairs n L 1 (cre n) (cre n)

def quad (x : Pat n → ℝ) : Two n n →ₗ[ℝ] ℝ := ⟨⟨fun V => x ⬝ᵥ V *ᵥ x, by simp [add_mulVec]⟩, by simp [smul_mulVec]⟩

theorem quad_apply (x) (V : Two n n) : quad x V = x ⬝ᵥ V *ᵥ x := (rfl)

def Le (V W : Two n n) : Prop := ∀ x, quad x V ≤ quad x W

variable {L b c : Body} {V Δ K : Two n n} {G A B : Mat n n} {X Y : ℕ → Mat n n} {ε κ z : ℝ}

theorem pairs_apply : pairs k L G X Y V = ∑ i ∈ range k, ∑ j ∈ range k, L i j • pair G (X i) (Y j) V := by simp [pairs]

theorem map_pairs {f : Two n n →ₗ[ℝ] Two m m} {G' X' Y' W} (h : ∀ i j, f (pair G (X i) (Y j) V) = pair G' (X' i) (Y' j) W) :
    f (pairs k L G X Y V) = pairs k L G' X' Y' W := by simp only [pairs_apply, map_sum, map_smul, h]

theorem kron_simp {a b : ℕ} (A A' : Mat m n) (B B' : Mat a b) : (A ⊗ₖ B)ᵀ = Aᵀ ⊗ₖ Bᵀ ∧ (-A) ⊗ₖ B = -(A ⊗ₖ B) ∧
    A ⊗ₖ (-B) = -(A ⊗ₖ B) ∧ (A - A') ⊗ₖ B = A ⊗ₖ B - A' ⊗ₖ B ∧ A ⊗ₖ (B - B') = A ⊗ₖ B - A ⊗ₖ B' := by
  and_intros <;> ext <;> simp [sub_mul, mul_sub]

theorem both_simp (A B C : Matrix (Pat m) (Pat n) ℝ) : both 0 A V = 0 ∧ both A 0 V = 0 ∧ both (-A) B V = -both A B V ∧
    both A (-B) V = -both A B V ∧ both (A - B) C V = both A C V - both B C V ∧ both C (A - B) V = both C A V - both C B V := by
  mat_simp [both_def]

theorem pair_apply (G X Y : Mat m n) : pair G X Y V = both (X ⊗ₖ G) (Y ⊗ₖ G) V + both (G ⊗ₖ X) (G ⊗ₖ Y) V := (rfl)

theorem pair_lift (hA : ∀ j, A * cre n j = -(cre n j * A)) (hB : ∀ j, B * cre n j = -(cre n j * B)) :
    pair 1 A B (lift L V) = lift L (pair 1 A B V) := map_pairs fun i j => by
  --> ⊢ (pair 1 A B) ((pair 1 (cre n i) (cre n j)) V) = (pair 1 (cre n i) (cre n j)) ((pair 1 A B) V)
  simp only [pair_apply, map_add, both_both, kron_mul, hA, hB, Matrix.mul_one, Matrix.one_mul, kron_simp _ 0 _ 0, both_simp _ _ 0, neg_neg]
  abel

theorem lift_comm : lift b (lift c V) = lift c (lift b V) :=
  map_pairs fun _ _ => (pair_lift (fun _ => cre_cre) fun _ => cre_cre).symm

theorem quad_both (A : Matrix (Pat m) (Pat n) ℝ) (x) : quad x (both A A V) = quad (x ᵥ* A) V := by
  simp only [quad_apply, both_def, ← mulVec_mulVec, mulVec_transpose]; /-> ⊢ x ⬝ᵥ A *ᵥ V *ᵥ x ᵥ* A = x ᵥ* A ⬝ᵥ V *ᵥ x ᵥ* A -/ exact dotProduct_mulVec ..

theorem quad_transpose (x) : quad x Vᵀ = quad x V := by
  rw [quad_apply, quad_apply, mulVec_transpose, dotProduct_mulVec, dotProduct_comm]

theorem psd_iff : V.PosSemidef ↔ Vᵀ = V ∧ ∀ x, 0 ≤ quad x V := posSemidef_iff_dotProduct_mulVec

/-- The Gram matrix of any operators is a sum of squares. -/
theorem squares (h : V.PosSemidef) (G x) : ∃ f : Pat n ⊕ Pat n → Mat n n →ₗ[ℝ] ℝ,
    (∀ X Y, quad x (pair G X Y V) = ∑ r, f r X * f r Y) ∧
    ∀ k L X Y, quad x (pairs k L G X Y V) = ∑ r, form k L (f r <| X ·) (f r <| Y ·) := by
  obtain ⟨v, e⟩ : ∃ v : Pat n → Pat n → ℝ, V = ∑ r, vecMulVec (v r) (v r) :=
    have ⟨B, e⟩ := St.psd_factor h
    ⟨fun r p => B p r, e.trans (by ext; rw [Matrix.sum_apply]; /-> B : Two n n;  e : V = B * Bᵀ;  i✝ j✝ : Side n n  ⊢ (B * Bᵀ) i✝ j✝ = ∑ c, vecMulVec ((fun r p => B p r) c) ((fun r p => B p r) c) i✝ j✝ -/ rfl)⟩
  let g (r) : Two n n →ₗ[ℝ] ℝ := ⟨⟨fun A => x ⬝ᵥ A *ᵥ v r, by simp [add_mulVec]⟩, by simp [smul_mulVec]⟩
  have (A B : Two n n) : quad x (both A B V) = ∑ r, g r A * g r B := by
    simp only [e, map_sum, both_vec]
    --> ⊢ ∑ x_1, (quad x) (vecMulVec (A *ᵥ v x_1) (B *ᵥ v x_1)) = ∑ r, (g r) A * (g r) B
    simp [quad, g, vecMulVec_mulVec, dotProduct_comm _ x, mul_comm]
  refine ⟨Sum.elim (g · ∘ₗ (kroneckerBilinear (R := ℝ)).flip G) (g · ∘ₗ kroneckerBilinear (R := ℝ) G),
    (and_iff_left_of_imp fun h k L X Y => ?_).2 fun X Y => ?_⟩
  --> h : ∀ (X Y : Mat n n), (quad x) ((pair G X Y) V) = ∑ r, (((fun x => g x ∘ₗ kroneckerBilinear.flip G) ⊕ᵥ fun x => g x ∘ₗ kroneckerBilinear G) r) X * (((fun x => g x ∘ₗ kroneckerBilinear.flip G) ⊕ᵥ fun x => g x ∘ₗ kroneckerBilinear G) r) Y
  --> k : ℕ;  L : Body;  X Y : ℕ → Mat n n
  --> ⊢ (quad x) ((pairs k L G X Y) V) = ∑ r, form k L (fun x => (((fun x => g x ∘ₗ kroneckerBilinear.flip G) ⊕ᵥ fun x => g x ∘ₗ kroneckerBilinear G) r) (X x)) fun x => (((fun x => g x ∘ₗ kroneckerBilinear.flip G) ⊕ᵥ fun x => g x ∘ₗ kroneckerBilinear G) r) (Y x)
  · simp only [pairs_apply, map_sum, map_smul, h, smul_eq_mul, mul_sum, form]
    --> ⊢ ∑ x ∈ range k, ∑ x_1 ∈ range k, ∑ i, L x x_1 * ((… i) (X x) * (… i) (Y x_1)) = ∑ r, ∑ x ∈ range k, ∑ x_1 ∈ range k, L x x_1 * ((((fun x => g x ∘ₗ kroneckerBilinear.flip G) ⊕ᵥ fun x => g x ∘ₗ kroneckerBilinear G) r) (X x) * (((fun x => g x ∘ₗ kroneckerBilinear.flip G) ⊕ᵥ fun x => g x ∘ₗ kroneckerBilinear G) r) (Y x_1))
    exact sum_comm_cycle
  --> X Y : Mat n n
  --> ⊢ (quad x) ((pair G X Y) V) = ∑ r, (((fun x => g x ∘ₗ kroneckerBilinear.flip G) ⊕ᵥ fun x => g x ∘ₗ kroneckerBilinear G) r) X * (((fun x => g x ∘ₗ kroneckerBilinear.flip G) ⊕ᵥ fun x => g x ∘ₗ kroneckerBilinear G) r) Y
  · rw [pair_apply, map_add, this, this, Fintype.sum_sum_type]; rfl

theorem pairs_transpose (h : Good L) : (pairs k L G X Y V)ᵀ = pairs k L G Y X Vᵀ := by
  rw [pairs_apply, sum_comm]
  --> ⊢ (∑ y ∈ range k, ∑ x ∈ range k, L x y • (pair G (X x) (Y y)) V)ᵀ = (pairs k L G Y X) Vᵀ
  simp only [pairs_apply, transpose_sum]
  --> ⊢ ∑ x ∈ range k, ∑ i ∈ range k, (L i x • (pair G (X i) (Y x)) V)ᵀ = ∑ i ∈ range k, ∑ j ∈ range k, L i j • (pair G (Y i) (X j)) Vᵀ
  congr! 2 with i _ j
  --> i : ℕ;  a✝¹ : i ∈ range k;  j : ℕ;  a✝ : j ∈ range k
  --> ⊢ (L j i • (pair G (X j) (Y i)) V)ᵀ = L i j • (pair G (Y i) (X j)) Vᵀ
  mat_simp [pair_apply, both_def, h.1 i j]

theorem pairs_psd (h : Good L) (hV : V.PosSemidef) : (pairs k L G X X V).PosSemidef := by
  refine psd_iff.2 ⟨by rw [pairs_transpose h, (psd_iff.1 hV).1], fun x => ?_⟩
  --> x : Pat n → ℝ  ⊢ 0 ≤ (quad x) ((pairs k L G X X) V)
  obtain ⟨f, -, e⟩ := squares hV G x
  --> f : Pat n ⊕ Pat n → Mat n n →ₗ[ℝ] ℝ
  --> e : ∀ (k : ℕ) (L : Body) (X Y : ℕ → Mat n n), (quad x) ((pairs k L G X Y) V) = ∑ r, form k L (fun x => (f r) (X x)) fun x => (f r) (Y x)
  exact (sum_nonneg fun _ _ => h.2 ..).trans (e ..).ge

theorem pairs_nonneg (h : Good L) (hV : ∀ x, 0 ≤ quad x V) (x) : 0 ≤ quad x (pairs k L G X X V) := by
  have := (psd_iff.1 (@pairs_psd k n L (V + Vᵀ) G X h (psd_iff.2 (by simp [add_comm, quad_transpose, hV])))).2 x
  --> this : 0 ≤ (quad x) ((pairs k L G X X) (V + Vᵀ))
  simpa [← pairs_transpose h, quad_transpose] using this

/-! ### Items -/

def Item (n : ℕ) (P : (ℕ → ℝ) → ℝ) : Prop := ∀ u, u n = 0 → 0 ≤ P u

def sqr (p : ℕ → ℝ) (n : ℕ) (L : Body) (x y : ℝ × ℝ) (u : ℕ → ℝ) : ℝ := form n L (band p x u) (band p y u)

theorem Item.lift {p x y w} {α β : ℝ} (h : Item k fun u => κ * (u 0 * u 0) + α * sqr p k b x y u + β * sqr p k c w w u)
    (hV : V.PosSemidef) (hX : X k = 0) (G v) : 0 ≤ κ * quad v (pair G (X 0) (X 0) V) +
      α * quad v (pairs k b G (band p x X) (band p y X) V) + β * quad v (pairs k c G (band p w X) (band p w X) V) := by
  obtain ⟨f, e⟩ := squares hV G v
  --> f : Pat n ⊕ Pat n → Mat n n →ₗ[ℝ] ℝ
  --> e : (∀ (X Y : Mat n n), (quad v) ((pair G X Y) V) = ∑ r, (f r) X * (f r) Y) ∧ ∀ (k : ℕ) (L : Body) (X Y : ℕ → Mat n n), (quad v) ((pairs k L G X Y) V) = ∑ r, form k L (fun x => (f r) (X x)) fun x => (f r) (Y x)
  simp only [e, mul_sum, ← sum_add_distrib, ← map_band]
  --> ⊢ 0 ≤ ∑ x_1, ((κ * ((f x_1) (X 0) * (f x_1) (X 0)) + α * form k b (fun x_2 => band p x (fun x => (f x_1) (X x)) x_2) fun x => band p y (fun x => (f x_1) (X x)) x) + β * form k c (fun x => band p w (fun x => (f x_1) (X x)) x) fun x => band p w (fun x => (f x_1) (X x)) x)
  exact sum_nonneg fun r _ => h (f r <| X ·) (by simp [hX])

def drift (C : Mat n n) : Two n n →ₗ[ℝ] Two n n := pair 1 C 1 + pair 1 1 C

def Flow (σ : ℕ → Site) (i : ℕ) (V Δ K : Two n n) : Prop :=
  ∀ x, quad x (drift (gCas σ i n) V + Δ + pair 1 (gPsi σ i n) (gPsi σ i n) K) ≤ 0

theorem Flow.step (far : IsFar σ i) (h : Flow σ i V Δ K) (hV : V.PosSemidef) (hz : 0 ≤ z) (hb : Good b)
    (item : Item n fun u => -κ * (u 0 * u 0) + 2 * sqr (width σ i) n b (0, 2⁻¹) (1, 0) u + -1 * sqr (width σ i) n c (1, 0) (1, 0) u) :
    Flow σ i (z • V + lift b V) (z • Δ + lift b Δ + lift c V) (z • K + lift b K + κ • V) := fun x => by
  --> ⊢ (quad x) ((drift (gCas σ i n)) (z • V + (lift b) V) + (z • Δ + (lift b) Δ + (lift c) V) + (pair 1 (gPsi σ i n) (gPsi σ i n)) (z • K + (lift b) K + κ • V)) ≤ 0
  obtain ⟨u, h1, h0, hu⟩ := @exists_flux σ i n far
  --> u : ℕ → Mat n n;  h1 : u n = 0;  h0 : u 0 = gPsi σ i n
  --> hu : ∀ (j : ℕ), band (width σ i) (1, 0) u j = cre n j ∧ band (width σ i) (0, 2⁻¹) u j = cre n j * gCas σ i n - gCas σ i n * cre n j
  have h2 := item.lift hV h1 1 x
  --> h2 : 0 ≤ -κ * (quad x) ((pair 1 (u 0) (u 0)) V) + 2 * (quad x) ((pairs n b 1 (band (width σ i) (0, 2⁻¹) u) (band (width σ i) (1, 0) u)) V) + -1 * (quad x) ((pairs n c 1 (band (width σ i) (1, 0) u) (band (width σ i) (1, 0) u)) V)
  rw [h0, funext fun j => (hu j).1] at h2
  --> h2 : 0 ≤ -κ * (quad x) ((pair 1 (gPsi σ i n) (gPsi σ i n)) V) + 2 * (quad x) ((pairs n b 1 (band (width σ i) (0, 2⁻¹) u) (cre n)) V) + -1 * (quad x) ((pairs n c 1 (cre n) (cre n)) V)
  have h3 := pairs_nonneg (k := n) (G := 1) (X := cre n) hb (fun x => (neg_nonneg.2 (h x)).trans (map_neg ..).ge) x
  --> h3 : 0 ≤ (quad x) ((pairs n b 1 (cre n) (cre n)) (-((drift (gCas σ i n)) V + Δ + (pair 1 (gPsi σ i n) (gPsi σ i n)) K)))
  set M := band (width σ i) (0, 2⁻¹) u
  have h4 : drift (gCas σ i n) (lift b V) = lift b (drift (gCas σ i n) V) - pairs n b 1 M (cre n) V - (pairs n b 1 M (cre n) V)ᵀ := by
    rw [pairs_transpose hb, (psd_iff.1 hV).1]
    --> ⊢ (drift (gCas σ i n)) ((lift b) V) = … - (pairs n b 1 (cre n) M) V
    simp only [pairs_apply, map_sum, map_smul, ← sum_sub_distrib, ← smul_sub]
    --> ⊢ ∑ x ∈ range n, ∑ x_1 ∈ range n, b x x_1 • (drift (gCas σ i n)) ((pair 1 (cre n x) (cre n x_1)) V) = ∑ x ∈ range n, ∑ x_1 ∈ range n, b x x_1 • ((pair 1 (cre n x) (cre n x_1)) ((drift (gCas σ i n)) V) - (pair 1 (M x) (cre n x_1)) V - (pair 1 (cre n x) (M x_1)) V)
    congr! 3
    --> a✝¹ : x✝¹ ∈ range n;  a✝ : x✝ ∈ range n
    --> ⊢ (drift (gCas σ i n)) ((pair 1 (cre n x✝¹) (cre n x✝)) V) = (pair 1 (cre n x✝¹) (cre n x✝)) ((drift (gCas σ i n)) V) - (pair 1 (M x✝¹) (cre n x✝)) V - (pair 1 (cre n x✝¹) (M x✝)) V
    simp only [hu, drift, LinearMap.add_apply, pair_apply, map_add, both_both, kron_mul, Matrix.mul_one, Matrix.one_mul,
      kron_simp _ _ _ 0, kron_simp _ 0, both_simp]
    abel
  replace h := mul_nonpos_of_nonneg_of_nonpos hz (h x)
  --> h : z * (quad x) ((drift (gCas σ i n)) V + Δ + (pair 1 (gPsi σ i n) (gPsi σ i n)) K) ≤ 0
  simp only [map_add, map_smul, map_sub, map_neg, h4, pair_lift (@psi_cre σ i · n) (@psi_cre σ i · n), quad_transpose, smul_eq_mul] at h h3 ⊢
  --> h : z * ((quad x) ((drift (gCas σ i n)) V) + (quad x) Δ + (quad x) ((pair 1 (gPsi σ i n) (gPsi σ i n)) K)) ≤ 0
  --> h3 : 0 ≤ -((quad x) ((pairs n b 1 (cre n) (cre n)) ((drift (gCas σ i n)) V)) + (quad x) ((pairs n b 1 (cre n) (cre n)) Δ) + (quad x) ((pairs n b 1 (cre n) (cre n)) ((pair 1 (gPsi σ i n) (gPsi σ i n)) K)))
  --> ⊢ z * (quad x) ((drift (gCas σ i n)) V) + ((quad x) ((lift b) ((drift (gCas σ i n)) V)) - (quad x) ((pairs n b 1 M (cre n)) V) - (quad x) ((pairs n b 1 M (cre n)) V)) + (z * (quad x) Δ + (quad x) ((lift b) Δ) + (quad x) ((lift c) V)) + (z * (quad x) ((pair 1 (gPsi σ i n) (gPsi σ i n)) K) + (quad x) ((lift b) ((pair 1 (gPsi σ i n) (gPsi σ i n)) K)) + κ * (quad x) ((pair 1 (gPsi σ i n) (gPsi σ i n)) V)) ≤ 0
  linear_combination h + h2 + h3

theorem Le.step (far : IsFar σ i) (h : Le V K) (hV : V.PosSemidef) (hz : 0 ≤ z) (hb : Good b)
    (item : Item n fun u => 0 * (u 0 * u 0) + 1 * sqr (width σ i) n b (1, 0) (1, 0) u + -1 * sqr (width σ i) n c (1, 0) (1, 0) u) :
    Le (z • V + lift c V) (z • K + lift b K) := fun x => by
  --> ⊢ (quad x) (z • V + (lift c) V) ≤ (quad x) (z • K + (lift b) K)
  obtain ⟨u, h1, -, hu⟩ := @exists_flux σ i n far
  --> u : ℕ → Mat n n;  h1 : u n = 0
  --> hu : ∀ (j : ℕ), band (width σ i) (1, 0) u j = cre n j ∧ band (width σ i) (0, 2⁻¹) u j = cre n j * gCas σ i n - gCas σ i n * cre n j
  have h2 := item.lift hV h1 1 x
  --> h2 : 0 ≤ 0 * (quad x) ((pair 1 (u 0) (u 0)) V) + 1 * (quad x) ((pairs n b 1 (band (width σ i) (1, 0) u) (band (width σ i) (1, 0) u)) V) + -1 * (quad x) ((pairs n c 1 (band (width σ i) (1, 0) u) (band (width σ i) (1, 0) u)) V)
  have h3 := @pairs_nonneg n n b (K - V) 1 (cre n) hb (by simpa [Le] using h) x
  --> h3 : 0 ≤ (quad x) ((pairs n b 1 (cre n) (cre n)) (K - V))
  simp only [funext fun j => (hu j).1, map_add, map_smul, map_sub, smul_eq_mul] at h2 h3 ⊢
  --> h2 : 0 ≤ … + 1 * (quad x) ((pairs n b 1 (cre n) (cre n)) V) + -1 * (quad x) ((pairs n c 1 (cre n) (cre n)) V)
  --> h3 : 0 ≤ (quad x) ((pairs n b 1 (cre n) (cre n)) K) - (quad x) ((pairs n b 1 (cre n) (cre n)) V)
  --> ⊢ z * (quad x) V + (quad x) ((lift c) V) ≤ z * (quad x) K + (quad x) ((lift b) K)
  linear_combination z * h x + h2 + h3

theorem stack_eq (W : ℕ → Two n n) : stack W = let o : Mat _ n := rows 1 0; let i : Mat _ n := rows 0 1
    SD.sq (o ⊗ₖ o) (W 0) + SD.sq (o ⊗ₖ i) (W 1) + SD.sq (i ⊗ₖ o) (W 1) + SD.sq (i ⊗ₖ i) (W 2) := by
  simp [stack, Fintype.sum_prod_type, slot, size, take0, take1, both_def, kron_simp _ 0 _ 0]
  abel

theorem pair_stack (W : ℕ → Two n n) : pair 1 (cre _ 0) (cre _ 0) (stack W) = stack fun t => (t : ℝ) • W (t - 1) := by
  simp [stack_eq, pair_apply, cre, both_simp 0 0 0]
  module

theorem lift_stack (W : ℕ → Two n n) : pairs n L 1 (cre _ <| · + 1) (cre _ <| · + 1) (stack W) = stack (lift L <| W ·) := by
  have (X : Mat (n + 1) n) (hX : X = rows 1 0 ∨ X = rows 0 1) (Y : Mat (n + 1) n) (hY : Y = rows 1 0 ∨ Y = rows 0 1) (V) :
      both (X ⊗ₖ Y) (X ⊗ₖ Y) (lift L V) = pairs n L 1 (cre _ <| · + 1) (cre _ <| · + 1) (SD.sq (X ⊗ₖ Y) V) := map_pairs fun i j => by
    --> X : Mat (n + 1) n;  hX : X = rows 1 0 ∨ X = rows 0 1;  Y : Mat (n + 1) n
    --> hY : Y = rows 1 0 ∨ Y = rows 0 1;  V : Two n n;  i j : ℕ
    --> ⊢ (both (kroneckerMap (fun x1 x2 => x1 * x2) X Y) (kroneckerMap (fun x1 x2 => x1 * x2) X Y)) ((pair 1 (cre n i) (cre n j)) V) = (pair 1 (cre (n + 1) (i + 1)) (cre (n + 1) (j + 1))) ((SD.sq (kroneckerMap (fun x1 x2 => x1 * x2) X Y)) V)
    rcases hX with rfl | rfl <;> rcases hY with rfl | rfl <;>
      simp [pair_apply, cre, show ∀ A : Mat n n, rows 0 (-A) = -rows 0 A by simp, -rows_neg, kron_simp _ 0 _ 0, both_simp _ _ 0]
  --> this : ∀ (X : Mat (n + 1) n), X = rows 1 0 ∨ X = rows 0 1 → ∀ (Y : Mat (n + 1) n), Y = rows 1 0 ∨ Y = rows 0 1 → ∀ (V : Two n n), (both (kroneckerMap (fun x1 x2 => x1 * x2) X Y) (kroneckerMap (fun x1 x2 => x1 * x2) X Y)) ((lift L) V) = (pairs n L 1 (fun x => cre (n + 1) (x + 1)) fun x => cre (n + 1) (x + 1)) ((SD.sq (kroneckerMap (fun x1 x2 => x1 * x2) X Y)) V)
  simp only [stack_eq, map_add, this, true_or, or_true]

/-- For `ε = -1` the inequality is reversed. -/
def Push (σ : ℕ → Site) (i : ℕ) (ε : ℝ) (V : Two (n + 1) (n + 1)) (W : ℕ → Two n n) : Prop :=
  ∀ x, 0 ≤ quad x (ε • (stack W - SD.sq (shove σ i n ⊗ₖ shove σ i n) V))

theorem Push.step (far : IsFar σ i) (l : σ (i + n) = .lag) {V} {W : ℕ → Two n n} (h : Push σ i ε V W) (hV : V.PosSemidef)
    (hz : 0 ≤ z) (hb : Good b) (hκ : 0 ≤ κ) (item : Item (n + 1) fun u => ε * κ * (u 0 * u 0) +
      ε * sqr (width σ i) (n + 1) b (-2⁻¹, 2⁻¹) (-2⁻¹, 2⁻¹) u + -ε * sqr (width σ i) (n + 1) c (2⁻¹, 2⁻¹) (2⁻¹, 2⁻¹) u) :
    Push σ i ε (z • V + lift c V) fun t => z • W t + lift b (W t) + (t * κ) • W (t - 1) := fun x => by
  --> ⊢ 0 ≤ (quad x) (ε • ((stack fun t => z • W t + (lift b) (W t) + (↑t * κ) • W (t - 1)) - (SD.sq (kroneckerMap (fun x1 x2 => x1 * x2) (shove σ i n) (shove σ i n))) (z • V + (lift c) V)))
  obtain ⟨u, h1, h0, hu⟩ := exists_carry far l
  --> u : ℕ → Mat (n + 1) (n + 1);  h1 : u (n + 1) = 0;  h0 : u 0 = cre (n + 1) 0 * shove σ i n
  --> hu : ∀ (j : ℕ), band (width σ i) (2⁻¹, 2⁻¹) u j = shove σ i n * cre (n + 1) j ∧ band (width σ i) (-2⁻¹, 2⁻¹) u j = cre (n + 1) (j + 1) * shove σ i n
  have h2 := item.lift hV h1 (shove σ i n) x
  --> h2 : 0 ≤ ε * κ * (quad x) ((pair (shove σ i n) (u 0) (u 0)) V) + ε * (quad x) ((pairs (n + 1) b (shove σ i n) (band (width σ i) (-2⁻¹, 2⁻¹) u) (band (width σ i) (-2⁻¹, 2⁻¹) u)) V) + -ε * (quad x) ((pairs (n + 1) c (shove σ i n) (band (width σ i) (2⁻¹, 2⁻¹) u) (band (width σ i) (2⁻¹, 2⁻¹) u)) V)
  have e (X Y G : Mat (n + 1) (n + 1)) : pair G (X * G) (Y * G) V = pair 1 X Y (SD.sq (G ⊗ₖ G) V) := by simp [pair_apply]
  rw [h0, e, ← map_pairs (f := .id) fun i j => by rw [(hu i).2, (hu j).2]; exact (e ..).symm,
    ← map_pairs (L := c) (V := V) (G := 1) (X := cre _) (Y := cre _) (f := SD.sq (shove σ i n ⊗ₖ shove σ i n)) (by simp [hu, pair_apply])] at h2
  have h3 := pairs_nonneg (k := n + 1) (G := 1) (X := (cre _ <| · + 1)) hb h x
  --> h3 : 0 ≤ (quad x) ((pairs (n + 1) b 1 (fun x => cre (n + 1) (x + 1)) fun x => cre (n + 1) (x + 1)) (ε • (stack W - (SD.sq (kroneckerMap (fun x1 x2 => x1 * x2) (shove σ i n) (shove σ i n))) V)))
  have h4 : 0 ≤ quad x (pair 1 (cre _ 0) (cre _ 0) (ε • (stack W - SD.sq (shove σ i n ⊗ₖ shove σ i n) V))) := by
    rw [pair_apply, map_add, quad_both, quad_both]; /-> ⊢ 0 ≤ (quad (x ᵥ* kroneckerMap (fun x1 x2 => x1 * x2) (cre (n + 1) 0) 1)) … + (quad (x ᵥ* kroneckerMap (fun x1 x2 => x1 * x2) 1 (cre (n + 1) 0))) (ε • (stack W - (SD.sq (kroneckerMap (fun x1 x2 => x1 * x2) (shove σ i n) (shove σ i n))) V)) -/ exact add_nonneg (h _) (h _)
  --> h4 : 0 ≤ (quad x) ((pair 1 (cre (n + 1) 0) (cre (n + 1) 0)) (ε • (stack W - (SD.sq (kroneckerMap (fun x1 x2 => x1 * x2) (shove σ i n) (shove σ i n))) V)))
  have h5 : pairs (n + 1) b 1 (cre _ <| · + 1) (cre _ <| · + 1) (stack W) = stack (lift b <| W ·) := by
    rw [← lift_stack]
    --> ⊢ … = (pairs n b 1 (fun x => cre (n + 1) (x + 1)) fun x => cre (n + 1) (x + 1)) (stack W)
    simp [pairs_apply, sum_range_succ, cre_out, pair_apply, both_simp _ 0 0]
  --> h5 : (pairs (n + 1) b 1 (fun x => cre (n + 1) (x + 1)) fun x => cre (n + 1) (x + 1)) (stack W) = stack fun x => (lift b) (W x)
  replace h := h x
  --> h : 0 ≤ (quad x) (ε • (stack W - (SD.sq (kroneckerMap (fun x1 x2 => x1 * x2) (shove σ i n) (shove σ i n))) V))
  simp only [map_smul, map_sub, h5, pair_stack] at h3 h4
  --> h3 : 0 ≤ ε • ((quad x) (stack fun x => (lift b) (W x)) - (quad x) (… (… V)))
  --> h4 : 0 ≤ ε • ((quad x) (stack fun t => ↑t • W (t - 1)) - (quad x) (… (… V)))
  simp only [stack_eq, map_add, map_smul, map_sub, smul_eq_mul, LinearMap.id_apply] at h h2 h3 h4 ⊢
  --> h : 0 ≤ ε * ((quad x) ((SD.sq (kroneckerMap (fun x1 x2 => x1 * x2) (rows 1 0) (rows 1 0))) (W 0)) + (quad x) ((SD.sq (kroneckerMap (fun x1 x2 => x1 * x2) (rows 1 0) (rows 0 1))) (W 1)) + (quad x) ((SD.sq (kroneckerMap (fun x1 x2 => x1 * x2) (rows 0 1) (rows 1 0))) (W 1)) + (quad x) ((SD.sq (kroneckerMap (fun x1 x2 => x1 * x2) (rows 0 1) (rows 0 1))) (W 2)) - (quad x) (… V))
  --> h3 : 0 ≤ ε * ((quad x) ((SD.sq (kroneckerMap (fun x1 x2 => x1 * x2) (rows 1 0) (rows 1 0))) ((lift b) (W 0))) + (quad x) ((SD.sq (kroneckerMap (fun x1 x2 => x1 * x2) (rows 1 0) (rows 0 1))) ((lift b) (W 1))) + (quad x) ((SD.sq (kroneckerMap (fun x1 x2 => x1 * x2) (rows 0 1) (rows 1 0))) ((lift b) (W 1))) + (quad x) ((SD.sq (kroneckerMap (fun x1 x2 => x1 * x2) (rows 0 1) (rows 0 1))) ((lift b) (W 2))) - …)
  --> h4 : 0 ≤ ε * (↑0 * (quad x) ((SD.sq (kroneckerMap (fun x1 x2 => x1 * x2) (rows 1 0) (rows 1 0))) (W (0 - 1))) + ↑1 * (quad x) ((SD.sq (kroneckerMap (fun x1 x2 => x1 * x2) (rows 1 0) (rows 0 1))) (W (1 - 1))) + ↑1 * (quad x) ((SD.sq (kroneckerMap (fun x1 x2 => x1 * x2) (rows 0 1) (rows 1 0))) (W (1 - 1))) + ↑2 * (quad x) ((SD.sq (kroneckerMap (fun x1 x2 => x1 * x2) (rows 0 1) (rows 0 1))) (W (2 - 1))) - …)
  --> ⊢ (long)
  linear_combination z * h + h2 + h3 + κ * h4

theorem rho_psd (h : IsFar σ i) : (rho σ i n ⊗ₖ rho σ i n).PosSemidef := by
  suffices ∃ A : Mat n n, rho σ i n = Aᵀ * A by
    --> this : ∃ A, rho σ i n = Aᵀ * A
    obtain ⟨A, e⟩ := this
    --> A : Mat n n;  e : rho σ i n = Aᵀ * A
    rw [e, mul_kronecker_mul]; /-> ⊢ (kroneckerMap (fun x1 x2 => x1 * x2) Aᵀ Aᵀ * kroneckerMap (fun x1 x2 => x1 * x2) A A).PosSemidef -/ exact posSemidef_conjTranspose_mul_self (A ⊗ₖ A)
  induction n generalizing i with
  --> ⊢ ∃ A, rho σ i 0 = Aᵀ * A
  | zero => exact ⟨1, by simp [rho]⟩
  | succ n ih =>
    --> ih : ∀ {i : ℕ}, IsFar σ i → ∃ A, rho σ i n = Aᵀ * A  ⊢ ∃ A, rho σ i (n + 1) = Aᵀ * A
    obtain ⟨A, e⟩ := ih h.succ
    --> A : Mat n n;  e : rho σ (i + 1) n = Aᵀ * A
    exact ⟨blk A 0 0 (√(2 * (σ i).a) • A), by simp [rho, e, smul_smul, -Real.sqrt_mul, -Real.sqrt_mul', (h i le_rfl).1.le]⟩

theorem flow_rho (h : IsFar σ i) : Flow σ i (rho σ i n ⊗ₖ rho σ i n) 0 (rho σ i n ⊗ₖ rho σ i n) := fun x => by
  --> ⊢ (quad x) ((drift (gCas σ i n)) (kroneckerMap (fun x1 x2 => x1 * x2) (rho σ i n) (rho σ i n)) + 0 + (pair 1 (gPsi σ i n) (gPsi σ i n)) (kroneckerMap (fun x1 x2 => x1 * x2) (rho σ i n) (rho σ i n))) ≤ 0
  mat_simp [drift, pair_apply, both_def, kron_simp _ 0 _ 0, rho_flow h, add_kronecker, kronecker_add]
  linarith

theorem stack_kron (A B C D : Mat n n) {W} (h : W 0 = A ⊗ₖ C ∧ W 1 = A ⊗ₖ D ∧ W 1 = B ⊗ₖ C ∧ W 2 = B ⊗ₖ D) :
    stack W = blk A 0 0 B ⊗ₖ blk C 0 0 D := by
  rw [stack_eq, h.1, h.2.2.2]
  --> ⊢ (have o := rows 1 0; have i := rows 0 1; (SD.sq (kroneckerMap (fun x1 x2 => x1 * x2) o o)) (kroneckerMap (fun x1 x2 => x1 * x2) A C) + (SD.sq (kroneckerMap (fun x1 x2 => x1 * x2) o i)) (W 1) + (SD.sq (kroneckerMap (fun x1 x2 => x1 * x2) i o)) (W 1) + (SD.sq (kroneckerMap (fun x1 x2 => x1 * x2) i i)) (kroneckerMap (fun x1 x2 => x1 * x2) B D)) = …
  nth_rw 1 [h.2.1, h.2.2.1]
  --> ⊢ (have o := rows 1 0; have i := rows 0 1; … + … (kroneckerMap (fun x1 x2 => x1 * x2) A D) + … (kroneckerMap (fun x1 x2 => x1 * x2) B C) + …) = …
  simp [both_def, kron_simp _ 0 _ 0, ← kronecker_add]
  --> ⊢ kroneckerMap (fun x1 x2 => x1 * x2) (rows (cols A 0) 0) (rows (cols C 0) (cols 0 D)) + kroneckerMap (fun x1 x2 => x1 * x2) (rows 0 (cols 0 B)) (rows (cols C 0) 0) + kroneckerMap (fun x1 x2 => x1 * x2) (rows 0 (cols 0 B)) (rows 0 (cols 0 D)) = kroneckerMap (fun x1 x2 => x1 * x2) (rows (cols A 0) (cols 0 B)) (rows (cols C 0) (cols 0 D))
  simp [add_assoc, ← kronecker_add, ← add_kronecker]

theorem push_rho (h : IsFar σ i) (l : σ (i + n) = .lag) : Push σ i ε (rho σ i _ ⊗ₖ rho σ i _) fun _ => rho σ i n ⊗ₖ rho σ i n := by
  rw [Push, stack_kron _ _ _ _ ⟨rfl, rfl, rfl, rfl⟩]
  --> ⊢ ∀ (x : Pat (n + 1) → ℝ), 0 ≤ (quad x) (ε • (kroneckerMap (fun x1 x2 => x1 * x2) (blk (rho σ i n) 0 0 (rho σ i n)) (blk (rho σ i n) 0 0 (rho σ i n)) - (SD.sq (kroneckerMap (fun x1 x2 => x1 * x2) (shove σ i n) (shove σ i n))) …))
  mat_simp [both_def, kron_simp _ 0 _ 0, shove, rho_push h l]

end

end SB.Lg

end

section -- Lg.Items



/-! The one-body inequalities hold on a leg of any length. -/

namespace SB.Lg
open Finset Numerics

noncomputable section
variable {a i j k l m n s x y : ℕ} {u f g : ℕ → ℝ}

def sites (j : ℕ) : Site := ⟨nmA j, nmNu j⟩

theorem short_eq (x) : lfShort x = x := add_sub_cancel_right ..

theorem width_eq : width sites 3 = lfP := funext fun _ => (short_eq _).symm

theorem sites_pos : 0 < (sites j).a := by simp only [sites, nmA, nmInt]; /-> ⊢ 0 < ↑((if 0 < j ∧ j ≤ nmN then nmSite (j - 1) 0 - 1 else 0) + 1) / ↑(2 * ((if 0 < j ∧ j ≤ nmN then nmSite (j - 1) 2 - 1 else 0) + 1)) -/ positivity

theorem lfP_pos (j) : 0 < lfP j := width_eq ▸ mul_pos two_pos sites_pos

theorem sites_lag (h : lfN ≤ j) : sites (3 + j) = .lag := by
  simp [sites, nmA, nmNu, nmInt, Site.lag, show ¬3 + j ≤ nmN by unfold lfN at h; /-> h : nmN - 2 ≤ j -/ omega]

theorem lfP_tail (h : lfN ≤ j) : lfP j = 1 := by simp [← width_eq, width, add_comm j, sites_lag h]

theorem lfW_nonneg (m l j) : 0 ≤ lfW m l j := by unfold lfW; /-> ⊢ 0 ≤ |lfDiag m l (min j lfN)| * |lfGain m| ^ (j - lfN) -/ positivity

theorem lfW_tail (h : lfN ≤ j) : lfW m l j = lfW m l lfN * |lfGain m| ^ (j - lfN) := by simp [lfW, h]

theorem isFar (h : Lg.Num.Facts) : IsFar sites 3 := fun j hj => ⟨sites_pos, by
  --> ⊢ (sites j).ν = (sites j).a
  obtain ⟨j, rfl⟩ := Nat.exists_eq_add_of_le hj
  --> hj : 3 + j ≥ 3  ⊢ (sites (3 + j)).ν = (sites (3 + j)).a
  obtain l | l := lt_or_ge j lfN
  --> l : j < lfN
  · simp only [sites, nmA, nmNu, add_comm 3, h.1.2 j l]
  --> l : lfN ≤ j
  · rw [sites_lag l]; /-> ⊢ Site.lag.ν = Site.lag.a -/ rfl⟩

theorem form_lin (z : ℝ) (L M : Body) : form k (fun i j => L i j + M i j) f g = form k L f g + form k M f g ∧
    form k (fun i j => z * L i j) f g = z * form k L f g := by
  simp only [form, add_mul, sum_add_distrib, mul_sum, mul_assoc, and_self]

theorem Good.zero : Good fun _ _ => 0 := by simp [Good, form]

theorem Good.add {L M} (h : Good L) (e : Good M) : Good fun i j => L i j + M i j :=
  ⟨fun i j => congrArg₂ _ (h.1 i j) (e.1 i j), fun k f => (add_nonneg (h.2 k f) (e.2 k f)).trans (form_lin 0 ..).1.ge⟩

theorem Good.mul {L z} (h : Good L) (e : 0 ≤ z) : Good fun i j => z * L i j :=
  ⟨fun i j => congrArg _ (h.1 i j), fun k f => (mul_nonneg e (h.2 k f)).trans (form_lin _ _ 0).2.ge⟩

theorem Good.sum {L : ℕ → Body} (h : ∀ l < n, Good (L l)) : Good fun i j => ∑ l ∈ range n, L l i j := by
  induction n with
  --> h : ∀ l < 0, Good (L l)  ⊢ Good fun i j => ∑ l ∈ range 0, L l i j
  | zero => exact .zero
  --> ih : (∀ l < n, Good (L l)) → Good fun i j => ∑ l ∈ range n, L l i j;  h : ∀ l < n + 1, Good (L l)
  --> ⊢ Good fun i j => ∑ l ∈ range (n + 1), L l i j
  | succ n ih => simpa only [sum_range_succ] using (ih fun l e => h l e.step).add (h n n.lt_add_one)

theorem Good.ite {L : Body} {p} [Decidable p] (h : ¬p → Good L) : Good fun i j => if p then 0 else L i j := by
  split_ifs with e; /-> e : p  ⊢ Good fun i j => 0 -/ exacts [.zero, h e]

theorem good_label (m l) : Good (lfLabel m l) := by
  refine .ite fun _ => .add ⟨by grind, fun k f => sum_nonneg fun i _ => sum_nonneg fun j _ => ?_⟩ <| .ite fun _ =>
    .sum fun r _ => .ite fun h => .mul ⟨fun _ _ => mul_comm .., fun k f => ?_⟩ (le_of_not_ge h)
  --> x✝² : ¬l = 0;  k : ℕ;  f : ℕ → ℝ;  i : ℕ;  x✝¹ : i ∈ range k;  j : ℕ;  x✝ : j ∈ range k
  --> ⊢ 0 ≤ (fun i j => if i = j then lfP i * lfW m l i else 0) i j * (f i * f j)
  · obtain rfl | e := eq_or_ne i j
    --> ⊢ 0 ≤ (fun i j => if i = j then lfP i * lfW m l i else 0) i i * (f i * f i)
    · simpa using mul_nonneg (mul_nonneg (lfP_pos i).le (lfW_nonneg m l i)) (mul_self_nonneg (f i))
    --> e : i ≠ j
    · simp [e]
  --> x✝² : ¬l = 0;  x✝¹ : ¬l < 4;  r : ℕ;  x✝ : r < lfSize 4;  h : ¬lfMass m l r ≤ 0;  k : ℕ;  f : ℕ → ℝ
  --> ⊢ 0 ≤ form k (fun i j => lfVec m r i * lfVec m r j) f f
  · simp only [form, mul_mul_mul_comm _ _ (f _), ← sum_mul_sum, mul_self_nonneg]

theorem form_succ (h : lfN ≤ n) : form (n + 1) (lfForm m k a s) f g =
    form n (lfForm m k a s) f g + |lfGain m| ^ (n - lfN) * lfForm m k a s lfN lfN * (f n * g n) := by
  have e (l j) : lfLabel m l n j = if n = j then |lfGain m| ^ (n - lfN) * lfLabel m l lfN lfN else 0 := by
    simp [lfLabel, lfVec, h.not_gt, lfP_tail, h, lfW_tail h]; /-> ⊢ (if l = 0 then 0 else if n = j then lfW m l lfN * |lfGain m| ^ (n - lfN) else 0) = if n = j then if l = 0 then 0 else |lfGain m| ^ (n - lfN) * lfW m l lfN else 0 -/ grind
  simp [form, sum_range_succ, sum_add_distrib, lfForm, e, fun l j => ((good_label m l).1 j n).trans (e l j), mul_sum, mul_left_comm,
    ite_add_ite]

def coef (x : ℕ) : ℝ × ℝ := (if x = 0 then 1 else if x = 1 then 0 else if x = 2 then -2⁻¹ else 2⁻¹, if x = 0 then 0 else 2⁻¹)

theorem band_eq : band lfP (coef x) u j = lfBand x 0 j * u j + lfBand x 1 j * u (j + 1) := by
  simp only [band, coef, lfBand, short_eq, lfSide, ↓reduceIte, one_ne_zero, one_mul, neg_mul, neg_div, one_div]; rfl

theorem sum_band (x) (f u : ℕ → ℝ) : ∑ j ∈ range lfN, f j * band lfP (coef x) u j = ∑ j ∈ range (lfN + 1),
    ((if j = lfN then 0 else lfBand x 0 j * f j) + if j = 0 then 0 else lfBand x 1 (j - 1) * f (j - 1)) * u j := by
  simp only [band_eq, add_mul, mul_add, sum_add_distrib]
  --> ⊢ ∑ x_1 ∈ range lfN, f x_1 * (lfBand x 0 x_1 * u x_1) + ∑ x_1 ∈ range lfN, f x_1 * (lfBand x 1 x_1 * u (x_1 + 1)) = ∑ x_1 ∈ range (lfN + 1), (if x_1 = lfN then 0 else lfBand x 0 x_1 * f x_1) * u x_1 + ∑ x_1 ∈ range (lfN + 1), (if x_1 = 0 then 0 else lfBand x 1 (x_1 - 1) * f (x_1 - 1)) * u x_1
  rw [sum_range_succ, sum_range_succ']
  --> ⊢ … = ∑ x_1 ∈ range lfN, … + (if lfN = lfN then 0 else lfBand x 0 lfN * f lfN) * u lfN + (∑ k ∈ range lfN, (if k + 1 = 0 then 0 else lfBand x 1 (k + 1 - 1) * f (k + 1 - 1)) * u (k + 1) + (if 0 = 0 then 0 else lfBand x 1 (0 - 1) * f (0 - 1)) * u 0)
  simp [mul_assoc, mul_left_comm, sum_ite_of_false fun _ h => (mem_range.1 h).ne]

theorem form_both : form (lfN + 1) (lfBoth m k a s x y) u u = sqr lfP lfN (lfForm m k a s) (coef x) (coef y) u := by
  simp only [sqr, form, ← mul_assoc]
  --> ⊢ ∑ x_1 ∈ range (lfN + 1), ∑ x_2 ∈ range (lfN + 1), lfBoth m k a s x y x_1 x_2 * u x_1 * u x_2 = ∑ x_1 ∈ range lfN, ∑ x_2 ∈ range lfN, lfForm m k a s x_1 x_2 * band lfP (coef x) u x_1 * band lfP (coef y) u x_2
  rw [sum_comm]
  --> ⊢ ∑ y_1 ∈ range (lfN + 1), ∑ x_1 ∈ range (lfN + 1), lfBoth m k a s x y x_1 y_1 * u x_1 * u y_1 = …
  simp only [← sum_mul, mul_right_comm _ (band _ (coef x) _ _), lfBoth, ← sum_band x (lfRow m k a s y · _), sum_band y]
  --> ⊢ ∑ y_1 ∈ range (lfN + 1), (∑ j ∈ range lfN, lfRow m k a s y j y_1 * band lfP (coef x) u j) * u y_1 = ∑ x_1 ∈ range lfN, (∑ j ∈ range (lfN + 1), ((if j = lfN then 0 else lfBand y 0 j * lfForm m k a s x_1 j) + if j = 0 then 0 else lfBand y 1 (j - 1) * lfForm m k a s x_1 (j - 1)) * u j) * band lfP (coef x) u x_1
  simp only [sum_mul]
  --> ⊢ ∑ x_1 ∈ range (lfN + 1), ∑ i ∈ range lfN, lfRow m k a s y i x_1 * band lfP (coef x) u i * u x_1 = ∑ x_1 ∈ range lfN, ∑ i ∈ range (lfN + 1), ((if i = lfN then 0 else lfBand y 0 i * lfForm m k a s x_1 i) + if i = 0 then 0 else lfBand y 1 (i - 1) * lfForm m k a s x_1 (i - 1)) * u i * band lfP (coef x) u x_1
  exact sum_comm.trans (sum_congr rfl fun _ _ => sum_congr rfl fun _ _ => mul_right_comm ..)

variable (h : Lg.Num.Facts) (hm : m < 2) (hk : k < 4) (ha : a < lfItems m k)
include h hm hk ha

theorem item (hn : lfN ≤ n) : Item n fun u => lfJoin m k a (u 0 * u 0)
    (sqr lfP n (lfForm m k a 0) (coef (lfUse k 0)) (coef (lfUse k 1)) u)
    (sqr lfP n (lfForm m k a 1) (coef (lfUse k 2)) (coef (lfUse k 2)) u) := fun u hu => by
  --> ⊢ 0 ≤ (fun u => lfJoin m k a (u 0 * u 0) (sqr lfP n (lfForm m k a 0) (coef (lfUse k 0)) (coef (lfUse k 1)) u) (sqr lfP n (lfForm m k a 1) (coef (lfUse k 2)) (coef (lfUse k 2)) u)) u
  obtain ⟨e, z⟩ | ⟨T, H⟩ := h.2.2.2.1 k (by omega) m hm a (by rwa [if_pos hk])
  --> e : lfScalar m k a 0 = 0
  --> z : (∑ s ∈ range 2, ∑ l ∈ range lfLabels, if l = 0 ∨ lfItem m k a s l = 0 then 0 else 1) = 0
  · have (s) (hs : s < 2) (i j) : lfForm m k a s i j = 0 := (if_pos ha).trans <| sum_eq_zero fun l hl => by
      --> s : ℕ;  hs : s < 2;  i j l : ℕ;  hl : l ∈ range lfLabels  ⊢ lfItem m k a s l * lfLabel m l i j = 0
      have := sum_eq_zero_iff.1 (sum_eq_zero_iff.1 z s (mem_range.2 hs)) l hl
      --> this : (if l = 0 ∨ lfItem m k a s l = 0 then 0 else 1) = 0
      obtain e | e := not_not.1 (mt (if_neg · ▸ this) one_ne_zero) <;> simp [e, lfLabel]
    simp [sqr, form, this, lfJoin, e]
  --> T : psd 2 fun i j => lfTail m k a i j;  H : psd (lfN + 1) fun i j => lfHead m k a i j
  obtain ⟨κ, α, β, e⟩ : ∃ κ α β, ∀ u b c, lfJoin m k a u b c = κ * u + α * b + β * c :=
    ⟨lfJoin m k a 1 0 0, lfJoin m k a 0 1 0, lfJoin m k a 0 0 1, by intros; unfold lfJoin; /-> u✝ b✝ c✝ : ℝ  ⊢ (long) -/ split_ifs <;> ring⟩
  refine le_of_le_of_eq ?_ (add_eq_left.2 (show lfScalar m k a 1 * |lfGain m| ^ (n - lfN) * (u n * u n) = 0 by simp [hu]))
  --> ⊢ 0 ≤ … + lfScalar m k a 1 * |lfGain m| ^ (n - lfN) * (u n * u n)
  have p {n L} (h : psd n L) (u) : 0 ≤ form n L u u := by simpa only [form, mul_assoc, mul_left_comm] using h u
  clear hu
  induction n, hn using Nat.le_induction with
  | base =>
    --> ⊢ 0 ≤ (fun u => lfJoin m k a (u 0 * u 0) (sqr lfP lfN (lfForm m k a 0) (coef (lfUse k 0)) (coef (lfUse k 1)) u) (sqr lfP lfN (lfForm m k a 1) (coef (lfUse k 2)) (coef (lfUse k 2)) u)) u + lfScalar m k a 1 * |lfGain m| ^ (lfN - lfN) * (u lfN * u lfN)
    have := p H u
    --> this : 0 ≤ form (lfN + 1) (fun i j => lfHead m k a i j) u u
    unfold lfHead at this
    --> this : 0 ≤ form (lfN + 1) (fun i j => lfJoin m k a (if i = 0 ∧ j = 0 then 1 else 0) (lfBoth m k a 0 (lfUse k 0) (lfUse k 1) i j) (lfBoth m k a 1 (lfUse k 2) (lfUse k 2) i j) + if i = lfN ∧ j = lfN then lfScalar m k a 1 else 0) u u
    simp only [e, form_lin 0, form_lin _ _ 0, form_both] at this
    --> this : 0 ≤ κ * form (lfN + 1) (fun i j => if i = 0 ∧ j = 0 then 1 else 0) u u + α * sqr lfP lfN (lfForm m k a 0) (coef (lfUse k 0)) (coef (lfUse k 1)) u + β * sqr lfP lfN (lfForm m k a 1) (coef (lfUse k 2)) (coef (lfUse k 2)) u + form (lfN + 1) (fun i j => …) u u
    simpa [form, ite_and, e] using this
  | succ n hn ih =>
    --> ih : 0 ≤ (fun u => lfJoin m k a (u 0 * u 0) (sqr lfP n (lfForm m k a 0) (coef (lfUse k 0)) (coef (lfUse k 1)) u) (sqr lfP n (lfForm m k a 1) (coef (lfUse k 2)) (coef (lfUse k 2)) u)) u + lfScalar m k a 1 * |lfGain m| ^ (n - lfN) * (u n * u n)
    --> ⊢ 0 ≤ (fun u => lfJoin m k a (u 0 * u 0) (sqr lfP (n + 1) (lfForm m k a 0) (coef (lfUse k 0)) (coef (lfUse k 1)) u) (sqr lfP (n + 1) (lfForm m k a 1) (coef (lfUse k 2)) (coef (lfUse k 2)) u)) u + lfScalar m k a 1 * |lfGain m| ^ (n + 1 - lfN) * (u (n + 1) * u (n + 1))
    have := p T (u <| n + ·)
    --> this : 0 ≤ form 2 (fun i j => lfTail m k a i j) (fun x => u (n + x)) fun x => u (n + x)
    simp only [sqr, form_succ hn, e, Nat.succ_sub hn, pow_succ, band_eq, lfBand, short_eq, lfP_tail hn] at ih ⊢
    --> ih : 0 ≤ κ * (u 0 * u 0) + α * form n (lfForm m k a 0) (band lfP (coef (lfUse k 0)) u) (band lfP (coef (lfUse k 1)) u) + β * form n (lfForm m k a 1) (band lfP (coef (lfUse k 2)) u) (band lfP (coef (lfUse k 2)) u) + …
    --> ⊢ (long)
    simp [form, sum_range_succ, lfTail, lfLast, e] at this
    linear_combination ih + |lfGain m| ^ (n - lfN) * this

theorem good_form : Good (lfForm m k a 0) ∧ (k ≠ 3 → Good (lfForm m k a 1)) := by
  unfold lfForm
  --> ⊢ (Good fun i j => if a < lfItems m k then ∑ l ∈ range lfLabels, lfItem m k a 0 l * lfLabel m l i j else 0) ∧ (k ≠ 3 → Good fun i j => if a < lfItems m k then ∑ l ∈ range lfLabels, lfItem m k a 1 l * lfLabel m l i j else 0)
  simp only [if_pos ha]
  --> ⊢ (Good fun i j => …) ∧ (k ≠ 3 → Good fun i j => …)
  have := (h.2.2.1 m hm k hk a ha).1
  --> this : ∀ l < lfLabels, 0 ≤ lfItem m k a 0 l ∧ (k = 3 ∨ 0 ≤ lfItem m k a 1 l)
  exact ⟨.sum fun l hl => (good_label ..).mul (this l hl).1, fun e => .sum fun l hl => (good_label ..).mul ((this l hl).2.resolve_left e)⟩

end

end SB.Lg

end

section -- Lg.Box



/-! The diagonal forms, and their bounds by the verifier's weights. -/

namespace SB.Lg
open Matrix Kronecker Finset Numerics Gen St
open Ci (bit)

noncomputable section
variable {a b e j k l m n t : ℕ} {x y : ℕ → ℝ}

/-- `x T` is the coefficient of the sum over the ways to place the set `T` of marks. -/
def next (l j t : ℕ) (x : ℕ → ℝ) : ℕ → ℝ
  | 0 => x 0 + t * lfW 0 l j * x 1 + t * lfW 1 l j * (x 2 + (t - 1 : ℕ) * lfW 0 l j * x 3)
  | 1 => x 1 + t * lfW 1 l j * x 3
  | 2 => x 2 + t * lfW 0 l j * x 3
  | _ => x 3

def diag (l j : ℕ) (x : ℕ → ℝ) : ∀ {n}, Fk n → Fk n → ℝ
  | 0, _, _ => x 0
  | _ + 1, p, q => lfP j ^ (bit p + bit q) * diag l (j + 1) (next l j (bit p + bit q) x) p.tail q.tail

theorem diag_zero : diag l j x (0 : Fk n) 0 = x 0 := by
  induction n generalizing j x <;> simp [diag, Fk.zero_succ, next, *]

theorem pop_eq (p : Fk (n + 1)) : p.pop = p.tail.pop + bit p := by cases p <;> rfl

theorem pops_eq (p q : Fk (n + 1)) : p.pop + q.pop = p.tail.pop + q.tail.pop + (bit p + bit q) := by
  rw [pop_eq p, pop_eq q, add_add_add_comm]

theorem le_diag {w} (h0 : 0 ≤ w) (h : ∀ m < 2, ∀ j, w ≤ lfW m l j) (p q : Fk n) (h1 : 0 ≤ x 1) (h2 : 0 ≤ x 2) (h3 : 0 ≤ x 3) :
    ∃ c > 0, c * (x 0 + if p.pop + q.pop = 0 then 0 else w * (x 1 + x 2)) ≤ diag l j x p q := by
  induction n generalizing j x with
  --> p q : Fk 0
  | zero => cases p; cases q; /-> ⊢ ∃ c > 0, c * (x 0 + if Fk.nil.pop + Fk.nil.pop = 0 then 0 else w * (x 1 + x 2)) ≤ diag l j x Fk.nil Fk.nil -/ exact ⟨1, by simp [diag]⟩
  | succ n ih =>
    --> ih : ∀ {j : ℕ} {x : ℕ → ℝ} (p q : Fk n), 0 ≤ x 1 → 0 ≤ x 2 → 0 ≤ x 3 → ∃ c > 0, c * (x 0 + if p.pop + q.pop = 0 then 0 else w * (x 1 + x 2)) ≤ diag l j x p q
    --> p q : Fk (n + 1)
    rw [diag, pops_eq]
    --> ⊢ ∃ c > 0, c * (x 0 + if p.tail.pop + q.tail.pop + (bit p + bit q) = 0 then 0 else w * (x 1 + x 2)) ≤ lfP j ^ (bit p + bit q) * diag l (j + 1) (next l j (bit p + bit q) x) p.tail q.tail
    generalize bit p + bit q = t
    --> t : ℕ
    --> ⊢ ∃ c > 0, c * (x 0 + if p.tail.pop + q.tail.pop + t = 0 then 0 else w * (x 1 + x 2)) ≤ lfP j ^ t * diag l (j + 1) (next l j t x) p.tail q.tail
    obtain ⟨_, _, _⟩ := (⟨lfP_pos j, lfW_nonneg 0 l j, lfW_nonneg 1 l j⟩ : _ ∧ _ ∧ _)
    --> left✝¹ : 0 < lfP j;  left✝ : 0 ≤ lfW 0 l j;  right✝ : 0 ≤ lfW 1 l j
    obtain ⟨c, _, ih⟩ := @ih (j + 1) (next l j t x) p.tail q.tail (by rw [next]; positivity) (by rw [next]; positivity) h3
    --> c : ℝ;  left✝ : c > 0
    --> ih : c * (next l j t x 0 + if p.tail.pop + q.tail.pop = 0 then 0 else w * (next l j t x 1 + next l j t x 2)) ≤ diag l (j + 1) (next l j t x) p.tail q.tail
    refine ⟨lfP j ^ t * c, by positivity, ?_⟩
    --> ⊢ lfP j ^ t * c * … ≤ …
    grw [← ih, mul_assoc]
    --> ⊢ lfP j ^ t * (c * …) ≤ lfP j ^ t * (c * (next l j t x 0 + if p.tail.pop + q.tail.pop = 0 then 0 else w * (next l j t x 1 + next l j t x 2)))
    gcongr _ * (_ * ?_)
    --> ⊢ … ≤ next l j t x 0 + …
    obtain _ | t := t; /-> ih : c * (next l j 0 x 0 + if p.tail.pop + q.tail.pop = 0 then 0 else w * (next l j 0 x 1 + next l j 0 x 2)) ≤ diag l (j + 1) (next l j 0 x) p.tail q.tail  ⊢ (x 0 + if p.tail.pop + q.tail.pop + 0 = 0 then 0 else w * (x 1 + x 2)) ≤ next l j 0 x 0 + if p.tail.pop + q.tail.pop = 0 then 0 else w * (next l j 0 x 1 + next l j 0 x 2) -/ simp [next]
    --> ih : c * (next l j (t + 1) x 0 + if p.tail.pop + q.tail.pop = 0 then 0 else w * (next l j (t + 1) x 1 + next l j (t + 1) x 2)) ≤ diag l (j + 1) (next l j (t + 1) x) p.tail q.tail
    --> ⊢ (x 0 + if p.tail.pop + q.tail.pop + (t + 1) = 0 then 0 else w * (x 1 + x 2)) ≤ next l j (t + 1) x 0 + if p.tail.pop + q.tail.pop = 0 then 0 else w * (next l j (t + 1) x 1 + next l j (t + 1) x 2)
    rw [if_neg (by omega)]
    --> ⊢ x 0 + w * (x 1 + x 2) ≤ …
    refine le_add_of_le_of_nonneg ?_ (by simp only [next]; /-> ⊢ 0 ≤ if p.tail.pop + q.tail.pop = 0 then 0 else w * (x 1 + ↑(t + 1) * lfW 1 l j * x 3 + (x 2 + ↑(t + 1) * lfW 0 l j * x 3)) -/ positivity)
    --> ⊢ x 0 + w * (x 1 + x 2) ≤ next l j (t + 1) x 0
    grw [next, ← (t + 1 - 1).cast_nonneg, ← Nat.one_le_cast.2 t.succ_pos]
    --> ⊢ x 0 + w * (x 1 + x 2) ≤ x 0 + 1 * lfW 0 l j * x 1 + 1 * lfW 1 l j * (x 2 + 0 * lfW 0 l j * x 3)
    linear_combination h 0 two_pos j * x 1 + h 1 one_lt_two j * x 2

theorem lift_diag {L : Body} (h : ∀ i, L (i + 1) 0 = 0 ∧ L 0 (i + 1) = 0) (W : ℕ → Two n n) :
    lift L (stack W) = stack fun t => lift (fun i j => L (i + 1) (j + 1)) (W t) + L 0 0 • (t : ℝ) • W (t - 1) := by
  simp only [lift, pairs_apply (k := n + 1), sum_range_succ', h, zero_smul, add_zero, sum_const_zero]
  --> ⊢ ∑ x ∈ range n, ∑ k ∈ range n, L (x + 1) (k + 1) • (pair 1 (cre (n + 1) (x + 1)) (cre (n + 1) (k + 1))) (stack W) + (0 + L 0 0 • (pair 1 (cre (n + 1) 0) (cre (n + 1) 0)) (stack W)) = stack fun t => (pairs n (fun i j => L (i + 1) (j + 1)) 1 (cre n) (cre n)) (W t) + L 0 0 • ↑t • W (t - 1)
  rw [← pairs_apply (L := fun i j => L (i + 1) (j + 1)), lift_stack, pair_stack]
  --> ⊢ (stack fun x => (lift fun i j => L (i + 1) (j + 1)) (W x)) + (0 + L 0 0 • stack fun t => ↑t • W (t - 1)) = …
  simp only [stack_eq, map_add, map_smul, lift]
  module

theorem diag_stack (d : ℕ → Pat n → ℝ) :
    (diagonal fun p => d (bit p.1 + bit p.2) (p.1.tail, p.2.tail)) = stack fun t => diagonal (d t) := by
  ext ⟨p, q⟩ ⟨p', q'⟩
  --> p q p' q' : Fk (n + 1)
  --> ⊢ diagonal (fun p => …) (p, q) (p', q') = stack (fun t => diagonal (d t)) (p, q) (p', q')
  simp only [stack_eq, Matrix.add_apply, both_def, mul_apply (N := _ᵀ), mul_diagonal, Fintype.sum_prod_type, transpose_apply, kronecker_apply]
  --> ⊢ … = ∑ x, ∑ y, rows 1 0 p x * rows 1 0 q y * d 0 (x, y) * (rows 1 0 p' x * rows 1 0 q' y) + ∑ x, ∑ y, rows 1 0 p x * rows 0 1 q y * d 1 (x, y) * (rows 1 0 p' x * rows 0 1 q' y) + ∑ x, ∑ y, rows 0 1 p x * rows 1 0 q y * d 1 (x, y) * (rows 0 1 p' x * rows 1 0 q' y) + ∑ x, ∑ y, rows 0 1 p x * rows 0 1 q y * d 2 (x, y) * (rows 0 1 p' x * rows 0 1 q' y)
  cases p <;> cases q <;> simp [one_apply] <;> cases p' <;> cases q' <;> simp [one_apply, diagonal_apply] <;> grind

abbrev plain (j n : ℕ) := rho sites (j + 3) n ⊗ₖ rho sites (j + 3) n

theorem diag_eq (L : ℕ → Body) (h : ∀ m a b, L m a b = if a = b then lfP (j + a) * lfW m l (j + a) else 0) :
    (diagonal fun p => diag l j x p.1 p.2) = x 0 • plain j n + x 1 • lift (L 0) (plain j n) + x 2 • lift (L 1) (plain j n) +
      x 3 • lift (L 0) (lift (L 1) (plain j n)) := by
  induction n generalizing j x L with
  --> ⊢ … = x 0 • plain j 0 + x 1 • (lift (L 0)) (plain j 0) + x 2 • (lift (L 1)) (plain j 0) + x 3 • (lift (L 0)) ((lift (L 1)) (plain j 0))
  | zero => simp [diag, pairs, plain, rho, smul_one_eq_diagonal]
  | succ n ih =>
    --> ih : ∀ {j : ℕ} {x : ℕ → ℝ} (L : ℕ → Body), (∀ (m a b : ℕ), L m a b = if a = b then lfP (j + a) * lfW m l (j + a) else 0) → (diagonal fun p => diag l j x p.1 p.2) = x 0 • plain j n + x 1 • (lift (L 0)) (plain j n) + x 2 • (lift (L 1)) (plain j n) + x 3 • (lift (L 0)) ((lift (L 1)) (plain j n))
    --> ⊢ … = x 0 • plain j (n + 1) + x 1 • (lift (L 0)) (plain j (n + 1)) + x 2 • (lift (L 1)) (plain j (n + 1)) + x 3 • (lift (L 0)) ((lift (L 1)) (plain j (n + 1)))
    have e : stack (fun t => lfP j ^ t • plain (j + 1) n) = plain j (n + 1) := stack_kron _ _ _ _ <| by
      simp [← width_eq, width, smul_kronecker, kronecker_smul, smul_smul, pow_two]
    refine (diag_stack fun t p => lfP j ^ t * diag l (j + 1) (next l j t x) p.1 p.2).trans ?_
    --> ⊢ (stack fun t => diagonal fun p => lfP j ^ t * diag l (j + 1) (next l j t x) p.1 p.2) = …
    have d (t) := (diagonal_smul (lfP j ^ t) _).trans <| congrArg _ <|
      @ih (j + 1) (next l j t x) (fun m a b => L m (a + 1) (b + 1)) (by simp [h, add_assoc, add_comm 1])
    --> d : ∀ (t : ℕ), diagonal (lfP j ^ t • fun p => diag l (j + 1) (next l j t x) p.1 p.2) = lfP j ^ t • (next l j t x 0 • plain (j + 1) n + next l j t x 1 • (lift fun a b => L 0 (a + 1) (b + 1)) (plain (j + 1) n) + next l j t x 2 • (lift fun a b => L 1 (a + 1) (b + 1)) (plain (j + 1) n) + next l j t x 3 • (lift fun a b => L 0 (a + 1) (b + 1)) ((lift fun a b => L 1 (a + 1) (b + 1)) (plain (j + 1) n)))
    refine (congrArg stack (funext d)).trans ?_
    --> ⊢ (stack fun x_1 => lfP j ^ x_1 • (next l j x_1 x 0 • plain (j + 1) n + next l j x_1 x 1 • (lift fun a b => L 0 (a + 1) (b + 1)) (plain (j + 1) n) + next l j x_1 x 2 • (lift fun a b => L 1 (a + 1) (b + 1)) (plain (j + 1) n) + next l j x_1 x 3 • (lift fun a b => L 0 (a + 1) (b + 1)) ((lift fun a b => L 1 (a + 1) (b + 1)) (plain (j + 1) n)))) = …
    simp only [← e, fun m => @lift_diag n (L m) (by simp [h]), h _ 0 0, if_true, add_zero]
    have s (z : ℝ) (V W : ℕ → Two n n) : z • stack V = stack (z • V ·) ∧ stack V + stack W = stack fun t => V t + W t := by
      mat_simp [stack, smul_sum, sum_add_distrib]
    simp only [s _ _ 0, s 0, map_add, map_smul, next]
    congr! 2 with t
    --> t : ℕ  ⊢ (long)
    obtain _ | _ | t := t <;> simp -failIfUnchanged only [Nat.add_sub_cancel] <;> module

/-! ### The search -/

def dot (x y : ℕ → ℝ) : ℝ := x 0 * y 0 + x 1 * y 1 + x 2 * y 2 + x 3 * y 3

def Ok (e j l : ℕ) (y : ℕ → ℝ) : Prop := (∀ T, 0 ≤ y T) ∧ lfSearch j e l (y 0) (y 1) (y 2) (y 3) = 0

def onto (e j l t : ℕ) (y : ℕ → ℝ) (T : ℕ) : ℝ := lfOn e j l t T (y 0) (y 1) (y 2) (y 3)

theorem Ok.step (h : Ok e (j + 1) l y) (live : lfDead e (j + 1) l = 0) (ht : t < 3) : Ok e j (lfMore e j l t) (onto e j l t y) := by
  obtain ⟨p, h⟩ := h
  --> p : ∀ (T : ℕ), 0 ≤ y T;  h : lfSearch (j + 1) e l (y 0) (y 1) (y 2) (y 3) = 0
  obtain ⟨_, _, _, _, _⟩ := (⟨lfP_pos j, p 0, p 1, p 2, p 3⟩ : _ ∧ _ ∧ _ ∧ _ ∧ _)
  --> left✝³ : 0 < lfP j;  left✝² : 0 ≤ y 0;  left✝¹ : 0 ≤ y 1;  left✝ : 0 ≤ y 2;  right✝ : 0 ≤ y 3
  refine ⟨fun T => ?_, ?_⟩
  --> T : ℕ  ⊢ 0 ≤ onto e j l t y T
  · have (T : ℕ) : 0 ≤ lfPut e j t T := by unfold lfPut lfW; /-> ⊢ 0 ≤ if T = 0 then if e = 0 ∧ j = lfN ∧ t ≠ 0 then 0 else 1 else if T < 3 then ↑t * (|lfDiag (T - 1) (e + 1) (min j lfN)| * |lfGain (T - 1)| ^ (j - lfN)) else ↑t * ↑(t - 1) * (|lfDiag 0 (e + 1) (min j lfN)| * |lfGain 0| ^ (j - lfN)) * (|lfDiag 1 (e + 1) (min j lfN)| * |lfGain 1| ^ (j - lfN)) -/ positivity
    obtain ⟨_, _, _⟩ := (⟨this T, this 1, this 2⟩ : _ ∧ _ ∧ _)
    --> left✝¹ : 0 ≤ lfPut e j t T;  left✝ : 0 ≤ lfPut e j t 1;  right✝ : 0 ≤ lfPut e j t 2
    rw [onto, lfOn, lfRate, short_eq, lfEdge, lfSum]
    --> ⊢ 0 ≤ (lfP j ^ t * if e ≠ 0 then 1 / (↑(lfOnly e j l t) / ↑(nmDen e (j + 3))) else if j = lfN then ↑(lfOnly e j l t) / ↑(nmDen e (j + 3)) / (↑t * |lfGain 2|) ^ t else ↑(lfOnly e j l t) / ↑(nmDen e (j + 3))) * (lfPut e j t T * y 0 + if T = 0 then 0 else if T = 1 then y 1 else if T = 2 then y 2 else y 3 + lfPut e j t 2 * y 1 + lfPut e j t 1 * y 2)
    positivity
  --> ⊢ lfSearch j e (lfMore e j l t) (onto e j l t y 0) (onto e j l t y 1) (onto e j l t y 2) (onto e j l t y 3) = 0
  rw [lfSearch, if_neg j.succ_ne_zero] at h
  --> h : (if lfRest (j + 1) e l 0 * y 0 + lfRest (j + 1) e l 1 * y 1 + lfRest (j + 1) e l 2 * y 2 + lfRest (j + 1) e l 3 * y 3 ≤ lfSign (e + 1) then 0 else ∑ t ∈ range 3, lfSearch (j + 1 - 1) e (lfMore e (j + 1 - 1) l t) (lfOn e (j + 1 - 1) l t 0 (y 0) (y 1) (y 2) (y 3)) (lfOn e (j + 1 - 1) l t 1 (y 0) (y 1) (y 2) (y 3)) (lfOn e (j + 1 - 1) l t 2 (y 0) (y 1) (y 2) (y 3)) (lfOn e (j + 1 - 1) l t 3 (y 0) (y 1) (y 2) (y 3))) = 0
  split_ifs at h with le
  --> le : lfRest (j + 1) e l 0 * y 0 + lfRest (j + 1) e l 1 * y 1 + lfRest (j + 1) e l 2 * y 2 + lfRest (j + 1) e l 3 * y 3 ≤ lfSign (e + 1)
  --> h : 0 = 0
  · have (T : ℕ) : (let r := lfRest j e (lfMore e j l t); lfBack e j l t T (r 0) (r 1) (r 2) (r 3)) ≤
        lfRest (j + 1) e l T := by
      rw [lfRest, if_neg (not_not.2 live), if_neg j.succ_ne_zero]
      interval_cases t <;> simp only [j.add_one_ne_zero, if_false, Nat.add_sub_cancel, le_max_iff, le_rfl, true_or, or_true]
    grw [← this, ← this, ← this, ← this] at le
    --> le : (let r := lfRest j e (lfMore e j l t); lfBack e j l t 0 (r 0) (r 1) (r 2) (r 3)) * y 0 + (let r := lfRest j e (lfMore e j l t); lfBack e j l t 1 (r 0) (r 1) (r 2) (r 3)) * y 1 + (let r := lfRest j e (lfMore e j l t); lfBack e j l t 2 (r 0) (r 1) (r 2) (r 3)) * y 2 + (let r := lfRest j e (lfMore e j l t); lfBack e j l t 3 (r 0) (r 1) (r 2) (r 3)) * y 3 ≤ lfSign (e + 1)
    rw [lfSearch, if_pos (le_of_eq_of_le _ le)]
    simp [onto, lfOn, lfBack]; ring
  --> le : ¬lfRest (j + 1) e l 0 * y 0 + lfRest (j + 1) e l 1 * y 1 + lfRest (j + 1) e l 2 * y 2 + lfRest (j + 1) e l 3 * y 3 ≤ lfSign (e + 1)
  --> h : ∑ t ∈ range 3, lfSearch (j + 1 - 1) e (lfMore e (j + 1 - 1) l t) (lfOn e (j + 1 - 1) l t 0 (y 0) (y 1) (y 2) (y 3)) (lfOn e (j + 1 - 1) l t 1 (y 0) (y 1) (y 2) (y 3)) (lfOn e (j + 1 - 1) l t 2 (y 0) (y 1) (y 2) (y 3)) (lfOn e (j + 1 - 1) l t 3 (y 0) (y 1) (y 2) (y 3)) = 0
  · exact sum_eq_zero_iff.1 h t (mem_range.2 ht)

def park (e k T : ℕ) : ℝ := lfPark e (if k + T = 0 then 4 else min T 3)

theorem Ok.le (h : Ok e 0 l y) (live : lfDead e 0 l = 0) (d : l / 4 = min k lfCap) : lfSign (e + 1) * dot (park e k) y ≤ lfSign (e + 1) := by
  have := h.2
  --> this : lfSearch 0 e l (y 0) (y 1) (y 2) (y 3) = 0
  rw [lfSearch, if_pos rfl] at this
  --> this : (if lfRest 0 e l 0 * y 0 + lfRest 0 e l 1 * y 1 + lfRest 0 e l 2 * y 2 + lfRest 0 e l 3 * y 3 ≤ lfSign (e + 1) then 0 else lfSize 99 + 1) = 0
  split_ifs at this with le
  --> le : lfRest 0 e l 0 * y 0 + lfRest 0 e l 1 * y 1 + lfRest 0 e l 2 * y 2 + lfRest 0 e l 3 * y 3 ≤ lfSign (e + 1)
  --> this : 0 = 0
  simpa [lfRest.eq_def 0, dot, park, live, d, lfCap, mul_add, mul_assoc] using le

theorem dot_onto (h : ¬(e = 0 ∧ j = lfN)) : dot x (onto e j l t y) = lfRate e j l t * dot (next (e + 1) j t x) y := by
  cases t <;> simp [dot, onto, lfOn, lfPut, next, h] <;> ring

def state (e j : ℕ) : ∀ {n}, Fk n → Fk n → ℕ
  | 0, _, _ => 0
  | _ + 1, p, q => lfMore e j (state e (j + 1) p.tail q.tail) (bit p + bit q)

def wt (e j : ℕ) : ∀ {n}, Fk n → Fk n → ℝ
  | 0, _, _ => 1
  | _ + 1, p, q => lfEdge e j (state e (j + 1) p.tail q.tail) (bit p + bit q) * wt e (j + 1) p.tail q.tail

theorem more_eq : lfMore e j l t / 4 = min (l / 4 + t) lfCap ∧ lfMore e j l t % 4 = lfFlag e j l t := by
  unfold lfMore lfFlag; /-> ⊢ (min (l / 4 + t) lfCap * 4 + (∑ z ∈ range 4, z * min (lfNum e j l t z) 1) % 4) / 4 = min (l / 4 + t) lfCap ∧ (min (l / 4 + t) lfCap * 4 + (∑ z ∈ range 4, z * min (lfNum e j l t z) 1) % 4) % 4 = (∑ z ∈ range 4, z * min (lfNum e j l t z) 1) % 4 -/ omega

theorem state_div (p q : Fk n) : state e j p q / 4 = min (p.pop + q.pop) lfCap := by
  induction n generalizing j with rw [state]
  --> p q : Fk 0  ⊢ 0 / 4 = min (p.pop + q.pop) lfCap
  | zero => cases p; cases q; /-> ⊢ 0 / 4 = min (Fk.nil.pop + Fk.nil.pop) lfCap -/ simp
  --> ih : ∀ {j : ℕ} (p q : Fk n), state e j p q / 4 = min (p.pop + q.pop) lfCap;  p q : Fk (n + 1)
  --> ⊢ lfMore e j (state e (j + 1) p.tail q.tail) (bit p + bit q) / 4 = min (p.pop + q.pop) lfCap
  | succ n ih => rw [more_eq.1, ih, pops_eq p]; /-> ⊢ min (min (p.tail.pop + q.tail.pop) lfCap + (bit p + bit q)) lfCap = min (p.tail.pop + q.tail.pop + (bit p + bit q)) lfCap -/ omega

theorem nmW_eq {z y} (h : t < 3) : nmW e j (l + t) l z y = nmEdge e j (min l nmCap) t z y / nmDen e j := by simp [nmW, nmNum, h]

theorem bits_lt (p q : Fk (n + 1)) : bit p + bit q < 3 := by cases p <;> cases q <;> simp

theorem edge_pos (e j l t) : 0 < lfEdge e j l t := div_pos (Nat.cast_pos.2 (Nat.succ_pos _)) (Nat.cast_pos.2 (Nat.succ_pos _))

theorem wt_nonneg (p q : Fk n) : 0 ≤ wt e j p q := by
  induction n generalizing j with rw [wt]
  --> p q : Fk 0  ⊢ 0 ≤ 1
  | zero => positivity
  --> ih : ∀ {j : ℕ} (p q : Fk n), 0 ≤ wt e j p q;  p q : Fk (n + 1)
  --> ⊢ 0 ≤ lfEdge e j (state e (j + 1) p.tail q.tail) (bit p + bit q) * wt e (j + 1) p.tail q.tail
  | succ n ih => exact mul_nonneg (edge_pos ..).le (ih ..)

def pull (A : Mat a n) (F : Fk a → Fk a → ℝ) (p q : Fk n) : ℝ := ∑ u, A u p ^ 2 * ∑ v, A v q ^ 2 * F u v

theorem pull_blk (A : Mat a n) (c : ℕ → ℝ) (F : ℕ → Fk a → Fk a → ℝ) (p q) :
    pull (blk A 0 0 A) (fun u v => c (bit u + bit v) * F (bit u + bit v) u.tail v.tail) p q =
      c (bit p + bit q) * pull A (F (bit p + bit q)) p.tail q.tail := by
  cases p <;> cases q <;> simp [pull, Fk.sum_succ, mul_left_comm _ (c _), ← mul_sum]

theorem next_pos (h : ∀ T, 0 < x T) (l j t T) : 0 < next l j t x T := by
  obtain ⟨_, _, _, _⟩ := (⟨h 0, h 1, h 2, h 3⟩ : _ ∧ _ ∧ _ ∧ _)
  --> left✝² : 0 < x 0;  left✝¹ : 0 < x 1;  left✝ : 0 < x 2;  right✝ : 0 < x 3
  unfold next lfW; /-> ⊢ 0 < match T with | 0 => x 0 + ↑t * (|lfDiag 0 l (min j lfN)| * |lfGain 0| ^ (j - lfN)) * x 1 + ↑t * (|lfDiag 1 l (min j lfN)| * |lfGain 1| ^ (j - lfN)) * (x 2 + ↑(t - 1) * (|lfDiag 0 l (min j lfN)| * |lfGain 0| ^ (j - lfN)) * x 3) | 1 => x 1 + ↑t * (|lfDiag 1 l (min j lfN)| * |lfGain 1| ^ (j - lfN)) * x 3 | 2 => x 2 + ↑t * (|lfDiag 0 l (min j lfN)| * |lfGain 0| ^ (j - lfN)) * x 3 | x_1 => x 3 -/ split <;> positivity

def zed (e : ℕ) (p : Pat n) : ℝ := diag (e + 1) 0 (park e (p.1.pop + p.2.pop)) p.1 p.2

theorem spread_ne (u p) : spread a n u p ≠ 0 → u.pop = p.pop := by
  fun_induction spread a n with
  | case1 a =>
    --> p : Fk (0 + 1)  ⊢ cols (vacOp a 0) (psi a * vacOp a 0) u p ≠ 0 → u.pop = p.pop
    have {a} (u : Fk a) : psi a u 0 ≠ 0 → u.pop = 1 := by induction u <;> simp +contextual [psi, one_apply, *]
    obtain _ | ⟨⟨⟩⟩ | ⟨⟨⟩⟩ := p <;> simp +contextual [vacOp, single_apply, eq_comm (b := u), this]
  --> ih : ∀ (u : Fk a✝) (p : Fk (m✝ + 1)), spread a✝ m✝ u p ≠ 0 → u.pop = p.pop;  u : Fk a✝.succ
  --> p : Fk (m✝.succ + 1)  ⊢ blk (spread a✝ m✝) 0 0 (spread a✝ m✝) u p ≠ 0 → u.pop = p.pop
  | case2 _ _ ih => cases u <;> cases p <;> simp <;> apply ih
  --> u : Fk 0;  p : Fk (n.succ + 1)  ⊢ vacOp 0 (n + 1 + 1) u p ≠ 0 → u.pop = p.pop
  | case3 n => exact @cut_ne 0 (n + 2) u p

theorem pull_zed {A : Mat a n} (h : ∀ u p, A u p ≠ 0 → u.pop = p.pop) (f : ℝ → ℝ) (p : Pat n) :
    ∑ u, (A ⊗ₖ A) u p ^ 2 * f (zed e u) = pull A (fun u v => f (diag (e + 1) 0 (park e (p.1.pop + p.2.pop)) u v)) p.1 p.2 := by
  simp only [pull, Fintype.sum_prod_type, mul_sum, ← mul_assoc, ← mul_pow, zed]
  --> ⊢ ∑ x, ∑ x_1, kroneckerMap (fun x1 x2 => x1 * x2) A A (x, x_1) p ^ 2 * f (diag (e + 1) 0 (park e (x.pop + x_1.pop)) x x_1) = ∑ x, ∑ x_1, (A x p.1 * A x_1 p.2) ^ 2 * f (diag (e + 1) 0 (park e (p.1.pop + p.2.pop)) x x_1)
  refine sum_congr rfl fun u _ => sum_congr rfl fun v _ => Ci.mul_congr fun e => ?_
  --> u : Fk a;  x✝¹ : u ∈ univ;  v : Fk a;  x✝ : v ∈ univ
  --> e : kroneckerMap (fun x1 x2 => x1 * x2) A A (u, v) p ^ 2 ≠ 0
  --> ⊢ f (diag (e✝ + 1) 0 (park e✝ (u.pop + v.pop)) u v) = f (diag (e✝ + 1) 0 (park e✝ (p.1.pop + p.2.pop)) u v)
  simp at e
  --> e : ¬A u p.1 = 0 ∧ ¬A v p.2 = 0
  rw [h _ _ e.1, h _ _ e.2]

variable (h : Lg.Num.Facts)
include h

theorem ok_start (he : e < 2) : Ok e (lfN + 1) 0 (if · = 0 then 1 else 0) :=
  ⟨fun _ => by positivity, by simpa using (h.2.2.2.2.2.2.2.2.2.2.1 e (by omega)).resolve_left (by omega)⟩

theorem aut_eq (he : e < 2) (hj : j + n = lfN + 1) (p q : Fk n) : lfDead e j (state e j p q) = 0 ∧
    ∀ z < 4, legAut 4 (nmW e) (j + 3) p q z = if z = state e j p q % 4 then wt e j p q else 0 := by
  obtain ⟨start, step⟩ := h.2.2.2.2.2.2.2.2.2.1 e he
  --> start : lfDead e (lfN + 1) 0 = 0
  --> step : ∀ j < lfN + 1, ∀ l < lfStates, ∀ t < 3, lfDead e (j + 1) l ≠ 0 ∨ lfDead e j (lfMore e j l t) = 0 ∧ ∀ z < 4, lfNum e j l t z = if z = lfFlag e j l t then lfOnly e j l t else 0
  induction n generalizing j with rw [state, wt]
  --> hj : j + 0 = lfN + 1;  p q : Fk 0
  --> ⊢ lfDead e j 0 = 0 ∧ ∀ z < 4, legAut 4 (nmW e) (j + 3) p q z = if z = 0 % 4 then 1 else 0
  | zero => obtain rfl : j = _ := hj; /-> ⊢ lfDead e (lfN + 1) 0 = 0 ∧ ∀ z < 4, legAut 4 (nmW e) (lfN + 1 + 3) p q z = if z = 0 % 4 then 1 else 0 -/ exact ⟨start, fun _ _ => rfl⟩
  | succ n ih =>
    --> ih : ∀ {j : ℕ}, j + n = lfN + 1 → ∀ (p q : Fk n), lfDead e j (state e j p q) = 0 ∧ ∀ z < 4, legAut 4 (nmW e) (j + 3) p q z = if z = state e j p q % 4 then wt e j p q else 0
    --> hj : j + (n + 1) = lfN + 1;  p q : Fk (n + 1)
    --> ⊢ lfDead e j (lfMore e j (state e (j + 1) p.tail q.tail) (bit p + bit q)) = 0 ∧ ∀ z < 4, legAut 4 (nmW e) (j + 3) p q z = if z = lfMore e j (state e (j + 1) p.tail q.tail) (bit p + bit q) % 4 then lfEdge e j (state e (j + 1) p.tail q.tail) (bit p + bit q) * wt e (j + 1) p.tail q.tail else 0
    obtain ⟨live, ih⟩ := @ih (j + 1) (by omega) p.tail q.tail
    --> live : lfDead e (j + 1) (state e (j + 1) p.tail q.tail) = 0
    --> ih : ∀ z < 4, legAut 4 (nmW e) (j + 1 + 3) p.tail q.tail z = if z = state e (j + 1) p.tail q.tail % 4 then wt e (j + 1) p.tail q.tail else 0
    have d := @state_div e (j + 1) _ p.tail q.tail
    --> d : state e (j + 1) p.tail q.tail / 4 = min (p.tail.pop + q.tail.pop) lfCap
    generalize state e _ p.tail _ = l at *
    --> l : ℕ;  live : lfDead e (j + 1) l = 0
    --> ih : ∀ z < 4, legAut 4 (nmW e) (j + 1 + 3) p.tail q.tail z = if z = l % 4 then wt e (j + 1) p.tail q.tail else 0
    --> d : l / 4 = min (p.tail.pop + q.tail.pop) lfCap
    --> ⊢ lfDead e j (lfMore e j l (bit p + bit q)) = 0 ∧ ∀ z < 4, legAut 4 (nmW e) (j + 3) p q z = if z = lfMore e j l (bit p + bit q) % 4 then lfEdge e j l (bit p + bit q) * wt e (j + 1) p.tail q.tail else 0
    obtain ⟨live, eq⟩ := (step j (by omega) l (by unfold lfStates; omega) _ (bits_lt p q)).neg_resolve_left live
    --> live : lfDead e j (lfMore e j l (bit p + bit q)) = 0
    --> eq : ∀ z < 4, lfNum e j l (bit p + bit q) z = if z = lfFlag e j l (bit p + bit q) then lfOnly e j l (bit p + bit q) else 0
    refine ⟨live, fun z hz => ?_⟩
    --> z : ℕ;  hz : z < 4
    rw [legAut, sum_eq_single_of_mem (l % 4) (mem_range.2 (by omega)) fun y hy k => by rw [ih y (mem_range.1 hy), if_neg k, mul_zero],
      ih _ (by omega), pops_eq, nmW_eq (bits_lt ..), show min (p.tail.pop + q.tail.pop) nmCap = min (l / 4) nmCap by unfold lfCap at d; /-> d : l / 4 = min (p.tail.pop + q.tail.pop) (nmCap + 1) -/ omega,
      ← lfNum, eq z hz, more_eq.2, lfEdge]
    --> ⊢ (↑(if z = lfFlag e j l (bit p + bit q) then lfOnly e j l (bit p + bit q) else 0) / ↑(nmDen e (j + 3)) * if l % 4 = l % 4 then wt e (j + 1) p.tail q.tail else 0) = if z = lfFlag e j l (bit p + bit q) then ↑(lfOnly e j l (bit p + bit q)) / ↑(nmDen e (j + 3)) * wt e (j + 1) p.tail q.tail else 0
    simp only [if_true, Nat.cast_ite, Nat.cast_zero, ite_div, zero_div, ite_zero_mul]

theorem park_pos (he : e < 2) (k T) : 0 < park e k T := (h.2.2.2.2.2.2.2.2.1.2 e he).2.2 _ (by split <;> omega)

theorem grow (hj : j + n = lfN + 1) (ha : n ≤ a) (p q : Fk n) :
    ∃ y, Ok 1 j (state 1 j p q) y ∧ ∀ x, pull (cut a n) (diag 2 j x) p q = wt 1 j p q * dot x y := by
  induction n generalizing j a with
  | zero =>
    --> hj : j + 0 = lfN + 1;  ha : 0 ≤ a;  p q : Fk 0
    --> ⊢ ∃ y, Ok 1 j (state 1 j p q) y ∧ ∀ (x : ℕ → ℝ), pull (cut a 0) (diag 2 j x) p q = wt 1 j p q * dot x y
    cases p; cases q; obtain rfl : j = _ := hj
    --> ⊢ ∃ y, Ok 1 (lfN + 1) (state 1 (lfN + 1) Fk.nil Fk.nil) y ∧ ∀ (x : ℕ → ℝ), pull (cut a 0) (diag 2 (lfN + 1) x) Fk.nil Fk.nil = wt 1 (lfN + 1) Fk.nil Fk.nil * dot x y
    exact ⟨_, ok_start h one_lt_two, by simp [pull, cut, vacOp, single_apply, diag_zero, wt, dot]⟩
  | succ n ih =>
    --> ih : ∀ {a j : ℕ}, j + n = lfN + 1 → n ≤ a → ∀ (p q : Fk n), ∃ y, Ok 1 j (state 1 j p q) y ∧ ∀ (x : ℕ → ℝ), pull (cut a n) (diag 2 j x) p q = wt 1 j p q * dot x y
    --> hj : j + (n + 1) = lfN + 1;  ha : n + 1 ≤ a;  p q : Fk (n + 1)
    --> ⊢ ∃ y, Ok 1 j (state 1 j p q) y ∧ ∀ (x : ℕ → ℝ), pull (cut a (n + 1)) (diag 2 j x) p q = wt 1 j p q * dot x y
    obtain _ | a := a; /-> ha : n + 1 ≤ 0  ⊢ ∃ y, Ok 1 j (state 1 j p q) y ∧ ∀ (x : ℕ → ℝ), pull (cut 0 (n + 1)) (diag 2 j x) p q = wt 1 j p q * dot x y -/ omega
    --> ha : n + 1 ≤ a + 1
    --> ⊢ ∃ y, Ok 1 j (state 1 j p q) y ∧ ∀ (x : ℕ → ℝ), pull (cut (a + 1) (n + 1)) (diag 2 j x) p q = wt 1 j p q * dot x y
    obtain ⟨y, ok, ih⟩ := @ih a (j + 1) (by omega) (by omega) p.tail q.tail
    --> y : ℕ → ℝ;  ok : Ok 1 (j + 1) (state 1 (j + 1) p.tail q.tail) y
    --> ih : ∀ (x : ℕ → ℝ), pull (cut a n) (diag 2 (j + 1) x) p.tail q.tail = wt 1 (j + 1) p.tail q.tail * dot x y
    refine ⟨_, ok.step (aut_eq h one_lt_two (by omega) ..).1 (bits_lt p q), fun x => (pull_blk _ (lfP j ^ ·) (diag 2 _ <| next 2 j · x) ..).trans ?_⟩
    --> x : ℕ → ℝ
    --> ⊢ lfP j ^ (bit p + bit q) * pull (cut a n) (diag 2 (j + 1) (next 2 j (bit p + bit q) x)) p.tail q.tail = wt 1 j p q * dot x (onto 1 j (state 1 (j + 1) p.tail q.tail) (bit p + bit q) y)
    have := edge_pos 1 j (state 1 (j + 1) p.tail q.tail) (bit p + bit q)
    --> this : 0 < lfEdge 1 j (state 1 (j + 1) p.tail q.tail) (bit p + bit q)
    rw [ih, dot_onto (by omega), wt, lfRate, short_eq, if_pos one_ne_zero]
    --> ⊢ lfP j ^ (bit p + bit q) * (wt 1 (j + 1) p.tail q.tail * dot (next 2 j (bit p + bit q) x) y) = lfEdge 1 j (state 1 (j + 1) p.tail q.tail) (bit p + bit q) * wt 1 (j + 1) p.tail q.tail * (lfP j ^ (bit p + bit q) * (1 / lfEdge 1 j (state 1 (j + 1) p.tail q.tail) (bit p + bit q)) * dot (next (1 + 1) j (bit p + bit q) x) y)
    field

theorem tail_le (hj : lfN ≤ j) (hx : ∀ T, 0 < x T) (p q) : pull (spread a 0) (fun u v => (diag 1 j x u v)⁻¹) p q ≤
    let t := bit p + bit q; let y := next 1 j (t - 1) x
    if t = 0 then (x 0)⁻¹ else t * lfSum ^ (t - 1) * (lfSum / (y 1 * lfW 0 1 j + y 2 * lfW 1 1 j)) := by
  obtain ⟨h1, H⟩ := h.2.2.2.2.2.2.2.2.1
  --> h1 : 1 ≤ lfSum
  --> H : ∀ m < 2, lfSum ≤ (lfSum - 1) * |lfGain m| ∧ 0 < lfW m 1 lfN ∧ ∀ T < 5, 0 < lfPark m T
  have w {j} (hj : lfN ≤ j) (m) (hm : m < 2) : 0 < lfW m 1 j ∧ lfSum * lfW m 1 j ≤ (lfSum - 1) * lfW m 1 (j + 1) := by
    obtain ⟨g, _, -⟩ := H m hm
    --> g : lfSum ≤ (lfSum - 1) * |lfGain m|;  left✝ : 0 < lfW m 1 lfN
    have : 0 < |lfGain m| := pos_of_mul_pos_right ((one_pos.trans_le h1).trans_le g) (sub_nonneg.2 h1)
    rw [lfW_tail hj, lfW_tail hj.step, Nat.succ_sub hj, pow_succ]
    --> ⊢ 0 < lfW m 1 lfN * |lfGain m| ^ (j - lfN) ∧ lfSum * (lfW m 1 lfN * |lfGain m| ^ (j - lfN)) ≤ (lfSum - 1) * (lfW m 1 lfN * (|lfGain m| ^ (j - lfN) * |lfGain m|))
    exact ⟨by positivity, by linear_combination lfW m 1 lfN * |lfGain m| ^ (j - lfN) * g⟩
  induction a generalizing j x p q with obtain ⟨⟨_, g0⟩, _, g1⟩ := And.intro (w hj 0 two_pos) (w hj 1 one_lt_two)
  | zero =>
    --> left✝¹ : 0 < lfW 0 1 j;  g0 : lfSum * lfW 0 1 j ≤ (lfSum - 1) * lfW 0 1 (j + 1)
    --> left✝ : 0 < lfW 1 1 j;  g1 : lfSum * lfW 1 1 j ≤ (lfSum - 1) * lfW 1 1 (j + 1)
    --> ⊢ pull (spread 0 0) (fun u v => (diag 1 j x u v)⁻¹) p q ≤ …
    obtain ⟨_, _, _⟩ := (⟨hx 1, hx 2, hx 3⟩ : _ ∧ _ ∧ _)
    --> left✝¹ : 0 < x 1;  left✝ : 0 < x 2;  right✝ : 0 < x 3
    obtain _ | ⟨⟨⟩⟩ | ⟨⟨⟩⟩ := p <;> obtain _ | ⟨⟨⟩⟩ | ⟨⟨⟩⟩ := q <;> simp [pull, spread, psi, diag, next] <;> positivity
  | succ a ih =>
    --> ih : ∀ {j : ℕ} {x : ℕ → ℝ}, lfN ≤ j → (∀ (T : ℕ), 0 < x T) → ∀ (p q : Fk (0 + 1)), pull (spread a 0) (fun u v => (diag 1 j x u v)⁻¹) p q ≤ let t := bit p + bit q; let y := next 1 j (t - 1) x; if t = 0 then (x 0)⁻¹ else ↑t * lfSum ^ (t - 1) * (lfSum / (y 1 * lfW 0 1 j + y 2 * lfW 1 1 j))
    --> left✝¹ : 0 < lfW 0 1 j;  g0 : lfSum * lfW 0 1 j ≤ (lfSum - 1) * lfW 0 1 (j + 1)
    --> left✝ : 0 < lfW 1 1 j;  g1 : lfSum * lfW 1 1 j ≤ (lfSum - 1) * lfW 1 1 (j + 1)
    --> ⊢ pull (spread (a + 1) 0) (fun u v => (diag 1 j x u v)⁻¹) p q ≤ …
    obtain ⟨⟨_, -⟩, _, -⟩ := And.intro (w hj.step 0 two_pos) (w hj.step 1 one_lt_two)
    --> left✝¹ : 0 < lfW 0 1 j.succ;  left✝ : 0 < lfW 1 1 j.succ
    obtain ⟨_, _, _, _⟩ := (⟨hx 0, hx 1, hx 2, hx 3⟩ : _ ∧ _ ∧ _ ∧ _)
    --> left✝² : 0 < x 0;  left✝¹ : 0 < x 1;  left✝ : 0 < x 2;  right✝ : 0 < x 3
    have ih (t) := @ih (j + 1) _ hj.step (next_pos hx 1 j t)
    --> ih : ∀ (t : ℕ) (p q : Fk (0 + 1)), pull (spread a 0) (fun u v => (diag 1 (j + 1) (next 1 j t x) u v)⁻¹) p q ≤ let t_1 := bit p + bit q; let y := next 1 (j + 1) (t_1 - 1) (next 1 j t x); if t_1 = 0 then (next 1 j t x 0)⁻¹ else ↑t_1 * lfSum ^ (t_1 - 1) * (lfSum / (y 1 * lfW 0 1 (j + 1) + y 2 * lfW 1 1 (j + 1)))
    have e (u p) : spread (a + 1) 0 (.o u) p = spread a 0 u p ∧ spread (a + 1) 0 (.i u) p = bit p * spread a 0 u (.o 0) := by
      obtain _ | ⟨⟨⟩⟩ | ⟨⟨⟩⟩ := p <;> simp [spread, psi, vacOp_rows]
    have g (t i) (hi : i = j ∨ i = j + 1) : lfSum / (next 1 i t x 1 * lfW 0 1 (j + 1) + next 1 i t x 2 * lfW 1 1 (j + 1)) ≤
        (lfSum - 1) / (next 1 j t x 1 * lfW 0 1 j + next 1 j t x 2 * lfW 1 1 j) := by
      have : lfW 0 1 j ≤ lfW 0 1 i ∧ lfW 1 1 j ≤ lfW 1 1 i := by
        obtain rfl | rfl := hi; simp
        --> ⊢ lfW 0 1 j ≤ lfW 0 1 (j + 1) ∧ lfW 1 1 j ≤ lfW 1 1 (j + 1)
        constructor <;> exact le_of_mul_le_mul_left (by linarith) (one_pos.trans_le h1)
      have _ := lfW_nonneg 1 1 i
      --> x✝ : 0 ≤ lfW 1 1 i
      simp only [next]
      --> ⊢ lfSum / ((x 1 + ↑t * lfW 1 1 i * x 3) * lfW 0 1 (j + 1) + (x 2 + ↑t * lfW 0 1 i * x 3) * lfW 1 1 (j + 1)) ≤ (lfSum - 1) / ((x 1 + ↑t * lfW 1 1 j * x 3) * lfW 0 1 j + (x 2 + ↑t * lfW 0 1 j * x 3) * lfW 1 1 j)
      grw [← this.1, ← this.2, div_le_div_iff₀ (by positivity) (by positivity)]
      --> ⊢ lfSum * … ≤ (lfSum - 1) * ((x 1 + ↑t * lfW 1 1 j * x 3) * lfW 0 1 (j + 1) + (x 2 + ↑t * lfW 0 1 j * x 3) * lfW 1 1 (j + 1))
      linear_combination (x 1 + t * x 3 * lfW 1 1 j) * g0 + (x 2 + t * x 3 * lfW 0 1 j) * g1
    have f (t) (ht : t < 2) : (next 1 j (t + 1) x 0)⁻¹ ≤ (next 1 j t x 1 * lfW 0 1 j + next 1 j t x 2 * lfW 1 1 j)⁻¹ := by
      simp only [next]
      --> ⊢ (x 0 + ↑(t + 1) * lfW 0 1 j * x 1 + ↑(t + 1) * lfW 1 1 j * (x 2 + ↑(t + 1 - 1) * lfW 0 1 j * x 3))⁻¹ ≤ ((x 1 + ↑t * lfW 1 1 j * x 3) * lfW 0 1 j + (x 2 + ↑t * lfW 0 1 j * x 3) * lfW 1 1 j)⁻¹
      refine inv_anti₀ (by positivity) (sub_nonneg.1 ?_)
      --> ⊢ 0 ≤ x 0 + ↑(t + 1) * lfW 0 1 j * x 1 + … - …
      interval_cases t <;> push_cast <;> ring_nf <;> positivity
    have : 0 < (next 1 j 1 x 1 * lfW 0 1 j + next 1 j 1 x 2 * lfW 1 1 j)⁻¹ := by simp only [next]; /-> ⊢ 0 < ((x 1 + ↑1 * lfW 1 1 j * x 3) * lfW 0 1 j + (x 2 + ↑1 * lfW 0 1 j * x 3) * lfW 1 1 j)⁻¹ -/ positivity
    let T (t) := pull (spread a 0) fun u v => (diag 1 (j + 1) (next 1 j t x) u v)⁻¹
    refine le_of_eq_of_le (b := T 0 p q + bit q ^ 2 * T 1 p (.o 0) + bit p ^ 2 * (T 1 (.o 0) q + bit q ^ 2 * T 2 (.o 0) (.o 0))) ?_ ?_
    --> ⊢ … = T 0 p q + ↑(bit q) ^ 2 * T 1 p (Fk.o 0) + ↑(bit p) ^ 2 * (T 1 (Fk.o 0) q + ↑(bit q) ^ 2 * T 2 (Fk.o 0) (Fk.o 0))
    · simp only [T, pull, Fk.sum_succ, e, diag, lfP_tail hj, one_pow, one_mul, mul_pow, mul_assoc, ← mul_sum, mul_add, sum_add_distrib,
        mul_left_comm (spread .. ^ 2) ((bit q : ℝ) ^ 2)]
      rw [add_add_add_comm, mul_left_comm]; rfl
    --> ⊢ T 0 p q + ↑(bit q) ^ 2 * T 1 p (Fk.o 0) + ↑(bit p) ^ 2 * (T 1 (Fk.o 0) q + ↑(bit q) ^ 2 * T 2 (Fk.o 0) (Fk.o 0)) ≤ …
    simp only [T]
    grw [ih, ih, ih, ih]
    obtain ⟨f0, f1, g0, g1, g2⟩ := (⟨f 0 two_pos, f 1 one_lt_two, g 0 _ (.inl rfl), g 1 _ (.inl rfl), g 1 _ (.inr rfl)⟩ : _ ∧ _ ∧ _ ∧ _ ∧ _)
    --> f0 : (next 1 j (0 + 1) x 0)⁻¹ ≤ (next 1 j 0 x 1 * lfW 0 1 j + next 1 j 0 x 2 * lfW 1 1 j)⁻¹
    --> f1 : (next 1 j (1 + 1) x 0)⁻¹ ≤ (next 1 j 1 x 1 * lfW 0 1 j + next 1 j 1 x 2 * lfW 1 1 j)⁻¹
    --> g0 : lfSum / (next 1 j 0 x 1 * lfW 0 1 (j + 1) + next 1 j 0 x 2 * lfW 1 1 (j + 1)) ≤ (lfSum - 1) / (next 1 j 0 x 1 * lfW 0 1 j + next 1 j 0 x 2 * lfW 1 1 j)
    --> g1 : lfSum / (next 1 j 1 x 1 * lfW 0 1 (j + 1) + next 1 j 1 x 2 * lfW 1 1 (j + 1)) ≤ (lfSum - 1) / (next 1 j 1 x 1 * lfW 0 1 j + next 1 j 1 x 2 * lfW 1 1 j)
    --> g2 : lfSum / (next 1 (j + 1) 1 x 1 * lfW 0 1 (j + 1) + next 1 (j + 1) 1 x 2 * lfW 1 1 (j + 1)) ≤ (lfSum - 1) / (next 1 j 1 x 1 * lfW 0 1 j + next 1 j 1 x 2 * lfW 1 1 j)
    --> ⊢ (long)
    simp [next, -inv_pos] at f0 f1 g0 g1 g2 this
    --> f0 : (x 0 + lfW 0 1 j * x 1 + lfW 1 1 j * x 2)⁻¹ ≤ (x 1 * lfW 0 1 j + x 2 * lfW 1 1 j)⁻¹
    --> f1 : (x 0 + 2 * lfW 0 1 j * x 1 + 2 * lfW 1 1 j * (x 2 + lfW 0 1 j * x 3))⁻¹ ≤ ((x 1 + lfW 1 1 j * x 3) * lfW 0 1 j + (x 2 + lfW 0 1 j * x 3) * lfW 1 1 j)⁻¹
    --> g0 : lfSum / (x 1 * lfW 0 1 (j + 1) + x 2 * lfW 1 1 (j + 1)) ≤ (lfSum - 1) / (x 1 * lfW 0 1 j + x 2 * lfW 1 1 j)
    --> g1 : lfSum / ((x 1 + lfW 1 1 j * x 3) * lfW 0 1 (j + 1) + (x 2 + lfW 0 1 j * x 3) * lfW 1 1 (j + 1)) ≤ (lfSum - 1) / ((x 1 + lfW 1 1 j * x 3) * lfW 0 1 j + (x 2 + lfW 0 1 j * x 3) * lfW 1 1 j)
    --> g2 : lfSum / ((x 1 + lfW 1 1 (j + 1) * x 3) * lfW 0 1 (j + 1) + (x 2 + lfW 0 1 (j + 1) * x 3) * lfW 1 1 (j + 1)) ≤ (lfSum - 1) / ((x 1 + lfW 1 1 j * x 3) * lfW 0 1 j + (x 2 + lfW 0 1 j * x 3) * lfW 1 1 j)
    --> this : 0 < ((x 1 + lfW 1 1 j * x 3) * lfW 0 1 j + (x 2 + lfW 0 1 j * x 3) * lfW 1 1 j)⁻¹  ⊢ (long)
    cases p <;> cases q <;> simp [next]
    --> p✝¹ p✝ : Fk 0
    --> ⊢ lfSum / (x 1 * lfW 0 1 (j + 1) + x 2 * lfW 1 1 (j + 1)) + (x 0 + lfW 0 1 j * x 1 + lfW 1 1 j * x 2)⁻¹ ≤ lfSum / (x 1 * lfW 0 1 j + x 2 * lfW 1 1 j)
    iterate 2 linear_combination f0 + g0
    --> p✝¹ p✝ : Fk 0  ⊢ (long)
    linear_combination f1 + 2 * g1 + 2 * lfSum * g2 + this

theorem decay (hj : j + n = lfN) (ha : n ≤ a) (p q : Fk (n + 1)) : ∃ y, Ok 0 j (state 0 j p q) y ∧
    ∀ x, (∀ T, 0 < x T) → pull (spread a n) (fun u v => (diag 1 j x u v)⁻¹) p q * dot x y ≤ wt 0 j p q := by
  induction n generalizing j a with
    have := edge_pos 0 j (state 0 (j + 1) p.tail q.tail) (bit p + bit q)
  | zero =>
    --> hj : j + 0 = lfN;  ha : 0 ≤ a;  p q : Fk (0 + 1)
    --> this : 0 < lfEdge 0 j (state 0 (j + 1) p.tail q.tail) (bit p + bit q)
    --> ⊢ ∃ y, Ok 0 j (state 0 j p q) y ∧ ∀ (x : ℕ → ℝ), (∀ (T : ℕ), 0 < x T) → pull (spread a 0) (fun u v => (diag 1 j x u v)⁻¹) p q * dot x y ≤ wt 0 j p q
    obtain rfl : j = _ := hj
    --> this : 0 < lfEdge 0 lfN (state 0 (lfN + 1) p.tail q.tail) (bit p + bit q)
    --> ⊢ ∃ y, Ok 0 lfN (state 0 lfN p q) y ∧ ∀ (x : ℕ → ℝ), (∀ (T : ℕ), 0 < x T) → pull (spread a 0) (fun u v => (diag 1 lfN x u v)⁻¹) p q * dot x y ≤ wt 0 lfN p q
    simp only [state, wt] at this ⊢
    --> this : 0 < lfEdge 0 lfN 0 (bit p + bit q)
    --> ⊢ ∃ y, Ok 0 lfN (lfMore 0 lfN 0 (bit p + bit q)) y ∧ ∀ (x : ℕ → ℝ), (∀ (T : ℕ), 0 < x T) → … ≤ lfEdge 0 lfN 0 (bit p + bit q) * 1
    have ok := (ok_start h two_pos).step (aut_eq h two_pos (add_zero _) .nil .nil).1 (bits_lt p q)
    --> ok : Ok 0 lfN (lfMore 0 lfN 0 (bit p + bit q)) (onto 0 lfN 0 (bit p + bit q) fun x => if x = 0 then 1 else 0)
    refine ⟨_, ok, fun x hx => ?_⟩
    --> x : ℕ → ℝ;  hx : ∀ (T : ℕ), 0 < x T
    --> ⊢ … * dot x (onto 0 lfN 0 (bit p + bit q) fun x => if x = 0 then 1 else 0) ≤ lfEdge 0 lfN 0 (bit p + bit q) * 1
    obtain ⟨h1, H⟩ := h.2.2.2.2.2.2.2.2.1
    --> h1 : 1 ≤ lfSum
    --> H : ∀ m < 2, lfSum ≤ (lfSum - 1) * |lfGain m| ∧ 0 < lfW m 1 lfN ∧ ∀ T < 5, 0 < lfPark m T
    have d (T) := mul_nonneg (hx T).le (ok.1 T)
    --> d : ∀ (T : ℕ), 0 ≤ x T * onto 0 lfN 0 (bit p + bit q) (fun x => if x = 0 then 1 else 0) T
    refine (mul_le_mul_of_nonneg_right (tail_le h le_rfl hx p q) (add_nonneg (add_nonneg (add_nonneg (d 0) (d 1)) (d 2)) (d 3))).trans ?_
    obtain ⟨_, _, _, _, _⟩ := (⟨hx 1, hx 2, hx 3, (H 0 two_pos).2.1, (H 1 one_lt_two).2.1⟩ : _ ∧ _ ∧ _ ∧ _ ∧ _)
    --> left✝³ : 0 < x 1;  left✝² : 0 < x 2;  left✝¹ : 0 < x 3;  left✝ : 0 < lfW 0 1 lfN
    --> right✝ : 0 < lfW 1 1 lfN  ⊢ (long)
    have := bits_lt p q
    --> this : bit p + bit q < 3  ⊢ (long)
    have := hx 0
    --> this : 0 < x 0  ⊢ (long)
    interval_cases bit p + bit q <;> simp [dot, onto, lfOn, lfRate, lfPut, short_eq, lfP_tail, next] <;>
      field_simp <;> refine sub_nonneg.1 ?_ <;> ring_nf <;> positivity
  | succ n ih =>
    --> ih : ∀ {a j : ℕ}, j + n = lfN → n ≤ a → ∀ (p q : Fk (n + 1)), ∃ y, Ok 0 j (state 0 j p q) y ∧ ∀ (x : ℕ → ℝ), (∀ (T : ℕ), 0 < x T) → pull (spread a n) (fun u v => (diag 1 j x u v)⁻¹) p q * dot x y ≤ wt 0 j p q
    --> hj : j + (n + 1) = lfN;  ha : n + 1 ≤ a;  p q : Fk (n + 1 + 1)
    --> this : 0 < lfEdge 0 j (state 0 (j + 1) p.tail q.tail) (bit p + bit q)
    --> ⊢ ∃ y, Ok 0 j (state 0 j p q) y ∧ ∀ (x : ℕ → ℝ), (∀ (T : ℕ), 0 < x T) → pull (spread a (n + 1)) (fun u v => (diag 1 j x u v)⁻¹) p q * dot x y ≤ wt 0 j p q
    obtain _ | a := a; /-> ha : n + 1 ≤ 0  ⊢ ∃ y, Ok 0 j (state 0 j p q) y ∧ ∀ (x : ℕ → ℝ), (∀ (T : ℕ), 0 < x T) → pull (spread 0 (n + 1)) (fun u v => (diag 1 j x u v)⁻¹) p q * dot x y ≤ wt 0 j p q -/ omega
    --> ha : n + 1 ≤ a + 1
    --> ⊢ ∃ y, Ok 0 j (state 0 j p q) y ∧ ∀ (x : ℕ → ℝ), (∀ (T : ℕ), 0 < x T) → pull (spread (a + 1) (n + 1)) (fun u v => (diag 1 j x u v)⁻¹) p q * dot x y ≤ wt 0 j p q
    obtain ⟨y, ok, ih⟩ := @ih a (j + 1) (by omega) (by omega) p.tail q.tail
    --> y : ℕ → ℝ;  ok : Ok 0 (j + 1) (state 0 (j + 1) p.tail q.tail) y
    --> ih : ∀ (x : ℕ → ℝ), (∀ (T : ℕ), 0 < x T) → pull (spread a n) (fun u v => (diag 1 (j + 1) x u v)⁻¹) p.tail q.tail * dot x y ≤ wt 0 (j + 1) p.tail q.tail
    refine ⟨_, ok.step (aut_eq h two_pos (by omega) ..).1 (bits_lt p q), fun x hx => ?_⟩
    --> x : ℕ → ℝ;  hx : ∀ (T : ℕ), 0 < x T
    --> ⊢ … * dot x (onto 0 j (state 0 (j + 1) p.tail q.tail) (bit p + bit q) y) ≤ wt 0 j p q
    simp only [diag, mul_inv, spread]
    --> ⊢ pull (blk (spread a n) 0 0 (spread a n)) (fun u v => (lfP j ^ (bit u + bit v))⁻¹ * (diag 1 (j + 1) (next 1 j (bit u + bit v) x) u.tail v.tail)⁻¹) p q * … ≤ wt 0 j p q
    grw [pull_blk _ (fun t => (lfP j ^ t)⁻¹) (fun t u v => (diag 1 _ (next 1 j t x) u v)⁻¹), dot_onto (by omega), wt,
      ← ih _ (next_pos hx 1 j (bit p + bit q)), lfRate, short_eq, if_neg (by omega), if_neg (by omega)]
    have := lfP_pos j
    --> this : 0 < lfP j  ⊢ (long)
    exact le_of_eq (by field)

theorem zed_pos (he : e < 2) (p : Pat n) : 0 < zed e p := by
  have w := park_pos h he (p.1.pop + p.2.pop)
  --> w : ∀ (T : ℕ), 0 < park e (p.1.pop + p.2.pop) T
  obtain ⟨c, hc, le⟩ := le_diag (j := 0) le_rfl (fun _ _ => lfW_nonneg _ (e + 1)) p.1 p.2 (w 1).le (w 2).le (w 3).le
  --> c : ℝ;  hc : c > 0
  --> le : c * (park e (p.1.pop + p.2.pop) 0 + if p.1.pop + p.2.pop = 0 then 0 else 0 * (park e (p.1.pop + p.2.pop) 1 + park e (p.1.pop + p.2.pop) 2)) ≤ diag (e + 1) 0 (park e (p.1.pop + p.2.pop)) p.1 p.2
  exact (mul_pos hc (by simpa using w 0)).trans_le le

theorem boxH (ha : lfN < a) (p) : ∑ u, (cut a (lfN + 1) ⊗ₖ cut a (lfN + 1)) u p ^ 2 * zed 1 u ≤ wt 1 0 p.1 p.2 := by
  obtain ⟨y, ok, e⟩ := grow h (zero_add _) ha p.1 p.2
  --> y : ℕ → ℝ;  ok : Ok 1 0 (state 1 0 p.1 p.2) y
  --> e : ∀ (x : ℕ → ℝ), pull (cut a (lfN + 1)) (diag 2 0 x) p.1 p.2 = wt 1 0 p.1 p.2 * dot x y
  exact ((pull_zed cut_ne id p).trans (e _)).trans_le (mul_le_of_le_one_right (wt_nonneg ..) (by simpa [lfSign] using ok.le (aut_eq h one_lt_two (zero_add _) ..).1 (state_div ..)))

theorem boxP (ha : lfN < a) (p) : ∑ u, (spread a lfN ⊗ₖ spread a lfN) u p ^ 2 / zed 0 u ≤ wt 0 0 p.1 p.2 := by
  obtain ⟨y, ok, e⟩ := decay h (zero_add _) ha.le p.1 p.2
  --> y : ℕ → ℝ;  ok : Ok 0 0 (state 0 0 p.1 p.2) y
  --> e : ∀ (x : ℕ → ℝ), (∀ (T : ℕ), 0 < x T) → pull (spread a lfN) (fun u v => (diag 1 0 x u v)⁻¹) p.1 p.2 * dot x y ≤ wt 0 0 p.1 p.2
  refine le_trans ?_ (e _ (park_pos h two_pos (p.1.pop + p.2.pop)))
  --> ⊢ … ≤ pull (spread a lfN) (fun u v => (diag 1 0 (park 0 (p.1.pop + p.2.pop)) u v)⁻¹) p.1 p.2 * dot (park 0 (p.1.pop + p.2.pop)) y
  rw [← pull_zed (e := 0) spread_ne Inv.inv]
  --> ⊢ … ≤ (∑ u, kroneckerMap (fun x1 x2 => x1 * x2) (spread a lfN) (spread a lfN) u p ^ 2 * (zed 0 u)⁻¹) * dot (park 0 (p.1.pop + p.2.pop)) y
  exact le_mul_of_one_le_right (sum_nonneg fun u _ => div_nonneg (sq_nonneg _) (zed_pos h two_pos u).le) (by simpa [lfSign] using ok.le (aut_eq h two_pos (zero_add _) ..).1 (state_div ..))

/-! ### The verifier's norm -/

theorem norm_eq (R : Two n n) : let W := Ci.weights (nmWin 0) (nmWin 1) nmZ nmW nmMid
    Ci.flagged W (nmN + 1 - nmWin 0) (nmN + 1 - nmWin 1) R = ∑ p : Pat (lfN + 1), ∑ q : Pat (lfN + 1),
      wt 0 0 p.1 p.2 * wt 1 0 q.1 q.2 * W.norm (2 - nmWin 0) (2 - nmWin 1) (cell R p q : Win 2) := by
  obtain ⟨z, w, c⟩ := h.2.2.2.2.2.2.2.2.2.2.2.1
  --> z : nmZ = 1;  w : ∀ e < 2, nmWin e = 2
  --> c : ∀ k < nmCap + 1, ∀ l < nmCap + 1, nmClass 0 0 k l = nmClass 0 0 0 0
  rw [w 0 two_pos, w 1 one_lt_two, show nmN + 1 - 2 = lfN + 1 from Nat.succ_sub h.1.1, Nat.sub_self]
  --> ⊢ let W := Ci.weights 2 2 nmZ nmW nmMid; Ci.flagged W (lfN + 1) (lfN + 1) R = ∑ p, ∑ q, wt 0 0 p.1 p.2 * wt 1 0 q.1 q.2 * W.norm 0 0 (cell R p q)
  obtain ⟨M, hM⟩ : ∃ M, ∀ k l, nmMid 0 0 k l = M := ⟨nmDense (nmClass 0 0 0 0), fun k l => congrArg nmDense (c (min k nmCap) (by omega) (min l nmCap) (by omega))⟩
  have j (F : Side 0 0 → ℝ) : ∑ f, F f = F (.nil, .nil) := by simp [Fintype.sum_prod_type]
  have c (s : Fk 3) : (Stab.cat .nil s : Fk 3) = s := Stab.bits_val s
  have p (F : Pat (lfN + 1) → ℝ) := Fintype.sum_prod_type F
  --> p : ∀ (F : Pat (lfN + 1) → ℝ), ∑ x, F x = ∑ x, ∑ y, F (x, y)
  have a {e} (he : e < 2) (p q : Fk (lfN + 1)) : legAut 4 (nmW e) 3 p q 0 = wt e 0 p q :=
    have ⟨a, b⟩ := aut_eq h he (zero_add _) p q
    (b 0 four_pos).trans (if_pos a.symm)
  simp only [↓Ci.to_adds] at j p
  --> j : ∀ (F : Side 0 0 → ℝ), (Ci.adds univ fun f => F f) = F (Fk.nil, Fk.nil)
  --> p : ∀ (F : Pat (lfN + 1) → ℝ), (Ci.adds univ fun x => F x) = Ci.adds univ fun x => Ci.adds univ fun y => F (x, y)
  open Ci in expand [flagged, SD.Weights.norm, weights, z, show ∀ f, adds (range 1) f = f 0 from sum_range_one, j, p, hM, cell, Stab.slice_apply,
    Stab.join, c, Nat.reduceAdd, a two_pos, a one_lt_two, legAut.eq_1, if_true]
  open Ci in sums p q p' q' s t S T = p p' q q' s t S T
  --> p : Fk (lfN + 1);  hp : p ∈ univ;  p' : Fk (lfN + 1);  hp' : p' ∈ univ;  q : Fk (lfN + 1)
  --> hq : q ∈ univ;  q' : Fk (lfN + 1);  hq' : q' ∈ univ;  s : Side 3 3;  hs : s ∈ univ;  t : Side 3 3
  --> ht : t ∈ univ;  S : Side 3 3;  hS : S ∈ univ;  T : Side 3 3;  hT : T ∈ univ  ⊢ (long)
  ring

end

end SB.Lg

end

section -- Lg.Main


/-! The generators are sums of products of items, and the vertex tables compare with them. So we have a `St.Leg`. -/

namespace SB.Lg
open Matrix Kronecker Finset Numerics Gen St MatrixOrder

noncomputable section
variable {a b e g i j k l m n s t : ℕ} {X Y : Body} {v w : ℝ} {V Δ K : Two n n} {E : Type} [AddCommGroup E] [Module ℝ E]

/-! ### Combinations of labels -/

def label (m l : ℕ) : Two n n →ₗ[ℝ] Two n n := (if l = 0 then 1 else 0 : ℝ) • LinearMap.id + lift (lfLabel m l)

def mark (m k a s : ℕ) : Two n n →ₗ[ℝ] Two n n := lfItem m k a s 0 • LinearMap.id + lift (lfForm m k a s)

def labels (m : ℕ) (c : ℕ → ℝ) (V : Two n n) : Two n n := ∑ l ∈ range lfLabels, c l • label m l V

theorem lt_labels : l < 4 → l < lfLabels := Nat.lt_add_left _

theorem labels_item (ha : a < lfItems m k) : labels m (lfItem m k a s) V = mark m k a s V := by
  simp only [labels, label, mark, LinearMap.add_apply, smul_add, sum_add_distrib, pairs_apply, lfForm, if_pos ha, sum_smul, smul_sum, mul_smul]
  --> ⊢ ∑ x ∈ range lfLabels, lfItem m k a s x • ((if x = 0 then 1 else 0) • LinearMap.id) V + ∑ x ∈ range lfLabels, ∑ x_1 ∈ range n, ∑ x_2 ∈ range n, lfItem m k a s x • lfLabel m x x_1 x_2 • (pair 1 (cre n x_1) (cre n x_2)) V = (lfItem m k a s 0 • LinearMap.id) V + ∑ x ∈ range n, ∑ x_1 ∈ range n, ∑ x_2 ∈ range lfLabels, lfItem m k a s x_2 • lfLabel m x_2 x x_1 • (pair 1 (cre n x) (cre n x_1)) V
  exact congrArg₂ _ (by simp [lt_labels, DFunLike.ite_apply]) sum_comm_cycle.symm

theorem labels_port (c : ℕ → ℝ) : labels m (fun l => c l + v * lfPort m k a l) V = labels m c V + (v * lfScalar m k a 0) • V ∧
    labels m (v * lfPort m k a ·) V = (v * lfScalar m k a 0) • V := by
  simp [labels, add_smul, sum_add_distrib, lfPort, lt_labels, show label m 0 V = V by simp [label, pairs, lfLabel]]

def span (n : ℕ) (X : Body) : Two n n := ∑ i ∈ range lfLabels, ∑ j ∈ range lfLabels, X i j • label 0 i (label 1 j (plain 0 n))

theorem span_mul (c d : ℕ → ℝ) : span n (c · * d ·) = labels 0 c (labels 1 d (plain 0 n)) := by
  simp only [span, labels, map_sum, map_smul, smul_sum, mul_smul]

theorem span_lin (v X Y) : span n (fun i j => X i j + Y i j) = span n X + span n Y ∧
    span n (fun i j => X i j - Y i j) = span n X - span n Y ∧ span n (v * X · ·) = v • span n X := by
  simp only [span, add_smul, sub_smul, sum_add_distrib, sum_sub_distrib, smul_sum, mul_smul, and_self]

theorem span_at (ha : a < 4) (hb : b < 4) : span n (lfAt a b) = label 0 a (label 1 b (plain 0 n)) := by
  simp [span, lfAt, lt_labels, *]

def blend (g k : ℕ) (F : ℕ → ℕ → E) : E := ∑ a ∈ range (lfItems 0 k), ∑ b ∈ range (lfItems 1 k), |lfMix g a b| • F a b

theorem map_blend {E' : Type} [AddCommGroup E'] [Module ℝ E'] (f : E →ₗ[ℝ] E') (F) : f (blend g k F) = blend g k (f <| F · ·) := by
  simp only [blend, map_sum, map_smul]

theorem blend_lin (v : ℝ) (F G : ℕ → ℕ → ℝ) : blend g k F + blend g k G = blend g k (fun a b => F a b + G a b) ∧
    blend g k F - blend g k G = blend g k (fun a b => F a b - G a b) ∧ v • blend g k F = blend g k (v • F · ·) := by
  simp only [blend, smul_add, smul_sub, sum_add_distrib, sum_sub_distrib, smul_sum, smul_comm v, and_self]

theorem blend_le {F G : ℕ → ℕ → ℝ} (h : ∀ a < lfItems 0 k, ∀ b < lfItems 1 k, F a b ≤ G a b) : blend g k F ≤ blend g k G :=
  sum_le_sum fun a ha => sum_le_sum fun b hb => mul_le_mul_of_nonneg_left (h a (mem_range.1 ha) b (mem_range.1 hb)) (abs_nonneg _)

theorem blend_zero : blend g k 0 = (0 : ℝ) := by simp [blend]

theorem span_blend {F : ℕ → ℕ → Body} {G : ℕ → ℕ → _} (h : ∀ a < lfItems 0 k, ∀ b < lfItems 1 k, span n (F a b) = G a b) :
    span n (fun i j => blend g k (F · · i j)) = blend g k G := by
  simp only [span, blend, sum_smul, smul_assoc]
  --> ⊢ ∑ x ∈ range lfLabels, ∑ x_1 ∈ range lfLabels, ∑ x_2 ∈ range (lfItems 0 k), ∑ x_3 ∈ range (lfItems 1 k), |lfMix g x_2 x_3| • F x_2 x_3 x x_1 • (label 0 x) ((label 1 x_1) (plain 0 n)) = ∑ a ∈ range (lfItems 0 k), ∑ b ∈ range (lfItems 1 k), |lfMix g a b| • G a b
  refine sum_comm_cycle.trans <| sum_congr rfl fun a ha => sum_comm_cycle.trans <| sum_congr rfl fun b hb => ?_
  --> a : ℕ;  ha : a ∈ range (lfItems 0 k);  b : ℕ;  hb : b ∈ range (lfItems 1 k)
  --> ⊢ ∑ x ∈ range lfLabels, ∑ y ∈ range lfLabels, |lfMix g a b| • F a b x y • (label 0 x) ((label 1 y) (plain 0 n)) = |lfMix g a b| • G a b
  simp only [← h a (mem_range.1 ha) b (mem_range.1 hb), span, smul_sum]

theorem span_large : span n (lfLarge g k t) = blend g k fun a b =>
    let W (t : ℕ) := mark 1 k b 0 (plain 0 n) + (t * lfScalar 1 k b 0) • plain 0 n
    mark 0 k a 0 (W t) + (t * lfScalar 0 k a 0) • W (t - 1) := span_blend fun a ha b hb => by
  --> ⊢ (span n fun i j => lfItem 0 k a 0 i * (lfItem 1 k b 0 j + ↑t * lfPort 1 k b j) + ↑t * lfPort 0 k a i * (lfItem 1 k b 0 j + ↑(t - 1) * lfPort 1 k b j)) = let W := fun t => (mark 1 k b 0) (plain 0 n) + (↑t * lfScalar 1 k b 0) • plain 0 n; (mark 0 k a 0) (W t) + (↑t * lfScalar 0 k a 0) • W (t - 1)
  rw [(span_lin 0 ..).1, span_mul, span_mul]
  --> ⊢ labels 0 (lfItem 0 k a 0) (labels 1 (fun j => lfItem 1 k b 0 j + ↑t * lfPort 1 k b j) (plain 0 n)) + labels 0 (fun i => ↑t * lfPort 0 k a i) (labels 1 (fun j => lfItem 1 k b 0 j + ↑(t - 1) * lfPort 1 k b j) (plain 0 n)) = …
  simp only [labels_port, labels_port 0, labels_item, ha, hb]

theorem span_small : span n (lfSmall g k) = blend g k fun a b => let F s t := mark 0 k a s (mark 1 k b t (plain 0 n))
    if k = 3 then F 0 1 + F 1 0 else F 1 1 := span_blend fun a ha b hb => by
  --> ⊢ (span n fun i j => if k = 3 then lfItem 0 k a 0 i * lfItem 1 k b 1 j + lfItem 0 k a 1 i * lfItem 1 k b 0 j else lfItem 0 k a 1 i * lfItem 1 k b 1 j) = let F := fun s t => (mark 0 k a s) ((mark 1 k b t) (plain 0 n)); if k = 3 then F 0 1 + F 1 0 else F 1 1
  split_ifs <;> simp only [span_lin 0, span_mul, labels_item, ha, hb]

/-- The same, with the value `v` on the vacuum. -/
def full (n : ℕ) (X : Body) (v : ℝ) : Two n n := span n X + (v - X 0 0) • single 0 0 1

def basic (n i j : ℕ) : Two n n := label 0 i (label 1 j (plain 0 n)) - lfAt 0 0 i j • single 0 0 1

theorem full_eq : full n X v = ∑ i ∈ range lfLabels, ∑ j ∈ range lfLabels, X i j • basic n i j + v • single 0 0 1 := by
  simp only [full, span, basic, smul_sub, sum_sub_distrib]
  --> ⊢ ∑ i ∈ range lfLabels, ∑ j ∈ range lfLabels, X i j • (label 0 i) ((label 1 j) (plain 0 n)) + (v - X 0 0) • single 0 0 1 = ∑ x ∈ range lfLabels, ∑ x_1 ∈ range lfLabels, X x x_1 • (label 0 x) ((label 1 x_1) (plain 0 n)) - ∑ x ∈ range lfLabels, ∑ x_1 ∈ range lfLabels, X x x_1 • lfAt 0 0 x x_1 • single 0 0 1 + v • single 0 0 1
  simp [lfAt, lt_labels, -smul_single]; /-> ⊢ … = … - X 0 0 • single 0 0 1 + v • single 0 0 1 -/ module

def vertex (n : ℕ) : ℕ → Two n n
  | 0 => full n 0 1
  | w + 1 => full n (fun i j => lfChi i j (w + 1) / lfDen i j) 0

def table (n : ℕ) (c : ℕ → ℝ) : Two n n := ∑ w ∈ range lfOmega, c w • vertex n w

theorem table_eq : table n (lfTable g s) = full n (fun i j => lfHave g s i j / lfDen i j) (lfTable g s 0) := by
  simp only [table, lfOmega, sum_range_succ', vertex, full_eq, Pi.zero_apply, zero_smul, sum_const_zero, zero_add, add_zero, one_smul,
    smul_sum, lfHave, sum_div, sum_smul, mul_div_assoc, mul_smul, add_left_inj]
  --> ⊢ ∑ x ∈ range (lfSize 0), ∑ x_1 ∈ range lfLabels, ∑ x_2 ∈ range lfLabels, lfTable g s (x + 1) • (lfChi x_1 x_2 (x + 1) / lfDen x_1 x_2) • basic n x_1 x_2 = ∑ x ∈ range lfLabels, ∑ x_1 ∈ range lfLabels, ∑ x_2 ∈ range (lfSize 0), lfTable g s (x_2 + 1) • (lfChi x x_1 (x_2 + 1) / lfDen x x_1) • basic n x x_1
  exact sum_comm_cycle.symm

theorem den_pos : 0 < lfDen i j := by unfold lfDen lfChi; /-> ⊢ 0 < ∑ n ∈ range (lfSize 6), 256 ^ n * ↑(lfByte n 0 i j) + 1 -/ positivity

theorem diag_label (h0 : l ≠ 0) (hl : l < 4) (x) : (diagonal fun p => diag l 0 x p.1 p.2) =
    span n fun i j => x 0 * lfAt 0 0 i j + x 1 * lfAt l 0 i j + x 2 * lfAt 0 l i j + x 3 * lfAt l l i j := by
  rw [diag_eq (lfLabel · l) (by simp [lfLabel, *])]
  --> ⊢ x 0 • plain 0 n + x 1 • (lift (lfLabel 0 l)) (plain 0 n) + x 2 • (lift (lfLabel 1 l)) (plain 0 n) + x 3 • (lift (lfLabel 0 l)) ((lift (lfLabel 1 l)) (plain 0 n)) = …
  simp [span_lin 0, span_lin _ _ 0, span_at, label, *, show ∀ m, lift (n := n) (lfLabel m 0) = 0 by simp [pairs, lfLabel]]

theorem zed_eq (he : e < 2) : diagonal (zed e) = full n (lfZ e) (lfPark e 4) := by
  refine .trans ?_ (congrArg (· + _) (diag_label e.succ_ne_zero (by omega) (lfPark e <| min · 3)))
  --> ⊢ diagonal (zed e) = (diagonal fun p => diag e.succ 0 (fun x => lfPark e (min x 3)) p.1 p.2) + (lfPark e 4 - lfZ e 0 0) • single 0 0 1
  simp only [← diagonal_single, ← diagonal_smul, diagonal_add]
  --> ⊢ diagonal (zed e) = diagonal fun i => diag e.succ 0 (fun x => lfPark e (min x 3)) i.1 i.2 + ((lfPark e 4 - lfZ e 0 0) • Pi.single 0 1) i
  congr! 2 with ⟨p, q⟩
  --> p q : Fk n  ⊢ zed e (p, q) = diag e.succ 0 (fun x => lfPark e (min x 3)) (p, q).1 (p, q).2 + … (p, q)
  by_cases h : p = 0 ∧ q = 0 <;> unfold zed park <;> simp [diag_zero, lfZ, lfAt, Pi.single_apply, h]

theorem vac_kron : (single 0 0 1 : Two n n) = vacOp n n ⊗ₖ vacOp n n := by simp [vacOp, single_kronecker_single]; /-> ⊢ single 0 0 1 = single (0, 0) (0, 0) 1 -/ rfl

theorem Le.both (h : Le V K) (A : Matrix (Pat m) _ ℝ) : Le (both A A V) (both A A K) := fun x => by
  --> ⊢ (quad x) ((Gen.both A A) V) ≤ (quad x) ((Gen.both A A) K)
  rw [quad_both, quad_both]; /-> ⊢ (quad (x ᵥ* A)) V ≤ (quad (x ᵥ* A)) K -/ apply h

theorem Le.stack {V W : ℕ → Two n n} (h : ∀ t < 3, Le (V t) (W t)) : Le (stack V) (stack W) := fun x => by
  --> ⊢ (quad x) (St.stack V) ≤ (quad x) (St.stack W)
  simp only [stack_eq, map_add]
  gcongr ?_ + ?_ + ?_ + ?_ <;> exact (h _ (by decide)).both _ x

variable (h : Lg.Num.Facts)
include h

theorem label_psd : (label 0 i (label 1 j (plain 0 n))).PosSemidef :=
  have k {m l} {V : Two n n} (h : V.PosSemidef) : (label m l V).PosSemidef :=
    (h.smul (α := ℝ) (ite_nonneg zero_le_one le_rfl)).add (pairs_psd (good_label m l) h)
  k (k (rho_psd (isFar h)))

omit h in
theorem basic_vac : basic n i j 0 0 = 0 := by
  have e {m l} {V : Two n n} : label m l V 0 0 = (if l = 0 then 1 else 0) * V 0 0 := by
    simp [label, pairs_apply, Matrix.sum_apply, pair_apply, both_def, mul_apply, cre_vac, -ite_smul]
  have {n i} : rho sites i n 0 0 = 1 := by induction n generalizing i <;> simp [rho, *]
  simp [basic, e, this, lfAt, -ite_mul, -mul_ite]

theorem basic_psd : (basic n i j).PosSemidef := by
  obtain ⟨rfl, rfl⟩ | e : i = 0 ∧ j = 0 ∨ lfAt 0 0 i j = 0 := by grind [lfAt]
  --> ⊢ PosSemidef (basic n 0 0)
  · have := @diag_label 1 n one_ne_zero (by decide) (Pi.single 0 1)
    --> this : (diagonal fun p => diag 1 0 (Pi.single 0 1) p.1 p.2) = span n fun i j => Pi.single 0 1 0 * lfAt 0 0 i j + Pi.single 0 1 1 * lfAt 1 0 i j + Pi.single 0 1 2 * lfAt 0 1 i j + Pi.single 0 1 3 * lfAt 1 1 i j
    have p := @label_psd 0 0 n h
    --> p : PosSemidef ((label 0 0) ((label 1 0) (plain 0 n)))
    have v := @basic_vac 0 0 n
    --> v : basic n 0 0 0 0 = 0
    simp [span_at] at this
    --> this : (diagonal fun p => diag 1 0 (Pi.single 0 1) p.1 p.2) = (label 0 0) ((label 1 0) (plain 0 n))
    rw [basic, ← this, ← diagonal_single, ← diagonal_smul, diagonal_sub] at v ⊢
    --> v : diagonal (fun i => diag 1 0 (Pi.single 0 1) i.1 i.2 - (lfAt 0 0 0 0 • Pi.single 0 1) i) 0 0 = 0
    --> ⊢ (diagonal fun i => diag 1 0 (Pi.single 0 1) i.1 i.2 - (lfAt 0 0 0 0 • Pi.single 0 1) i).PosSemidef
    refine .diagonal fun q => ?_
    --> q : Side n n  ⊢ 0 q ≤ diag 1 0 (Pi.single 0 1) q.1 q.2 - (lfAt 0 0 0 0 • Pi.single 0 1) q
    obtain rfl | e := eq_or_ne q 0
    --> ⊢ 0 0 ≤ diag 1 0 (Pi.single 0 1) 0.1 0.2 - (lfAt 0 0 0 0 • Pi.single 0 1) 0
    exacts [by simpa using v.ge, by simpa [← this, e] using p.diag_nonneg (i := q)]
  · simpa [basic, e] using label_psd h

theorem full_psd (hX : ∀ i < lfLabels, ∀ j < lfLabels, 0 ≤ X i j ∧ 0 ≤ v) : (full n X v).PosSemidef := by
  rw [full_eq, ← diagonal_single]
  --> ⊢ PosSemidef (∑ i ∈ range lfLabels, ∑ j ∈ range lfLabels, X i j • basic n i j + v • diagonal (Pi.single 0 1))
  exact .add (posSemidef_sum _ fun i hi => posSemidef_sum _ fun j hj => (basic_psd h).smul (hX i (mem_range.1 hi) j (mem_range.1 hj)).1)
    (.smul (.diagonal (by simp)) (hX 0 (Nat.succ_pos _) 0 (Nat.succ_pos _)).2)

theorem full_symm : (full n X v)ᵀ = full n X v := by simp [full_eq, transpose_sum, (psd_iff.1 (basic_psd h)).1]

theorem full_le (hX : ∀ i < lfLabels, ∀ j < lfLabels, X i j ≤ Y i j ∧ v ≤ w) : Le (full n X v) (full n Y w) := fun x => by
  --> ⊢ (quad x) (full n X v) ≤ (quad x) (full n Y w)
  have := (psd_iff.1 (@full_psd n (fun i j => Y i j - X i j) (w - v) h (by simpa using hX))).2 x
  --> this : 0 ≤ (quad x) (full n (fun i j => Y i j - X i j) (w - v))
  simp only [full, span_lin 0, map_add, map_sub, map_smul, smul_eq_mul] at this ⊢
  --> this : 0 ≤ (quad x) (span n Y) - (quad x) (span n X) + (w - v - (Y 0 0 - X 0 0)) * (quad x) (single 0 0 1)
  --> ⊢ (quad x) (span n X) + (v - X 0 0) * (quad x) (single 0 0 1) ≤ (quad x) (span n Y) + (w - Y 0 0) * (quad x) (single 0 0 1)
  linear_combination this

theorem below (e : ∀ i < lfLabels, ∀ j < lfLabels, lfBelow g s i j (X i j) v = 1) : Le (table n (lfTable g s)) (full n X v) :=
  by rewrite [table_eq]; /-> ⊢ Le (full n (fun i j => lfHave g s i j / lfDen i j) (lfTable g s 0)) (full n X v) -/ exact full_le h (by simpa [lfBelow, div_le_iff₀ den_pos] using e)

theorem above (e : ∀ i < lfLabels, ∀ j < lfLabels, lfAbove g s i j (X i j) v = 1) : Le (full n X v) (table n (lfTable g s)) :=
  by rewrite [table_eq]; /-> ⊢ Le (full n X v) (full n (fun i j => lfHave g s i j / lfDen i j) (lfTable g s 0)) -/ exact full_le h (by simpa [lfAbove, le_div_iff₀ den_pos] using e)

theorem count_ge (x) (hv : 0 ≤ v) (hw : 0 ≤ w) : 0 ≤ quad x (full n
    (fun i j => -(v + w) * lfAt 0 0 i j + v * lfAt 3 0 i j + w * lfAt 0 3 i j + 0 * lfAt 3 3 i j) 0) := by
  refine (psd_iff.1 ?_).2 x
  --> ⊢ PosSemidef …
  erw [full, ← diag_label three_ne_zero (by decide) ([-(v + w), v, w].getD · 0)]
  --> ⊢ PosSemidef ((diagonal fun p => diag 3 0 (fun x => [-(v + w), v, w].getD x 0) p.1 p.2) + (0 - (-(v + w) * lfAt 0 0 0 0 + v * lfAt 3 0 0 0 + w * lfAt 0 3 0 0 + 0 * lfAt 3 3 0 0)) • single 0 0 1)
  rw [← diagonal_single, ← diagonal_smul, diagonal_add]
  --> ⊢ (diagonal fun i => diag 3 0 … i.1 i.2 + (… • Pi.single 0 1) i).PosSemidef
  refine .diagonal fun ⟨p, q⟩ => ?_
  --> x✝ : Side n n;  p q : Fk n  ⊢ 0 (p, q) ≤ diag 3 0 … (p, q).1 (p, q).2 + … (p, q)
  obtain ⟨c, -, le⟩ := le_diag (l := 3) (j := 0) (x := ([-(v + w), v, w].getD · 0)) zero_le_one (fun m hm j =>
    one_le_mul_of_one_le_of_one_le ((h.2.1 m hm).2 _ (by omega)) (one_le_pow₀ (h.2.1 m hm).1)) p q hv hw le_rfl
  --> c : ℝ
  --> le : c * ([-(v + w), v, w].getD 0 0 + if p.pop + q.pop = 0 then 0 else 1 * ([-(v + w), v, w].getD 1 0 + [-(v + w), v, w].getD 2 0)) ≤ diag 3 0 (fun x => [-(v + w), v, w].getD x 0) p q
  by_cases e : p = 0 ∧ q = 0
  --> e : p = 0 ∧ q = 0
  · simp [diag_zero, lfAt, Pi.single_apply, e]
  --> e : ¬(p = 0 ∧ q = 0)
  · simpa [e, add_comm v] using le

/-! ### The generators -/

theorem small_vac (hk : k < 3) : lfSmall g k 0 0 = lfLarge g k 0 0 0 := sum_congr rfl fun a ha => sum_congr rfl fun b hb => by
  --> ⊢ (|lfMix g a b| * if k = 3 then lfItem 0 k a 0 0 * lfItem 1 k b 1 0 + lfItem 0 k a 1 0 * lfItem 1 k b 0 0 else lfItem 0 k a 1 0 * lfItem 1 k b 1 0) = |lfMix g a b| * (lfItem 0 k a 0 0 * (lfItem 1 k b 0 0 + ↑0 * lfPort 1 k b 0) + ↑0 * lfPort 0 k a 0 * (lfItem 1 k b 0 0 + ↑(0 - 1) * lfPort 1 k b 0))
  simp [h.2.2.1 0 two_pos k hk.step a (mem_range.1 ha), h.2.2.1 1 one_lt_two k hk.step b (mem_range.1 hb), hk.ne]

section
variable (hm : m < 2) (hn : lfN ≤ n) (hV : V.PosSemidef)
include hm hV

theorem mark_psd (hk : k < 4) (ha : a < lfItems m k) : (mark m k a 0 V).PosSemidef ∧ (k ≠ 3 → (mark m k a 1 V).PosSemidef) :=
  have z := (h.2.2.1 m hm k hk a ha).1 0 (Nat.succ_pos _)
  have g := good_form h hm hk ha
  ⟨(hV.smul z.1).add (pairs_psd g.1 hV), fun e => (hV.smul (z.2.resolve_left e)).add (pairs_psd (g.2 e) hV)⟩

include hn

theorem Le.mark (ha : a < lfItems m 0) (e : Le V K) : Le (mark m 0 a 1 V) (mark m 0 a 0 K) := by
  obtain ⟨z, -, eq⟩ := h.2.2.1 m hm 0 (by decide) a ha
  --> z : ∀ l < lfLabels, 0 ≤ lfItem m 0 a 0 l ∧ (0 = 3 ∨ 0 ≤ lfItem m 0 a 1 l)
  --> eq : lfItem m 0 a 1 0 = if 0 = 3 then 0 else lfItem m 0 a 0 0
  rw [Lg.mark, eq]
  --> ⊢ Le (((if 0 = 3 then 0 else lfItem m 0 a 0 0) • LinearMap.id + lift (lfForm m 0 a 1)) V) ((Lg.mark m 0 a 0) K)
  refine e.step (isFar h) hV (z 0 (Nat.succ_pos _)).1 (good_form h hm (by decide) ha).1 ?_
  --> ⊢ Item n fun u => 0 * (u 0 * u 0) + 1 * sqr (width sites 3) n (lfForm m 0 a 0) (1, 0) (1, 0) u + -1 * sqr (width sites 3) n (lfForm m 0 a 1) (1, 0) (1, 0) u
  simpa [width_eq, lfJoin, lfUse, coef, sub_eq_add_neg] using item h hm (by decide) ha hn

theorem Flow.mark (ha : a < lfItems m 3) (e : Flow sites 3 V Δ K) :
    Flow sites 3 (mark m 3 a 0 V) (mark m 3 a 0 Δ + mark m 3 a 1 V) (mark m 3 a 0 K + lfScalar m 3 a 0 • V) := by
  obtain ⟨z, -, eq⟩ := h.2.2.1 m hm 3 (by decide) a ha
  --> z : ∀ l < lfLabels, 0 ≤ lfItem m 3 a 0 l ∧ (3 = 3 ∨ 0 ≤ lfItem m 3 a 1 l)
  --> eq : lfItem m 3 a 1 0 = if 3 = 3 then 0 else lfItem m 3 a 0 0
  rw [Lg.mark.eq_1 m 3 a 1, eq, if_pos rfl, zero_smul, zero_add]
  --> ⊢ Flow sites 3 ((Lg.mark m 3 a 0) V) ((Lg.mark m 3 a 0) Δ + (lift (lfForm m 3 a 1)) V) …
  refine e.step (isFar h) hV (z 0 (Nat.succ_pos _)).1 (good_form h hm (by decide) ha).1 fun u hu =>
    (item h hm (by decide) ha hn u hu).trans_eq ?_
  --> u : ℕ → ℝ;  hu : u n = 0
  --> ⊢ (fun u => lfJoin m 3 a (u 0 * u 0) (sqr lfP n (lfForm m 3 a 0) (coef (lfUse 3 0)) (coef (lfUse 3 1)) u) (sqr lfP n (lfForm m 3 a 1) (coef (lfUse 3 2)) (coef (lfUse 3 2)) u)) u = (fun u => -lfScalar m 3 a 0 * (u 0 * u 0) + 2 * sqr (width sites 3) n (lfForm m 3 a 0) (0, 2⁻¹) (1, 0) u + -1 * sqr (width sites 3) n (lfForm m 3 a 1) (1, 0) (1, 0) u) u
  simp [width_eq, lfJoin, lfUse, coef]; /-> ⊢ 2 * sqr lfP n (lfForm m 3 a 0) (0, 2⁻¹) (1, 0) u - sqr lfP n (lfForm m 3 a 1) (1, 0) (1, 0) u - lfScalar m 3 a 0 * (u 0 * u 0) = -(lfScalar m 3 a 0 * (u 0 * u 0)) + 2 * sqr lfP n (lfForm m 3 a 0) (0, 2⁻¹) (1, 0) u + -sqr lfP n (lfForm m 3 a 1) (1, 0) (1, 0) u -/ ring

omit hV in
theorem Push.mark (hk : k = 1 ∨ k = 2) (ha : a < lfItems m k) {V} {W : ℕ → Two n n} (e : Push sites 3 (lfSign k) V W) (hV : V.PosSemidef) :
    Push sites 3 (lfSign k) (mark m k a 1 V) fun t => mark m k a 0 (W t) + (t * lfScalar m k a 0) • W (t - 1) := by
  obtain ⟨k0, k3, hk⟩ : k ≠ 0 ∧ k ≠ 3 ∧ k < 4 := by omega
  obtain ⟨z, p, eq⟩ := h.2.2.1 m hm k hk a ha
  --> z : ∀ l < lfLabels, 0 ≤ lfItem m k a 0 l ∧ (k = 3 ∨ 0 ≤ lfItem m k a 1 l)
  --> p : k = 3 ∨ 0 ≤ lfScalar m k a 0;  eq : lfItem m k a 1 0 = if k = 3 then 0 else lfItem m k a 0 0
  rw [Lg.mark, eq, if_neg k3]
  --> ⊢ Push sites 3 (lfSign k) ((lfItem m k a 0 0 • LinearMap.id + lift (lfForm m k a 1)) V) …
  refine e.step (isFar h) (sites_lag hn) hV (z 0 (Nat.succ_pos _)).1 (good_form h hm hk ha).1 (p.resolve_left k3) fun u hu =>
    (item h hm hk ha hn.step u hu).trans_eq ?_
  --> u : ℕ → ℝ;  hu : u (n + 1) = 0
  --> ⊢ (fun u => lfJoin m k a (u 0 * u 0) (sqr lfP n.succ (lfForm m k a 0) (coef (lfUse k 0)) (coef (lfUse k 1)) u) (sqr lfP n.succ (lfForm m k a 1) (coef (lfUse k 2)) (coef (lfUse k 2)) u)) u = (fun u => lfSign k * lfScalar m k a 0 * (u 0 * u 0) + lfSign k * sqr (width sites 3) (n + 1) (lfForm m k a 0) (-2⁻¹, 2⁻¹) (-2⁻¹, 2⁻¹) u + -lfSign k * sqr (width sites 3) (n + 1) (lfForm m k a 1) (2⁻¹, 2⁻¹) (2⁻¹, 2⁻¹) u) u
  simp [width_eq, lfJoin, lfUse, coef, k0, k3]; /-> ⊢ lfSign k * (lfScalar m k a 0 * (u 0 * u 0) + sqr lfP (n + 1) (lfForm m k a 0) (-2⁻¹, 2⁻¹) (-2⁻¹, 2⁻¹) u - sqr lfP (n + 1) (lfForm m k a 1) (2⁻¹, 2⁻¹) (2⁻¹, 2⁻¹) u) = … + lfSign k * sqr lfP (n + 1) (lfForm m k a 0) (-2⁻¹, 2⁻¹) (-2⁻¹, 2⁻¹) u + -(lfSign k * sqr lfP (n + 1) (lfForm m k a 1) (2⁻¹, 2⁻¹) (2⁻¹, 2⁻¹) u) -/ ring

end

variable (hn : lfN ≤ n)
include hn

theorem le_full : Le (full n (lfSmall g 0) v) (full n (lfLarge g 0 0) v) := fun x => by
  --> ⊢ (quad x) (full n (lfSmall g 0) v) ≤ (quad x) (full n (lfLarge g 0 0) v)
  simp only [full, map_add, span_small, span_large, map_blend, small_vac h (k := 0) (by decide)]
  refine add_le_add_left (blend_le fun a ha b hb => ?_) _
  --> a : ℕ;  ha : a < lfItems 0 0;  b : ℕ;  hb : b < lfItems 1 0
  --> ⊢ (quad x) (if 0 = 3 then (mark 0 0 a 0) ((mark 1 0 b 1) (plain 0 n)) + (mark 0 0 a 1) ((mark 1 0 b 0) (plain 0 n)) else (mark 0 0 a 1) ((mark 1 0 b 1) (plain 0 n))) ≤ (quad x) ((mark 0 0 a 0) ((mark 1 0 b 0) (plain 0 n))) + (quad x) ((mark 0 0 a 0) ((↑0 * lfScalar 1 0 b 0) • plain 0 n)) + (quad x) ((↑0 * lfScalar 0 0 a 0) • ((mark 1 0 b 0) (plain 0 n) + (↑(0 - 1) * lfScalar 1 0 b 0) • plain 0 n))
  have p := @rho_psd _ _ n (isFar h)
  --> p : (kroneckerMap (fun x1 x2 => x1 * x2) (rho sites 3 n) (rho sites 3 n)).PosSemidef
  simpa using Le.mark h two_pos hn ((mark_psd h one_lt_two p (by decide) hb).2 (by decide)) ha
    (.mark h one_lt_two hn p hb fun _ => le_rfl) x

theorem flow_full : Flow sites 3 (full n (lfLarge g 3 0) v) (full n (lfDamp g) 0) (full n (lfLarge g 3 1) (lfLarge g 3 1 0 0)) := fun x => by
  --> ⊢ (quad x) ((drift (gCas sites 3 n)) (full n (lfLarge g 3 0) v) + full n (lfDamp g) 0 + (pair 1 (gPsi sites 3 n) (gPsi sites 3 n)) (full n (lfLarge g 3 1) (lfLarge g 3 1 0 0))) ≤ 0
  have p := @rho_psd _ _ n (isFar h)
  --> p : (kroneckerMap (fun x1 x2 => x1 * x2) (rho sites 3 n) (rho sites 3 n)).PosSemidef
  have h1 := (blend_le (g := g) fun a ha b hb => Flow.mark h two_pos hn (mark_psd h one_lt_two p (by decide) hb).1 ha
    (.mark h one_lt_two hn p hb (flow_rho (isFar h))) x).trans_eq blend_zero
  have h2 := count_ge h x (abs_nonneg (lfSmall g 3 3 0)) (abs_nonneg (lfSmall g 3 0 3))
  --> h2 : 0 ≤ (quad x) (full n (fun i j => -(|lfSmall g 3 3 0| + |lfSmall g 3 0 3|) * lfAt 0 0 i j + |lfSmall g 3 3 0| * lfAt 3 0 i j + |lfSmall g 3 0 3| * lfAt 0 3 i j + 0 * lfAt 3 3 i j) 0)
  have h3 : drift (gCas sites 3 n) (single 0 0 1) = 0 := by
    simp [drift, pair_apply, both_def, vac_kron, kron_simp _ 0 _ 0, show vacOp n n * (gCas sites 3 n)ᵀ = 0 by simp [← transpose_inj (B := 0)]]
  have h4 : lfSmall g 3 0 0 = 0 := sum_eq_zero fun a ha => sum_eq_zero fun b hb => by
    --> a : ℕ;  ha : a ∈ range (lfItems 0 3);  b : ℕ;  hb : b ∈ range (lfItems 1 3)
    --> ⊢ (|lfMix g a b| * if 3 = 3 then lfItem 0 3 a 0 0 * lfItem 1 3 b 1 0 + lfItem 0 3 a 1 0 * lfItem 1 3 b 0 0 else lfItem 0 3 a 1 0 * lfItem 1 3 b 1 0) = 0
    simp [h.2.2.1 0 two_pos 3 (by decide) a (mem_range.1 ha), h.2.2.1 1 one_lt_two 3 (by decide) b (mem_range.1 hb)]
  unfold lfDamp
  --> ⊢ (quad x) (… + full n (fun i j => lfSmall g 3 i j + |lfSmall g 3 3 0| * (lfAt 0 0 i j - lfAt 3 0 i j) + |lfSmall g 3 0 3| * (lfAt 0 0 i j - lfAt 0 3 i j)) 0 + …) ≤ 0
  simp only [full, span_lin 0, span_lin _ _ 0, span_small, span_large, map_add, map_sub, map_smul, map_blend, h3, h4, if_true,
    ← fun F G => (@blend_lin g 3 0 F G).1] at h1 h2 ⊢
  --> h2 : 0 ≤ … • (quad x) (span n (lfAt 0 0)) + |lfSmall g 3 3 0| • (quad x) (span n (lfAt 3 0)) + |lfSmall g 3 0 3| • (quad x) (span n (lfAt 0 3)) + 0 • (quad x) (span n (lfAt 3 3)) + (0 - (-(|lfSmall g 3 3 0| + |lfSmall g 3 0 3|) * lfAt 0 0 0 0 + |lfSmall g 3 3 0| * lfAt 3 0 0 0 + |lfSmall g 3 0 3| * lfAt 0 3 0 0 + 0 * lfAt 3 3 0 0)) • (quad x) (single 0 0 1)
  --> ⊢ (long)
  simp [lfAt, show blend g 3 (fun _ _ => (0 : ℝ)) = 0 from blend_zero] at h1 h2 ⊢
  --> h2 : 0 ≤ (-|lfSmall g 3 0 3| + -|lfSmall g 3 3 0|) * (quad x) (span n (lfAt 0 0)) + |lfSmall g 3 3 0| * (quad x) (span n (lfAt 3 0)) + |lfSmall g 3 0 3| * (quad x) (span n (lfAt 0 3)) + … * (quad x) (single 0 0 1)
  --> ⊢ (long)
  linear_combination h1 + h2

theorem push_full (hk : k = 1 ∨ k = 2) :
    Push sites 3 (lfSign k) (full _ (lfSmall g k) v) fun t => full n (lfLarge g k t) (lfEmpty g k t v) := fun x => by
  --> ⊢ 0 ≤ (quad x) (lfSign k • ((stack fun t => full n (lfLarge g k t) (lfEmpty g k t v)) - (SD.sq (kroneckerMap (fun x1 x2 => x1 * x2) (shove sites 3 n) (shove sites 3 n))) (full (n + 1) (lfSmall g k) v)))
  have p := @rho_psd _ _ (n + 1) (isFar h)
  --> p : (kroneckerMap (fun x1 x2 => x1 * x2) (rho sites 3 (n + 1)) (rho sites 3 (n + 1))).PosSemidef
  have h1 := blend_zero.symm.trans_le <| blend_le (g := g) fun a ha b hb => Push.mark h two_pos hn hk ha
    (.mark h one_lt_two hn hk hb (push_rho (isFar h) (sites_lag hn)) p) ((mark_psd h one_lt_two p (by omega) hb).2 (by omega)) x
  have h2 {n i} : gTake sites i n false * vacOp _ 0 = vacOp n 0 ∧ gTake sites i n true * vacOp _ 0 = 0 := by
    induction n generalizing i with rw [vacOp_rows]
    --> hn : lfN ≤ n;  x : Pat (n + 1) → ℝ
    --> p : (kroneckerMap (fun x1 x2 => x1 * x2) (rho sites 3 (n + 1)) (rho sites 3 (n + 1))).PosSemidef
    --> ⊢ gTake sites i 0 false * rows (vacOp 0 0) 0 = vacOp 0 0 ∧ gTake sites i 0 true * rows (vacOp 0 0) 0 = 0
    | zero => simp [gTake, take0, take1]
    --> ih : ∀ {i : ℕ}, gTake sites i n false * vacOp (n + 1) 0 = vacOp n 0 ∧ gTake sites i n true * vacOp (n + 1) 0 = 0
    --> ⊢ gTake sites i (n + 1) false * rows (vacOp (n + 1) 0) 0 = vacOp (n + 1) 0 ∧ gTake sites i (n + 1) true * rows (vacOp (n + 1) 0) 0 = 0
    | succ n ih => simp [gTake, ih, ← vacOp_rows n]
  --> h2 : ∀ {n i : ℕ}, gTake sites i n false * vacOp (n + 1) 0 = vacOp n 0 ∧ gTake sites i n true * vacOp (n + 1) 0 = 0
  have e {m k} (A : Mat m k) (e : A * vacOp _ 0 = vacOp _ _) : SD.sq (A ⊗ₖ A) (single 0 0 1) = single 0 0 1 := by
    have : A * vacOp _ _ * Aᵀ = vacOp _ _ := by simpa [Matrix.mul_assoc, ← Matrix.mul_assoc (vacOp _ 0)] using congr($e * $eᵀ)
    --> this : A * vacOp k k * Aᵀ = vacOp m m
    simp only [both_def, vac_kron, ← kroneckerMap_transpose, ← mul_kronecker_mul, this]
  have h3 := (e (shove sites 3 n) (by simp [shove, h2, ← vacOp_rows])).trans (e (k := n) (rows 1 0) (by simp [vacOp_rows])).symm
  --> h3 : (SD.sq (kroneckerMap (fun x1 x2 => x1 * x2) (shove sites 3 n) (shove sites 3 n))) (single 0 0 1) = (SD.sq (kroneckerMap (fun x1 x2 => x1 * x2) (rows 1 0) (rows 1 0))) (single 0 0 1)
  simp only [stack_eq, full, span_small, span_large, map_add, map_sub, map_smul, map_blend, h3, small_vac h (k := k) (by omega),
    if_neg (show k ≠ 3 by omega), ← blend_lin 0, ← blend_lin (lfSign k) _ 0, lfEmpty, one_ne_zero, two_ne_zero, ↓reduceIte] at h1 ⊢
  simp only [smul_eq_mul] at h1 ⊢
  linear_combination h1

def tables : Tables := ⟨lfOmega, lfFlows, lfPushes, lfFlow, lfPush, lfNorm, lfTable 2⟩

theorem legAt (hl : lfN < n) : LegAt sites 3 lfN tables (fun p => wt 0 0 p.1 p.2) (fun p => wt 1 0 p.1 p.2) vertex table
    (fun _ => zed 0) (fun _ => zed 1) n := by
  have s (n c) : (table n c)ᵀ = table n c := (transpose_sum ..).trans <| sum_congr rfl fun w _ => by
    --> hn : lfN ≤ n✝;  hl : lfN < n✝;  c : ℕ → ℝ;  w : ℕ;  x✝ : w ∈ range lfOmega
    --> ⊢ (c w • vertex n w)ᵀ = c w • vertex n w
    cases w <;> simp [vertex, full_symm h]
  have t {m n} (A B : Matrix (Pat m) (Pat n) ℝ) (V) : (both A B V)ᵀ = both B A Vᵀ := by mat_simp [both_def]
  have le {n} {V W : Two n n} (e : (W - V)ᵀ = W - V) (h : Le V W) : V ≤ W := psd_iff.2 ⟨e, by simpa [Le] using h⟩
  obtain ⟨F, P, L, B, -⟩ := h.2.2.2.2
  --> F : ∀ i < lfLabels, ∀ j < lfLabels, ∀ g < lfFlows, lfHave (g + 4) 0 i j = lfLarge (g + 4) 3 0 i j * lfDen i j ∧ lfBelow (g + 4) 1 i j (lfDamp (g + 4) i j) 0 = 1 ∧ lfBelow (g + 4) 2 i j (lfLarge (g + 4) 3 1 i j) (lfLarge (g + 4) 3 1 0 0) = 1
  --> P : ∀ i < lfLabels, ∀ j < lfLabels, ∀ g < lfPushes, lfBelow (lfFlows + g + 4) 0 i j (lfSmall (lfFlows + g + 4) 2 i j) (lfPush g 0 0) = 1 ∧ ∀ t < 3, lfAbove (lfFlows + g + 4) (t + 1) i j (lfLarge (lfFlows + g + 4) 2 t i j) (lfEmpty (lfFlows + g + 4) 2 t (lfPush g 0 0)) = 1
  --> L : ∀ i < lfLabels, ∀ j < lfLabels, lfBelow 0 0 i j (lfSmall 0 0 i j) (lfPark 1 4) = 1 ∧ lfLarge 0 0 0 i j ≤ lfZ 1 i j ∧ lfZ 0 i j ≤ lfSmall 1 0 i j ∧ lfAbove 1 0 i j (lfLarge 1 0 0 i j) (lfPark 0 4) = 1
  --> B : ∀ i < lfLabels, ∀ j < lfLabels, lfAbove 3 0 i j (lfSmall 3 1 i j) (lfPark 0 4) = 1 ∧ lfSmall 2 1 i j ≤ lfZ 1 i j ∧ ∀ t < 3, lfZ 0 i j ≤ lfLarge 3 1 t i j ∧ lfPark 0 4 ≤ lfEmpty 3 1 t (lfPark 0 4) ∧ lfBelow 2 t i j (lfLarge 2 1 t i j) (lfEmpty 2 1 t (lfPark 1 4)) = 1
  have back (g v x) := @push_full g 1 n v h hn (.inl rfl) x
  --> back : ∀ (g : ℕ) (v : ℝ) (x : Pat (n + 1) → ℝ), 0 ≤ (quad x) (lfSign 1 • ((stack fun t => full n (lfLarge g 1 t) (lfEmpty g 1 t v)) - (SD.sq (kroneckerMap (fun x1 x2 => x1 * x2) (shove sites 3 n) (shove sites 3 n))) (full (n + 1) (lfSmall g 1) v)))
  simp [lfSign] at back
  --> back : ∀ (g : ℕ) (v : ℝ) (x : Pat (n + 1) → ℝ), (quad x) … ≤ (quad x) (… (full (n + 1) (lfSmall g 1) v))
  refine ⟨fun w _ => PosSemidef.nonneg ?_, fun w _ p => ?_, zed_pos h two_pos, fun g hg => le ?_ fun x => ?_, fun g hg => ?_, ?_, ?_, ?_, ?_,
    boxH h hl, boxP h hl⟩
  --> w : ℕ;  x✝ : w < tables.Ω  ⊢ PosSemidef (vertex n w)
  · cases w <;> refine full_psd h fun _ _ _ _ => ⟨?_, by simp⟩
    --> x✝⁴ : 0 < tables.Ω;  x✝² : x✝³ < lfLabels;  x✝ : x✝¹ < lfLabels  ⊢ 0 ≤ 0 x✝³ x✝¹
    exacts [le_rfl, by unfold lfDen lfChi; /-> x✝⁴ : n✝ + 1 < tables.Ω  ⊢ 0 ≤ (∑ n ∈ range (lfSize 6), 256 ^ n * ↑(lfByte n (n✝ + 1) x✝³ x✝¹)) / (∑ n ∈ range (lfSize 6), 256 ^ n * ↑(lfByte n 0 x✝³ x✝¹) + 1) -/ positivity]
  --> w : ℕ;  x✝ : w < tables.Ω;  p : Side n n  ⊢ vertex n w p p ≠ 0 → (p = 0 ↔ w = 0)
  · cases w <;> simp +contextual [vertex, full_eq, Matrix.sum_apply, single_apply, eq_comm (b := p), not_imp_not, basic_vac]
  --> g : ℕ;  hg : g < tables.flows  ⊢ (long)
  · simp [s, t]; exact add_comm ..
  --> g : ℕ;  hg : g < tables.flows;  x : Pat n → ℝ  ⊢ (long)
  · have := @flow_full (g + 4) n (lfTable (g + 4) 0 0) h hn x
    --> this : (quad x) ((drift (gCas sites 3 n)) (full n (lfLarge (g + 4) 3 0) (lfTable (g + 4) 0 0)) + full n (lfDamp (g + 4)) 0 + (pair 1 (gPsi sites 3 n) (gPsi sites 3 n)) (full n (lfLarge (g + 4) 3 1) (lfLarge (g + 4) 3 1 0 0))) ≤ 0
    --> ⊢ (long)
    have e : full n (lfLarge (g + 4) 3 0) (lfTable (g + 4) 0 0) = table n (lfTable (g + 4) 0) := by
      simp only [table_eq, full_eq]
      --> ⊢ ∑ i ∈ range lfLabels, ∑ j ∈ range lfLabels, lfLarge (g + 4) 3 0 i j • basic n i j + lfTable (g + 4) 0 0 • single 0 0 1 = ∑ i ∈ range lfLabels, ∑ j ∈ range lfLabels, (lfHave (g + 4) 0 i j / lfDen i j) • basic n i j + lfTable (g + 4) 0 0 • single 0 0 1
      congr! 4 with i hi j hj
      --> i : ℕ;  hi : i ∈ range lfLabels;  j : ℕ;  hj : j ∈ range lfLabels
      --> ⊢ lfLarge (g + 4) 3 0 i j = lfHave (g + 4) 0 i j / lfDen i j
      exact eq_div_of_mul_eq den_pos.ne' (F i (mem_range.1 hi) j (mem_range.1 hj) g hg).1.symm
    have k := below (n := n) h fun i hi j hj => (F i hi j hj g hg).2.2
    --> k : Le (table n (lfTable (g + 4) 2)) (full n (lfLarge (g + 4) 3 1) (lfLarge (g + 4) 3 1 0 0))
    --> ⊢ (long)
    simp only [e, map_add, drift, LinearMap.add_apply, pair_apply] at this
    grw [← k.both _ x, ← k.both _ x, ← below h (fun i hi j hj => (F i hi j hj g hg).2.1) x] at this
    mat_simp [both_def, show tables.flow g = lfTable (g + 4) from rfl] at this ⊢
    linear_combination this
  --> g : ℕ;  hg : g < tables.pushes
  --> ⊢ (SD.sq (kroneckerMap (fun x1 x2 => x1 * x2) (shove sites 3 n) (shove sites 3 n))) (table (n + 1) (tables.push g 0)) ≤ stack fun t => table n (tables.push g (t + 1))
  all_goals refine le (by simp [stack_eq, s, t]) fun x => ?_
  --> x : Pat (n + 1) → ℝ  ⊢ (quad x) (… (table (n + 1) (tables.push g 0))) ≤ (quad x) (stack …)
  · have := @push_full (lfFlows + g + 4) 2 n (lfPush g 0 0) h hn (.inr rfl) x
    --> this : 0 ≤ (quad x) (lfSign 2 • ((stack fun t => full n (lfLarge (lfFlows + g + 4) 2 t) (lfEmpty (lfFlows + g + 4) 2 t (lfPush g 0 0))) - (SD.sq (kroneckerMap (fun x1 x2 => x1 * x2) (shove sites 3 n) (shove sites 3 n))) (full (n + 1) (lfSmall (lfFlows + g + 4) 2) (lfPush g 0 0))))
    simp [lfSign] at this
    --> this : (quad x) (… …) ≤ (quad x) (stack fun t => full n (lfLarge (lfFlows + g + 4) 2 t) (lfEmpty (lfFlows + g + 4) 2 t (lfPush g 0 0)))
    exact ((below h fun i hi j hj => (P i hi j hj g hg).1).both _ x).trans <| this.trans <|
      Le.stack (fun t ht => above h fun i hi j hj => (P i hi j hj g hg).2 t ht) x
  --> x : Pat n → ℝ  ⊢ (quad x) (table n (tables.norm 0)) ≤ (quad x) (diagonal (zed 1))
  all_goals rw [zed_eq (by decide)]
  --> ⊢ (quad x) (table n (tables.norm 0)) ≤ (quad x) (full n (lfZ 1) (lfPark 1 4))
  · exact (below h (fun i hi j hj => (L i hi j hj).1) x).trans <| (le_full h hn x).trans <|
      full_le h (fun i hi j hj => ⟨(L i hi j hj).2.1, le_rfl⟩) x
  --> ⊢ (quad x) (full n (lfZ 0) (lfPark 0 4)) ≤ (quad x) (table n (tables.norm 1))
  · exact (full_le h (fun i hi j hj => ⟨(L i hi j hj).2.2.1, le_rfl⟩) x).trans <| (le_full h hn x).trans <|
      above h (fun i hi j hj => (L i hi j hj).2.2.2) x
  --> x : Pat (n + 1) → ℝ
  --> ⊢ (quad x) (stack fun t => table n (tables.top t)) ≤ (quad x) ((SD.sq (kroneckerMap (fun x1 x2 => x1 * x2) (shove sites 3 n) (shove sites 3 n))) (full (n + 1) (lfZ 1) (lfPark 1 4)))
  · exact (Le.stack (fun t ht => below h fun i hi j hj => ((B i hi j hj).2.2 t ht).2.2) x).trans <| (back ..).trans <|
      (full_le h fun i hi j hj => ⟨(B i hi j hj).2.1, le_rfl⟩).both _ x
  --> x : Pat (n + 1) → ℝ
  --> ⊢ (quad x) (stack fun x => full n (lfZ 0) (lfPark 0 4)) ≤ (quad x) ((SD.sq (kroneckerMap (fun x1 x2 => x1 * x2) (shove sites 3 n) (shove sites 3 n))) (table (n + 1) (tables.norm 3)))
  · exact (Le.stack (fun t ht => full_le h fun i hi j hj => ((B i hi j hj).2.2 t ht).imp_right (·.1)) x).trans <| (back ..).trans <|
      (above h fun i hi j hj => (B i hi j hj).1).both _ x

omit hn in
theorem leg : Leg sites 3 lfN tables (fun p => wt 0 0 p.1 p.2) fun p => wt 1 0 p.1 p.2 :=
  ⟨vertex, _, _, lfN + 1, fun _ e => legAt h (Nat.le_of_lt e) e⟩

end

end SB.Lg

end

section -- Wn.Num


def Wn.Num.Facts : Prop :=
  ((Numerics.«nmZ» = (1 : ℕ)) ∧ ((∀ «l» : ℕ, «l» < (2 : ℕ) → ((Numerics.«nmWin» «l») ≤ (2 : ℕ))) ∧ (∀ «n» : ℕ, «n» < (2 : ℕ) → ((∑ «s» ∈ Finset.range (32 : ℕ), ((Numerics.«wnMult» («n» + (2 : ℕ)) «s») * (Numerics.«wnDim» («n» + (2 : ℕ)) «s»))) = ((16 : ℕ) ^ («n» + (2 : … (the rest restates the numerics in Lean)

theorem Wn.Num.facts (h : _root_.Facts) : Wn.Num.Facts :=
  And.intro h.2.2.2.2.2.2.2.2.2.2.2.2.2.2.2.2.2.2.2.2.2.2.2.2.2.2.2.2.2.2.2.2.2.2.2.2.1 <| And.intro h.2.2.2.2.2.2.2.2.2.2.2.2.2.2.2.2.2.2.2.2.2.2.2.2.2.2.2.2.2.2.2.2.2.2.2.2.2.1 <| And.intro h.2.2.2.2.2.2.2.2.2.2.2.2.2.2.2.2.2.2.2.2.2.2.2.2.2.2.2.2.2.2.2.2.2.2.2.2.2.2.1 <| And.intro h.2.2.2.2.2.2.2.2.2.2.2.2.2.2.2.2.2.2.2.2.2.2.2.2.2.2.2.2.2.2.2.2.2.2.2.2.2.2.2.1 <| And.intro h.2.2.2.2.2.2.2.2.2.2.2.2.2.2.2.2.2.2.2.2.2.2.2.2.2.2.2.2.2.2.2.2.2.2.2.2.2.2.2.2.1 <| And.intro h.2.2.2.2.2.2.2.2.2.2.2.2.2.2.2.2.2.2.2.2.2.2.2.2.2.2.2.2.2.2.2.2.2.2.2.2.2.2.2.2.2.1 <| And.intro h.2.2.2.2.2.2.2.2.2.2.2.2.2.2.2.2.2.2.2.2.2.2.2.2.2.2.2.2.2.2.2.2.2.2.2.2.2.2.2.2.2.2.1 <| And.intro h.2.2.2.2.2.2.2.2.2.2.2.2.2.2.2.2.2.2.2.2.2.2.2.2.2.2.2.2.2.2.2.2.2.2.2.2.2.2.2.2.2.2.2.1 <| And.intro h.2.2.2.2.2.2.2.2.2.2.2.2.2.2.2.2.2.2.2.2.2.2.2.2.2.2.2.2.2.2.2.2.2.2.2.2.2.2.2.2.2.2.2.2.1 <| trivial

end

section -- Wn.Core



/-! The fixed-point check of one sector at one pair of vertices. -/

namespace SB.Wn
open Finset Numerics
open scoped Ci

noncomputable section
variable {x y t : ℝ} {a b c d m n o p s v w : ℕ}

def Near (x : ℝ) (a b : ℕ) : Prop := b ≠ 0 → |x * 70368744177664 - a| ≤ b - a

theorem near_fix (h : p = 0 ∨ p = wnFix x) : Near x (p - 1) p := by
  unfold wnFix at h
  --> h : p = 0 ∨ p = have y := x * 70368744177664; have n := wnSeek (wnCut oO (y + oR)); if |y - ↑n| < 1 then n + 1 else 0
  generalize wnSeek _ = n at h
  --> n : ℕ
  intro e
  --> e : p ≠ 0  ⊢ |x * 70368744177664 - ↑(p - 1)| ≤ ↑p - ↑(p - 1)
  obtain rfl := h.resolve_left e
  --> h : (have y := x * 70368744177664; …) = 0 ∨ (have y := x * 70368744177664; have n := wnSeek (wnCut oO (y + oR)); if |y - ↑n| < 1 then n + 1 else 0) = have y := x * 70368744177664; have n := wnSeek (wnCut oO (y + oR)); if |y - ↑n| < 1 then n + 1 else 0
  --> e : (have y := x * 70368744177664; have n := wnSeek (wnCut oO (y + oR)); if |y - ↑n| < 1 then n + 1 else 0) ≠ 0
  --> ⊢ |x * 70368744177664 - ↑((have y := x * 70368744177664; have n := wnSeek (wnCut oO (y + oR)); if |y - ↑n| < 1 then n + 1 else 0) - 1)| ≤ ↑(have y := x * 70368744177664; have n := wnSeek (wnCut oO (y + oR)); if |y - ↑n| < 1 then n + 1 else 0) - ↑((have y := x * 70368744177664; have n := wnSeek (wnCut oO (y + oR)); if |y - ↑n| < 1 then n + 1 else 0) - 1)
  have := (ite_ne_right_iff.1 e).1
  --> this : |x * 70368744177664 - ↑(wnSeek (wnCut oO (x * 70368744177664 + oR)))| < 1
  simpa [this] using this.le

theorem mul_near (a b) : (wnMul a b * 2 ^ 46 : ℝ) ≤ a * b ∧ (a * b : ℝ) ≤ (wnMul a b + 2) * 2 ^ 46 := by
  have h (K) : a * b = (a / K * (b / K) * K + (a / K * (b % K) + a % K * (b / K))) * K + a % K * (b % K) := by
    conv_lhs => rw [← a.div_add_mod K, ← b.div_add_mod K]
    --> ⊢ (K * (a / K) + a % K) * (K * (b / K) + b % K) = …
    ring
  specialize h 8388608
  --> h : a * b = (a / 8388608 * (b / 8388608) * 8388608 + (a / 8388608 * (b % 8388608) + a % 8388608 * (b / 8388608))) * 8388608 + a % 8388608 * (b % 8388608)
  have k (a) : a % 8388608 < 8388608 := by omega
  have := Nat.mul_lt_mul'' (k a) (k b)
  --> this : a % 8388608 * (b % 8388608) < 8388608 * 8388608
  norm_cast; unfold wnMul; /-> ⊢ (a / 8388608 * (b / 8388608) + (a / 8388608 * (b % 8388608) + a % 8388608 * (b / 8388608)) / 8388608) * 2 ^ 46 ≤ a * b ∧ a * b ≤ (a / 8388608 * (b / 8388608) + (a / 8388608 * (b % 8388608) + a % 8388608 * (b / 8388608)) / 8388608 + 2) * 2 ^ 46 -/ omega

theorem Near.mul (h : Near x a b) (k : Near y c d) : Near (x * y) (wnMul a c) (wnUp b d) := by
  unfold wnUp; split_ifs with e <;> intro z
  --> e : b = 0 ∨ d = 0;  z : 0 ≠ 0  ⊢ |x * y * 70368744177664 - ↑(wnMul a c)| ≤ ↑0 - ↑(wnMul a c)
  · contradiction
  --> e : ¬(b = 0 ∨ d = 0);  z : wnMul b d + 2 ≠ 0
  --> ⊢ |x * y * 70368744177664 - ↑(wnMul a c)| ≤ ↑(wnMul b d + 2) - ↑(wnMul a c)
  rw [not_or] at e
  --> e : ¬b = 0 ∧ ¬d = 0
  have this (x y : ℝ) (h : |x| ≤ b - a) (k : |y| ≤ d - c) : |x * y + a * y + c * x| ≤ b * d - a * c := by
    have := (abs_nonneg _).trans h
    --> this : 0 ≤ ↑b - ↑a
    grw [abs_add_three, abs_mul, abs_mul, abs_mul, h, k, Nat.abs_cast, Nat.abs_cast]; /-> ⊢ (↑b - ↑a) * (↑d - ↑c) + ↑a * (↑d - ↑c) + ↑c * (↑b - ↑a) ≤ ↑b * ↑d - ↑a * ↑c -/ linarith
  have := abs_le.1 (this _ _ (h e.1) (k e.2))
  --> this : -(↑b * ↑d - ↑a * ↑c) ≤ (x * 70368744177664 - ↑a) * (y * 70368744177664 - ↑c) + ↑a * (y * 70368744177664 - ↑c) + ↑c * (x * 70368744177664 - ↑a) ∧ (x * 70368744177664 - ↑a) * (y * 70368744177664 - ↑c) + ↑a * (y * 70368744177664 - ↑c) + ↑c * (x * 70368744177664 - ↑a) ≤ ↑b * ↑d - ↑a * ↑c
  push_cast [abs_le]
  --> ⊢ -(↑(wnMul b d) + 2 - ↑(wnMul a c)) ≤ … ∧ x * y * 70368744177664 - ↑(wnMul a c) ≤ ↑(wnMul b d) + 2 - ↑(wnMul a c)
  constructor <;> linarith only [this, mul_near a c, mul_near b d]

theorem Near.scale (h : Near x a b) (k : d ≠ 0 → |y * 2 ^ 46 + 2 ^ 63 - p| ≤ (d : ℝ)) (e : wnScale o a b p d ≠ 0) :
    |x * y * 2 ^ 24 - (wnScale o a b p d - o)| ≤ 1 := by
  generalize hz : wnScale o a b p d = z at e
  --> z : ℕ;  hz : wnScale o a b p d = z;  e : z ≠ 0  ⊢ |x * y * 2 ^ 24 - (↑z - ↑o)| ≤ 1
  unfold wnScale wnApart at hz
  --> hz : (have m := max p 9223372036854775808 - min p 9223372036854775808; have a := wnMul a m; have c := (a + 2097152) / 4194304; if b = 0 ∨ d = 0 ∨ a + 2097152 < wnUp b (m + d) then 0 else o + c - (1 - p / 9223372036854775808) * (2 * c)) = z
  extract_lets m u c at hz
  --> m u c : ℕ;  hz : (if b = 0 ∨ d = 0 ∨ u + 2097152 < wnUp b (m + d) then 0 else …) = z
  split_ifs at hz with g
  --> g : b = 0 ∨ d = 0 ∨ u + 2097152 < wnUp b (m + d);  hz : 0 = z
  · exact (e hz.symm).elim
  --> g : ¬(b = 0 ∨ d = 0 ∨ u + 2097152 < wnUp b (m + d))
  --> hz : o + c - (1 - p / 9223372036854775808) * (2 * c) = z
  push Not at g
  --> g : b ≠ 0 ∧ d ≠ 0 ∧ wnUp b (m + d) ≤ u + 2097152
  have k := abs_le.1 (k g.2.1)
  --> k : -↑d ≤ y * 2 ^ 46 + 2 ^ 63 - ↑p ∧ y * 2 ^ 46 + 2 ^ 63 - ↑p ≤ ↑d
  have key (y : ℝ) (k : |y * 70368744177664 - m| ≤ (d : ℝ)) : |x * y * 2 ^ 24 - c| ≤ 1 := by
    have := abs_le.1 (h.mul (c := m) (d := m + d) (fun _ => by simpa using k) (by simp [wnUp, g]))
    --> this : -(↑(wnUp b (m + d)) - ↑(wnMul a m)) ≤ x * y * 70368744177664 - ↑(wnMul a m) ∧ x * y * 70368744177664 - ↑(wnMul a m) ≤ ↑(wnUp b (m + d)) - ↑(wnMul a m)
    have r : wnUp b (m + d) ≤ u + 2 ^ 21 ∧ c * 2 ^ 22 ≤ u + 2 ^ 21 ∧ u ≤ c * 2 ^ 22 + 2 ^ 21 := by clear hz; omega
    rify at r
    --> r : ↑(wnUp b (m + d)) ≤ ↑u + 2 ^ 21 ∧ ↑c * 2 ^ 22 ≤ ↑u + 2 ^ 21 ∧ ↑u ≤ ↑c * 2 ^ 22 + 2 ^ 21
    exact abs_le.2 ⟨by linarith only [this, r], by linarith only [this, r]⟩
  obtain r | r : p = 2 ^ 63 + m ∧ z = o + c ∨ p + m = 2 ^ 63 ∧ z + c = o := by
    clear_value c; clear g
    obtain r | r : 1 - p / 9223372036854775808 = 0 ∨ 1 - p / 9223372036854775808 = 1 := by omega
    all_goals rw [r] at hz; omega
  all_goals rify at r
  --> r : ↑p = 2 ^ 63 + ↑m ∧ ↑z = ↑o + ↑c
  · simpa [r.2] using key y (abs_le.2 ⟨by linarith only [k, r], by linarith only [k, r]⟩)
  --> r : ↑p + ↑m = 2 ^ 63 ∧ ↑z + ↑c = ↑o
  · rw [← abs_neg, ← r.2]
    --> ⊢ |(-(x * y * 2 ^ 24 - (↑z - (↑z + ↑c))))| ≤ 1
    exact (congrArg _ (by ring)).trans_le (key (-y) (abs_le.2 ⟨by linarith only [k, r], by linarith only [k, r]⟩))

theorem Near.both (h : Near x (a - 1) a) (k : Near y (b - 1) b) : Near (x * y) (wnBoth 0 a b) (wnBoth 1 a b) := h.mul k

def Packed (x : ℝ) (a : ℕ) : Prop := a / 2 < 2 ^ 62 → |x * 2 ^ 46 - (-1) ^ a * (a / 2 : ℕ)| ≤ 1

theorem Near.shift (h : Near (x + 131072) (p - 1) p) (e : min p 1 ≠ 0) : |x * 2 ^ 46 + 2 ^ 63 - (p - 1 : ℕ)| ≤ ((min p 1 : ℕ) : ℝ) := by
  rw [show min p 1 = p - (p - 1) by omega, Nat.cast_sub (p.sub_le 1)]
  --> ⊢ |x * 2 ^ 46 + 2 ^ 63 - ↑(p - 1)| ≤ ↑p - ↑(p - 1)
  exact (congrArg _ (by ring)).trans_le (h (by omega))

theorem packed : Packed x (wnPack x) := fun h => by
  --> ⊢ |x * 2 ^ 46 - (-1) ^ wnPack x * ↑(wnPack x / 2)| ≤ 1
  have k := (near_fix (x := x + 131072) (.inr rfl)).shift
  --> k : min (wnFix (x + 131072)) 1 ≠ 0 → |x * 2 ^ 46 + 2 ^ 63 - ↑(wnFix (x + 131072) - 1)| ≤ ↑(min (wnFix (x + 131072)) 1)
  generalize e : wnPack x = a at *
  --> a : ℕ;  e : wnPack x = a;  h : a / 2 < 2 ^ 62  ⊢ |x * 2 ^ 46 - (-1) ^ a * ↑(a / 2)| ≤ 1
  simp only [wnPack, wnApart] at e
  --> e : 2 * (max (wnFix (x + 131072) - 1) 9223372036854775808 - min (wnFix (x + 131072) - 1) 9223372036854775808) + (1 - (wnFix (x + 131072) - 1) / 9223372036854775808) = a
  generalize wnFix _ = p at *
  --> p : ℕ;  k : min p 1 ≠ 0 → |x * 2 ^ 46 + 2 ^ 63 - ↑(p - 1)| ≤ ↑(min p 1)
  --> e : 2 * (max (p - 1) 9223372036854775808 - min (p - 1) 9223372036854775808) + (1 - (p - 1) / 9223372036854775808) = a
  rw [show min p 1 = 1 by omega, Nat.cast_one] at k
  --> k : 1 ≠ 0 → |x * 2 ^ 46 + 2 ^ 63 - ↑(p - 1)| ≤ 1
  refine (congrArg _ ?_).trans_le (k one_ne_zero)
  --> ⊢ x * 2 ^ 46 - (-1) ^ a * ↑(a / 2) = x * 2 ^ 46 + 2 ^ 63 - ↑(p - 1)
  generalize p - 1 = p at *
  --> k : 1 ≠ 0 → |x * 2 ^ 46 + 2 ^ 63 - ↑p| ≤ 1
  --> e : 2 * (max p 9223372036854775808 - min p 9223372036854775808) + (1 - p / 9223372036854775808) = a
  --> ⊢ x * 2 ^ 46 - (-1) ^ a * ↑(a / 2) = x * 2 ^ 46 + 2 ^ 63 - ↑p
  obtain r | r : a % 2 = 0 ∧ p = 2 ^ 63 + a / 2 ∨ a % 2 = 1 ∧ p + a / 2 = 2 ^ 63 := by
    obtain r | r : 1 - p / 9223372036854775808 = 0 ∨ 1 - p / 9223372036854775808 = 1 := by clear e; omega
    all_goals rw [r] at e; omega
  all_goals rw [neg_one_pow_eq_pow_mod_two, r.1]; replace r := congrArg (Nat.cast (R := ℝ)) r.2; push_cast at r; linarith only [r]

theorem Packed.mul (h : Packed x a) (k : Packed y b) (e : a / 2 < 2 ^ 62 ∧ b / 2 < 2 ^ 62 ∧ a / 2 ≤ c * 2 ^ 46) :
    |x * y * 2 ^ 46 + (c * (b / 2 : ℕ) + 1) - wnTerm c a b| ≤ ((a / 2 : ℕ) + (b / 2 : ℕ) + 1) / 2 ^ 46 + (1 : ℝ) := by
  have M := mul_near (a / 2) (b / 2)
  --> M : ↑(wnMul (a / 2) (b / 2)) * 2 ^ 46 ≤ ↑(a / 2) * ↑(b / 2) ∧ ↑(a / 2) * ↑(b / 2) ≤ (↑(wnMul (a / 2) (b / 2)) + 2) * 2 ^ 46
  have T : (wnTerm c a b : ℝ) = c * (b / 2 : ℕ) + 1 + (-1) ^ (a + b) * (wnMul (a / 2) (b / 2) + 1) := by
    have := M.1; norm_cast at this
    --> this : wnMul (a / 2) (b / 2) * 2 ^ 46 ≤ a / 2 * (b / 2)
    have := this.trans ((Nat.mul_le_mul_right _ e.2.2).trans_eq (mul_right_comm ..))
    --> this : wnMul (a / 2) (b / 2) * 2 ^ 46 ≤ c * (b / 2) * 2 ^ 46
    rw [wnTerm, neg_one_pow_eq_pow_mod_two]
    --> ⊢ ↑(c * (b / 2) + 1 + (wnMul (a / 2) (b / 2) + 1) - (a + b) % 2 * 2 * (wnMul (a / 2) (b / 2) + 1)) = ↑c * ↑(b / 2) + 1 + (-1) ^ ((a + b) % 2) * (↑(wnMul (a / 2) (b / 2)) + 1)
    obtain r | r := (a + b).mod_two_eq_zero_or_one <;> rw [r, Nat.cast_sub (by omega)] <;> push_cast <;> ring
  have G {u v w : ℝ} (A B : ℕ) (h : |u| ≤ 1) (k : |v| ≤ 1) (l : |w| ≤ 1) : |((-1) ^ a * A * v + (-1) ^ b * B * u + u * v) / 2 ^ 46 + (-1) ^ (a + b) * w| ≤ (A + B + 1) / 2 ^ 46 + (1 : ℝ) := by
    grw [abs_add_le, abs_div, abs_add_three]; simp only [abs_mul]; grw [h, k, l]; /-> ⊢ (|(-1) ^ a| * |↑A| * 1 + |(-1) ^ b| * |↑B| * 1 + 1 * 1) / |2 ^ 46| + |(-1) ^ (a + b)| * 1 ≤ (↑A + ↑B + 1) / 2 ^ 46 + 1 -/ simp
  refine (congrArg _ ?_).trans_le (G (w := (a / 2 : ℕ) * (b / 2 : ℕ) / 2 ^ 46 - (wnMul (a / 2) (b / 2) + 1)) _ _ (h e.1) (k e.2.1)
    (abs_le.2 ⟨by linarith only [M], by linarith only [M]⟩))
  --> ⊢ … = ((-1) ^ a * ↑(a / 2) * (y * 2 ^ 46 - (-1) ^ b * ↑(b / 2)) + (-1) ^ b * ↑(b / 2) * (x * 2 ^ 46 - (-1) ^ a * ↑(a / 2)) + (x * 2 ^ 46 - (-1) ^ a * ↑(a / 2)) * (y * 2 ^ 46 - (-1) ^ b * ↑(b / 2))) / 2 ^ 46 + (-1) ^ (a + b) * (↑(a / 2) * ↑(b / 2) / 2 ^ 46 - (↑(wnMul (a / 2) (b / 2)) + 1))
  rw [T]; /-> ⊢ … - (↑c * ↑(b / 2) + 1 + (-1) ^ (a + b) * (↑(wnMul (a / 2) (b / 2)) + 1)) = … -/ ring

theorem Packed.dot {x y : ℕ → ℝ} {a b : ℕ → ℕ} (h : ∀ i < n, Packed (x i) (a i) ∧ Packed (y i) (b i))
    (hv : ∑ i ∈ range n, a i / 2 = v) (hw : ∑ i ∈ range n, b i / 2 = w) (e : v + w < 2 ^ 62 ∧ v ≤ c * 2 ^ 46 ∧ c * w + n ≤ 9223372036854775808) :
    |(∑ i ∈ range n, x i * y i) * 2 ^ 46 + 2 ^ 63 - (9223372036854775808 - (c * w + n) + ∑ i ∈ range n, wnTerm c (a i) (b i) : ℕ)| ≤
      (((v + w + n) / 70368744177664 + n + 1 : ℕ) : ℝ) := by
  have S := (abs_sum_le_sum_abs ..).trans <| sum_le_sum fun i hi => (h i (mem_range.1 hi)).1.mul (c := c) (h i (mem_range.1 hi)).2 <| by
    --> i : ℕ;  hi : i ∈ range n  ⊢ a i / 2 < 2 ^ 62 ∧ b i / 2 < 2 ^ 62 ∧ a i / 2 ≤ c * 2 ^ 46
    have this (a : ℕ → ℕ) : a i / 2 ≤ ∑ i ∈ range n, a i / 2 := single_le_sum (f := (a · / 2)) (fun _ _ => Nat.zero_le _) hi
    have := And.intro (this a) (this b); /-> this : a i / 2 ≤ ∑ i ∈ range n, a i / 2 ∧ b i / 2 ≤ ∑ i ∈ range n, b i / 2 -/ omega
  --> S : |∑ i ∈ range n, (x i * y i * 2 ^ 46 + (↑c * ↑(b i / 2) + 1) - ↑(wnTerm c (a i) (b i)))| ≤ ∑ i ∈ range n, ((↑(a i / 2) + ↑(b i / 2) + 1) / 2 ^ 46 + 1)
  simp only [sum_sub_distrib, sum_add_distrib, ← sum_div, ← mul_sum, ← sum_mul, ← Nat.cast_sum, hv, hw, sum_const, card_range, nsmul_one] at S
  --> S : |(∑ i ∈ range n, x i * y i) * 2 ^ 46 + (↑c * ↑w + ↑n) - ↑(∑ x ∈ range n, wnTerm c (a x) (b x))| ≤ (↑v + ↑w + ↑n) / 2 ^ 46 + ↑n
  have := (Nat.cast_lt (α := ℝ)).2 (Nat.lt_mul_div_succ (v + w + n) (b := 70368744177664) (by decide))
  --> this : ↑(v + w + n) < ↑(70368744177664 * ((v + w + n) / 70368744177664 + 1))
  rw [Nat.cast_add, Nat.cast_sub e.2.2]
  --> ⊢ |… - (↑9223372036854775808 - ↑(c * w + n) + ↑(∑ i ∈ range n, wnTerm c (a i) (b i)))| ≤ …
  push_cast at S this ⊢
  --> S : |… - ∑ x ∈ range n, ↑(wnTerm c (a x) (b x))| ≤ (↑v + ↑w + ↑n) / 2 ^ 46 + ↑n
  --> this : ↑v + ↑w + ↑n < 70368744177664 * (↑((v + w + n) / 70368744177664) + 1)
  --> ⊢ |… - (9223372036854775808 - (↑c * ↑w + ↑n) + ∑ x ∈ range n, ↑(wnTerm c (a x) (b x)))| ≤ ↑((v + w + n) / 70368744177664) + ↑n + 1
  exact ((congrArg _ (by ring)).trans_le S).trans (by linarith only [this])

def wnReal (s r k : ℕ) := let o := wnSlot s k / 4; ∑ a ∈ range (wnDim 3 s),
  if o / 2 = 3 then wnH (wnSide o) r a * wnH (wnSide o) (wnAt 3 s + (k - wnOff s (wnSlot s k))) a else wnF (wnSide o) r a * wnL (wnAt 3 s + a) k

theorem packed_if (P) [Decidable P] : Packed x (if P then wnPack x else 9223372036854775808) :=
  iteInduction (fun _ => packed) fun _ _ => by omega

attribute [local irreducible] Packed wnPack wnTerm wnH wnF wnL wnSpan wnB

theorem near_real (sec : ∀ i < wnDim 3 s, wnSec (wnAt 3 s + i) = s) (h : wnSec p = s) (e : wnP p c 1 ≠ 0) :
    |wnReal s p c * 2 ^ 46 + 2 ^ 63 - wnP p c 0| ≤ (wnP p c 1 : ℝ) := by
  replace e := (ite_ne_left_iff.1 e).1
  --> e : ¬(8 < wnSlot (wnSec p) c / 4 ∨ 4611686018427387904 ≤ wnSumA (if wnSlot (wnSec p) c / 4 / 2 = 3 then wnSide (wnSlot (wnSec p) c / 4) + 2 else wnSide (wnSlot (wnSec p) c / 4)) p + wnSumB (wnSec p) c ∨ 9223372036854775808 < (wnSumA (if wnSlot (wnSec p) c / 4 / 2 = 3 then wnSide (wnSlot (wnSec p) c / 4) + 2 else wnSide (wnSlot (wnSec p) c / 4)) p / 70368744177664 + 1) * wnSumB (wnSec p) c + wnDim 3 (wnSec p))
  simp only [h] at e
  --> e : ¬(8 < wnSlot s c / 4 ∨ 4611686018427387904 ≤ wnSumA (if wnSlot s c / 4 / 2 = 3 then wnSide (wnSlot s c / 4) + 2 else wnSide (wnSlot s c / 4)) p + wnSumB s c ∨ 9223372036854775808 < (wnSumA (if wnSlot s c / 4 / 2 = 3 then wnSide (wnSlot s c / 4) + 2 else wnSide (wnSlot s c / 4)) p / 70368744177664 + 1) * wnSumB s c + wnDim 3 s)
  simp only [wnP, h, e, ↓reduceIte, ne_eq, one_ne_zero, ite_not, wnReal]
  push Not at e
  --> e : wnSlot s c / 4 ≤ 8 ∧ … < 4611686018427387904 ∧ … ≤ 9223372036854775808  ⊢ (long)
  have A (e r a) : Packed (if e < 2 then wnF e r a * wnSpan 1 e (wnSec r) a else wnH (e - 2) r a) (wnA e r a) := packed_if _
  have B (a) (ha : a < wnDim 3 s) := wnB.eq_1 c (wnAt 3 s + a)
  simp +contextual only [sec, e.1.not_gt, if_false, Nat.add_sub_cancel_left] at B
  --> B : ∀ a < wnDim 3 s, wnB c (wnAt 3 s + a) = if wnSlot s c / 4 / 2 = 3 then wnA (wnSide (wnSlot s c / 4) + 2) (wnAt 3 s + (c - wnOff s (wnSlot s c))) a else wnPack (wnL (wnAt 3 s + a) c * wnSpan 0 (wnSide (wnSlot s c / 4)) s a)
  --> ⊢ (long)
  generalize wnSlot s c / 4 = o at *
  --> o : ℕ
  --> e : o ≤ 8 ∧ wnSumA (if o / 2 = 3 then wnSide o + 2 else wnSide o) p + wnSumB s c < 4611686018427387904 ∧ (wnSumA (if o / 2 = 3 then wnSide o + 2 else wnSide o) p / 70368744177664 + 1) * wnSumB s c + wnDim 3 s ≤ 9223372036854775808
  --> B : ∀ a < wnDim 3 s, wnB c (wnAt 3 s + a) = if o / 2 = 3 then wnA (wnSide o + 2) … a else wnPack (wnL (wnAt 3 s + a) c * wnSpan 0 (wnSide o) s a)
  --> ⊢ (long)
  have : wnSide o < 2 := by unfold wnSide; /-> ⊢ (if o = 0 ∨ o = 3 ∨ o = 4 ∨ o = 7 then 1 else 0) < 2 -/ split <;> omega
  have C (v) : v ≤ (v / 70368744177664 + 1) * 2 ^ 46 := by clear e; omega
  have S (e) : ∑ a ∈ range (wnDim 3 s), wnA e p a / 2 = wnSumA e p := by rw [wnSumA, h]
  by_cases g : o / 2 = 3 <;> simp only [g, ↓reduceIte] at e B ⊢
  --> g : o / 2 = 3
  --> e : o ≤ 8 ∧ wnSumA (wnSide o + 2) p + wnSumB s c < 4611686018427387904 ∧ (wnSumA (wnSide o + 2) p / 70368744177664 + 1) * wnSumB s c + wnDim 3 s ≤ 9223372036854775808
  --> B : ∀ a < wnDim 3 s, wnB c (wnAt 3 s + a) = wnA (wnSide o + 2) (wnAt 3 s + (c - wnOff s (wnSlot s c))) a
  --> ⊢ (long)
  · have := Packed.dot (fun a h => ⟨A (wnSide o + 2) p a, B a h ▸ A _ _ _⟩) (S _) (wnSumB.eq_1 s c).symm ⟨e.2.1, C _, e.2.2⟩
    simpa only [(Nat.le_add_left 2 _).not_gt, if_false, Nat.add_sub_cancel] using this
  --> g : ¬o / 2 = 3
  --> e : o ≤ 8 ∧ wnSumA (wnSide o) p + wnSumB s c < 4611686018427387904 ∧ (wnSumA (wnSide o) p / 70368744177664 + 1) * wnSumB s c + wnDim 3 s ≤ 9223372036854775808
  --> B : ∀ a < wnDim 3 s, wnB c (wnAt 3 s + a) = wnPack (wnL (wnAt 3 s + a) c * wnSpan 0 (wnSide o) s a)
  --> ⊢ |(∑ x ∈ range (wnDim 3 s), wnF (wnSide o) p x * wnL (wnAt 3 s + x) c) * 2 ^ 46 + 2 ^ 63 - ↑(9223372036854775808 - ((wnSumA (wnSide o) p / 70368744177664 + 1) * wnSumB s c + wnDim 3 s) + ∑ x ∈ range (wnDim 3 s), wnTerm (wnSumA (wnSide o) p / 70368744177664 + 1) (wnA (wnSide o) p x) (wnB c (wnAt 3 s + x)))| ≤ ↑((wnSumA (wnSide o) p + wnSumB s c + wnDim 3 s) / 70368744177664 + wnDim 3 s + 1)
  have k := Packed.dot (fun a h => ⟨A (wnSide o) p a, B a h ▸ packed⟩) (S _) (wnSumB.eq_1 s c).symm ⟨e.2.1, C _, e.2.2⟩
  refine (congrArg (|· * _ + _ - _|) (Ci.under fun a => ?_)).trans_le k
  --> a : ℕ
  --> ⊢ wnF (wnSide o) p a * wnL (wnAt 3 s + a) c = (if wnSide o < 2 then wnF (wnSide o) p a * wnSpan 1 (wnSide o) (wnSec p) a else wnH (wnSide o - 2) p a) * (wnL (wnAt 3 s + a) c * wnSpan 0 (wnSide o) s a)
  simp only [this, h, wnSpan, wnCut, add_sub_cancel_right, one_ne_zero, ↓reduceIte]
  --> ⊢ … = wnF (wnSide o) p a * (1 / ((∑ i ∈ range (wnDim 3 s), |wnF (wnSide o) (wnAt 3 s + i) a|) / 8 + 1 / 1125899906842624)) * (wnL (wnAt 3 s + a) c * ((∑ i ∈ range (wnDim 3 s), |wnF (wnSide o) (wnAt 3 s + i) a|) / 8 + 1 / 1125899906842624))
  rw [mul_mul_mul_comm, one_div_mul_cancel (by positivity), mul_one]

attribute [local irreducible] Near wnFix wnMul wnUp wnBoth wnScale wnRow wnCol wnReal wnOff wnSec wnSide
variable (ζ : Fin n → ℝ)

theorem lin_le {f : Fin n → ℝ} (h : ∀ i, |f i| ≤ t) : |∑ i, f i * ζ i| ≤ t * ∑ i, |ζ i| := by
  grw [abs_sum_le_sum_abs, mul_sum]; gcongr 1; /-> i : Fin n;  a✝ : i ∈ univ  ⊢ |f i * ζ i| ≤ t * |ζ i| -/ grw [abs_mul, h]

def quad (T : ℕ → ℕ → ℝ) : ℝ := ∑ j : Fin n, (∑ i : Fin n, T i j * ζ i) * ζ j

theorem quad_add (A B : ℕ → ℕ → ℝ) : quad ζ (fun i j => A i j + B i j) = quad ζ A + quad ζ B := by
  simp only [quad, add_mul, sum_add_distrib]

theorem quad_mul (A : ℕ → ℕ → ℝ) : quad ζ (t * A · ·) = t * quad ζ A := by
  simp only [quad, mul_assoc, ← mul_sum]

theorem quad_swap (A : ℕ → ℕ → ℝ) : quad ζ (fun i j => A j i) = quad ζ A := by
  expand [quad]; sums i j = j i; /-> j : Fin n;  hj : j ∈ univ;  i : Fin n;  hi : i ∈ univ  ⊢ A ↑i ↑j * ζ j * ζ i = A ↑i ↑j * ζ i * ζ j -/ ring

theorem quad_sum (A : ℕ → ℕ → ℕ → ℝ) : quad ζ (∑ e ∈ range m, A · e ·) = ∑ e ∈ range m, quad ζ (A · e ·) := by
  expand [quad]; sums i j e = e; /-> e : ℕ;  he : e ∈ range m  ⊢ ∑ x, ∑ x_1, A (↑x_1) e ↑x * ζ x_1 * ζ x = ∑ j, ∑ x, A (↑x) e ↑j * ζ x * ζ j -/ rfl

theorem quad_sq (f : ℕ → ℝ) : quad ζ (f · * f ·) = (∑ i : Fin n, f i * ζ i) ^ 2 := by
  expand [quad, sq]; sums i j = i j; /-> i : Fin n;  hi : i ∈ univ;  j : Fin n;  hj : j ∈ univ  ⊢ f ↑j * f ↑i * ζ j * ζ i = f ↑j * ζ j * (f ↑i * ζ i) -/ ring

theorem quad_diag (f : ℕ → ℝ) : quad ζ (fun i j => if i = j then f i else 0) = ∑ i : Fin n, f i * ζ i ^ 2 := by
  simp [quad, Fin.val_inj, sq, mul_assoc]

theorem certificate {A g L : ℕ → ℕ → ℝ} {H h : ℕ → ℕ → ℕ → ℝ} (hA : ∀ i < n, ∀ k < m, |A i k * 2 ^ 24 - g i k| ≤ 1)
    (hH : ∀ i < n, ∀ e < 6, ∀ j < n, |H i e j * 2 ^ 24 - h i e j| ≤ 1)
    (hT : ∀ i < n, ∀ j ≤ i, |∑ k ∈ range (j + 1), L i k * L j k + ∑ k ∈ range m, g i k * g j k +
      524288 * ∑ e ∈ range 6, (h i e j + h j e i) + if i = j then n * (t + 6291456 + 32768 * m) else 0| ≤ t) :
    32767 / 2048 * ∑ k ∈ range m, (∑ i : Fin n, A i k * ζ i) ^ 2 + ∑ e ∈ range 6, quad ζ (H · e ·) ≤ 0 := by
  let l i k := if k ≤ i then L i k else 0
  have T (i j : Fin n) : |∑ k ∈ range n, l i k * l j k + ∑ k ∈ range m, g i k * g j k +
      524288 * ∑ e ∈ range 6, (h i e j + h j e i) + if i.1 = j then n * (t + 6291456 + 32768 * m) else 0| ≤ t := by
    wlog e : j ≤ i generalizing i j
    --> this : ∀ (i j : Fin n), j ≤ i → |∑ k ∈ range n, l (↑i) k * l (↑j) k + ∑ k ∈ range m, g (↑i) k * g (↑j) k + 524288 * ∑ e ∈ range 6, (h (↑i) e ↑j + h (↑j) e ↑i) + if ↑i = ↑j then ↑n * (t + 6291456 + 32768 * ↑m) else 0| ≤ t
    --> e : ¬j ≤ i
    · simpa only [mul_comm (l i _), mul_comm (g i _), add_comm (h i ..), eq_comm] using this j i (le_of_not_ge e)
    --> e : j ≤ i
    rw [← sum_subset_zero_on_sdiff (f := fun k => L i k * L j k) (range_subset_range.2 j.2)]
    --> ⊢ |∑ i_1 ∈ range (↑j).succ, L (↑i) i_1 * L (↑j) i_1 + ∑ k ∈ range m, g (↑i) k * g (↑j) k + … + …| ≤ t
    · exact hT i i.2 j e
    --> ⊢ ∀ x ∈ range n \ range (↑j).succ, l (↑i) x * l (↑j) x = 0
    · simp +contextual [l]
    --> ⊢ ∀ x ∈ range (↑j).succ, L (↑i) x * L (↑j) x = l (↑i) x * l (↑j) x
    · intro k hk; rw [mem_range_succ_iff] at hk; /-> k : ℕ;  hk : k ≤ ↑j  ⊢ L (↑i) k * L (↑j) k = l (↑i) k * l (↑j) k -/ simp only [l, hk, hk.trans e, if_true]
  have Q {T : ℕ → ℕ → ℝ} {t} (h : ∀ i j : Fin n, |T i j| ≤ t) : quad ζ T ≤ _ :=
    le_of_abs_le (lin_le ζ fun j => lin_le ζ (h · j))
  --> Q : ∀ {T : ℕ → ℕ → ℝ} {t : ℝ}, (∀ (i j : Fin n), |T ↑i ↑j| ≤ t) → quad ζ T ≤ (t * ∑ i, |ζ i|) * ∑ i, |ζ i|
  have T := Q (T := fun i j => ∑ k ∈ range n, l i k * l j k + ∑ k ∈ range m, g i k * g j k +
    524288 * ∑ e ∈ range 6, (h i e j + h j e i) + if i = j then n * (t + 6291456 + 32768 * m) else 0) T
  --> T : (quad ζ fun i j => ∑ k ∈ range n, l i k * l j k + ∑ k ∈ range m, g i k * g j k + 524288 * ∑ e ∈ range 6, (h i e j + h j e i) + if i = j then ↑n * (t + 6291456 + 32768 * ↑m) else 0) ≤ (t * ∑ i, |ζ i|) * ∑ i, |ζ i|
  have U := sum_le_card_nsmul (range 6) _ _ fun e he => Q (T := fun i j => 2 ^ 24 * H i e j + -1 * h i e j)
    fun i j => (congrArg _ (by ring)).trans_le (hH i i.2 e (mem_range.1 he) j j.2)
  --> U : (∑ e ∈ range 6, quad ζ fun i j => 2 ^ 24 * H i e j + -1 * h i e j) ≤ #(range 6) • ((1 * ∑ i, |ζ i|) * ∑ i, |ζ i|)
  have V (k) (hk : k ∈ range m) : 32767 * 2 ^ 33 * (∑ i : Fin n, A i k * ζ i) ^ 2 ≤
      (∑ i : Fin n, g i k * ζ i) ^ 2 + 32767 * (∑ i, |ζ i|) ^ 2 := by
    have := pow_le_pow_left₀ (abs_nonneg _) (lin_le ζ fun i => hA i i.2 k (mem_range.1 hk)) 2
    --> this : |∑ i, (A (↑i) k * 2 ^ 24 - g (↑i) k) * ζ i| ^ 2 ≤ (1 * ∑ i, |ζ i|) ^ 2
    simp only [sq_abs, sub_mul, sum_sub_distrib, mul_right_comm _ (2 ^ 24 : ℝ), ← sum_mul] at this
    --> this : ((∑ i, A (↑i) k * ζ i) * 2 ^ 24 - ∑ x, g (↑x) k * ζ x) ^ 2 ≤ (1 * ∑ i, |ζ i|) ^ 2
    linear_combination 32767 * this + sq_nonneg (32767 * 2 ^ 9 * ∑ i : Fin n, A i k * ζ i - ∑ i : Fin n, g i k * ζ i) * 32768
  have V := sum_le_sum V
  --> V : ∑ i ∈ range m, 32767 * 2 ^ 33 * (∑ i_1, A (↑i_1) i * ζ i_1) ^ 2 ≤ ∑ i ∈ range m, ((∑ i_1, g (↑i_1) i * ζ i_1) ^ 2 + 32767 * (∑ i, |ζ i|) ^ 2)
  simp only [quad_add, quad_mul, quad_sum, quad_sq, quad_diag, fun e => quad_swap ζ (h · e ·), sum_add_distrib, ← mul_sum,
    sum_const, card_range, nsmul_eq_mul] at T U V
  --> T : ∑ x ∈ range n, (∑ i, l (↑i) x * ζ i) ^ 2 + ∑ x ∈ range m, (∑ i, g (↑i) x * ζ i) ^ 2 + 524288 * ((∑ e ∈ range 6, quad ζ fun x1 x2 => h x1 e x2) + ∑ e ∈ range 6, quad ζ fun x1 x2 => h x1 e x2) + ↑n * (t + 6291456 + 32768 * ↑m) * ∑ i, ζ i ^ 2 ≤ (t * ∑ i, |ζ i|) * ∑ i, |ζ i|
  --> U : ((2 ^ 24 * ∑ i ∈ range 6, quad ζ fun x1 => H x1 i) + -1 * ∑ i ∈ range 6, quad ζ fun x1 => h x1 i) ≤ ↑6 * ((1 * ∑ i, |ζ i|) * ∑ i, |ζ i|)
  --> V : 32767 * 2 ^ 33 * ∑ i ∈ range m, (∑ i_1, A (↑i_1) i * ζ i_1) ^ 2 ≤ ∑ x ∈ range m, (∑ i, g (↑i) x * ζ i) ^ 2 + 32767 * (↑m * (∑ i, |ζ i|) ^ 2)
  obtain rfl | e := n.eq_zero_or_pos
  --> ζ : Fin 0 → ℝ;  hA : ∀ i < 0, ∀ k < m, |A i k * 2 ^ 24 - g i k| ≤ 1
  --> hH : ∀ i < 0, ∀ e < 6, ∀ j < 0, |H i e j * 2 ^ 24 - h i e j| ≤ 1
  --> hT : ∀ i < 0, ∀ j ≤ i, |… + if i = j then ↑0 * (t + 6291456 + 32768 * ↑m) else 0| ≤ t
  --> T✝ : ∀ (i j : Fin 0), |∑ k ∈ range 0, l (↑i) k * l (↑j) k + ∑ k ∈ range m, g (↑i) k * g (↑j) k + 524288 * ∑ e ∈ range 6, (h (↑i) e ↑j + h (↑j) e ↑i) + if ↑i = ↑j then ↑0 * (t + 6291456 + 32768 * ↑m) else 0| ≤ t
  --> Q : ∀ {T : ℕ → ℕ → ℝ} {t : ℝ}, (∀ (i j : Fin 0), |T ↑i ↑j| ≤ t) → quad ζ T ≤ (t * ∑ i, |ζ i|) * ∑ i, |ζ i|
  --> T : ∑ x ∈ range 0, (∑ i, l (↑i) x * ζ i) ^ 2 + … + … + ↑0 * (t + 6291456 + 32768 * ↑m) * ∑ i, ζ i ^ 2 ≤ (t * ∑ i, |ζ i|) * ∑ i, |ζ i|
  · simp [quad]
  --> e : n > 0
  have := (abs_nonneg _).trans (hT 0 e 0 le_rfl)
  --> this : 0 ≤ t
  have W := sq_sum_le_card_mul_sum_sq (s := univ) (f := (|ζ ·|))
  --> W : (∑ i, |ζ i|) ^ 2 ≤ ↑(#univ) * ∑ i, |ζ i| ^ 2
  simp only [sq_abs, card_fin] at W
  --> W : (∑ i, |ζ i|) ^ 2 ≤ ↑n * ∑ x, ζ x ^ 2
  have Z : 0 ≤ ∑ k ∈ range n, (∑ i : Fin n, l i k * ζ i) ^ 2 + m * (∑ i, |ζ i|) ^ 2 := by positivity
  linear_combination (T + 2 ^ 20 * U + V + (t + 6291456 + 32768 * m) * W + Z) / 2 ^ 44

def rowOf (v w e r : ℕ) := wnRow e r 0 v * wnRow e r 1 w

def colOf (v w s k : ℕ) := wnCol s k 0 v * wnCol s k 1 w

def entry (v w s i k : ℕ) :=
  rowOf v w (wnSide (wnSlot s k / 4)) (wnAt 3 s + i) * colOf v w s k * wnReal s (wnAt 3 s + i) k

def damping (d e v w r : ℕ) := wnRow 3 r e w * (wnRow 2 r d v - 131072)

theorem sum_eights (f : ℕ → ℕ) : ∑ k ∈ range (m * 8), f k = ∑ k ∈ range m, ∑ j ∈ range 8, f (k * 8 + j) := by
  rify; /-> ⊢ ∑ x ∈ range (m * 8), ↑(f x) = ∑ x ∈ range m, ∑ x_1 ∈ range 8, ↑(f (x * 8 + x_1)) -/ simp only [Ci.sum_range_mul, sum_range (n := 8)]

theorem core (sec : ∀ i < wnDim 3 s, wnSec (wnAt 3 s + i) = s) (ζ : Fin (wnDim 3 s) → ℝ) (h : ∀ i, ζ i ≠ 0 → wnCheck s v w = 0) :
    32767 / 2048 * ∑ k ∈ range (wnOff s 20), (∑ i : Fin _, entry v w s i k * ζ i) ^ 2 +
      (∑ e ∈ range 4, quad ζ (fun i j => entry v w s i (wnOff s ((e + 5) * 4) + j)) +
      ∑ i : Fin _, damping 0 1 v w (wnAt 3 s + i) * ζ i ^ 2 + ∑ i : Fin _, damping 1 0 w v (wnAt 3 s + i) * ζ i ^ 2) ≤ 0 := by
  by_cases! zero : ∀ i, ζ i = 0
  --> zero : ∀ (i : Fin (wnDim 3 s)), ζ i = 0
  · simp [quad, zero]
  --> zero : ∃ i, ζ i ≠ 0
  replace h := zero.elim h
  --> h : wnCheck s v w = 0
  unfold wnCheck at h
  extract_lets -underBinder -merge n z m row col side ent damp gram linear rowSum pad two gramDot plus minus cholDot cholSum at h
  --> n z m : ℕ;  row : ℕ → ℕ → ℕ → ℕ;  col : ℕ → ℕ → ℕ;  side : ℕ → ℕ;  ent : ℕ → ℕ → ℕ → ℕ
  --> damp gram : ℕ → ℕ → ℕ;  linear : ℕ → ℕ → ℕ → ℕ;  rowSum : ℕ → ℕ;  pad : ℕ → ℕ → ℕ;  two : ℕ → ℕ
  --> gramDot : ℕ → ℕ → ℕ → ℕ;  plus minus : ℕ → ℕ → ℕ;  cholDot cholSum : ℕ → ℕ → ℕ → ℕ
  --> h : m - 768 + ∑ i ∈ range n, (∑ k ∈ range m, (1 - gram i k + gram i k / 134217728) + ∑ e ∈ range 6, ∑ j ∈ range n, (1 - linear i e j) + ∑ j ∈ range (i + 1), (wnApart (plus i j + cholDot (i * n) (j * n) (j + 1) + (j + 1) * 4503599627370496) (minus i j + 67108864 * cholSum (i * n) (j * n) (j + 1)) - wnTol s)) = 0
  obtain ⟨chol, hD, hS⟩ : ∃ f : ℕ → ℕ, cholDot = (fun a b l => ∑ k ∈ range l, f (a + k) * f (b + k)) ∧
    cholSum = fun a b l => ∑ k ∈ range l, (f (a + k) + f (b + k)) := by
    simp only [cholDot, cholSum, lt_irrefl, false_and, ↓reduceIte]; /-> ⊢ ∃ f, ((fun a b l => ∑ x ∈ range l, wnCheck.a3 n plus minus (a + x) * wnCheck.a3 n plus minus (b + x)) = …) ∧ (fun a b l => ∑ x ∈ range l, (wnCheck.a3 n plus minus (a + x) + wnCheck.a3 n plus minus (b + x))) = … -/ exact ⟨_, rfl, rfl⟩
  simp only [sum_eq_zero_iff, Nat.add_eq_zero_iff, mem_range, Nat.sub_eq_zero_iff_le, Nat.one_le_iff_ne_zero] at h
  --> h : m ≤ 768 ∧ ∀ i < n, ((∀ i_1 < m, gram i i_1 ≠ 0 ∧ gram i i_1 / 134217728 = 0) ∧ ∀ i_1 < 6, ∀ i_2 < n, linear i i_1 i_2 ≠ 0) ∧ ∀ i_1 < i + 1, wnApart (plus i i_1 + cholDot (i * n) (i_1 * n) (i_1 + 1) + (i_1 + 1) * 4503599627370496) (minus i i_1 + 67108864 * cholSum (i * n) (i_1 * n) (i_1 + 1)) ≤ wnTol s
  obtain ⟨even, h⟩ := h
  --> even : m ≤ 768
  --> h : ∀ i < n, ((∀ i_1 < m, gram i i_1 ≠ 0 ∧ gram i i_1 / 134217728 = 0) ∧ ∀ i_1 < 6, ∀ i_2 < n, linear i i_1 i_2 ≠ 0) ∧ ∀ i_1 < i + 1, wnApart (plus i i_1 + cholDot (i * n) (i_1 * n) (i_1 + 1) + (i_1 + 1) * 4503599627370496) (minus i i_1 + 67108864 * cholSum (i * n) (i_1 * n) (i_1 + 1)) ≤ wnTol s
  have D (i) (hi : i < n) (j) (hj : j < n) : gramDot (384 * i + 3) (384 * j + 3) ((m + 7) / 8) = ∑ k ∈ range m, gram i k * gram j k := by
    have P (i k) : pad i k < 134217728 := by unfold pad; /-> ⊢ (if k < m then gram i k % 134217728 else 0) < 134217728 -/ split <;> omega
    rw [sum_subset_zero_on_sdiff (s₂ := range ((m + 7) / 8 * 8)) (g := fun k => pad i k * pad j k) (range_mono (by omega))
      (by simp +contextual [pad, -not_lt]) fun k hk => by
        --> k : ℕ;  hk : k ∈ range m  ⊢ gram i k * gram j k = pad i k * pad j k
        rw [mem_range] at hk; have := And.intro ((h i hi).1.1 k hk) ((h j hj).1.1 k hk)
        --> hk : k < m
        --> this : (gram i k ≠ 0 ∧ gram i k / 134217728 = 0) ∧ gram j k ≠ 0 ∧ gram j k / 134217728 = 0
        simp only [pad, hk, if_true]; exact congrArg₂ _ (by omega) (by omega), sum_eights]
    --> ⊢ … = ∑ k ∈ range ((m + 7) / 8), ∑ j_1 ∈ range 8, pad i (k * 8 + j_1) * pad j (k * 8 + j_1)
    clear h; clear_value pad
    simp only [gramDot, lt_irrefl, false_and, ↓reduceIte]
    refine sum_congr rfl fun k hk => ?_
    --> k : ℕ;  hk : k ∈ range ((m + 7) / 8)  ⊢ (long)
    rw [mem_range] at hk
    --> hk : k < (m + 7) / 8  ⊢ (long)
    have T (i u) (hu : u < 4) : let x := two (384 * i + 3 + 4 * k - u); let a := pad i (k * 8 + (6 - 2 * u))
        x % 4294967296 = a ∧ x % 134217728 = a ∧ x / 137438953472 = pad i (k * 8 + (6 - 2 * u) + 1) := by
      have e : (384 * i + 3 + 4 * k - u) / 384 = i ∧ (384 * i + 3 + 4 * k - u) % 384 * 2 = k * 8 + (6 - 2 * u) := by omega
      have := P i (k * 8 + (6 - 2 * u))
      --> this : pad i (k * 8 + (6 - 2 * u)) < 134217728
      simp only [two, e]; clear e; /-> ⊢ (pad i (k * 8 + (6 - 2 * u)) + 137438953472 * pad i (k * 8 + (6 - 2 * u) + 1)) % 4294967296 = pad i (k * 8 + (6 - 2 * u)) ∧ (pad i (k * 8 + (6 - 2 * u)) + 137438953472 * pad i (k * 8 + (6 - 2 * u) + 1)) % 134217728 = pad i (k * 8 + (6 - 2 * u)) ∧ (pad i (k * 8 + (6 - 2 * u)) + 137438953472 * pad i (k * 8 + (6 - 2 * u) + 1)) / 137438953472 = pad i (k * 8 + (6 - 2 * u) + 1) -/ omega
    have U (i) := T i 0 four_pos
    --> U : ∀ (i : ℕ), let x := two (384 * i + 3 + 4 * k - 0); let a := pad i (k * 8 + (6 - 2 * 0)); x % 4294967296 = a ∧ x % 134217728 = a ∧ x / 137438953472 = pad i (k * 8 + (6 - 2 * 0) + 1)
    --> ⊢ (long)
    dsimp only [Nat.sub_zero] at T U
    --> T : ∀ (i u : ℕ), u < 4 → two (384 * i + 3 + 4 * k - u) % 4294967296 = pad i (k * 8 + (6 - 2 * u)) ∧ two (384 * i + 3 + 4 * k - u) % 134217728 = pad i (k * 8 + (6 - 2 * u)) ∧ two (384 * i + 3 + 4 * k - u) / 137438953472 = pad i (k * 8 + (6 - 2 * u) + 1)
    --> U : ∀ (i : ℕ), two (384 * i + 3 + 4 * k) % 4294967296 = pad i (k * 8 + (6 - 2 * 0)) ∧ two (384 * i + 3 + 4 * k) % 134217728 = pad i (k * 8 + (6 - 2 * 0)) ∧ two (384 * i + 3 + 4 * k) / 137438953472 = pad i (k * 8 + (6 - 2 * 0) + 1)
    --> ⊢ (long)
    simp only [Nat.sub_sub, Nat.reduceAdd, T, U, Nat.reduceLT, sum_range_succ, sum_range_zero, add_assoc (k * 8), Nat.reduceMul, Nat.reduceSub]
    omega
  have R (d w e r) : Near (wnRow e r d w) (wnRows d w e r - 1) (wnRows d w e r) := near_fix (ite_eq_or_eq ..)
  have C (d w k) : Near (wnCol s k d w) (wnCols d w s k - 1) (wnCols d w s k) := near_fix (ite_eq_or_eq ..).symm
  have E {o i k} (hi : i < n) : ent o i k ≠ 0 → |entry v w s i k * 2 ^ 24 - (ent o i k - o)| ≤ 1 :=
    (((R ..).both (R ..)).mul ((C ..).both (C ..))).scale (near_real sec (sec i hi))
  refine le_of_eq_of_le ?_ (certificate ζ (t := wnTol s) (L := fun i k => chol (i * n + k) - 67108864) (h := (linear · · · - (68719476736 : ℕ)))
    (H := fun i e j => if e < 4 then entry v w s i (wnOff s ((e + 5) * 4) + j) else
      if i = j then if e = 4 then damping 0 1 v w (z + i) else damping 1 0 w v (z + i) else 0)
    (fun i hi k hk => E hi ((h i hi).1.1 k hk).1) (fun i hi e he j hj => ?_) fun i hi j hj => ?_)
  --> ⊢ … = 32767 / 2048 * ∑ k ∈ range m, (∑ i, entry v w s (↑i) k * ζ i) ^ 2 + ∑ e ∈ range 6, quad ζ fun x1 x2 => if e < 4 then entry v w s x1 (wnOff s ((e + 5) * 4) + x2) else if x1 = x2 then if e = 4 then damping 0 1 v w (z + x1) else damping 1 0 w v (z + x1) else 0
  · rw [sum_range_succ _ 5, sum_range_succ _ 4, sum_range (n := 4), sum_range (n := 4)]
    simp only [Fin.is_lt, Nat.reduceLT, Nat.reduceEqDiff, ↓reduceIte, quad_diag]; /-> ⊢ … + ((∑ i, quad ζ fun i_1 j => entry v w s i_1 (wnOff s ((↑i + 5) * 4) + j)) + … + …) = … + ((∑ i, quad ζ fun i_1 j => entry v w s i_1 (wnOff s ((↑i + 5) * 4) + j)) + ∑ i, damping 0 1 v w (z + ↑i) * ζ i ^ 2 + ∑ i, damping 1 0 w v (z + ↑i) * ζ i ^ 2) -/ rfl
  --> i : ℕ;  hi : i < wnDim 3 s;  e : ℕ;  he : e < 6;  j : ℕ;  hj : j < wnDim 3 s
  --> ⊢ |(if e < 4 then … else if i = j then if e = 4 then damping 0 1 v w (z + i) else damping 1 0 w v (z + i) else 0) * 2 ^ 24 - (↑(linear i e j) - ↑68719476736)| ≤ 1
  · have := (h i hi).1.2 e he j hj
    --> this : linear i e j ≠ 0
    simp only [linear, ne_eq, ite_not] at this ⊢
    --> this : ¬(if e < 4 then ent 68719476736 i (wnOff s ((e + 5) * 4) + j) else if i = j then if e = 4 then damp (wnRows 1 w 3 (z + i)) (wnRows 0 v 2 (z + i)) else damp (wnRows 0 v 3 (z + i)) (wnRows 1 w 2 (z + i)) else 68719476736) = 0
    --> ⊢ |… - (↑(if e < 4 then ent 68719476736 i (wnOff s ((e + 5) * 4) + j) else if i = j then if e = 4 then damp (wnRows 1 w 3 (z + i)) (wnRows 0 v 2 (z + i)) else damp (wnRows 0 v 3 (z + i)) (wnRows 1 w 2 (z + i)) else 68719476736) - ↑68719476736)| ≤ 1
    split_ifs at this ⊢
    --> h✝ : e < 4;  this : ¬ent 68719476736 i (wnOff s ((e + 5) * 4) + j) = 0
    --> ⊢ |… * 2 ^ 24 - (↑(ent 68719476736 i (wnOff s ((e + 5) * 4) + j)) - ↑68719476736)| ≤ 1
    · exact E hi this
    --> h✝² : ¬e < 4;  h✝¹ : i = j;  h✝ : e = 4
    --> this : ¬damp (wnRows 1 w 3 (z + i)) (wnRows 0 v 2 (z + i)) = 0
    --> ⊢ |damping 0 1 v w (z + i) * 2 ^ 24 - (↑(damp (wnRows 1 w 3 (z + i)) (wnRows 0 v 2 (z + i))) - ↑68719476736)| ≤ 1
    iterate 2 exact (R ..).scale (Near.shift (by rw [sub_add_cancel]; apply R)) this
    --> h✝¹ : ¬e < 4;  h✝ : ¬i = j;  this : ¬False  ⊢ |0 * 2 ^ 24 - (↑68719476736 - ↑68719476736)| ≤ 1
    simp
  --> i : ℕ;  hi : i < wnDim 3 s;  j : ℕ;  hj : j ≤ i
  --> ⊢ |∑ k ∈ range (j + 1), (↑(chol (i * n + k)) - 67108864) * (↑(chol (j * n + k)) - 67108864) + ∑ k ∈ range m, (↑(ent 67108864 i k) - ↑67108864) * (↑(ent 67108864 j k) - ↑67108864) + 524288 * ∑ e ∈ range 6, (↑(linear i e j) - ↑68719476736 + (↑(linear j e i) - ↑68719476736)) + if i = j then ↑(wnDim 3 s) * (↑(wnTol s) + 6291456 + 32768 * ↑m) else 0| ≤ ↑(wnTol s)
  · have this (a b) (h : wnApart a b ≤ wnTol s) : |(a - b : ℝ)| ≤ wnTol s := by
      simp only [abs_sub_le_iff, sub_le_iff_le_add, wnApart] at h ⊢; norm_cast; /-> h : max a b - min a b ≤ wnTol s  ⊢ a ≤ wnTol s + b ∧ b ≤ wnTol s + a -/ omega
    refine (congrArg _ ?_).trans_le (this _ _ ((h i hi).2 j (by omega)))
    --> ⊢ (… + …) = ↑(plus i j + cholDot (i * n) (j * n) (j + 1) + (j + 1) * 4503599627370496) - ↑(minus i j + 67108864 * cholSum (i * n) (j * n) (j + 1))
    simp only [plus, D i hi j (by omega)]
    --> ⊢ … = ↑((if i < j then 0 else ∑ k ∈ range m, gram i k * gram j k + m * 4503599627370496 + 524288 * ∑ e ∈ range 6, (linear i e j + linear j e i) + if i = j then n * (wnTol s + 6291456 + 32768 * m) else 0) + cholDot (i * n) (j * n) (j + 1) + (j + 1) * 4503599627370496) - …
    simp only [minus, rowSum, hD, hS, gram, hj.not_gt, if_false, n]
    clear_value linear ent
    push_cast [sub_mul, mul_sub, sum_sub_distrib, sum_add_distrib, ← mul_sum, ← sum_mul, sum_const, card_range, nsmul_eq_mul]
    ring

end

end SB.Wn

end

section -- Wn.Ops




/-! The operators of the numerics are those of `St.Spec`. -/

namespace SB.Wn
open Finset Numerics Matrix Kronecker St
open Stab (bits par port cat join)
open Gen (both)
open scoped Ci

noncomputable section
variable {a e i k m n o p q t x y : ℕ} {c d : ℝ}

def sites (j : ℕ) : Site := ⟨nmA j, nmNu j⟩

def del (p q : Fk n) : ℝ := if p = q then 1 else 0

@[local simp] theorem one_del (p q : Fk n) : (1 : Mat n n) p q = del p q := rfl

@[local simp] theorem rows_bits {κ} (A B : Matrix (Fk n) κ ℝ) (k) :
    rows A B (bits _ p) k = if p % 2 = 0 then A (bits n (p / 2)) k else B (bits n (p / 2)) k := by
  rw [bits]; /-> ⊢ rows A B (if p % 2 = 0 then (bits n (p / 2)).o else (bits n (p / 2)).i) k = … -/ split <;> rfl

@[local simp] theorem cols_bits {κ} (A B : Matrix κ (Fk n) ℝ) (k) :
    cols A B k (bits _ p) = if p % 2 = 0 then A k (bits n (p / 2)) else B k (bits n (p / 2)) := rows_bits ..

theorem digits_succ : wnDigits a (n + 1) p = wnDigits a n (p / 2) * a + p % 2 := by
  simp [wnDigits, sum_range_succ', sum_mul, Nat.div_div_eq_div_mul, mul_assoc, ← pow_succ, ← pow_succ']

theorem digits_eq (n p q) : wnDigits 1 n p = (bits n p).pop ∧ wnDigits 2 n p = (bits n p).val ∧
    2 * wnDigits 4 n p + wnDigits 4 n q = Ci.word (bits n p) (bits n q) := by
  induction n generalizing p q with
  --> ⊢ wnDigits 1 0 p = (bits 0 p).pop ∧ wnDigits 2 0 p = (bits 0 p).val ∧ 2 * wnDigits 4 0 p + wnDigits 4 0 q = Ci.word (bits 0 p) (bits 0 q)
  | zero => exact ⟨rfl, rfl, rfl⟩
  | succ n ih =>
    --> ih : ∀ (p q : ℕ), wnDigits 1 n p = (bits n p).pop ∧ wnDigits 2 n p = (bits n p).val ∧ 2 * wnDigits 4 n p + wnDigits 4 n q = Ci.word (bits n p) (bits n q)
    --> ⊢ wnDigits 1 (n + 1) p = (bits (n + 1) p).pop ∧ wnDigits 2 (n + 1) p = (bits (n + 1) p).val ∧ 2 * wnDigits 4 (n + 1) p + wnDigits 4 (n + 1) q = Ci.word (bits (n + 1) p) (bits (n + 1) q)
    have := ih (p / 2) (q / 2)
    --> this : wnDigits 1 n (p / 2) = (bits n (p / 2)).pop ∧ wnDigits 2 n (p / 2) = (bits n (p / 2)).val ∧ 2 * wnDigits 4 n (p / 2) + wnDigits 4 n (q / 2) = Ci.word (bits n (p / 2)) (bits n (q / 2))
    simp only [digits_succ, bits]; split_ifs <;> simp [Ci.letter, Ci.low] <;> omega

@[simp] theorem pop_eq : wnDigits 1 n p = (bits n p).pop := (digits_eq n p 0).1

@[local simp] theorem same_eq : wnSame n p q = del (bits n p) (bits n q) := by
  simp [wnSame, (digits_eq n _ 0).2.1, wnIs, del]

theorem int_pos : (0 : ℝ) < nmInt k i := Nat.cast_pos.2 (Nat.succ_pos _)

theorem leg_eq (n i) (h : i + n = 3) (p q) : let Is f e t (A : Mat n n) := wnLeg f e n t p q = wnDens f n * A (bits n p) (bits n q)
    Is 0 0 0 1 ∧ Is 0 0 1 (gPsi sites i n) ∧ Is 0 0 2 (gCas sites i n) ∧ Is 1 0 0 (par n) ∧ Is 1 0 1 (port n) ∧ ∀ e : Bool,
    Is 2 e.toNat 0 (gates sites e i n false) ∧ Is 2 e.toNat 1 (gates sites e i n true) ∧
    Is 3 e.toNat 0 (ungates sites e i n false) ∧ Is 3 e.toNat 1 (ungates sites e i n true) := by
  induction n generalizing i p q with
  --> h : i + 0 = 3
  --> ⊢ let Is := fun f e t A => wnLeg f e 0 t p q = wnDens f 0 * A (bits 0 p) (bits 0 q); Is 0 0 0 1 ∧ Is 0 0 1 (gPsi sites i 0) ∧ Is 0 0 2 (gCas sites i 0) ∧ Is 1 0 0 (par 0) ∧ Is 1 0 1 (port 0) ∧ ∀ (e : Bool), Is 2 e.toNat 0 (gates sites e i 0 false) ∧ Is 2 e.toNat 1 (gates sites e i 0 true) ∧ Is 3 e.toNat 0 (ungates sites e i 0 false) ∧ Is 3 e.toNat 1 (ungates sites e i 0 true)
  | zero => simp [wnLeg.eq_1 _ _ 0, wnDens, wnIs, gPsi, gCas, par, port, gates, ungates, bits, del]
  | succ n ih =>
    --> ih : ∀ (i : ℕ), i + n = 3 → ∀ (p q : ℕ), let Is := fun f e t A => wnLeg f e n t p q = wnDens f n * A (bits n p) (bits n q); Is 0 0 0 1 ∧ Is 0 0 1 (gPsi sites i n) ∧ Is 0 0 2 (gCas sites i n) ∧ Is 1 0 0 (par n) ∧ Is 1 0 1 (port n) ∧ ∀ (e : Bool), Is 2 e.toNat 0 (gates sites e i n false) ∧ Is 2 e.toNat 1 (gates sites e i n true) ∧ Is 3 e.toNat 0 (ungates sites e i n false) ∧ Is 3 e.toNat 1 (ungates sites e i n true)
    --> h : i + (n + 1) = 3  ⊢ (long)
    have a := @int_pos 0 i; have b := @int_pos 1 i; have c := @int_pos 2 i
    --> a : 0 < ↑(nmInt i 0);  b : 0 < ↑(nmInt i 1);  c : 0 < ↑(nmInt i 2)  ⊢ (long)
    have B (A B C D : Mat n n) (c w x y z) (h : let f (M : Mat n n) := c * M (bits n (p / 2)) (bits n (q / 2))
        w = f A ∧ x = f B ∧ y = f C ∧ z = f D) : wnBlk p q w x y z = c * blk A B C D (bits _ p) (bits _ q) := by
      simp only [wnBlk, h, rows_bits, cols_bits, mul_ite]
    --> B : ∀ (A B C D : Mat n n) (c w x y z : ℝ), (let f := fun M => c * M (bits n (p / 2)) (bits n (q / 2)); w = f A ∧ x = f B ∧ y = f C ∧ z = f D) → wnBlk p q w x y z = c * blk A B C D (bits (n + 1) p) (bits (n + 1) q)
    --> ⊢ (long)
    simp only [wnLeg.eq_1 _ _ (n + 1), Nat.succ_ne_zero, ↓reduceIte, Nat.add_sub_cancel, ih (i + 1) (by omega), wnSite, Nat.reduceEqDiff,
      show 3 - (n + 1) = i by omega, show 2 - n = i by omega, fun f => show wnDens f (n + 1) = wnDens f n * _ from prod_range_succ ..,
      one_blk, wnDen]
    repeat' first | with_reducible refine ⟨?_, ?_⟩ | intro _ | with_reducible refine B _ _ _ _ _ _ _ _ _ ?_ |
      dsimp [gPsi, gCas, par, port, gates, ungates, sites, nmA, nmNu, Site.tt, Site.tf, Site.ft, Site.ff, Site.det, Site.nt, Site.nf,
        Site.mt, Site.mf, Site.ted]
    --> ⊢ ↑(2 * nmInt i 2) * (wnDens 0 n * del (bits n (p / 2)) (bits n (q / 2))) = wnDens 0 n * ↑(2 * nmInt i 2) * del (bits n (p / 2)) (bits n (q / 2))
    all_goals push_cast; field

def side (n y : ℕ) : Side n n := (bits n y, bits n (y / 8))

def Is (o t : ℕ) (c : ℝ) (A : Matrix (Side m m) (Side n n) ℝ) : Prop := ∀ y x, wnOne o t y x = c * A (side m y) (side n x)

def IsPair (o : ℕ) (M : Bool → Matrix (Side m m) (Side n n) ℝ) : Prop := ∀ t : Bool, Is o t.toNat (wnUnit o) (M t)

def swap : Two 3 3 := of fun s t => (-1) ^ s.2.pop * (del s.2 t.1 * del s.1 t.2)

theorem one_side (s t : Side n n) : (1 : Two n n) s t = del s.1 t.1 * del s.2 t.2 := by rw [← one_kronecker_one]; /-> ⊢ kroneckerMap (fun x1 x2 => x1 * x2) 1 1 s t = del s.1 t.1 * del s.2 t.2 -/ rfl

theorem is_plain : IsPair 0 (cond · (1 ⊗ₖ port 3) 1) ∧ IsPair 1 (cond · (port 3 ⊗ₖ 1) 1) ∧ IsPair 11 (fun _ => swap) ∧
    IsPair 12 (fun _ => swap) ∧ IsPair 13 (fun _ => (1 : Two 3 3)) ∧ IsPair 14 (fun _ => (1 : Two 2 2)) ∧
    Is 5 0 1 (1 : Two 3 3) ∧ Is 5 1 (wnDens 0 3) (SD.hop sites 3 3) := by
  simp [IsPair, Is, wnOne, wnFlavour, wnPort, wnUnit, wnFrom, side, leg_eq 3 0 rfl, one_side, swap, SD.hop,
    show wnDens 1 3 = 1 by simp [wnDens, wnDen]]
  and_intros <;> intros <;> ring

theorem is_mid : IsPair 2 (pushH sites 2) ∧ IsPair 3 (pushP sites 2) ∧ IsPair 4 (backH sites 2) ∧ IsPair 10 (backP sites 2) := by
  have h (f e t p q) : wnLeg f e 2 (t % 2) p q = if t % 2 = 0 then wnLeg f e 2 0 p q else wnLeg f e 2 1 p q := by
    rcases t.mod_two_eq_zero_or_one with h | h <;> rw [h] <;> rfl
  and_intros <;> intro t y x <;>
    simp only [wnOne, wnFlavour, wnPush, wnBack, wnTake, wnIs, wnUnit, side, h, leg_eq 2 1 rfl, pushH, pushP, backH, backP, take0, take1,
      Nat.reduceEqDiff, ↓reduceIte, Matrix.add_apply, Matrix.sub_apply, kroneckerMap_apply, cols_bits, same_eq, ← Nat.mod_two_ne_zero,
      ite_not] <;> dsimp <;> split_ifs <;> ring

theorem is_lose : Is 6 0 1 (lose 2 3) := fun y x => by
  --> ⊢ wnOne 6 0 y x = 1 * lose 2 3 (side (2 + 1) y) (side (2 + 1) x)
  simp only [wnOne, wnFlavour, wnTake, wnIs, side, lose, Gen.vacant, cre0, Nat.reduceEqDiff, ↓reduceIte, false_and, Matrix.sub_apply,
    kroneckerMap_apply, transpose_apply, rows_bits, cols_bits, same_eq, ← Nat.mod_two_ne_zero, ite_not,
    isSymm_one.apply _ (bits 2 (x / 2)), isSymm_one.apply _ (bits 2 (x / 8 / 2))]
  dsimp; split_ifs <;> ring

def unit (n x : ℕ) : Two n n := single (side n (wnWord x 0)) (side n (wnWord x 1)) 1

def Has (o t : ℕ) (O : Two n n →ₗ[ℝ] Two m m) : Prop :=
  ∀ y x, wnOp o t y x = wnUnits o * O (unit n x) (side m (wnWord y 0)) (side m (wnWord y 1))

theorem two_eq (t) {A B : Matrix (Side m m) (Side n n) ℝ} (h : Is o (t / 2) c A) (k : Is o (t % 2) d B) :
    wnTwo o t y x = c * d * both A B (unit n x) (side m (wnWord y 0)) (side m (wnWord y 1)) := by
  simp only [wnTwo, wnSome, ite_eq_left_iff, one_ne_zero, imp_false, not_not, Ci.skip_zero]
  --> ⊢ wnOne o (t / 2) (wnWord y 0) (wnWord x 0) * wnOne o (t % 2) (wnWord y 1) (wnWord x 1) = …
  rw [h, k]
  --> ⊢ c * A (side m (wnWord y 0)) (side n (wnWord x 0)) * (d * B (side m (wnWord y 1)) (side n (wnWord x 1))) = …
  simp [unit, single_eq_single_vecMulVec_single, Gen.both_vec, vecMulVec_apply]; /-> ⊢ … = c * d * (A (side m (wnWord y 0)) (side n (wnWord x 0)) * B (side m (wnWord y 1)) (side n (wnWord x 1))) -/ ring

theorem IsPair.has {M : Bool → Matrix (Side m m) (Side n n) ℝ} (h : IsPair o M) (e : o ≠ 5 ∧ o < 15) (s t : Bool) :
    Has o (2 * s.toNat + t.toNat) (both (M s) (M t)) := fun y x => by
  --> ⊢ wnOp o (2 * s.toNat + t.toNat) y x = wnUnits o * (both (M s) (M t)) (unit n x) (side m (wnWord y 0)) (side m (wnWord y 1))
  simp only [wnOp, wnUnits, e, ↓reduceIte, sq]
  --> ⊢ wnTwo o (2 * s.toNat + t.toNat) y x = wnUnit o * wnUnit o * …
  apply two_eq <;> cases s <;> cases t <;> first | exact h false | exact h true

theorem has_gen : Has 5 0 (St.gen (m := 2) (n := 3) sites) := fun y x => by
  --> ⊢ wnOp 5 0 y x = wnUnits 5 * (St.gen sites) (unit (2 + 1) x) (side (2 + 1) (wnWord y 0)) (side (2 + 1) (wnWord y 1))
  obtain ⟨a, b⟩ := is_plain.2.2.2.2.2.2
  --> a : Is 5 0 1 1;  b : Is 5 1 (wnDens 0 3) (SD.hop sites 3 3)
  rw [wnOp, if_pos rfl, Ci.skip_zero, two_eq 2 b a, two_eq 1 a b, two_eq 0 is_lose is_lose]
  --> ⊢ 3 * (wnDens 0 3 * 1 * (both (SD.hop sites 3 3) 1) (unit 3 x) (side 3 (wnWord y 0)) (side 3 (wnWord y 1)) + 1 * wnDens 0 3 * (both 1 (SD.hop sites 3 3)) (unit 3 x) (side 3 (wnWord y 0)) (side 3 (wnWord y 1))) - 1 * 1 * (both (lose 2 3) (lose 2 3)) (unit (2 + 1) x) (side (2 + 1) (wnWord y 0)) (side (2 + 1) (wnWord y 1)) * wnDens 0 3 = …
  simp [St.gen, SD.flow, wnUnits]; /-> ⊢ 3 * (wnDens 0 3 * … + wnDens 0 3 * …) - (both (lose 2 3) (lose 2 3)) (unit 3 x) (side 3 (wnWord y 0)) (side 3 (wnWord y 1)) * wnDens 0 3 = 3 * wnDens 0 3 * ((both (SD.hop sites 3 3) 1) (unit 3 x) (side 3 (wnWord y 0)) (side 3 (wnWord y 1)) + (both 1 (SD.hop sites 3 3)) (unit 3 x) (side 3 (wnWord y 0)) (side 3 (wnWord y 1)) - 3⁻¹ * (SD.sq (lose 2 3)) (unit 3 x) (side 3 (wnWord y 0)) (side 3 (wnWord y 1))) -/ ring

def weights := Ci.weights (nmWin 0) (nmWin 1) nmZ nmW nmMid

abbrev Far := Side (2 - nmWin 0) (2 - nmWin 1)
abbrev Dense := Side (nmWin 0 + 1) (nmWin 1 + 1)

def part : Side 3 3 → Far × Dense := Function.invFun fun x => join x.1 x.2

def weighRow (x y : Far × Dense) : Two 3 3 →ₗ[ℝ] ℝ :=
  ∑ S, ∑ T, (legAut 1 (nmW 0) (nmWin 0 + 1) x.1.1 y.1.1 0 * legAut 1 (nmW 1) (nmWin 1 + 1) x.1.2 y.1.2 0 *
    weights.mid 0 0 (x.1.1.pop + y.1.1.pop) (x.1.2.pop + y.1.2.pop) x.2 y.2 S T) • entryLinearMap ℝ ℝ (join x.1 S) (join y.1 T)

def weigh : Two 3 3 →ₗ[ℝ] Two 3 3 := .pi fun x => .pi fun y => weighRow (part x) (part y)

theorem cat_bits (h : n = k + a) (p) : bits n p = cat (bits k (p / 2 ^ a)) (bits a p) := by
  subst h
  --> ⊢ bits (k + a) p = cat (bits k (p / 2 ^ a)) (bits a p)
  induction a generalizing p with
  --> ⊢ bits (k + 0) p = cat (bits k (p / 2 ^ 0)) (bits 0 p)
  | zero => simp
  --> ih : ∀ (p : ℕ), bits (k + a) p = cat (bits k (p / 2 ^ a)) (bits a p)
  --> ⊢ bits (k + (a + 1)) p = cat (bits k (p / 2 ^ (a + 1))) (bits (a + 1) p)
  | succ a ih => rw [Stab.bits.eq_2 p a, apply_ite (cat _), Stab.cat_o, Stab.cat_i, pow_succ', ← Nat.div_div_eq_div_mul, ← ih]; /-> ⊢ bits (k + (a + 1)) p = if p % 2 = 0 then (bits (k + a) (p / 2)).o else (bits (k + a) (p / 2)).i -/ rfl

theorem aut_bits (w) : legAut 1 w i (bits n p) (bits n q) 0 = ∏ j ∈ range n, w (i + j) (wnPop n j p q) (wnPop n (j + 1) p q) 0 0 := by
  induction n generalizing i p q with
  --> ⊢ legAut 1 w i (bits 0 p) (bits 0 q) 0 = ∏ j ∈ range 0, w (i + j) (wnPop 0 j p q) (wnPop 0 (j + 1) p q) 0 0
  | zero => rfl
  | succ n ih =>
    --> ih : ∀ {i p q : ℕ}, legAut 1 w i (bits n p) (bits n q) 0 = ∏ j ∈ range n, w (i + j) (wnPop n j p q) (wnPop n (j + 1) p q) 0 0
    --> ⊢ legAut 1 w i (bits (n + 1) p) (bits (n + 1) q) 0 = ∏ j ∈ range (n + 1), w (i + j) (wnPop (n + 1) j p q) (wnPop (n + 1) (j + 1) p q) 0 0
    have this (p) : (bits (n + 1) p).tail = bits n (p / 2) := by rw [bits]; /-> ⊢ (if p % 2 = 0 then (bits n (p / 2)).o else (bits n (p / 2)).i).tail = bits n (p / 2) -/ split <;> rfl
    rw [legAut, sum_range_one, this, this, ih, prod_range_succ', mul_comm]
    --> ⊢ (∏ j ∈ range n, w (i + 1 + j) (wnPop n j (p / 2) (q / 2)) (wnPop n (j + 1) (p / 2) (q / 2)) 0 0) * w i ((bits (n + 1) p).pop + (bits (n + 1) q).pop) ((bits n (p / 2)).pop + (bits n (q / 2)).pop) 0 0 = (∏ k ∈ range n, w (i + (k + 1)) (wnPop (n + 1) (k + 1) p q) (wnPop (n + 1) (k + 1 + 1) p q) 0 0) * w (i + 0) (wnPop (n + 1) 0 p q) (wnPop (n + 1) (0 + 1) p q) 0 0
    simp [wnPop, Nat.div_div_eq_div_mul, ← pow_succ', add_assoc, add_comm 1]

variable (h : ∀ l < 2, 3 = 2 - nmWin l + (nmWin l + 1))
include h

theorem join_inj (f g : Far) (s t : Dense) : (join f s : Side 3 3) = join g t ↔ s = t ∧ f = g := by
  simp only [join, Prod.ext_iff, Stab.cat_inj (h 0 two_pos), Stab.cat_inj (h 1 one_lt_two)]; /-> ⊢ (f.1 = g.1 ∧ s.1 = t.1) ∧ f.2 = g.2 ∧ s.2 = t.2 ↔ (s.1 = t.1 ∧ s.2 = t.2) ∧ f.1 = g.1 ∧ f.2 = g.2 -/ tauto

theorem weigh_apply (R) (f g : Far) (s t : Dense) : weigh R (join f s) (join g t) = weighRow (f, s) (g, t) R := by
  have this (f s) : part (join f s) = (f, s) :=
    Function.leftInverse_invFun (fun _ _ k => ((join_inj h ..).1 k).symm.elim Prod.ext) (f, s)
  rw [← this f, ← this g]; /-> ⊢ weigh R (join f s) (join g t) = (weighRow (part (join f s)) (part (join g t))) R -/ rfl

theorem has_weigh : Has 15 0 (weigh) := fun y x => by
  --> ⊢ wnOp 15 0 y x = wnUnits 15 * weigh (unit 3 x) (side 3 (wnWord y 0)) (side 3 (wnWord y 1))
  have this (x) : side 3 x = join ((bits _ (wnFar 0 x), bits _ (wnFar 1 x)) : Far) ((bits _ (wnArm 0 x), bits _ (wnArm 1 x)) : Dense) :=
    Prod.ext (cat_bits (h 0 two_pos) _) (cat_bits (h 1 one_lt_two) _)
  --> this : ∀ (x : ℕ), side 3 x = join (bits (2 - nmWin 0) (wnFar 0 x), bits (2 - nmWin 1) (wnFar 1 x)) (bits (nmWin 0 + 1) (wnArm 0 x), bits (nmWin 1 + 1) (wnArm 1 x))
  simp only [unit, this, weigh_apply h, weighRow, LinearMap.sum_apply, LinearMap.smul_apply, entryLinearMap_apply, single_apply, join_inj h,
    aut_bits]
  rw [wnOp, if_neg (by omega), if_neg (by omega)]
  simp only [wnTwo, wnSome, ite_eq_left_iff, one_ne_zero, imp_false, not_not, Ci.skip_zero, wnForm, wnEdge, wnCount, wnNear, (digits_eq ..).2.2]
  unfold wnOne wnFlavour
  simp [ite_and, wnMatch, wnUnits, wnUnit, del, weights, Ci.weights, wnPop,
    @eq_comm _ (bits _ (wnFar _ (wnWord x _)))]
  split_ifs <;> simp [mul_comm (nmMid ..)]

theorem dot_weigh (z : nmZ = 1) (R) : gDot R (weigh R) = weights.norm (2 - nmWin 0) (2 - nmWin 1) R := by
  simp only [gDot, Stab.sum_join (h 0 two_pos) (h 1 one_lt_two), weigh_apply h, weighRow, LinearMap.sum_apply]
  --> ⊢ ∑ x, ∑ x_1, ∑ x_2, ∑ x_3, R (join x x_1) (join x_2 x_3) * ∑ x_4, ∑ d, ((legAut 1 (nmW 0) (nmWin 0 + 1) x.1 x_2.1 0 * legAut 1 (nmW 1) (nmWin 1 + 1) x.2 x_2.2 0 * weights.mid 0 0 (x.1.pop + x_2.1.pop) (x.2.pop + x_2.2.pop) x_1 x_3 x_4 d) • entryLinearMap ℝ ℝ (join x x_4) (join x_2 d)) R = …
  expand [SD.Weights.norm, show weights.Z = 1 from z, show ∀ f, Ci.adds (range 1) f = f 0 from sum_range_one]
  sums f s g t S T = f g s t S T
  --> f : Side (2 - nmWin 0) (2 - nmWin 1);  hf : f ∈ univ;  g : Side (2 - nmWin 0) (2 - nmWin 1)
  --> hg : g ∈ univ;  s : Side (nmWin 0 + 1) (nmWin 1 + 1);  hs : s ∈ univ
  --> t : Side (nmWin 0 + 1) (nmWin 1 + 1);  ht : t ∈ univ;  S : Side (nmWin 0 + 1) (nmWin 1 + 1)
  --> hS : S ∈ univ;  T : Side (nmWin 0 + 1) (nmWin 1 + 1);  hT : T ∈ univ  ⊢ (long)
  dsimp only [weights, Ci.weights, LinearMap.smul_apply, Stab.slice_apply, smul_eq_mul]; rw [entryLinearMap_apply]; ring

end

end SB.Wn

end

section -- Wn.Basis


/-! The orthonormal basis, and the Wigner-Eckart theorem as the numerics check it. -/

namespace SB.Wn
open Finset Numerics Matrix
open Gen (both)
open scoped Ci

noncomputable section
variable {g k m n o p t : ℕ} {O : Two n n →ₗ[ℝ] Two m m}

def dot : St.Form n :=
  LinearMap.mk₂ ℝ gDot (by mat_simp [Gen.gDot_eq]) (by simp [Gen.gDot_eq]) (by mat_simp [Gen.gDot_eq]) (by simp [Gen.gDot_eq])

theorem dot_eq (x y : Two n n) : gDot x y = dot x y := rfl

theorem dot_comm (x y : Two n n) : dot x y = dot y x := Ci.under fun _ => Ci.under fun _ => mul_comm ..

/-- A copy of a sector. -/
abbrev Bk (n : ℕ) := Σ s : Fin 32, Fin (wnMult n s)
abbrev Ix (n : ℕ) := Σ β : Bk n, Fin (wnDim n β.1)
abbrev Vec (n s : ℕ) := Fin (wnDim n s) → ℝ

def raw (n p : ℕ) : Two n n := ∑ k ∈ range (wnCnt p), wnCoef p k • unit n (wnPos p k)

def rt (β : Bk n) := √(wnFac n β.1 β.2)

def basis (β : Bk n) (a : ℕ) := (rt β * wnRoot n β.1 a) • raw n (wnPtr n β.1 β.2 a)

def coord (β : Bk n) : Two n n →ₗ[ℝ] Vec n β.1 := .pi fun a => dot (basis β a)

def emb (n : ℕ) := Fintype.linearCombination ℝ fun i : Ix n => basis i.1 i.2

def cg (o t : ℕ) (B : Bk m) (β : Bk n) := wnC o t B.1 B.2 β.1 β.2 * rt B / rt β

theorem coord_apply (β : Bk n) (x a) : coord β x a = dot (basis β a) x := LinearMap.pi_apply ..

@[simp] theorem cut_eq (x y) : wnCut y x = x := add_sub_cancel_right ..

theorem rt_sq (β : Bk n) : wnFac n β.1 β.2 = rt β ^ 2 := (Real.sq_sqrt (Nat.cast_nonneg _)).symm

theorem rt_pos (β : Bk n) : 0 < rt β := Real.sqrt_pos.2 (Nat.cast_pos.2 (Nat.succ_pos _))

theorem bk_ext (B β : Bk n) : B.1.1 = β.1 ∧ B.2.1 = β.2 ↔ B = β :=
  ⟨fun h => Sigma.ext (Fin.ext h.1) ((Fin.heq_ext_iff (by rw [h.1])).2 h.2), fun h => h ▸ ⟨rfl, rfl⟩⟩

theorem cg_scalar (h : o = 5 ∨ 12 < o) (B β : Bk n) : cg o t B β = if B = β then 1 else 0 := by
  simp only [cg, wnC, h, if_true, wnIs, ite_zero_mul_ite_zero, bk_ext]
  --> ⊢ (if B = β then 1 * 1 else 0) * rt B / rt β = if B = β then 1 else 0
  split <;> simp [*, (rt_pos _).ne']

theorem op_zero (ht : t < 4) (h : wnAny o (wnWord k 0) (wnWord p 0) = 0 ∨ wnAny o (wnWord k 1) (wnWord p 1) = 0) (ho : o < 16) : wnOp o t k p = 0 := by
  have a (O t) (e : O = o ∧ t < 4 ∨ O = 6 ∧ t = 0) : wnTwo O t k p = 0 := by
    obtain h | h : wnSome O (t / 2) (wnWord k 0) (wnWord p 0) = 0 ∨ wnSome O (t % 2) (wnWord k 1) (wnWord p 1) = 0 := by
      unfold wnAny at h
      --> h : wnSome o 0 (wnWord k 0) (wnWord p 0) + wnSome o 1 (wnWord k 0) (wnWord p 0) + wnSome 6 0 (wnWord k 0) (wnWord p 0) = 0 ∨ wnSome o 0 (wnWord k 1) (wnWord p 1) + wnSome o 1 (wnWord k 1) (wnWord p 1) + wnSome 6 0 (wnWord k 1) (wnWord p 1) = 0
      obtain ⟨rfl, e⟩ | ⟨rfl, rfl⟩ := e
      --> e : t < 4
      --> h : wnSome O 0 (wnWord k 0) (wnWord p 0) + wnSome O 1 (wnWord k 0) (wnWord p 0) + … = 0 ∨ wnSome O 0 (wnWord k 1) (wnWord p 1) + wnSome O 1 (wnWord k 1) (wnWord p 1) + … = 0
      --> ho : O < 16
      interval_cases t
      --> e : 0 < 4
      --> ⊢ wnSome O (0 / 2) (wnWord k 0) (wnWord p 0) = 0 ∨ wnSome O (0 % 2) (wnWord k 1) (wnWord p 1) = 0
      all_goals dsimp only [Nat.reduceDiv, Nat.reduceMod]; omega
    · exact if_pos h
    · simp [wnTwo, (Ne.ite_eq_left_iff Nat.zero_ne_one).1 h]
  simp only [wnOp, Ci.skip_zero]; split_ifs with e
  --> e : o = 5  ⊢ 3 * (wnTwo 5 2 k p + wnTwo 5 1 k p) - wnTwo 6 0 k p * wnDens 0 3 = 0
  · simp [a, e]
  --> e : ¬o = 5;  h✝ : o < 15  ⊢ wnTwo o t k p = 0
  · simp [a, ht]
  --> e : ¬o = 5;  h✝ : ¬o < 15  ⊢ wnForm k p = 0
  · simp [wnForm, a 15 0 (by omega)]

theorem block_def : wnBlock o t m p = ∑ K ∈ range (wnCnt m), wnCoef m K * ∑ k ∈ range (wnCnt p), wnCoef p k * wnOp o t (wnPos m K) (wnPos p k) := by
  refine ite_eq_right_iff.2 fun ⟨a, b, h⟩ => .symm <| sum_eq_zero fun K hK => mul_eq_zero_of_right _ <| sum_eq_zero fun k hk => mul_eq_zero_of_right _ ?_
  --> x✝ : o < 15 ∧ t < 4 ∧ ∑ K ∈ range (wnCnt m), ∑ k ∈ range (wnCnt p), oP o (wnPos m K) (wnPos p k) = 0
  --> a : o < 15;  b : t < 4
  --> h : ∑ K ∈ range (wnCnt m), ∑ k ∈ range (wnCnt p), oP o (wnPos m K) (wnPos p k) = 0;  K : ℕ
  --> hK : K ∈ range (wnCnt m);  k : ℕ;  hk : k ∈ range (wnCnt p)  ⊢ wnOp o t (wnPos m K) (wnPos p k) = 0
  exact op_zero b ((ite_eq_iff.1 (sum_eq_zero_iff.1 (sum_eq_zero_iff.1 h K hK) k hk)).imp (·.1) (·.2)) (Nat.lt_succ_of_lt a)

theorem block_eq (h : Has o t O) : dot (raw m k) (O (raw n p)) = wnBlock o t k p / wnUnits o := by
  have a (f n) : 0 < wnDens f n := prod_pos fun _ _ => Nat.cast_pos.2 (by rw [wnDen]; /-> O : Two n✝ n✝ →ₗ[ℝ] Two m m;  f : ℕ;  x✝ : x✝¹ ∈ range n  ⊢ 0 < if f = 0 then 2 * nmInt (2 - x✝¹) 2 else if f = 1 then 1 else nmInt (2 - x✝¹) (3 - f) + nmInt (2 - x✝¹) 2 -/ split_ifs <;> exact Nat.succ_pos _)
  rw [eq_div_iff (by simp only [wnUnits, wnUnit]; /-> ⊢ (if o = 5 then 3 * wnDens 0 3 else (if o = 2 ∨ o = 3 then wnDens 2 2 else if o = 4 ∨ o = 10 then wnDens 3 2 else 1) ^ 2) ≠ 0 -/ split_ifs <;> simp [(a ..).ne'])]
  --> ⊢ (dot (raw m k)) (O (raw n p)) * wnUnits o = wnBlock o t k p
  simp only [raw, map_sum, map_smul, LinearMap.sum_apply, LinearMap.smul_apply, smul_eq_mul]
  --> ⊢ (∑ x ∈ range (wnCnt p), wnCoef p x * ∑ x_1 ∈ range (wnCnt k), wnCoef k x_1 * (dot (unit m (wnPos k x_1))) (O (unit n (wnPos p x)))) * wnUnits o = wnBlock o t k p
  expand [block_def]; sums i j = j i
  --> j : ℕ;  hj : j ∈ range (wnCnt k);  i : ℕ;  hi : i ∈ range (wnCnt p)
  --> ⊢ wnCoef p i * (wnCoef k j * (dot (unit m (wnPos k j))) (O (unit n (wnPos p i)))) * wnUnits o = wnCoef k j * (wnCoef p i * wnOp o t (wnPos k j) (wnPos p i))
  simp [h _ _, ← dot_eq, Gen.gDot_eq, unit, trace_single_mul]; /-> ⊢ wnCoef p i * (wnCoef k j * O (single (side n (wnWord (wnPos p i) 0)) (side n (wnWord (wnPos p i) 1)) 1) (side m (wnWord (wnPos k j) 0)) (side m (wnWord (wnPos k j) 1))) * wnUnits o = wnCoef k j * (wnCoef p i * (wnUnits o * O (single (side n (wnWord (wnPos p i) 0)) (side n (wnWord (wnPos p i) 1)) 1) (side m (wnWord (wnPos k j) 0)) (side m (wnWord (wnPos k j) 1)))) -/ ring

abbrev Fits (o t n m : ℕ) := o < 16 ∧ t < 4 ∧ wnActs o ((t + 1) / 2) ≠ 0 ∧ wnFrom o = n ∧ wnTo o = m ∧ n < 4 ∧ m < 4

variable [F : Fact Wn.Num.Facts]

theorem wigner (h : Has o t O) (f : Fits o t n m) (i : Ix m) (j : Ix n) :
    dot (basis i.1 i.2) (O (basis j.1 j.2)) = cg o t i.1 j.1 * wnR o i.1.1 j.1.1 i.2 j.2 := by
  obtain ⟨ho, ht, f, rfl, rfl, hn, hm⟩ := f
  --> ho : o < 16;  ht : t < 4;  f : wnActs o ((t + 1) / 2) ≠ 0;  j : Ix (wnFrom o);  i : Ix (wnTo o)
  --> O : Two (wnFrom o) (wnFrom o) →ₗ[ℝ] Two (wnTo o) (wnTo o);  hn : wnFrom o < 4;  hm : wnTo o < 4
  obtain ⟨B, b⟩ := i; obtain ⟨β, a⟩ := j
  --> B : Bk (wnTo o);  b : Fin (wnDim (wnTo o) ↑B.fst);  β : Bk (wnFrom o)
  --> a : Fin (wnDim (wnFrom o) ↑β.fst)
  --> ⊢ (dot (basis ⟨B, b⟩.fst ↑⟨B, b⟩.snd)) (O (basis ⟨β, a⟩.fst ↑⟨β, a⟩.snd)) = cg o t ⟨B, b⟩.fst ⟨β, a⟩.fst * wnR o ↑⟨B, b⟩.fst.fst ↑⟨β, a⟩.fst.fst ↑⟨B, b⟩.snd ↑⟨β, a⟩.snd
  have z (y) (h : y < 16 ^ wnTo o) := ((F.1.2.2.2.2.1.1 y (h.trans_le (Nat.pow_le_pow_right (by decide) (Nat.le_of_lt_succ hm))) o ho t ht).resolve_left f).resolve_left h.not_ge
  --> z : ∀ y < 16 ^ wnTo o, ∀ x < 16 ^ wnFrom o, wnAny o (wnWord y 0) (wnWord x 0) = 0 ∨ wnNext o t (wnLabel x) = wnLabel y ∨ wnOp o t y x = 0
  have e : rt β ^ 2 * wnBlock o t (wnPtr (wnTo o) B.1 B.2 b) (wnPtr (wnFrom o) β.1 β.2 a) = wnC o t B.1 B.2 β.1 β.2 * wnRed o B.1 β.1 b a := by
    obtain w | w := (F.1.2.2.2.2.1.2 _ B.1.2 o ho t ht).resolve_left f _ B.2.2 _ β.1.2 _ β.2.2
    --> w : wnNext o t (wnCopy 2 (wnFrom o) ↑β.fst ↑β.snd) ≠ wnCopy 2 (wnTo o) ↑B.fst ↑B.snd ∧ wnC o t ↑B.fst ↑B.snd ↑β.fst ↑β.snd = 0
    · rw [w.2, zero_mul, block_def]
      --> ⊢ rt β ^ 2 * ∑ K ∈ range (wnCnt (wnPtr (wnTo o) ↑B.fst ↑B.snd ↑b)), wnCoef (wnPtr (wnTo o) ↑B.fst ↑B.snd ↑b) K * ∑ k ∈ range (wnCnt (wnPtr (wnFrom o) ↑β.fst ↑β.snd ↑a)), wnCoef (wnPtr (wnFrom o) ↑β.fst ↑β.snd ↑a) k * wnOp o t (wnPos (wnPtr (wnTo o) ↑B.fst ↑B.snd ↑b) K) (wnPos (wnPtr (wnFrom o) ↑β.fst ↑β.snd ↑a) k) = 0
      refine mul_eq_zero_of_right _ (sum_eq_zero fun K hK => mul_eq_zero_of_right _ (sum_eq_zero fun k hk => mul_eq_zero_of_right _ ?_))
      --> K : ℕ;  hK : K ∈ range (wnCnt (wnPtr (wnTo o) ↑B.fst ↑B.snd ↑b));  k : ℕ
      --> hk : k ∈ range (wnCnt (wnPtr (wnFrom o) ↑β.fst ↑β.snd ↑a))
      --> ⊢ wnOp o t (wnPos (wnPtr (wnTo o) ↑B.fst ↑B.snd ↑b) K) (wnPos (wnPtr (wnFrom o) ↑β.fst ↑β.snd ↑a) k) = 0
      have x := F.1.2.2.2.1 _ hn _ β.1.2 _ β.2.2 _ a.2 k (mem_range.1 hk)
      have y := F.1.2.2.2.1 _ hm _ B.1.2 _ B.2.2 _ b.2 K (mem_range.1 hK)
      obtain z | z := z _ y.1 _ x.1
      --> z : wnAny o (wnWord (wnPos (wnPtr (wnTo o) ↑B.fst ↑B.snd ↑b) K) 0) (wnWord (wnPos (wnPtr (wnFrom o) ↑β.fst ↑β.snd ↑a) k) 0) = 0
      · exact op_zero ht (.inl z) ho
      --> z : wnNext o t (wnLabel (wnPos (wnPtr (wnFrom o) ↑β.fst ↑β.snd ↑a) k)) = wnLabel (wnPos (wnPtr (wnTo o) ↑B.fst ↑B.snd ↑b) K) ∨ wnOp o t (wnPos (wnPtr (wnTo o) ↑B.fst ↑B.snd ↑b) K) (wnPos (wnPtr (wnFrom o) ↑β.fst ↑β.snd ↑a) k) = 0
      exact z.resolve_left (by rw [x.2.1, y.2.1]; /-> ⊢ ¬wnNext o t (wnCopy 2 (wnFrom o) ↑β.fst ↑β.snd) = wnCopy 2 (wnTo o) ↑B.fst ↑B.snd -/ exact w.1)
    --> w : ∀ b < wnDim (wnTo o) ↑B.fst, ∀ a < wnDim (wnFrom o) ↑β.fst, wnFac (wnFrom o) ↑β.fst ↑β.snd * wnBlock o t (wnPtr (wnTo o) (↑B.fst) (↑B.snd) b) (wnPtr (wnFrom o) (↑β.fst) (↑β.snd) a) = if wnC o t ↑B.fst ↑B.snd ↑β.fst ↑β.snd = 0 then 0 else wnC o t ↑B.fst ↑B.snd ↑β.fst ↑β.snd * wnRed o (↑B.fst) (↑β.fst) b a
    · rw [← rt_sq, w _ b.2 _ a.2, Ci.skip_zero]
  have := rt_pos β
  --> this : 0 < rt β
  simp only [basis, map_smul, LinearMap.smul_apply, block_eq h, cg, wnR, wnPer, cut_eq, Ci.skip_zero, smul_eq_mul]
  --> ⊢ rt β * wnRoot (wnFrom o) ↑β.fst ↑a * (rt B * wnRoot (wnTo o) ↑B.fst ↑b * (wnBlock o t (wnPtr (wnTo o) ↑B.fst ↑B.snd ↑b) (wnPtr (wnFrom o) ↑β.fst ↑β.snd ↑a) / wnUnits o)) = wnC o t ↑B.fst ↑B.snd ↑β.fst ↑β.snd * rt B / rt β * (wnRed o ↑B.fst ↑β.fst ↑b ↑a * (wnRoot (wnTo o) ↑B.fst ↑b * wnRoot (wnFrom o) ↑β.fst ↑a * (1 / wnUnits o)))
  linear_combination (norm := field) rt B / rt β * wnRoot (wnTo o) B.1 b * wnRoot (wnFrom o) β.1 a / wnUnits o * e

theorem coord_emb (hn : n = 2 ∨ n = 3) (f) (β : Bk n) (a) : coord β (emb n f) a = f ⟨β, a⟩ := by
  obtain ⟨o, h, k, e, u⟩ : ∃ o, IsPair o (fun _ => (1 : Two n n)) ∧ Fits o 0 n n ∧ (o = 13 ∨ o = 14) ∧ wnUnits o = 1 := by
    rcases hn with rfl | rfl
    --> f : Ix 2 → ℝ;  β : Bk 2;  a : Fin (wnDim 2 ↑β.fst)
    --> ⊢ ∃ o, (IsPair o fun x => 1) ∧ Fits o 0 2 2 ∧ (o = 13 ∨ o = 14) ∧ wnUnits o = 1
    exacts [⟨14, is_plain.2.2.2.2.2.1, by decide, .inr rfl, by simp [wnUnits, wnUnit]⟩, ⟨13, is_plain.2.2.2.2.1, by decide, .inl rfl, by simp [wnUnits, wnUnit]⟩]
  --> o : ℕ;  h : IsPair o fun x => 1;  k : Fits o 0 n n;  e : o = 13 ∨ o = 14;  u : wnUnits o = 1
  have w := wigner (t := 0) (h.has (by omega) false false) k ⟨β, a⟩
  --> w : ∀ (j : Ix n), (dot (basis ⟨β, a⟩.fst ↑⟨β, a⟩.snd)) ((both 1 1) (basis j.fst ↑j.snd)) = cg o 0 ⟨β, a⟩.fst j.fst * wnR o ↑⟨β, a⟩.fst.fst ↑j.fst.fst ↑⟨β, a⟩.snd ↑j.snd
  simp only [Gen.both_one, cg_scalar (show o = 5 ∨ _ by omega), wnR, wnPer, Ci.skip_zero] at w
  --> w : ∀ (j : Ix n), (dot (basis β ↑a)) (basis j.fst ↑j.snd) = (if β = j.fst then 1 else 0) * (wnRed o ↑β.fst ↑j.fst.fst ↑a ↑j.snd * (wnRoot (wnTo o) ↑β.fst ↑a * wnRoot (wnFrom o) ↑j.fst.fst ↑j.snd * wnCut de (1 / wnUnits o)))
  rw [coord_apply]
  --> ⊢ (dot (basis β ↑a)) ((emb n) f) = f ⟨β, a⟩
  simp only [emb, Fintype.linearCombination_apply, map_sum, map_smul, w, wnRed, e, u, k]
  --> ⊢ ∑ x, f x • ((if β = x.fst then 1 else 0) * ((if True then wnIs ↑a ↑x.snd * ↑(wnLen n ↑x.fst.fst ↑x.snd + 1) else wnBlock o (wnPick 0 o ↑β.fst ↑x.fst.fst) (wnPtr n (↑β.fst) (wnPick 1 o ↑β.fst ↑x.fst.fst) ↑a) (wnPtr 3 (↑x.fst.fst) (wnPick 2 o ↑β.fst ↑x.fst.fst) ↑x.snd) * ↑(wnPick 3 o ↑β.fst ↑x.fst.fst)) * (wnRoot n ↑β.fst ↑a * wnRoot n ↑x.fst.fst ↑x.snd * wnCut de (1 / 1)))) = f ⟨β, a⟩
  rw [Fintype.sum_sigma, Fintype.sum_eq_single β fun _ h => by simp [h.symm]]
  simp [wnIs, Fin.val_inj, wnRoot]
  --> ⊢ f ⟨β, a⟩ * ((↑(wnLen n ↑β.fst ↑a) + 1) * ((√(↑(wnLen n ↑β.fst ↑a) + 1))⁻¹ * (√(↑(wnLen n ↑β.fst ↑a) + 1))⁻¹)) = f ⟨β, a⟩
  rw [← mul_inv, Real.mul_self_sqrt (by positivity)]; /-> ⊢ f ⟨β, a⟩ * ((↑(wnLen n ↑β.fst ↑a) + 1) * (↑(wnLen n ↑β.fst ↑a) + 1)⁻¹) = f ⟨β, a⟩ -/ field

theorem emb_onto (hn : n = 2 ∨ n = 3) : Function.Surjective (emb n) := by
  refine (LinearMap.injective_iff_surjective_of_finrank_eq_finrank ?_).1 fun f g e => funext fun ⟨β, a⟩ => ?_
  --> ⊢ Module.finrank ℝ (Ix n → ℝ) = Module.finrank ℝ (Two n n)
  · have a := F.1.1.2.2 (n - 2) (by omega)
    --> a : ∑ s ∈ range 32, wnMult (n - 2 + 2) s * wnDim (n - 2 + 2) s = 16 ^ (n - 2 + 2)
    have b := Fk.sum_val (n := n) fun _ => 1
    --> b : ∑ p, 1 = ∑ k ∈ range (2 ^ n), 1
    rw [Nat.sub_add_cancel (by omega), sum_range] at a
    --> a : ∑ i, wnMult n ↑i * wnDim n ↑i = 16 ^ n
    simp at b
    --> b : Fintype.card (Fk n) = 2 ^ n
    simp [Module.finrank_matrix, Fintype.sum_sigma, a, b, ← mul_pow]
  --> f g : Ix n → ℝ;  e : (emb n) f = (emb n) g;  x✝ : Ix n;  β : Bk n;  a : Fin (wnDim n ↑β.fst)
  --> ⊢ f ⟨β, a⟩ = g ⟨β, a⟩
  · rw [← coord_emb hn f, e, coord_emb hn]

theorem coord_ext (hn : n = 2 ∨ n = 3) {x y} (h : ∀ β : Bk n, coord β x = coord β y) : x = y := by
  obtain ⟨f, rfl⟩ := emb_onto hn x; obtain ⟨g, rfl⟩ := emb_onto hn y
  --> f g : Ix n → ℝ;  h : ∀ (β : Bk n), (coord β) ((emb n) f) = (coord β) ((emb n) g)
  --> ⊢ (emb n) f = (emb n) g
  exact congrArg _ (funext fun ⟨β, a⟩ => by rw [← coord_emb hn f, h, coord_emb hn])

theorem parseval (hn : n = 2 ∨ n = 3) (x y) : dot x y = ∑ β : Bk n, coord β x ⬝ᵥ coord β y := by
  obtain ⟨f, rfl⟩ := emb_onto hn x
  --> f : Ix n → ℝ  ⊢ (dot ((emb n) f)) y = ∑ β, (coord β) ((emb n) f) ⬝ᵥ (coord β) y
  simp only [dotProduct, coord_emb hn]
  --> ⊢ (dot ((emb n) f)) y = ∑ β, ∑ x, f ⟨β, x⟩ * (coord β) y x
  simp only [emb, Fintype.linearCombination_apply, LinearMap.map_sum₂, LinearMap.map_smul₂, Fintype.sum_sigma]; /-> ⊢ ∑ x, ∑ x_1, ∑ x_2, f ⟨⟨x, x_1⟩, x_2⟩ • (dot (basis ⟨x, x_1⟩ ↑x_2)) y = ∑ x, ∑ x_1, ∑ x_2, f ⟨⟨x, x_1⟩, x_2⟩ * (coord ⟨x, x_1⟩) y x_2 -/ rfl

theorem coord_op (hn : n = 2 ∨ n = 3) (h : Has o t O) (k : Fits o t n m) (B x b) :
    coord B (O x) b = ∑ β, cg o t B β * ∑ a : Fin _, wnR o B.1 β.1 b a * coord β x a := by
  obtain ⟨f, rfl⟩ := emb_onto hn x
  --> f : Ix n → ℝ
  --> ⊢ (coord B) (O ((emb n) f)) b = ∑ β, cg o t B β * ∑ a, wnR o ↑B.fst ↑β.fst ↑b ↑a * (coord β) ((emb n) f) a
  rw [coord_apply]
  --> ⊢ (dot (basis B ↑b)) (O ((emb n) f)) = …
  simp only [coord_emb hn, mul_sum]
  --> ⊢ (dot (basis B ↑b)) (O ((emb n) f)) = ∑ x, ∑ i, cg o t B x * (wnR o ↑B.fst ↑x.fst ↑b ↑i * f ⟨x, i⟩)
  simp only [emb, Fintype.linearCombination_apply, map_sum, map_smul, wigner h k ⟨B, b⟩, smul_eq_mul]
  --> ⊢ ∑ x, f x * (cg o t B x.fst * wnR o ↑B.fst ↑x.fst.fst ↑b ↑x.snd) = …
  rw [Fintype.sum_sigma]; sums β a = β a; /-> β : Bk n;  hβ : β ∈ univ;  a : Fin (wnDim n ↑β.fst);  ha : a ∈ univ  ⊢ f ⟨β, a⟩ * (cg o t B ⟨β, a⟩.fst * wnR o ↑B.fst ↑⟨β, a⟩.fst.fst ↑b ↑⟨β, a⟩.snd) = cg o t B β * (wnR o ↑B.fst ↑β.fst ↑b ↑a * f ⟨β, a⟩) -/ ring

theorem coord_scalar {O : Two 3 3 →ₗ[ℝ] Two 3 3} (h : Has o 0 O) (k : Fits o 0 3 3 ∧ (o = 5 ∨ 12 < o)) (β x b) :
    coord β (O x) b = ∑ a : Fin _, wnR o β.1 β.1 b a * coord β x a := by
  simp [coord_op (.inr rfl) h k.1, cg_scalar k.2]

theorem sum_cg (ho : o < 14) (S : Fin 32) {w : ℕ → ℝ} (hw : ∀ z, wnActs o z = 0 → w z = 0) (Y Z : Bk 3 → ℝ) :
    ∑ M, ∑ t ∈ range 4, w ((t + 1) / 2) * ((∑ β, cg (m := wnTo o) o t ⟨S, M⟩ β * Z β) * ∑ β, cg (m := wnTo o) o t ⟨S, M⟩ β * Y β) =
      ∑ β, ∑ t ∈ range 4, w ((t + 1) / 2) * (if wnNb o t β.1 = S then (wnLink 1 o t β.1 : ℝ) else 0) * (Z β * Y β) := by
  trans ∑ β, ∑ B, Y β / rt β * (Z B / rt B) * ∑ t ∈ range 4, w ((t + 1) / 2) *
    ∑ M ∈ range (wnMult (wnTo o) S), wnFac (wnTo o) S M * wnC o t S M β.1 β.2 * wnC o t S M B.1 B.2
  --> ⊢ … = ∑ β, ∑ B, Y β / rt β * (Z B / rt B) * ∑ t ∈ range 4, w ((t + 1) / 2) * ∑ M ∈ range (wnMult (wnTo o) ↑S), wnFac (wnTo o) (↑S) M * wnC o t (↑S) M ↑β.fst ↑β.snd * wnC o t (↑S) M ↑B.fst ↑B.snd
  · simp only [sum_range (n := wnMult ..)]
    --> ⊢ … = ∑ x, ∑ x_1, Y x / rt x * (Z x_1 / rt x_1) * ∑ x_2 ∈ range 4, w ((x_2 + 1) / 2) * ∑ i, wnFac (wnTo o) ↑S ↑i * wnC o x_2 ↑S ↑i ↑x.fst ↑x.snd * wnC o x_2 ↑S ↑i ↑x_1.fst ↑x_1.snd
    expand [sq]; sums M t β B = β B t M
    --> β : Bk 3;  hβ : β ∈ univ;  B : Bk 3;  hB : B ∈ univ;  t : ℕ;  ht : t ∈ range 4
    --> M : Fin (wnMult (wnTo o) ↑S);  hM : M ∈ univ
    --> ⊢ w ((t + 1) / 2) * (cg o t ⟨S, M⟩ B * Z B * (cg o t ⟨S, M⟩ β * Y β)) = Y β / rt β * (Z B / rt B) * (w ((t + 1) / 2) * (wnFac (wnTo o) ↑S ↑M * wnC o t ↑S ↑M ↑β.fst ↑β.snd * wnC o t ↑S ↑M ↑B.fst ↑B.snd))
    rw [rt_sq ⟨S, M⟩, cg, cg]; /-> ⊢ w ((t + 1) / 2) * (wnC o t ↑⟨S, M⟩.fst ↑⟨S, M⟩.snd ↑B.fst ↑B.snd * rt ⟨S, M⟩ / rt B * Z B * (wnC o t ↑⟨S, M⟩.fst ↑⟨S, M⟩.snd ↑β.fst ↑β.snd * rt ⟨S, M⟩ / rt β * Y β)) = Y β / rt β * (Z B / rt B) * (w ((t + 1) / 2) * (rt ⟨S, M⟩ ^ 2 * wnC o t ↑S ↑M ↑β.fst ↑β.snd * wnC o t ↑S ↑M ↑B.fst ↑B.snd)) -/ ring
  --> ⊢ ∑ β, ∑ B, Y β / rt β * (Z B / rt B) * ∑ t ∈ range 4, w ((t + 1) / 2) * ∑ M ∈ range (wnMult (wnTo o) ↑S), wnFac (wnTo o) (↑S) M * wnC o t (↑S) M ↑β.fst ↑β.snd * wnC o t (↑S) M ↑B.fst ↑B.snd = …
  sums β = β
  --> β : Bk 3;  hβ : β ∈ univ
  --> ⊢ ∑ B, Y β / rt β * (Z B / rt B) * ∑ t ∈ range 4, w ((t + 1) / 2) * ∑ M ∈ range (wnMult (wnTo o) ↑S), wnFac (wnTo o) (↑S) M * wnC o t (↑S) M ↑β.fst ↑β.snd * wnC o t (↑S) M ↑B.fst ↑B.snd = ∑ t ∈ range 4, (w ((t + 1) / 2) * if wnNb o t ↑β.fst = ↑S then ↑(wnLink 1 o t ↑β.fst) else 0) * (Z β * Y β)
  trans ∑ B, Y β / rt β * (Z B / rt B) * if β = B then rt β ^ 2 * ∑ t ∈ range 4, w ((t + 1) / 2) *
    (if wnNb o t β.1 = S then (wnLink 1 o t β.1 : ℝ) else 0) else 0
  --> ⊢ … = ∑ B, Y β / rt β * (Z B / rt B) * if β = B then rt β ^ 2 * ∑ t ∈ range 4, w ((t + 1) / 2) * … else 0
  · sums B = B
    --> B : Bk 3;  hB : B ∈ univ
    --> ⊢ Y β / rt β * (Z B / rt B) * ∑ t ∈ range 4, w ((t + 1) / 2) * ∑ M ∈ range (wnMult (wnTo o) ↑S), wnFac (wnTo o) (↑S) M * wnC o t (↑S) M ↑β.fst ↑β.snd * wnC o t (↑S) M ↑B.fst ↑B.snd = Y β / rt β * (Z B / rt B) * if β = B then rt β ^ 2 * ∑ t ∈ range 4, w ((t + 1) / 2) * if wnNb o t ↑β.fst = ↑S then ↑(wnLink 1 o t ↑β.fst) else 0 else 0
    have h (z hz) := Ci.mul_congr fun e => (F.1.2.2.2.2.2.1 o ho z hz).resolve_left (mt (hw z) e) _ S.2 _ β.1.2 _ β.2.2 _ B.1.2 _ B.2.2
    --> h : ∀ z < 3, (w z * ∑ t ∈ range 4, if (t + 1) / 2 = z then ∑ M ∈ range (wnMult (wnTo o) ↑S), wnFac (wnTo o) (↑S) M * wnC o t (↑S) M ↑β.fst ↑β.snd * wnC o t (↑S) M ↑B.fst ↑B.snd else 0) = w z * if ↑β.fst = ↑B.fst ∧ ↑β.snd = ↑B.snd then wnFac 3 ↑β.fst ↑β.snd * ∑ t ∈ range 4, if (t + 1) / 2 = z ∧ wnNb o t ↑β.fst = ↑S then ↑(wnLink 1 o t ↑β.fst) else 0 else 0
    have h := sum_congr rfl fun z hz => h z (mem_range.1 hz)
    --> h : (∑ z ∈ range 3, w z * …) = ∑ z ∈ range 3, …
    refine congrArg _ ?_
    --> ⊢ ∑ t ∈ range 4, w ((t + 1) / 2) * ∑ M ∈ range (wnMult (wnTo o) ↑S), wnFac (wnTo o) (↑S) M * wnC o t (↑S) M ↑β.fst ↑β.snd * wnC o t (↑S) M ↑B.fst ↑B.snd = if β = B then rt β ^ 2 * ∑ t ∈ range 4, w ((t + 1) / 2) * if wnNb o t ↑β.fst = ↑S then ↑(wnLink 1 o t ↑β.fst) else 0 else 0
    obtain e | e := Classical.propComplete (β = B) <;>
      simp only [bk_ext, rt_sq β, e, sum_range_succ, sum_range_zero, Nat.reduceAdd, Nat.reduceDiv, Nat.reduceEqDiff, ↓reduceIte,
        true_and, false_and] at h ⊢ <;> linear_combination h
  --> ⊢ (∑ B, Y β / rt β * (Z B / rt B) * if β = B then rt β ^ 2 * ∑ t ∈ range 4, w ((t + 1) / 2) * … else 0) = ∑ t ∈ range 4, (w ((t + 1) / 2) * if wnNb o t ↑β.fst = ↑S then ↑(wnLink 1 o t ↑β.fst) else 0) * (Z β * Y β)
  have := rt_pos β
  --> this : 0 < rt β
  rw [Fintype.sum_eq_single β fun _ h => by rw [if_neg h.symm, mul_zero], if_pos rfl, ← sum_mul]; /-> ⊢ Y β / rt β * (Z β / rt β) * (rt β ^ 2 * …) = (∑ i ∈ range 4, w ((i + 1) / 2) * if wnNb o i ↑β.fst = ↑S then ↑(wnLink 1 o i ↑β.fst) else 0) * (Z β * Y β) -/ field

end

end SB.Wn

end

section -- Wn.Frames


/-! The frames are dual, and the columns of `wnL` are their images under the operators. -/

namespace SB.Wn
open Finset Numerics Matrix
open St (Form)
open Gen (both)
open scoped Ci

noncomputable section
variable {g k m n o t : ℕ} (s : Fin 32)

attribute [local irreducible] wnOff wnTop wnSize wnSec

def sect (n s : ℕ) (T : ℕ → ℕ → ℝ) : Matrix (Fin (wnDim n s)) (Fin (wnDim n s)) ℝ := of fun i j => T (wnAt n s + i) j

abbrev fr (g n s : ℕ) := sect n s (wnF g)

abbrev row (j : Ix n) := wnAt n j.1.1 + j.2

def frame (g : ℕ) (j : Ix n) := ∑ a, fr g n j.1.1 j.2 a • basis j.1 a

def mid (o s : ℕ) : Matrix (Fin (wnDim 3 s)) (Fin (wnDim 3 s)) ℝ :=
  let T := sect 3 s (wnT (o % 2)); if o / 2 = 3 then Tᵀ * T else of (wnMid o 0 s · ·)

def form (M : ∀ s, Matrix (Fin (wnDim n s)) (Fin (wnDim n s)) ℝ) : Form n :=
  ∑ β : Bk n, (toBilin' (M β.1)).comp (coord β) (coord β)

def gram (g n : ℕ) : Form n := form fun s => (fr g n s)ᵀ * fr g n s

def img (s k : ℕ) (x : Vec 3 s) := ∑ a : Fin _, wnL (wnAt 3 s + a) k * x a

def image (m o S s k : ℕ) (x : Vec 3 s) := ∑ b ∈ range (wnDim m S), wnF (wnFrame o) (wnAt m S + k) b * ∑ a : Fin _, wnR o S s b a * x a

def pair (j : Ix 2) : St.Pair 2 := let f g := dot (frame g j); ⟨f 0, f 1, f 2, f 3, wnV 0 (row j), wnV 1 (row j), wnTheta (row j)⟩

def squares (o : ℕ) (w : ℕ → ℕ → ℝ) (s : ℕ) (x : Vec 3 s) := ∑ t ∈ range 4, ∑ k ∈ range (wnDim (wnTo o) (wnNb o t s)),
  w ((t + 1) / 2) (wnAt (wnTo o) (wnNb o t s) + k) * img s (wnOff s (o * 4 + t) + k) x ^ 2

theorem form_apply (M x y) : form M x y = ∑ β : Bk n, coord β x ⬝ᵥ M β.1 *ᵥ coord β y := by simp [form, toBilin'_apply']

theorem dot_frame (g x) (j : Ix n) : dot (frame g j) x = (fr g n j.1.1 *ᵥ coord j.1 x) j.2 := by
  simp only [frame, LinearMap.map_sum₂, LinearMap.map_smul₂]; /-> ⊢ ∑ x_1, fr g n (↑j.fst.fst) j.snd x_1 • (dot (basis j.fst ↑x_1)) x = … -/ rfl

theorem dot_tmul (A B : Matrix (Fin n) (Fin n) ℝ) (x y) : x ⬝ᵥ (Aᵀ * B) *ᵥ y = A *ᵥ x ⬝ᵥ B *ᵥ y := by
  rw [← mulVec_mulVec, dotProduct_mulVec, vecMul_transpose]

theorem gram_eq (g x) : gram g n x x = ∑ j, dot (frame g j) x ^ 2 := by
  rw [Fintype.sum_sigma]; simp only [gram, form_apply, dot_tmul, dot_frame, sq]; /-> ⊢ ∑ x_1, fr g n ↑x_1.fst *ᵥ (coord x_1) x ⬝ᵥ fr g n ↑x_1.fst *ᵥ (coord x_1) x = ∑ x_1, ∑ x_2, (fr g n ↑x_1.fst *ᵥ (coord x_1) x) x_2 * (fr g n ↑x_1.fst *ᵥ (coord x_1) x) x_2 -/ rfl

theorem by_sevens (f : ℕ → ℝ) : ∑ l ∈ range n, f l = ∑ a ∈ range ((n + 6) / 7), ∑ b ∈ range (min 7 (n - 7 * a)), f (7 * a + b) := by
  have h (m) : ∑ l ∈ range (min n (7 * m)), f l = ∑ a ∈ range m, ∑ b ∈ range (min 7 (n - 7 * a)), f (7 * a + b) := by
    induction m with
    --> ⊢ ∑ l ∈ range (min n (7 * 0)), f l = ∑ a ∈ range 0, ∑ b ∈ range (min 7 (n - 7 * a)), f (7 * a + b)
    | zero => simp
    | succ m ih =>
      --> ih : ∑ l ∈ range (min n (7 * m)), f l = ∑ a ∈ range m, ∑ b ∈ range (min 7 (n - 7 * a)), f (7 * a + b)
      --> ⊢ ∑ l ∈ range (min n (7 * (m + 1))), f l = ∑ a ∈ range (m + 1), ∑ b ∈ range (min 7 (n - 7 * a)), f (7 * a + b)
      rw [sum_range_succ, ← ih, show min n _ = min n (7 * m) + min 7 (n - 7 * m) by omega, sum_range_add]
      --> ⊢ ∑ x ∈ range (min n (7 * m)), f x + ∑ x ∈ range (min 7 (n - 7 * m)), f (min n (7 * m) + x) = ∑ l ∈ range (min n (7 * m)), f l + ∑ b ∈ range (min 7 (n - 7 * m)), f (7 * m + b)
      exact congrArg _ (sum_congr rfl fun _ h => congrArg f (by rw [mem_range] at h; /-> h : x✝ < min 7 (n - 7 * m)  ⊢ min n (7 * m) + x✝ = 7 * m + x✝ -/ omega))
  rw [← h, min_eq_left (by omega)]

theorem sum_listed (r z) (f : ℕ → ℝ) (h : ∀ b < n, wnListed r (z + b) ≠ 0) : let p := r * 2280 + z; ∃ m, wnRank (p + n) = wnRank p + m ∧
    ∑ i ∈ range m, wnValue (wnRank p + i) * f (wnNth (wnRank p + i) - p) = ∑ b ∈ range n, wnM r (z + b) * f b := by
  induction n with
  --> h : ∀ b < 0, wnListed r (z + b) ≠ 0
  --> ⊢ let p := r * 2280 + z; ∃ m, wnRank (p + 0) = wnRank p + m ∧ … = ∑ b ∈ range 0, wnM r (z + b) * f b
  | zero => exact ⟨0, by rw [add_zero, add_zero], by rw [sum_range_zero, sum_range_zero]⟩ -- `rfl` takes nanoda 2 minutes
  | succ n ih =>
    --> ih : (∀ b < n, wnListed r (z + b) ≠ 0) → let p := r * 2280 + z; ∃ m, wnRank (p + n) = wnRank p + m ∧ ∑ i ∈ range m, wnValue (wnRank p + i) * f (wnNth (wnRank p + i) - p) = ∑ b ∈ range n, wnM r (z + b) * f b
    --> h : ∀ b < n + 1, wnListed r (z + b) ≠ 0
    --> ⊢ let p := r * 2280 + z; ∃ m, wnRank (p + (n + 1)) = wnRank p + m ∧ … = ∑ b ∈ range (n + 1), wnM r (z + b) * f b
    rw [Nat.forall_lt_succ_right] at h
    --> h : (∀ m < n, wnListed r (z + m) ≠ 0) ∧ wnListed r (z + n) ≠ 0
    obtain ⟨m, a, b⟩ := ih h.1
    --> m : ℕ;  a : wnRank (r * 2280 + z + n) = wnRank (r * 2280 + z) + m
    --> b : ∑ i ∈ range m, wnValue (wnRank (r * 2280 + z) + i) * f (wnNth (wnRank (r * 2280 + z) + i) - (r * 2280 + z)) = ∑ b ∈ range n, wnM r (z + b) * f b
    obtain ⟨c, d⟩ := (ite_ne_right_iff.1 h.2).1
    --> c : z + n < 2280;  d : wnNz r (z + n) = 0 ∨ wnNth (wnRank (r * 2280 + (z + n))) = r * 2280 + (z + n)
    have e : (r * 2280 + z + n) / 2280 = r ∧ (r * 2280 + z + n) % 2280 = z + n := by omega
    refine ⟨m + wnNz r (z + n), by rw [wnRank]; simp only [← add_assoc, Nat.succ_ne_zero, Nat.add_sub_cancel, e, a, if_false], ?_⟩
    --> ⊢ ∑ i ∈ range (m + wnNz r (z + n)), wnValue (wnRank (r * 2280 + z) + i) * f (wnNth (wnRank (r * 2280 + z) + i) - (r * 2280 + z)) = …
    rw [sum_range_add, sum_range_succ, b]
    --> ⊢ ∑ b ∈ range n, wnM r (z + b) * f b + ∑ x ∈ range (wnNz r (z + n)), wnValue (wnRank (r * 2280 + z) + (m + x)) * f (wnNth (wnRank (r * 2280 + z) + (m + x)) - (r * 2280 + z)) = ∑ x ∈ range n, wnM r (z + x) * f x + wnM r (z + n) * f n
    by_cases k : wnNz r (z + n) = 0
    --> k : wnNz r (z + n) = 0
    · rw [k, ((Ne.ite_eq_left_iff Nat.zero_ne_one).1 k).2, zero_mul, sum_range_zero]
    --> k : ¬wnNz r (z + n) = 0
    rw [← add_assoc, a] at d
    --> d : wnNz r (z + n) = 0 ∨ wnNth (wnRank (r * 2280 + z) + m) = r * 2280 + z + n
    rw [show wnNz r (z + n) = 1 from (ite_eq_or_eq ..).resolve_left k]
    --> ⊢ ∑ b ∈ range n, wnM r (z + b) * f b + ∑ x ∈ range 1, … = …
    simp only [sum_range_one, add_zero, wnValue, cut_eq, d.resolve_left k, e, Nat.add_sub_cancel_left]

theorem sum_window (a b) (f : ℕ → ℝ) (hb : b ≤ n) (h : ∀ k, k < a ∨ b ≤ k → f k = 0) : ∑ k ∈ range n, f k = ∑ k ∈ range (b - a), f (a + k) := by
  rw [← sum_Ico_eq_sum_range]
  --> ⊢ ∑ k ∈ range n, f k = ∑ k ∈ Ico a b, f k
  exact (sum_subset (fun k => by simp; omega) fun k _ e => h k (by rw [mem_Ico] at e; omega)).symm

theorem sum_off (s o) (f : ℕ → ℝ) : ∑ k ∈ range (wnOff s (o * 4)), f k =
    ∑ o ∈ range o, ∑ t ∈ range 4, ∑ k ∈ range (wnDim (wnTo o) (wnNb o t s)), f (wnOff s (o * 4 + t) + k) := by
  trans ∑ e ∈ range (o * 4), ∑ k ∈ range (wnDim (wnTo (e / 4)) (wnNb (e / 4) (e % 4) s)), f (wnOff s e + k)
  --> ⊢ ∑ k ∈ range (wnOff s (o * 4)), f k = ∑ e ∈ range (o * 4), ∑ k ∈ range (wnDim (wnTo (e / 4)) (wnNb (e / 4) (e % 4) s)), f (wnOff s e + k)
  · induction o * 4 with
    --> ⊢ ∑ k ∈ range (wnOff s 0), f k = ∑ e ∈ range 0, …
    | zero => rw [wnOff]; /-> ⊢ ∑ k ∈ range (∑ z ∈ range 0, wnDim (wnTo (z / 4)) (wnNb (z / 4) (z % 4) s)), f k = … -/ rfl
    --> m : ℕ
    --> ih : ∑ k ∈ range (wnOff s m), f k = ∑ e ∈ range m, ∑ k ∈ range (wnDim (wnTo (e / 4)) (wnNb (e / 4) (e % 4) s)), f (wnOff s e + k)
    --> ⊢ ∑ k ∈ range (wnOff s (m + 1)), f k = ∑ e ∈ range (m + 1), …
    | succ m ih => rw [wnOff, sum_range_succ, sum_range_succ, sum_range_add, ← ih, wnOff]
  --> ⊢ ∑ e ∈ range (o * 4), ∑ k ∈ range (wnDim (wnTo (e / 4)) (wnNb (e / 4) (e % 4) s)), f (wnOff s e + k) = …
  simp only [Ci.sum_range_mul, sum_range (n := 4), Ci.digit_div, Ci.digit_mod]

variable [F : Fact Wn.Num.Facts]

theorem rows_ok (hn : n < 4) (i : Fin (wnDim n s)) : wnTop (wnAt n s + i) = wnAt n s ∧ wnSize (wnAt n s + i) = wnDim n s :=
  have ⟨a, b, _⟩ := F.1.2.1 n hn s s.2 i i.2; ⟨a, b⟩

theorem sec_eq (i : Fin (wnDim 3 s)) : wnSec (wnAt 3 s + i) = s := (F.1.2.1 3 (by decide) s s.2 i i.2).2.2.1

theorem slot_eq (ho : o < 14) (ht : t < 4) (hk : k < wnDim (wnTo o) (wnNb o t s)) :
    wnSlot s (wnOff s (o * 4 + t) + k) = o * 4 + t ∧ (o * 4 + t) / 4 = o ∧ (o * 4 + t) % 4 = t :=
  ⟨(F.1.2.2.1 s s.2 o ho t ht k hk).1, by clear hk; /-> ⊢ (o * 4 + t) / 4 = o ∧ (o * 4 + t) % 4 = t -/ omega⟩

theorem half_zero (hn : n < 4) (i : Fin (wnDim n s)) : (k < i → wnInv t (wnAt n s + i) k = 0) ∧ (i < k → wnTri t (wnAt n s + i) k = 0) := by
  simp +contextual [wnInv, wnTri, rows_ok s hn]

theorem inv_eq (hn : n < 4) (i : Fin (wnDim n s)) (hk : k < wnDim n s) : let h := wnDim n s / 2; wnInv t (wnAt n s + i) k =
    if i < h ∧ h ≤ k then -∑ c ∈ range (k + 1 - h), wnOver t (wnAt n s + i) c * wnBand t (wnAt n s + (h + c)) (k - (h + c))
    else if k < i then 0 else wnBand t (wnAt n s + i) (k - i) := by
  simp only [wnInv, rows_ok s hn, Nat.add_sub_cancel_left, hk.not_ge, or_false, wnCross, Ne.ite_eq_right_iff Nat.one_ne_zero, ite_not]
  split_ifs <;> first | omega | rfl

theorem band_dual (hn : n < 4) (ht : t < 4) (i j : Fin (wnDim n s)) (e : ¬(i < wnDim n s / 2 ∧ wnDim n s / 2 ≤ j)) :
    ∑ k ∈ range (wnDim n s), wnInv t (wnAt n s + i) k * wnTri t (wnAt n s + j) k = if i.1 = j then 1 else 0 := by
  rw [sum_window i (j + 1) _ j.2 (by rintro k (h | h) <;> simp [half_zero s hn, h, Nat.lt_of_succ_le h])]
  --> ⊢ ∑ k ∈ range (↑j + 1 - ↑i), wnInv t (wnAt n ↑s + ↑i) (↑i + k) * wnTri t (wnAt n ↑s + ↑j) (↑i + k) = if ↑i = ↑j then 1 else 0
  obtain h | h := lt_or_ge j.1 i
  --> h : ↑j < ↑i
  · rw [Nat.sub_eq_zero_of_le h, if_neg h.ne', sum_range_zero]
  --> h : ↑i ≤ ↑j
  rw [sum_congr rfl fun k h => by replace h := mem_range.1 h; /-> k : ℕ;  h : k < ↑j + 1 - ↑i  ⊢ wnInv t (wnAt n ↑s + ↑i) (↑i + k) * wnTri t (wnAt n ↑s + ↑j) (↑i + k) = ?m.121 k -/ rw [inv_eq s hn i (by omega), if_neg (by omega), if_neg (by omega), Nat.add_sub_cancel_left],
    Nat.succ_sub h, sum_range_succ, by_sevens, by_sevens, wnBand]
  simp only [rows_ok s hn, Nat.add_sub_cancel_left, Nat.add_sub_of_le h, wnCross, e, wnPivot]
  have : wnTri t (wnAt n s + j) j ≠ 0 := by simpa [wnTri, rows_ok s hn] using (F.1.2.1 n hn s s.2 j j.2).2.2.2.2 t ht
  simp [j.2.not_ge, this, wnIs, show j.1 - i = 0 ↔ i.1 = j by omega]

theorem half_dual (hn : n < 4) (t) (ht : t < 4) : sect n s (wnHalf t 0) * (sect n s (wnHalf t 1))ᵀ = 1 := by
  ext i j
  --> i j : Fin (wnDim n ↑s)  ⊢ (sect n (↑s) (wnHalf t 0) * (sect n (↑s) (wnHalf t 1))ᵀ) i j = 1 i j
  simp only [mul_apply, one_apply, ← Fin.val_inj]
  --> ⊢ ∑ j_1, sect n (↑s) (wnHalf t 0) i j_1 * (sect n (↑s) (wnHalf t 1))ᵀ j_1 j = if ↑i = ↑j then 1 else 0
  refine (sum_range fun k => wnInv t (wnAt n s + i) k * wnTri t (wnAt n s + j) k).symm.trans ?_
  --> ⊢ ∑ i_1 ∈ range (wnDim n ↑s), wnInv t (wnAt n ↑s + ↑i) i_1 * wnTri t (wnAt n ↑s + ↑j) i_1 = if ↑i = ↑j then 1 else 0
  refine by_cases (fun e => ?_) (band_dual s hn ht i j)
  --> e : ↑i < wnDim n ↑s / 2 ∧ wnDim n ↑s / 2 ≤ ↑j
  have I (k i) := @inv_eq k n t s F hn i; have B := band_dual s hn ht
  --> I : ∀ (k : ℕ) (i : Fin (wnDim n ↑s)), k < wnDim n ↑s → have h := wnDim n ↑s / 2; wnInv t (wnAt n ↑s + ↑i) k = if ↑i < h ∧ h ≤ k then -∑ c ∈ range (k + 1 - h), wnOver t (wnAt n ↑s + ↑i) c * wnBand t (wnAt n ↑s + (h + c)) (k - (h + c)) else if k < ↑i then 0 else wnBand t (wnAt n ↑s + ↑i) (k - ↑i)
  --> B : ∀ (i j : Fin (wnDim n ↑s)), ¬(↑i < wnDim n ↑s / 2 ∧ wnDim n ↑s / 2 ≤ ↑j) → ∑ k ∈ range (wnDim n ↑s), wnInv t (wnAt n ↑s + ↑i) k * wnTri t (wnAt n ↑s + ↑j) k = if ↑i = ↑j then 1 else 0
  have O (c) := wnOver.eq_1 t (wnAt n s + i) c
  --> O : ∀ (c : ℕ), wnOver t (wnAt n ↑s + ↑i) c = if wnSize (wnAt n ↑s + ↑i) / 2 + c < wnSize (wnAt n ↑s + ↑i) then wnCut wnCoarse (∑ k ∈ range (wnSize (wnAt n ↑s + ↑i) / 2 - (wnAt n ↑s + ↑i - wnTop (wnAt n ↑s + ↑i))), wnBand t (wnAt n ↑s + ↑i) k * wnTri t (wnTop (wnAt n ↑s + ↑i) + (wnSize (wnAt n ↑s + ↑i) / 2 + c)) (wnAt n ↑s + ↑i - wnTop (wnAt n ↑s + ↑i) + k)) else 0
  simp only [rows_ok s hn, Nat.add_sub_cancel_left, cut_eq] at O I
  --> I : ∀ (k : ℕ) (i : Fin (wnDim n ↑s)), k < wnDim n ↑s → wnInv t (wnAt n ↑s + ↑i) k = if ↑i < wnDim n ↑s / 2 ∧ wnDim n ↑s / 2 ≤ k then -∑ c ∈ range (k + 1 - wnDim n ↑s / 2), wnOver t (wnAt n ↑s + ↑i) c * wnBand t (wnAt n ↑s + (wnDim n ↑s / 2 + c)) (k - (wnDim n ↑s / 2 + c)) else …
  --> O : ∀ (c : ℕ), wnOver t (wnAt n ↑s + ↑i) c = if wnDim n ↑s / 2 + c < wnDim n ↑s then ∑ x ∈ range (wnDim n ↑s / 2 - ↑i), wnBand t (wnAt n ↑s + ↑i) x * wnTri t (wnAt n ↑s + (wnDim n ↑s / 2 + c)) (↑i + x) else 0
  generalize wnDim n s / 2 = h at *
  --> h : ℕ;  e : ↑i < h ∧ h ≤ ↑j
  --> I : ∀ (k : ℕ) (i : Fin (wnDim n ↑s)), k < wnDim n ↑s → wnInv t (wnAt n ↑s + ↑i) k = if ↑i < h ∧ h ≤ k then -∑ c ∈ range (k + 1 - h), wnOver t (wnAt n ↑s + ↑i) c * wnBand t (wnAt n ↑s + (h + c)) (k - (h + c)) else …
  --> B : ∀ (i j : Fin (wnDim n ↑s)), ¬(↑i < h ∧ h ≤ ↑j) → …
  --> O : ∀ (c : ℕ), wnOver t (wnAt n ↑s + ↑i) c = if h + c < wnDim n ↑s then ∑ x ∈ range (h - ↑i), wnBand t (wnAt n ↑s + ↑i) x * wnTri t (wnAt n ↑s + (h + c)) (↑i + x) else 0
  have V (k) (hk : k ∈ range (wnDim n s)) : wnInv t (wnAt n s + i) k = (if k < i ∨ h ≤ k then 0 else wnBand t (wnAt n s + i) (k - i)) -
      ∑ c ∈ range (wnDim n s - h), wnOver t (wnAt n s + i) c * wnInv t (wnAt n s + (h + c)) k := by
    rw [mem_range] at hk
    --> hk : k < wnDim n ↑s
    rw [I k i hk, sum_congr (s₂ := range (wnDim n s - h)) (g := fun c => if ¬k < h + c then wnOver t (wnAt n s + i) c * wnBand t (wnAt n s + (h + c)) (k - (h + c)) else 0)
      rfl fun c hc => by rw [mem_range] at hc; rw [I k ⟨h + c, by omega⟩ hk, if_neg (by simp), mul_ite, mul_zero, ite_not], ← sum_filter,
      show filter _ _ = range (k + 1 - h) by ext; simp; /-> ⊢ a✝ < wnDim n ↑s - h ∧ h + a✝ ≤ k ↔ a✝ < k + 1 - h -/ omega]
    --> ⊢ (if ↑i < h ∧ h ≤ k then -∑ c ∈ range (k + 1 - h), wnOver t (wnAt n ↑s + ↑i) c * wnBand t (wnAt n ↑s + (h + c)) (k - (h + c)) else if k < ↑i then 0 else wnBand t (wnAt n ↑s + ↑i) (k - ↑i)) = … - ∑ a ∈ range (k + 1 - h), wnOver t (wnAt n ↑s + ↑i) a * wnBand t (wnAt n ↑s + (h + a)) (k - (h + a))
    by_cases a : h ≤ k
    --> a : h ≤ k
    exacts [by simp [a, e], by simp [a, show k + 1 - h = 0 by omega]]
  rw [sum_congr rfl fun k hk => by rw [V k hk, sub_mul, sum_mul], sum_sub_distrib, sum_comm, if_neg (by omega), sub_eq_zero,
    sum_window i h _ (by omega) fun k a => by rw [if_pos a, zero_mul]]
  --> ⊢ ∑ k ∈ range (h - ↑i), (if ↑i + k < ↑i ∨ h ≤ ↑i + k then 0 else wnBand t (wnAt n ↑s + ↑i) (↑i + k - ↑i)) * wnTri t (wnAt n ↑s + ↑j) (↑i + k) = ∑ y ∈ range (wnDim n ↑s - h), ∑ x ∈ range (wnDim n ↑s), wnOver t (wnAt n ↑s + ↑i) y * wnInv t (wnAt n ↑s + (h + y)) x * wnTri t (wnAt n ↑s + ↑j) x
  simp only [mul_assoc, ← mul_sum]
  --> ⊢ … = ∑ x ∈ range (wnDim n ↑s - h), wnOver t (wnAt n ↑s + ↑i) x * ∑ i ∈ range (wnDim n ↑s), wnInv t (wnAt n ↑s + (h + x)) i * wnTri t (wnAt n ↑s + ↑j) i
  symm
  --> ⊢ … = ∑ k ∈ range (h - ↑i), (if ↑i + k < ↑i ∨ h ≤ ↑i + k then 0 else wnBand t (wnAt n ↑s + ↑i) (↑i + k - ↑i)) * wnTri t (wnAt n ↑s + ↑j) (↑i + k)
  rw [sum_eq_single_of_mem (j - h) (mem_range.2 (by omega)) fun c hc _ => by
    --> c : ℕ;  hc : c ∈ range (wnDim n ↑s - h);  x✝ : c ≠ ↑j - h
    --> ⊢ wnOver t (wnAt n ↑s + ↑i) c * ∑ i ∈ range (wnDim n ↑s), wnInv t (wnAt n ↑s + (h + c)) i * wnTri t (wnAt n ↑s + ↑j) i = 0
    rw [mem_range] at hc; /-> hc : c < wnDim n ↑s - h -/ rw [B ⟨h + c, by omega⟩ j (by simp), if_neg (by dsimp only; omega), mul_zero],
    O, if_pos (by omega), Nat.add_sub_of_le e.2, B j j (by omega), if_pos rfl, mul_one]
  --> ⊢ ∑ x ∈ range (h - ↑i), wnBand t (wnAt n ↑s + ↑i) x * wnTri t (wnAt n ↑s + ↑j) (↑i + x) = …
  exact sum_congr rfl fun k hk => by rw [mem_range] at hk; /-> k : ℕ;  hk : k < h - ↑i  ⊢ wnBand t (wnAt n ↑s + ↑i) k * wnTri t (wnAt n ↑s + ↑j) (↑i + k) = … -/ rw [if_neg (by omega), Nat.add_sub_cancel_left]

theorem halves_eq (hn : n < 4) (i j : Fin (wnDim n s)) : wnHalves t g (wnAt n s + i) j =
    ∑ k ∈ range (wnDim n s), wnHalf t g (wnAt n s + i) k * wnHalf (t + 1) g (wnAt n s + j) k := by
  by_cases e : g = 0 <;> simp only [wnHalves, wnHalf, wnInvs, cut_eq, ite_self, ne_eq, ite_not, e, ↓reduceIte, rows_ok s hn, Nat.add_sub_cancel_left] <;> symm
  --> e : g = 0
  --> ⊢ ∑ x ∈ range (wnDim n ↑s), wnInv t (wnAt n ↑s + ↑i) x * wnInv (t + 1) (wnAt n ↑s + ↑j) x = ∑ x ∈ range (wnDim n ↑s - max ↑i ↑j), wnInv t (wnAt n ↑s + ↑i) (max ↑i ↑j + x) * wnInv (t + 1) (wnAt n ↑s + ↑j) (max ↑i ↑j + x)
  · refine sum_window _ _ _ le_rfl fun k h => ?_
    --> k : ℕ;  h : k < max ↑i ↑j ∨ wnDim n ↑s ≤ k
    --> ⊢ wnInv t (wnAt n ↑s + ↑i) k * wnInv (t + 1) (wnAt n ↑s + ↑j) k = 0
    obtain (h | h) | h := h.imp_left lt_max_iff.1 <;> simp [wnInv, rows_ok s hn, h]
  --> e : ¬g = 0
  --> ⊢ ∑ x ∈ range (wnDim n ↑s), wnTri t (wnAt n ↑s + ↑i) x * wnTri (t + 1) (wnAt n ↑s + ↑j) x = ∑ x ∈ range (min ↑i ↑j + 1), wnTri t (wnAt n ↑s + ↑i) x * wnTri (t + 1) (wnAt n ↑s + ↑j) x
  · rw [sum_window 0 (min i.1 j + 1) _ (by omega) fun k h => ?_]
    --> ⊢ ∑ k ∈ range (min ↑i ↑j + 1 - 0), wnTri t (wnAt n ↑s + ↑i) (0 + k) * wnTri (t + 1) (wnAt n ↑s + ↑j) (0 + k) = …
    · simp
    --> k : ℕ;  h : k < 0 ∨ min ↑i ↑j + 1 ≤ k
    --> ⊢ wnTri t (wnAt n ↑s + ↑i) k * wnTri (t + 1) (wnAt n ↑s + ↑j) k = 0
    obtain h | h : i < k ∨ j < k := by omega
    all_goals simp [half_zero s hn, h]

theorem fr_eq (hn : n < 4) (g) : fr g n s = if g < if n = 3 then 2 else 4 then
    sect n s (wnHalf (g / 2 * 2) (g % 2)) * (sect n s (wnHalf (g / 2 * 2 + 1) (g % 2)))ᵀ else
    sect n s (wnHalf (g / 2 + 1) (g % 2)) := by
  ext i j
  --> i j : Fin (wnDim n ↑s)  ⊢ fr g n (↑s) i j = (if g < if n = 3 then 2 else 4 then … else …) i j
  rw [fr, sect, of_apply, wnF]
  --> ⊢ (if ↑j < wnSize (wnAt n ↑s + ↑i) then wnCut wnCoarse (if g < if wnSec (wnAt n ↑s + ↑i) = 31 then 4 else 2 then wnHalves (g / 2 * 2) (g % 2) (wnAt n ↑s + ↑i) ↑j else wnHalf (g / 2 + 1) (g % 2) (wnAt n ↑s + ↑i) ↑j) else 0) = …
  have ⟨_, _, a, b, _⟩ := F.1.2.1 n hn s s.2 i i.2
  --> left✝¹ : wnTop (wnAt n ↑s + ↑i) = wnAt n ↑s;  left✝ : wnSize (wnAt n ↑s + ↑i) = wnDim n ↑s
  --> a : wnSec (wnAt n ↑s + ↑i) = if n = 3 then ↑s else 31;  b : ↑s ≠ 31
  --> right✝ : ∀ t < 4, wnData t (wnAt n ↑s + ↑i) ↑i ≠ 0
  simp only [a, ite_eq_right_iff, b, imp_false, ite_not, rows_ok s hn, j.2, if_true, cut_eq, halves_eq s hn, sum_range (n := wnDim ..)]
  --> ⊢ (if g < if n = 3 then 2 else 4 then ∑ i_1, wnHalf (g / 2 * 2) (g % 2) (wnAt n ↑s + ↑i) ↑i_1 * wnHalf (g / 2 * 2 + 1) (g % 2) (wnAt n ↑s + ↑j) ↑i_1 else …) = …
  split_ifs <;> simp only [mul_apply, sect, of_apply, transpose_apply]

abbrev Dual (g k n : ℕ) := (g, k) ∈ [(0, 1), (1, 0), (2, 3), (4, 5)] ∧ (n = 2 ∨ n = 3)

theorem fr_dual (h : Dual g k n) : (fr g n s)ᵀ * fr k n s = 1 := by
  have hn : n < 4 := by omega
  have d (t) (h : t < 4) : (sect n s (wnHalf t 0))ᵀ * sect n s (wnHalf t 1) = 1 ∧ (sect n s (wnHalf t 1))ᵀ * sect n s (wnHalf t 0) = 1 ∧
    sect n s (wnHalf t 0) * (sect n s (wnHalf t 1))ᵀ = 1 ∧ sect n s (wnHalf t 1) * (sect n s (wnHalf t 0))ᵀ = 1 := by
    have a := half_dual s hn t h
    --> a : sect n (↑s) (wnHalf t 0) * (sect n (↑s) (wnHalf t 1))ᵀ = 1
    have b := congrArg transpose a
    --> b : (sect n (↑s) (wnHalf t 0) * (sect n (↑s) (wnHalf t 1))ᵀ)ᵀ = 1ᵀ
    rw [transpose_mul, transpose_transpose, transpose_one] at b
    --> b : sect n (↑s) (wnHalf t 1) * (sect n (↑s) (wnHalf t 0))ᵀ = 1
    exact ⟨mul_eq_one_comm.1 b, mul_eq_one_comm.1 a, a, b⟩
  obtain ⟨_ | ⟨_, _ | ⟨_, _ | ⟨_, _ | ⟨_, ⟨⟩⟩⟩⟩⟩, rfl | rfl⟩ := h <;>
    simp [fr_eq s hn, d, mul_assoc, mul_assoc_of (d 0 four_pos).1, mul_assoc_of (d 0 four_pos).2.1, mul_assoc_of (d 2 (by decide)).1]

theorem coord_sum (hn : n = 2 ∨ n = 3) (g) (f : Ix n → ℝ) (β) : coord β (∑ j, f j • frame g j) = (fr g n β.1)ᵀ *ᵥ (f ⟨β, ·⟩) := by
  ext a
  --> a : Fin (wnDim n ↑β.fst)
  --> ⊢ (coord β) (∑ j, f j • frame g j) a = ((fr g n ↑β.fst)ᵀ *ᵥ fun x => f ⟨β, x⟩) a
  refine .trans ?_ (coord_emb hn (fun j => ((fr g n j.1.1)ᵀ *ᵥ (f ⟨j.1, ·⟩)) j.2) β a)
  --> ⊢ (coord β) (∑ j, f j • frame g j) a = (coord β) ((emb n) fun j => ((fr g n ↑j.fst.fst)ᵀ *ᵥ fun x => f ⟨j.fst, x⟩) j.snd) a
  simp only [coord_apply, emb, Fintype.linearCombination_apply, frame, map_sum (dot _), map_smul, smul_eq_mul]
  --> ⊢ ∑ x, f x * ∑ x_1, fr g n (↑x.fst.fst) x.snd x_1 * (dot (basis β ↑a)) (basis x.fst ↑x_1) = ∑ x, ((fr g n ↑x.fst.fst)ᵀ *ᵥ fun x_1 => f ⟨x.fst, x_1⟩) x.snd * (dot (basis β ↑a)) (basis x.fst ↑x.snd)
  rw [Fintype.sum_sigma, Fintype.sum_sigma (ι := Bk n)]
  --> ⊢ ∑ x, ∑ y, f ⟨x, y⟩ * ∑ x_1, fr g n ↑⟨x, y⟩.fst.fst ⟨x, y⟩.snd x_1 * (dot (basis β ↑a)) (basis ⟨x, y⟩.fst ↑x_1) = ∑ x, ∑ y, ((fr g n ↑⟨x, y⟩.fst.fst)ᵀ *ᵥ fun x_1 => f ⟨⟨x, y⟩.fst, x_1⟩) ⟨x, y⟩.snd * (dot (basis β ↑a)) (basis ⟨x, y⟩.fst ↑⟨x, y⟩.snd)
  expand [mulVec_transpose, vecMul, dotProduct, mul_assoc]; sums B i b = B b i; /-> B : Bk n;  hB : B ∈ univ;  b : Fin (wnDim n ↑B.fst);  hb : b ∈ univ;  i : Fin (wnDim n ↑B.fst);  hi : i ∈ univ  ⊢ f ⟨B, i⟩ * (fr g n (↑B.fst) i b * (dot (basis β ↑a)) (basis B ↑b)) = f ⟨B, i⟩ * (fr g n (↑B.fst) i b * (dot (basis β ↑a)) (basis B ↑b)) -/ rfl

theorem frame_span (h : Dual g k n) (x) : ∑ j : Ix n, dot (frame k j) x • frame g j = x := coord_ext h.2 fun β => by
  --> ⊢ (coord β) (∑ j, (dot (frame k j)) x • frame g j) = (coord β) x
  simp only [coord_sum h.2, dot_frame]
  --> ⊢ ((fr g n ↑β.fst)ᵀ *ᵥ fun x_1 => (fr k n ↑β.fst *ᵥ (coord β) x) x_1) = (coord β) x
  exact (mulVec_mulVec (coord β x) _ (fr k n β.1)).trans (by rw [fr_dual _ h, one_mulVec])

theorem frame_dual (i) (f : Ix 3 → ℝ) : dot (frame 1 i) (∑ j, f j • frame 0 j) = f i := by
  rw [dot_frame, coord_sum (.inr rfl), mulVec_mulVec, mul_eq_one_comm.1 (fr_dual _ (by decide)), one_mulVec]

omit F in theorem two_dot (x y : Fin n → ℝ) : 2 * (y ⬝ᵥ x) ≤ x ⬝ᵥ x + y ⬝ᵥ y := by
  simp only [dotProduct, mul_sum, ← sum_add_distrib]
  --> ⊢ ∑ i, 2 * (y i * x i) ≤ ∑ x_1, (x x_1 * x x_1 + y x_1 * y x_1)
  exact sum_le_sum fun i _ => by linear_combination sq_nonneg (x i - y i)

theorem dot_dual (g k) (h : Dual g k n) (x y) : x ⬝ᵥ y = fr g n s *ᵥ x ⬝ᵥ fr k n s *ᵥ y := by
  rw [← dot_tmul, fr_dual s h, one_mulVec]

abbrev Term (o m : ℕ) := wnTo o = m ∧ (o < 5 ∨ 9 < o) ∧ o < 14

theorem tensor₂ {p} {M N : Bool → Matrix (Side m m) (Side 3 3) ℝ} (h : IsPair o M) (h' : IsPair p N) (k : Term o m ∧ Term p m)
    (c : wnC p = wnC o ∧ wnActs p = wnActs o) (w : ℕ → ℕ → ℝ) (hw : ∀ r z, wnActs o z = 0 → w z r = 0) (x y) :
    ∑ j, ∑ t, w (St.size t) (row j) * (dot (frame (wnFrame p) j) (both (N t.1) (N t.2) y) * dot (frame (wnFrame o) j) (both (M t.1) (M t.2) x)) =
    ∑ β : Bk 3, ∑ t ∈ range 4, ∑ k ∈ range (wnDim m (wnNb o t β.1)), w ((t + 1) / 2) (wnAt m (wnNb o t β.1) + k) * wnLink 1 o t β.1 *
      (image m p (wnNb o t β.1) _ k (coord β y) * image m o (wnNb o t β.1) _ k (coord β x)) := by
  obtain rfl := k.1.1
  --> M N : Bool → Matrix (Side (wnTo o) (wnTo o)) (Side 3 3) ℝ;  k : Term o (wnTo o) ∧ Term p (wnTo o)
  --> ⊢ … = ∑ β, ∑ t ∈ range 4, ∑ k ∈ range (wnDim (wnTo o) (wnNb o t ↑β.fst)), w ((t + 1) / 2) (wnAt (wnTo o) (wnNb o t ↑β.fst) + k) * ↑(wnLink 1 o t ↑β.fst) * (image (wnTo o) p (wnNb o t ↑β.fst) (↑β.fst) k ((coord β) y) * image (wnTo o) o (wnNb o t ↑β.fst) (↑β.fst) k ((coord β) x))
  let Y p x S k (β : Bk 3) := image (wnTo o) p S _ k (coord β x)
  refine .trans ?_ ((Fintype.sum_congr _ _ fun S : Fin 32 => Fintype.sum_congr _ _ fun i : Fin (wnDim (wnTo o) S) =>
    sum_cg k.1.2.2 S (hw (wnAt (wnTo o) S + i)) (Y o x S i) (Y p y S i)).trans ?_)
  --> ⊢ … = ∑ a, ∑ a_1, ∑ M, ∑ t ∈ range 4, w ((t + 1) / 2) (wnAt (wnTo o) ↑a + ↑a_1) * ((∑ β, cg o t ⟨a, M⟩ β * Y p y (↑a) (↑a_1) β) * ∑ β, cg o t ⟨a, M⟩ β * Y o x (↑a) (↑a_1) β)
  · rw [Fintype.sum_sigma, Fintype.sum_sigma]; sums S K i = S i K
    --> S : Fin 32;  hS : S ∈ univ;  i : Fin (wnDim (wnTo o) ↑S);  hi : i ∈ univ
    --> K : Fin (wnMult (wnTo o) ↑S);  hK : K ∈ univ
    --> ⊢ ∑ t, w (St.size t) (row ⟨⟨S, K⟩, i⟩) * ((dot (frame (wnFrame p) ⟨⟨S, K⟩, i⟩)) ((both (N t.1) (N t.2)) y) * (dot (frame (wnFrame o) ⟨⟨S, K⟩, i⟩)) ((both (M t.1) (M t.2)) x)) = ∑ t ∈ range 4, w ((t + 1) / 2) (wnAt (wnTo o) ↑S + ↑i) * ((∑ β, cg o t ⟨S, K⟩ β * Y p y (↑S) (↑i) β) * ∑ β, cg o t ⟨S, K⟩ β * Y o x (↑S) (↑i) β)
    have e (f : ℕ → ℝ) : ∑ t ∈ range 4, f t = ∑ t : St.Bits, f (2 * t.1.toNat + t.2.toNat) := by
      simp [sum_range_succ, Fintype.sum_prod_type]; /-> ⊢ f 0 + f 1 + f 2 + f 3 = f 3 + f 2 + (f 1 + f 0) -/ ring
    rw [e]; sums t = t
    --> t : St.Bits;  ht : t ∈ univ
    --> ⊢ … = w ((2 * t.1.toNat + t.2.toNat + 1) / 2) (wnAt (wnTo o) ↑S + ↑i) * ((∑ β, cg o (2 * t.1.toNat + t.2.toNat) ⟨S, K⟩ β * Y p y (↑S) (↑i) β) * ∑ β, cg o (2 * t.1.toNat + t.2.toNat) ⟨S, K⟩ β * Y o x (↑S) (↑i) β)
    have ⟨e, l⟩ : (2 * t.1.toNat + t.2.toNat + 1) / 2 = St.size t ∧ 2 * t.1.toNat + t.2.toNat < 4 := by revert t; /-> ⊢ ∀ t ∈ univ, (2 * t.1.toNat + t.2.toNat + 1) / 2 = St.size t ∧ 2 * t.1.toNat + t.2.toNat < 4 -/ decide
    rw [← e]
    --> ⊢ w … (row ⟨⟨S, K⟩, i⟩) * ((dot (frame (wnFrame p) ⟨⟨S, K⟩, i⟩)) ((both (N t.1) (N t.2)) y) * (dot (frame (wnFrame o) ⟨⟨S, K⟩, i⟩)) ((both (M t.1) (M t.2)) x)) = w ((2 * t.1.toNat + t.2.toNat + 1) / 2) (wnAt (wnTo o) ↑S + ↑i) * …
    refine Ci.mul_congr fun z => ?_
    --> z : w ((2 * t.1.toNat + t.2.toNat + 1) / 2) (row ⟨⟨S, K⟩, i⟩) ≠ 0
    --> ⊢ (dot (frame (wnFrame p) ⟨⟨S, K⟩, i⟩)) ((both (N t.1) (N t.2)) y) * (dot (frame (wnFrame o) ⟨⟨S, K⟩, i⟩)) ((both (M t.1) (M t.2)) x) = (∑ β, cg o (2 * t.1.toNat + t.2.toNat) ⟨S, K⟩ β * Y p y (↑S) (↑i) β) * ∑ β, cg o (2 * t.1.toNat + t.2.toNat) ⟨S, K⟩ β * Y o x (↑S) (↑i) β
    have a {p N} (h : IsPair p N) (k : Term p (wnTo o)) (c : wnC p = wnC o ∧ wnActs p = wnActs o) (x) :
        dot (frame (wnFrame p) ⟨⟨S, K⟩, i⟩) (both (N t.1) (N t.2) x) = ∑ β, cg (m := wnTo o) o (2 * t.1.toNat + t.2.toNat) ⟨S, K⟩ β * Y p x S i β := by
      expand [dot_frame, mulVec, dotProduct, Y, image, cg, c, coord_op (.inr rfl) (h.has (by omega) t.1 t.2)
        ⟨by omega, l, c.2 ▸ mt (hw _ _) z, if_neg (by omega), k.1, by decide, by unfold wnTo; /-> ⊢ (if 1 < o ∧ o < 5 ∨ o = 10 ∨ o = 14 then 2 else 3) < 4 -/ split <;> decide⟩]
      --> ⊢ ∑ i_1, ∑ x_1, ∑ x_2, fr (wnFrame p) (wnTo o) (↑S) i i_1 * (wnC o (2 * t.1.toNat + t.2.toNat) ↑S ↑K ↑x_1.fst ↑x_1.snd * rt ⟨S, K⟩ / rt x_1 * (wnR p ↑S ↑x_1.fst ↑i_1 ↑x_2 * (coord x_1) x x_2)) = ∑ β, ∑ x_1 ∈ range (wnDim (wnTo o) ↑S), ∑ x_2, wnC o (2 * t.1.toNat + t.2.toNat) ↑S ↑K ↑β.fst ↑β.snd * rt ⟨S, K⟩ / rt β * (wnF (wnFrame p) (wnAt (wnTo o) ↑S + ↑i) x_1 * (wnR p (↑S) (↑β.fst) x_1 ↑x_2 * (coord β) x x_2))
      rw [sum_comm]; sums β = β
      --> β : Bk 3;  hβ : β ∈ univ
      --> ⊢ ∑ x_1, ∑ x_2, fr (wnFrame p) (wnTo o) (↑S) i x_1 * (… * (wnR p ↑S ↑β.fst ↑x_1 ↑x_2 * (coord β) x x_2)) = ∑ x_1 ∈ range (wnDim (wnTo o) ↑S), ∑ x_2, wnC o (2 * t.1.toNat + t.2.toNat) ↑S ↑K ↑β.fst ↑β.snd * rt ⟨S, K⟩ / rt β * …
      rw [sum_range]; sums b a = b a
      --> b : Fin (wnDim (wnTo o) ↑S);  hb : b ∈ univ;  a : Fin (wnDim 3 ↑β.fst);  ha : a ∈ univ
      --> ⊢ fr (wnFrame p) (wnTo o) (↑S) i b * (… * (wnR p ↑S ↑β.fst ↑b ↑a * (coord β) x a)) = … * (wnF (wnFrame p) (wnAt (wnTo o) ↑S + ↑i) ↑b * (wnR p ↑S ↑β.fst ↑b ↑a * (coord β) x a))
      exact mul_left_comm ..
    rw [a h' k.2 c, a h k.1 ⟨rfl, rfl⟩]
  --> ⊢ ∑ a, ∑ a_1, ∑ β, ∑ t ∈ range 4, (w ((t + 1) / 2) (wnAt (wnTo o) ↑a + ↑a_1) * if wnNb o t ↑β.fst = ↑a then ↑(wnLink 1 o t ↑β.fst) else 0) * (Y p y (↑a) (↑a_1) β * Y o x (↑a) (↑a_1) β) = …
  sums S k β t = β t
  --> β : Bk 3;  hβ : β ∈ univ;  t : ℕ;  ht : t ∈ range 4
  --> ⊢ ∑ x_1, ∑ x_2, (w ((t + 1) / 2) (wnAt (wnTo o) ↑x_1 + ↑x_2) * if wnNb o t ↑β.fst = ↑x_1 then ↑(wnLink 1 o t ↑β.fst) else 0) * (Y p y (↑x_1) (↑x_2) β * Y o x (↑x_1) (↑x_2) β) = …
  rw [Fintype.sum_eq_single ⟨wnNb o t β.1, by unfold wnNb; split <;> omega⟩ fun S e => sum_eq_zero fun _ _ => by
    --> S : Fin 32;  e : S ≠ ⟨wnNb o t ↑β.fst, ?m.679⟩;  x✝¹ : Fin (wnDim (wnTo o) ↑S);  x✝ : x✝¹ ∈ univ
    --> ⊢ (w ((t + 1) / 2) (wnAt (wnTo o) ↑S + ↑x✝¹) * if wnNb o t ↑β.fst = ↑S then ↑(wnLink 1 o t ↑β.fst) else 0) * (Y p y (↑S) (↑x✝¹) β * Y o x (↑S) (↑x✝¹) β) = 0
    rw [if_neg (Fin.val_ne_of_ne e.symm), mul_zero, zero_mul], sum_range, if_pos rfl]

theorem form_pair {e} {M N : St.Mid 2} (he : e < 2) (h : IsPair (e + 2) M) (h' : IsPair (wnMate e) N) (x y) :
    ∑ j, ∑ t, (pair j).θ * (dot (frame (wnFrame (wnMate e)) j) (St.twice N t y) * dot (frame (wnFrame (e + 2)) j) (St.twice M t x)) =
      form (sect 3 · (wnPair e)) y x := by
  refine (tensor₂ h h' (by interval_cases e <;> decide) (by interval_cases e <;> exact ⟨rfl, rfl⟩) (fun _ => wnTheta)
    (by interval_cases e <;> simp [wnActs]) x y).trans ?_
  --> ⊢ ∑ β, ∑ t ∈ range 4, ∑ k ∈ range (wnDim 2 (wnNb (e + 2) t ↑β.fst)), wnTheta (wnAt 2 (wnNb (e + 2) t ↑β.fst) + k) * ↑(wnLink 1 (e + 2) t ↑β.fst) * (image 2 (wnMate e) (wnNb (e + 2) t ↑β.fst) (↑β.fst) k ((coord β) y) * image 2 (e + 2) (wnNb (e + 2) t ↑β.fst) (↑β.fst) k ((coord β) x)) = …
  have k : e % 2 = e ∧ (e + 2) % 2 = e ∧ wnMate (e + 2) = e + 2 := by interval_cases e <;> decide
  expand [form_apply, mulVec, dotProduct, sect, of_apply, wnPair, wnE, image, sec_eq, rows_ok _ (Nat.lt_add_one 3), Fin.is_lt, if_true, cut_eq, k]
  sums β t k b a B A = β A a t k b B
  --> β : Bk 3;  hβ : β ∈ univ;  A : Fin (wnDim 3 ↑β.fst);  hA : A ∈ univ;  a : Fin (wnDim 3 ↑β.fst)
  --> ha : a ∈ univ;  t : ℕ;  ht : t ∈ range 4;  k : ℕ;  hk : k ∈ range (wnDim 2 (wnNb (e + 2) t ↑β.fst))
  --> b : ℕ;  hb : b ∈ range (wnDim 2 (wnNb (e + 2) t ↑β.fst));  B : ℕ
  --> hB : B ∈ range (wnDim 2 (wnNb (e + 2) t ↑β.fst))  ⊢ (long)
  simp only [wnRaw, sec_eq, rows_ok _ (Nat.lt_add_one 3), cut_eq, ‹_ ∧ _›, mem_range.1 hb, mem_range.1 hB, if_true, Nat.add_sub_cancel_left]
  ring

theorem inv_win (x y ρ ρ') : 2 * (dot ρ' x - dot y ρ - ∑ j, (pair j).early sites y ρ) ≤
    gram 3 3 ρ ρ + gram 5 3 ρ' ρ' + 2 * 0 + form (mid 7) y y + form (mid 6) x x + 2 * 0 := by
  have h (s) := rows_ok s (Nat.lt_add_one 3)
  --> h : ∀ (s : Fin 32) (i : Fin (wnDim 3 ↑s)), wnTop (wnAt 3 ↑s + ↑i) = wnAt 3 ↑s ∧ wnSize (wnAt 3 ↑s + ↑i) = wnDim 3 ↑s
  rw [dot_comm, show ∑ j, (pair j).early sites y ρ = _ from form_pair one_lt_two is_mid.2.1 is_mid.2.2.2 y ρ]
  --> ⊢ 2 * ((dot x) ρ' - (dot y) ρ - ((form fun x => sect 3 x (wnPair 1)) ρ) y) ≤ …
  simp only [parseval (.inr rfl), mul_zero, add_zero, gram, form_apply, mul_sum, ← sum_add_distrib, ← sum_sub_distrib]
  --> ⊢ ∑ i, 2 * ((coord i) x ⬝ᵥ (coord i) ρ' - (coord i) y ⬝ᵥ (coord i) ρ - (coord i) ρ ⬝ᵥ sect 3 (↑i.fst) (wnPair 1) *ᵥ (coord i) y) ≤ ∑ x_1, ((coord x_1) ρ ⬝ᵥ ((fr 3 3 ↑x_1.fst)ᵀ * fr 3 3 ↑x_1.fst) *ᵥ (coord x_1) ρ + (coord x_1) ρ' ⬝ᵥ ((fr 5 3 ↑x_1.fst)ᵀ * fr 5 3 ↑x_1.fst) *ᵥ (coord x_1) ρ' + (coord x_1) y ⬝ᵥ mid 7 ↑x_1.fst *ᵥ (coord x_1) y + (coord x_1) x ⬝ᵥ mid 6 ↑x_1.fst *ᵥ (coord x_1) x)
  refine sum_le_sum fun β _ => ?_
  --> β : Bk 3;  x✝ : β ∈ univ
  --> ⊢ 2 * ((coord β) x ⬝ᵥ (coord β) ρ' - (coord β) y ⬝ᵥ (coord β) ρ - (coord β) ρ ⬝ᵥ sect 3 (↑β.fst) (wnPair 1) *ᵥ (coord β) y) ≤ (coord β) ρ ⬝ᵥ ((fr 3 3 ↑β.fst)ᵀ * fr 3 3 ↑β.fst) *ᵥ (coord β) ρ + (coord β) ρ' ⬝ᵥ ((fr 5 3 ↑β.fst)ᵀ * fr 5 3 ↑β.fst) *ᵥ (coord β) ρ' + (coord β) y ⬝ᵥ mid 7 ↑β.fst *ᵥ (coord β) y + (coord β) x ⬝ᵥ mid 6 ↑β.fst *ᵥ (coord β) x
  generalize coord β x = x, coord β y = y, coord β ρ = ρ, coord β ρ' = ρ'
  --> x y ρ ρ' : Vec 3 ↑β.fst
  --> ⊢ 2 * (x ⬝ᵥ ρ' - y ⬝ᵥ ρ - ρ ⬝ᵥ sect 3 (↑β.fst) (wnPair 1) *ᵥ y) ≤ ρ ⬝ᵥ ((fr 3 3 ↑β.fst)ᵀ * fr 3 3 ↑β.fst) *ᵥ ρ + ρ' ⬝ᵥ ((fr 5 3 ↑β.fst)ᵀ * fr 5 3 ↑β.fst) *ᵥ ρ' + y ⬝ᵥ mid 7 ↑β.fst *ᵥ y + x ⬝ᵥ mid 6 ↑β.fst *ᵥ x
  obtain ⟨s, m⟩ := β
  --> s : Fin 32;  m : Fin (wnMult 3 ↑s);  x✝ : ⟨s, m⟩ ∈ univ;  x y ρ ρ' : Vec 3 ↑⟨s, m⟩.fst
  --> ⊢ 2 * (x ⬝ᵥ ρ' - y ⬝ᵥ ρ - ρ ⬝ᵥ sect 3 (↑⟨s, m⟩.fst) (wnPair 1) *ᵥ y) ≤ ρ ⬝ᵥ ((fr 3 3 ↑⟨s, m⟩.fst)ᵀ * fr 3 3 ↑⟨s, m⟩.fst) *ᵥ ρ + ρ' ⬝ᵥ ((fr 5 3 ↑⟨s, m⟩.fst)ᵀ * fr 5 3 ↑⟨s, m⟩.fst) *ᵥ ρ' + y ⬝ᵥ mid 7 ↑⟨s, m⟩.fst *ᵥ y + x ⬝ᵥ mid 6 ↑⟨s, m⟩.fst *ᵥ x
  have ⟨a, b, k⟩ : let S := sect 3 s; mid 6 s = (fr 4 3 s)ᵀ * fr 4 3 s ∧ mid 7 s = (S wnD)ᵀ * S wnD ∧
      S wnD = fr 2 3 s + fr 2 3 s * S (wnPair 1) := by
    simp [← Matrix.ext_iff, mid, wnT, wnD, sect, mul_apply, h, sum_range (n := wnDim ..)]
  replace k : y ⬝ᵥ ρ + ρ ⬝ᵥ sect 3 s (wnPair 1) *ᵥ y = sect 3 s wnD *ᵥ y ⬝ᵥ fr 3 3 s *ᵥ ρ := by
    simp only [k, add_mulVec, add_dotProduct, ← mulVec_mulVec, ← dot_dual (n := 3) s 2 3 (by decide), dotProduct_comm ρ]
  have := add_le_add (two_dot (fr 3 3 s *ᵥ ρ) (-(sect 3 s wnD *ᵥ y))) (two_dot (fr 5 3 s *ᵥ ρ') (fr 4 3 s *ᵥ x))
  --> this : 2 * -(sect 3 (↑s) wnD *ᵥ y) ⬝ᵥ fr 3 3 ↑s *ᵥ ρ + 2 * fr 4 3 ↑s *ᵥ x ⬝ᵥ fr 5 3 ↑s *ᵥ ρ' ≤ fr 3 3 ↑s *ᵥ ρ ⬝ᵥ fr 3 3 ↑s *ᵥ ρ + -(sect 3 (↑s) wnD *ᵥ y) ⬝ᵥ -(sect 3 (↑s) wnD *ᵥ y) + (fr 5 3 ↑s *ᵥ ρ' ⬝ᵥ fr 5 3 ↑s *ᵥ ρ' + fr 4 3 ↑s *ᵥ x ⬝ᵥ fr 4 3 ↑s *ᵥ x)
  simp only [a, b, dot_dual s 4 5 (by decide) x ρ', sub_sub, k, dot_tmul, neg_dotProduct, dotProduct_neg] at this ⊢
  --> this : 2 * -(sect 3 (↑s) wnD *ᵥ y ⬝ᵥ fr 3 3 ↑s *ᵥ ρ) + … ≤ fr 3 3 ↑s *ᵥ ρ ⬝ᵥ fr 3 3 ↑s *ᵥ ρ + - -(sect 3 (↑s) wnD *ᵥ y ⬝ᵥ sect 3 (↑s) wnD *ᵥ y) + …
  --> ⊢ 2 * (fr 4 3 ↑s *ᵥ x ⬝ᵥ fr 5 3 ↑s *ᵥ ρ' - sect 3 (↑s) wnD *ᵥ y ⬝ᵥ fr 3 3 ↑s *ᵥ ρ) ≤ fr 3 3 ↑s *ᵥ ρ ⬝ᵥ fr 3 3 ↑s *ᵥ ρ + fr 5 3 ↑s *ᵥ ρ' ⬝ᵥ fr 5 3 ↑s *ᵥ ρ' + sect 3 (↑s) wnD *ᵥ y ⬝ᵥ sect 3 (↑s) wnD *ᵥ y + fr 4 3 ↑s *ᵥ x ⬝ᵥ fr 4 3 ↑s *ᵥ x
  linear_combination this

theorem img_eq (ho : o < 14 ∧ o / 2 ≠ 3) (ht : t < 4) (hk : k < wnDim (wnTo o) (wnNb o t s)) (x) : img s (wnOff s (o * 4 + t) + k) x =
    ∑ b ∈ range (wnDim (wnTo o) (wnNb o t s)), wnF (wnFrame o) (wnAt (wnTo o) (wnNb o t s) + k) b * ∑ a : Fin _, wnMid o t s b a * x a := by
  have this (a : Fin (wnDim 3 s)) := sum_listed _ _ (wnF (wnFrame o) (wnAt (wnTo o) (wnNb o t s) + k)) fun b hb => (F.1.2.2.1 s s.2 o ho.1 t ht b hb).2 a a.2
  --> this : ∀ (a : Fin (wnDim 3 ↑s)), have p := (wnAt 3 ↑s + ↑a) * 2280 + wnOff (↑s) (o * 4 + t); ∃ m, wnRank (p + wnDim (wnTo o) (wnNb o t ↑s)) = wnRank p + m ∧ ∑ i ∈ range m, wnValue (wnRank p + i) * wnF (wnFrame o) (wnAt (wnTo o) (wnNb o t ↑s) + k) (wnNth (wnRank p + i) - p) = ∑ b ∈ range (wnDim (wnTo o) (wnNb o t ↑s)), wnM (wnAt 3 ↑s + ↑a) (wnOff (↑s) (o * 4 + t) + b) * wnF (wnFrame o) (wnAt (wnTo o) (wnNb o t ↑s) + k) b
  choose m h using this
  --> m : Fin (wnDim 3 ↑s) → ℕ
  simp only [img, wnL, sec_eq, slot_eq s ho.1 ht hk, Nat.add_sub_cancel_left, h]
  --> ⊢ ∑ x_1, (∑ b ∈ …, wnM (wnAt 3 ↑s + ↑x_1) (wnOff (↑s) (o * 4 + t) + b) * …) * x x_1 = ∑ b ∈ range (wnDim (wnTo o) (wnNb o t ↑s)), wnF (wnFrame o) (wnAt (wnTo o) (wnNb o t ↑s) + k) b * ∑ a, wnMid o t (↑s) b ↑a * x a
  expand []; sums a b = b a
  --> b : ℕ;  hb : b ∈ range (wnDim (wnTo o) (wnNb o t ↑s));  a : Fin (wnDim 3 ↑s);  ha : a ∈ univ
  --> ⊢ wnM (wnAt 3 ↑s + ↑a) (wnOff (↑s) (o * 4 + t) + b) * … * x a = … * (wnMid o t (↑s) b ↑a * x a)
  simp only [wnM, sec_eq, slot_eq s ho.1 ht (mem_range.1 hb), if_pos ho, cut_eq, rows_ok s (Nat.lt_add_one 3), Nat.add_sub_cancel_left]
  --> ⊢ wnMid o t (↑s) b ↑a * … * x a = …
  ring

theorem tensor {M : Bool → Matrix (Side m m) (Side 3 3) ℝ} (h : IsPair o M) (k : Term o m)
    (w : ℕ → ℕ → ℝ) (hw : ∀ r z, wnActs o z = 0 → w z r = 0) (x) : ∑ β, squares o w β.1 (coord β x) =
      ∑ j, ∑ t, w (St.size t) (row j) * dot (frame (wnFrame o) j) (both (M t.1) (M t.2) x) ^ 2 := by
  simp only [squares, sq, tensor₂ h h ⟨k, k⟩ ⟨rfl, rfl⟩ w hw]
  obtain ⟨rfl, k, ho⟩ := k
  --> M : Bool → Matrix (Side (wnTo o) (wnTo o)) (Side 3 3) ℝ;  k : o < 5 ∨ 9 < o;  ho : o < 14  ⊢ (long)
  sums β t i = β t i
  --> β : Bk 3;  hβ : β ∈ univ;  t : ℕ;  ht : t ∈ range 4;  i : ℕ
  --> hi : i ∈ range (wnDim (wnTo o) (wnNb o t ↑β.fst))
  --> ⊢ w ((t + 1) / 2) (wnAt (wnTo o) (wnNb o t ↑β.fst) + i) * (img (↑β.fst) (wnOff (↑β.fst) (o * 4 + t) + i) ((coord β) x) * img (↑β.fst) (wnOff (↑β.fst) (o * 4 + t) + i) ((coord β) x)) = w ((t + 1) / 2) (wnAt (wnTo o) (wnNb o t ↑β.fst) + i) * ↑(wnLink 1 o t ↑β.fst) * (image (wnTo o) o (wnNb o t ↑β.fst) (↑β.fst) i ((coord β) x) * image (wnTo o) o (wnNb o t ↑β.fst) (↑β.fst) i ((coord β) x))
  have : img β.1 (wnOff β.1 (o * 4 + t) + i) (coord β x) = √(wnLink 1 o t β.1) * image (wnTo o) o (wnNb o t β.1) _ i (coord β x) := by
    expand [img_eq _ ⟨ho, by omega⟩ (mem_range.1 ht) (mem_range.1 hi), image]; sums b a = b a
    --> b : ℕ;  hb : b ∈ range (wnDim (wnTo o) (wnNb o t ↑β.fst));  a : Fin (wnDim 3 ↑β.fst);  ha : a ∈ univ
    --> ⊢ wnF (wnFrame o) (wnAt (wnTo o) (wnNb o t ↑β.fst) + i) b * (wnMid o t (↑β.fst) b ↑a * (coord β) x a) = √↑(wnLink 1 o t ↑β.fst) * (wnF (wnFrame o) (wnAt (wnTo o) (wnNb o t ↑β.fst) + i) b * (wnR o (wnNb o t ↑β.fst) (↑β.fst) b ↑a * (coord β) x a))
    rw [wnMid, if_neg (by omega), if_neg (by omega), wnLinked, Ci.skip_zero, cut_eq]; /-> ⊢ … * (… * √↑(wnLink 1 o t ↑β.fst) * (coord β) x a) = √↑(wnLink 1 o t ↑β.fst) * (wnF (wnFrame o) (wnAt (wnTo o) (wnNb o t ↑β.fst) + i) b * (wnR o (wnNb o t ↑β.fst) (↑β.fst) b ↑a * (coord β) x a)) -/ ring
  --> this : img (↑β.fst) (wnOff (↑β.fst) (o * 4 + t) + i) ((coord β) x) = √↑(wnLink 1 o t ↑β.fst) * image (wnTo o) o (wnNb o t ↑β.fst) (↑β.fst) i ((coord β) x)
  rw [this, mul_mul_mul_comm, Real.mul_self_sqrt (Nat.cast_nonneg _), mul_assoc]

end

end SB.Wn

end

section -- Wn.Main



/-! The numerics give a `St.Window`. -/

namespace SB.Wn
open Finset Numerics Matrix
open Gen (both)
open scoped Ci

noncomputable section
variable {k o t v w : ℕ} (β : Bk 3) (ζ : Ix 3 → ℝ)

def arm (d : ℕ) : St.Half 2 (Ix 3) := ⟨frame d, fun i => wnU d (row i)⟩

/-- `x` for `d = 0`, and `y` for `d = 1`. -/
def vec (v w d : ℕ) := ∑ j, (rowOf v w d (row j) * ζ j) • frame d j

theorem support {a s t} (h : basis β a s t ≠ 0) : let p := wnPtr 3 β.1 β.2 a
    ∃ k < wnCnt p, side 3 (wnWord (wnPos p k) 0) = s ∧ side 3 (wnWord (wnPos p k) 1) = t := by
  rw [basis, raw, Matrix.smul_apply, Matrix.sum_apply] at h
  --> h : (rt β * wnRoot 3 (↑β.fst) a) • ∑ c ∈ range (wnCnt (wnPtr 3 (↑β.fst) (↑β.snd) a)), (wnCoef (wnPtr 3 (↑β.fst) (↑β.snd) a) c • unit 3 (wnPos (wnPtr 3 (↑β.fst) (↑β.snd) a) c)) s t ≠ 0
  obtain ⟨k, a, h⟩ := exists_ne_zero_of_sum_ne_zero (right_ne_zero_of_mul h)
  --> h✝ : (rt β * wnRoot 3 (↑β.fst) a✝) • ∑ c ∈ range (wnCnt (wnPtr 3 (↑β.fst) (↑β.snd) a✝)), (wnCoef (wnPtr 3 (↑β.fst) (↑β.snd) a✝) c • unit 3 (wnPos (wnPtr 3 (↑β.fst) (↑β.snd) a✝) c)) s t ≠ 0
  --> k : ℕ;  a : k ∈ range (wnCnt (wnPtr 3 (↑β.fst) (↑β.snd) a✝))
  --> h : (wnCoef (wnPtr 3 (↑β.fst) (↑β.snd) a✝) k • unit 3 (wnPos (wnPtr 3 (↑β.fst) (↑β.snd) a✝) k)) s t ≠ 0
  --> ⊢ let p := wnPtr 3 (↑β.fst) (↑β.snd) a✝; …
  exact ⟨k, mem_range.1 a, (ite_ne_right_iff.1 (right_ne_zero_of_mul h)).1⟩

theorem both_swap (R) : both swap swap R = SD.mirror R := by
  have h (s t : Side 3 3) : swap s t = if s.swap = t then (-1) ^ s.2.pop else 0 := by
    simp only [swap, del, of_apply, ite_zero_mul_ite_zero, Prod.ext_iff]; /-> ⊢ ((-1) ^ s.2.pop * if s.2 = t.1 ∧ s.1 = t.2 then 1 * 1 else 0) = if (Prod.swap s).1 = t.1 ∧ (Prod.swap s).2 = t.2 then (-1) ^ s.2.pop else 0 -/ simp
  ext s t; simp [Gen.both_def, mul_apply, h, SD.mirror]; /-> s t : Side 3 3  ⊢ (-1) ^ s.2.pop * R (Prod.swap s) (Prod.swap t) * (-1) ^ t.2.pop = (-1) ^ (s.2.pop + t.2.pop) * R (Prod.swap s) (Prod.swap t) -/ ring

theorem linear_term (h : 4 < o ∧ o < 9) (s) : wnTo o = 3 ∧ wnNb o 0 s = s ∧ wnFrame o = o % 2 ∧ ¬o < 5 ∧ o < 14 :=
  ⟨if_neg (by omega), if_pos ⟨rfl, h⟩, (if_neg h.1.ne').trans (if_pos (by omega)), by omega⟩

variable [F : Fact Wn.Num.Facts]

theorem charge (i : Ix 3) (s t) (h : frame 1 i s t ≠ 0) : (wnCharge 3 i.1.1 - 6 : ℤ) + s.1.pop + t.1.pop = s.2.pop + t.2.pop := by
  rw [frame, Matrix.sum_apply] at h
  --> h : ∑ c, (fr 1 3 (↑i.fst.fst) i.snd c • basis i.fst ↑c) s t ≠ 0
  obtain ⟨a, -, h⟩ := exists_ne_zero_of_sum_ne_zero h
  --> a : Fin (wnDim 3 ↑i.fst.fst);  h : (fr 1 3 (↑i.fst.fst) i.snd a • basis i.fst ↑a) s t ≠ 0
  obtain ⟨k, hk, rfl, rfl⟩ := support _ (right_ne_zero_of_mul h)
  --> k : ℕ;  hk : k < wnCnt (wnPtr 3 ↑i.fst.fst ↑i.fst.snd ↑a)
  --> h✝ : ∑ c, (fr 1 3 (↑i.fst.fst) i.snd c • basis i.fst ↑c) (side 3 (wnWord (wnPos (wnPtr 3 ↑i.fst.fst ↑i.fst.snd ↑a) k) 0)) (side 3 (wnWord (wnPos (wnPtr 3 ↑i.fst.fst ↑i.fst.snd ↑a) k) 1)) ≠ 0
  --> h : … (side 3 (wnWord (wnPos (wnPtr 3 ↑i.fst.fst ↑i.fst.snd ↑a) k) 0)) (side 3 (wnWord (wnPos (wnPtr 3 ↑i.fst.fst ↑i.fst.snd ↑a) k) 1)) ≠ 0
  --> ⊢ ↑(wnCharge 3 ↑i.fst.fst) - 6 + ↑(side 3 (wnWord (wnPos (wnPtr 3 ↑i.fst.fst ↑i.fst.snd ↑a) k) 0)).1.pop + ↑(side 3 (wnWord (wnPos (wnPtr 3 ↑i.fst.fst ↑i.fst.snd ↑a) k) 1)).1.pop = ↑(side 3 (wnWord (wnPos (wnPtr 3 ↑i.fst.fst ↑i.fst.snd ↑a) k) 0)).2.pop + ↑(side 3 (wnWord (wnPos (wnPtr 3 ↑i.fst.fst ↑i.fst.snd ↑a) k) 1)).2.pop
  have := (F.1.2.2.2.1 3 (by decide) _ i.1.1.2 _ i.1.2.2 a a.2 k hk).2.2
  --> this : wnCharge 3 ↑i.fst.fst + wnDigits 1 3 (wnWord (wnPos (wnPtr 3 ↑i.fst.fst ↑i.fst.snd ↑a) k) 0) + wnDigits 1 3 (wnWord (wnPos (wnPtr 3 ↑i.fst.fst ↑i.fst.snd ↑a) k) 1) = 6 + wnDigits 1 3 (wnWord (wnPos (wnPtr 3 ↑i.fst.fst ↑i.fst.snd ↑a) k) 0 / 8) + wnDigits 1 3 (wnWord (wnPos (wnPtr 3 ↑i.fst.fst ↑i.fst.snd ↑a) k) 1 / 8)
  simp only [side, ← pop_eq]; /-> ⊢ ↑(wnCharge 3 ↑i.fst.fst) - 6 + ↑(wnDigits 1 3 …) + ↑(wnDigits 1 3 …) = ↑(wnDigits 1 3 (wnWord … 0 / 8)) + ↑(wnDigits 1 3 (wnWord … 1 / 8)) -/ omega

theorem form_gen (x y) : form (mid 5) y x = dot y (St.gen sites x) + form (sect 3 · (wnPair 0)) y x := by
  simp [form_apply, parseval (.inr rfl), dotProduct, mulVec, coord_scalar has_gen (by decide), mid, wnMid, sect, add_mul, mul_add, sum_add_distrib]

theorem form_vac {x : Two 3 3} (h : St.gen sites x 0 0 = 0) (y) : form (mid 8) y x = 0 := by
  rw [form_apply]
  --> ⊢ ∑ β, (coord β) y ⬝ᵥ mid 8 ↑β.fst *ᵥ (coord β) x = 0
  refine sum_eq_zero fun β _ => sum_eq_zero fun c _ => mul_eq_zero_of_right _ ?_
  --> β : Bk 3;  x✝¹ : β ∈ univ;  c : Fin (wnDim 3 ↑β.fst);  x✝ : c ∈ univ
  --> ⊢ (mid 8 ↑β.fst *ᵥ (coord β) x) c = 0
  trans ∑ b : Fin (wnDim 3 β.1), wnPin c * if wnFull β.1 b = 0 then coord β (St.gen sites x) b else 0
  --> ⊢ (mid 8 ↑β.fst *ᵥ (coord β) x) c = ∑ b, wnPin ↑c * if wnFull ↑β.fst ↑b = 0 then (coord β) ((St.gen sites) x) b else 0
  · simp [coord_scalar has_gen (by decide), mulVec, dotProduct, mid, wnMid, wnVac, sum_range, mul_sum, sum_mul, mul_assoc]
    --> ⊢ (∑ x_1, ∑ x_2, if wnFull ↑β.fst ↑x_2 = 0 then wnPin ↑c * (wnR 5 ↑β.fst ↑β.fst ↑x_2 ↑x_1 * (coord β) x x_1) else 0) = ∑ x_1, if wnFull ↑β.fst ↑x_1 = 0 then ∑ i, wnPin ↑c * (wnR 5 ↑β.fst ↑β.fst ↑x_1 ↑i * (coord β) x i) else 0
    rw [sum_comm]; /-> ⊢ (∑ y, ∑ x_1, if wnFull ↑β.fst ↑y = 0 then wnPin ↑c * (wnR 5 ↑β.fst ↑β.fst ↑y ↑x_1 * (coord β) x x_1) else 0) = … -/ simp
  --> ⊢ (∑ b, wnPin ↑c * if wnFull ↑β.fst ↑b = 0 then (coord β) ((St.gen sites) x) b else 0) = 0
  refine sum_eq_zero fun b _ => mul_eq_zero_of_right _ (ite_eq_right_iff.2 fun e => ?_)
  --> b : Fin (wnDim 3 ↑β.fst);  x✝ : b ∈ univ;  e : wnFull ↑β.fst ↑b = 0
  --> ⊢ (coord β) ((St.gen sites) x) b = 0
  rw [coord_apply]
  --> ⊢ (dot (basis β ↑b)) ((St.gen sites) x) = 0
  refine sum_eq_zero fun s _ => sum_eq_zero fun t _ => (Ci.mul_congr fun z => ?_).trans (mul_zero _)
  --> s : Side 3 3;  x✝¹ : s ∈ univ;  t : Side 3 3;  x✝ : t ∈ univ;  z : basis β (↑b) s t ≠ 0
  --> ⊢ (St.gen sites) x s t = 0
  obtain ⟨k, hk, rfl, rfl⟩ := support β z
  --> k : ℕ;  hk : k < wnCnt (wnPtr 3 ↑β.fst ↑β.snd ↑b)
  --> x✝¹ : side 3 (wnWord (wnPos (wnPtr 3 ↑β.fst ↑β.snd ↑b) k) 0) ∈ univ
  --> x✝ : side 3 (wnWord (wnPos (wnPtr 3 ↑β.fst ↑β.snd ↑b) k) 1) ∈ univ
  --> z : basis β (↑b) (side 3 (wnWord (wnPos (wnPtr 3 ↑β.fst ↑β.snd ↑b) k) 0)) (side 3 (wnWord (wnPos (wnPtr 3 ↑β.fst ↑β.snd ↑b) k) 1)) ≠ 0
  --> ⊢ (St.gen sites) x (side 3 (wnWord (wnPos (wnPtr 3 ↑β.fst ↑β.snd ↑b) k) 0)) (side 3 (wnWord (wnPos (wnPtr 3 ↑β.fst ↑β.snd ↑b) k) 1)) = 0
  simp only [wnFull, sum_eq_zero_iff, mem_range, Nat.add_eq_zero_iff] at e
  --> e : ∀ i < wnMult 3 ↑β.fst, ∀ i_1 < wnCnt (wnPtr 3 (↑β.fst) i ↑b), wnWord (wnPos (wnPtr 3 (↑β.fst) i ↑b) i_1) 0 = 0 ∧ wnWord (wnPos (wnPtr 3 (↑β.fst) i ↑b) i_1) 1 = 0
  simp only [e _ β.2.2 k hk]; /-> ⊢ (St.gen sites) x (side 3 0) (side 3 0) = 0 -/ exact h

theorem sum_entry (ho : o < 14 ∧ o / 2 ≠ 3) (ht : t < 4) (hk : k < wnDim (wnTo o) (wnNb o t β.1)) : let c := wnOff β.1 (o * 4 + t) + k
    ∑ i : Fin _, entry v w β.1 i c * ζ ⟨β, i⟩ = colOf v w β.1 c * img β.1 c (coord β (vec ζ v w (wnSide o))) := by
  rw [vec, coord_sum (.inr rfl)]
  --> ⊢ let c := wnOff (↑β.fst) (o * 4 + t) + k; … = colOf v w (↑β.fst) c * img (↑β.fst) c ((fr (wnSide o) 3 ↑β.fst)ᵀ *ᵥ fun x => rowOf v w (wnSide o) (row ⟨β, x⟩) * ζ ⟨β, x⟩)
  simp only [entry, slot_eq _ ho.1 ht hk, wnReal, sec_eq, if_neg ho.2, rows_ok _ (Nat.lt_add_one 3), sum_range (n := wnDim ..)]
  --> ⊢ ∑ x, (rowOf v w (wnSide o) (wnAt 3 ↑β.fst + ↑x) * colOf v w (↑β.fst) (wnOff (↑β.fst) (o * 4 + t) + k) * ∑ i, wnF (wnSide o) (wnAt 3 ↑β.fst + ↑x) ↑i * wnL (wnAt 3 ↑β.fst + ↑i) (wnOff (↑β.fst) (o * 4 + t) + k)) * ζ ⟨β, x⟩ = colOf v w (↑β.fst) (wnOff (↑β.fst) (o * 4 + t) + k) * img (↑β.fst) (wnOff (↑β.fst) (o * 4 + t) + k) …
  expand [img, mulVec, dotProduct, transpose_apply, sect, of_apply]; sums i a = a i; /-> a : Fin (wnDim 3 ↑β.fst);  ha : a ∈ univ;  i : Fin (wnDim 3 ↑β.fst);  hi : i ∈ univ  ⊢ rowOf v w (wnSide o) (wnAt 3 ↑β.fst + ↑i) * … * (wnF (wnSide o) (wnAt 3 ↑β.fst + ↑i) ↑a * wnL (wnAt 3 ↑β.fst + ↑a) (wnOff (↑β.fst) (o * 4 + t) + k)) * ζ ⟨β, i⟩ = … * (wnL (wnAt 3 ↑β.fst + ↑a) (wnOff (↑β.fst) (o * 4 + t) + k) * (wnF (wnSide o) (wnAt 3 ↑β.fst + ↑i) ↑a * (rowOf v w (wnSide o) (row ⟨β, i⟩) * ζ ⟨β, i⟩))) -/ ring

theorem real_eq (h : 4 < o ∧ o < 9) (s : Fin 32) (i j : Fin (wnDim 3 s)) : let c := wnOff s (o * 4) + j
    wnSlot s c = o * 4 ∧ wnReal s (wnAt 3 s + i) c = (fr (o % 2) 3 s * (mid o s * (fr (wnSide o) 3 s)ᵀ)) j i := by
  have e := linear_term h s
  --> e : wnTo o = 3 ∧ wnNb o 0 ↑s = ↑s ∧ wnFrame o = o % 2 ∧ ¬o < 5 ∧ o < 14
  have k : j < wnDim (wnTo o) (wnNb o 0 s) := by simp only [e, j.2]
  have c := slot_eq s e.2.2.2.2 four_pos k
  --> c : wnSlot (↑s) (wnOff (↑s) (o * 4 + 0) + ↑j) = o * 4 + 0 ∧ (o * 4 + 0) / 4 = o ∧ (o * 4 + 0) % 4 = 0
  have R := rows_ok s (Nat.lt_add_one 3)
  --> R : ∀ (i : Fin (wnDim 3 ↑s)), wnTop (wnAt 3 ↑s + ↑i) = wnAt 3 ↑s ∧ wnSize (wnAt 3 ↑s + ↑i) = wnDim 3 ↑s
  rw [add_zero] at c
  --> c : wnSlot (↑s) (wnOff (↑s) (o * 4) + ↑j) = o * 4 ∧ o * 4 / 4 = o ∧ o * 4 % 4 = 0
  simp only [wnReal, sec_eq, c, true_and, R, Nat.add_sub_cancel_left, mid]
  --> ⊢ (∑ x ∈ range (wnDim 3 ↑s), if o / 2 = 3 then wnH (wnSide o) (wnAt 3 ↑s + ↑i) x * wnH (wnSide o) (wnAt 3 ↑s + ↑j) x else wnF (wnSide o) (wnAt 3 ↑s + ↑i) x * wnL (wnAt 3 ↑s + x) (wnOff (↑s) (o * 4) + ↑j)) = (fr (o % 2) 3 ↑s * ((if o / 2 = 3 then (sect 3 (↑s) (wnT (o % 2)))ᵀ * sect 3 (↑s) (wnT (o % 2)) else of fun x1 x2 => wnMid o 0 ↑s ↑x1 ↑x2) * (fr (wnSide o) 3 ↑s)ᵀ)) j i
  split_ifs with g
  --> g : o / 2 = 3  ⊢ ∑ x ∈ range (wnDim 3 ↑s), … = (fr (o % 2) 3 ↑s * (… * (fr (wnSide o) 3 ↑s)ᵀ)) j i
  · rw [show wnSide o = o % 2 by unfold wnSide; /-> ⊢ (if o = 0 ∨ o = 3 ∨ o = 4 ∨ o = 7 then 1 else 0) = o % 2 -/ split <;> omega]
    --> ⊢ ∑ x ∈ range (wnDim 3 ↑s), wnH (o % 2) (wnAt 3 ↑s + ↑i) x * wnH (o % 2) (wnAt 3 ↑s + ↑j) x = (fr (o % 2) 3 ↑s * (… * (fr (o % 2) 3 ↑s)ᵀ)) j i
    rw [Ci.under fun _ => mul_comm ..]
    --> ⊢ ∑ x ∈ range (wnDim 3 ↑s), wnH (o % 2) (wnAt 3 ↑s + ↑j) x * wnH (o % 2) (wnAt 3 ↑s + ↑i) x = …
    have m {n} (A T : Matrix (Fin n) (Fin n) ℝ) : A * (Tᵀ * T * Aᵀ) = A * Tᵀ * (A * Tᵀ)ᵀ := by simp [mul_assoc]
    simp only [m, wnH, ← wnT.eq_1, R, Fin.is_lt, if_true, cut_eq, sum_range]; /-> ⊢ ∑ i_1, (∑ i, wnF (o % 2) (wnAt 3 ↑s + ↑j) ↑i * wnT (o % 2) (wnAt 3 ↑s + ↑i_1) ↑i) * ∑ i_2, wnF (o % 2) (wnAt 3 ↑s + ↑i) ↑i_2 * wnT (o % 2) (wnAt 3 ↑s + ↑i_1) ↑i_2 = (fr (o % 2) 3 ↑s * (sect 3 (↑s) (wnT (o % 2)))ᵀ * (fr (o % 2) 3 ↑s * (sect 3 (↑s) (wnT (o % 2)))ᵀ)ᵀ) j i -/ rfl
  --> g : ¬o / 2 = 3
  --> ⊢ ∑ x ∈ range (wnDim 3 ↑s), … = (fr (o % 2) 3 ↑s * ((of fun x1 x2 => wnMid o 0 ↑s ↑x1 ↑x2) * (fr (wnSide o) 3 ↑s)ᵀ)) j i
  refine (sum_range _).trans <| (Ci.under fun _ => mul_comm ..).trans <| (img_eq (t := 0) s ⟨e.2.2.2.2, g⟩ four_pos k _).trans ?_
  --> ⊢ ∑ b ∈ range (wnDim (wnTo o) (wnNb o 0 ↑s)), wnF (wnFrame o) (wnAt (wnTo o) (wnNb o 0 ↑s) + ↑j) b * ∑ a, wnMid o 0 (↑s) b ↑a * wnF (wnSide o) (wnAt 3 ↑s + ↑i) ↑a = …
  simp only [e, sum_range (n := wnDim 3 _)]; /-> ⊢ ∑ i_1, wnF (o % 2) (wnAt 3 ↑s + ↑j) ↑i_1 * ∑ a, wnMid o 0 ↑s ↑i_1 ↑a * wnF (wnSide o) (wnAt 3 ↑s + ↑i) ↑a = … -/ rfl

theorem sum_linear (h : 4 < o ∧ o < 9) : ∑ β : Bk 3, quad (ζ ⟨β, ·⟩) (fun i j => entry v w β.1 i (wnOff β.1 (o * 4) + j)) =
    wnShare o 0 v * wnShare o 1 w * form (mid o) (vec ζ v w (o % 2)) (vec ζ v w (wnSide o)) := by
  rw [form_apply, mul_sum]; sums β = β
  --> β : Bk 3;  hβ : β ∈ univ
  --> ⊢ (quad (fun x => ζ ⟨β, x⟩) …) = wnShare o 0 v * wnShare o 1 w * (coord β) (vec ζ v w (o % 2)) ⬝ᵥ mid o ↑β.fst *ᵥ (coord β) (vec ζ v w (wnSide o))
  rw [quad, vec, vec, coord_sum (.inr rfl), coord_sum (.inr rfl), mulVec_transpose, ← dotProduct_mulVec, mulVec_mulVec, mulVec_mulVec,
    mul_assoc (fr _ _ _), dotProduct, mul_sum]
  --> ⊢ ∑ j, (∑ i, entry v w (↑β.fst) (↑i) (wnOff (↑β.fst) (o * 4) + ↑j) * ζ ⟨β, i⟩) * ζ ⟨β, j⟩ = ∑ i, wnShare o 0 v * wnShare o 1 w * (rowOf v w (o % 2) (row ⟨β, i⟩) * ζ ⟨β, i⟩ * ((fr (o % 2) 3 ↑β.fst * (mid o ↑β.fst * (fr (wnSide o) 3 ↑β.fst)ᵀ)) *ᵥ fun x => rowOf v w (wnSide o) (row ⟨β, x⟩) * ζ ⟨β, x⟩) i)
  expand [mulVec, dotProduct]; sums j i = j i
  --> j : Fin (wnDim 3 ↑β.fst);  hj : j ∈ univ;  i : Fin (wnDim 3 ↑β.fst);  hi : i ∈ univ
  --> ⊢ … * ζ ⟨β, j⟩ = wnShare o 0 v * wnShare o 1 w * (rowOf v w (o % 2) (row ⟨β, j⟩) * ζ ⟨β, j⟩ * (… j i * (rowOf v w (wnSide o) (row ⟨β, i⟩) * ζ ⟨β, i⟩)))
  simp only [entry, real_eq h _ i j, colOf, wnCol, Nat.mul_div_cancel _ four_pos, Nat.mul_mod_left, linear_term h β.1, if_false, Nat.add_sub_cancel_left, rowOf]
  ring

theorem sum_gram : ∑ k ∈ range (wnOff β.1 20), (∑ i : Fin _, entry v w β.1 i k * ζ ⟨β, i⟩) ^ 2 = ∑ o ∈ range 5,
    squares o (fun z r => √(wnWeight o z r 0 v) ^ 2 * √(wnWeight o z r 1 w) ^ 2) β.1 (coord β (vec ζ v w (wnSide o))) := by
  rw [sum_off _ 5]; unfold squares; sums o t k = o t k
  --> o : ℕ;  ho : o ∈ range 5;  t : ℕ;  ht : t ∈ range 4;  k : ℕ
  --> hk : k ∈ range (wnDim (wnTo o) (wnNb o t ↑β.fst))
  --> ⊢ (∑ i, entry v w (↑β.fst) (↑i) (wnOff (↑β.fst) (o * 4 + t) + k) * ζ ⟨β, i⟩) ^ 2 = … ((t + 1) / 2) (wnAt (wnTo o) (wnNb o t ↑β.fst) + k) * img (↑β.fst) (wnOff (↑β.fst) (o * 4 + t) + k) ((coord β) (vec ζ v w (wnSide o))) ^ 2
  rw [mem_range] at ho ht hk
  --> ho : o < 5;  ht : t < 4;  hk : k < wnDim (wnTo o) (wnNb o t ↑β.fst)
  have h : o < 14 ∧ o / 2 ≠ 3 := by omega
  rw [sum_entry β ζ h ht hk]
  --> ⊢ (colOf v w (↑β.fst) (wnOff (↑β.fst) (o * 4 + t) + k) * …) ^ 2 = (fun z r => √(wnWeight o z r 0 v) ^ 2 * √(wnWeight o z r 1 w) ^ 2) ((t + 1) / 2) (wnAt (wnTo o) (wnNb o t ↑β.fst) + k) * img (↑β.fst) (wnOff (↑β.fst) (o * 4 + t) + k) ((coord β) (vec ζ v w (wnSide o))) ^ 2
  simp only [colOf, wnCol, slot_eq _ h.1 ht hk, ho, if_true, Nat.add_sub_cancel_left, mul_pow]

theorem norm_block (x) : |nmS| / 6 * ∑ o ∈ range 4, squares (o + 10) (fun z _ => wnActs (o + 10) z) β.1 x ≤
    ∑ b, x b * ∑ a : Fin _, wnR 15 β.1 β.1 b a * x a := by
  obtain ⟨x, rfl⟩ := Fin.val_injective.surjective_comp_right x
  --> x : ℕ → ℝ
  --> ⊢ |nmS| / 6 * ∑ o ∈ range 4, squares (o + 10) (fun z x => ↑(wnActs (o + 10) z)) (↑β.fst) ((fun g => g ∘ Fin.val) x) ≤ ∑ b, (fun g => g ∘ Fin.val) x b * ∑ a, wnR 15 ↑β.fst ↑β.fst ↑b ↑a * (fun g => g ∘ Fin.val) x a
  have h := F.1.2.2.2.2.2.2.2.1 _ β.1.2 x
  have u (b a) (S : ℝ) : (if b < a then 0 else wnSixth * (min (b - a) 1 + 1 : ℕ) * S) = |nmS| / 6 * ((min (b + 1 - a) 2 : ℕ) * S) := by
    rw [wnSixth, cut_eq]; split
    --> h✝ : b < a  ⊢ 0 = |nmS| / 6 * (↑(min (b + 1 - a) 2) * S)
    exacts [by simp [Nat.sub_eq_zero_of_le ‹b < a›], by rw [mul_assoc]; congr 3; /-> h✝ : ¬b < a  ⊢ min (b - a) 1 + 1 = min (b + 1 - a) 2 -/ omega]
  simp only [u, sum_range, cut_eq, mul_sub, sub_mul, sum_sub_distrib, sub_nonneg] at h
  --> h : ∑ i, ∑ i_1, x ↑i * (|nmS| / 6 * (↑(min (↑i + 1 - ↑i_1) 2) * wnSum ↑β.fst ↑i ↑i_1)) * x ↑i_1 ≤ ∑ i, ∑ i_1, x ↑i * wnR 15 ↑β.fst ↑β.fst ↑i ↑i_1 * x ↑i_1
  simp only [mul_assoc, mul_left_comm _ (|nmS| / 6), ← mul_sum] at h
  --> h : |nmS| / 6 * ∑ i, x ↑i * ∑ i_1, ↑(min (↑i + 1 - ↑i_1) 2) * (wnSum ↑β.fst ↑i ↑i_1 * x ↑i_1) ≤ ∑ x_1, x ↑x_1 * ∑ i, wnR 15 ↑β.fst ↑β.fst ↑x_1 ↑i * x ↑i
  refine (mul_le_mul_of_nonneg_left (le_of_le_of_eq (b := ∑ o ∈ range 4, squares (o + 10) 1 β.1 (x ·)) ?_ ?_) (by positivity)).trans h
  --> ⊢ … ≤ ∑ o ∈ range 4, squares (o + 10) 1 ↑β.fst fun x_1 => x ↑x_1
  · refine sum_le_sum fun o _ => sum_le_sum fun _ _ => sum_le_sum fun _ _ => mul_le_mul_of_nonneg_right (Nat.cast_le_one.2 ?_) (sq_nonneg _)
    --> o : ℕ;  x✝⁴ : o ∈ range 4;  x✝³ : ℕ;  x✝² : x✝³ ∈ range 4;  x✝¹ : ℕ
    --> x✝ : x✝¹ ∈ range (wnDim (wnTo (o + 10)) (wnNb (o + 10) x✝³ ↑β.fst))
    --> ⊢ wnActs (o + 10) ((x✝³ + 1) / 2) ≤ 1
    unfold wnActs; /-> ⊢ (if o + 10 < 2 then (x✝³ + 1) / 2 % 2 else if o + 10 < 5 ∨ o + 10 = 10 then 1 else if 5 < o + 10 ∧ o + 10 < 10 ∨ o + 10 = 12 then 0 else 1 - (x✝³ + 1) / 2) ≤ 1 -/ split_ifs <;> omega
  --> ⊢ (∑ o ∈ range 4, squares (o + 10) 1 ↑β.fst fun x_1 => x ↑x_1) = ∑ i, x ↑i * ∑ i_1, ↑(min (↑i + 1 - ↑i_1) 2) * (wnSum ↑β.fst ↑i ↑i_1 * x ↑i_1)
  trans ∑ b : Fin (wnDim 3 β.1), ∑ a : Fin (wnDim 3 β.1), x b * (wnSum β.1 b a * x a); swap
  --> ⊢ ∑ b, ∑ a, x ↑b * (wnSum ↑β.fst ↑b ↑a * x ↑a) = …
  · have d {n} (f : Fin n → Fin n → ℝ) : ∑ b, ∑ a, f b a = (∑ b, ∑ a, (f b a + f a b)) / 2 := by
      simp only [sum_add_distrib]; rw [sum_comm]; /-> ⊢ ∑ y, ∑ x, f x y = (∑ y, ∑ x, f x y + ∑ x, ∑ x_1, f x_1 x) / 2 -/ ring
    simp only [mul_sum]
    --> ⊢ … = ∑ x_1, ∑ i, x ↑x_1 * (↑(min (↑x_1 + 1 - ↑i) 2) * (wnSum ↑β.fst ↑x_1 ↑i * x ↑i))
    refine (d _).trans (.trans (congrArg (· / 2) (Ci.under fun b => Ci.under fun a => ?_)) (d _).symm)
    --> b a : Fin (wnDim 3 ↑β.fst)
    --> ⊢ x ↑b * (wnSum ↑β.fst ↑b ↑a * x ↑a) + x ↑a * (wnSum ↑β.fst ↑a ↑b * x ↑b) = x ↑b * (↑(min (↑b + 1 - ↑a) 2) * (wnSum ↑β.fst ↑b ↑a * x ↑a)) + x ↑a * (↑(min (↑a + 1 - ↑b) 2) * (wnSum ↑β.fst ↑a ↑b * x ↑b))
    have : ((min (b.1 + 1 - a) 2 : ℕ) + (min (a.1 + 1 - b) 2 : ℕ) : ℝ) = 2 := by norm_cast; /-> ⊢ min (↑b + 1 - ↑a) 2 + min (↑a + 1 - ↑b) 2 = 2 -/ omega
    rw [show wnSum β.1 a b = wnSum β.1 b a from Ci.under fun _ => mul_comm ..]
    --> ⊢ x ↑b * (wnSum ↑β.fst ↑b ↑a * x ↑a) + x ↑a * (wnSum ↑β.fst ↑b ↑a * x ↑b) = … + x ↑a * (↑(min (↑a + 1 - ↑b) 2) * (wnSum ↑β.fst ↑b ↑a * x ↑b))
    linear_combination -x b * x a * wnSum β.1 b a * this
  --> ⊢ (∑ o ∈ range 4, squares (o + 10) 1 ↑β.fst fun x_1 => x ↑x_1) = ∑ b, ∑ a, x ↑b * (wnSum ↑β.fst ↑b ↑a * x ↑a)
  have e (b a : Fin (wnDim 3 β.1)) : wnSum β.1 b a =
      ∑ o ∈ range 4, ∑ t ∈ range 4, ∑ k ∈ range (wnDim (wnTo (o + 10)) (wnNb (o + 10) t β.1)),
        wnL (wnAt 3 β.1 + b) (wnOff β.1 ((o + 10) * 4 + t) + k) * wnL (wnAt 3 β.1 + a) (wnOff β.1 ((o + 10) * 4 + t) + k) := by
    have h (o) := sum_off β.1 o fun k => wnL (wnAt 3 β.1 + b) k * wnL (wnAt 3 β.1 + a) k
    --> h : ∀ (o : ℕ), ∑ k ∈ range (wnOff (↑β.fst) (o * 4)), wnL (wnAt 3 ↑β.fst + ↑b) k * wnL (wnAt 3 ↑β.fst + ↑a) k = ∑ o ∈ range o, ∑ t ∈ range 4, ∑ k ∈ range (wnDim (wnTo o) (wnNb o t ↑β.fst)), wnL (wnAt 3 ↑β.fst + ↑b) (wnOff (↑β.fst) (o * 4 + t) + k) * wnL (wnAt 3 ↑β.fst + ↑a) (wnOff (↑β.fst) (o * 4 + t) + k)
    have h := congrArg₂ (· - ·) (h 14) (h 10)
    --> h : ∑ k ∈ range (wnOff (↑β.fst) (14 * 4)), … - ∑ k ∈ range (wnOff (↑β.fst) (10 * 4)), wnL (wnAt 3 ↑β.fst + ↑b) k * wnL (wnAt 3 ↑β.fst + ↑a) k = ∑ o ∈ range 14, … - ∑ o ∈ range 10, ∑ t ∈ range 4, ∑ k ∈ range (wnDim (wnTo o) (wnNb o t ↑β.fst)), wnL (wnAt 3 ↑β.fst + ↑b) (wnOff (↑β.fst) (o * 4 + t) + k) * wnL (wnAt 3 ↑β.fst + ↑a) (wnOff (↑β.fst) (o * 4 + t) + k)
    rw [← sum_Ico_eq_sub _ (by exact sum_le_sum_of_subset (range_mono (by decide))), ← sum_Ico_eq_sub _ (by decide), sum_Ico_eq_sum_range, sum_Ico_eq_sum_range] at h
    --> h : ∑ k ∈ range (wnOff (↑β.fst) (14 * 4) - wnOff (↑β.fst) (10 * 4)), wnL (wnAt 3 ↑β.fst + ↑b) (wnOff (↑β.fst) (10 * 4) + k) * wnL (wnAt 3 ↑β.fst + ↑a) (wnOff (↑β.fst) (10 * 4) + k) = ∑ k ∈ range (14 - 10), ∑ t ∈ range 4, ∑ k_1 ∈ range (wnDim (wnTo (10 + k)) (wnNb (10 + k) t ↑β.fst)), wnL (wnAt 3 ↑β.fst + ↑b) (wnOff (↑β.fst) ((10 + k) * 4 + t) + k_1) * wnL (wnAt 3 ↑β.fst + ↑a) (wnOff (↑β.fst) ((10 + k) * 4 + t) + k_1)
    simpa only [wnSum, wnNorm, cut_eq, sec_eq, add_comm 10] using h
  expand [e, squares, img, sq]; sums o t k a b = b a o t k
  --> b : Fin (wnDim 3 ↑β.fst);  hb : b ∈ univ;  a : Fin (wnDim 3 ↑β.fst);  ha : a ∈ univ;  o : ℕ
  --> ho : o ∈ range 4;  t : ℕ;  ht : t ∈ range 4;  k : ℕ
  --> hk : k ∈ range (wnDim (wnTo (o + 10)) (wnNb (o + 10) t ↑β.fst))
  --> ⊢ 1 ((t + 1) / 2) (wnAt (wnTo (o + 10)) (wnNb (o + 10) t ↑β.fst) + k) * (wnL (wnAt 3 ↑β.fst + ↑b) (wnOff (↑β.fst) ((o + 10) * 4 + t) + k) * x ↑b * (wnL (wnAt 3 ↑β.fst + ↑a) (wnOff (↑β.fst) ((o + 10) * 4 + t) + k) * x ↑a)) = x ↑b * (wnL (wnAt 3 ↑β.fst + ↑b) (wnOff (↑β.fst) ((o + 10) * 4 + t) + k) * wnL (wnAt 3 ↑β.fst + ↑a) (wnOff (↑β.fst) ((o + 10) * 4 + t) + k) * x ↑a)
  rw [Pi.one_apply, Pi.one_apply]; /-> ⊢ 1 * (wnL (wnAt 3 ↑β.fst + ↑b) (wnOff (↑β.fst) ((o + 10) * 4 + t) + k) * x ↑b * (wnL (wnAt 3 ↑β.fst + ↑a) (wnOff (↑β.fst) ((o + 10) * 4 + t) + k) * x ↑a)) = x ↑b * (wnL (wnAt 3 ↑β.fst + ↑b) (wnOff (↑β.fst) ((o + 10) * 4 + t) + k) * wnL (wnAt 3 ↑β.fst + ↑a) (wnOff (↑β.fst) ((o + 10) * 4 + t) + k) * x ↑a) -/ ring

theorem norm_le (R : Two 3 3) : let r := SD.mirror R
    |nmS| / 6 * (gram 3 3 R R + gram 5 3 r r + ∑ j, (pair j).paid sites R) ≤ weights.norm (2 - nmWin 0) (2 - nmWin 1) R := by
  have e (l) (h : l < 2) : 3 = 2 - nmWin l + (nmWin l + 1) := by have := F.1.1.2.1 l h; /-> this : nmWin l ≤ 2 -/ omega
  refine le_of_le_of_eq ?_ (dot_weigh e F.1.1.1 R)
  --> ⊢ |nmS| / 6 * (((gram 3 3) R) R + ((gram 5 3) (SD.mirror R)) (SD.mirror R) + ∑ j, St.Pair.paid sites (pair j) R) ≤ gDot R (weigh R)
  simp only [dot_eq, parseval (.inr rfl), dotProduct, coord_scalar (has_weigh e) (by decide)]
  --> ⊢ … ≤ ∑ β, ∑ x, (coord β) R x * ∑ a, wnR 15 ↑β.fst ↑β.fst ↑x ↑a * (coord β) R a
  refine le_of_eq_of_le ?_ (sum_le_sum fun β _ => norm_block β _)
  --> ⊢ … = ∑ i, |nmS| / 6 * ∑ o ∈ range 4, squares (o + 10) (fun z x => ↑(wnActs (o + 10) z)) (↑i.fst) ((coord i) R)
  obtain ⟨-, -, a, b, c, -⟩ := is_plain
  --> a : IsPair 11 fun x => swap;  b : IsPair 12 fun x => swap;  c : IsPair 13 fun x => 1
  rw [← mul_sum, sum_comm]
  --> ⊢ … = |nmS| / 6 * ∑ y ∈ range 4, ∑ x, squares (y + 10) (fun z x => ↑(wnActs (y + 10) z)) (↑x.fst) ((coord x) R)
  simp only [sum_range_succ, sum_range_zero, Nat.reduceAdd]
  --> ⊢ … = |nmS| / 6 * (0 + ∑ x, squares 10 (fun z x => ↑(wnActs 10 z)) (↑x.fst) ((coord x) R) + ∑ x, squares 11 (fun z x => ↑(wnActs 11 z)) (↑x.fst) ((coord x) R) + ∑ x, squares 12 (fun z x => ↑(wnActs 12 z)) (↑x.fst) ((coord x) R) + ∑ x, squares 13 (fun z x => ↑(wnActs 13 z)) (↑x.fst) ((coord x) R))
  rw [tensor is_mid.2.2.2, tensor a, tensor b, tensor c]
  · refine congrArg _ ?_
    simp [gram_eq, pair, St.Pair.paid, Fintype.sum_prod_type, wnActs, wnFrame, St.size, St.twice, both_swap, Gen.both_one]; ring
  --> ⊢ Term 13 3
  all_goals first | exact fun _ _ => Nat.cast_eq_zero.2 | decide

theorem positive (h : w < lfOmega) (d) (hd : d < 2) : (∀ j < 4, 0 < lfNorm j w) ∧ (∀ i : Ix 2, ∀ j < 4, 0 < wnV d (row i) j w) ∧
    ∀ i : Ix 3, 0 < wnU d (row i) 0 w ∧ 0 < wnU d (row i) 2 w ∧ 0 < wnSigma d (row i) w :=
  have ⟨_, a, b⟩ := F.1.2.2.2.2.2.2.1 w h
  ⟨a, fun i j h => ((b d hd _ i.1.1.2).1 _ i.2.2 j h).1, fun i => (b d hd _ i.1.1.2).2 _ i.2.2⟩

theorem window : St.Window (w := 2) sites ⟨lfOmega, lfFlows, lfPushes, lfFlow, lfPush, lfNorm, lfTable 2⟩ nmS
    (weights.norm (2 - nmWin 0) (2 - nmWin 1)) 0 := by
  have f (d hd) (i : Ix 3) : St.Tables.IsFlow ⟨lfOmega, lfFlows, lfPushes, lfFlow, lfPush, lfNorm, lfTable 2⟩ (wnU d (row i)) :=
    ⟨_, fun g => abs_nonneg (wnCone d g _), fun _ h => have p := (positive h d hd).2.2 i; ⟨p.1, rfl, le_rfl, p.2.1, le_rfl⟩⟩
  have p (d hd) (i : Ix 2) : St.Tables.IsPush ⟨lfOmega, lfFlows, lfPushes, lfFlow, lfPush, lfNorm, lfTable 2⟩ (wnV d (row i)) :=
    ⟨_, fun g => abs_nonneg (wnCone d g _), fun _ h => ⟨(positive h d hd).2.1 i 0 four_pos, le_rfl, fun _ _ => le_rfl⟩⟩
  refine ⟨_, _, inferInstance, inferInstance, arm 0, arm 1, pair, _, ⟨gram 3 3, gram 5 3, form (mid 7), 0, form (mid 6)⟩,
    fun w h => have ⟨a, b, _⟩ := F.1.2.2.2.2.2.2.1 w h; ⟨b 1 (by decide), a⟩, fun i => ⟨f 0 two_pos i, f 1 one_lt_two i⟩,
    fun i => ⟨p 0 two_pos i, p 1 one_lt_two i, fun w h => have a := ((F.1.2.2.2.2.2.2.1 w h).2.2 0 two_pos _ i.1.1.2).1 _ i.2.2
      ⟨(a 0 four_pos).2, fun t h => a _ (Nat.succ_lt_succ h)⟩⟩,
    frame_dual, frame_span (by decide), fun x y => ?_, charge, norm_le, inv_win, fun v hv w hw ξ => ?_⟩
  --> x y : Two 2 2
  --> ⊢ ∑ j, (pair j).b y * (pair j).a x = gDot y x ∧ ∑ j, (pair j).α y * (pair j).ρ x = gDot y x
  · have a (g k) (h : Dual g k 2) := congrArg (dot · y) (frame_span h x)
    --> a : ∀ (g k : ℕ), Dual g k 2 → (dot (∑ j, (dot (frame k j)) x • frame g j)) y = (dot x) y
    simp only [LinearMap.map_sum₂, LinearMap.map_smul₂, smul_eq_mul, mul_comm (dot _ x), dot_comm x] at a
    --> a : ∀ (g k : ℕ), Dual g k 2 → ∑ x_1, (dot (frame g x_1)) y * (dot (frame k x_1)) x = (dot y) x
    exact ⟨a 1 0 (by decide), a 2 3 (by decide)⟩
  --> v : ℕ
  --> hv : v < { Ω := lfOmega, flows := lfFlows, pushes := lfPushes, flow := lfFlow, push := lfPush, norm := lfNorm, top := lfTable 2 }.Ω
  --> w : ℕ
  --> hw : w < { Ω := lfOmega, flows := lfFlows, pushes := lfPushes, flow := lfFlow, push := lfPush, norm := lfNorm, top := lfTable 2 }.Ω
  --> ξ : Ix 3 → ℝ  ⊢ (long)
  dsimp only [St.half]
  generalize hx : St.state (arm 0) _ w ξ = x, hy : St.state (arm 1) _ v ξ = y
  --> x y : St.Win 2;  hx : St.state (arm 0) (arm 1) w ξ = x;  hy : St.state (arm 1) (arm 0) v ξ = y
  --> ⊢ (long)
  intro q z
  --> q : ∀ (i : Ix 3), ξ i ≠ 0 → St.Occurs v w (↑(wnCharge 3 ↑i.fst.fst) - 6)
  --> z : v = 0 → w = 0 → (St.gen sites) x 0 0 = 0  ⊢ (long)
  obtain ⟨n, c, u⟩ := positive hv 0 two_pos
  --> n : ∀ j < 4, 0 < lfNorm j v;  c : ∀ (i : Ix 2), ∀ j < 4, 0 < wnV 0 (row i) j v
  --> u : ∀ (i : Ix 3), 0 < wnU 0 (row i) 0 v ∧ 0 < wnU 0 (row i) 2 v ∧ 0 < wnSigma 0 (row i) v  ⊢ (long)
  obtain ⟨N, C, U⟩ := positive hw 1 one_lt_two
  --> N : ∀ j < 4, 0 < lfNorm j w;  C : ∀ (i : Ix 2), ∀ j < 4, 0 < wnV 1 (row i) j w
  --> U : ∀ (i : Ix 3), 0 < wnU 1 (row i) 0 w ∧ 0 < wnU 1 (row i) 2 w ∧ 0 < wnSigma 1 (row i) w  ⊢ (long)
  let ζ i := ξ i / (wnSigma 0 (row i) v * wnSigma 1 (row i) w)
  have e : vec ζ v w 0 = x ∧ vec ζ v w 1 = y := by
    subst hx hy
    --> z : v = 0 → w = 0 → (St.gen sites) (St.state (arm 0) (arm 1) w ξ) 0 0 = 0
    --> ⊢ vec ζ v w 0 = St.state (arm 0) (arm 1) w ξ ∧ vec ζ v w 1 = St.state (arm 1) (arm 0) v ξ
    constructor <;> refine sum_congr rfl fun i _ => congrArg (· • _) ?_ <;> have := (u i).2.2 <;> have := (U i).2.2 <;>
      dsimp [rowOf, wnRow, ζ, arm] <;> field
  have h := sum_nonpos (s := univ) fun (β : Bk 3) _ => core (v := v) (w := w) (fun i h => sec_eq β.1 ⟨i, h⟩) (ζ ⟨β, ·⟩) fun i h =>
    (F.1.2.2.2.2.2.2.2.2.1 _ β.1.2 v hv w hw).neg_resolve_left <| by
      --> β : Bk 3;  x✝ : β ∈ univ;  i : Fin (wnDim 3 ↑β.fst);  h : ζ ⟨β, i⟩ ≠ 0
      --> ⊢ if v = 0 then if w = 0 then wnCharge 3 ↑β.fst = 6 else 6 < wnCharge 3 ↑β.fst else w ≠ 0 ∨ wnCharge 3 ↑β.fst < 6
      have := q _ (div_ne_zero_iff.1 h).1
      --> this : St.Occurs v w (↑(wnCharge 3 ↑⟨β, i⟩.fst.fst) - 6)
      dsimp only [St.Occurs] at this; /-> this : if v = 0 then if w = 0 then ↑(wnCharge 3 ↑β.fst) - 6 = 0 else 0 < ↑(wnCharge 3 ↑β.fst) - 6 else w = 0 → ↑(wnCharge 3 ↑β.fst) - 6 < 0 -/ split_ifs at this ⊢ <;> omega
  --> h : ∑ i, (32767 / 2048 * ∑ k ∈ range (wnOff (↑i.fst) 20), (∑ i_1, entry v w (↑i.fst) (↑i_1) k * ζ ⟨i, i_1⟩) ^ 2 + ((∑ e ∈ range 4, quad (fun x => ζ ⟨i, x⟩) fun i_1 j => entry v w (↑i.fst) i_1 (wnOff (↑i.fst) ((e + 5) * 4) + j)) + ∑ i_1, damping 0 1 v w (wnAt 3 ↑i.fst + ↑i_1) * ζ ⟨i, i_1⟩ ^ 2 + ∑ i_1, damping 1 0 w v (wnAt 3 ↑i.fst + ↑i_1) * ζ ⟨i, i_1⟩ ^ 2)) ≤ 0
  --> ⊢ (long)
  simp only [sum_gram, sum_add_distrib, ← mul_sum] at h
  --> h : 32767 / 2048 * ∑ i, ∑ o ∈ range 5, squares o (fun z r => √(wnWeight o z r 0 v) ^ 2 * √(wnWeight o z r 1 w) ^ 2) (↑i.fst) ((coord i) (vec ζ v w (wnSide o))) + ((∑ x, ∑ e ∈ range 4, quad (fun x_1 => ζ ⟨x, x_1⟩) fun i j => entry v w (↑x.fst) i (wnOff (↑x.fst) ((e + 5) * 4) + j)) + ∑ x, ∑ i, damping 0 1 v w (wnAt 3 ↑x.fst + ↑i) * ζ ⟨x, i⟩ ^ 2 + ∑ x, ∑ i, damping 1 0 w v (wnAt 3 ↑x.fst + ↑i) * ζ ⟨x, i⟩ ^ 2) ≤ 0
  --> ⊢ (long)
  rw [sum_comm (t := range 5), sum_comm (t := range 4), sum_congr (s₂ := range 4) rfl fun e h => sum_linear ζ (o := e + 5) (by rw [mem_range] at h; omega)] at h
  --> h : 32767 / 2048 * ∑ y ∈ range 5, ∑ x, squares y (fun z r => √(wnWeight y z r 0 v) ^ 2 * √(wnWeight y z r 1 w) ^ 2) (↑x.fst) ((coord x) (vec ζ v w (wnSide y))) + (∑ e ∈ range 4, wnShare (e + 5) 0 v * wnShare (e + 5) 1 w * ((form (mid (e + 5))) (vec ζ v w ((e + 5) % 2))) (vec ζ v w (wnSide (e + 5))) + … + …) ≤ 0
  --> ⊢ (long)
  simp only [sum_range_succ, sum_range_zero] at h
  rw [tensor is_plain.1, tensor is_plain.2.1, tensor is_mid.1, tensor is_mid.2.1, tensor is_mid.2.2.1] at h
  any_goals decide
  rotate_left
  --> ⊢ ∀ (r z : ℕ), wnActs 4 z = 0 → √(wnWeight 4 z r 0 v) ^ 2 * √(wnWeight 4 z r 1 w) ^ 2 = 0
  iterate 5 simp +contextual [wnActs, wnWeight]
  have this {p P q Q b l d D a r R g G H B : ℝ} (s) (h : 32767 / 2048 * (0 + p + P + q + Q + b) + (l + d + D) ≤ 0)
      (e : (p + 2048 / 32767 * d = r ∧ P + 2048 / 32767 * D = R) ∧ q + b + 2 * s + Q = B ∧ l = 32767 / 2048 * (a + 2 * s + g + G + H)) :
      a + r + R + g + G + H + B ≤ 0 := by linarith only [h, e]
  refine this (form (sect 3 · (wnPair 0)) y x) h ⟨?_, ?_, ?_⟩ <;> clear h
  · constructor <;> rw [Fintype.sum_sigma, Fintype.sum_sigma (ι := Bk 3)] <;> simp only [mul_sum, ← sum_add_distrib] <;> sums β i = β i <;>
      obtain ⟨a, b, c⟩ := u ⟨β, i⟩ <;> obtain ⟨A, B, C⟩ := U ⟨β, i⟩ <;>
      simp [Fintype.sum_prod_type, St.size, wnWeight, wnFrame, wnSide, e, a.le, b.le, A.le, B.le, damping, wnRow, ζ, arm, dot_eq] <;> field
  · simp only [← form_pair two_pos is_mid.1 is_mid.2.2.1, St.Pair.kept, St.Pair.taken, mul_sum, ← sum_add_distrib]; sums j t = j t
    --> j : Ix 2;  hj : j ∈ univ;  t : St.Bits;  ht : t ∈ univ  ⊢ (long)
    have : St.size t + 1 < 4 := by revert t; /-> ⊢ ∀ t ∈ univ, St.size t + 1 < 4 -/ decide
    have h : 0 ≤ 1 + 3 * wnTheta (row j) ^ 2 := by positivity
    simp [wnWeight, wnMate, wnFrame, wnSide, e, h, mul_pow, div_pow, (c j _ this).le, (C j _ this).le, (c j 0 _).le, (C j 0 _).le, pair, St.twice,
      div_div_eq_mul_div]
    ring
  · have : wnIs v 0 * (wnIs w 0 * form (mid 8) x x) = 0 := by simpa [wnIs] using fun a b => form_vac (z b a) x
    simp [wnShare, wnSide, e, form_gen, dot_eq]; linear_combination 32767 / 2048 * this

end

end SB.Wn

end

section -- SD.Final





namespace SB.SD
open Numerics

theorem final (h : Facts) {b : ℝ} : (fnSide = 1 ∧ fnBound = b → Lower b) ∧ (fnSide = -1 ∧ fnBound = b → Upper b) := bounds h fun R _ => by
  --> ⊢ Responds Ci.site R nmS (Ci.theNorm R)
  have l := Lg.Num.facts h
  --> l : Lg.Num.Facts
  have := Fact.mk (Wn.Num.facts h)
  --> this : Fact Wn.Num.Facts
  refine (St.responds Ci.site_isLeg Ci.site_zero (Nat.sub_add_cancel l.1.1).symm (Lg.leg l) Wn.window
    (right_ne_zero_of_mul (SD.Side.facts h).1.1.ne') R).mono (le_of_eq_of_le ?_ (Lg.norm_eq l R).ge)
  --> ⊢ St.bound (fun p => Lg.wt 0 0 p.1 p.2) (fun p => Lg.wt 1 0 p.1 p.2) nmS (Wn.weights.norm (2 - nmWin 0) (2 - nmWin 1)) 0 R = ∑ p, ∑ q, Lg.wt 0 0 p.1 p.2 * Lg.wt 1 0 q.1 q.2 * (Ci.weights (nmWin 0) (nmWin 1) nmZ nmW nmMid).norm (2 - nmWin 0) (2 - nmWin 1) (St.cell R p q)
  simp [St.bound]; /-> ⊢ ∑ x, ∑ x_1, Lg.wt 0 0 x.1 x.2 * Lg.wt 1 0 x_1.1 x_1.2 * Wn.weights.norm (2 - nmWin 0) (2 - nmWin 1) (St.cell R x x_1) = ∑ x, ∑ x_1, Lg.wt 0 0 x.1 x.2 * Lg.wt 1 0 x_1.1 x_1.2 * … (2 - nmWin 0) (2 - nmWin 1) (St.cell R x x_1) -/ rfl

end SB.SD

end

theorem main : Facts → Lower (0.2028491846696136056463410637790838729640) :=
  fun h => (SB.SD.final h).1 (by norm_num [Numerics.fnSide, Numerics.fnBound])
```

## Numerical facts for the upper bound

The proof assumes some finite numerical facts, as the proposition `Facts`, with their definitions in the namespace `Numerics`. They were checked in ball arithmetic by a generated program, which isn't shown.

Some assertions are random. `Passes d` says that those hold for a draw `d` of independent uniform numbers, whose law is `Chance.law`. Of them, `Facts` says only that they hold with probability above 10⁻⁹.

## Proof for the upper bound

What is the same as in the lower bound's proof, or nearly so, is left out.

```lean
-- Left out here: 1457 repetitive declarations (gen, hop1, gen1, …, final).
noncomputable section

theorem main : Facts → Upper (0.2028491846696136056463410977843334055342) :=
  fun h => (SB.SD.final h).2 (by norm_num [Numerics.fnSide, Numerics.fnBound])
```
